# BeHeH₃⁵⁺: unpaired electrons: bounds proved in Lean

## Problem

I want rigorous lower and upper bounds on the number of effectively unpaired electrons in the ground state of BeHeH₃⁵⁺ in a linear arrangement. That is Σ n (2 − n) over the natural orbitals, whose occupations n, summed over spin, lie between 0 and 2. The Hamiltonian is the nonrelativistic Coulomb one, with fixed point nuclei, whose positions the Lean file below gives in bohr. If the lowest level is degenerate, I want the least value over its real wave functions.

## Result

The exact value is between 0.0272 and 0.1202. The bounds differ by 77% of the upper one.

## The claim in Lean 4

```lean
import Mathlib

open MeasureTheory

abbrev Space := EuclideanSpace ℝ (Fin 3)

/-- `N` quantum particles: their masses, their potential energy, and a condition on their wave function. -/
structure Particles (N : ℕ) where
  mass : Fin N → ℝ
  potential : (Fin N → Space) → ℝ
  Allowed : ((Fin N → Space) → ℝ) → Prop

def Particles.IsState {N : ℕ} (S : Particles N) (ψ : (Fin N → Space) → ℝ) : Prop :=
  ContDiff ℝ (⊤ : ℕ∞) ψ ∧ HasCompactSupport ψ ∧ S.Allowed ψ ∧ ∫ x, ψ x ^ 2 = 1

noncomputable def kinetic {N : ℕ} (mass : Fin N → ℝ) (ψ : (Fin N → Space) → ℝ)
    (x : Fin N → Space) : ℝ :=
  ∑ i, ∑ k, fderiv ℝ ψ x (Pi.single i (EuclideanSpace.single k 1)) ^ 2 / (2 * mass i)

noncomputable def Particles.energy {N : ℕ} (S : Particles N) (ψ : (Fin N → Space) → ℝ) : ℝ :=
  ∫ x, (kinetic S.mass ψ x + S.potential x * ψ x ^ 2)

noncomputable def Particles.groundEnergy {N : ℕ} (S : Particles N) : ℝ :=
  sInf (S.energy '' {ψ | S.IsState ψ})

/-- The Pauli principle for electrons, of which the first `up` have spin up and the rest spin down. -/
def Pauli {N : ℕ} (up : ℕ) (ψ : (Fin N → Space) → ℝ) : Prop :=
  ∀ i j : Fin N, i ≠ j → (i.val < up ↔ j.val < up) → ∀ x, ψ (x ∘ Equiv.swap i j) = -ψ x

/-- The Coulomb energy of electrons at `x`, among nuclei given as (charge, position). -/
noncomputable def coulomb {N : ℕ} (nuclei : List (ℝ × Space)) (x : Fin N → Space) : ℝ :=
  ∑ i, ((∑ j ∈ Finset.Iio i, 1 / ‖x i - x j‖) - (nuclei.map fun n => n.1 / ‖x i - n.2‖).sum)

/-- The Coulomb repulsion of the nuclei, with each pair counted once. -/
noncomputable def nuclearRepulsion : List (ℝ × Space) → ℝ
  | [] => 0
  | n :: rest => (rest.map fun m => n.1 * m.1 / ‖n.2 - m.2‖).sum + nuclearRepulsion rest

/-- `N` electrons, `up` of them with spin up, among fixed nuclei. -/
noncomputable def molecule (N up : ℕ) (nuclei : List (ℝ × Space)) : Particles N where
  mass _ := 1
  potential x := coulomb nuclei x + nuclearRepulsion nuclei
  Allowed := Pauli up

/-- The same particles, with a further condition on their wave function. -/
def Particles.restrict {N : ℕ} (S : Particles N) (P : ((Fin N → Space) → ℝ) → Prop) : Particles N :=
  { S with Allowed := fun ψ => S.Allowed ψ ∧ P ψ }

/-- The same particles, with `V` added to their potential energy. -/
def Particles.perturb {N : ℕ} (S : Particles N) (V : (Fin N → Space) → ℝ) : Particles N :=
  { S with potential := fun x => S.potential x + V x }

/-- The energy levels, by the min-max principle. They are counted from 0, with multiplicity. -/
noncomputable def Particles.level {N : ℕ} (S : Particles N) (k : ℕ) : ℝ :=
  sInf {E | ∃ ψ : Fin (k + 1) → (Fin N → Space) → ℝ, ∀ c : Fin (k + 1) → ℝ, ∑ a, c a ^ 2 = 1 →
    S.IsState (∑ a, c a • ψ a) ∧ S.energy (∑ a, c a • ψ a) ≤ E}

noncomputable def mean {N : ℕ} (f ψ : (Fin N → Space) → ℝ) : ℝ :=
  ∫ x, f x * ψ x ^ 2

/-- The value of `A` in the ground state, or its least value if there are several: the lower limit of
`A ψ` as the energy of `ψ` tends to the lowest. -/
noncomputable def Particles.groundValue {N : ℕ} (S : Particles N) (A : ((Fin N → Space) → ℝ) → ℝ) : ℝ :=
  sSup {a | ∃ ε > 0, ∀ ψ, S.IsState ψ → S.energy ψ ≤ S.groundEnergy + ε → a ≤ A ψ}

/-- The trace of 2γ - γ², where γ is the one-electron density matrix summed over spin. -/
noncomputable def unpaired {N : ℕ} (ψ : (Fin N → Space) → ℝ) : ℝ :=
  2 * N - ∑ i, ∑ j, ∫ x, ∫ y,
    ψ x * ψ y * ψ (Function.update x i (y j)) * ψ (Function.update y j (x i))

noncomputable def nuclei : List (ℝ × Space) :=
  [(4, !₂[0, 0, -1.292]), (2, !₂[0, 0, 0.843]), (1, !₂[0, 0, 3.079]),
   (1, !₂[0, 0, -4.462]), (1, !₂[0, 0, 4.866])]

noncomputable def quantity : ℝ :=
  (molecule 4 2 nuclei).groundValue unpaired

def Claim (bound : ℝ) : Prop :=
  bound ≤ quantity
```

## Numerical facts

These assertions were checked in ball arithmetic. The proof assumes them, as the proposition `Facts` about exact real numbers, with their definitions in the namespace `Numerics`. A body of `...` stands for an array in the certificate.

```python
bits = 128

def dim(i: Nat) -> Nat: ...
def par(i: Nat) -> Real: ...

NO = dim(0)    # orthonormal orbitals
NW = dim(1)    # functionals of the one-electron lower bound
NA = dim(2)    # all contracted one-electron functions
NS = dim(3)    # angular sectors
NP = dim(4)    # most primitives in a sector
NX = dim(5)    # most contracted functions in a sector
NSP = dim(6)   # one-electron kernels
NK = dim(7)    # heat kernels of the one-electron residuals
NG = dim(8)    # steps of a momentum multiplier
NF = dim(9)    # pair functions
NJ = dim(10)   # tail terms
NB = dim(11)   # bases of correlated Gaussians
NSE = dim(12)
NPE = dim(13)
NME = dim(14)
cN = par(0)
kap = par(1)
assert 2 <= NO and NO + NW <= NA and NK + 2 <= NSP and 1 <= cN

def ndist(a: Nat, b: Nat) -> Nat:
    return (a - b) + (b - a)
def tri(i: Nat, j: Nat) -> Real:
    return 2 if j < i else 1 if j == i else real(0)
def dl(i: Nat, j: Nat) -> Real:
    return 1 if i == j else real(0)
def nucZ(a: Nat) -> Real:
    return 4 if a == 0 else 2 if a == 1 else real(1)
def nucP(a: Nat) -> Real:
    return -1.292 if a == 0 else 0.843 if a == 1 else 3.079 if a == 2 else -4.462 if a == 3 else 4.866

# ---- Radial kernels, as sums of Gaussians, and pointwise inequalities between them.
def kn(c: Nat) -> Nat: ...
def kw(c: Nat, k: Nat) -> Real: ...
def ki(c: Nat, k: Nat) -> Nat: ...
def kgd(i: Nat) -> Real: ...
def rn(c: Nat) -> Nat: ...
def rg(c: Nat, i: Nat) -> Real: ...
def kg(c: Nat, k: Nat) -> Real:
    return abs(kgd(ki(c, k)))

def bd(m: Nat, w: Real, g: Real, s: Real, t: Real) -> Real:
    return (w * exp(-(g * s)) if m == 0 else min(w * exp(-(g * t)), w * exp(-(g * s)) * (1 - g * (t - s))) if m == 1
        else min(w, w * exp(-(g * s))) if m == 2 else min(w * exp(-(g * s)), w if g == 0 else 0))
def tot(m: Nat, x: Real, a: Nat, y: Real, b: Nat, z: Real, d: Nat, s: Real, t: Real) -> Real:
    return (sum(bd(m, x * kw(a, k), kg(a, k), s, t) for k in range(kn(a))) + sum(bd(m, y * kw(b, k), kg(b, k), s, t) for k in range(kn(b)))
        + sum(bd(m, z * kw(d, k) * kw(0, l), kg(d, k) + kg(0, l), s, t) for k in range(kn(d)) for l in range(kn(0))))
def radial(c: Nat, u: Real, v: Real, w: Real, x: Real, a: Nat, y: Real, b: Nat, z: Real, d: Nat) -> Nat:
    return (sum(0 if 0 < rg(c, i) and rg(c, i) < rg(c, i + 1)
            and 0 <= u + v / rg(c, i) + w / rg(c, i) ** 2 + tot(0, x, a, y, b, z, d, rg(c, i) ** 2, rg(c, i + 1) ** 2)
            and 0 <= u + min(v / rg(c, i + 1), v * (3 / rg(c, i) - rg(c, i + 1) ** 2 / rg(c, i) ** 3) / 2)
                + w * (2 / rg(c, i) ** 2 - rg(c, i + 1) ** 2 / rg(c, i) ** 4) + tot(1, x, a, y, b, z, d, rg(c, i) ** 2, rg(c, i + 1) ** 2)
            else 1 for i in range(rn(c)))
        + (0 if 0 < rg(c, 0) and 0 < rg(c, rn(c)) and 0 <= w - abs(v) * rg(c, 0)
            and 0 <= w - abs(v) * rg(c, 0) + (u + tot(2, x, a, y, b, z, d, rg(c, 0) ** 2, 0)) * rg(c, 0) ** 2
            and 0 <= u - abs(v) / rg(c, rn(c)) + tot(3, x, a, y, b, z, d, rg(c, rn(c)) ** 2, 0) else 1))
assert 0 < par(3) and 0 < par(5) and 0 < par(8) and 0 <= par(10) and 0 < par(11) and kn(6) == 0
assert radial(0, par(2), -1, par(3), 1, 3, 0, 6, 0, 6) == 0 and radial(1, par(2), 1, par(3), -1, 3, 0, 6, 0, 6) == 0
assert radial(2, par(4) + par(6), -1, par(5), 1, 0, 0, 6, 0, 6) == 0 and radial(3, par(4) - par(6), 1, par(5), -1, 0, 0, 6, 0, 6) == 0
assert radial(4, 0, 0, 0, 1, 1, 0, 6, -1, 0) == 0
assert radial(5, -1, 0, 0, par(7), 2, 0, 6, 1, 2) == 0 and radial(6, 0, 0, 0, 1, 2, 0, 6, 0, 6) == 0
assert radial(7, 0, 0, par(8), 1, 4, -1, 3, 0, 6) == 0
assert radial(8, par(9), 0, 0, 1, 5, 0, 6, -1, 0) == 0 and all(0 < kg(5, k) for k in range(kn(5)))
assert radial(9, par(10), 0, par(11), 0, 6, 0, 6, -1, 0) == 0

# The attraction to all five nuclei, and then a constant.
NU = 5 * kn(3)
def uw(c: Real, t: Nat) -> Real:
    return -nucZ(t // kn(3)) * kw(3, t % kn(3)) if t < NU else c
def ug(t: Nat) -> Real:
    return kg(3, t % kn(3)) if t < NU else 0
def uz(t: Nat) -> Real:
    return nucP(t // kn(3))

# ---- Gaussian integrals.
@table(20)
def gk(k: Nat) -> Real:
    return factorial(k) / (pi * sqrt(pi))
def Fg(j: Nat, k: Nat, a: Real, b: Real, d: Real) -> Real:
    e = d * d / b
    g = gk(k) / (a ** (k + 1) * sqrt(b) * exp(e))
    return (g if j == 0 else g * (2 * ((real(k) + 1) / a + (0.5 - e) / b)) if j == 1
        else g * (4 * (((real(k) + 1) / a + (0.5 - e) / b) ** 2 + (real(k) + 1) / a ** 2 + (0.5 - 2 * e) / b ** 2)))
# A primitive times a Gaussian: its three parameters, and its factor.
def Fm(c: Nat, k: Nat, a: Real, b: Real, z: Real, g: Real, y: Real) -> Real:
    return (a / (1 + g * a) if c == 0 else b / (1 + g * b) if c == 1 else (z + g * b * y) / (1 + g * b) if c == 2
        else exp(-(g * (z - y) ** 2 / (1 + g * b))) / ((1 + g * a) ** (k + 1) * sqrt(1 + g * b)))
def Fe1(j: Nat, w: Real, i: Real, q: Real, r: Real, x: Real) -> Real:
    return 3 * r + 2 * (x - q * r) if j == 1 else (3 * r + 2 * (x - q * r)) ** 2 + 6 * r ** 2 + 8 * (x - q * r) * r + w * (8 * q - 12) * i
# The overlap of correlated Gaussians, times pi cubed.
def Fe(j: Nat, w: Nat, a: Real, b: Real, c: Real, s: Real, t: Real) -> Real:
    i = 1 / (a * c - b * b)
    q = (((b + b) * t - c * s) * s - a * t * t) * i
    return (exp(q) * i * sqrt(i) if j == 0
        else exp(q) * i * sqrt(i) * Fe1(j, w, i, -q, (c + w * a) * i, (w * s ** 2 + t ** 2) * i))
def Fem(n: Nat, a: Real, b: Real, c: Real, s: Real, t: Real, v: Real, w: Real, g: Real, z: Real) -> Real:
    e = 1 + g * (a * v ** 2 + 2 * b * v * w + c * w ** 2)
    return ((a + g * (a * c - b ** 2) * w ** 2) / e if n == 0 else (b - g * (a * c - b ** 2) * v * w) / e if n == 1
        else (c + g * (a * c - b ** 2) * v ** 2) / e if n == 2 else s - g * (a * v + b * w) * (v * s + w * t - z) / e if n == 3
        else t - g * (b * v + c * w) * (v * s + w * t - z) / e if n == 4 else exp(-(g * (v * s + w * t - z) ** 2 / e)) / (e * sqrt(e)))
def Fn(b: Real, t: Real) -> Real:
    return exp(-(t ** 2 / b)) / sqrt(pi * b)
def Fc(n: Nat, k: Nat, a: Real, b: Real, c: Real, s: Real, t: Real, x: Real, y: Real, z: Real) -> Real:
    return (a - b ** 2 / (c + x) if n == 0 else a - b ** 2 / (c + y) if n == 1 else s - b * (t - z) / (c + y) if n == 2
        else (b / (c + x)) ** k / (pi * (c + x)) * Fn(c + y, t - z))

# ---- One-electron functions. Function p has angular momentum mo(p) - 16.
def np(s: Nat) -> Nat: ...
def npe(s: Nat) -> Nat: ...
def nmo(s: Nat) -> Nat: ...
def nx(s: Nat) -> Nat: ...
def pp(s: Nat, u: Nat, c: Nat) -> Real: ...
def Cr(s: Nat, i: Nat, u: Nat) -> Real: ...
def mo(p: Nat) -> Nat: ...
def ix(p: Nat) -> Nat: ...
def st(m: Nat) -> Nat: ...
def cn(m: Nat) -> Nat: ...
@table(NA)
def sec(p: Nat) -> Nat:
    return ndist(mo(p), 16)
assert all(npe(s) <= np(s) and all(0 < pp(s, u, 0) and 0 < pp(s, u, 1) for u in range(np(s))) for s in range(NS))
assert all(sec(p) < NS and ix(p) < nx(sec(p)) for p in range(NA))
assert all(mo(p) <= 32 and p == st(mo(p)) + ix(p) and ix(p) < cn(mo(p)) and ix(p) < nmo(sec(p)) for p in range(NO))
assert all(0 < mo(p) for p in range(NO))
assert all(st(m) + i < NO and mo(st(m) + i) == m for m in range(65) for i in range(cn(m)))

@table(NSE, NME, NPE)
def Sh(s: Nat, i: Nat, v: Nat) -> Real:
    return sum(Cr(s, i, u) * Fg(0, s, pp(s, u, 0) + pp(s, v, 0), pp(s, u, 1) + pp(s, v, 1), pp(s, u, 2) - pp(s, v, 2)) for u in range(npe(s)))
@table(NSE, NME, NME)
def Sg(s: Nat, i: Nat, k: Nat) -> Real:
    return sum(Cr(s, k, v) * Sh(s, i, v) for v in range(npe(s)))
@table(NME, NSE, NME)
def Lg(i: Nat, s: Nat, j: Nat) -> Real:
    return (dl(i, j) - sum(sum(Lg(q, s, k) * Sg(s, k, i) for k in range(nmo(s))) / sum(Lg(q, s, k) * Sg(s, k, q) for k in range(nmo(s))) * Lg(q, s, j)
        for q in range(i)) if i < nmo(s) and j < nmo(s) else 0)
@table(NSE, NME)
def Ln(s: Nat, i: Nat) -> Real:
    return sum(Lg(i, s, k) * Sg(s, k, i) for k in range(nmo(s)))
assert all(0 < Ln(s, i) for s in range(NS) for i in range(nmo(s)))
def nq(s: Nat, i: Nat) -> Nat:
    return npe(s) if i < nmo(s) else np(s)
@table(NS, NX, NP)
def CC(s: Nat, i: Nat, u: Nat) -> Real:
    return sum(Lg(i, s, j) * Cr(s, j, u) for j in range(nmo(s))) / sqrt(Ln(s, i)) if i < nmo(s) else Cr(s, i, u)

# Kernel n is heat(hu) T^hj, between two factors of a Gaussian.
def hjd(n: Nat) -> Nat: ...
def spd(n: Nat, c: Nat) -> Real: ...
def spj(n: Nat) -> Nat:
    return n if n < 2 else 0 if n < NK + 2 else min(hjd(n), 2)
def spu(n: Nat) -> Real:
    return 0 if n < 2 else abs(spd(n, 0))
def spg(n: Nat) -> Real:
    return 0 if n < NK + 2 else abs(spd(n, 1))

# The potential times a primitive, compressed to a few terms, and the error of that.
def cl(s: Nat, u: Nat) -> Nat: ...
def ci(s: Nat, u: Nat, l: Nat) -> Nat: ...
def cc(s: Nat, u: Nat, l: Nat) -> Real: ...
def cth(s: Nat, u: Nat) -> Real: ...
def um(s: Nat, u: Nat, t: Nat, c: Nat) -> Real:
    return Fm(c, s, pp(s, u, 0), pp(s, u, 1), pp(s, u, 2), ug(t), uz(t))
@table(NS, NP, dim(15), 4)
def cm(s: Nat, u: Nat, l: Nat, c: Nat) -> Real:
    return um(s, u, ci(s, u, l), c) if c < 3 else cc(s, u, l) * um(s, u, ci(s, u, l), 3)
def e1t(s: Nat, u: Nat, l: Nat, c: Nat) -> Real:
    return cm(s, u, l, c) if l < cl(s, u) else um(s, u, l - cl(s, u), c) if c < 3 else -uw(kap, l - cl(s, u)) * um(s, u, l - cl(s, u), 3)
def e1f(k: Nat, s: Nat, u: Nat) -> Real:
    n = cl(s, u) + (NU + 1)
    h = spu(k + 2)
    @table(n, 4)
    def x(l: Nat, c: Nat) -> Real:
        return e1t(s, u, l, c)
    def g(l: Nat, m: Nat) -> Real:
        return x(l, 3) * x(m, 3) * Fg(0, s, x(l, 0) + x(m, 0) + h, x(l, 1) + x(m, 1) + h, x(l, 2) - x(m, 2))
    @table(n)
    def w(l: Nat) -> Nat:
        return 0 if g(l, l) < cth(s, u) * spd(k + 2, 3) else 1
    return (sqrt(sum(0 if w(l) == 0 else g(l, l) + 2 * sum(0 if w(m) == 0 else g(l, m) for m in range(l)) for l in range(n)))
        + sum(sqrt(g(l, l)) if w(l) == 0 else 0 for l in range(n)))
@table(NK, NS, NP)
def err1(k: Nat, s: Nat, u: Nat) -> Real:
    return e1f(k, s, u) if u < np(s) else 0

def hxf(j: Nat, s: Nat, u: Nat, a: Real, b: Real, z: Real) -> Real:
    return (Fg(j + 1, s, pp(s, u, 0) + a, pp(s, u, 1) + b, pp(s, u, 2) - z)
        + sum(cm(s, u, l, 3) * Fg(j, s, cm(s, u, l, 0) + a, cm(s, u, l, 1) + b, cm(s, u, l, 2) - z) for l in range(cl(s, u))))
def hhf(h: Real, s: Nat, u: Nat, v: Nat) -> Real:
    return (hxf(1, s, u, pp(s, v, 0) + h, pp(s, v, 1) + h, pp(s, v, 2))
        + sum(cm(s, v, l, 3) * hxf(0, s, u, cm(s, v, l, 0) + h, cm(s, v, l, 1) + h, cm(s, v, l, 2)) for l in range(cl(s, v))))
@table(NK, NS, NP, NP)
def hht(k: Nat, s: Nat, u: Nat, v: Nat) -> Real:
    return hhf(spu(k + 2), s, u, v) if v <= u and u < np(s) else 0
@table(NSP, NS, NP, 4)
def sm(n: Nat, s: Nat, u: Nat, c: Nat) -> Real:
    return Fm(c, s, pp(s, u, 0), pp(s, u, 1), pp(s, u, 2), spg(n), spd(n, 2))
@table(NS, NP, NU + 1, 4)
def umt(s: Nat, u: Nat, t: Nat, c: Nat) -> Real:
    return um(s, u, t, c)
def oneP(n: Nat, s: Nat, u: Nat, v: Nat) -> Real:
    return (sm(n, s, u, 3) * sm(n, s, v, 3) * Fg(spj(n), s, sm(n, s, u, 0) + sm(n, s, v, 0) + spu(n), sm(n, s, u, 1) + sm(n, s, v, 1) + spu(n), sm(n, s, u, 2) - sm(n, s, v, 2)) if n < NSP
        else sum(uw(0, t) * umt(s, u, t, 3) * Fg(0, s, umt(s, u, t, 0) + pp(s, v, 0), umt(s, u, t, 1) + pp(s, v, 1), umt(s, u, t, 2) - pp(s, v, 2)) for t in range(NU + 1)) if n == NSP
        else hxf(0, s, u, pp(s, v, 0) + spu(n - (NSP + 1) + 2), pp(s, v, 1) + spu(n - (NSP + 1) + 2), pp(s, v, 2)) if n < NSP + 1 + NK
        else hht(n - (NSP + 1 + NK), s, max(u, v), min(u, v)))
NI = NSP + 1 + 2 * NK
@table(NI, NS, NP, NP)
def OP(n: Nat, s: Nat, u: Nat, v: Nat) -> Real:
    return oneP(n, s, u, v) if u < np(s) and v < np(s) else 0
@table(NI, NS, NX, NP)
def OH(n: Nat, s: Nat, i: Nat, v: Nat) -> Real:
    return sum(CC(s, i, u) * OP(n, s, u, v) for u in range(nq(s, i))) if i < nx(s) and v < np(s) else 0
@table(NI, NS, NX, NX)
def OR(n: Nat, s: Nat, i: Nat, k: Nat) -> Real:
    return sum(CC(s, k, v) * OH(n, s, i, v) for v in range(nq(s, k))) if i < nx(s) and k < nx(s) else 0
def OM(n: Nat, p: Nat, q: Nat) -> Real:
    return OR(n, sec(p), ix(p), ix(q)) if mo(p) == mo(q) else 0
@table(NA, NA)
def HM(p: Nat, q: Nat) -> Real:
    return OM(1, p, q) + OM(NSP, p, q)

# The residual of function r is (h + kap) r, less a list of other functions.
def wi(q: Nat) -> Nat: ...
def gln(r: Nat) -> Nat: ...
def glq(r: Nat, l: Nat) -> Nat: ...
def glv(r: Nat, l: Nat) -> Real: ...
def ln(r: Nat) -> Nat:
    return cn(mo(r)) if r < NO else gln(r - NO)
def li(r: Nat, l: Nat) -> Nat:
    return st(mo(r)) + l if r < NO else wi(glq(r - NO, l))
def lv(r: Nat, l: Nat) -> Real:
    return HM(r, st(mo(r)) + l) + kap * dl(r, st(mo(r)) + l) if r < NO else glv(r - NO, l)
assert all(wi(r) < NA and all(glq(r, l) < NW for l in range(gln(r))) for r in range(NW))
@table(NK, NO + NW, NA)
def RH(k: Nat, r: Nat, q: Nat) -> Real:
    return OM(NSP + 1 + k, r, q) - sum(lv(r, l) * OM(k + 2, li(r, l), q) for l in range(ln(r)))
@table(NK, NO + NW, NO + NW)
def RG(k: Nat, r: Nat, t: Nat) -> Real:
    return (OM(NSP + 1 + NK + k, r, t) - sum(lv(r, l) * OM(NSP + 1 + k, t, li(r, l)) for l in range(ln(r)))
        - sum(lv(t, l) * RH(k, r, li(t, l)) for l in range(ln(t))))
@table(NK, NO + NW)
def RE(k: Nat, r: Nat) -> Real:
    return sum(abs(CC(sec(r), ix(r), u)) * err1(k, sec(r), u) for u in range(nq(sec(r), ix(r))))
def ah(g: Nat, k: Nat) -> Real: ...
def ph(g: Nat, r: Nat) -> Real: ...
def ro(g: Nat) -> Nat:
    return NO if g == 4 else 0
def rsz(g: Nat) -> Nat:
    return NW if g == 4 else NO
@table(113)
def ph0(g: Nat) -> Real:
    return 1 - sum(ph(g, r) for r in range(rsz(g)))
assert all(0 < ph0(g) and all(0 < ph(g, r) for r in range(rsz(g))) and all(0 <= ah(g, k) for k in range(NK)) for g in range(113))
def RM(g: Nat, r: Nat, t: Nat) -> Real:
    return sum(ah(g, k) * (RG(k, ro(g) + r, ro(g) + t) / ph0(g) + (RE(k, ro(g) + r) ** 2 / ph(g, r) if r == t else 0)) for k in range(NK))

# ---- Step multipliers.
def tg(i: Nat) -> Real: ...
assert tg(0) == 0 and all(0 <= tg(i) for i in range(NG + 1))
@table(NSP, NG + 1)
def dec(n: Nat, i: Nat) -> Real:
    return exp(-(spu(n) * tg(i + 1) / 2)) if i < NG else 1 if spu(n) == 0 else real(0)
def vh(g: Nat, i: Nat) -> Real: ...
def td(p: Nat) -> Real: ...
assert all(1 <= sum(ah(g, k) * dec(k + 2, i) for k in range(NK)) * (vh(g, i) + vh(g, NG + 1) * (cN + tg(i))) and 0 <= vh(g, NG + 1) for g in range(113) for i in range(NG + 1))
assert psd(NO, lambda p, q: (td(p) if p == q else 0) - OM(1, p, q))

# ---- Two-electron integrals of kernels 0, 1 and 2.
def zf(z: Nat, c: Nat) -> Real: ...
def af(a: Nat) -> Real: ...
def pz(s: Nat, u: Nat) -> Nat: ...
def pa(s: Nat, u: Nat) -> Nat: ...
def zp(z: Nat, c: Nat) -> Nat: ...
def tp(t: Nat, c: Nat) -> Nat: ...
def tof(d: Nat) -> Nat: ...
def ppx(d: Nat, s: Nat, t: Nat, u: Nat, v: Nat) -> Nat: ...
def ppt(d: Nat, x: Nat) -> Nat: ...
def ppz(d: Nat, x: Nat) -> Nat: ...
def nPP(d: Nat) -> Nat: ...
def nMP(b: Nat) -> Nat: ...
def nMM(b: Nat) -> Nat: ...
def mpd(b: Nat, x: Nat, c: Nat) -> Nat: ...
def mmd(b: Nat, x: Nat, c: Nat) -> Nat: ...
def mmx(c: Nat, p: Nat, r: Nat) -> Nat: ...
def base(n: Nat, b: Nat) -> Nat: ...
def blk(n: Nat, i: Nat) -> Nat: ...
def gc(p: Nat) -> Nat: ...
ND = dim(16)
NZP = dim(17)
NTR = dim(18)
def tn(x: Nat) -> Nat:
    return x * (x + 1) // 2
def tsearch(n: Nat, i: Nat, x: Nat, w: Nat) -> Nat:
    return x if n == 0 else tsearch(n - 1, i, x + w if tn(x + w) <= i else x, w // 2)
def trow(i: Nat) -> Nat:
    return tsearch(13, i, 0, 4096)
assert all(trow(tn(x) + y) == x for x in range(NTR) for y in range(x + 1))
@table(NZP, 3)
def zq(z: Nat, c: Nat) -> Real:
    return (zf(zp(z, 0), 0) * zf(zp(z, 1), 0) / (zf(zp(z, 0), 0) + zf(zp(z, 1), 0)) if c == 0
        else (zf(zp(z, 0), 1) * zf(zp(z, 1), 0) + zf(zp(z, 1), 1) * zf(zp(z, 0), 0)) / (zf(zp(z, 0), 0) + zf(zp(z, 1), 0)) if c == 1
        else Fn(zf(zp(z, 0), 0) + zf(zp(z, 1), 0), zf(zp(z, 0), 1) - zf(zp(z, 1), 1)))
def lzf(x: Nat, y: Nat, g: Real) -> Real:
    e = 1 + g * (zq(x, 0) + zq(y, 0))
    return zq(x, 2) * zq(y, 2) * (exp(-(g * (zq(x, 1) - zq(y, 1)) ** 2 / e)) / sqrt(e))
@table(tn(NZP), kn(0))
def Lz(i: Nat, k: Nat) -> Real:
    x = trow(i)
    return lzf(x, i - tn(x), abs(kgd(k)))
def trf(n: Nat, m: Nat, d: Nat, p: Real, q: Real, g: Real) -> Real:
    return pi ** 2 * sum(choose(m + d, k) * choose(m, k) * factorial(k) * (g / (q + g)) ** (2 * m + d - 2 * k) / (q + g) ** (k + 1)
        * factorial(n + m + d - k) / (p + q * (g / (q + g))) ** (n + m + d - k + 1) for k in range(m + 1))
@table(dim(19))
def tq(t: Nat) -> Real:
    return 1 / af(tp(t, 0)) + 1 / af(tp(t, 1))
@table(dim(19), dim(20), kn(0))
def Tr(t: Nat, u: Nat, k: Nat) -> Real:
    return (trf(tp(t, 2), tp(tof(tp(t, 3)) + u, 2), tp(t, 3), tq(t), tq(tof(tp(t, 3)) + u), abs(kgd(k)))
        if tof(tp(t, 3)) + u <= t else 0)
def aof(c: Nat, d: Nat, x: Nat, y: Nat) -> Real:
    t = tof(d) + max(ppt(d, x), ppt(d, y))
    u = min(ppt(d, x), ppt(d, y))
    z = tn(max(ppz(d, x), ppz(d, y))) + min(ppz(d, x), ppz(d, y))
    return sum(kw(c, k) * (Tr(t, u, ki(c, k)) * Lz(z, ki(c, k))) for k in range(kn(c)))
@table(NSE, NME, NPE)
def CE(s: Nat, i: Nat, u: Nat) -> Real:
    return CC(s, i, u) / (pi * pp(s, u, 0) ** (s + 1))
def bsz(n: Nat, b: Nat) -> Nat:
    return tn(nPP(b // 3)) if n == 0 else nMP(b) * nPP(b // 3) if n == 1 else nPP(b // 3) * nMM(b) if n == 2 else nMP(b) * nMM(b) if n == 3 else tn(nMM(b))
assert all(blk(n, base(n, b) + i) == b for n in range(5) for b in range(3 * ND) for i in range(bsz(n, b) // 1024 + 1))
@table(1024 * base(0, 3 * ND))
def Q0(i: Nat) -> Real:
    b = blk(0, i // 1024)
    j = i - 1024 * base(0, b)
    return aof(b % 3, b // 3, trow(j), j - tn(trow(j))) if j < bsz(0, b) else 0
def q1f(b: Nat, y: Nat, s: Nat, i: Nat, t: Nat, v: Nat) -> Real:
    o = 1024 * base(0, b)
    d = b // 3
    def adr(x: Nat) -> Nat:
        return o + (tn(max(y, x)) + min(y, x))
    return sum(CE(s, i, u) * Q0(adr(ppx(d, s, t, v, u))) for u in range(npe(s)))
@table(1024 * base(1, 3 * ND))
def Q1(i: Nat) -> Real:
    b = blk(1, i // 1024)
    j = i - 1024 * base(1, b)
    return q1f(b, j // nMP(b), mpd(b, j % nMP(b), 0), mpd(b, j % nMP(b), 1), mpd(b, j % nMP(b), 2), mpd(b, j % nMP(b), 3)) if j < bsz(1, b) else 0
def q2f(o: Nat, t: Nat, k: Nat) -> Real:
    return sum(CE(t, k, v) * Q1(o + v) for v in range(npe(t)))
@table(1024 * base(2, 3 * ND))
def Q2(i: Nat) -> Real:
    b = blk(2, i // 1024)
    j = i - 1024 * base(2, b)
    return (q2f(1024 * base(1, b) + (nMP(b) * (j % nPP(b // 3)) + mmd(b, j // nPP(b // 3), 4)), mmd(b, j // nPP(b // 3), 2), mmd(b, j // nPP(b // 3), 3))
        if j < bsz(2, b) else 0)
def q3f(o: Nat, d: Nat, s: Nat, i: Nat, t: Nat, v: Nat) -> Real:
    return sum(CE(s, i, u) * Q2(o + ppx(d, s, t, v, u)) for u in range(npe(s)))
@table(1024 * base(3, 3 * ND))
def Q3(i: Nat) -> Real:
    b = blk(3, i // 1024)
    j = i - 1024 * base(3, b)
    return (q3f(1024 * base(2, b) + nPP(b // 3) * (j // nMP(b)), b // 3, mpd(b, j % nMP(b), 0), mpd(b, j % nMP(b), 1), mpd(b, j % nMP(b), 2), mpd(b, j % nMP(b), 3))
        if j < bsz(3, b) and mpd(b, j % nMP(b), 4) <= j // nMP(b) else 0)
def q4f(o: Nat, t: Nat, k: Nat) -> Real:
    return sum(CE(t, k, v) * Q3(o + v) for v in range(npe(t)))
@table(1024 * base(4, 3 * ND))
def Q4(i: Nat) -> Real:
    b = blk(4, i // 1024)
    j = i - 1024 * base(4, b)
    y = j - tn(trow(j))
    return q4f(1024 * base(3, b) + (nMP(b) * trow(j) + mmd(b, y, 4)), mmd(b, y, 2), mmd(b, y, 3)) if j < bsz(4, b) else 0
@table(3, NO, NO)
def vo(c: Nat, p: Nat, r: Nat) -> Nat:
    return 1024 * base(4, 3 * ndist(mo(p), mo(r)) + c)
def vi(c: Nat, p: Nat, q: Nat, r: Nat, s: Nat) -> Nat:
    x = mmx(c, p, r)
    y = mmx(c, q, s)
    return vo(c, p, r) + (tn(max(x, y)) + min(x, y))
def VM(c: Nat, p: Nat, q: Nat, r: Nat, s: Nat) -> Real:
    return Q4(vi(c, p, q, r, s)) if mo(p) + mo(q) == mo(r) + mo(s) else 0
def rep(d: Nat, x: Nat, s: Nat, u: Nat, t: Nat, v: Nat) -> Nat:
    y = tof(d) + ppt(d, x)
    z = ppz(d, x)
    return (0 if x < nPP(d) and z < NTR and tp(y, 3) == d and tp(y, 2) == (s + t - d) // 2
        and (tp(y, 0) == pa(s, u) and tp(y, 1) == pa(t, v) or tp(y, 1) == pa(s, u) and tp(y, 0) == pa(t, v))
        and (zp(z, 0) == pz(s, u) and zp(z, 1) == pz(t, v) or zp(z, 1) == pz(s, u) and zp(z, 0) == pz(t, v)) else 1)
assert all(af(pa(s, u)) == pp(s, u, 0) and zf(pz(s, u), 0) == pp(s, u, 1) and zf(pz(s, u), 1) == pp(s, u, 2) for s in range(NS) for u in range(npe(s)))
assert all(nPP(b // 3) <= NTR and nMM(b) <= NTR for b in range(3 * ND))
assert all(mmd(b, x, 4) + v < nMP(b) and mpd(b, mmd(b, x, 4) + v, 0) == mmd(b, x, 0) and mpd(b, mmd(b, x, 4) + v, 1) == mmd(b, x, 1)
    and mpd(b, mmd(b, x, 4) + v, 2) == mmd(b, x, 2) and mpd(b, mmd(b, x, 4) + v, 3) == v and mpd(b, mmd(b, x, 4) + v, 4) <= x
    and all(rep(b // 3, ppx(b // 3, mmd(b, x, 0), mmd(b, x, 2), v, u), mmd(b, x, 0), u, mmd(b, x, 2), v) == 0 for u in range(npe(mmd(b, x, 0))))
    for b in range(3 * ND) for x in range(nMM(b)) for v in range(npe(mmd(b, x, 2))))
def mmok(b: Nat, x: Nat, p: Nat, r: Nat) -> Nat:
    return (0 if b < 3 * ND and x < nMM(b) and (mmd(b, x, 0) == sec(p) and mmd(b, x, 1) == ix(p) and mmd(b, x, 2) == sec(r) and mmd(b, x, 3) == ix(r)
        or mmd(b, x, 0) == sec(r) and mmd(b, x, 1) == ix(r) and mmd(b, x, 2) == sec(p) and mmd(b, x, 3) == ix(p)) else 1)
assert all(not (c < 2 or gc(p) < 5 and gc(r) < 5) or mmok(3 * ndist(mo(p), mo(r)) + c, mmx(c, p, r), p, r) == 0 for c in range(3) for p in range(NO) for r in range(NO))

# ---- Pair functions. A basis lists Gaussians for four parts: t, S, Z and a test function.
def eg(g: Nat, c: Nat) -> Real: ...
def pn(b: Nat, w: Nat) -> Nat: ...
def go(b: Nat) -> Nat: ...
def gb(g: Nat) -> Nat: ...
def bsg(b: Nat) -> Nat: ...
def lam(b: Nat) -> Real: ...
def bk(b: Nat, k: Nat) -> Nat: ...
def fb(f: Nat) -> Nat: ...
def xc(f: Nat, k: Nat) -> Real: ...
def al(k: Nat, g: Nat, h: Nat) -> Nat: ...
def ai(k: Nat, g: Nat, h: Nat, l: Nat) -> Nat: ...
def ac(k: Nat, g: Nat, h: Nat, l: Nat) -> Real: ...
NE = dim(21)
NKR = dim(22)
def po(b: Nat, w: Nat) -> Nat:
    return 0 if w == 0 else pn(b, 0) if w == 1 else pn(b, 0) + pn(b, 1) if w == 2 else pn(b, 0) + pn(b, 1) + pn(b, 2)
def sgn(b: Nat) -> Real:
    return 1 if bsg(b) == 0 else -1
assert all(0 < eg(g, 2) and 0 < eg(g, 0) * eg(g, 2) - eg(g, 1) ** 2 for g in range(NE))
assert all(go(b) + po(b, 3) + pn(b, 3) <= NE and all(gb(go(b) + k) == b for k in range(po(b, 3)))
    and all(bk(b, k) < NSP and spj(bk(b, k)) == 0 and spg(bk(b, k)) == 0 for k in range(NKR)) for b in range(NB))
assert all(fb(f) < NB for f in range(NF))
@table(NE)
def ty(g: Nat) -> Nat:
    return 0 if g < go(gb(g)) + pn(gb(g), 0) else 1 if g < go(gb(g)) + po(gb(g), 2) else 2
# Channels 0 and 1 are the attraction, 2 is the repulsion, and 3 is the kinetic energy or the identity.
def fln(g: Nat, h: Nat) -> Nat:
    return (NU + 1 if ty(g) == 0 else 0) if h < 2 else (kn(0) if ty(g) < 2 else 0) if h == 2 else 0 if ty(g) == 1 else 1
def od(g: Nat, h: Nat) -> Nat:
    return 1 if h == 3 and ty(g) == 0 else 0
def chw(g: Nat, h: Nat, t: Nat) -> Real:
    return uw(-lam(gb(g)), t) if h == 0 else uw(0, t) if h == 1 else kw(0, t) if h == 2 else 1
def chg(h: Nat, t: Nat) -> Real:
    return ug(t) if h < 2 else kg(0, t) if h == 2 else 0
def chz(h: Nat, t: Nat) -> Real:
    return uz(t) if h < 2 else 0
def chx(h: Nat) -> Real:
    return 0 if h == 1 else real(1)
def chy(h: Nat) -> Real:
    return 0 if h == 0 else 1 if h == 1 else -1
def am(g: Nat, h: Nat, t: Nat, w: Real, c: Nat) -> Real:
    return (w if c == 5 else 1) * Fem(c, eg(g, 0), eg(g, 1), eg(g, 2), eg(g, 3), eg(g, 4), chx(h), chy(h), chg(h, t), chz(h, t))
@table(NKR, NE, 4, dim(23), 6)
def atm(k: Nat, g: Nat, h: Nat, l: Nat, c: Nat) -> Real:
    return am(g, h, ai(k, g, h, l), ac(k, g, h, l), c)
def e2t(k: Nat, g: Nat, h: Nat, l: Nat, c: Nat) -> Real:
    return atm(k, g, h, l, c) if l < al(k, g, h) else am(g, h, l - al(k, g, h), -chw(g, h, l - al(k, g, h)), c)
@table(NKR, NE, 4)
def err2(k: Nat, a: Nat, h: Nat) -> Real:
    n = al(k, a, h) + fln(a, h)
    u = spu(bk(gb(a), k))
    @table(n, 6)
    def x(l: Nat, c: Nat) -> Real:
        return e2t(k, a, h, l, c)
    def g(l: Nat, m: Nat) -> Real:
        return x(l, 5) * x(m, 5) * Fe(2 * od(a, h), 1, x(l, 0) + u + x(m, 0), x(l, 1) + x(m, 1), x(l, 2) + u + x(m, 2), x(m, 3) - x(l, 3), x(m, 4) - x(l, 4)) * gk(0) ** 2
    @table(n)
    def w(l: Nat) -> Nat:
        return 0 if g(l, l) < eg(a, 5) * spd(bk(gb(a), k), 3) else 1
    return (sqrt(sum(0 if w(l) == 0 else g(l, l) + 2 * sum(0 if w(m) == 0 else g(l, m) for m in range(l)) for l in range(n)))
        + sum(sqrt(g(l, l)) if w(l) == 0 else 0 for l in range(n)))
def ax0(k: Nat, j: Nat, g: Nat, h: Nat, a: Real, b: Real, c: Real, s: Real, t: Real) -> Real:
    return sum(atm(k, g, h, l, 5) * Fe(j, 1, a + atm(k, g, h, l, 0), b + atm(k, g, h, l, 1), c + atm(k, g, h, l, 2), atm(k, g, h, l, 3) - s, atm(k, g, h, l, 4) - t) for l in range(al(k, g, h)))
def ax(k: Nat, j: Nat, g: Nat, a: Real, b: Real, c: Real, s: Real, t: Real) -> Real:
    return (sum(ax0(k, j + od(g, h), g, h, a, b, c, s, t) for h in range(4))
        + sgn(gb(g)) * sum(ax0(k, j + od(g, h), g, h, c, b, a, t, s) for h in range(4)))
def aa(k: Nat, u: Real, g: Nat, e: Nat) -> Real:
    return sum(atm(k, g, h, l, 5) * ax(k, od(g, h), e, atm(k, g, h, l, 0) + u, atm(k, g, h, l, 1), atm(k, g, h, l, 2) + u, atm(k, g, h, l, 3), atm(k, g, h, l, 4)) for h in range(4) for l in range(al(k, g, h)))
@table(NKR, NE, dim(24))
def GA(k: Nat, g: Nat, e: Nat) -> Real:
    return aa(k, spu(bk(gb(g), k)), g, go(gb(g)) + e) if go(gb(g)) + e <= g and g < go(gb(g)) + po(gb(g), 3) else 0
@table(NF, NKR)
def GR(f: Nat, k: Nat) -> Real:
    return 2 / pi ** 3 * sum(xc(f, a) * xc(f, a) * GA(k, go(fb(f)) + a, a) + 2 * sum(xc(f, a) * xc(f, e) * GA(k, go(fb(f)) + a, e) for e in range(a)) for a in range(po(fb(f), 3)))
@table(NF, NKR)
def GE(f: Nat, k: Nat) -> Real:
    return 2 * sum(abs(xc(f, a)) * sum(err2(k, go(fb(f)) + a, h) for h in range(4)) for a in range(po(fb(f), 3)))

# Gaussian k of part w of function f, on either side, and its coefficient.
def og(f: Nat, w: Nat, d: Nat, k: Nat, c: Nat) -> Real:
    return eg(go(fb(f)) + (po(fb(f), w) + k), c if d == 0 else 2 - c if c < 3 else 7 - c)
def ox(f: Nat, w: Nat, d: Nat, k: Nat) -> Real:
    return xc(f, po(fb(f), w) + k) * (1 if d == 0 else sgn(fb(f)))
def bf(b: Nat) -> Nat: ...
assert all(bf(b) < NF and fb(bf(b)) == b for b in range(NB))
@table(NB, 2, dim(25), 6)
def zt(b: Nat, d: Nat, k: Nat, c: Nat) -> Real:
    return og(bf(b), 3, d, k, c) if c < 5 else ox(bf(b), 3, d, k)
def zx(j: Nat, n: Nat, a: Real, b: Real, c: Real, s: Real, t: Real) -> Real:
    return sum(zt(n, d, k, 5) * Fe(j, 1, a + zt(n, d, k, 0), b + zt(n, d, k, 1), c + zt(n, d, k, 2), zt(n, d, k, 3) - s, zt(n, d, k, 4) - t) for d in range(2) for k in range(pn(n, 3)))
@table(NE)
def ZA(g: Nat) -> Real:
    return sum(am(g, h, t, chw(g, h, t), 5) * zx(od(g, h), gb(g), am(g, h, t, 0, 0), am(g, h, t, 0, 1), am(g, h, t, 0, 2), am(g, h, t, 0, 3), am(g, h, t, 0, 4))
        for h in range(4) for t in range(fln(g, h)))
@table(NF)
def ZR(f: Nat) -> Real:
    return 2 / pi ** 3 * sum(xc(f, a) * ZA(go(fb(f)) + a) for a in range(po(fb(f), 3)))

# Norm n is of the tail of part dd(n, 1) of function dd(n, 0), with kernels dd(n, 2) and dd(n, 3) for the two electrons.
def ddd(n: Nat, c: Nat) -> Nat: ...
def xo(i: Nat) -> Nat: ...
def xid(r: Nat) -> Nat: ...
def peo(s: Nat) -> Nat: ...
def pes(u: Nat) -> Nat: ...
NN = dim(26)
def dd(n: Nat, c: Nat) -> Nat:
    return (n // 4 if c == 0 else n % 4 if c == 1 else 0) if n < 4 * NF else ddd(n, c)
def dsym(n: Nat) -> Nat:
    return 1 if dd(n, 2) == dd(n, 3) else 2
assert 4 * NF <= NN and all(dd(n, 0) < NF and dd(n, 1) < 4 and dd(n, 2) < NSP and dd(n, 3) < NSP and spj(dd(n, 3)) == 0 and spg(dd(n, 3)) == 0
    and all(xid(xo(2 * n + d) + k) == 2 * n + d for d in range(dsym(n)) for k in range(pn(fb(dd(n, 0)), dd(n, 1)))) for n in range(NN))
assert all(pes(peo(s) + u) == s for s in range(NS) for u in range(npe(s)))
def wg(n: Nat, d: Nat, k: Nat, c: Nat) -> Real:
    f = dd(n, 0)
    w = dd(n, 1)
    return (ox(f, w, d, k) if c == 5 else 1) * Fem(c, og(f, w, d, k, 0), og(f, w, d, k, 1), og(f, w, d, k, 2), og(f, w, d, k, 3), og(f, w, d, k, 4), 1, 0, spg(dd(n, 2)), spd(dd(n, 2), 2))
@table(dim(27), 6)
def wgt(r: Nat, c: Nat) -> Real:
    return wg(xid(r) // 2, xid(r) % 2, r - xo(xid(r)), c)
@table(dim(28), dim(27), 4)
def XC(v: Nat, r: Nat, c: Nat) -> Real:
    s = pes(v)
    u = spu(dd(xid(r) // 2, 3))
    return (wgt(r, 5) if c == 3 else 1) * Fc(c, s, wgt(r, 0), wgt(r, 1), wgt(r, 2), wgt(r, 3), wgt(r, 4), pp(s, v - peo(s), 0) + u, pp(s, v - peo(s), 1) + u, pp(s, v - peo(s), 2))
def xpf(i: Nat, s: Nat, u: Nat, v: Nat) -> Real:
    n = dd(i // 2, 2)
    j = spj(n)
    a = sm(n, s, u, 0) + spu(n)
    b = sm(n, s, u, 1) + spu(n)
    z = sm(n, s, u, 2)
    o = xo(i)
    return sm(n, s, u, 3) * sum(XC(v, o + k, 3) * Fg(j, s, a + XC(v, o + k, 0), b + XC(v, o + k, 1), z - XC(v, o + k, 2)) for k in range(pn(fb(dd(i // 2, 0)), dd(i // 2, 1))))
@table(2 * NN, NSE, NPE, NPE)
def XP(i: Nat, s: Nat, v: Nat, u: Nat) -> Real:
    return xpf(i, s, u, peo(s) + v) if u < npe(s) and v < npe(s) and i % 2 < dsym(i // 2) else 0
@table(NN, NSE, NME, NPE)
def XH(n: Nat, s: Nat, i: Nat, v: Nat) -> Real:
    return (sum(CC(s, i, u) * (XP(2 * n, s, v, u) + (sgn(fb(dd(n, 0))) * XP(2 * n, s, u, v) if dsym(n) == 1 else XP(2 * n + 1, s, v, u))) for u in range(npe(s)))
        if i < nmo(s) and v < npe(s) else 0)
@table(NN, NO, NO)
def XM(n: Nat, p: Nat, q: Nat) -> Real:
    return sum(CC(sec(p), ix(q), v) * XH(n, sec(p), ix(p), v) for v in range(npe(sec(p)))) if mo(p) + mo(q) == 32 else 0
def PM(f: Nat, w: Nat, p: Nat, q: Nat) -> Real:
    return XM(4 * f + w, p, q)
@table(NN)
def DE(n: Nat) -> Real:
    m = pn(fb(dd(n, 0)), dd(n, 1))
    j = spj(dd(n, 2))
    u = spu(dd(n, 2))
    v = spu(dd(n, 3))
    @table(2, m, 6)
    def x(d: Nat, k: Nat, c: Nat) -> Real:
        return wg(n, d, k, c)
    def g(k: Nat, l: Nat) -> Real:
        return sum(x(d, k, 5) * x(e, l, 5) * Fe(j, 0, x(d, k, 0) + u + x(e, l, 0), x(d, k, 1) + x(e, l, 1), x(d, k, 2) + v + x(e, l, 2), x(e, l, 3) - x(d, k, 3), x(e, l, 4) - x(d, k, 4))
            for d in range(2) for e in range(2)) * gk(0) ** 2
    return sum(g(k, k) + 2 * sum(g(k, l) for l in range(k)) for k in range(m))
@table(NN)
def DI(n: Nat) -> Real:
    f = dd(n, 0)
    w = dd(n, 1)
    return (DE(n) - 2 * sum(PM(f, w, p, q) * XM(n, p, q) for p in range(NO) for q in range(NO))
        + sum(sum(OM(dd(n, 2), p, st(mo(p)) + i) * PM(f, w, st(mo(p)) + i, q) for i in range(cn(mo(p))))
            * sum(OM(dd(n, 3), q, st(mo(q)) + i) * PM(f, w, p, st(mo(q)) + i) for i in range(cn(mo(q)))) for p in range(NO) for q in range(NO)))
def dT(f: Nat) -> Nat: ...
def dY(b: Nat) -> Nat: ...
def dZ(f: Nat, k: Nat) -> Nat: ...
def dW(f: Nat, l: Nat, k: Nat) -> Nat: ...
def nwt(b: Nat) -> Nat: ...
def wsp(b: Nat, l: Nat) -> Nat: ...
def ck(b: Nat, k: Nat) -> Nat: ...
NKC = dim(29)
def isd(n: Nat, f: Nat, w: Nat, a: Nat, b: Nat) -> Nat:
    return 0 if n < NN and dd(n, 0) == f and dd(n, 1) == w and dd(n, 2) == a and dd(n, 3) == b else 1
assert all(isd(dT(f), f, 0, 1, 0) == 0 and isd(dY(fb(f)), bf(fb(f)), 3, 1, 0) == 0 and all(isd(dZ(f, k), f, 2, bk(fb(f), k), bk(fb(f), k)) == 0 for k in range(NKR))
    and all(spj(wsp(fb(f), l)) == 0 and spu(wsp(fb(f), l)) == 0 and all(isd(dW(f, l, k), f, 0, wsp(fb(f), l), ck(fb(f), k)) == 0 for k in range(NKC)) for l in range(nwt(fb(f))))
    for f in range(NF))
# The norms of a tail, with room for approximating it.
tiny = 0.000000001
@table(NF, 2)
def NT(f: Nat, j: Nat) -> Real:
    return sqrt(DI(4 * f if j == 0 else dT(f))) + tiny

# The part of a tail in which one electron is in orbital r, from a short expansion of that orbital.
def sn(r: Nat) -> Nat: ...
def sp(r: Nat, l: Nat, c: Nat) -> Real: ...
def ef(f: Nat, r: Nat, j: Nat) -> Nat: ...
assert all(0 < sp(r, l, 0) and 0 < sp(r, l, 1) for r in range(NO) for l in range(sn(r)))
def pov(j: Nat, q: Nat, m: Nat, a: Real, b: Real, z: Real) -> Real:
    return sum(CC(sec(q), ix(q), u) * Fg(j, sec(q), pp(sec(q), u, 0) + a, pp(sec(q), u, 1) + b, pp(sec(q), u, 2) - z) for u in range(npe(sec(q)))) if mo(q) == m else 0
@table(NO, NO)
def sov(r: Nat, q: Nat) -> Real:
    return sum(sp(r, l, 3) * pov(0, q, mo(r), sp(r, l, 0), sp(r, l, 1), sp(r, l, 2)) for l in range(sn(r)))
def sdist(r: Nat) -> Real:
    return sqrt(1 - 2 * sov(r, r) + sum(sp(r, l, 3) * sp(r, m, 3) * Fg(0, sec(r), sp(r, l, 0) + sp(r, m, 0), sp(r, l, 1) + sp(r, m, 1), sp(r, l, 2) - sp(r, m, 2))
        for l in range(sn(r)) for m in range(sn(r))))
def hcf(f: Nat, r: Nat, d: Nat, k: Nat, l: Nat, c: Nat) -> Real:
    return (ox(f, 0, d, k) * sp(r, l, 3) if c == 3 else 1) * Fc(c, sec(r), og(f, 0, d, k, 0), og(f, 0, d, k, 1), og(f, 0, d, k, 2), og(f, 0, d, k, 3), og(f, 0, d, k, 4), sp(r, l, 0), sp(r, l, 1), sp(r, l, 2))
def etaf(f: Nat, r: Nat, j: Nat) -> Real:
    n = 2 * pn(fb(f), 0) * sn(r)
    s = sec(r)
    @table(n, 4)
    def x(i: Nat, c: Nat) -> Real:
        return hcf(f, r, i // sn(r) // pn(fb(f), 0), i // sn(r) % pn(fb(f), 0), i % sn(r), c)
    def g(l: Nat, m: Nat) -> Real:
        return x(l, 3) * x(m, 3) * Fg(j, s, x(l, 0) + x(m, 0), x(l, 1) + x(m, 1), x(l, 2) - x(m, 2))
    @table(NO)
    def y(p: Nat) -> Real:
        return sum(PM(f, 0, p, q) * sov(r, q) for q in range(NO))
    @table(npe(s))
    def w(u: Nat) -> Real:
        return sum(x(l, 3) * Fg(j, s, pp(s, u, 0) + x(l, 0), pp(s, u, 1) + x(l, 1), pp(s, u, 2) - x(l, 2)) for l in range(n))
    return (sum(g(l, l) + 2 * sum(g(l, m) for m in range(l)) for l in range(n))
        - 2 * sum(y(p) * (sum(CC(s, ix(p), u) * w(u) for u in range(npe(s))) if mo(p) + mo(r) == 32 else 0) for p in range(NO))
        + sum(y(p) * y(q) * OM(j, p, q) for p in range(NO) for q in range(NO)))
@table(2, NF, NO)
def ETA(j: Nat, f: Nat, r: Nat) -> Real:
    return NT(f, j) if ef(f, r, j) == 0 else sqrt(etaf(f, r, j)) + sdist(r) * NT(f, j) + tiny

# ---- Tail terms: a pair tail, times a function Y of the other two electrons.
def jf(j: Nat) -> Nat: ...
def jk(j: Nat) -> Nat: ...
def jo(t: Nat) -> Nat: ...
def jn(t: Nat) -> Nat: ...
def Yd(j: Nat, r: Nat, s: Nat) -> Real: ...
assert jn(2) == 0 and all(jo(t) + jn(t) <= NJ for t in range(3))
assert all(jf(j) < NF and (jk(j) == 1 or jk(j) == 0 and bsg(fb(jf(j))) == 1) for j in range(NJ))
@table(NJ, NO, NO)
def YY(j: Nat, r: Nat, s: Nat) -> Real:
    return Yd(j, r, s) + sgn(fb(jf(j))) * Yd(j, s, r) if mo(r) + mo(s) == 32 else 0

# Piecewise linear envelopes of Gaussians on five grids.
def gn(a: Nat) -> Nat: ...
def gd(a: Nat, i: Nat) -> Real: ...
def tang(a: Real, x: Real, y: Real, s: Real) -> Real:
    h = (y - x) / 2
    m = (x + y) / 2
    return exp(-(a * m ** 2)) * (1 - a * h ** 2 + s * (2 * a * m * h)) if abs(2 * a * m * h) < 1 - a * h ** 2 else 0
def env(u: Nat, k: Nat, i: Nat, a: Real, c: Real) -> Real:
    return ((min(tang(a, gd(k, i) - c, gd(k, i + 1) - c, 1), tang(a, gd(k, i - 1) - c, gd(k, i) - c, -1)) if 0 < i and i < gn(k) else 0) if u == 0
        else exp(a * (max((gd(k, i + 1) - gd(k, i)) ** 2, (gd(k, i) - gd(k, i - 1)) ** 2) / 4 - (gd(k, i) - c) ** 2)))
assert all(0 < gn(k) and gd(k, 0) <= -5 and 5 <= gd(k, gn(k)) for k in range(5))

# A Gaussian majorant of the mean square potential of Y.
def yn(j: Nat) -> Nat: ...
def ym(j: Nat, i: Nat) -> Nat: ...
def yp(j: Nat, i: Nat, c: Nat) -> Real: ...
def yc(j: Nat, i: Nat, s: Nat) -> Real: ...
def yq(j: Nat, c: Nat) -> Real: ...
def fn(j: Nat) -> Nat: ...
def fp(j: Nat, l: Nat, c: Nat) -> Real: ...
NY = dim(30)
@table(NJ, NY, NY)
def yD(j: Nat, i: Nat, k: Nat) -> Real:
    return sum(yc(j, i, s) * yc(j, k, s) if ym(j, i) + mo(s) == 32 else 0 for s in range(NO)) if ym(j, i) == ym(j, k) else 0
def ylc(j: Nat, c: Nat) -> Real: ...
assert all(0 < ylc(j, c) for j in range(NJ) for c in range(3))
@table(NJ, NO, NO)
def YC(j: Nat, r: Nat, s: Nat) -> Real:
    return YY(j, r, s) / ylc(j, min(s, 2))
@table(NJ, 2)
def yrem(j: Nat, o: Nat) -> Real:
    @table(NO, yn(j))
    def x(r: Nat, i: Nat) -> Real:
        return pov(o, r, ym(j, i), yp(j, i, 0), yp(j, i, 1), yp(j, i, 2))
    return (sum(0 if YC(j, r, s) == 0 else sum(YC(j, r, s) * YC(j, q, s) * OM(o, r, q) for q in range(NO)) for s in range(NO) for r in range(NO))
        - 2 * sum(YC(j, r, s) * (yc(j, i, s) if ym(j, i) + mo(s) == 32 else 0) * x(r, i) for s in range(NO) for r in range(NO) for i in range(yn(j)))
        + sum(yD(j, i, k) * Fg(o, ndist(ym(j, i), 16), yp(j, i, 0) + yp(j, k, 0), yp(j, i, 1) + yp(j, k, 1), yp(j, i, 2) - yp(j, k, 2)) for i in range(yn(j)) for k in range(yn(j))))
def ye(j: Nat, i: Nat, k: Nat, l: Nat) -> Real:
    return 1 / yp(j, i, 0) + 1 / yp(j, k, 0) - l * yq(j, 0)
def yw(j: Nat, i: Nat, k: Nat, l: Nat) -> Real:
    m = ndist(ym(j, i), 16)
    return (choose(m, l) * (-1) ** (m - l) / yq(j, 0) ** m * Fn(yp(j, i, 1) + yp(j, k, 1), yp(j, i, 2) - yp(j, k, 2))
        / (pi * yp(j, i, 0) ** (m + 1)) / (pi * yp(j, k, 0) ** (m + 1)) * (pi / ye(j, i, k, l)))
def ydf(j: Nat, i: Nat, k: Nat, l: Nat, c: Nat) -> Real:
    return (1 / ye(j, i, k, l) if c == 0 else yp(j, i, 1) * yp(j, k, 1) / (yp(j, i, 1) + yp(j, k, 1)) if c == 1
        else (yp(j, i, 2) * yp(j, k, 1) + yp(j, k, 2) * yp(j, i, 1)) / (yp(j, i, 1) + yp(j, k, 1)) if c == 2 else tri(i, k) * yD(j, i, k) * yw(j, i, k, l))
def ynd(j: Nat) -> Nat:
    return yn(j) * yn(j) * 3
@table(NJ, NY * NY * 3, 4)
def yd(j: Nat, e: Nat, c: Nat) -> Real:
    return ydf(j, e // 3 // yn(j), e // 3 % yn(j), e % 3, c) if e < ynd(j) else 0
def fg(j: Nat, l: Nat) -> Real:
    return 2 * spg(wsp(fb(jf(j)), l + 1)) if l + 1 < nwt(fb(jf(j))) else fp(j, l, 1)
def fz(j: Nat, l: Nat) -> Real:
    return spd(wsp(fb(jf(j)), l + 1), 2) if l + 1 < nwt(fb(jf(j))) else fp(j, l, 2)
def mlf(j: Nat, e: Nat, k: Nat, c: Nat) -> Real:
    return yd(j, e, c) + 1 / kg(5, k) if c < 2 else yd(j, e, 2) if c == 2 else yd(j, e, 3) * kw(5, k) * (pi * (1 / kg(5, k)) * sqrt(pi * (1 / kg(5, k))))
def mln(j: Nat) -> Nat:
    return fn(j) + ynd(j) * kn(5)
@table(NJ, dim(31), 4)
def ml(j: Nat, l: Nat, c: Nat) -> Real:
    return ((1 / fg(j, l) if c < 2 else fz(j, l) if c == 2 else -fp(j, l, 0) * (pi * (1 / fg(j, l)) * sqrt(pi * (1 / fg(j, l))))) if l < fn(j)
        else mlf(j, (l - fn(j)) // kn(5), (l - fn(j)) % kn(5), c) if l < mln(j) else 0)
assert all(0 < yq(j, 0) and 0 < yq(j, 1) and 0 < yq(j, 2) and 0 < nwt(fb(jf(j))) and nwt(fb(jf(j))) <= fn(j) + 1 and spg(wsp(fb(jf(j)), 0)) == 0
    and all(0 < yp(j, i, 0) and 0 < yp(j, i, 1) and ndist(ym(j, i), 16) < 3 and yq(j, 0) < 1 / yp(j, i, 0) for i in range(yn(j)))
    and all(0 < fg(j, l) and gd(4, 0) <= fz(j, l) and fz(j, l) <= gd(4, gn(4)) for l in range(fn(j)))
    and all(yq(j, 1) < ml(j, l, 0) and yq(j, 1) < ml(j, l, 1) for l in range(mln(j))) for j in range(NJ))
def mcheck(j: Nat) -> Nat:
    o = nwt(fb(jf(j))) - 1
    @table(gn(3) + 1, fn(j) - o)
    def a(i: Nat, l: Nat) -> Real:
        return fp(j, o + l, 0) * env(1 if 0 <= fp(j, o + l, 0) else 0, 3, i, fg(j, o + l), 0)
    @table(gn(4) + 1, fn(j) - o)
    def b(i: Nat, l: Nat) -> Real:
        return env(1 if 0 <= fp(j, o + l, 0) else 0, 4, i, fg(j, o + l), fz(j, o + l))
    return sum(0 if sum(a(i, l) * b(k, l) for l in range(fn(j) - o)) <= yq(j, 3) else 1 for i in range(gn(3) + 1) for k in range(gn(4) + 1))
assert all(mcheck(j) == 0 for j in range(NJ))
def mrow(j: Nat, l: Nat, a: Real, b: Real, z: Real) -> Real:
    def g(m: Nat) -> Real:
        return 0 if ml(j, m, 3) == 0 else ml(j, m, 3) * Fg(0, 0, a + ml(j, m, 0), b + ml(j, m, 1), z - ml(j, m, 2))
    return g(l) + 2 * sum(g(m) for m in range(l))
@table(NJ, dim(31))
def mrt(j: Nat, l: Nat) -> Real:
    return 0 if ml(j, l, 3) == 0 else ml(j, l, 3) * mrow(j, l, ml(j, l, 0) - 2 * yq(j, 1), ml(j, l, 1) - 2 * yq(j, 1), ml(j, l, 2))
@table(NJ)
def meps(j: Nat) -> Real:
    return sqrt(Fg(0, 0, 2 * yq(j, 1), 2 * yq(j, 1), 0)) * sqrt(sum(mrt(j, l) for l in range(mln(j))))
@table(NJ, dim(32))
def mw(j: Nat, l: Nat) -> Real:
    return ((1 + yq(j, 2)) * (par(9) * sum(yd(j, e, 3) for e in range(ynd(j))) + (meps(j) + yq(j, 3))) + (1 + 1 / yq(j, 2)) * (par(10) * yrem(j, 0) + 8 * par(11) * yrem(j, 1))
        if l == 0 else (1 + yq(j, 2)) * fp(j, l - 1, 0))

# The two-electron Hamiltonian on Y.
EE = par(12)
def yv(c: Nat, j: Nat, p: Nat, q: Nat) -> Real:
    def g(r: Nat, s: Nat) -> Real:
        return 0 if YY(j, r, s) == 0 else VM(c, p, q, r, s) * YY(j, r, s)
    return sum(g(r, st(32 - mo(r)) + i) for r in range(NO) for i in range(cn(32 - mo(r)))) if mo(p) + mo(q) == 32 else 0
@table(NJ, NO, NO)
def YV(j: Nat, p: Nat, q: Nat) -> Real:
    return yv(0, j, p, q)
@table(NJ, NO, NO)
def YW(j: Nat, p: Nat, q: Nat) -> Real:
    return 0 if YY(j, p, q) == 0 else YY(j, p, q) * yv(1, j, p, q)
@table(NJ, NO, NO)
def YK(j: Nat, p: Nat, q: Nat) -> Real:
    return (sum(HM(p, st(mo(p)) + i) * YY(j, st(mo(p)) + i, q) for i in range(cn(mo(p)))) + sum(HM(q, st(mo(q)) + i) * YY(j, p, st(mo(q)) + i) for i in range(cn(mo(q))))
        + (lam(fb(jf(j))) - EE) * YY(j, p, q) + YV(j, p, q))
@table(NJ, 3)
def YN(j: Nat, c: Nat) -> Real:
    return (sum(YY(j, p, q) ** 2 for p in range(NO) for q in range(NO)) if c == 0 else sum(YK(j, p, q) ** 2 for p in range(2) for q in range(2)) if c == 1
        else sum(YK(j, p, q) ** 2 - YV(j, p, q) ** 2 + YW(j, p, q) for p in range(NO) for q in range(NO)))

# ---- The orbital parts of the trial function (0) and of its response (1).
def pid(p: Nat, q: Nat) -> Nat: ...
def ppos(i: Nat) -> Nat: ...
def so(i: Nat) -> Nat: ...
def sk(i: Nat) -> Nat: ...
def sv(t: Nat, i: Nat) -> Real: ...
def find(n: Nat, k: Nat, a: Nat, b: Nat) -> Nat:
    return 0 if n == 0 else 0 if b <= a else (a + b) // 2 + 1 if sk((a + b) // 2) == k else find(n - 1, k, a, (a + b) // 2) if k < sk((a + b) // 2) else find(n - 1, k, (a + b) // 2 + 1, b)
@table(dim(33), dim(34))
def sxt(i: Nat, k: Nat) -> Nat:
    return find(20, k, so(i), so(i + 1))
@table(NO, NO)
def pix(p: Nat, q: Nat) -> Nat:
    return pid(min(p, q), max(p, q))
def sx0(i: Nat, k: Nat) -> Nat:
    return sxt(min(i, k), ppos(max(i, k)))
def sx(p: Nat, q: Nat, r: Nat, s: Nat) -> Nat:
    return sx0(pix(p, q), pix(r, s)) if p != q and r != s and mo(p) + mo(q) + mo(r) + mo(s) == 64 else 0
def phi(t: Nat, p: Nat, q: Nat, r: Nat, s: Nat) -> Real:
    i = sx(p, q, r, s)
    return 0 if i == 0 else sv(t % 2, i) if p < q and r < s or q < p and s < r else -sv(t % 2, i)
def m4(q: Nat, r: Nat, s: Nat) -> Nat:
    return 64 - (mo(q) + mo(r) + mo(s))
@table(NO, NO, NO)
def fib(q: Nat, r: Nat, s: Nat) -> Nat:
    return sum(sx(st(m4(q, r, s)) + i, q, r, s) for i in range(cn(m4(q, r, s))))
def uc(p: Nat) -> Nat:
    return p if p < 2 else 2 if p < NO else 3
def nv(p: Nat, q: Nat, r: Nat, s: Nat) -> Nat:
    return (0 if p < 2 else 1) + (0 if q < 2 else 1) + (0 if r < 2 else 1) + (0 if s < 2 else 1)
@table(3, NF, NO, NO)
def FM(w: Nat, f: Nat, p: Nat, q: Nat) -> Real:
    return (PM(f, 1, p, q) + PM(f, 0, p, q) if w == 0 else PM(f, 0, p, q) if w == 1
        else lam(fb(f)) * PM(f, 0, p, q) - PM(f, 2, p, q) - 2 * sum(HM(p, r) * PM(f, 0, r, q) for r in range(NO)))
@table(3, 2, NO, NO)
def ynz(t: Nat, k: Nat, r: Nat, s: Nat) -> Nat:
    return sum(0 if jk(jo(t) + i) != k or YY(jo(t) + i, r, s) == 0 else 1 for i in range(jn(t)))
def dress(w: Nat, t: Nat, k: Nat, p: Nat, q: Nat, r: Nat, s: Nat) -> Real:
    return 0 if ynz(t, k, r, s) == 0 else sum(FM(w, jf(jo(t) + i), p, q) * YY(jo(t) + i, r, s) if jk(jo(t) + i) == k else 0 for i in range(jn(t)))
def sxk(k: Nat, p: Nat, q: Nat, r: Nat, s: Nat) -> Nat:
    return sx(p, q, r, s) if k == 0 else sx(p, r, q, s)
def rem(t: Nat, k: Nat, p: Nat, q: Nat, r: Nat, s: Nat) -> Real:
    return tri(s, r) * ((2 * phi(t, p, q, r, s) if k == 0 else 4 * phi(t, p, r, q, s)) - dress(0, t, k, p, q, r, s))

# For each pair of spectators, a list of the important entries of the remainder.
def lo(t: Nat, k: Nat, r: Nat, s: Nat) -> Nat: ...
def ll(t: Nat, k: Nat, r: Nat, s: Nat) -> Nat: ...
def lip(l: Nat) -> Nat: ...
def liq(l: Nat) -> Nat: ...
def lr(l: Nat) -> Nat: ...
@table(dim(35))
def lw(l: Nat) -> Real:
    return rem(lr(l) // 131072, lr(l) // 65536 % 2, lip(l), liq(l), lr(l) // 256 % 256, lr(l) % 256)
assert all(lip(lo(t, k, r, s) + l) < NO and liq(lo(t, k, r, s) + l) < NO and mo(lip(lo(t, k, r, s) + l)) + mo(liq(lo(t, k, r, s) + l)) + mo(r) + mo(s) == 64
    for r in range(NO) for s in range(NO) for t in range(3) for k in range(2) for l in range(ll(t, k, r, s)))
def lsum(c: Nat, o: Nat, n: Nat, p: Nat, q: Nat) -> Real:
    return sum(Q4(vi(c, p, q, lip(o + l), liq(o + l))) * lw(o + l) for l in range(n))
def outv(t: Nat, k: Nat, p: Nat, q: Nat, r: Nat, s: Nat) -> Real:
    return lsum(0, lo(t, k, r, s), ll(t, k, r, s), p, q) if r <= s and (p < 2 or q < 2 or sxk(k, p, q, r, s) != 0) else 0
def extf(t: Nat, k: Nat, r: Nat, s: Nat) -> Real:
    o = lo(t, k, r, s)
    def g(p: Nat, q: Nat) -> Real:
        return outv(t, k, p, q, r, s) ** 2 if p < 2 or q < 2 or sxk(k, p, q, r, s) != 0 else 0
    return (sum(lw(o + l) * (Q4(vi(1, lip(o + l), liq(o + l), lip(o + l), liq(o + l))) * lw(o + l) + 2 * lsum(1, o, l, lip(o + l), liq(o + l))) for l in range(ll(t, k, r, s)))
        - sum(g(st(m4(q, r, s)) + i, q) for q in range(NO) for i in range(cn(m4(q, r, s)))))
@table(NO, NO, 3, 2)
def EX(s: Nat, r: Nat, t: Nat, k: Nat) -> Real:
    return 0 if ll(t, k, r, s) == 0 or s < 2 else extf(t, k, r, s)
@table(2, 2, 3, 2)
def EX0(s: Nat, r: Nat, t: Nat, k: Nat) -> Real:
    return extf(t, k, r, s)
def exr(t: Nat, k: Nat, r: Nat, s: Nat) -> Real:
    return (EX0(s, r, t, k) if s < 2 else EX(s, r, t, k)) if r <= s else 0
@table(NO, NO)
def dw(p: Nat, q: Nat) -> Real:
    return par(10) + 4 * par(11) * (td(p) + td(q))
def dropf(t: Nat, k: Nat, r: Nat, s: Nat) -> Real:
    o = lo(t, k, r, s)
    y = ynz(t, k, r, s)
    def g(p: Nat, q: Nat) -> Real:
        return 0 if y == 0 and sxk(k, p, q, r, s) == 0 else dw(p, q) * rem(t, k, p, q, r, s) ** 2
    return (sum(g(st(m4(q, r, s)) + i, q) for q in range(NO) for i in range(cn(m4(q, r, s))))
        + sum(dw(lip(o + l), liq(o + l)) * lw(o + l) * (lw(o + l) - 2 * rem(t, k, lip(o + l), liq(o + l), r, s)) for l in range(ll(t, k, r, s))))
assert all(lip(lo(t, k, r, s) + l) * 256 + liq(lo(t, k, r, s) + l) < lip(lo(t, k, r, s) + (l + 1)) * 256 + liq(lo(t, k, r, s) + (l + 1))
    for r in range(NO) for s in range(NO) for t in range(3) for k in range(2) for l in range(ll(t, k, r, s) - 1))
@table(3, 2, NO, NO)
def DR(t: Nat, k: Nat, r: Nat, s: Nat) -> Real:
    return dropf(t, k, r, s) if r <= s else 0
def XR(k: Nat, r: Nat, s: Nat) -> Real:
    return (sqrt(exr(2, k, min(r, s), max(r, s))) + sqrt(DR(2, k, min(r, s), max(r, s)))) / (tri(max(r, s), min(r, s)) * (2 if k == 0 else real(4)))

@table(2, NO, NO)
def HT(n: Nat, p: Nat, q: Nat) -> Real:
    return HM(p, q) if n == 0 else OM(1, p, q)
def hphi(n: Nat, t: Nat, p: Nat, q: Nat, r: Nat, s: Nat) -> Real:
    o = st(mo(p))
    k = pix(r, s)
    return 0 if fib(q, r, s) == 0 else sum(0 if sx0(pix(q, o + i), k) == 0 else HT(n, p, o + i) * phi(t, o + i, q, r, s) for i in range(cn(mo(p))))
def raw(t: Nat, p: Nat, q: Nat, r: Nat, s: Nat) -> Real:
    return 4 * hphi(0, t, p, q, r, s) + (dress(2, t, 0, p, q, r, s) + outv(t, 0, p, q, r, s)) + (dress(2, t, 1, p, r, q, s) + outv(t, 1, p, r, q, s))
nn0 = par(13)
def res(t: Nat, p: Nat, q: Nat, r: Nat, s: Nat) -> Real:
    return ((raw(t, p, q, r, s) - raw(t, q, p, r, s) - raw(t, p, q, s, r) + raw(t, q, p, s, r) + raw(t, r, s, p, q) - raw(t, s, r, p, q) - raw(t, r, s, q, p) + raw(t, s, r, q, p)) / 8
        - EE * phi(t, p, q, r, s) - t * ((nv(p, q, r, s) - nn0) * phi(0, p, q, r, s)))
def wint(n: Nat) -> Real: ...
assert all(0 < wint(n) for n in range(5))
@table(2, NO, NO)
def RS(t: Nat, s: Nat, r: Nat) -> Real:
    def g(p: Nat, q: Nat) -> Real:
        return (8 if p + NO * q < r + NO * s else 4) * res(t, p, q, r, s) ** 2 / wint(nv(p, q, r, s)) if p < q and p + NO * q <= r + NO * s else 0
    return sum(g(st(m4(q, r, s)) + i, q) for q in range(NO) for i in range(cn(m4(q, r, s)))) if r < s else 0
@table(2)
def RI(t: Nat) -> Real:
    return sum(RS(t, s, r) for r in range(NO) for s in range(NO))
def hset(g: Nat, a: Nat, b: Nat, c: Nat) -> Nat:
    return 5 + 27 * g + 9 * a + 3 * b + c
@table(113, NO, NO)
def RT(h: Nat, p: Nat, q: Nat) -> Real:
    return 0 if h == 4 else RM(h, p, q)
def psh(t: Nat, p: Nat, q: Nat, r: Nat, s: Nat) -> Real:
    return 4 * phi(t, p, q, r, s) - 2 * dress(1, t, 0, p, q, r, s) - dress(1, t, 1, p, r, q, s) + dress(1, t, 1, p, s, q, r)
def yany(t: Nat, q: Nat, r: Nat, s: Nat) -> Nat:
    return ynz(t, 0, r, s) + ynz(t, 1, q, s) + ynz(t, 1, q, r)
def phf(g: Nat, q: Nat, r: Nat, s: Nat) -> Real:
    o = st(m4(q, r, s))
    n = cn(m4(q, r, s))
    h = hset(g, min(q, 2), min(r, 2), min(s, 2))
    y = yany(g % 2, q, r, s)
    @table(n)
    def x(i: Nat) -> Real:
        return 0 if y == 0 and sx(o + i, q, r, s) == 0 else psh(g % 2, o + i, q, r, s)
    return sum(0 if y == 0 and sx(o + i, q, r, s) == 0 else sum(RT(h, o + i, o + k) * x(k) for k in range(n)) * x(i) for i in range(n))
@table(NO, NO, 4)
def PH(r: Nat, s: Nat, g: Nat) -> Real:
    return sum(0 if yany(g % 2, q, r, s) == 0 and fib(q, r, s) == 0 else phf(g, q, r, s) for q in range(NO))

# Sums over the support of the orbital parts.
def sc(g: Nat) -> Real: ...
def we(g: Nat, k: Nat, a: Nat, b: Nat) -> Real: ...
def wd(g: Nat, k: Nat, a: Nat, b: Nat) -> Real: ...
assert all(0 < sc(g) and 0 < we(g, k, a, b) and 0 < wd(g, k, a, b) for g in range(6) for k in range(2) for a in range(4) for b in range(4))
def wphi(g: Nat, a: Nat, b: Nat, c: Nat, d: Nat) -> Real:
    return sc(g) * wint(nv(a, b, c, d)) + wd(g, 0, c, d) + wd(g, 1, b, d)
def ssf(n: Nat, t: Nat, p: Nat, q: Nat, r: Nat, s: Nat) -> Real:
    return (phi(t, p, q, r, s) ** 2 if n == 0 else phi(t, p, q, r, s) * hphi(1, t, p, q, r, s) if n == 1
        else wphi(4 + t, uc(p), uc(q), uc(r), uc(s)) * phi(0, p, q, r, s) ** 2 if n == 2
        else phi(0, p, q, r, s) * (nv(p, q, r, s) * phi(0, p, q, r, s) if t == 0 else phi(1, p, q, r, s)) if n == 3
        else phi(0, p, q, r, s) ** 2 if (nv(p, q, r, s) == 1 if t == 0 else 1 < nv(p, q, r, s)) else 0)
@table(5, 2)
def SS(n: Nat, t: Nat) -> Real:
    def g(p: Nat, q: Nat, r: Nat, s: Nat) -> Real:
        return 0 if sx(p, q, r, s) == 0 else ssf(n, t, p, q, r, s)
    return sum(0 if fib(q, r, s) == 0 else sum(g(st(m4(q, r, s)) + i, q, r, s) for i in range(cn(m4(q, r, s)))) for q in range(NO) for r in range(NO) for s in range(NO))
@table(2, NO)
def GOV(o: Nat, v: Nat) -> Real:
    return 2 * sum(phi(0, o, q, r, st(m4(o, q, r)) + i) * phi(0, v, q, r, st(m4(o, q, r)) + i) for q in range(NO) for r in range(NO) for i in range(cn(m4(o, q, r)))) if mo(o) == mo(v) else 0

# ---- Norms of the four-electron tails: o = 0 is the plain norm, 1 the kinetic energy, and 2 counts electrons outside the two occupied orbitals.
def DM(o: Nat, p: Nat, q: Nat) -> Real:
    return dl(p, q) if o == 0 else OM(1, p, q) if o == 1 else 0 if p < 2 else dl(p, q)
def nuA(f: Nat, o: Nat, c: Nat) -> Real:
    return ETA(o % 2, f, c) if c < 2 else NT(f, o % 2)
@table(NJ, 3, 3)
def YA(j: Nat, a: Nat, b: Nat) -> Real:
    return sqrt(sum(dl(min(r, 2), a) * dl(min(s, 2), b) * YY(j, r, s) ** 2 for r in range(NO) for s in range(NO)))
@table(NJ, 3, 3)
def YB(j: Nat, o: Nat, c: Nat) -> Real:
    return sqrt(sum(dl(min(s, 2), c) * sum(0 if YY(j, p, s) == 0 else YY(j, p, s) * sum(DM(o, p, q) * YY(j, q, s) for q in range(NO)) for p in range(NO)) for s in range(NO)))
def tab(j: Nat, o: Nat, a: Nat, b: Nat, c: Nat) -> Real:
    return nuA(jf(j), o, a) * YA(j, b, c) + nuA(jf(j), 0, min(b, c)) * YB(j, o, a)
def tnc(t: Nat, o: Nat, a: Nat, b: Nat, c: Nat) -> Real:
    return sum(tab(jo(t) + i, o, a, b, c) / 2 if jk(jo(t) + i) == 0 else (tab(jo(t) + i, o, b, a, c) + tab(jo(t) + i, o, c, a, b)) / 4 for i in range(jn(t))) ** 2
@table(2, 3)
def TN(t: Nat, o: Nat) -> Real:
    return sum(tnc(t, o, a, b, c) for a in range(3) for b in range(3) for c in range(3))

# ---- Bounds on the residuals. Set g tests trial function g % 2 against the error (g < 2), the tail (g < 4) or the orbital part.
def ar(e: Nat, j: Nat, k: Nat) -> Real: ...
def vr(e: Nat, j: Nat, i: Nat) -> Real: ...
def es(e: Nat, j: Nat) -> Real: ...
def aw(e: Nat, j: Nat, k: Nat) -> Real: ...
def vw(e: Nat, j: Nat, i: Nat) -> Real: ...
def wy(e: Nat, j: Nat, c: Nat) -> Real: ...
def zc(j: Nat) -> Real: ...
def lar(e: Nat, j: Nat, a: Nat, b: Nat) -> Real: ...
assert all(0 < lar(e, j, a, b) for e in range(2) for j in range(NJ) for a in range(3) for b in range(3))
@table(2, NJ, NG + 1)
def vlo(e: Nat, j: Nat, i: Nat) -> Real:
    return vr(e, j, i) + (vr(e, j, NG + 1) - es(e, j)) * (cN + tg(i))
assert all(0 < es(e, j) and es(e, j) <= vr(e, j, NG + 1) and 0 <= vw(e, j, NG + 1) and 0 < wy(e, j, 0) and 0 < wy(e, j, 1)
    and all(0 <= ar(e, j, k) for k in range(NKR)) and all(0 <= aw(e, j, k) for k in range(NKC))
    and all(1 <= sum(aw(e, j, k) * dec(ck(fb(jf(j)), k), i) for k in range(NKC)) * (vw(e, j, i) + vw(e, j, NG + 1) * (cN + tg(i))) for i in range(NG + 1))
    and all(1 <= sum(ar(e, j, k) * (dec(bk(fb(jf(j)), k), i) * dec(bk(fb(jf(j)), k), l)) for k in range(NKR)) * (vlo(e, j, i) + vlo(e, j, l)) for i in range(NG + 1) for l in range(i + 1))
    for j in range(NJ) for e in range(2))
def sS(f: Nat) -> Real:
    return sqrt(DI(4 * f + 1)) * sqrt(par(10) + 4 * par(11)) + tiny
@table(2, NJ)
def crho(e: Nat, j: Nat) -> Real:
    return sum(ar(e, j, k) * (sqrt(GR(jf(j), k)) + GE(jf(j), k) + sqrt(DI(dZ(jf(j), k)))) ** 2 for k in range(NKR)) + sS(jf(j)) ** 2 / es(e, j)
@table(2, NJ)
def ccr(e: Nat, j: Nat) -> Real:
    return sum(mw(j, l) * aw(e, j, k) * DI(dW(jf(j), l, k)) for l in range(nwt(fb(jf(j)))) for k in range(NKC)) + tiny
def cterm(e: Nat, j: Nat) -> Real:
    return (sum(YY(j, r, s) ** 2 * crho(e, j) / lar(e, j, min(r, 2), min(s, 2)) for r in range(NO) for s in range(NO)) + 4 * ccr(e, j)
        + (NT(jf(j), 0) ** 2 * YN(j, 2) / wy(e, j, 1) + (NT(jf(j), 0) ** 2 * YN(j, 1) + 2 * (ETA(0, jf(j), 0) ** 2 + ETA(0, jf(j), 1) ** 2) * YN(j, 2)) / wy(e, j, 0)))
@table(6)
def corb(g: Nat) -> Real:
    return RI(g % 2) / sc(g) + sum(exr(g % 2, k, r, s) / we(g, k, uc(r), uc(s)) + DR(g % 2, k, r, s) / wd(g, k, uc(r), uc(s)) for k in range(2) for r in range(NO) for s in range(NO))
def chy2(g: Nat, j: Nat) -> Real:
    return 4 * sum(0 if YY(j, p, q) == 0 else sum(RT(g, p, r) * YY(j, r, q) for r in range(NO)) * YY(j, p, q) for q in range(NO) for p in range(NO)) * NT(jf(j), 0) ** 2
@table(4)
def cost(g: Nat) -> Real:
    return (corb(g) + sum(cterm(g // 2, jo(g % 2) + i) for i in range(jn(g % 2)))
        + sum(PH(r, s, g) for r in range(NO) for s in range(NO)) + sum(chy2(g, jo(g % 2) + i) for i in range(jn(g % 2))))
def vterm(e: Nat, j: Nat, b: Nat, c: Nat, l: Nat) -> Real:
    return (lar(e, j, b, c) + lar(e, j, c, b)) * vr(e, j, l) + 2 * (ylc(j, b) ** 2 + ylc(j, c) ** 2) * vw(e, j, l)
def vtot(g: Nat, a: Nat, b: Nat, c: Nat, l: Nat) -> Real:
    return vh(hset(g, a, b, c), l) + real(jn(g % 2)) * vh(g, l) + sum(vterm(g // 2, jo(g % 2) + i, b if jk(jo(g % 2) + i) == 0 else a, c, l) for i in range(jn(g % 2)))
def vsym(g: Nat, a: Nat, b: Nat, c: Nat, l: Nat) -> Real:
    return (vtot(g, a, b, c, l) + vtot(g, a, c, b, l)) / 2
def wex(g: Nat, k: Nat, a: Nat, b: Nat, c: Nat, d: Nat) -> Real:
    return we(g, k, c, d) if not (a < 2 and b < 3 or b < 2 and a < 3) and c <= d and d < 3 else 0
def wdr(g: Nat, k: Nat, c: Nat, d: Nat) -> Real:
    return wd(g, k, c, d) if c <= d and d < 3 else 0
def wyy(e: Nat, j: Nat, a: Nat, b: Nat, c: Nat, d: Nat) -> Real:
    return wy(e, j, 1) if 2 <= a and 2 <= b and (2 <= c or 2 <= d) else wy(e, j, 0)
def wtot(g: Nat, a: Nat, b: Nat, c: Nat, d: Nat) -> Real:
    return ((sc(g) * wint(nv(a, b, c, d)) if a < 3 and b < 3 and c < 3 and d < 3 else 0) + (wex(g, 0, a, b, c, d) + wdr(g, 0, c, d)) + (wex(g, 1, a, c, b, d) + wdr(g, 1, b, d))
        + sum(wyy(g // 2, jo(g % 2) + i, a, b, c, d) if jk(jo(g % 2) + i) == 0 else wyy(g // 2, jo(g % 2) + i, a, c, b, d) for i in range(jn(g % 2))))
@table(4, 4, 4, 4, 4)
def wsym(g: Nat, a: Nat, b: Nat, c: Nat, d: Nat) -> Real:
    return (wtot(g, a, b, c, d) + wtot(g, b, a, c, d) + wtot(g, a, b, d, c) + wtot(g, b, a, d, c) + wtot(g, c, d, a, b) + wtot(g, d, c, a, b) + wtot(g, c, d, b, a) + wtot(g, d, c, b, a)) / 8
def wmax(t: Nat) -> Real: ...
def vmax(t: Nat) -> Real: ...
assert all(0 <= wmax(t) and 0 <= vmax(t) and all(vsym(2 + t, a, b, c, l) <= (vmax(t) if l == NG + 1 else 0) for a in range(3) for b in range(3) for c in range(3) for l in range(NG + 2))
    and all(a < 3 and b < 3 and c < 3 and d < 3 or wsym(2 + t, a, b, c, d) <= wmax(t) for a in range(4) for b in range(4) for c in range(4) for d in range(4)) for t in range(2))
def rtail(t: Nat) -> Real:
    return sqrt(cost(2 + t)) * sqrt(wmax(t) * TN(0, 0) + vmax(t) * (cN * TN(0, 0) + TN(0, 1)))

@table(NJ, NO, NO)
def GY(j: Nat, p: Nat, q: Nat) -> Real:
    k = jk(j)
    def g(r: Nat, s: Nat) -> Real:
        return 0 if sxk(k, p, q, r, s) == 0 else YY(j, r, s) * (phi(0, p, q, r, s) if k == 0 else phi(0, p, r, q, s))
    return (sum(g(r, st(32 - mo(r)) + i) for r in range(NO) for i in range(cn(32 - mo(r)))) if mo(p) + mo(q) == 32 else 0) - zc(j) * PM(bf(fb(jf(j))), 3, p, q)
assert all(vr(1, j, l) == 0 for j in range(NJ) for l in range(NG + 1))
def gyn(j: Nat) -> Real:
    return (2 * cN * sum(GY(j, p, q) * GY(j, p, q) for p in range(NO) for q in range(NO))
        + (sum(GY(j, p, q) * OM(1, p, r) * GY(j, r, q) for q in range(NO) for p in range(NO) for r in range(NO))
        + sum(GY(j, q, p) * OM(1, p, r) * GY(j, q, r) for q in range(NO) for p in range(NO) for r in range(NO))))
@table(NJ)
def frho(j: Nat) -> Real:
    return (abs(zc(j) * ZR(jf(j))) + sqrt(crho(1, j)) * sqrt(vr(1, j, NG + 1)) * (sqrt(gyn(j))
            + abs(zc(j)) * sqrt(2 * cN * DI(4 * bf(fb(jf(j))) + 3) + 2 * DI(dY(fb(jf(j))))))
        + sS(jf(j)) * sqrt(sum((2 * cN + td(p) + td(q)) * (GY(j, p, q) + zc(j) * PM(bf(fb(jf(j))), 3, p, q)) ** 2 for p in range(NO) for q in range(NO))))
@table(NJ, NO)
def YS(j: Nat, s: Nat) -> Real:
    return sqrt(sum(YY(j, r, s) ** 2 for r in range(NO)))
@table(NJ, 2, NO)
def XI(j: Nat, k: Nat, r: Nat) -> Real:
    return sum(YS(j, s) * XR(k, r, s) for s in range(NO))
def fcr(j: Nat, k: Nat) -> Real:
    return (sum(0 if ef(jf(j), r, 0) == 0 else ETA(0, jf(j), r) * XI(j, k, r) for r in range(NO))
        + NT(jf(j), 0) * sqrt(sum(XI(j, k, r) ** 2 if ef(jf(j), r, 0) == 0 else 0 for r in range(NO))))
def rphi(t: Nat) -> Real:
    return (sqrt(corb(4 + t)) * sqrt(SS(2, t))
        + sum(frho(jo(t) + i) + (4 * fcr(jo(t) + i, 1) if jk(jo(t) + i) == 0 else 2 * fcr(jo(t) + i, 0) + 2 * fcr(jo(t) + i, 1)) for i in range(jn(t))))

# ---- A cover of the attraction by Gaussians, on each of which there is a Poincare inequality.
def gp(j: Nat, c: Nat) -> Real: ...
def gof(r: Nat) -> Nat: ...
NR = dim(36)
NC = gof(NR)
assert all(gd(k, 0) <= gp(j, k) and gp(j, k) <= gd(k, gn(k)) for k in range(3) for j in range(NC))
assert gof(0) == 0 and all(0 < gp(j, 3) and 0 < gp(j, 4) for j in range(NC))
assert all(gof(r) <= gof(r + 1) and all(gp(gof(r) + l, 2) == gp(gof(r), 2) and gp(gof(r) + l, 3) == gp(gof(r), 3) for l in range(gof(r + 1) - gof(r))) for r in range(NR))
@table(2, 3, dim(37), NC)
def EN(u: Nat, k: Nat, i: Nat, j: Nat) -> Real:
    return env(u, k, i, 1 / gp(j, 3), gp(j, k))
@table(3, dim(37), kn(4))
def EW(k: Nat, i: Nat, t: Nat) -> Real:
    return env(1, k, i, kg(4, t), 0) if k < 2 else sum(nucZ(a) * env(1, 2, i, kg(4, t), nucP(a)) for a in range(5))
def column(x: Nat, y: Nat) -> Nat:
    @table(2, NR)
    def a(u: Nat, r: Nat) -> Real:
        return sum(gp(gof(r) + l, 4) * gp(gof(r) + l, 3) ** u * (EN(u, 0, x, gof(r) + l) * EN(u, 1, y, gof(r) + l)) for l in range(gof(r + 1) - gof(r)))
    @table(kn(4))
    def b(t: Nat) -> Real:
        return kw(4, t) * (EW(0, x, t) * EW(1, y, t))
    return sum(0 if sum(b(t) * EW(2, z, t) for t in range(kn(4))) - sum(a(0, r) * EN(0, 2, z, gof(r)) for r in range(NR)) <= par(14)
        and sum(a(1, r) * EN(1, 2, z, gof(r)) for r in range(NR)) <= par(15) else 1 for z in range(gn(2) + 1))
assert all(0 <= kw(4, t) for t in range(kn(4))) and all(column(x, y) == 0 for x in range(gn(0) + 1) for y in range(gn(1) + 1))

# ---- The one-electron lower bound.
def pk(k: Nat) -> Nat: ...
def pw(k: Nat) -> Real: ...
def vp(i: Nat) -> Real: ...
def PX(i: Nat, q: Nat) -> Real: ...
NKP = dim(38)
def pgf(j: Nat, l: Nat, a: Real, y: Real) -> Real:
    return exp(-(((gp(j, 0) - gp(l, 0)) ** 2 + (gp(j, 1) - y) ** 2 + (gp(j, 2) - gp(l, 2)) ** 2) / a)) / (pi * a * sqrt(pi * a))
def cpw(n: Nat, x: Real, y: Real, c: Nat) -> Real:
    return dl(c, 0) if n == 0 else x * cpw(n - 1, x, y, 0) - y * cpw(n - 1, x, y, 1) if c == 0 else y * cpw(n - 1, x, y, 0) + x * cpw(n - 1, x, y, 1)
def pnf(s: Nat, j: Nat, a: Real, b: Real, z: Real) -> Real:
    return exp(-((gp(j, 0) ** 2 + gp(j, 1) ** 2) / a)) / (pi * a ** (s + 1)) * Fn(b, gp(j, 2) - z)
@table(NC, NS, NP)
def PQ(j: Nat, s: Nat, u: Nat) -> Real:
    return sum(pw(k) * pnf(s, j, pp(s, u, 0) + (gp(j, 3) + spu(pk(k))), pp(s, u, 1) + (gp(j, 3) + spu(pk(k))), pp(s, u, 2)) for k in range(NKP)) if u < np(s) else 0
@table(2 * NC, NW)
def PA(i: Nat, q: Nat) -> Real:
    p = wi(q)
    return cpw(sec(p), gp(i // 2, 0), -gp(i // 2, 1) if mo(p) < 16 else gp(i // 2, 1), i % 2) * sum(CC(sec(p), ix(p), u) * PQ(i // 2, sec(p), u) for u in range(nq(sec(p), ix(p))))
@table(NW, NW)
def PO(p: Nat, q: Nat) -> Real:
    return sum(pw(k) * OM(pk(k), wi(p), wi(q)) for k in range(NKP)) + tiny * dl(p, q)
@table(2 * NC, NW)
def PB(i: Nat, q: Nat) -> Real:
    return 2 * PA(i, q) - sum(PX(i, p) * PO(p, q) for p in range(NW))
def pcf(j: Nat) -> Real:
    return gp(j, 4) * (pi * gp(j, 3) * sqrt(pi * gp(j, 3)))
@table(NC, NC)
def PG(j: Nat, l: Nat) -> Real:
    return sum(pw(k) * pgf(j, l, gp(j, 3) + gp(l, 3) + spu(pk(k)), gp(l, 1)) for k in range(NKP))
@table(NC, NC)
def PGm(j: Nat, l: Nat) -> Real:
    return sum(pw(k) * pgf(j, l, gp(j, 3) + gp(l, 3) + spu(pk(k)), -gp(l, 1)) for k in range(NKP))
assert all(pk(k) < NSP and spj(pk(k)) == 0 and spg(pk(k)) == 0 and 0 <= pw(k) for k in range(NKP))
assert 0 <= vp(NG + 1) and all(1 <= sum(pw(k) * dec(pk(k), i) for k in range(NKP)) * (vp(i) + vp(NG + 1) * (cN + tg(i))) for i in range(NG + 1))
assert psd(2 * NC, lambda i, l: dl(i, l) / pcf(i // 2) - dl(i % 2, l % 2) * ((PG(i // 2, l // 2) + (1 - 2 * real(l % 2)) * PGm(i // 2, l // 2)) / 2) + sum(PB(i, q) * PX(l, q) for q in range(NW)))

def vg(m: Nat, i: Nat) -> Real: ...
def veta(m: Nat, i: Nat) -> Real: ...
def f1k(k: Nat) -> Nat: ...
def f1c(m: Nat, k: Nat) -> Real: ...
def hlw(m: Nat, p: Nat, q: Nat) -> Real: ...
def mu0(m: Nat) -> Real: ...
def mid(a: Nat, b: Nat, c: Nat) -> Nat:
    return 9 * min(a, 2) + 3 * min(b, 2) + min(c, 2)
NF1 = dim(39)
th0 = par(17)
def f1lo(n: Nat, c: Real, i: Nat) -> Real:
    return c * (dec(n, i) * tg(i) ** spj(n)) if 0 <= c else c * exp(-(spu(n) * tg(i) / 2))
assert all(f1k(k) < NSP and spg(f1k(k)) == 0 and all(0 <= f1c(m, k) or spj(f1k(k)) == 0 for m in range(27)) for k in range(NF1))
slp = 1 - par(15) - 72 * par(8) - 2 * th0 - vp(NG + 1) - vh(4, NG + 1)
assert 0 <= slp and 0 <= th0 and all(0 <= vg(m, i) and 0 < veta(m, i) and (1 + veta(m, i)) * vg(m, i) <= sum(f1lo(f1k(k), f1c(m, k), i) for k in range(NF1))
    and (1 + 1 / veta(m, i)) * vg(m, i) + vp(i) + vh(4, i) + (2 * th0 + vp(NG + 1) + vh(4, NG + 1)) * cN <= slp * tg(i) + kap - par(14) for m in range(27) for i in range(NG + 1))
@table(NW, NW)
def PD(q: Nat, p: Nat) -> Real:
    return dl(q, p) - OM(0, wi(q), NO + p)
@table(NW, NW)
def PW(p: Nat, q: Nat) -> Real:
    return (HM(NO + p, NO + q) + (kap - 2 * th0 * cN) * OM(0, NO + p, NO + q) - 2 * th0 * OM(1, NO + p, NO + q)
        - RM(4, p, q) + 2 * sum(glv(p, l) * PD(glq(p, l), q) for l in range(gln(p))) - sum(PD(r, p) * PD(r, q) for r in range(NW)) / tiny)
assert all(psd(NW, lambda p, q: PW(p, q) - sum(f1c(m, k) * OM(f1k(k), NO + p, NO + q) for k in range(NF1)) - hlw(m, p, q)) for m in range(27))
assert all(wi(p) < NO and wi(q) < NO or hlw(m, p, q) == 0 for m in range(27) for p in range(NW) for q in range(NW))
@table(27, NO, NO)
def HL(m: Nat, p: Nat, q: Nat) -> Real:
    return sum(sum(hlw(m, r, s) if wi(s) == q else 0 for s in range(NW)) if wi(r) == p else 0 for r in range(NW))

# ---- The lower bound for four electrons. Orbitals of classes below 5 take part in the pair inequalities.
def Xd(k: Nat, c: Nat, p: Nat, q: Nat) -> Real: ...
def dcl(a: Nat, b: Nat, c: Nat, d: Nat) -> Real: ...
def bl(b: Nat) -> Nat: ...
def br(b: Nat) -> Nat: ...
def bo(b: Nat) -> Nat: ...
def bp(b: Nat, l: Nat) -> Nat: ...
def bq(b: Nat, l: Nat) -> Nat: ...
def bx(p: Nat, q: Nat) -> Nat: ...
def Bd(i: Nat) -> Real: ...
NBL = dim(40)
BM0 = dim(41)
assert all(gc(p) < 6 and min(gc(p), 2) == min(p, 2) for p in range(NO))
def XX(k: Nat, c: Nat, p: Nat, q: Nat) -> Real:
    return Xd(k, c, p, q) if c < 5 and gc(p) < 5 and gc(q) < 5 and mo(p) == mo(q) else 0
assert all(bp(b, l) < NO and bq(b, l) < NO and gc(bp(b, l)) < 5 and gc(bq(b, l)) < 5 and mo(bp(b, l)) + mo(bq(b, l)) == BM0 + b and bx(bp(b, l), bq(b, l)) == l
    for b in range(NBL) for l in range(bl(b)))
assert all(not (gc(p) < 5 and gc(q) < 5) or mo(p) + mo(q) - BM0 < NBL and bx(p, q) < bl(mo(p) + mo(q) - BM0)
    and bp(mo(p) + mo(q) - BM0, bx(p, q)) == p and bq(mo(p) + mo(q) - BM0, bx(p, q)) == q for p in range(NO) for q in range(NO))
@table(NBL, dim(42), dim(43))
def BB(b: Nat, l: Nat, c: Nat) -> Real:
    return Bd(bo(b) + br(b) * l + c) if l < bl(b) and c < br(b) else 0
@table(NBL, dim(42), dim(42))
def BV(b: Nat, l: Nat, m: Nat) -> Real:
    return VM(2, bp(b, l), bq(b, l), bp(b, m), bq(b, m)) if l < bl(b) and m < bl(b) else 0
@table(NBL, dim(43), dim(42))
def BR(b: Nat, c: Nat, l: Nat) -> Real:
    return sum(BV(b, l, m) * BB(b, m, c) for m in range(bl(b))) if l < bl(b) and c < br(b) else 0
assert all(psd(br(b), lambda c, d: dl(c, d) - sum(BB(b, l, c) * BR(b, d, l) for l in range(bl(b)))) for b in range(NBL))
@table(NBL, dim(42), dim(42))
def BL(b: Nat, l: Nat, m: Nat) -> Real:
    return sum(BB(b, l, c) * BB(b, m, c) for c in range(br(b))) if m <= l and l < bl(b) else 0
def XP2(k: Nat, p: Nat, q: Nat, r: Nat, s: Nat) -> Real:
    return (XX(k, gc(q), p, r) if s == q else 0) + (XX(k, gc(p), q, s) if r == p else 0) + (par(18) * (dl(r, p) * dl(s, q) + dl(r, q) * dl(s, p)) if k == 0 else 0)
assert all(psd(bl(b), lambda l, m: BL(b, max(l, m), min(l, m)) + XP2(k, bp(b, l), bq(b, l), bp(b, m), bq(b, m))) for b in range(NBL) for k in range(2))
assert all(dcl(6, a, b, c) <= 0 and psd(NO, lambda p, q: HL(mid(a, b, c), p, q) - XX(0, a, p, q) - XX(1, b, p, q) - XX(1, c, p, q) - (dcl(gc(p), a, b, c) if p == q else 0))
    for a in range(7) for b in range(7) for c in range(7))
kU = par(19)
rU = par(20)
th1 = par(21)
th3 = par(22)
def ucl(c: Nat) -> Nat:
    return c if c < 2 else 2 if c < 6 else 3
def wU(n: Nat) -> Real:
    return n if n < 2 else rU * n / 2
def vgap(m: Nat, i: Nat) -> Real:
    return th0 - th1 if i == NG + 1 else mu0(m) + vg(m, i)
def dc(a: Nat, b: Nat, c: Nat, d: Nat) -> Real:
    return dcl(a, b, c, d) - mu0(mid(b, c, d))
assert all(vsym(t, a, b, c, i) <= 4 * vgap(mid(a, b, c), i) for t in range(2) for a in range(3) for b in range(3) for c in range(3) for i in range(NG + 2))
assert all(nv(a, b, c, d) == 0 or a < 2 and a == b or c < 2 and c == d
    or EE + 4 * kap + 6 * par(7) + th3 + wsym(t, ucl(a), ucl(b), ucl(c), ucl(d)) + kU * wU(nv(a, b, c, d))
    <= (dc(a, b, c, d) + dc(b, a, c, d) + dc(a, b, d, c) + dc(b, a, d, c) + dc(c, d, a, b) + dc(d, c, a, b) + dc(c, d, b, a) + dc(d, c, b, a)) / 2
    for t in range(2) for a in range(7) for b in range(7) for c in range(7) for d in range(7))

# ---- The final estimates.
def fpar(i: Nat) -> Real: ...
eps = 72 * par(3) + 12 * par(5) + tiny
assert eps <= 1
assert (all(0 <= vsym(0, a, b, c, l) for a in range(3) for b in range(3) for c in range(3) for l in range(NG + 2))
    and all(0 <= wsym(0, a, b, c, d) for a in range(4) for b in range(4) for c in range(4) for d in range(4)))
cc0 = 4 * phi(0, 0, 1, 0, 1) ** 2
def NH(t: Nat) -> Real:
    return sqrt(4 * (cN * SS(0, t) + SS(1, t))) + sqrt(4 * (cN * TN(t, 0) + TN(t, 1)))
sg0 = sqrt(cost(0))
sg1 = sqrt(cost(1))
dm = (rphi(0) + rtail(0) + sg0 ** 2 + 2 * eps * NH(0) ** 2) / cc0
kq = eps * NH(0)
kd = dm * (sqrt(SS(4, 0) + SS(4, 1)) + sqrt(TN(0, 0)))
th2 = th1 * 3 / 4 - eps
assert dm < th3
ke = kq ** 2 / (4 * th2) + kd ** 2 / (4 * (th3 - dm))
Z0 = sg0 ** 2 / 4 + ke
assert 36 * par(2) + 6 * par(4) < 4 * cN * (eps - tiny) and 0.9 < cc0 and 2 * eps < th1 and 0 < th2 and 0 < kU and 2 <= rU
Ux = rU * 2 * TN(0, 2)
D1x = 4 * sum(tnc(0, 2, a, b, c) for a in range(2) for b in range(2) for c in range(2))
dmax = sqrt(Z0 / kU) + sqrt(TN(0, 0))
lin = (eps * NH(1) * (NH(0) + sqrt(4 * Z0 / th1)) + dm * (abs(SS(3, 1)) + (sqrt(SS(0, 1)) + sqrt(TN(1, 0))) * dmax) + rphi(1) + rtail(1))
Umax = (sqrt(Z0 / kU) + sqrt(Ux)) ** 2
lmax = 2 * (lin + sg1 * (sg0 + sqrt(ke))) + abs(SS(3, 0) - nn0 * SS(0, 0)) + Umax
amax = cc0 + (sqrt(SS(4, 0) + SS(4, 1)) + dmax) ** 2
Nmax = nn0 * amax + lmax - Umax + (0.02 + 2 / rU) * Umax
kk0 = sum(0 if v < 2 else GOV(o, v) ** 2 for o in range(2) for v in range(NO)) / fpar(0)
kk1 = (Nmax + 49 * SS(4, 0)) / 2 / fpar(1)
kk2 = (Nmax + 49 * SS(4, 0)) / 2 / fpar(1) + (SS(4, 0) + SS(4, 1)) / fpar(3)
assert all(0 < fpar(i) for i in range(10)) and fpar(0) + fpar(1) + fpar(2) + fpar(3) <= 1 and fpar(4) < 1 and 0 <= nn0 and nn0 <= 1
assert 4 - 4 * nn0 - 4 * (1 - fpar(4)) * cc0 / amax + 8 * (1 / fpar(4) - 1) * kk1 / amax <= fpar(8) and 8 + 8 * (1 / fpar(4) - 1) * kk2 / amax <= fpar(8) * rU
assert 4 * nn0 + 4 * fpar(5) + 8 * (1 + 1 / fpar(5)) * kk1 / cc0 <= fpar(9) and 4 * nn0 + 8 * (1 + 1 / fpar(5)) * kk2 / cc0 <= 8
def side(c: Real) -> Real:
    return (c * sg0 + 8 * sg1) ** 2 / (4 * c) + c * ke + 8 * lin + 4 * abs(SS(3, 0) - nn0 * SS(0, 0))
Bu = side(fpar(8) * (1 + fpar(6)) / kU) + fpar(8) * (1 + 1 / fpar(6)) * Ux + 8 * (1 / fpar(4) - 1) * kk0 / amax
Bl = side(fpar(9) * (1 + fpar(7)) / kU) + fpar(9) * (1 + 1 / fpar(7)) * D1x + 8 * (1 + 1 / fpar(5)) * kk0 / cc0
upper = 4 * nn0 + abs(Bu) / cc0 - max(nn0 - lmax / cc0, 0) ** 2 / 2
lower = 4 * nn0 - abs(Bl) / cc0 - 2 * (nn0 + lmax / cc0) ** 2
assert 0.0272 + tiny < show(lower) and show(upper) + tiny < 0.1202
```

## Proof

Comments that start with `-->` or `/->` are Lean's own output: what is new in the first goal and its hypotheses before the next tactic, apart from very long entries. In them, … is a subterm that hasn't changed since that goal or hypothesis was last shown.

```lean
open SchwartzMap Finset
open scoped ComplexConjugate FourierTransform Real LineDeriv Topology
set_option maxHeartbeats 250000

noncomputable section

namespace Pf

section
variable {E : Type*} [NormedAddCommGroup E] [NormedSpace ℝ E]

def IsS (f : E → ℂ) : Prop := ∃ g : 𝓢(E,ℂ), ⇑g = f

open Classical in
def toS (f : E → ℂ) : 𝓢(E,ℂ) := if h : IsS f then h.choose else 0

lemma toS_apply {f : E → ℂ} (h : IsS f) (x : E) : toS f x = f x := by
  rw [toS, dif_pos h, h.choose_spec]

lemma isS_mul {g : E → ℂ} (hg : g.HasTemperateGrowth) (f : 𝓢(E,ℂ)) : IsS fun x => g x * f x :=
  ⟨smulLeftCLM ℂ g f, by ext x; /-> x : E  ⊢ ((smulLeftCLM ℂ g) f) x = g x * f x -/ simp [hg]⟩

def mulS (g : E → ℝ) : 𝓢(E,ℂ) →L[ℝ] 𝓢(E,ℂ) := smulLeftCLM ℂ g

lemma mulS_apply {g : E → ℝ} (hg : g.HasTemperateGrowth) (f : 𝓢(E,ℂ)) (x : E) :
    mulS g f x = g x * f x := by simp [mulS, hg]

lemma isS_exp {q : E → ℂ} (hq : q.HasTemperateGrowth) {c C : ℝ} (hc : 0 < c)
    (h : ∀ x, (q x).re ≤ C - c * ‖x‖ ^ 2) : IsS fun x => Complex.exp (q x) := by
  refine ⟨⟨fun x => Complex.exp (q x), hq.1.cexp, fun k n => ?_⟩, rfl⟩
  --> k n : ℕ  ⊢ ∃ C, ∀ (x : E), ‖x‖ ^ k * ‖iteratedFDeriv ℝ n (fun x => Complex.exp (q x)) x‖ ≤ C
  obtain ⟨l, D, hD, hl⟩ := hq.norm_iteratedFDeriv_le_uniform n
  --> l : ℕ;  D : ℝ;  hD : 0 ≤ D;  hl : ∀ N ≤ n, ∀ (x : E), ‖iteratedFDeriv ℝ N q x‖ ≤ D * (1 + ‖x‖) ^ l
  refine ⟨n.factorial * (D + 1) ^ n * Real.exp (C + ((k + l * n : ℕ) : ℝ) ^ 2 / (4 * c)), fun x => ?_⟩
  --> x : E  ⊢ … ≤ ↑n.factorial * (D + 1) ^ n * rexp (C + ↑(k + l * n) ^ 2 / (4 * c))
  have h1 : (1:ℝ) ≤ (1 + ‖x‖) ^ l := one_le_pow₀ (by simp)
  have h2 := norm_iteratedFDeriv_comp_le (𝕜 := ℝ) (g := Complex.exp) (f := q) (n := n) Complex.contDiff_exp hq.1
    (by exact_mod_cast le_top) x (C := Real.exp (C - c * ‖x‖ ^ 2)) (D := (D + 1) * (1 + ‖x‖) ^ l)
    (fun i _ => by
      --> i : ℕ;  x✝ : i ≤ n  ⊢ ‖iteratedFDeriv ℝ i Complex.exp (q x)‖ ≤ rexp (C - c * ‖x‖ ^ 2)
      rw [← ContDiffAt.restrictScalars_iteratedFDeriv (𝕜' := ℂ) Complex.contDiff_exp.contDiffAt]
      --> ⊢ ‖(ContinuousMultilinearMap.restrictScalars ℝ ∘ iteratedFDeriv ℂ i Complex.exp) (q x)‖ ≤ rexp (C - c * ‖x‖ ^ 2)
      simp only [Function.comp, ContinuousMultilinearMap.norm_restrictScalars]
      --> ⊢ ‖iteratedFDeriv ℂ i Complex.exp (q x)‖ ≤ rexp (C - c * ‖x‖ ^ 2)
      rw [norm_iteratedFDeriv_eq_norm_iteratedDeriv, iteratedDeriv_eq_iterate, Complex.iter_deriv_exp, Complex.norm_exp]
      --> ⊢ rexp (q x).re ≤ rexp (C - c * ‖x‖ ^ 2)
      exact Real.exp_le_exp.2 (h x))
    (fun i hi hin => (hl i hin x).trans (le_trans (by nlinarith) (le_self_pow₀ (by nlinarith) (by omega))))
  --> h2 : ‖iteratedFDeriv ℝ n (Complex.exp ∘ q) x‖ ≤ ↑n.factorial * rexp (C - c * ‖x‖ ^ 2) * ((D + 1) * (1 + ‖x‖) ^ l) ^ n
  have h3 : 1 + ‖x‖ ≤ Real.exp ‖x‖ := by linarith [Real.add_one_le_exp ‖x‖]
  calc _ ≤ Real.exp ‖x‖ ^ k * (n.factorial * Real.exp (C - c * ‖x‖ ^ 2) * ((D + 1) * Real.exp ‖x‖ ^ l) ^ n) := by
        gcongr
        --> ⊢ ‖x‖ ≤ rexp ‖x‖
        · linarith
        --> ⊢ … ≤ … * ((D + 1) * rexp ‖x‖ ^ l) ^ n
        · exact h2.trans (by gcongr)
    _ = n.factorial * (D + 1) ^ n * Real.exp (C - c * ‖x‖ ^ 2 + (k + l * n : ℕ) * ‖x‖) := by
        rw [Real.exp_add _ (_ * _), Real.exp_nat_mul, mul_pow, ← pow_mul, pow_add]; /-> ⊢ rexp ‖x‖ ^ k * (… * ((D + 1) ^ n * rexp ‖x‖ ^ (l * n))) = ↑n.factorial * (D + 1) ^ n * (rexp (C - c * ‖x‖ ^ 2) * (rexp ‖x‖ ^ k * rexp ‖x‖ ^ (l * n))) -/ ring
    _ ≤ _ := by
        gcongr 2
        --> ⊢ C - c * ‖x‖ ^ 2 + ↑(k + l * n) * ‖x‖ ≤ C + ↑(k + l * n) ^ 2 / (4 * c)
        generalize ((k + l * n : ℕ) : ℝ) = m
        --> m : ℝ  ⊢ C - c * ‖x‖ ^ 2 + m * ‖x‖ ≤ C + m ^ 2 / (4 * c)
        have : m * ‖x‖ - c * ‖x‖ ^ 2 ≤ m ^ 2 / (4 * c) := by
          rw [le_div_iff₀ (by positivity)]; /-> ⊢ (m * ‖x‖ - c * ‖x‖ ^ 2) * (4 * c) ≤ m ^ 2 -/ nlinarith [sq_nonneg (m - 2 * c * ‖x‖)]
        linarith

def cmp (e : E ≃L[ℝ] E) : 𝓢(E,ℂ) →L[ℝ] 𝓢(E,ℂ) := compCLMOfContinuousLinearEquiv ℝ e

@[simp] lemma cmp_apply (e : E ≃L[ℝ] E) (f : 𝓢(E,ℂ)) (x : E) : cmp e f x = f (e x) := rfl

def pst (L : ℂ →L[ℝ] ℂ) : 𝓢(E,ℂ) →L[ℝ] 𝓢(E,ℂ) := postcompCLM L

@[simp] lemma pst_apply (L : ℂ →L[ℝ] ℂ) (f : 𝓢(E,ℂ)) (x : E) : pst L f x = L (f x) := rfl

end

section
variable {V : Type*} [AddCommGroup V] [Module ℝ V]

structure PS (B : V →ₗ[ℝ] V →ₗ[ℝ] ℝ) : Prop where
  symm : ∀ x y, B x y = B y x
  pos : ∀ x, 0 ≤ B x x

lemma sq_le_of_quad {a b c : ℝ} (h : ∀ t : ℝ, 2 * t * b ≤ a + t ^ 2 * c) : b ^ 2 ≤ a * c := by
  have := discrim_le_zero (a := c) (b := -2 * b) (c := a) (fun t => by nlinarith [h t])
  rw [discrim] at this; nlinarith

lemma abs_le_of_quad {a b c : ℝ} (h : ∀ t : ℝ, 2 * t * b ≤ a + t ^ 2 * c) : |b| ≤ √a * √c := by
  rw [← Real.sqrt_mul (by simpa using h 0)]; /-> ⊢ |b| ≤ √(a * c) -/ exact Real.abs_le_sqrt (sq_le_of_quad h)

variable {B : V →ₗ[ℝ] V →ₗ[ℝ] ℝ}

lemma PS.am (h : PS B) (x y : V) (t : ℝ) : 2 * t * B x y ≤ B x x + t ^ 2 * B y y := by
  have := h.pos (x - t • y)
  --> this : 0 ≤ (B (x - t • y)) (x - t • y)
  simp [h.symm y x] at this; /-> this : t * ((B x) y - t * (B y) y) ≤ (B x) x - t * (B x) y -/ nlinarith

lemma PS.cs (h : PS B) (x y : V) : |B x y| ≤ √(B x x) * √(B y y) := abs_le_of_quad (h.am x y)

def nm (B : V →ₗ[ℝ] V →ₗ[ℝ] ℝ) (x : V) : ℝ := √(B x x)

lemma nm_nonneg (x : V) : 0 ≤ nm B x := Real.sqrt_nonneg _

lemma PS.sq (h : PS B) (x : V) : nm B x ^ 2 = B x x := Real.sq_sqrt (h.pos x)

lemma PS.le_sq (h : PS B) {x : V} {a : ℝ} (ha : nm B x ≤ a) : B x x ≤ a ^ 2 := by
  rw [← h.sq]; /-> ⊢ nm B x ^ 2 ≤ a ^ 2 -/ exact pow_le_pow_left₀ (nm_nonneg _) ha 2

lemma PS.add (h : PS B) (x y : V) : nm B (x + y) ≤ nm B x + nm B y := by
  refine Real.sqrt_le_iff.2 ⟨add_nonneg (nm_nonneg _) (nm_nonneg _), ?_⟩
  --> ⊢ (B (x + y)) (x + y) ≤ (nm B x + nm B y) ^ 2
  have : B x y ≤ nm B x * nm B y := (le_abs_self _).trans (h.cs x y)
  simp only [map_add, LinearMap.add_apply, h.symm y x]; /-> ⊢ (B x) x + (B x) y + ((B x) y + (B y) y) ≤ (nm B x + nm B y) ^ 2 -/ nlinarith [h.sq x, h.sq y]

lemma nm_smul (c : ℝ) (x : V) : nm B (c • x) = |c| * nm B x := by
  simp only [nm, map_smul, LinearMap.smul_apply, smul_eq_mul, ← mul_assoc]
  --> ⊢ √(c * c * (B x) x) = |c| * √((B x) x)
  rw [Real.sqrt_mul (mul_self_nonneg c), Real.sqrt_mul_self_eq_abs]

lemma nm_neg (x : V) : nm B (-x) = nm B x := by simp [nm]

lemma PS.sub (h : PS B) (x y : V) : nm B (x - y) ≤ nm B x + nm B y := by
  simpa [sub_eq_add_neg, nm_neg] using h.add x (-y)

lemma PS.tri (h : PS B) (x y : V) : nm B x ≤ nm B y + nm B (x - y) := by
  simpa using h.add y (x - y)

lemma PS.sum (h : PS B) {ι : Type*} (s : Finset ι) (x : ι → V) : nm B (∑ i ∈ s, x i) ≤ ∑ i ∈ s, nm B (x i) :=
  Finset.le_sum_of_subadditive _ (by simp [nm]) h.add _ _

end

section
variable {E : Type*} [NormedAddCommGroup E] [NormedSpace ℝ E] [FiniteDimensional ℝ E] [MeasureSpace E] [BorelSpace E]
  [(volume : Measure E).IsAddHaarMeasure]

lemma mp_invol (L : E →ₗ[ℝ] E) (h : ∀ x, L (L x) = x) : MeasurePreserving L := by
  have h1 : LinearMap.det L * LinearMap.det L = 1 := by
    rw [← LinearMap.det_comp, show L ∘ₗ L = LinearMap.id from LinearMap.ext h]; /-> ⊢ LinearMap.det LinearMap.id = 1 -/ simp
  refine ⟨L.continuous_of_finiteDimensional.measurable, ?_⟩
  --> ⊢ Measure.map (⇑L) volume = volume
  rcases mul_self_eq_one_iff.1 h1 with h2 | h2 <;>
  rw [Measure.map_linearMap_addHaar_eq_smul_addHaar _ (by simp [h2])] <;> simp [h2]

def invE (L : E →ₗ[ℝ] E) (h : ∀ x, L (L x) = x) : E ≃L[ℝ] E := (LinearEquiv.ofInvolutive L h).toContinuousLinearEquiv

@[simp] lemma invE_apply (L : E →ₗ[ℝ] E) (h : ∀ x, L (L x) = x) (x : E) : invE L h x = L x := rfl

lemma int_invol {F : Type*} [NormedAddCommGroup F] [NormedSpace ℝ F] (L : E →ₗ[ℝ] E) (h : ∀ x, L (L x) = x) (f : E → F) :
    ∫ x, f (L x) = ∫ x, f x :=
  (mp_invol L h).integral_comp (invE L h).toHomeomorph.measurableEmbedding f

@[fun_prop] def Adm (μ : E → ℝ) : Prop := Measurable μ ∧ ∀ f : 𝓢(E,ℂ), Integrable fun x => μ x * ‖f x‖ ^ 2

lemma Adm.temp {μ : E → ℝ} (h : μ.HasTemperateGrowth) : Adm μ := by
  refine ⟨h.1.continuous.measurable, fun f => ?_⟩
  --> f : 𝓢(E, ℂ)  ⊢ Integrable (fun x => μ x * ‖f x‖ ^ 2) volume
  have := ((smulLeftCLM ℂ f (mulS μ f)).integrable (μ := volume))
  --> this : Integrable (⇑((smulLeftCLM ℂ ⇑f) ((mulS μ) f))) volume
  refine this.mono (h.1.continuous.mul (by fun_prop)).aestronglyMeasurable (ae_of_all _ fun x => le_of_eq ?_)
  --> x : E  ⊢ ‖μ x * ‖f x‖ ^ 2‖ = ‖((smulLeftCLM ℂ ⇑f) ((mulS μ) f)) x‖
  simp [f.hasTemperateGrowth, mulS_apply h]; /-> ⊢ |μ x| * ‖f x‖ ^ 2 = ‖f x‖ * (|μ x| * ‖f x‖) -/ ring

@[fun_prop] lemma Adm.const (c : ℝ) : Adm fun _ : E => c := Adm.temp (by fun_prop)

lemma Adm.of_le {μ ν : E → ℝ} (h : Adm ν) (hm : Measurable μ) (hl : ∀ x, |μ x| ≤ ν x) : Adm μ :=
  ⟨hm, fun f => (h.2 f).mono' (hm.mul (by fun_prop)).aestronglyMeasurable (ae_of_all _ fun x => by
    --> ⊢ ‖μ x * ‖f x‖ ^ 2‖ ≤ ν x * ‖f x‖ ^ 2
    simp only [norm_mul, Real.norm_eq_abs, abs_pow, abs_norm]; gcongr; /-> ⊢ |μ x| ≤ ν x -/ exact hl x)⟩

@[fun_prop] lemma Adm.add {μ ν : E → ℝ} (h : Adm μ) (g : Adm ν) : Adm fun x => μ x + ν x :=
  ⟨h.1.add g.1, fun f => by simp only [add_mul]; /-> ⊢ Integrable (fun x => μ x * ‖f x‖ ^ 2 + ν x * ‖f x‖ ^ 2) volume -/ exact (h.2 f).add (g.2 f)⟩

@[fun_prop] lemma Adm.cmul {μ : E → ℝ} (c : ℝ) (h : Adm μ) : Adm fun x => c * μ x :=
  ⟨h.1.const_mul c, fun f => by simp only [mul_assoc]; /-> ⊢ Integrable (fun x => c * (μ x * ‖f x‖ ^ 2)) volume -/ exact (h.2 f).const_mul c⟩

@[fun_prop] lemma Adm.sub {μ ν : E → ℝ} (h : Adm μ) (g : Adm ν) : Adm fun x => μ x - ν x := by
  simpa [sub_eq_add_neg] using h.add (g.cmul (-1))

lemma Adm.sum {ι : Type*} {s : Finset ι} {μ : ι → E → ℝ} (h : ∀ i ∈ s, Adm (μ i)) : Adm fun x => ∑ i ∈ s, μ i x :=
  ⟨Finset.measurable_sum _ fun i hi => (h i hi).1, fun f => by
    --> ⊢ Integrable (fun x => (fun x => ∑ i ∈ s, μ i x) x * ‖f x‖ ^ 2) volume
    simp only [sum_mul]; /-> ⊢ Integrable (fun x => ∑ i ∈ s, μ i x * ‖f x‖ ^ 2) volume -/ exact integrable_finset_sum _ fun i hi => (h i hi).2 f⟩

lemma Adm.int {μ : E → ℝ} (h : Adm μ) (f g : 𝓢(E,ℂ)) : Integrable fun x => (μ x : ℂ) * (conj (f x) * g x) := by
  have := h.1
  --> this : Measurable μ
  refine ((h.2 f).abs.add (h.2 g).abs).mono' (Measurable.aestronglyMeasurable (by fun_prop)) (ae_of_all _ fun x => ?_)
  --> x : E
  --> ⊢ ‖↑(μ x) * ((starRingEnd ℂ) (f x) * g x)‖ ≤ ((fun a => |μ a * ‖f a‖ ^ 2|) + fun a => |μ a * ‖g a‖ ^ 2|) x
  simp
  --> ⊢ |μ x| * (‖f x‖ * ‖g x‖) ≤ |μ x| * ‖f x‖ ^ 2 + |μ x| * ‖g x‖ ^ 2
  nlinarith [mul_nonneg (abs_nonneg (μ x)) (sq_nonneg (‖f x‖ - ‖g x‖)), mul_nonneg (abs_nonneg (μ x)) (mul_nonneg (norm_nonneg (f x)) (norm_nonneg (g x)))]

def cip (μ : E → ℝ) (f g : 𝓢(E,ℂ)) : ℂ := ∫ x, (μ x : ℂ) * (conj (f x) * g x)

open Classical in
def ip (μ : E → ℝ) : 𝓢(E,ℂ) →ₗ[ℝ] 𝓢(E,ℂ) →ₗ[ℝ] ℝ :=
  if h : Adm μ then LinearMap.mk₂ ℝ (fun f g => (cip μ f g).re)
    (fun f f' g => by simp only [cip, SchwartzMap.add_apply, map_add, add_mul, mul_add]; rw [integral_add (h.int _ _) (h.int _ _)]; /-> ⊢ ((∫ (a : E), ↑(μ a) * ((starRingEnd ℂ) (f a) * g a)) + ∫ (a : E), ↑(μ a) * ((starRingEnd ℂ) (f' a) * g a)).re = (∫ (x : E), ↑(μ x) * ((starRingEnd ℂ) (f x) * g x)).re + (∫ (x : E), ↑(μ x) * ((starRingEnd ℂ) (f' x) * g x)).re -/ rfl)
    (fun c f g => by
      --> ⊢ (cip μ (c • f) g).re = c • (cip μ f g).re
      rw [smul_eq_mul, ← Complex.re_ofReal_mul, cip, cip, ← integral_const_mul]; congr 2; ext x; simp; /-> x : E  ⊢ ↑(μ x) * (↑c * (starRingEnd ℂ) (f x) * g x) = ↑c * (↑(μ x) * ((starRingEnd ℂ) (f x) * g x)) -/ ring)
    (fun f f' g => by simp only [cip, SchwartzMap.add_apply, map_add, add_mul, mul_add]; rw [integral_add (h.int _ _) (h.int _ _)]; /-> ⊢ ((∫ (a : E), ↑(μ a) * ((starRingEnd ℂ) (f a) * f' a)) + ∫ (a : E), ↑(μ a) * ((starRingEnd ℂ) (f a) * g a)).re = (∫ (x : E), ↑(μ x) * ((starRingEnd ℂ) (f x) * f' x)).re + (∫ (x : E), ↑(μ x) * ((starRingEnd ℂ) (f x) * g x)).re -/ rfl)
    (fun c f g => by
      --> ⊢ (cip μ f (c • g)).re = c • (cip μ f g).re
      rw [smul_eq_mul, ← Complex.re_ofReal_mul, cip, cip, ← integral_const_mul]; congr 2; ext x; simp; /-> x : E  ⊢ ↑(μ x) * ((starRingEnd ℂ) (f x) * (↑c * g x)) = ↑c * (↑(μ x) * ((starRingEnd ℂ) (f x) * g x)) -/ ring)
  else 0

variable {μ ν : E → ℝ}

lemma ip_cip (h : Adm μ) (f g : 𝓢(E,ℂ)) : ip μ f g = (cip μ f g).re := by simp [ip, h]

def dt (z w : ℂ) : ℝ := z.re * w.re + z.im * w.im

lemma dt_self (z : ℂ) : dt z z = ‖z‖ ^ 2 := by rw [Complex.sq_norm, Complex.normSq_apply, dt]

lemma Adm.int' (h : Adm μ) (f g : 𝓢(E,ℂ)) : Integrable fun x => μ x * dt (f x) (g x) := by
  simpa [dt] using (h.int f g).re

lemma ip_eq (h : Adm μ) (f g : 𝓢(E,ℂ)) : ip μ f g = ∫ x, μ x * dt (f x) (g x) := by
  rw [ip_cip h, cip]; /-> ⊢ (∫ (x : E), ↑(μ x) * ((starRingEnd ℂ) (f x) * g x)).re = ∫ (x : E), μ x * dt (f x) (g x) -/ simpa [dt] using (integral_re (h.int f g)).symm

lemma ip_self (h : Adm μ) (f : 𝓢(E,ℂ)) : ip μ f f = ∫ x, μ x * ‖f x‖ ^ 2 := by simp [ip_eq h, dt_self]

lemma ip_symm (μ : E → ℝ) (f g : 𝓢(E,ℂ)) : ip μ f g = ip μ g f := by
  by_cases h : Adm μ
  --> h : Adm μ
  · simp [ip_eq h, dt, mul_comm]
  --> h : ¬Adm μ
  · simp [ip, h]

lemma ip_ps (h0 : ∀ x, 0 ≤ μ x) : PS (ip μ) := ⟨ip_symm μ, fun f => by
  --> ⊢ 0 ≤ ((ip μ) f) f
  by_cases h : Adm μ
  --> h : Adm μ
  · rw [ip_self h]; /-> ⊢ 0 ≤ ∫ (x : E), μ x * ‖f x‖ ^ 2 -/ exact integral_nonneg fun x => mul_nonneg (h0 x) (sq_nonneg _)
  --> h : ¬Adm μ
  · simp [ip, h]⟩

lemma ip_mono (h : Adm μ) (g : Adm ν) (hl : ∀ x, μ x ≤ ν x) (f : 𝓢(E,ℂ)) : ip μ f f ≤ ip ν f f := by
  rw [ip_self h, ip_self g]; /-> ⊢ ∫ (x : E), μ x * ‖f x‖ ^ 2 ≤ ∫ (x : E), ν x * ‖f x‖ ^ 2 -/ exact integral_mono (h.2 f) (g.2 f) fun x => mul_le_mul_of_nonneg_right (hl x) (sq_nonneg _)

lemma ip_add (h : Adm μ) (h' : Adm ν) (f g : 𝓢(E,ℂ)) : ip (fun x => μ x + ν x) f g = ip μ f g + ip ν f g := by
  rw [ip_eq h, ip_eq h', ip_eq (h.add h'), ← integral_add (h.int' _ _) (h'.int' _ _)]; /-> ⊢ ∫ (x : E), (μ x + ν x) * dt (f x) (g x) = ∫ (a : E), μ a * dt (f a) (g a) + ν a * dt (f a) (g a) -/ simp [add_mul]

lemma ip_cmul (h : Adm μ) (c : ℝ) (f g : 𝓢(E,ℂ)) : ip (fun x => c * μ x) f g = c * ip μ f g := by
  rw [ip_eq h, ip_eq (h.cmul c), ← integral_const_mul]; /-> ⊢ ∫ (x : E), c * μ x * dt (f x) (g x) = ∫ (a : E), c * (μ a * dt (f a) (g a)) -/ simp [mul_assoc]

lemma ip_sub (h : Adm μ) (h' : Adm ν) (f g : 𝓢(E,ℂ)) : ip (fun x => μ x - ν x) f g = ip μ f g - ip ν f g := by
  have := ip_add (h.sub h') h' f g; simp only [sub_add_cancel] at this; /-> this : ((ip fun x => μ x) f) g = ((ip fun x => μ x - ν x) f) g + ((ip ν) f) g -/ linarith

lemma ip_sum {ι : Type*} {s : Finset ι} {μ : ι → E → ℝ} (h : ∀ i ∈ s, Adm (μ i)) (f g : 𝓢(E,ℂ)) :
    ip (fun x => ∑ i ∈ s, μ i x) f g = ∑ i ∈ s, ip (μ i) f g := by
  rw [ip_eq (Adm.sum h), sum_congr rfl fun i hi => ip_eq (h i hi) f g, ← integral_finset_sum _ fun i hi => (h i hi).int' _ _]
  --> ⊢ ∫ (x : E), (∑ i ∈ s, μ i x) * dt (f x) (g x) = ∫ (a : E), ∑ i ∈ s, μ i a * dt (f a) (g a)
  simp [sum_mul]

def w1 : E → ℝ := fun _ => 1

@[fun_prop] lemma adm1 : Adm (w1 : E → ℝ) := Adm.const 1

lemma ps1 : PS (ip (w1 : E → ℝ)) := ip_ps fun _ => zero_le_one

lemma ip_const (c : ℝ) (f g : 𝓢(E,ℂ)) : ip (fun _ => c) f g = c * ip w1 f g := by
  rw [← ip_cmul adm1]; /-> ⊢ ((ip fun x => c) f) g = ((ip fun x => c * w1 x) f) g -/ simp [w1]

lemma ip_dual {k : E → ℝ} (hk : Adm k) (h : Adm μ) (h' : Adm ν) (hl : ∀ x, 0 < μ x ∧ k x ^ 2 ≤ μ x * ν x) (f g : 𝓢(E,ℂ)) :
    2 * ip k f g ≤ ip μ f f + ip ν g g := by
  rw [ip_eq h, ip_eq h', ip_eq hk, ← integral_add (h.int' _ _) (h'.int' _ _), ← integral_const_mul]
  --> ⊢ ∫ (a : E), 2 * (k a * dt (f a) (g a)) ≤ ∫ (a : E), μ a * dt (f a) (f a) + ν a * dt (g a) (g a)
  refine integral_mono ((hk.int' _ _).const_mul _) ((h.int' _ _).add (h'.int' _ _)) fun x => ?_
  --> x : E  ⊢ 2 * (k x * dt (f x) (g x)) ≤ μ x * dt (f x) (f x) + ν x * dt (g x) (g x)
  refine le_of_mul_le_mul_left ?_ (hl x).1
  --> ⊢ μ x * (2 * (k x * dt (f x) (g x))) ≤ μ x * (μ x * dt (f x) (f x) + ν x * dt (g x) (g x))
  simp only [dt]
  --> ⊢ μ x * (2 * (k x * ((f x).re * (g x).re + (f x).im * (g x).im))) ≤ μ x * (μ x * ((f x).re * (f x).re + (f x).im * (f x).im) + ν x * ((g x).re * (g x).re + (g x).im * (g x).im))
  nlinarith [sq_nonneg (μ x * (f x).re - k x * (g x).re), sq_nonneg (μ x * (f x).im - k x * (g x).im),
    mul_nonneg (sub_nonneg.2 (hl x).2) (add_nonneg (sq_nonneg (g x).re) (sq_nonneg (g x).im))]

lemma ip_mulS {k : E → ℝ} (hk : k.HasTemperateGrowth) (h : Adm μ) (h' : Adm fun x => k x * μ x) (f g : 𝓢(E,ℂ)) :
    ip μ (mulS k f) g = ip (fun x => k x * μ x) f g := by
  rw [ip_eq h, ip_eq h']; congr 1; ext x; simp [mulS_apply hk, dt]; /-> x : E  ⊢ μ x * (k x * (f x).re * (g x).re + k x * (f x).im * (g x).im) = k x * μ x * ((f x).re * (g x).re + (f x).im * (g x).im) -/ ring

lemma ip_mulS1 {k : E → ℝ} (hk : k.HasTemperateGrowth) (f g : 𝓢(E,ℂ)) : ip w1 (mulS k f) g = ip k f g := by
  rw [ip_mulS hk adm1 (by simpa [w1] using Adm.temp hk)]; /-> ⊢ ((ip fun x => k x * w1 x) f) g = ((ip k) f) g -/ simp [w1]

lemma nm_le (h : Adm μ) (g : Adm ν) {c : ℝ} (hc : 0 ≤ c) (hl : ∀ x, μ x ≤ c * ν x) (f : 𝓢(E,ℂ)) : nm (ip μ) f ≤ √c * nm (ip ν) f := by
  rw [nm, nm, ← Real.sqrt_mul hc, ← ip_cmul g]; /-> ⊢ √(((ip μ) f) f) ≤ √(((ip fun x => c * ν x) f) f) -/ exact Real.sqrt_le_sqrt (ip_mono h (g.cmul c) hl f)

lemma ip_csmul (h : Adm μ) (c d : ℂ) (f g : 𝓢(E,ℂ)) : ip μ (c • f) (d • g) = (conj c * d * cip μ f g).re := by
  rw [ip_cip h, cip, cip, ← integral_const_mul]; congr 2; ext x; simp; /-> x : E  ⊢ ↑(μ x) * ((starRingEnd ℂ) c * (starRingEnd ℂ) (f x) * (d * g x)) = (starRingEnd ℂ) c * d * (↑(μ x) * ((starRingEnd ℂ) (f x) * g x)) -/ ring

end

abbrev S1 := 𝓢(Space, ℂ)

abbrev Om (N : ℕ) := Fin N → Space

abbrev SN (N : ℕ) := 𝓢(Om N, ℂ)

variable {N : ℕ}

instance haarOm : (volume : Measure (Om N)).IsAddHaarMeasure := by
  rw [volume_pi]; exact @Measure.pi.isAddHaarMeasure (Fin N) (fun _ => Space) _ _ (fun _ => volume) _ _ _ (fun _ => (inferInstance : (volume : Measure Space).IsAddHaarMeasure)) _

@[fun_prop] lemma temp_proj (i : Fin N) : (fun x : Om N => x i).HasTemperateGrowth :=
  (ContinuousLinearMap.proj i : Om N →L[ℝ] Space).hasTemperateGrowth

lemma temp_co (k : Fin 3) : (fun x : Space => x k).HasTemperateGrowth :=
  (EuclideanSpace.proj k : Space →L[ℝ] ℝ).hasTemperateGrowth

lemma temp_prod (f : Fin N → S1) (s : Finset (Fin N)) : (fun x : Om N => ∏ i ∈ s, f i (x i)).HasTemperateGrowth := by
  induction s using Finset.induction with
  --> ⊢ Function.HasTemperateGrowth fun x => ∏ i ∈ ∅, (f i) (x i)
  | empty => simp
  --> a : Fin N;  h : a ∉ s;  ih : Function.HasTemperateGrowth fun x => ∏ i ∈ s, (f i) (x i)
  --> ⊢ Function.HasTemperateGrowth fun x => ∏ i ∈ insert a s, (f i) (x i)
  | insert a s h ih => simp only [prod_insert h]; /-> ⊢ Function.HasTemperateGrowth fun x => (f a) (x a) * ∏ i ∈ s, (f i) (x i) -/ exact ((f a).hasTemperateGrowth.comp (temp_proj a)).mul ih

lemma isS_prod [NeZero N] (f : Fin N → S1) : IsS fun x : Om N => ∏ i, f i (x i) := by
  refine ⟨⟨_, (temp_prod f univ).1, fun k n => ?_⟩, rfl⟩
  --> k n : ℕ  ⊢ ∃ C, ∀ (x : Om N), ‖x‖ ^ k * ‖iteratedFDeriv ℝ n (fun x => ∏ i, (f i) (x i)) x‖ ≤ C
  have : ∀ i, ∃ C, ∀ x : Om N, ‖x‖ = ‖x i‖ → ‖x‖ ^ k * ‖iteratedFDeriv ℝ n (fun x : Om N => ∏ i, f i (x i)) x‖ ≤ C := by
    intro i
    --> i : Fin N
    obtain ⟨l, D, hD, hl⟩ := (temp_prod f (univ.erase i)).norm_iteratedFDeriv_le_uniform n
    --> l : ℕ;  D : ℝ;  hD : 0 ≤ D
    --> hl : ∀ N_1 ≤ n, ∀ (x : Om N), ‖iteratedFDeriv ℝ N_1 (fun x => ∏ i ∈ univ.erase i, (f i) (x i)) x‖ ≤ D * (1 + ‖x‖) ^ l
    refine ⟨∑ j ∈ range (n + 1), n.choose j * D * (2 ^ (k + l) * (Iic (k + l, n)).sup (fun m => SchwartzMap.seminorm ℝ m.1 m.2) (f i)), fun x hx => ?_⟩
    --> x : Om N;  hx : ‖x‖ = ‖x i‖
    --> ⊢ … ≤ ∑ j ∈ range (n + 1), ↑(n.choose j) * D * (2 ^ (k + l) * ((Iic (k + l, n)).sup fun m => SchwartzMap.seminorm ℝ m.1 m.2) (f i))
    simp only [← mul_prod_erase univ _ (mem_univ i)]
    --> ⊢ ‖x‖ ^ k * ‖iteratedFDeriv ℝ n (fun x => (f i) (x i) * ∏ i ∈ univ.erase i, (f i) (x i)) x‖ ≤ …
    refine (mul_le_mul_of_nonneg_left (norm_iteratedFDeriv_mul_le ((f i).hasTemperateGrowth.comp (temp_proj i)).1 (temp_prod f (univ.erase i)).1 x
      (by exact_mod_cast le_top)) (by positivity)).trans ?_
    --> ⊢ ‖x‖ ^ k * ∑ i_1 ∈ range (n + 1), ↑(n.choose i_1) * ‖iteratedFDeriv ℝ i_1 (⇑(f i) ∘ fun x => x i) x‖ * ‖iteratedFDeriv ℝ (n - i_1) (fun x => ∏ i ∈ univ.erase i, (f i) (x i)) x‖ ≤ …
    rw [mul_sum]; refine sum_le_sum fun j hj => ?_
    --> j : ℕ;  hj : j ∈ range (n + 1)
    --> ⊢ ‖x‖ ^ k * (↑(n.choose j) * ‖iteratedFDeriv ℝ j (⇑(f i) ∘ fun x => x i) x‖ * ‖iteratedFDeriv ℝ (n - j) … x‖) ≤ …
    have h1 : ‖iteratedFDeriv ℝ j (f i ∘ fun x : Om N => x i) x‖ ≤ ‖iteratedFDeriv ℝ j (f i) (x i)‖ := by
      have := (ContinuousLinearMap.proj i : Om N →L[ℝ] Space).iteratedFDeriv_comp_right ((f i).smooth ⊤) x (i := j) (by exact_mod_cast le_top)
      --> this : iteratedFDeriv ℝ j (⇑(f i) ∘ ⇑(ContinuousLinearMap.proj i)) x = (iteratedFDeriv ℝ j (⇑(f i)) ((ContinuousLinearMap.proj i) x)).compContinuousLinearMap fun x => ContinuousLinearMap.proj i
      refine (congrArg norm this).le.trans ((ContinuousMultilinearMap.norm_compContinuousLinearMap_le _ _).trans (mul_le_of_le_one_right (norm_nonneg _) ?_))
      --> ⊢ ∏ i_1, ‖ContinuousLinearMap.proj i‖ ≤ 1
      exact prod_le_one (fun _ _ => norm_nonneg _) fun _ _ => ContinuousLinearMap.opNorm_le_bound _ zero_le_one fun y => by simpa using norm_le_pi_norm y i
    have h2 := one_add_le_sup_seminorm_apply (𝕜 := ℝ) (m := (k + l, n)) (k := k + l) (n := j) le_rfl (by simpa [Nat.lt_succ_iff] using hj) (f i) (x i)
    --> h2 : (1 + ‖x i‖) ^ (k + l) * ‖iteratedFDeriv ℝ j (⇑(f i)) (x i)‖ ≤ 2 ^ (k + l, n).1 * ((Iic (k + l, n)).sup fun m => SchwartzMap.seminorm ℝ m.1 m.2) (f i)
    calc _ ≤ (1 + ‖x‖) ^ k * (n.choose j * ‖iteratedFDeriv ℝ j (f i) (x i)‖ * (D * (1 + ‖x‖) ^ l)) := by
          gcongr
          --> ⊢ ‖x‖ ≤ 1 + ‖x‖
          · simp
          --> ⊢ ‖iteratedFDeriv ℝ (n - j) (fun x => ∏ i ∈ univ.erase i, (f i) (x i)) x‖ ≤ D * (1 + ‖x‖) ^ l
          · exact hl _ (by omega) x
      _ = n.choose j * D * ((1 + ‖x i‖) ^ (k + l) * ‖iteratedFDeriv ℝ j (f i) (x i)‖) := by rw [hx]; /-> ⊢ (1 + ‖x i‖) ^ k * (… * (D * (1 + ‖x i‖) ^ l)) = … -/ ring
      _ ≤ _ := by gcongr _ * ?_
  choose C hC using this
  --> C : Fin N → ℝ
  --> hC : ∀ (i : Fin N) (x : Om N), ‖x‖ = ‖x i‖ → ‖x‖ ^ k * ‖iteratedFDeriv ℝ n (fun x => ∏ i, (f i) (x i)) x‖ ≤ C i
  obtain ⟨D, hD⟩ := Finite.exists_le C
  --> D : ℝ;  hD : ∀ (i : Fin N), C i ≤ D
  refine ⟨D, fun x => ?_⟩
  --> x : Om N  ⊢ ‖x‖ ^ k * ‖iteratedFDeriv ℝ n (fun x => ∏ i, (f i) (x i)) x‖ ≤ D
  obtain ⟨i, hi⟩ := Finite.exists_max fun i => ‖x i‖
  --> i : Fin N;  hi : ∀ (x_1 : Fin N), ‖x x_1‖ ≤ ‖x i‖
  exact (hC i x (le_antisymm ((pi_norm_le_iff_of_nonneg (norm_nonneg _)).2 hi) (norm_le_pi_norm x i))).trans (hD i)

def pr (f : Fin N → S1) : SN N := toS fun x => ∏ i, f i (x i)

lemma pr_apply [NeZero N] (f : Fin N → S1) (x : Om N) : pr f x = ∏ i, f i (x i) := toS_apply (isS_prod f) x

lemma cip_pr [NeZero N] (μ : Fin N → Space → ℝ) (f g : Fin N → S1) :
    cip (fun x : Om N => ∏ i, μ i (x i)) (pr f) (pr g) = ∏ i, cip (μ i) (f i) (g i) := by
  simp only [cip]; rw [← integral_fintype_prod_volume_eq_prod]; /-> ⊢ ∫ (x : Om N), ↑(∏ i, μ i (x i)) * ((starRingEnd ℂ) ((pr f) x) * (pr g) x) = ∫ (x : Fin N → Space), ∏ i, ↑(μ i (x i)) * ((starRingEnd ℂ) ((f i) (x i)) * (g i) (x i)) -/ simp [pr_apply, prod_mul_distrib]

abbrev Eu (N : ℕ) := PiLp 2 fun _ : Fin N => Space

def eqv (N : ℕ) : Eu N ≃L[ℝ] Om N := PiLp.continuousLinearEquiv 2 ℝ _

lemma int_eqv {F : Type} [NormedAddCommGroup F] [NormedSpace ℝ F] (f : Om N → F) : ∫ x : Eu N, f (eqv N x) = ∫ x, f x := …  -- left out, as it's proved elsewhere

def FT : SN N →L[ℂ] SN N :=
  compCLMOfContinuousLinearEquiv ℂ (eqv N).symm ∘L fourierTransformCLM ℂ ∘L compCLMOfContinuousLinearEquiv ℂ (eqv N)

def F1 : S1 →L[ℂ] S1 := fourierTransformCLM ℂ

lemma FT_def (f : SN N) (p : Om N) : FT f p = 𝓕 (compCLMOfContinuousLinearEquiv ℂ (eqv N) f) ((eqv N).symm p) := rfl

lemma F1_apply (f : S1) (p : Space) : F1 f p = ∫ x, Complex.exp (-2 * π * Complex.I * (inner ℝ x p : ℝ)) * f x := by
  change 𝓕 (⇑f) p = _
  --> ⊢ 𝓕 (⇑f) p = ∫ (x : Space), Complex.exp (-2 * ↑π * Complex.I * ↑(inner ℝ x p)) * f x
  rw [Real.fourier_eq']; congr 1; ext x; simp only [smul_eq_mul]; congr 2; push_cast; /-> x : Space  ⊢ -2 * ↑π * ↑(inner ℝ x p) * Complex.I = -2 * ↑π * Complex.I * ↑(inner ℝ x p) -/ ring

lemma FT_apply (f : SN N) (p : Om N) : FT f p = ∫ x, Complex.exp (-2 * π * Complex.I * (∑ i, inner ℝ (x i) (p i) : ℝ)) * f x := by
  rw [FT_def, fourier_coe, Real.fourier_eq', ← int_eqv]; congr 1; ext x; refine congrArg₂ (fun a b => Complex.exp a * b) ?_ rfl
  --> x : Eu N
  --> ⊢ ↑(-2 * π * inner ℝ x ((eqv N).symm p)) * Complex.I = -2 * ↑π * Complex.I * ↑(∑ i, inner ℝ ((eqv N) x i) (p i))
  change (((-2 * π * ∑ i, inner ℝ (eqv N x i) (p i) : ℝ)) : ℂ) * _ = _
  --> ⊢ ↑(-2 * π * ∑ i, inner ℝ ((eqv N) x i) (p i)) * Complex.I = …
  push_cast; /-> ⊢ (-2 * ↑π * ∑ i, ↑(inner ℝ ((eqv N) x i) (p i))) * Complex.I = -2 * ↑π * Complex.I * ∑ i, ↑(inner ℝ ((eqv N) x i) (p i)) -/ ring

lemma FT_pr [NeZero N] (f : Fin N → S1) : FT (pr f) = pr fun i => F1 (f i) := by
  ext p; simp only [FT_apply, pr_apply, F1_apply]
  --> p : Om N
  --> ⊢ ∫ (x : Om N), Complex.exp (-2 * ↑π * Complex.I * ↑(∑ i, inner ℝ (x i) (p i))) * ∏ i, (f i) (x i) = ∏ x, ∫ (x_1 : Space), Complex.exp (-2 * ↑π * Complex.I * ↑(inner ℝ x_1 (p x))) * (f x) x_1
  rw [← integral_fintype_prod_volume_eq_prod]; /-> ⊢ … = ∫ (x : Fin N → Space), ∏ i, Complex.exp (-2 * ↑π * Complex.I * ↑(inner ℝ (x i) (p i))) * (f i) (x i) -/ simp [prod_mul_distrib, ← Complex.exp_sum, mul_sum]

lemma cip_F1 (f g : S1) : cip w1 (F1 f) (F1 g) = cip w1 f g := by
  simpa [cip, w1, F1, mul_comm] using integral_inner_fourier_fourier f g

lemma ip_F1 (f g : S1) : ip w1 (F1 f) (F1 g) = ip w1 f g := by simp only [ip_cip adm1, cip_F1]

lemma ip_FT (f g : SN N) : ip w1 (FT f) (FT g) = ip w1 f g := by
  simp only [ip_cip adm1, cip]; congr 1
  --> ⊢ ∫ (x : Om N), ↑(w1 x) * ((starRingEnd ℂ) ((FT f) x) * (FT g) x) = ∫ (x : Om N), ↑(w1 x) * ((starRingEnd ℂ) (f x) * g x)
  rw [← int_eqv, ← int_eqv]
  --> ⊢ ∫ (x : Eu N), ↑(w1 ((eqv N) x)) * ((starRingEnd ℂ) ((FT f) ((eqv N) x)) * (FT g) ((eqv N) x)) = ∫ (x : Eu N), ↑(w1 ((eqv N) x)) * ((starRingEnd ℂ) (f ((eqv N) x)) * g ((eqv N) x))
  simpa [w1, FT_def, mul_comm] using integral_inner_fourier_fourier (compCLMOfContinuousLinearEquiv ℂ (eqv N) f) (compCLMOfContinuousLinearEquiv ℂ (eqv N) g)

lemma F1_deriv (f : S1) (v p : Space) : F1 (∂_{v} f) p = 2 * π * Complex.I * (inner ℝ p v : ℝ) * F1 f p := by
  change 𝓕 (∂_{v} f) p = _ * 𝓕 f p
  --> ⊢ (𝓕 (∂_{v} f)) p = 2 * ↑π * Complex.I * ↑(inner ℝ p v) * (𝓕 f) p
  rw [fourier_lineDerivOp_eq]; simp [Function.hasTemperateGrowth_inner_left]; /-> ⊢ 2 * ↑π * Complex.I * (↑(inner ℝ p v) * (𝓕 f) p) = 2 * ↑π * Complex.I * ↑(inner ℝ p v) * (𝓕 f) p -/ ring

lemma FT_deriv (f : SN N) (v p : Om N) : FT (∂_{v} f) p = 2 * π * Complex.I * (∑ i, inner ℝ (p i) (v i) : ℝ) * FT f p := by
  have := lineDerivOp_compCLMOfContinuousLinearEquiv ℂ ((eqv N).symm v) (eqv N) f
  --> this : ∂_{(eqv N).symm v} ((compCLMOfContinuousLinearEquiv ℂ (eqv N)) f) = (compCLMOfContinuousLinearEquiv ℂ (eqv N)) (∂_{(eqv N) ((eqv N).symm v)} f)
  rw [ContinuousLinearEquiv.apply_symm_apply] at this
  --> this : … = … (∂_{v} f)
  rw [FT_def, FT_def, ← this, fourier_lineDerivOp_eq, SchwartzMap.smul_apply, smulLeftCLM_apply_apply (Function.hasTemperateGrowth_inner_left _), smul_eq_mul, Complex.real_smul, ← mul_assoc]; /-> ⊢ 2 * ↑π * Complex.I * ↑(inner ℝ ((eqv N).symm p) ((eqv N).symm v)) * (𝓕 ((compCLMOfContinuousLinearEquiv ℂ (eqv N)) f)) ((eqv N).symm p) = … * (𝓕 ((compCLMOfContinuousLinearEquiv ℂ (eqv N)) f)) ((eqv N).symm p) -/ rfl

def Tp (p : Space) : ℝ := 2 * π ^ 2 * ‖p‖ ^ 2

lemma Tp_nn (p : Space) : 0 ≤ Tp p := by unfold Tp; positivity

@[fun_prop] lemma Tp_temp : Tp.HasTemperateGrowth := by unfold Tp; /-> ⊢ Function.HasTemperateGrowth fun p => 2 * π ^ 2 * ‖p‖ ^ 2 -/ fun_prop

@[fun_prop] lemma Tp_adm : Adm Tp := Adm.temp Tp_temp

@[fun_prop] lemma Tp_admi (i : Fin N) : Adm fun p : Om N => Tp (p i) := Adm.temp (Tp_temp.comp (temp_proj i))

lemma nsq (x : Space) : ‖x‖ ^ 2 = x 0 ^ 2 + x 1 ^ 2 + x 2 ^ 2 := by simp [EuclideanSpace.norm_sq_eq, Fin.sum_univ_three]

lemma inn (x p : Space) : inner ℝ x p = x 0 * p 0 + x 1 * p 1 + x 2 * p 2 := by simp [PiLp.inner_apply, Fin.sum_univ_three, mul_comm]

def ek (k : Fin 3) : Space := EuclideanSpace.single k 1

def q1 (μ : Space → ℝ) : S1 →ₗ[ℝ] S1 →ₗ[ℝ] ℝ := (ip μ).compl₁₂ (F1.toLinearMap.restrictScalars ℝ) (F1.toLinearMap.restrictScalars ℝ)

def qN (μ : Om N → ℝ) : SN N →ₗ[ℝ] SN N →ₗ[ℝ] ℝ := (ip μ).compl₁₂ (FT.toLinearMap.restrictScalars ℝ) (FT.toLinearMap.restrictScalars ℝ)

lemma q1_def (μ : Space → ℝ) (f g : S1) : q1 μ f g = ip μ (F1 f) (F1 g) := rfl

lemma qN_def (μ : Om N → ℝ) (f g : SN N) : qN μ f g = ip μ (FT f) (FT g) := rfl

lemma q1_ps {μ : Space → ℝ} (h : ∀ x, 0 ≤ μ x) : PS (q1 μ) := ⟨fun _ _ => ip_symm _ _ _, fun _ => (ip_ps h).pos _⟩

lemma qN_ps {μ : Om N → ℝ} (h : ∀ x, 0 ≤ μ x) : PS (qN μ) := ⟨fun _ _ => ip_symm _ _ _, fun _ => (ip_ps h).pos _⟩

lemma kin1 (f : S1) : ∑ k, ip w1 (∂_{ek k} f) (∂_{ek k} f) = 2 * q1 Tp f f := by
  simp only [← ip_F1 (∂_{_} f)]
  --> ⊢ ∑ x, ((ip w1) (F1 (∂_{ek x} f))) (F1 (∂_{ek x} f)) = 2 * ((q1 Tp) f) f
  simp only [q1_def, ip_self adm1, ip_self Tp_adm]
  --> ⊢ ∑ x, ∫ (x_1 : Space), w1 x_1 * ‖(F1 (∂_{ek x} f)) x_1‖ ^ 2 = 2 * ∫ (x : Space), Tp x * ‖(F1 f) x‖ ^ 2
  rw [← integral_finset_sum _ fun k _ => adm1.2 _, ← integral_const_mul]; congr 1; ext p
  --> p : Space  ⊢ ∑ i, w1 p * ‖(F1 (∂_{ek i} f)) p‖ ^ 2 = 2 * (Tp p * ‖(F1 f) p‖ ^ 2)
  simp [F1_deriv, Fin.sum_univ_three, inn, ek, w1, Tp, nsq, mul_pow]; /-> ⊢ 2 ^ 2 * π ^ 2 * p.ofLp 0 ^ 2 * ‖(F1 f) p‖ ^ 2 + 2 ^ 2 * π ^ 2 * p.ofLp 1 ^ 2 * ‖(F1 f) p‖ ^ 2 + 2 ^ 2 * π ^ 2 * p.ofLp 2 ^ 2 * ‖(F1 f) p‖ ^ 2 = 2 * (2 * π ^ 2 * (p.ofLp 0 ^ 2 + p.ofLp 1 ^ 2 + p.ofLp 2 ^ 2) * ‖(F1 f) p‖ ^ 2) -/ ring

lemma kinN (f : SN N) (i : Fin N) : ∑ k, ip w1 (∂_{(Pi.single i (ek k) : Om N)} f) (∂_{(Pi.single i (ek k) : Om N)} f) = 2 * qN (fun p => Tp (p i)) f f := by
  simp only [← ip_FT (∂_{_} f)]
  --> ⊢ ∑ x, ((ip w1) (FT (∂_{Pi.single i (ek x)} f))) (FT (∂_{Pi.single i (ek x)} f)) = 2 * ((qN fun p => Tp (p i)) f) f
  simp only [qN_def, ip_self adm1, ip_self (Tp_admi i)]
  --> ⊢ ∑ x, ∫ (x_1 : Om N), w1 x_1 * ‖(FT (∂_{Pi.single i (ek x)} f)) x_1‖ ^ 2 = 2 * ∫ (x : Om N), Tp (x i) * ‖(FT f) x‖ ^ 2
  rw [← integral_finset_sum _ fun k _ => adm1.2 _, ← integral_const_mul]; congr 1; ext p
  --> p : Om N  ⊢ ∑ i_1, w1 p * ‖(FT (∂_{Pi.single i (ek i_1)} f)) p‖ ^ 2 = 2 * (Tp (p i) * ‖(FT f) p‖ ^ 2)
  have : ∀ k, ∑ j, inner ℝ (p j) ((Pi.single i (ek k) : Om N) j) = inner ℝ (p i) (ek k) := fun k => by
    --> k : Fin 3  ⊢ ∑ j, inner ℝ (p j) (Pi.single i (ek k) j) = inner ℝ (p i) (ek k)
    rw [sum_eq_single i] <;> simp +contextual
  simp only [FT_deriv, this]
  --> ⊢ ∑ x, w1 p * ‖2 * ↑π * Complex.I * ↑(inner ℝ (p i) (ek x)) * (FT f) p‖ ^ 2 = 2 * (Tp (p i) * ‖(FT f) p‖ ^ 2)
  simp [Fin.sum_univ_three, inn, ek, w1, Tp, nsq, mul_pow]; /-> ⊢ 2 ^ 2 * π ^ 2 * (p i).ofLp 0 ^ 2 * ‖(FT f) p‖ ^ 2 + 2 ^ 2 * π ^ 2 * (p i).ofLp 1 ^ 2 * ‖(FT f) p‖ ^ 2 + 2 ^ 2 * π ^ 2 * (p i).ofLp 2 ^ 2 * ‖(FT f) p‖ ^ 2 = 2 * (2 * π ^ 2 * ((p i).ofLp 0 ^ 2 + (p i).ofLp 1 ^ 2 + (p i).ofLp 2 ^ 2) * ‖(FT f) p‖ ^ 2) -/ ring

def bump (R : ℕ) : ContDiffBump (0 : Space) := ⟨R + 1, R + 2, by positivity, by linarith⟩

lemma dense_pr [NeZero N] {μ : Om N → ℝ} (hμ : Adm μ) (h0 : ∀ x, 0 ≤ μ x) (F : SN N) {ε : ℝ} (hε : 0 < ε) :
    ∃ G ∈ Submodule.span ℂ (Set.range (pr (N := N))), nm (ip μ) (F - G) ≤ ε := by
  set W := Submodule.span ℂ (Set.range (pr (N := N)))
  --> ⊢ ∃ G ∈ W, nm (ip μ) (F - G) ≤ ε
  let χ (R : ℕ) : S1 := ((bump R).hasCompactSupport.comp_left (g := Complex.ofRealCLM) rfl).toSchwartzMap (Complex.ofRealCLM.contDiff.comp (bump R).contDiff)
  let c (R : ℕ) (x : Om N) : ℝ := ∏ i, bump R (x i)
  have hc : ∀ R x, pr (fun _ => χ R) x = c R x := fun R x => by rw [pr_apply, Complex.ofReal_prod]; /-> R : ℕ;  x : Om N  ⊢ ∏ i, (χ R) (x i) = ∏ i, ↑(↑(bump R) (x i)) -/ rfl
  --> hc : ∀ (R : ℕ) (x : Om N), (pr fun x => χ R) x = ↑(c R x)
  have c0 : ∀ R x, 0 ≤ c R x := fun R x => prod_nonneg fun _ _ => (bump R).nonneg
  have c1 : ∀ R x, c R x ≤ 1 := fun R x => prod_le_one (fun _ _ => (bump R).nonneg) fun _ _ => (bump R).le_one
  let FR (R : ℕ) : SN N := smulLeftCLM ℂ F (pr fun _ => χ R)
  have hFR : ∀ R x, FR R x = F x * c R x := fun R x => by simp [FR, F.hasTemperateGrowth, hc]
  have : Filter.Tendsto (fun R => ip μ (F - FR R) (F - FR R)) Filter.atTop (𝓝 (∫ _ : Om N, (0:ℝ))) := by
    simp only [ip_self hμ]
    --> ⊢ Filter.Tendsto (fun R => ∫ (x : Om N), μ x * ‖(F - FR R) x‖ ^ 2) Filter.atTop (𝓝 (∫ (x : Om N), 0))
    refine tendsto_integral_of_dominated_convergence _ (fun R => (hμ.2 _).1) (hμ.2 F) (fun R => ae_of_all _ fun x => ?_) (ae_of_all _ fun x => ?_)
    --> R : ℕ;  x : Om N  ⊢ ‖μ x * ‖(F - FR R) x‖ ^ 2‖ ≤ μ x * ‖F x‖ ^ 2
    · rw [Real.norm_of_nonneg (mul_nonneg (h0 x) (sq_nonneg _))]; have := h0 x; gcongr
      --> this : 0 ≤ μ x  ⊢ ‖(F - FR R) x‖ ≤ ‖F x‖
      rw [SchwartzMap.sub_apply, hFR, ← mul_one_sub, norm_mul]; apply mul_le_of_le_one_right (norm_nonneg _)
      --> ⊢ ‖1 - ↑(c R x)‖ ≤ 1
      norm_cast; rw [Real.norm_eq_abs, abs_le]; /-> ⊢ -1 ≤ 1 - c R x ∧ 1 - c R x ≤ 1 -/ constructor <;> linarith [c0 R x, c1 R x]
    --> x : Om N  ⊢ Filter.Tendsto (fun n => μ x * ‖(F - FR n) x‖ ^ 2) Filter.atTop (𝓝 0)
    · refine tendsto_const_nhds.congr' ((Filter.eventually_ge_atTop ⌈‖x‖⌉₊).mono fun R hR => ?_)
      --> R : ℕ;  hR : ⌈‖x‖⌉₊ ≤ R  ⊢ 0 = (fun n => μ x * ‖(F - FR n) x‖ ^ 2) R
      have : c R x = 1 := prod_eq_one fun i _ => (bump R).one_of_mem_closedBall (by
        --> i : Fin N;  x✝ : i ∈ univ  ⊢ x i ∈ Metric.closedBall 0 (bump R).rIn
        simp [bump]; /-> ⊢ ‖x i‖ ≤ ↑R + 1 -/ linarith [norm_le_pi_norm x i, Nat.ceil_le.1 hR])
      simp [hFR, this]
  --> this : Filter.Tendsto (fun R => ((ip μ) (F - FR R)) (F - FR R)) Filter.atTop (𝓝 (∫ (x : Om N), 0))
  rw [integral_zero] at this
  --> this : Filter.Tendsto (fun R => ((ip μ) (F - FR R)) (F - FR R)) Filter.atTop (𝓝 0)
  obtain ⟨R, hR⟩ := (this.sqrt.eventually (gt_mem_nhds (show √0 < ε / 2 by simpa))).exists
  --> R : ℕ;  hR : √(((ip μ) (F - FR R)) (F - FR R)) < ε / 2
  let A : Subalgebra ℝ C(Om N, ℝ) :=
    { carrier := {P | ∀ G ∈ W, ∃ H ∈ W, ∀ x, H x = P x * G x}
      mul_mem' := fun {P Q} hP hQ G hG => by
        --> P Q : C(Om N, ℝ);  hP : P ∈ {P | ∀ G ∈ W, ∃ H ∈ W, ∀ (x : Om N), H x = ↑(P x) * G x}
        --> hQ : Q ∈ {P | ∀ G ∈ W, ∃ H ∈ W, ∀ (x : Om N), H x = ↑(P x) * G x};  G : SN N;  hG : G ∈ W
        --> ⊢ ∃ H ∈ W, ∀ (x : Om N), H x = ↑((P * Q) x) * G x
        obtain ⟨H, hH, e⟩ := hQ G hG; obtain ⟨H', hH', e'⟩ := hP H hH
        --> H : SN N;  hH : H ∈ W;  e : ∀ (x : Om N), H x = ↑(Q x) * G x;  H' : SN N;  hH' : H' ∈ W
        --> e' : ∀ (x : Om N), H' x = ↑(P x) * H x
        exact ⟨H', hH', fun x => by simp [e, e', mul_assoc]⟩
      add_mem' := fun {P Q} hP hQ G hG => by
        --> P Q : C(Om N, ℝ);  hP : P ∈ {P | ∀ G ∈ W, ∃ H ∈ W, ∀ (x : Om N), H x = ↑(P x) * G x}
        --> hQ : Q ∈ {P | ∀ G ∈ W, ∃ H ∈ W, ∀ (x : Om N), H x = ↑(P x) * G x};  G : SN N;  hG : G ∈ W
        --> ⊢ ∃ H ∈ W, ∀ (x : Om N), H x = ↑((P + Q) x) * G x
        obtain ⟨H, hH, e⟩ := hQ G hG; obtain ⟨H', hH', e'⟩ := hP G hG
        --> H : SN N;  hH : H ∈ W;  e : ∀ (x : Om N), H x = ↑(Q x) * G x;  H' : SN N;  hH' : H' ∈ W
        --> e' : ∀ (x : Om N), H' x = ↑(P x) * G x
        exact ⟨H' + H, W.add_mem hH' hH, fun x => by simp [e, e', add_mul]⟩
      algebraMap_mem' := fun r G hG => ⟨(r:ℂ) • G, W.smul_mem _ hG, fun x => by simp⟩ }
  have hA : A.SeparatesPoints := by
    intro x y hxy
    --> x y : Om N;  hxy : x ≠ y  ⊢ ∃ f ∈ (fun f => ⇑f) '' ↑A, f x ≠ f y
    obtain ⟨i, k, hik⟩ : ∃ i k, x i k ≠ y i k := by by_contra! h; /-> h : ∀ (i : Fin N) (k : Fin 3), (x i).ofLp k = (y i).ofLp k  ⊢ False -/ exact hxy (by ext i k; /-> i : Fin N;  k : Fin 3  ⊢ (x i).ofLp k = (y i).ofLp k -/ exact h i k)
    refine ⟨_, ⟨⟨fun x : Om N => x i k, by fun_prop⟩, fun G hG => ?_, rfl⟩, hik⟩
    --> G : SN N;  hG : G ∈ W
    --> ⊢ ∃ H ∈ W, ∀ (x : Om N), H x = ↑({ toFun := fun x => (x i).ofLp k, continuous_toFun := ⋯ } x) * G x
    induction hG using Submodule.span_induction with
    | mem G hG =>
      --> hG : G ∈ Set.range pr
      obtain ⟨f, rfl⟩ := hG
      --> f : Fin N → S1
      --> ⊢ ∃ H ∈ W, ∀ (x : Om N), H x = ↑({ toFun := fun x => (x i).ofLp k, continuous_toFun := ⋯ } x) * (pr f) x
      refine ⟨pr (Function.update f i (mulS (fun x : Space => x k) (f i))), Submodule.subset_span ⟨_, rfl⟩, fun x => ?_⟩
      --> hxy : x✝ ≠ y;  hik : (x✝ i).ofLp k ≠ (y i).ofLp k
      --> ⊢ (pr (Function.update f i ((mulS fun x => x.ofLp k) (f i)))) x = …
      simp only [pr_apply, ← mul_prod_erase univ _ (mem_univ i), Function.update_self, mulS_apply (temp_co k), mul_assoc]
      --> ⊢ ↑((x i).ofLp k) * ((f i) (x i) * ∏ i_1 ∈ univ.erase i, (Function.update f i ((mulS fun x => x.ofLp k) (f i)) i_1) (x i_1)) = … * ((f i) (x i) * ∏ i ∈ univ.erase i, (f i) (x i))
      congr 2; /-> ⊢ … = ∏ i ∈ univ.erase i, (f i) (x i) -/ exact prod_congr rfl fun j hj => by rw [Function.update_of_ne (ne_of_mem_erase hj)]
    --> ⊢ ∃ H ∈ W, ∀ (x : Om N), H x = ↑({ toFun := fun x => (x i).ofLp k, continuous_toFun := ⋯ } x) * 0 x
    | zero => exact ⟨0, W.zero_mem, by simp⟩
    | add G G' _ _ h h' =>
      --> G' : SN N;  hx✝ : G ∈ Submodule.span ℂ (Set.range pr);  hy✝ : G' ∈ Submodule.span ℂ (Set.range pr)
      --> h : ∃ H ∈ W, ∀ (x : Om N), H x = ↑({ toFun := fun x => (x i).ofLp k, continuous_toFun := ⋯ } x) * G x
      --> h' : ∃ H ∈ W, ∀ (x : Om N), H x = ↑({ toFun := fun x => (x i).ofLp k, continuous_toFun := ⋯ } x) * G' x
      --> ⊢ ∃ H ∈ W, ∀ (x : Om N), H x = ↑({ toFun := fun x => (x i).ofLp k, continuous_toFun := ⋯ } x) * (G + G') x
      obtain ⟨H, hH, e⟩ := h; obtain ⟨H', hH', e'⟩ := h'
      --> H : SN N;  hH : H ∈ W
      --> e : ∀ (x : Om N), H x = ↑({ toFun := fun x => (x i).ofLp k, continuous_toFun := ⋯ } x) * G x
      --> H' : SN N;  hH' : H' ∈ W
      --> e' : ∀ (x : Om N), H' x = ↑({ toFun := fun x => (x i).ofLp k, continuous_toFun := ⋯ } x) * G' x
      exact ⟨H + H', W.add_mem hH hH', fun x => by simp [e, e', mul_add]⟩
    | smul a G _ h =>
      --> a : ℂ;  hx✝ : G ∈ Submodule.span ℂ (Set.range pr)
      --> h : ∃ H ∈ W, ∀ (x : Om N), H x = ↑({ toFun := fun x => (x i).ofLp k, continuous_toFun := ⋯ } x) * G x
      --> ⊢ ∃ H ∈ W, ∀ (x : Om N), H x = ↑({ toFun := fun x => (x i).ofLp k, continuous_toFun := ⋯ } x) * (a • G) x
      obtain ⟨H, hH, e⟩ := h
      --> H : SN N;  hH : H ∈ W
      --> e : ∀ (x : Om N), H x = ↑({ toFun := fun x => (x i).ofLp k, continuous_toFun := ⋯ } x) * G x
      exact ⟨a • H, W.smul_mem _ hH, fun x => by simp [e]; /-> hxy : x✝ ≠ y;  hik : (x✝ i).ofLp k ≠ (y i).ofLp k  ⊢ a * (↑((x i).ofLp k) * G x) = ↑((x i).ofLp k) * (a * G x) -/ ring⟩
  set B := nm (ip μ) (pr fun _ : Fin N => χ R)
  have hB : 0 ≤ B := nm_nonneg _
  have hδ : 0 < ε / (4 * (B + 1)) := by positivity
  have hK := isCompact_closedBall (0 : Om N) (R + 2)
  --> hK : IsCompact (Metric.closedBall 0 (↑R + 2))
  obtain ⟨P, hP, eP⟩ := ContinuousMap.exists_mem_subalgebra_near_continuous_of_isCompact_of_separatesPoints hA ⟨fun x => (F x).re, by fun_prop⟩ hK hδ
  --> P : C(Om N, ℝ);  hP : P ∈ A
  --> eP : ∀ x ∈ Metric.closedBall 0 (↑R + 2), ‖P x - { toFun := fun x => (F x).re, continuous_toFun := ⋯ } x‖ < ε / (4 * (B + 1))
  obtain ⟨Q, hQ, eQ⟩ := ContinuousMap.exists_mem_subalgebra_near_continuous_of_isCompact_of_separatesPoints hA ⟨fun x => (F x).im, by fun_prop⟩ hK hδ
  --> Q : C(Om N, ℝ);  hQ : Q ∈ A
  --> eQ : ∀ x ∈ Metric.closedBall 0 (↑R + 2), ‖Q x - { toFun := fun x => (F x).im, continuous_toFun := ⋯ } x‖ < ε / (4 * (B + 1))
  obtain ⟨H, hH, e⟩ := hP _ (Submodule.subset_span ⟨fun _ => χ R, rfl⟩)
  --> H : SN N;  hH : H ∈ W;  e : ∀ (x : Om N), H x = ↑(P x) * (pr fun x => χ R) x
  obtain ⟨H', hH', e'⟩ := hQ _ (Submodule.subset_span ⟨fun _ => χ R, rfl⟩)
  --> H' : SN N;  hH' : H' ∈ W;  e' : ∀ (x : Om N), H' x = ↑(Q x) * (pr fun x => χ R) x
  refine ⟨H + Complex.I • H', W.add_mem hH (W.smul_mem _ hH'), ?_⟩
  --> ⊢ nm (ip μ) (F - (H + Complex.I • H')) ≤ ε
  have h1 : nm (ip μ) (FR R - (H + Complex.I • H')) ≤ nm (ip μ) ((2 * (ε / (4 * (B + 1)))) • pr fun _ : Fin N => χ R) := by
    apply Real.sqrt_le_sqrt; rw [ip_self hμ, ip_self hμ]
    --> ⊢ ∫ (x : Om N), μ x * ‖(FR R - (H + Complex.I • H')) x‖ ^ 2 ≤ ∫ (x : Om N), μ x * ‖… x‖ ^ 2
    refine integral_mono (hμ.2 _) (hμ.2 _) fun x => ?_
    --> x : Om N
    --> ⊢ μ x * ‖(FR R - (H + Complex.I • H')) x‖ ^ 2 ≤ μ x * ‖((2 * (ε / (4 * (B + 1)))) • pr fun x => χ R) x‖ ^ 2
    have := h0 x; dsimp only; gcongr
    --> this : 0 ≤ μ x
    --> ⊢ ‖(FR R - (H + Complex.I • H')) x‖ ≤ ‖((2 * (ε / (4 * (B + 1)))) • pr fun x => χ R) x‖
    rw [show (FR R - (H + Complex.I • H')) x = (F x - (P x + Complex.I * Q x)) * c R x by simp [hFR, e, e', hc]; /-> ⊢ F x * ↑(c R x) - (↑(P x) * ↑(c R x) + Complex.I * (↑(Q x) * ↑(c R x))) = … -/ ring,
      SchwartzMap.smul_apply, hc, norm_mul, norm_smul]
    --> ⊢ ‖F x - (↑(P x) + Complex.I * ↑(Q x))‖ * ‖↑(c R x)‖ ≤ ‖2 * (ε / (4 * (B + 1)))‖ * ‖↑(c R x)‖
    by_cases hx : c R x = 0
    --> hx : c R x = 0
    · simp [hx]
    --> hx : ¬c R x = 0
    have hx' : x ∈ Metric.closedBall (0 : Om N) (R + 2) := by
      rw [mem_closedBall_zero_iff, pi_norm_le_iff_of_nonneg (by positivity)]; intro i
      --> i : Fin N  ⊢ ‖x i‖ ≤ ↑R + 2
      by_contra! h; /-> h : ↑R + 2 < ‖x i‖  ⊢ False -/ exact hx (prod_eq_zero (mem_univ i) ((bump R).zero_of_le_dist (by simpa [bump] using h.le)))
    gcongr
    --> ⊢ ‖F x - (↑(P x) + Complex.I * ↑(Q x))‖ ≤ ‖2 * (ε / (4 * (B + 1)))‖
    refine (Complex.norm_le_abs_re_add_abs_im _).trans (le_trans ?_ (le_abs_self _))
    --> ⊢ |(F x - (↑(P x) + Complex.I * ↑(Q x))).re| + |(F x - (↑(P x) + Complex.I * ↑(Q x))).im| ≤ 2 * (ε / (4 * (B + 1)))
    have a := eP x hx'; have b := eQ x hx'
    --> a : ‖P x - { toFun := fun x => (F x).re, continuous_toFun := ⋯ } x‖ < ε / (4 * (B + 1))
    --> b : ‖Q x - { toFun := fun x => (F x).im, continuous_toFun := ⋯ } x‖ < ε / (4 * (B + 1))
    rw [norm_sub_rev] at a b; simp at a b ⊢; /-> a : |(F x).re - P x| < ε / (4 * (B + 1));  b : |(F x).im - Q x| < ε / (4 * (B + 1))  ⊢ |(F x).re - P x| + |(F x).im - Q x| ≤ 2 * (ε / (4 * (B + 1))) -/ linarith
  --> h1 : nm (ip μ) (FR R - (H + Complex.I • H')) ≤ nm (ip μ) ((2 * (ε / (4 * (B + 1)))) • pr fun x => χ R)
  rw [nm_smul, abs_of_pos (by positivity)] at h1
  --> h1 : nm (ip μ) (FR R - (H + Complex.I • H')) ≤ 2 * (ε / (4 * (B + 1))) * nm (ip μ) (pr fun x => χ R)
  have h2 := (ip_ps h0).add (F - FR R) (FR R - (H + Complex.I • H'))
  --> h2 : nm (ip μ) (F - FR R + (FR R - (H + Complex.I • H'))) ≤ nm (ip μ) (F - FR R) + nm (ip μ) (FR R - (H + Complex.I • H'))
  rw [sub_add_sub_cancel] at h2
  --> h2 : nm (ip μ) (F - (H + Complex.I • H')) ≤ nm (ip μ) (F - FR R) + nm (ip μ) (FR R - (H + Complex.I • H'))
  have h3 : 2 * (ε / (4 * (B + 1))) * B ≤ ε / 2 := by field_simp; /-> ⊢ 2 ^ 2 * B ≤ 4 * (B + 1) -/ nlinarith
  have h4 : nm (ip μ) (F - FR R) < ε / 2 := hR
  linarith

lemma dense_q [NeZero N] {μ : Om N → ℝ} (hμ : Adm μ) (h0 : ∀ x, 0 ≤ μ x) (F : SN N) {ε : ℝ} (hε : 0 < ε) :
    ∃ G ∈ Submodule.span ℂ (Set.range (pr (N := N))), nm (qN μ) (F - G) ≤ ε := by
  obtain ⟨G, hG, e⟩ := dense_pr hμ h0 (FT F) hε
  --> G : SN N;  hG : G ∈ Submodule.span ℂ (Set.range pr);  e : nm (ip μ) (FT F - G) ≤ ε
  have : Submodule.span ℂ (Set.range (pr (N := N))) ≤ (Submodule.span ℂ (Set.range (pr (N := N)))).map FT.toLinearMap := by
    rw [Submodule.span_le]; rintro _ ⟨f, rfl⟩
    --> f : Fin N → S1  ⊢ pr f ∈ ↑(Submodule.map (↑FT) (Submodule.span ℂ (Set.range pr)))
    refine ⟨pr fun i => 𝓕⁻ (f i), Submodule.subset_span ⟨_, rfl⟩, ?_⟩
    --> ⊢ ↑FT (pr fun i => 𝓕⁻ (f i)) = pr f
    simp [FT_pr, F1]
  obtain ⟨H, hH, rfl⟩ := this hG
  --> H : SN N;  hH : H ∈ ↑(Submodule.span ℂ (Set.range pr));  hG : ↑FT H ∈ Submodule.span ℂ (Set.range pr)
  --> e : nm (ip μ) (FT F - ↑FT H) ≤ ε
  exact ⟨H, hH, by rw [nm, qN_def, map_sub FT]; /-> ⊢ √(((ip μ) (FT F - FT H)) (FT F - FT H)) ≤ ε -/ exact e⟩


section
open Complex (I)

def wz (x : Space) : ℂ := x 0 + I * x 1

def wb (x : Space) : ℂ := x 0 - I * x 1

@[simp] lemma conj_wz (x : Space) : conj (wz x) = wb x := by simp [wz, wb, sub_eq_add_neg]

@[simp] lemma conj_wb (x : Space) : conj (wb x) = wz x := by simp [wz, wb]

def wm (m : ℤ) (x : Space) : ℂ := wz x ^ m.toNat * wb x ^ (-m).toNat

@[simp] lemma wm_zero (x : Space) : wm 0 x = 1 := by simp [wm]

@[simp] lemma conj_wm (m : ℤ) (x : Space) : conj (wm m x) = wm (-m) x := by simp [wm, mul_comm]

def co (k : Fin 3) (x : Space) : ℝ := x k

@[fun_prop] lemma co_temp (k : Fin 3) : (co k).HasTemperateGrowth := temp_co k

lemma co_eq (k : Fin 3) (x : Space) : x k = co k x := rfl

@[fun_prop] lemma wz_temp : wz.HasTemperateGrowth := by unfold wz; simp only [co_eq]; fun_prop

@[fun_prop] lemma wb_temp : wb.HasTemperateGrowth := by unfold wb; simp only [co_eq]; fun_prop

@[fun_prop] lemma wm_temp (m : ℤ) : (wm m).HasTemperateGrowth := by unfold wm; /-> ⊢ Function.HasTemperateGrowth fun x => wz x ^ m.toNat * wb x ^ (-m).toNat -/ fun_prop

def qg (a b : ℝ) (u v d : ℂ) (x : Space) : ℂ := -a * ((x 0 : ℂ) ^ 2 + (x 1 : ℂ) ^ 2) - b * (x 2 : ℂ) ^ 2 + u * wz x + v * wb x + d * x 2

lemma lin_le {c : ℝ} (hc : 0 < c) (l x : ℝ) : l * x ≤ l ^ 2 / (2 * c) + c / 2 * x ^ 2 := by
  field_simp; nlinarith [sq_nonneg (l - c * x)]

lemma isS_qg {a b : ℝ} (ha : 0 < a) (hb : 0 < b) (u v d : ℂ) {g : Space → ℂ} (hg : g.HasTemperateGrowth) :
    IsS fun x => g x * Complex.exp (qg a b u v d x) := by
  have hc := lt_min ha hb
  --> hc : 0 < min a b
  obtain ⟨f, hf⟩ : IsS fun x => Complex.exp (qg a b u v d x) := by
    refine isS_exp (by unfold qg; simp only [co_eq]; fun_prop) (half_pos hc)
      (C := (u.re + v.re) ^ 2 / (2 * min a b) + (v.im - u.im) ^ 2 / (2 * min a b) + d.re ^ 2 / (2 * min a b)) fun x => ?_
    --> x : Space
    --> ⊢ (qg a b u v d x).re ≤ (u.re + v.re) ^ 2 / (2 * min a b) + (v.im - u.im) ^ 2 / (2 * min a b) + d.re ^ 2 / (2 * min a b) - min a b / 2 * ‖x‖ ^ 2
    rw [nsq]; simp [qg, wz, wb, ← Complex.ofReal_pow]
    --> ⊢ -(a * (x.ofLp 0 ^ 2 + x.ofLp 1 ^ 2)) - b * x.ofLp 2 ^ 2 + (u.re * x.ofLp 0 - u.im * x.ofLp 1) + (v.re * x.ofLp 0 + v.im * x.ofLp 1) + d.re * x.ofLp 2 ≤ … - min a b / 2 * (x.ofLp 0 ^ 2 + x.ofLp 1 ^ 2 + x.ofLp 2 ^ 2)
    nlinarith [lin_le hc (u.re + v.re) (x 0), lin_le hc (v.im - u.im) (x 1), lin_le hc d.re (x 2),
      mul_le_mul_of_nonneg_right (min_le_left a b) (add_nonneg (sq_nonneg (x 0)) (sq_nonneg (x 1))), mul_le_mul_of_nonneg_right (min_le_right a b) (sq_nonneg (x 2))]
  simpa [hf] using isS_mul hg f

lemma IsS.int {f : Space → ℂ} (h : IsS f) : Integrable f := by obtain ⟨g, rfl⟩ := h; /-> g : 𝓢(Space, ℂ)  ⊢ Integrable (⇑g) volume -/ exact g.integrable

lemma g1int {a : ℝ} (ha : 0 < a) (c : ℂ) : ∫ x : ℝ, Complex.exp (-a * x ^ 2 + c * x) = (√(π / a) : ℝ) * Complex.exp (c ^ 2 / (4 * a)) := by
  have := integral_cexp_quadratic (b := -a) (by simpa) c 0
  simp only [add_zero] at this
  rw [this, Real.sqrt_eq_rpow, Complex.ofReal_cpow (by positivity)]; push_cast; congr 2 <;> ring

def mom (a : ℂ) (u v : ℂ) (i j : ℕ) : ℂ := ∑ k ∈ range (i + 1), i.choose k * j.descFactorial k / a ^ k * v ^ (i - k) * u ^ (j - k)

lemma master {a b : ℝ} (ha : 0 < a) (hb : 0 < b) (u v d : ℂ) (i j : ℕ) :
    ∫ x, wz x ^ i * wb x ^ j * Complex.exp (qg a b u v d x) =
      (π / a * √(π / b) : ℝ) * Complex.exp (u * v / a + d ^ 2 / (4 * b)) * mom a (u / a) (v / a) i j := by
  have ha' : (a : ℂ) ≠ 0 := by exact_mod_cast ha.ne'
  set J : ℕ → ℕ → ℂ := fun i j => ∫ x, wz x ^ i * wb x ^ j * Complex.exp (qg a b u v d x) with hJ
  have hS : ∀ i j, IsS fun x => wz x ^ i * wb x ^ j * Complex.exp (qg a b u v d x) := fun i j => isS_qg ha hb u v d (by fun_prop)
  have h0 : J 0 0 = (π / a * √(π / b) : ℝ) * Complex.exp (u * v / a + d ^ 2 / (4 * b)) := by
    have := integral_fintype_prod_volume_eq_prod (𝕜 := ℂ) (fun (k : Fin 3) (x : ℝ) => Complex.exp (-(![a, a, b] k : ℝ) * x ^ 2 + ![u + v, I * (u - v), d] k * x))
    --> this : ∫ (x : Fin 3 → ℝ), ∏ i, Complex.exp (-↑(![a, a, b] i) * ↑(x i) ^ 2 + ![u + v, I * (u - v), d] i * ↑(x i)) = ∏ i, ∫ (x : ℝ), Complex.exp (-↑(![a, a, b] i) * ↑x ^ 2 + ![u + v, I * (u - v), d] i * ↑x)
    simp only [Fin.prod_univ_three, Matrix.cons_val, g1int ha, g1int hb] at this
    --> this : ∫ (x : Fin 3 → ℝ), Complex.exp (-↑a * ↑(x 0) ^ 2 + (u + v) * ↑(x 0)) * Complex.exp (-↑a * ↑(x 1) ^ 2 + I * (u - v) * ↑(x 1)) * Complex.exp (-↑b * ↑(x 2) ^ 2 + d * ↑(x 2)) = ↑√(π / a) * Complex.exp ((u + v) ^ 2 / (4 * ↑a)) * (↑√(π / a) * Complex.exp ((I * (u - v)) ^ 2 / (4 * ↑a))) * (↑√(π / b) * Complex.exp (d ^ 2 / (4 * ↑b)))
    simp only [hJ]; rw [← (PiLp.volume_preserving_toLp (Fin 3)).integral_comp (MeasurableEquiv.toLp 2 _).measurableEmbedding]
    --> ⊢ ∫ (x : Fin 3 → ℝ), wz (WithLp.toLp 2 x) ^ 0 * wb (WithLp.toLp 2 x) ^ 0 * Complex.exp (qg a b u v d (WithLp.toLp 2 x)) ∂volume = …
    refine Eq.trans (integral_congr_ae (ae_of_all _ fun x => ?_)) (this.trans ?_)
    --> x : Fin 3 → ℝ
    --> ⊢ (fun x => …) x = Complex.exp (-↑a * ↑(x 0) ^ 2 + (u + v) * ↑(x 0)) * Complex.exp (-↑a * ↑(x 1) ^ 2 + I * (u - v) * ↑(x 1)) * Complex.exp (-↑b * ↑(x 2) ^ 2 + d * ↑(x 2))
    · simp [qg, wz, wb, ← Complex.exp_add]; /-> ⊢ Complex.exp (-(↑a * (↑(x 0) ^ 2 + ↑(x 1) ^ 2)) - ↑b * ↑(x 2) ^ 2 + u * (↑(x 0) + I * ↑(x 1)) + v * (↑(x 0) - I * ↑(x 1)) + d * ↑(x 2)) = Complex.exp (-(↑a * ↑(x 0) ^ 2) + (u + v) * ↑(x 0) + (-(↑a * ↑(x 1) ^ 2) + I * (u - v) * ↑(x 1)) + (-(↑b * ↑(x 2) ^ 2) + d * ↑(x 2))) -/ ring_nf
    --> ⊢ ↑√(π / a) * Complex.exp ((u + v) ^ 2 / (4 * ↑a)) * (↑√(π / a) * Complex.exp ((I * (u - v)) ^ 2 / (4 * ↑a))) * (↑√(π / b) * Complex.exp (d ^ 2 / (4 * ↑b))) = …
    · rw [show u * v / a + d ^ 2 / (4 * b) = (u + v) ^ 2 / (4 * a) + (I * (u - v)) ^ 2 / (4 * a) + d ^ 2 / (4 * b) by rw [mul_pow, Complex.I_sq]; /-> ⊢ u * v / ↑a + d ^ 2 / (4 * ↑b) = (u + v) ^ 2 / (4 * ↑a) + -1 * (u - v) ^ 2 / (4 * ↑a) + d ^ 2 / (4 * ↑b) -/ ring]
      --> ⊢ … = ↑(π / a * √(π / b)) * Complex.exp ((u + v) ^ 2 / (4 * ↑a) + (I * (u - v)) ^ 2 / (4 * ↑a) + d ^ 2 / (4 * ↑b))
      conv_rhs => rw [← Real.mul_self_sqrt (show 0 ≤ π / a by positivity)]
      --> ⊢ … = ↑(√(π / a) * √(π / a) * √(π / b)) * …
      simp only [Complex.exp_add, Complex.ofReal_mul]; /-> ⊢ … = ↑√(π / a) * ↑√(π / a) * ↑√(π / b) * (Complex.exp ((u + v) ^ 2 / (4 * ↑a)) * Complex.exp ((I * (u - v)) ^ 2 / (4 * ↑a)) * Complex.exp (d ^ 2 / (4 * ↑b))) -/ ring
  have hd : ∀ (i j : ℕ) (e : Space), e 2 = 0 → i * wz e * J (i - 1) j + j * wb e * J i (j - 1) + (u * wz e + v * wb e) * J i j
      + (-a * wb e) * J (i + 1) j + (-a * wz e) * J i (j + 1) = 0 := by
    intro i j e he
    --> e : Space;  he : e.ofLp 2 = 0
    obtain ⟨f, hf⟩ := hS i j
    --> f : 𝓢(Space, ℂ);  hf : ⇑f = fun x => wz x ^ i * wb x ^ j * Complex.exp (qg a b u v d x)
    have h1 := F1_deriv f e 0
    --> h1 : (F1 (∂_{e} f)) 0 = 2 * ↑π * I * ↑(inner ℝ 0 e) * (F1 f) 0
    rw [F1_apply] at h1; simp only [inner_zero_right, inner_zero_left, Complex.ofReal_zero, mul_zero, Complex.exp_zero, one_mul, zero_mul] at h1
    --> h1 : ∫ (x : Space), (∂_{e} f) x = 0
    have hI := fun (c : ℂ) i j => (hS i j).int.const_mul c
    --> hI : ∀ (c : ℂ) (i j : ℕ), Integrable (fun x => c * (wz x ^ i * wb x ^ j * Complex.exp (qg a b u v d x))) volume
    simp only [hJ, ← integral_const_mul]
    rw [← integral_add (hI _ _ _) (hI _ _ _), ← integral_add (by exact (hI _ _ _).add (hI _ _ _)) (hI _ _ _),
      ← integral_add (by exact ((hI _ _ _).add (hI _ _ _)).add (hI _ _ _)) (hI _ _ _), ← integral_add (by exact (((hI _ _ _).add (hI _ _ _)).add (hI _ _ _)).add (hI _ _ _)) (hI _ _ _), ← h1]
    congr 1; ext x
    --> x : Space
    --> ⊢ ↑i * wz e * (wz x ^ (i - 1) * wb x ^ j * Complex.exp (qg a b u v d x)) + ↑j * wb e * (wz x ^ i * wb x ^ (j - 1) * Complex.exp (qg a b u v d x)) + (u * wz e + v * wb e) * (wz x ^ i * wb x ^ j * Complex.exp (qg a b u v d x)) + -↑a * wb e * (wz x ^ (i + 1) * wb x ^ j * Complex.exp (qg a b u v d x)) + -↑a * wz e * (wz x ^ i * wb x ^ (j + 1) * Complex.exp (qg a b u v d x)) = (∂_{e} f) x
    have l : ∀ p q : ℂ, HasDerivAt (fun t : ℝ => p + t * q) q 0 := fun p q => by
      --> p q : ℂ  ⊢ HasDerivAt (fun t => p + ↑t * q) q 0
      simpa using (((hasDerivAt_id (0:ℝ)).ofReal_comp).mul_const q).const_add p
    have h2 := (((l (wz x) (wz e)).fun_pow i).fun_mul ((l (wb x) (wb e)).fun_pow j)).fun_mul
      ((((l 0 1).fun_mul (l (u * wz e + v * wb e - a * (wz x * wb e + wb x * wz e)) (-a * ((e 0 : ℂ) ^ 2 + (e 1 : ℂ) ^ 2)))).const_add (qg a b u v d x)).cexp)
    rw [lineDerivOp_apply, lineDeriv, hf]
    --> ⊢ … = deriv (fun t => (fun x => wz x ^ i * wb x ^ j * Complex.exp (qg a b u v d x)) (x + t • e)) 0
    refine Eq.trans ?_ (h2.deriv.symm.trans ?_)
    · simp; /-> ⊢ … + -(↑a * wb e * …) + -(↑a * wz e * …) = (↑i * wz x ^ (i - 1) * wz e * wb x ^ j + wz x ^ i * (↑j * wb x ^ (j - 1) * wb e)) * Complex.exp (qg a b u v d x) + wz x ^ i * wb x ^ j * (Complex.exp (qg a b u v d x) * (u * wz e + v * wb e - ↑a * (wz x * wb e + wb x * wz e))) -/ ring
    --> ⊢ deriv (fun i_1 => (wz x + ↑i_1 * wz e) ^ i * (wb x + ↑i_1 * wb e) ^ j * Complex.exp (qg a b u v d x + (0 + ↑i_1 * 1) * (u * wz e + v * wb e - ↑a * (wz x * wb e + wb x * wz e) + ↑i_1 * (-↑a * (↑(e.ofLp 0) ^ 2 + ↑(e.ofLp 1) ^ 2))))) 0 = …
    · congr 1; ext t; congr 2
      --> t : ℝ  ⊢ (wz x + ↑t * wz e) ^ i = wz (x + t • e) ^ i
      · congr 1; simp [wz]; /-> ⊢ ↑(x.ofLp 0) + I * ↑(x.ofLp 1) + ↑t * (↑(e.ofLp 0) + I * ↑(e.ofLp 1)) = ↑(x.ofLp 0) + ↑t * ↑(e.ofLp 0) + I * (↑(x.ofLp 1) + ↑t * ↑(e.ofLp 1)) -/ ring
      --> t : ℝ  ⊢ (wb x + ↑t * wb e) ^ j = wb (x + t • e) ^ j
      · congr 1; simp [wb]; /-> ⊢ ↑(x.ofLp 0) - I * ↑(x.ofLp 1) + ↑t * (↑(e.ofLp 0) - I * ↑(e.ofLp 1)) = ↑(x.ofLp 0) + ↑t * ↑(e.ofLp 0) - I * (↑(x.ofLp 1) + ↑t * ↑(e.ofLp 1)) -/ ring
      --> t : ℝ  ⊢ qg a b u v d x + (0 + ↑t * 1) * (… + ↑t * …) = qg a b u v d (x + t • e)
      · simp [qg, wz, wb, he]; ring_nf; simp only [Complex.I_sq]; ring
  have r : ∀ i j, J (i + 1) j = v / a * J i j + j / a * J i (j - 1) ∧ J i (j + 1) = u / a * J i j + i / a * J (i - 1) j := by
    intro i j
    have e1 := hd i j (ek 0) (by simp [ek]); have e2 := congrArg (I * ·) (hd i j (ek 1) (by simp [ek]))
    --> e1 : ↑i * wz (ek 0) * J (i - 1) j + ↑j * wb (ek 0) * J i (j - 1) + (u * wz (ek 0) + v * wb (ek 0)) * J i j + -↑a * wb (ek 0) * J (i + 1) j + -↑a * wz (ek 0) * J i (j + 1) = 0
    --> e2 : I * (↑i * wz (ek 1) * J (i - 1) j + ↑j * wb (ek 1) * J i (j - 1) + (u * wz (ek 1) + v * wb (ek 1)) * J i j + -↑a * wb (ek 1) * J (i + 1) j + -↑a * wz (ek 1) * J i (j + 1)) = I * 0
    simp only [show wz (ek 0) = 1 by simp [wz, ek], show wb (ek 0) = 1 by simp [wb, ek], show wz (ek 1) = I by simp [wz, ek], show wb (ek 1) = -I by simp [wb, ek]] at e1 e2
    --> e1 : ↑i * 1 * J (i - 1) j + ↑j * 1 * J i (j - 1) + (u * 1 + v * 1) * J i j + -↑a * 1 * J (i + 1) j + -↑a * 1 * J i (j + 1) = 0
    --> e2 : I * (↑i * I * J (i - 1) j + ↑j * -I * J i (j - 1) + (u * I + v * -I) * J i j + -↑a * -I * J (i + 1) j + -↑a * I * J i (j + 1)) = I * 0
    generalize J (i + 1) j = A at *; generalize J i (j + 1) = B at *
    --> A B : ℂ
    --> e1 : ↑i * 1 * J (i - 1) j + ↑j * 1 * J i (j - 1) + (u * 1 + v * 1) * J i j + -↑a * 1 * A + -↑a * 1 * B = 0
    --> e2 : I * (… + -↑a * -I * A + -↑a * I * B) = I * 0
    --> ⊢ A = v / ↑a * J i j + ↑j / ↑a * J i (j - 1) ∧ B = u / ↑a * J i j + ↑i / ↑a * J (i - 1) j
    ring_nf at e2; simp only [Complex.I_sq] at e2
    --> e2 : -1 * ↑i * J (i - 1) j - -1 * ↑j * J i (j - 1) + -1 * u * J i j - -1 * v * J i j + -1 * ↑a * A - -1 * ↑a * B = 0
    constructor <;> field_simp
    --> ⊢ A * ↑a = v * J i j + ↑j * J i (j - 1)
    · linear_combination (-1/2) * e1 + (-1/2) * e2
    --> ⊢ B * ↑a = u * J i j + ↑i * J (i - 1) j
    · linear_combination (-1/2) * e1 + (1/2) * e2
  rw [← h0]; change J i j = _; clear_value J; clear h0 hd hJ hS
  --> ⊢ J i j = J 0 0 * mom (↑a) (u / ↑a) (v / ↑a) i j
  induction i generalizing j with
  | zero =>
    --> ⊢ J 0 j = J 0 0 * mom (↑a) (u / ↑a) (v / ↑a) 0 j
    induction j with
    --> ⊢ J 0 0 = J 0 0 * mom (↑a) (u / ↑a) (v / ↑a) 0 0
    | zero => simp [mom]
    --> ih : J 0 j = J 0 0 * mom (↑a) (u / ↑a) (v / ↑a) 0 j
    --> ⊢ J 0 (j + 1) = J 0 0 * mom (↑a) (u / ↑a) (v / ↑a) 0 (j + 1)
    | succ j ih => rw [(r 0 j).2, ih]; simp [mom]; /-> ⊢ u / ↑a * (J 0 0 * (u / ↑a) ^ j) = J 0 0 * (u / ↑a) ^ (j + 1) -/ ring
  | succ i ih =>
    --> ih : ∀ (j : ℕ), J i j = J 0 0 * mom (↑a) (u / ↑a) (v / ↑a) i j
    --> ⊢ J (i + 1) j = J 0 0 * mom (↑a) (u / ↑a) (v / ↑a) (i + 1) j
    rw [(r i j).1, ih, ih]
    --> ⊢ v / ↑a * (J 0 0 * mom (↑a) (u / ↑a) (v / ↑a) i j) + ↑j / ↑a * (J 0 0 * mom (↑a) (u / ↑a) (v / ↑a) i (j - 1)) = …
    have := Finset.sum_choose_succ_mul (R := ℂ) (fun k l => j.descFactorial k / (a:ℂ) ^ k * (v / a) ^ l * (u / a) ^ (j - k)) i
    --> this : ∑ i_1 ∈ range (i + 2), ↑((i + 1).choose i_1) * (↑(j.descFactorial i_1) / ↑a ^ i_1 * (v / ↑a) ^ (i + 1 - i_1) * (u / ↑a) ^ (j - i_1)) = ∑ i_1 ∈ range (i + 1), ↑(i.choose i_1) * (↑(j.descFactorial i_1) / ↑a ^ i_1 * (v / ↑a) ^ (i + 1 - i_1) * (u / ↑a) ^ (j - i_1)) + ∑ i_1 ∈ range (i + 1), ↑(i.choose i_1) * (↑(j.descFactorial (i_1 + 1)) / ↑a ^ (i_1 + 1) * (v / ↑a) ^ (i - i_1) * (u / ↑a) ^ (j - (i_1 + 1)))
    simp only [mom, mul_div_assoc, mul_assoc] at this ⊢
    --> this : ∑ x ∈ range (i + 2), ↑((i + 1).choose x) * (↑(j.descFactorial x) / ↑a ^ x * ((v / ↑a) ^ (i + 1 - x) * (u / ↑a) ^ (j - x))) = ∑ x ∈ range (i + 1), ↑(i.choose x) * (↑(j.descFactorial x) / ↑a ^ x * ((v / ↑a) ^ (i + 1 - x) * (u / ↑a) ^ (j - x))) + ∑ x ∈ range (i + 1), ↑(i.choose x) * (↑(j.descFactorial (x + 1)) / ↑a ^ (x + 1) * ((v / ↑a) ^ (i - x) * (u / ↑a) ^ (j - (x + 1))))
    --> ⊢ v / ↑a * (J 0 0 * ∑ x ∈ range (i + 1), ↑(i.choose x) * (↑(j.descFactorial x) / ↑a ^ x * ((v / ↑a) ^ (i - x) * (u / ↑a) ^ (j - x)))) + ↑j / ↑a * (J 0 0 * ∑ x ∈ range (i + 1), ↑(i.choose x) * (↑((j - 1).descFactorial x) / ↑a ^ x * ((v / ↑a) ^ (i - x) * (u / ↑a) ^ (j - 1 - x)))) = J 0 0 * ∑ x ∈ range (i + 1 + 1), ↑((i + 1).choose x) * (↑(j.descFactorial x) / ↑a ^ x * ((v / ↑a) ^ (i + 1 - x) * (u / ↑a) ^ (j - x)))
    rw [this, mul_add]; simp only [mul_sum]; congr 1 <;> refine sum_congr rfl fun k hk => ?_
    --> k : ℕ;  hk : k ∈ range (i + 1)
    --> ⊢ v / ↑a * (J 0 0 * (↑(i.choose k) * (↑(j.descFactorial k) / ↑a ^ k * ((v / ↑a) ^ (i - k) * (u / ↑a) ^ (j - k))))) = J 0 0 * (↑(i.choose k) * (↑(j.descFactorial k) / ↑a ^ k * ((v / ↑a) ^ (i + 1 - k) * (u / ↑a) ^ (j - k))))
    · rw [show i + 1 - k = i - k + 1 by simp at hk; omega]; /-> ⊢ … = J 0 0 * (↑(i.choose k) * (↑(j.descFactorial k) / ↑a ^ k * ((v / ↑a) ^ (i - k + 1) * (u / ↑a) ^ (j - k)))) -/ ring
    --> k : ℕ;  hk : k ∈ range (i + 1)
    --> ⊢ ↑j / ↑a * (J 0 0 * (↑(i.choose k) * (↑((j - 1).descFactorial k) / ↑a ^ k * ((v / ↑a) ^ (i - k) * (u / ↑a) ^ (j - 1 - k))))) = J 0 0 * (↑(i.choose k) * (↑(j.descFactorial (k + 1)) / ↑a ^ (k + 1) * ((v / ↑a) ^ (i - k) * (u / ↑a) ^ (j - (k + 1)))))
    · cases j with
      --> this : ∑ x ∈ range (i + 2), ↑((i + 1).choose x) * (↑(Nat.descFactorial 0 x) / ↑a ^ x * ((v / ↑a) ^ (i + 1 - x) * (u / ↑a) ^ (0 - x))) = ∑ x ∈ range (i + 1), ↑(i.choose x) * (↑(Nat.descFactorial 0 x) / ↑a ^ x * ((v / ↑a) ^ (i + 1 - x) * (u / ↑a) ^ (0 - x))) + ∑ x ∈ range (i + 1), ↑(i.choose x) * (↑(Nat.descFactorial 0 (x + 1)) / ↑a ^ (x + 1) * ((v / ↑a) ^ (i - x) * (u / ↑a) ^ (0 - (x + 1))))
      --> ⊢ ↑0 / ↑a * (J 0 0 * (↑(i.choose k) * (↑((0 - 1).descFactorial k) / ↑a ^ k * ((v / ↑a) ^ (i - k) * (u / ↑a) ^ (0 - 1 - k))))) = J 0 0 * (↑(i.choose k) * (↑(Nat.descFactorial 0 (k + 1)) / ↑a ^ (k + 1) * ((v / ↑a) ^ (i - k) * (u / ↑a) ^ (0 - (k + 1)))))
      | zero => simp
      --> this : ∑ x ∈ range (i + 2), ↑((i + 1).choose x) * (↑((j + 1).descFactorial x) / ↑a ^ x * ((v / ↑a) ^ (i + 1 - x) * (u / ↑a) ^ (j + 1 - x))) = ∑ x ∈ range (i + 1), ↑(i.choose x) * (↑((j + 1).descFactorial x) / ↑a ^ x * ((v / ↑a) ^ (i + 1 - x) * (u / ↑a) ^ (j + 1 - x))) + ∑ x ∈ range (i + 1), ↑(i.choose x) * (↑((j + 1).descFactorial (x + 1)) / ↑a ^ (x + 1) * ((v / ↑a) ^ (i - x) * (u / ↑a) ^ (j + 1 - (x + 1))))
      --> ⊢ ↑(j + 1) / ↑a * (J 0 0 * (↑(i.choose k) * (↑((j + 1 - 1).descFactorial k) / ↑a ^ k * ((v / ↑a) ^ (i - k) * (u / ↑a) ^ (j + 1 - 1 - k))))) = J 0 0 * (↑(i.choose k) * (↑((j + 1).descFactorial (k + 1)) / ↑a ^ (k + 1) * ((v / ↑a) ^ (i - k) * (u / ↑a) ^ (j + 1 - (k + 1)))))
      | succ j => rw [Nat.succ_descFactorial_succ, Nat.add_sub_cancel, Nat.add_sub_add_right]; push_cast; /-> ⊢ (↑j + 1) / ↑a * (J 0 0 * (↑(i.choose k) * (↑(j.descFactorial k) / ↑a ^ k * ((v / ↑a) ^ (i - k) * (u / ↑a) ^ (j - k))))) = J 0 0 * (↑(i.choose k) * ((↑j + 1) * ↑(j.descFactorial k) / ↑a ^ (k + 1) * ((v / ↑a) ^ (i - k) * (u / ↑a) ^ (j - k)))) -/ ring

lemma master1 {a b : ℝ} (ha : 0 < a) (hb : 0 < b) (c d : ℂ) (y : Space) (m : ℤ) :
    ∫ x, wm m x * Complex.exp (qg a b (c * wb y) (c * wz y) d x) =
      (π / a * √(π / b) : ℝ) * Complex.exp (c ^ 2 * ((y 0 : ℂ) ^ 2 + (y 1 : ℂ) ^ 2) / a + d ^ 2 / (4 * b)) * ((c / a) ^ m.natAbs * wm m y) := by
  simp only [wm]; rw [master ha hb]; congr 1
  --> ⊢ ↑(π / a * √(π / b)) * Complex.exp (c * wb y * (c * wz y) / ↑a + d ^ 2 / (4 * ↑b)) = …
  · congr 4; simp only [wz, wb]; ring_nf; /-> ⊢ c ^ 2 * ↑(y.ofLp 0) ^ 2 - c ^ 2 * I ^ 2 * ↑(y.ofLp 1) ^ 2 = c ^ 2 * ↑(y.ofLp 0) ^ 2 + c ^ 2 * ↑(y.ofLp 1) ^ 2 -/ simp
  --> ⊢ mom (↑a) (c * wb y / ↑a) (c * wz y / ↑a) m.toNat (-m).toNat = (c / ↑a) ^ m.natAbs * (wz y ^ m.toNat * wb y ^ (-m).toNat)
  · obtain ⟨n, rfl | rfl⟩ := m.eq_nat_or_neg
    --> n : ℕ
    --> ⊢ mom (↑a) (c * wb y / ↑a) (c * wz y / ↑a) (↑n).toNat (-↑n).toNat = (c / ↑a) ^ (↑n).natAbs * (wz y ^ (↑n).toNat * wb y ^ (-↑n).toNat)
    · simp [mom, sum_range_succ']; /-> ⊢ (c * wz y / ↑a) ^ n = (c / ↑a) ^ n * wz y ^ n -/ ring
    --> n : ℕ
    --> ⊢ mom (↑a) (c * wb y / ↑a) (c * wz y / ↑a) (-↑n).toNat (- -↑n).toNat = (c / ↑a) ^ (-↑n).natAbs * (wz y ^ (-↑n).toNat * wb y ^ (- -↑n).toNat)
    · simp [mom]; /-> ⊢ (c * wb y / ↑a) ^ n = (c / ↑a) ^ n * wb y ^ n -/ ring

lemma mom0 (a : ℂ) (i j : ℕ) : mom a 0 0 i j = if i = j then i.factorial / a ^ i else 0 := by
  rw [mom, sum_range_succ, sum_eq_zero fun k hk => by simp at hk; /-> k : ℕ;  hk : k < i  ⊢ ↑(i.choose k) * ↑(j.descFactorial k) / a ^ k * 0 ^ (i - k) * 0 ^ (j - k) = 0 -/ simp [show i - k ≠ 0 by omega]]
  --> ⊢ 0 + ↑(i.choose i) * ↑(j.descFactorial i) / a ^ i * 0 ^ (i - i) * 0 ^ (j - i) = …
  rcases lt_trichotomy i j with h | h | h
  --> h : i < j
  · simp [h.ne, show j - i ≠ 0 by omega]
  --> h : i = j
  · simp [h, Nat.descFactorial_self]
  --> h : j < i
  · simp [h.ne', h]

def n1 (B t : ℝ) : ℝ := Real.exp (-(t ^ 2 / B)) / √(π * B)

structure Pm where
  A : ℝ
  B : ℝ
  Z : ℝ

def Pm.ok (P : Pm) : Prop := 0 < P.A ∧ 0 < P.B

def ng (k : ℕ) (P : Pm) (x : Space) : ℝ := Real.exp (-((x 0 ^ 2 + x 1 ^ 2) / P.A)) / (π * P.A ^ (k + 1)) * n1 P.B (x 2 - P.Z)

def prim (m : ℤ) (P : Pm) : S1 := toS fun x => wm m x * ng m.natAbs P x

lemma ng_eq (k : ℕ) (P : Pm) (x : Space) : (ng k P x : ℂ) = (1 / (π * P.A ^ (k + 1) * √(π * P.B)) : ℝ) * Complex.exp (-(P.Z : ℂ) ^ 2 / P.B) * Complex.exp (qg P.A⁻¹ P.B⁻¹ 0 0 (2 * P.Z / P.B) x) := by
  rw [mul_assoc _ (Complex.exp _), ← Complex.exp_add, show -(P.Z : ℂ) ^ 2 / P.B + qg P.A⁻¹ P.B⁻¹ 0 0 (2 * P.Z / P.B) x = -(((x 0 : ℂ) ^ 2 + (x 1 : ℂ) ^ 2) / P.A) + -(((x 2 : ℂ) - P.Z) ^ 2 / P.B) by simp [qg]; ring, Complex.exp_add]
  --> ⊢ ↑(ng k P x) = … * (Complex.exp (-((↑(x.ofLp 0) ^ 2 + ↑(x.ofLp 1) ^ 2) / ↑P.A)) * Complex.exp (-((↑(x.ofLp 2) - ↑P.Z) ^ 2 / ↑P.B)))
  simp only [ng, n1]; push_cast; /-> ⊢ … / (↑π * ↑P.A ^ (k + 1)) * (… / ↑√(π * P.B)) = 1 / (↑π * ↑P.A ^ (k + 1) * ↑√(π * P.B)) * (Complex.exp (-((↑(x.ofLp 0) ^ 2 + ↑(x.ofLp 1) ^ 2) / ↑P.A)) * Complex.exp (-((↑(x.ofLp 2) - ↑P.Z) ^ 2 / ↑P.B))) -/ ring

lemma prim_apply (m : ℤ) {P : Pm} (h : P.ok) (x : Space) : prim m P x = wm m x * ng m.natAbs P x := by
  apply toS_apply; simp only [ng_eq, ← mul_assoc]
  --> ⊢ IsS fun x => wm m x * ↑(1 / (π * P.A ^ (m.natAbs + 1) * √(π * P.B))) * Complex.exp (-↑P.Z ^ 2 / ↑P.B) * Complex.exp (qg P.A⁻¹ P.B⁻¹ 0 0 (2 * ↑P.Z / ↑P.B) x)
  exact isS_qg (inv_pos.2 h.1) (inv_pos.2 h.2) _ _ _ (by fun_prop)

def pg (m : ℤ) (P : Pm) (p : Space) : ℂ := (-I * π) ^ m.natAbs * wm m p * Complex.exp (qg (π ^ 2 * P.A) (π ^ 2 * P.B) 0 0 (-2 * π * I * P.Z) p)

lemma F1_prim (m : ℤ) {P : Pm} (h : P.ok) (p : Space) : F1 (prim m P) p = pg m P p := by
  have hA : (P.A : ℂ) ≠ 0 := by exact_mod_cast h.1.ne'
  have hB : (P.B : ℂ) ≠ 0 := by exact_mod_cast h.2.ne'
  have hs : ((√(π * P.B) : ℝ) : ℂ) ≠ 0 := by have := h.2; norm_cast; /-> this : 0 < P.B  ⊢ ¬√(π * P.B) = 0 -/ positivity
  have hp : (π : ℂ) ≠ 0 := by simp
  have := master1 (inv_pos.2 h.1) (inv_pos.2 h.2) (-I * π) (2 * P.Z / P.B - 2 * π * I * p 2) p m
  --> this : ∫ (x : Space), wm m x * Complex.exp (qg P.A⁻¹ P.B⁻¹ (-I * ↑π * wb p) (-I * ↑π * wz p) (2 * ↑P.Z / ↑P.B - 2 * ↑π * I * ↑(p.ofLp 2)) x) = ↑(π / P.A⁻¹ * √(π / P.B⁻¹)) * Complex.exp ((-I * ↑π) ^ 2 * (↑(p.ofLp 0) ^ 2 + ↑(p.ofLp 1) ^ 2) / ↑P.A⁻¹ + (2 * ↑P.Z / ↑P.B - 2 * ↑π * I * ↑(p.ofLp 2)) ^ 2 / (4 * ↑P.B⁻¹)) * ((-I * ↑π / ↑P.A⁻¹) ^ m.natAbs * wm m p)
  replace := congrArg ((1 / (π * P.A ^ (m.natAbs + 1) * √(π * P.B)) : ℝ) * Complex.exp (-(P.Z : ℂ) ^ 2 / P.B) * ·) this
  --> this : ↑(1 / (π * P.A ^ (m.natAbs + 1) * √(π * P.B))) * Complex.exp (-↑P.Z ^ 2 / ↑P.B) * … = ↑(1 / (π * P.A ^ (m.natAbs + 1) * √(π * P.B))) * Complex.exp (-↑P.Z ^ 2 / ↑P.B) * (… * …)
  simp only [← integral_const_mul] at this
  --> this : ∫ (a : Space), … * (wm m a * Complex.exp (qg P.A⁻¹ P.B⁻¹ (-I * ↑π * wb p) (-I * ↑π * wz p) … a)) = …
  rw [F1_apply]; refine Eq.trans (integral_congr_ae (ae_of_all _ fun x => ?_)) (this.trans ?_)
  --> x : Space
  --> ⊢ (fun x => Complex.exp (-2 * ↑π * I * ↑(inner ℝ x p)) * (prim m P) x) x = ↑(1 / (π * P.A ^ (m.natAbs + 1) * √(π * P.B))) * Complex.exp (-↑P.Z ^ 2 / ↑P.B) * (wm m x * Complex.exp (qg P.A⁻¹ P.B⁻¹ (-I * ↑π * wb p) (-I * ↑π * wz p) (2 * ↑P.Z / ↑P.B - 2 * ↑π * I * ↑(p.ofLp 2)) x))
  · simp only [prim_apply m h, ng_eq]
    --> ⊢ … * (wm m x * (… * Complex.exp (qg P.A⁻¹ P.B⁻¹ 0 0 (2 * ↑P.Z / ↑P.B) x))) = ↑(1 / (π * P.A ^ (m.natAbs + 1) * √(π * P.B))) * Complex.exp (-↑P.Z ^ 2 / ↑P.B) * …
    rw [show qg P.A⁻¹ P.B⁻¹ (-I * π * wb p) (-I * π * wz p) (2 * P.Z / P.B - 2 * π * I * p 2) x = -2 * π * I * (inner ℝ x p : ℝ) + qg P.A⁻¹ P.B⁻¹ 0 0 (2 * P.Z / P.B) x by
      simp only [qg, inn, wz, wb]; push_cast; ring_nf; simp; ring, Complex.exp_add]; /-> ⊢ … = … * (wm m x * (Complex.exp (-2 * ↑π * I * ↑(inner ℝ x p)) * Complex.exp (qg P.A⁻¹ P.B⁻¹ 0 0 (2 * ↑P.Z / ↑P.B) x))) -/ ring
  --> ⊢ ↑(1 / (π * P.A ^ (m.natAbs + 1) * √(π * P.B))) * Complex.exp (-↑P.Z ^ 2 / ↑P.B) * (↑(π / P.A⁻¹ * √(π / P.B⁻¹)) * Complex.exp ((-I * ↑π) ^ 2 * (↑(p.ofLp 0) ^ 2 + ↑(p.ofLp 1) ^ 2) / ↑P.A⁻¹ + (2 * ↑P.Z / ↑P.B - 2 * ↑π * I * ↑(p.ofLp 2)) ^ 2 / (4 * ↑P.B⁻¹)) * ((-I * ↑π / ↑P.A⁻¹) ^ m.natAbs * wm m p)) = pg m P p
  · rw [show (-I * π) ^ 2 * ((p 0 : ℂ) ^ 2 + (p 1 : ℂ) ^ 2) / (P.A⁻¹ : ℝ) + (2 * P.Z / P.B - 2 * π * I * p 2) ^ 2 / (4 * (P.B⁻¹ : ℝ)) = qg (π ^ 2 * P.A) (π ^ 2 * P.B) 0 0 (-2 * π * I * P.Z) p - (-(P.Z : ℂ) ^ 2 / P.B) by
      simp only [qg]; push_cast; field_simp; ring_nf; simp only [Complex.I_sq]; ring, Complex.exp_sub, pg, div_inv_eq_mul, div_inv_eq_mul]
    --> ⊢ … * (↑(π * P.A * √(π * P.B)) * (Complex.exp (qg (π ^ 2 * P.A) (π ^ 2 * P.B) 0 0 (-2 * ↑π * I * ↑P.Z) p) / Complex.exp (-↑P.Z ^ 2 / ↑P.B)) * …) = (-I * ↑π) ^ m.natAbs * wm m p * Complex.exp (qg (π ^ 2 * P.A) (π ^ 2 * P.B) 0 0 (-2 * ↑π * I * ↑P.Z) p)
    generalize Complex.exp (qg _ _ _ _ _ _) = e
    --> e : ℂ
    --> ⊢ … * (↑(π * P.A * √(π * P.B)) * (e / Complex.exp (-↑P.Z ^ 2 / ↑P.B)) * …) = (-I * ↑π) ^ m.natAbs * wm m p * e
    push_cast; rw [div_inv_eq_mul, mul_pow _ (P.A : ℂ)]; field_simp; /-> ⊢ ↑P.A * e * ↑P.A ^ m.natAbs * wm m p = ↑P.A ^ (m.natAbs + 1) * e * wm m p -/ ring

def heat (u : ℝ) (p : Space) : ℝ := Real.exp (-(u * Tp p / 2))

lemma heat_pos (u : ℝ) (p : Space) : 0 < heat u p := Real.exp_pos _

lemma heat_le {u : ℝ} (hu : 0 ≤ u) (p : Space) : heat u p ≤ 1 := by
  have := Tp_nn p; /-> this : 0 ≤ Tp p -/ exact Real.exp_le_one_iff.2 (neg_nonpos.2 (by positivity))

@[simp] lemma heat_zero (p : Space) : heat 0 p = 1 := by simp [heat]

@[fun_prop] lemma heat_cont (u : ℝ) : Continuous (heat u) := by unfold heat Tp; /-> ⊢ Continuous fun p => rexp (-(u * (2 * π ^ 2 * ‖p‖ ^ 2) / 2)) -/ fun_prop

@[fun_prop] lemma Tp_cont : Continuous Tp := by unfold Tp; /-> ⊢ Continuous fun p => 2 * π ^ 2 * ‖p‖ ^ 2 -/ fun_prop

def Pm.sh (P : Pm) (u : ℝ) : Pm := ⟨P.A + u, P.B + u, P.Z⟩

lemma heat_pg (u : ℝ) (m : ℤ) (P : Pm) (p : Space) : (heat u p : ℂ) * pg m P p = pg m (P.sh u) p := by
  simp only [pg, heat, Tp, nsq, Pm.sh]; push_cast; rw [mul_left_comm, ← Complex.exp_add]; congr 2; simp only [qg]; push_cast; /-> ⊢ -(↑u * (2 * ↑π ^ 2 * (↑(p.ofLp 0) ^ 2 + ↑(p.ofLp 1) ^ 2 + ↑(p.ofLp 2) ^ 2)) / 2) + (-(↑π ^ 2 * ↑P.A) * (↑(p.ofLp 0) ^ 2 + ↑(p.ofLp 1) ^ 2) - ↑π ^ 2 * ↑P.B * ↑(p.ofLp 2) ^ 2 + 0 * wz p + 0 * wb p + -2 * ↑π * I * ↑P.Z * ↑(p.ofLp 2)) = -(↑π ^ 2 * (↑P.A + ↑u)) * (↑(p.ofLp 0) ^ 2 + ↑(p.ofLp 1) ^ 2) - ↑π ^ 2 * (↑P.B + ↑u) * ↑(p.ofLp 2) ^ 2 + 0 * wz p + 0 * wb p + -2 * ↑π * I * ↑P.Z * ↑(p.ofLp 2) -/ ring

lemma conj_pg (m : ℤ) (P : Pm) (p : Space) : conj (pg m P p) = (I * π) ^ m.natAbs * wm (-m) p * Complex.exp (qg (π ^ 2 * P.A) (π ^ 2 * P.B) 0 0 (2 * π * I * P.Z) p) := by
  simp [pg, ← Complex.exp_conj, qg, map_ofNat]

lemma pref {a b : ℝ} (ha : 0 < a) (hb : 0 < b) : π / (π ^ 2 * a) * √(π / (π ^ 2 * b)) = 1 / (π * a) / √(π * b) := by
  rw [show π / (π ^ 2 * b) = (π * b)⁻¹ by field_simp, Real.sqrt_inv]; /-> ⊢ π / (π ^ 2 * a) * (√(π * b))⁻¹ = 1 / (π * a) / √(π * b) -/ field_simp

def gr0 (k : ℕ) (a b d : ℝ) : ℝ := k.factorial / (π * a ^ (k + 1)) * n1 b d

lemma pg_pg (m m' : ℤ) (P Q : Pm) (ha : 0 < P.A + Q.A) (hb : 0 < P.B + Q.B) :
    Integrable (fun p => conj (pg m P p) * pg m' Q p) ∧
    ∫ p, conj (pg m P p) * pg m' Q p = ((if m = m' then 1 else 0) * gr0 m.natAbs (P.A + Q.A) (P.B + Q.B) (P.Z - Q.Z) : ℝ) := by
  have e : ∀ p, conj (pg m P p) * pg m' Q p = (I * π) ^ m.natAbs * (-I * π) ^ m'.natAbs * (wz p ^ ((-m).toNat + m'.toNat) * wb p ^ (m.toNat + (-m').toNat) *
      Complex.exp (qg (π ^ 2 * (P.A + Q.A)) (π ^ 2 * (P.B + Q.B)) 0 0 (2 * π * I * (P.Z - Q.Z : ℝ)) p)) := fun p => by
    --> p : Space
    --> ⊢ … = (I * ↑π) ^ m.natAbs * (-I * ↑π) ^ m'.natAbs * (wz p ^ ((-m).toNat + m'.toNat) * wb p ^ (m.toNat + (-m').toNat) * Complex.exp (qg (π ^ 2 * (P.A + Q.A)) (π ^ 2 * (P.B + Q.B)) 0 0 (2 * ↑π * I * ↑(P.Z - Q.Z)) p))
    rw [show qg (π ^ 2 * (P.A + Q.A)) (π ^ 2 * (P.B + Q.B)) 0 0 (2 * π * I * (P.Z - Q.Z : ℝ)) p = qg (π ^ 2 * P.A) (π ^ 2 * P.B) 0 0 (2 * π * I * P.Z) p + qg (π ^ 2 * Q.A) (π ^ 2 * Q.B) 0 0 (-2 * π * I * Q.Z) p by simp only [qg]; push_cast; ring,
      Complex.exp_add, conj_pg, pg, wm, wm, neg_neg]; ring
  simp only [e]; clear e
  generalize P.A + Q.A = a at *; generalize P.B + Q.B = b at *; generalize P.Z - Q.Z = d
  --> a : ℝ;  ha : 0 < a;  b : ℝ;  hb : 0 < b;  d : ℝ  ⊢ (long)
  refine ⟨(isS_qg (by positivity) (by positivity) _ _ _ (by fun_prop)).int.const_mul _, ?_⟩
  --> ⊢ ∫ (p : Space), (I * ↑π) ^ m.natAbs * (-I * ↑π) ^ m'.natAbs * (wz p ^ ((-m).toNat + m'.toNat) * wb p ^ (m.toNat + (-m').toNat) * Complex.exp (qg (π ^ 2 * a) (π ^ 2 * b) 0 0 (2 * ↑π * I * ↑d) p)) = ↑((if m = m' then 1 else 0) * gr0 m.natAbs a b d)
  rw [integral_const_mul, master (by positivity) (by positivity), zero_div, mom0, pref ha hb]
  --> ⊢ … * (↑(1 / (π * a) / √(π * b)) * Complex.exp (0 * 0 / ↑(π ^ 2 * a) + (2 * ↑π * I * ↑d) ^ 2 / (4 * ↑(π ^ 2 * b))) * if (-m).toNat + m'.toNat = m.toNat + (-m').toNat then ↑((-m).toNat + m'.toNat).factorial / ↑(π ^ 2 * a) ^ ((-m).toNat + m'.toNat) else 0) = …
  by_cases h : m = m'
  --> h : m = m'
  · subst h
    --> ⊢ (I * ↑π) ^ m.natAbs * (-I * ↑π) ^ m.natAbs * (… * if (-m).toNat + m.toNat = m.toNat + (-m).toNat then ↑((-m).toNat + m.toNat).factorial / ↑(π ^ 2 * a) ^ ((-m).toNat + m.toNat) else 0) = ↑((if m = m then 1 else 0) * gr0 m.natAbs a b d)
    have hA : (a : ℂ) ≠ 0 := by exact_mod_cast ha.ne'
    have hp : (π : ℂ) ≠ 0 := by simp
    rw [if_pos (by omega), if_pos rfl, show (-m).toNat + m.toNat = m.natAbs by omega, ← mul_pow, show I * π * (-I * π) = (π:ℂ) ^ 2 by ring_nf; /-> ⊢ -(I ^ 2 * ↑π ^ 2) = ↑π ^ 2 -/ simp,
      show 0 * 0 / (π ^ 2 * a : ℝ) + (2 * π * I * d) ^ 2 / (4 * (π ^ 2 * b : ℝ)) = -((d:ℂ) ^ 2 / b) by push_cast; field_simp; simp; /-> ⊢ -(↑π ^ 2 * ↑a * 2 ^ 2 * ↑d ^ 2) / ↑b = -(↑π ^ 2 * ↑a * ↑d ^ 2 * 4 / ↑b) -/ ring]
    --> ⊢ (↑π ^ 2) ^ m.natAbs * (↑(1 / (π * a) / √(π * b)) * Complex.exp (-(↑d ^ 2 / ↑b)) * (↑m.natAbs.factorial / ↑(π ^ 2 * a) ^ m.natAbs)) = ↑(1 * gr0 m.natAbs a b d)
    simp only [gr0, n1]; push_cast; rw [mul_pow]; field_simp; /-> ⊢ ↑m.natAbs.factorial * ↑a ^ (m.natAbs + 1) / ↑√(π * b) = ↑a * ↑m.natAbs.factorial * ↑a ^ m.natAbs / ↑√(π * b) -/ ring
  --> h : ¬m = m'
  · rw [if_neg (by omega)]; /-> ⊢ (I * ↑π) ^ m.natAbs * (-I * ↑π) ^ m'.natAbs * (↑(1 / (π * a) / √(π * b)) * Complex.exp (0 * 0 / ↑(π ^ 2 * a) + (2 * ↑π * I * ↑d) ^ 2 / (4 * ↑(π ^ 2 * b))) * 0) = ↑((if m = m' then 1 else 0) * gr0 m.natAbs a b d) -/ simp [h]

lemma lap_step {X : Type*} [MeasureSpace X] {T : X → ℝ} (hT : Measurable T) (h0 : ∀ x, 0 ≤ T x) {Φ : X → ℂ} {U : Set ℝ} (hU : IsOpen U) {H H' : ℝ → ℝ}
    (h : ∀ u ∈ U, Integrable (fun x => (Real.exp (-(u * T x / 2)) : ℂ) * Φ x) ∧ ∫ x, (Real.exp (-(u * T x / 2)) : ℂ) * Φ x = H u)
    (hd : ∀ u ∈ U, HasDerivAt H (-H' u / 2) u) :
    ∀ u ∈ U, Integrable (fun x => (Real.exp (-(u * T x / 2)) : ℂ) * (T x * Φ x)) ∧ ∫ x, (Real.exp (-(u * T x / 2)) : ℂ) * (T x * Φ x) = H' u := by
  intro u hu
  --> u : ℝ;  hu : u ∈ U
  obtain ⟨δ, hδ, hb⟩ := Metric.isOpen_iff.1 hU u hu
  --> δ : ℝ;  hδ : δ > 0;  hb : Metric.ball u δ ⊆ U
  have h1 := (h (u - δ / 2) (hb (by simp [abs_of_pos hδ, hδ]))).1
  --> h1 : Integrable (fun x => ↑(rexp (-((u - δ / 2) * T x / 2))) * Φ x) volume
  have := hasDerivAt_integral_of_dominated_loc_of_deriv_le (μ := volume) (x₀ := u) (F := fun u x => (Real.exp (-(u * T x / 2)) : ℂ) * Φ x)
    (F' := fun u x => (-(T x / 2) : ℝ) * ((Real.exp (-(u * T x / 2)) : ℂ) * Φ x)) (Metric.ball_mem_nhds u (show 0 < δ / 4 by positivity))
    ((hU.eventually_mem hu).mono fun v hv => (h v hv).1.1) (h u hu).1
    ((Measurable.aestronglyMeasurable (by fun_prop)).mul (h u hu).1.1) (ae_of_all _ fun x v hv => ?_) (h1.norm.const_mul (4 / δ)) (ae_of_all _ fun x v hv => ?_)
  --> this : Integrable (fun x => ↑(-(T x / 2)) * (↑(rexp (-(u * T x / 2))) * Φ x)) volume ∧ HasDerivAt (fun n => ∫ (a : X), ↑(rexp (-(n * T a / 2))) * Φ a) (∫ (a : X), ↑(-(T a / 2)) * (↑(rexp (-(u * T a / 2))) * Φ a)) u
  · have e : ∀ x, (Real.exp (-(u * T x / 2)) : ℂ) * (T x * Φ x) = -2 * ((-(T x / 2) : ℝ) * ((Real.exp (-(u * T x / 2)) : ℂ) * Φ x)) := fun x => by push_cast; /-> x : X  ⊢ Complex.exp (-(↑u * ↑(T x) / 2)) * (↑(T x) * Φ x) = -2 * (-(↑(T x) / 2) * (Complex.exp (-(↑u * ↑(T x) / 2)) * Φ x)) -/ ring
    simp only [e]; refine ⟨this.1.const_mul _, ?_⟩
    --> ⊢ ∫ (x : X), -2 * (↑(-(T x / 2)) * (↑(rexp (-(u * T x / 2))) * Φ x)) = ↑(H' u)
    rw [integral_const_mul, this.2.unique ((hd u hu).ofReal_comp.congr_of_eventuallyEq ((hU.eventually_mem hu).mono fun v hv => (h v hv).2))]
    --> ⊢ -2 * ↑(-H' u / 2) = ↑(H' u)
    push_cast; /-> ⊢ -2 * (-↑(H' u) / 2) = ↑(H' u) -/ ring
  --> x : X;  v : ℝ;  hv : v ∈ Metric.ball u (δ / 4)
  --> ⊢ ‖↑(-(T x / 2)) * (↑(rexp (-(v * T x / 2))) * Φ x)‖ ≤ 4 / δ * ‖↑(rexp (-((u - δ / 2) * T x / 2))) * Φ x‖
  · simp only [norm_mul, Complex.norm_real, Real.norm_eq_abs, Real.abs_exp, abs_neg, abs_of_nonneg (div_nonneg (h0 x) zero_le_two), ← mul_assoc]
    --> ⊢ T x / 2 * rexp (-(v * T x / 2)) * ‖Φ x‖ ≤ 4 / δ * rexp (-((u - δ / 2) * T x / 2)) * ‖Φ x‖
    gcongr ?_ * _
    --> ⊢ T x / 2 * rexp (-(v * T x / 2)) ≤ 4 / δ * rexp (-((u - δ / 2) * T x / 2))
    have a : T x / 2 ≤ 4 / δ * Real.exp (δ / 4 * (T x / 2)) := by
      rw [div_mul_eq_mul_div, le_div_iff₀ hδ]; /-> ⊢ T x / 2 * δ ≤ 4 * rexp (δ / 4 * (T x / 2)) -/ linarith [Real.add_one_le_exp (δ / 4 * (T x / 2))]
    refine (mul_le_mul_of_nonneg_right a (Real.exp_nonneg _)).trans ?_
    --> ⊢ 4 / δ * rexp (δ / 4 * (T x / 2)) * rexp (-(v * T x / 2)) ≤ 4 / δ * rexp (-((u - δ / 2) * T x / 2))
    rw [mul_assoc, ← Real.exp_add]; gcongr
    --> ⊢ δ / 4 * (T x / 2) + -(v * T x / 2) ≤ -((u - δ / 2) * T x / 2)
    have := (abs_lt.1 (mem_ball_iff_norm.1 hv)).1; /-> this : -(δ / 4) < v - u -/ nlinarith [h0 x]
  --> x : X;  v : ℝ;  hv : v ∈ Metric.ball u (δ / 4)
  --> ⊢ HasDerivAt (fun x_1 => ↑(rexp (-(x_1 * T x / 2))) * Φ x) (↑(-(T x / 2)) * (↑(rexp (-(v * T x / 2))) * Φ x)) v
  · refine (((((hasDerivAt_id' v).mul_const (T x)).div_const 2).fun_neg.exp.ofReal_comp).mul_const (Φ x)).congr_deriv ?_
    --> ⊢ ↑(rexp (-(v * T x / 2)) * -(1 * T x / 2)) * Φ x = ↑(-(T x / 2)) * (↑(rexp (-(v * T x / 2))) * Φ x)
    push_cast; /-> ⊢ Complex.exp (-(↑v * ↑(T x) / 2)) * -(1 * ↑(T x) / 2) * Φ x = -(↑(T x) / 2) * (Complex.exp (-(↑v * ↑(T x) / 2)) * Φ x) -/ ring

def gl1 (k : ℕ) (a b d : ℝ) : ℝ := (k + 1) / a + (1 / 2 - d ^ 2 / b) / b

def grj (j k : ℕ) (a b d : ℝ) : ℝ := gr0 k a b d *
  if j = 0 then 1 else if j = 1 then 2 * gl1 k a b d else 4 * (gl1 k a b d ^ 2 + (k + 1) / a ^ 2 + (1 / 2 - 2 * (d ^ 2 / b)) / b ^ 2)

def gr (j k : ℕ) (u : ℝ) (P Q : Pm) : ℝ := grj j k (P.A + Q.A + u) (P.B + Q.B + u) (P.Z - Q.Z)

lemma grj_deriv (k : ℕ) {a b u : ℝ} (d : ℝ) (ha : 0 < a + u) (hb : 0 < b + u) (j : ℕ) (hj : j < 2) :
    HasDerivAt (fun u => grj j k (a + u) (b + u) d) (-grj (j + 1) k (a + u) (b + u) d / 2) u := by
  have A := (hasDerivAt_id' u).const_add a
  --> A : HasDerivAt (fun x => a + x) 1 u
  have B := (hasDerivAt_id' u).const_add b
  --> B : HasDerivAt (fun x => b + x) 1 u
  have c := fun c : ℝ => hasDerivAt_const u c
  --> c : ∀ (c : ℝ), HasDerivAt (fun x => c) 0 u
  have h0 : HasDerivAt (fun u => gr0 k (a + u) (b + u) d) (-(gr0 k (a + u) (b + u) d * gl1 k (a + u) (b + u) d)) u := by
    refine (((c k.factorial).fun_div ((A.fun_pow (k + 1)).const_mul π) (by positivity)).fun_mul
      (((c (d ^ 2)).fun_div B hb.ne').fun_neg.exp.fun_div ((B.const_mul π).sqrt (by positivity)) (by positivity))).congr_deriv ?_
    --> ⊢ (0 * (π * (a + u) ^ (k + 1)) - ↑k.factorial * (π * (↑(k + 1) * (a + u) ^ (k + 1 - 1) * 1))) / (π * (a + u) ^ (k + 1)) ^ 2 * (rexp (-(d ^ 2 / (b + u))) / √(π * (b + u))) + ↑k.factorial / (π * (a + u) ^ (k + 1)) * ((rexp (-(d ^ 2 / (b + u))) * -((0 * (b + u) - d ^ 2 * 1) / (b + u) ^ 2) * √(π * (b + u)) - rexp (-(d ^ 2 / (b + u))) * (π * 1 / (2 * √(π * (b + u))))) / √(π * (b + u)) ^ 2) = -…
    simp only [gr0, n1, gl1, Nat.add_sub_cancel]; generalize Real.exp _ = e
    --> e : ℝ
    --> ⊢ (0 * (π * (a + u) ^ (k + 1)) - ↑k.factorial * (π * (↑(k + 1) * (a + u) ^ k * 1))) / (π * (a + u) ^ (k + 1)) ^ 2 * (e / √(π * (b + u))) + … * ((e * … * √(π * (b + u)) - e * (π * 1 / (2 * √(π * (b + u))))) / √(π * (b + u)) ^ 2) = -(↑k.factorial / (π * (a + u) ^ (k + 1)) * (e / √(π * (b + u))) * ((↑k + 1) / (a + u) + (1 / 2 - d ^ 2 / (b + u)) / (b + u)))
    generalize a + u = a at *; generalize b + u = b at *
    --> A : HasDerivAt (fun x => a✝ + x) 1 u;  B : HasDerivAt (fun x => b✝ + x) 1 u;  ha : 0 < a;  hb : 0 < b
    --> ⊢ (0 * (π * a ^ (k + 1)) - ↑k.factorial * (π * (↑(k + 1) * a ^ k * 1))) / (π * a ^ (k + 1)) ^ 2 * (e / √(π * b)) + ↑k.factorial / (π * a ^ (k + 1)) * ((e * -((0 * b - d ^ 2 * 1) / b ^ 2) * √(π * b) - e * (π * 1 / (2 * √(π * b)))) / √(π * b) ^ 2) = -(↑k.factorial / (π * a ^ (k + 1)) * (e / √(π * b)) * ((↑k + 1) / a + (1 / 2 - d ^ 2 / b) / b))
    have hs : 0 < √(π * b) := by positivity
    have : b = √(π * b) ^ 2 / π := by rw [Real.sq_sqrt (by positivity)]; /-> ⊢ b = π * b / π -/ field_simp
    generalize √(π * b) = s at *; subst this; push_cast; field_simp; /-> B : HasDerivAt (fun x => b + x) 1 u;  s : ℝ;  hs : 0 < s;  hb : 0 < s ^ 2 / π  ⊢ e * ((0 * a ^ (k + 1) - ↑k.factorial * (↑k + 1) * a ^ k) * s ^ 4 * 2 + π * a ^ (k + 1) * ↑k.factorial * (-((0 * s ^ 2 - π * d ^ 2) * 2) - s ^ 2)) * a = -(a ^ (k + 1) * ↑k.factorial * e * ((↑k + 1) * s ^ 4 * 2 + π * a * (s ^ 2 - π * d ^ 2 * 2))) -/ ring
  have h1 := ((c (k + 1)).fun_div A ha.ne').fun_add ((((c (d ^ 2)).fun_div B hb.ne').const_sub (1 / 2)).fun_div B hb.ne')
  --> h1 : HasDerivAt (fun i => (↑k + 1) / (a + i) + (1 / 2 - d ^ 2 / (b + i)) / (b + i)) ((0 * (a + u) - (↑k + 1) * 1) / (a + u) ^ 2 + (-((0 * (b + u) - d ^ 2 * 1) / (b + u) ^ 2) * (b + u) - (1 / 2 - d ^ 2 / (b + u)) * 1) / (b + u) ^ 2) u
  interval_cases j
  --> hj : 0 < 2
  --> ⊢ HasDerivAt (fun u => grj 0 k (a + u) (b + u) d) (-grj (0 + 1) k (a + u) (b + u) d / 2) u
  · simpa [grj] using h0.congr_deriv (by ring)
  --> hj : 1 < 2
  --> ⊢ HasDerivAt (fun u => grj 1 k (a + u) (b + u) d) (-grj (1 + 1) k (a + u) (b + u) d / 2) u
  · refine (h0.fun_mul (h1.const_mul 2)).congr_deriv ?_
    --> ⊢ -(gr0 k (a + u) (b + u) d * gl1 k (a + u) (b + u) d) * (2 * ((↑k + 1) / (a + u) + (1 / 2 - d ^ 2 / (b + u)) / (b + u))) + gr0 k (a + u) (b + u) d * (2 * ((0 * (a + u) - (↑k + 1) * 1) / (a + u) ^ 2 + (-((0 * (b + u) - d ^ 2 * 1) / (b + u) ^ 2) * (b + u) - (1 / 2 - d ^ 2 / (b + u)) * 1) / (b + u) ^ 2)) = -grj (1 + 1) k (a + u) (b + u) d / 2
    simp [grj, gl1]; field_simp; /-> ⊢ gr0 k (a + u) (b + u) d * 2 ^ 2 * (-((b + u) ^ 2 * (↑k + 1) * 2 + (a + u) * (b + u - 2 * d ^ 2)) ^ 2 + (b + u) * 2 * ((b + u) ^ 3 * 2 * (-1 + -↑k) + (a + u) ^ 2 * (2 * d ^ 2 - (b + u - 2 * d ^ 2)))) = -(gr0 k (a + u) (b + u) d * 4 * (((b + u) ^ 2 * (↑k + 1) * 2 + (a + u) * (b + u - 2 * d ^ 2)) ^ 2 + (b + u) ^ 4 * (↑k + 1) * 2 ^ 2 + (a + u) ^ 2 * (b + u) * 2 * (b + u - 2 ^ 2 * d ^ 2))) -/ ring

lemma cip_prim (j : ℕ) (hj : j ≤ 2) (m m' : ℤ) {P Q : Pm} (hP : P.ok) (hQ : Q.ok) {u : ℝ} (hu : 0 ≤ u) :
    cip (fun p => heat u p * Tp p ^ j) (F1 (prim m P)) (F1 (prim m' Q)) = (if m = m' then gr j m.natAbs u P Q else 0 : ℝ) := by
  have : ∀ u ∈ {u | 0 < P.A + Q.A + u ∧ 0 < P.B + Q.B + u}, Integrable (fun p => (Real.exp (-(u * Tp p / 2)) : ℂ) * ((Tp p : ℂ) ^ j * (conj (pg m P p) * pg m' Q p))) ∧
      ∫ p, (Real.exp (-(u * Tp p / 2)) : ℂ) * ((Tp p : ℂ) ^ j * (conj (pg m P p) * pg m' Q p)) = ((if m = m' then 1 else 0) * gr j m.natAbs u P Q : ℝ) := by
    induction j with
    | zero =>
      --> hj : 0 ≤ 2
      --> ⊢ ∀ u ∈ …, Integrable (fun p => ↑(rexp (-(u * Tp p / 2))) * (↑(Tp p) ^ 0 * …)) volume ∧ ∫ (p : Space), ↑(rexp (-(u * Tp p / 2))) * (↑(Tp p) ^ 0 * …) = ↑((if m = m' then 1 else 0) * gr 0 m.natAbs u P Q)
      intro u hu
      --> hu✝ : 0 ≤ u✝;  hu : u ∈ {u | 0 < P.A + Q.A + u ∧ 0 < P.B + Q.B + u}
      have := pg_pg m m' P (Q.sh u) (by simpa [Pm.sh, add_assoc] using hu.1) (by simpa [Pm.sh, add_assoc] using hu.2)
      --> this : Integrable (fun p => (starRingEnd ℂ) (pg m P p) * pg m' (Q.sh u) p) volume ∧ ∫ (p : Space), (starRingEnd ℂ) (pg m P p) * pg m' (Q.sh u) p = ↑((if m = m' then 1 else 0) * gr0 m.natAbs (P.A + (Q.sh u).A) (P.B + (Q.sh u).B) (P.Z - (Q.sh u).Z))
      simp only [← heat_pg, mul_left_comm (conj _), heat] at this
      --> this : Integrable (fun p => ↑(rexp (-(u * Tp p / 2))) * ((starRingEnd ℂ) (pg m P p) * pg m' Q p)) volume ∧ ∫ (p : Space), ↑(rexp (-(u * Tp p / 2))) * ((starRingEnd ℂ) (pg m P p) * pg m' Q p) = …
      simpa only [pow_zero, one_mul, gr, grj, if_true, mul_one, Pm.sh, add_assoc] using this
    | succ j ih =>
      --> ih : j ≤ 2 → ∀ u ∈ {u | 0 < P.A + Q.A + u ∧ 0 < P.B + Q.B + u}, Integrable (fun p => ↑(rexp (-(u * Tp p / 2))) * (↑(Tp p) ^ j * ((starRingEnd ℂ) (pg m P p) * pg m' Q p))) volume ∧ ∫ (p : Space), ↑(rexp (-(u * Tp p / 2))) * (↑(Tp p) ^ j * ((starRingEnd ℂ) (pg m P p) * pg m' Q p)) = ↑((if m = m' then 1 else 0) * gr j m.natAbs u P Q)
      --> hj : j + 1 ≤ 2
      --> ⊢ ∀ u ∈ …, Integrable (fun p => ↑(rexp (-(u * Tp p / 2))) * (↑(Tp p) ^ (j + 1) * …)) volume ∧ ∫ (p : Space), ↑(rexp (-(u * Tp p / 2))) * (↑(Tp p) ^ (j + 1) * …) = ↑((if m = m' then 1 else 0) * gr (j + 1) m.natAbs u P Q)
      simp only [pow_succ', mul_assoc]
      --> ⊢ ∀ u ∈ …, Integrable (fun p => ↑(rexp (-(u * Tp p / 2))) * (↑(Tp p) * (↑(Tp p) ^ j * …))) volume ∧ ∫ (p : Space), ↑(rexp (-(u * Tp p / 2))) * (↑(Tp p) * (↑(Tp p) ^ j * …)) = …
      refine lap_step Tp_cont.measurable Tp_nn ((isOpen_lt (by fun_prop) (by fun_prop)).and (isOpen_lt (by fun_prop) (by fun_prop))) (ih (by omega)) fun u hu => ?_
      --> hu✝ : 0 ≤ u✝;  hu : u ∈ {x | 0 < P.A + Q.A + x ∧ 0 < P.B + Q.B + x}
      --> ⊢ HasDerivAt (fun u => (if m = m' then 1 else 0) * gr j m.natAbs u P Q) (-… / 2) u
      exact ((grj_deriv _ _ hu.1 hu.2 j (by omega)).const_mul _).congr_deriv (by rw [gr]; /-> ⊢ (if m = m' then 1 else 0) * (-grj (j + 1) m.natAbs (P.A + Q.A + u) (P.B + Q.B + u) (P.Z - Q.Z) / 2) = -((if m = m' then 1 else 0) * grj (j + 1) m.natAbs (P.A + Q.A + u) (P.B + Q.B + u) (P.Z - Q.Z)) / 2 -/ ring)
  refine Eq.trans ?_ ((this u ⟨by linarith [hP.1, hQ.1], by linarith [hP.2, hQ.2]⟩).2.trans (by simp))
  --> ⊢ … = ∫ (p : Space), ↑(rexp (-(u * Tp p / 2))) * (↑(Tp p) ^ j * ((starRingEnd ℂ) (pg m P p) * pg m' Q p))
  simp [cip, F1_prim _ hP, F1_prim _ hQ, heat, mul_assoc]

lemma adm_heatT {u : ℝ} (hu : 0 ≤ u) (j : ℕ) : Adm fun p => heat u p * Tp p ^ j :=
  (Adm.temp (μ := fun p => Tp p ^ j) (by fun_prop)).of_le (by fun_prop) fun p => by
    --> ⊢ |heat u p * Tp p ^ j| ≤ Tp p ^ j
    have := Tp_nn p; have := heat_pos u p
    --> this✝ : 0 ≤ Tp p;  this : 0 < heat u p
    rw [abs_of_nonneg (by positivity)]; /-> ⊢ heat u p * Tp p ^ j ≤ Tp p ^ j -/ exact mul_le_of_le_one_left (by positivity) (heat_le hu p)

lemma adm_heat {u : ℝ} (hu : 0 ≤ u) : Adm (heat u) := by simpa using adm_heatT hu 0

lemma q1_prim (j : ℕ) (hj : j ≤ 2) (m m' : ℤ) {P Q : Pm} (hP : P.ok) (hQ : Q.ok) {u : ℝ} (hu : 0 ≤ u) :
    q1 (fun p => heat u p * Tp p ^ j) (prim m P) (prim m' Q) = if m = m' then gr j m.natAbs u P Q else 0 := by
  rw [q1_def, ip_cip (adm_heatT hu j), cip_prim j hj m m' hP hQ hu, Complex.ofReal_re]

lemma q1_one : q1 (fun _ => 1) = ip w1 := by ext f g; /-> f g : S1  ⊢ ((q1 fun x => 1) f) g = ((ip w1) f) g -/ exact ip_F1 f g

lemma ip_prim (m m' : ℤ) {P Q : Pm} (hP : P.ok) (hQ : Q.ok) :
    ip w1 (prim m P) (prim m' Q) = if m = m' then gr 0 m.natAbs 0 P Q else 0 := by
  simpa [q1_one] using q1_prim 0 (by omega) m m' hP hQ le_rfl

def gau (γ Z : ℝ) (x : Space) : ℝ := Real.exp (-(γ * (x 0 ^ 2 + x 1 ^ 2 + (x 2 - Z) ^ 2)))

lemma gau_temp {γ : ℝ} (h : 0 ≤ γ) (Z : ℝ) : (gau γ Z).HasTemperateGrowth := by
  rcases h.eq_or_lt with rfl | h
  --> h : 0 ≤ 0  ⊢ Function.HasTemperateGrowth (gau 0 Z)
  · unfold gau; /-> ⊢ Function.HasTemperateGrowth fun x => rexp (-(0 * (x.ofLp 0 ^ 2 + x.ofLp 1 ^ 2 + (x.ofLp 2 - Z) ^ 2))) -/ simp
  --> h : 0 < γ
  obtain ⟨f, hf⟩ := isS_qg h h 0 0 (2 * γ * Z) (g := fun _ => Complex.exp (-γ * Z ^ 2)) (by fun_prop)
  --> f : 𝓢(Space, ℂ)
  --> hf : ⇑f = fun x => Complex.exp (-↑γ * ↑Z ^ 2) * Complex.exp (qg γ γ 0 0 (2 * ↑γ * ↑Z) x)
  convert Complex.reCLM.hasTemperateGrowth.comp f.hasTemperateGrowth using 1
  --> ⊢ gau γ Z = ⇑Complex.reCLM ∘ ⇑f
  ext x; rw [Function.comp, hf, Complex.reCLM_apply]; dsimp only
  --> x : Space  ⊢ gau γ Z x = (Complex.exp (-↑γ * ↑Z ^ 2) * Complex.exp (qg γ γ 0 0 (2 * ↑γ * ↑Z) x)).re
  rw [← Complex.exp_add, gau, ← Complex.exp_ofReal_re]; congr 2; simp only [qg]; push_cast; /-> ⊢ -(↑γ * (↑(x.ofLp 0) ^ 2 + ↑(x.ofLp 1) ^ 2 + (↑(x.ofLp 2) - ↑Z) ^ 2)) = -↑γ * ↑Z ^ 2 + (-↑γ * (↑(x.ofLp 0) ^ 2 + ↑(x.ofLp 1) ^ 2) - ↑γ * ↑(x.ofLp 2) ^ 2 + 0 * wz x + 0 * wb x + 2 * ↑γ * ↑Z * ↑(x.ofLp 2)) -/ ring

def Pm.mul (P : Pm) (γ Z : ℝ) : Pm := ⟨P.A / (1 + γ * P.A), P.B / (1 + γ * P.B), (P.Z + γ * P.B * Z) / (1 + γ * P.B)⟩

def Pm.fac (P : Pm) (k : ℕ) (γ Z : ℝ) : ℝ := Real.exp (-(γ * (P.Z - Z) ^ 2 / (1 + γ * P.B))) / ((1 + γ * P.A) ^ (k + 1) * √(1 + γ * P.B))

lemma Pm.ok.mul {P : Pm} (h : P.ok) {γ : ℝ} (hγ : 0 ≤ γ) (Z : ℝ) : (P.mul γ Z).ok := by
  have := h.1; have := h.2; /-> this✝ : 0 < P.A;  this : 0 < P.B -/ constructor <;> simp only [Pm.mul] <;> positivity

lemma gau_ng (k : ℕ) {P : Pm} (h : P.ok) {γ : ℝ} (hγ : 0 ≤ γ) (Z : ℝ) (x : Space) : gau γ Z x * ng k P x = P.fac k γ Z * ng k (P.mul γ Z) x := by
  have := h.1; have := h.2
  --> this✝ : 0 < P.A;  this : 0 < P.B
  simp only [ng, n1, Pm.fac, Pm.mul, gau]
  rw [← mul_div_assoc π, Real.sqrt_div (by positivity), div_pow P.A]
  rw [div_mul_div_comm (Real.exp _), div_mul_div_comm (Real.exp _), div_mul_div_comm (Real.exp _), ← mul_div_assoc (Real.exp _)]; simp only [← Real.exp_add]; congr 1
  --> ⊢ rexp (-(γ * (x.ofLp 0 ^ 2 + x.ofLp 1 ^ 2 + (x.ofLp 2 - Z) ^ 2)) + (-((x.ofLp 0 ^ 2 + x.ofLp 1 ^ 2) / P.A) + -((x.ofLp 2 - P.Z) ^ 2 / P.B))) = rexp (-(γ * (P.Z - Z) ^ 2 / (1 + γ * P.B)) + (-((x.ofLp 0 ^ 2 + x.ofLp 1 ^ 2) / (P.A / (1 + γ * P.A))) + -((x.ofLp 2 - (P.Z + γ * P.B * Z) / (1 + γ * P.B)) ^ 2 / (P.B / (1 + γ * P.B)))))
  · congr 1; field_simp; /-> ⊢ (-(γ * … * P.A * P.B) + (-((x.ofLp 0 ^ 2 + x.ofLp 1 ^ 2) * P.B) + -(P.A * (x.ofLp 2 - P.Z) ^ 2))) * (1 + γ * P.B) = -(γ * P.A * P.B * (P.Z - Z) ^ 2) + (-((x.ofLp 0 ^ 2 + x.ofLp 1 ^ 2) * P.B * (1 + γ * P.B) * (1 + γ * P.A)) + -(P.A * (x.ofLp 2 * (1 + γ * P.B) - (P.Z + γ * Z * P.B)) ^ 2)) -/ ring
  --> ⊢ π * P.A ^ (k + 1) * √(π * P.B) = (1 + γ * P.A) ^ (k + 1) * √(1 + γ * P.B) * (π * (P.A ^ (k + 1) / (1 + γ * P.A) ^ (k + 1)) * (√(π * P.B) / √(1 + γ * P.B)))
  · field_simp

lemma mul_prim (m : ℤ) {P : Pm} (h : P.ok) {γ : ℝ} (hγ : 0 ≤ γ) (Z : ℝ) : mulS (gau γ Z) (prim m P) = P.fac m.natAbs γ Z • prim m (P.mul γ Z) := by
  ext x; rw [mulS_apply (gau_temp hγ Z), SchwartzMap.smul_apply, prim_apply m h, prim_apply m (h.mul hγ Z), mul_left_comm, ← Complex.ofReal_mul, gau_ng _ h hγ]; simp; /-> x : Space  ⊢ wm m x * (↑(P.fac m.natAbs γ Z) * ↑(ng m.natAbs (P.mul γ Z) x)) = ↑(P.fac m.natAbs γ Z) * (wm m x * ↑(ng m.natAbs (P.mul γ Z) x)) -/ ring

structure Eg where
  a : ℝ
  b : ℝ
  c : ℝ
  s : ℝ
  t : ℝ

def Eg.det (G : Eg) : ℝ := G.a * G.c - G.b ^ 2

def Eg.ok (G : Eg) : Prop := 0 < G.c ∧ 0 < G.det

lemma Eg.ok.a {G : Eg} (h : G.ok) : 0 < G.a := by have := h.2; unfold Eg.det at this; /-> this : 0 < G.a * G.c - G.b ^ 2 -/ nlinarith [h.1, sq_nonneg G.b]

def Eg.q (G : Eg) (x y : ℝ) : ℝ := (G.c * x ^ 2 - 2 * G.b * x * y + G.a * y ^ 2) / G.det

def Eg.v (G : Eg) (x y : Space) : ℝ := Real.exp (-(G.q (x 0) (y 0) + G.q (x 1) (y 1) + G.q (x 2 - G.s) (y 2 - G.t))) / (π ^ 3 * (G.det * √G.det))

def ecg (G : Eg) : SN 2 := toS fun x => (G.v (x 0) (x 1) : ℂ)

lemma ecg_apply {G : Eg} (h : G.ok) (x : Om 2) : ecg G x = G.v (x 0) (x 1) := by
  apply toS_apply (f := fun x : Om 2 => (G.v (x 0) (x 1) : ℂ))
  --> ⊢ IsS fun x => ↑(G.v (x 0) (x 1))
  have ha := h.a; have hc := h.1
  --> ha : 0 < G.a;  hc : 0 < G.c
  have hq : ∀ x y, (x ^ 2 + y ^ 2) * (G.a + G.c)⁻¹ ≤ G.q x y := fun x y => by
    --> x y : ℝ  ⊢ (x ^ 2 + y ^ 2) * (G.a + G.c)⁻¹ ≤ G.q x y
    rw [← div_eq_mul_inv, Eg.q, div_le_div_iff₀ (by positivity) h.2, Eg.det]; /-> ⊢ (x ^ 2 + y ^ 2) * (G.a * G.c - G.b ^ 2) ≤ (G.c * x ^ 2 - 2 * G.b * x * y + G.a * y ^ 2) * (G.a + G.c) -/ nlinarith [sq_nonneg (G.c * x - G.b * y), sq_nonneg (G.a * y - G.b * x)]
  have hk : 0 < (G.a + G.c)⁻¹ := by positivity
  generalize (G.a + G.c)⁻¹ = k at *
  --> k : ℝ;  hq : ∀ (x y : ℝ), (x ^ 2 + y ^ 2) * k ≤ G.q x y;  hk : 0 < k
  obtain ⟨f, hf⟩ : IsS fun x : Om 2 => Complex.exp (-(G.q (x 0 0) (x 1 0) + G.q (x 0 1) (x 1 1) + G.q (x 0 2 - G.s) (x 1 2 - G.t)) : ℝ) := by
    refine isS_exp (by simp only [co_eq, Eg.q, div_eq_mul_inv]; fun_prop) (half_pos hk) (C := k * (G.s ^ 2 + G.t ^ 2)) fun x => ?_
    --> ⊢ (↑…).re ≤ k * (G.s ^ 2 + G.t ^ 2) - k / 2 * ‖x‖ ^ 2
    have : ‖x‖ ^ 2 ≤ ‖x 0‖ ^ 2 + ‖x 1‖ ^ 2 := by
      rw [← Real.le_sqrt (norm_nonneg _) (by positivity), pi_norm_le_iff_of_nonneg (by positivity), Fin.forall_fin_two]
      --> ⊢ ‖x 0‖ ≤ √(‖x 0‖ ^ 2 + ‖x 1‖ ^ 2) ∧ ‖x 1‖ ≤ √(‖x 0‖ ^ 2 + ‖x 1‖ ^ 2)
      constructor <;> apply Real.le_sqrt_of_sq_le <;> simp
    rw [nsq, nsq] at this; rw [Complex.ofReal_re]
    --> this : ‖x‖ ^ 2 ≤ (x 0).ofLp 0 ^ 2 + (x 0).ofLp 1 ^ 2 + (x 0).ofLp 2 ^ 2 + ((x 1).ofLp 0 ^ 2 + (x 1).ofLp 1 ^ 2 + (x 1).ofLp 2 ^ 2)
    --> ⊢ -(G.q ((x 0).ofLp 0) ((x 1).ofLp 0) + G.q ((x 0).ofLp 1) ((x 1).ofLp 1) + G.q ((x 0).ofLp 2 - G.s) ((x 1).ofLp 2 - G.t)) ≤ k * (G.s ^ 2 + G.t ^ 2) - k / 2 * ‖x‖ ^ 2
    have p : 0 ≤ k * (x 0 0 ^ 2 + x 0 1 ^ 2 + x 1 0 ^ 2 + x 1 1 ^ 2 + (x 0 2 - 2 * G.s) ^ 2 + (x 1 2 - 2 * G.t) ^ 2) := by positivity
    linarith [hq (x 0 0) (x 1 0), hq (x 0 1) (x 1 1), hq (x 0 2 - G.s) (x 1 2 - G.t), mul_le_mul_of_nonneg_left this hk.le]
  exact ⟨(π ^ 3 * (G.det * √G.det))⁻¹ • f, by ext x; rw [SchwartzMap.smul_apply, hf, Eg.v, Complex.real_smul]; push_cast; /-> ⊢ (↑π ^ 3 * (↑G.det * ↑√G.det))⁻¹ * Complex.exp (-(↑(G.q ((x 0).ofLp 0) ((x 1).ofLp 0)) + ↑(G.q ((x 0).ofLp 1) ((x 1).ofLp 1)) + ↑(G.q ((x 0).ofLp 2 - G.s) ((x 1).ofLp 2 - G.t)))) = Complex.exp (-(↑(G.q ((x 0).ofLp 0) ((x 1).ofLp 0)) + ↑(G.q ((x 0).ofLp 1) ((x 1).ofLp 1)) + ↑(G.q ((x 0).ofLp 2 - G.s) ((x 1).ofLp 2 - G.t)))) / (↑π ^ 3 * (↑G.det * ↑√G.det)) -/ ring⟩

lemma int2 {F : Type} [NormedAddCommGroup F] [NormedSpace ℝ F] {f : Om 2 → F} (h : Integrable f) :
    Integrable (fun x => ∫ y, f ![x, y]) ∧ ∫ x, f x = ∫ x, ∫ y, f ![x, y] := by
  have mp := (volume_preserving_finTwoArrow Space).symm
  --> mp : MeasurePreserving (⇑MeasurableEquiv.finTwoArrow.symm) volume volume
  have := (mp.integrable_comp_emb (MeasurableEquiv.measurableEmbedding _)).2 h
  --> this : Integrable (f ∘ ⇑MeasurableEquiv.finTwoArrow.symm) volume
  exact ⟨this.integral_prod_left, (mp.integral_comp' f).symm.trans (integral_prod _ this)⟩

instance tempOm : (volume : Measure (Om N)).HasTemperateGrowth :=
  Measure.IsAddHaarMeasure.instHasTemperateGrowth (E := Om N) (h := (inferInstance : (volume : Measure (Om N)).IsAddHaarMeasure))

def sg (A : ℝ) (c : Space) : S1 := compSubConstCLM ℂ c (prim 0 ⟨A, A, 0⟩)

lemma sg_apply {A : ℝ} (h : 0 < A) (c x : Space) : sg A c x = (Real.exp (-(((x 0 - c 0) ^ 2 + (x 1 - c 1) ^ 2 + (x 2 - c 2) ^ 2) / A)) / (π * A * √(π * A)) : ℝ) := by
  rw [sg, compSubConstCLM_apply, prim_apply 0 ⟨h, h⟩, wm_zero, one_mul]; congr 1
  --> ⊢ ng (Int.natAbs 0) { A := A, B := A, Z := 0 } (x - c) = … / (π * A * √(π * A))
  simp [ng, n1, div_mul_div_comm, ← Real.exp_add]; /-> ⊢ rexp (-(((x.ofLp 0 - c.ofLp 0) ^ 2 + (x.ofLp 1 - c.ofLp 1) ^ 2) / A) + -((x.ofLp 2 - c.ofLp 2) ^ 2 / A)) / (π * A * √(π * A)) = … -/ ring_nf

lemma F1_sg {A : ℝ} (h : 0 < A) (c p : Space) : F1 (sg A c) p = Complex.exp (-2 * π * I * (inner ℝ c p : ℝ) - (π ^ 2 * A * ‖p‖ ^ 2 : ℝ)) := by
  have := F1_prim 0 (P := ⟨A, A, 0⟩) ⟨h, h⟩ p
  --> this : (F1 (prim 0 { A := A, B := A, Z := 0 })) p = pg 0 { A := A, B := A, Z := 0 } p
  rw [F1_apply] at this ⊢; rw [← integral_add_left_eq_self _ c]
  --> this : ∫ (x : Space), Complex.exp (-2 * ↑π * I * ↑(inner ℝ x p)) * (prim 0 { A := A, B := A, Z := 0 }) x = pg 0 { A := A, B := A, Z := 0 } p
  --> ⊢ ∫ (x : Space), Complex.exp (-2 * ↑π * I * ↑(inner ℝ (c + x) p)) * (sg A c) (c + x) ∂volume = …
  simp only [sg, compSubConstCLM_apply, add_sub_cancel_left, inner_add_left, Complex.ofReal_add, mul_add, Complex.exp_add, mul_assoc (Complex.exp _), integral_const_mul, this]
  --> ⊢ Complex.exp (-2 * ↑π * I * ↑(inner ℝ c p)) * pg 0 { A := A, B := A, Z := 0 } p = …
  simp [pg, ← Complex.exp_add, qg, nsq]; /-> ⊢ Complex.exp (-(2 * ↑π * I * ↑(inner ℝ c p)) + (-(↑π ^ 2 * ↑A * (↑(p.ofLp 0) ^ 2 + ↑(p.ofLp 1) ^ 2)) - ↑π ^ 2 * ↑A * ↑(p.ofLp 2) ^ 2)) = Complex.exp (-(2 * ↑π * I * ↑(inner ℝ c p)) - ↑π ^ 2 * ↑A * (↑(p.ofLp 0) ^ 2 + ↑(p.ofLp 1) ^ 2 + ↑(p.ofLp 2) ^ 2)) -/ ring_nf

def Eg.p (G : Eg) (p q : Space) : ℂ := Complex.exp (-(π ^ 2 * (G.a * ‖p‖ ^ 2 + 2 * G.b * inner ℝ p q + G.c * ‖q‖ ^ 2) : ℝ) - 2 * π * I * (G.s * p 2 + G.t * q 2 : ℝ))

lemma FT_ecg {G : Eg} (h : G.ok) (p : Om 2) : FT (ecg G) p = G.p (p 0) (p 1) := by
  have ha := h.a; have hd := h.2; have hA : 0 < G.det / G.a := by positivity
  --> ha : 0 < G.a;  hd : 0 < G.det
  have e : ∀ x y : Space, (G.v x y : ℂ) = sg G.a (G.s • ek 2) x * sg (G.det / G.a) ((G.b / G.a) • x + (G.t - G.b / G.a * G.s) • ek 2) y := fun x y => by
    --> x y : Space
    --> ⊢ ↑(G.v x y) = (sg G.a (G.s • ek 2)) x * (sg (G.det / G.a) ((G.b / G.a) • x + (G.t - G.b / G.a * G.s) • ek 2)) y
    rw [sg_apply ha, sg_apply hA, ← Complex.ofReal_mul, div_mul_div_comm, ← Real.exp_add, Eg.v]; congr 2
    · congr 1; simp [Eg.q, ek]; field_simp; rw [Eg.det]; ring
    --> ⊢ π ^ 3 * (G.det * √G.det) = π * G.a * √(π * G.a) * (π * (G.det / G.a) * √(π * (G.det / G.a)))
    · rw [mul_mul_mul_comm, ← Real.sqrt_mul (by positivity), show π * G.a * (π * (G.det / G.a)) = π ^ 2 * G.det by field_simp, Real.sqrt_mul (by positivity), Real.sqrt_sq Real.pi_pos.le]; /-> ⊢ π ^ 3 * (G.det * √G.det) = π ^ 2 * G.det * (π * √G.det) -/ ring
  rw [FT_apply, (int2 ((ecg G).integrable.bdd_mul (c := 1) (Continuous.aestronglyMeasurable (by fun_prop)) (ae_of_all _ fun x => by simp [Complex.norm_exp]))).2]
  --> ⊢ ∫ (x : Space) (y : Space), Complex.exp (-2 * ↑π * I * ↑(∑ i, inner ℝ (![x, y] i) (p i))) * (ecg G) ![x, y] = G.p (p 0) (p 1)
  simp only [ecg_apply h, e, Fin.sum_univ_two, Matrix.cons_val, Complex.ofReal_add, mul_add, Complex.exp_add, mul_mul_mul_comm (Complex.exp _) (Complex.exp _), integral_const_mul, ← F1_apply, F1_sg hA]
  --> ⊢ ∫ (x : Space), Complex.exp (-2 * ↑π * I * ↑(inner ℝ x (p 0))) * (sg G.a (G.s • ek 2)) x * Complex.exp (-2 * ↑π * I * ↑(inner ℝ ((G.b / G.a) • x + (G.t - G.b / G.a * G.s) • ek 2) (p 1)) - ↑(π ^ 2 * (G.det / G.a) * ‖p 1‖ ^ 2)) = G.p (p 0) (p 1)
  have := congrArg (Complex.exp (-2 * π * I * ((G.t - G.b / G.a * G.s) * p 1 2 : ℝ) - (π ^ 2 * (G.det / G.a) * ‖p 1‖ ^ 2 : ℝ)) * ·) (F1_sg ha (G.s • ek 2) (p 0 + (G.b / G.a) • p 1))
  --> this : Complex.exp (-2 * ↑π * I * ↑((G.t - G.b / G.a * G.s) * (p 1).ofLp 2) - ↑(π ^ 2 * (G.det / G.a) * ‖p 1‖ ^ 2)) * (F1 (sg G.a (G.s • ek 2))) (p 0 + (G.b / G.a) • p 1) = Complex.exp (-2 * ↑π * I * ↑((G.t - G.b / G.a * G.s) * (p 1).ofLp 2) - ↑(π ^ 2 * (G.det / G.a) * ‖p 1‖ ^ 2)) * Complex.exp (-2 * ↑π * I * ↑(inner ℝ (G.s • ek 2) (p 0 + (G.b / G.a) • p 1)) - ↑(π ^ 2 * G.a * ‖p 0 + (G.b / G.a) • p 1‖ ^ 2))
  simp only [F1_apply, ← integral_const_mul] at this
  --> this : ∫ (a : Space), … * (Complex.exp (-2 * ↑π * I * ↑(inner ℝ a (p 0 + (G.b / G.a) • p 1))) * (sg G.a (G.s • ek 2)) a) = …
  refine Eq.trans (integral_congr_ae (ae_of_all _ fun x => ?_)) (this.trans ?_)
  --> x : Space
  --> ⊢ (fun x => …) x = Complex.exp (-2 * ↑π * I * ↑((G.t - G.b / G.a * G.s) * (p 1).ofLp 2) - ↑(π ^ 2 * (G.det / G.a) * ‖p 1‖ ^ 2)) * (Complex.exp (-2 * ↑π * I * ↑(inner ℝ x (p 0 + (G.b / G.a) • p 1))) * (sg G.a (G.s • ek 2)) x)
  · dsimp only; rw [mul_right_comm (Complex.exp _), ← mul_assoc (Complex.exp _), ← Complex.exp_add, ← Complex.exp_add]; congr 2
    --> ⊢ -2 * ↑π * I * ↑(inner ℝ x (p 0)) + … = … - … + -2 * ↑π * I * …
    simp only [inn, nsq]; simp [ek]; ring
  --> ⊢ Complex.exp (-2 * ↑π * I * ↑((G.t - G.b / G.a * G.s) * (p 1).ofLp 2) - …) * Complex.exp (-2 * ↑π * I * ↑(inner ℝ (G.s • ek 2) (p 0 + (G.b / G.a) • p 1)) - ↑(π ^ 2 * G.a * ‖p 0 + (G.b / G.a) • p 1‖ ^ 2)) = G.p (p 0) (p 1)
  · have : (G.a : ℂ) ≠ 0 := by exact_mod_cast ha.ne'
    rw [← Complex.exp_add, Eg.p]; congr 1; simp only [inn, nsq]; simp [ek, Eg.det]; field_simp; ring

def Eg.sh (G : Eg) (u v : ℝ) : Eg := ⟨G.a + u, G.b, G.c + v, G.s, G.t⟩

def Eg.cv (G H : Eg) : Eg := ⟨G.a + H.a, G.b + H.b, G.c + H.c, H.s - G.s, H.t - G.t⟩

def Eg.sw (G : Eg) : Eg := ⟨G.c, G.b, G.a, G.t, G.s⟩

lemma Eg.ok.sw {G : Eg} (h : G.ok) : G.sw.ok := ⟨h.a, by simpa [Eg.det, Eg.sw, mul_comm] using h.2⟩

lemma Eg.ok.sh {G : Eg} (h : G.ok) {u v : ℝ} (hu : 0 ≤ u) (hv : 0 ≤ v) : (G.sh u v).ok := by
  have := h.a; have := h.1; have := h.2; simp only [Eg.ok, Eg.det, Eg.sh] at *; /-> h : 0 < G.c ∧ 0 < G.a * G.c - G.b ^ 2;  this✝¹ : 0 < G.a;  this✝ : 0 < G.c;  this : 0 < G.a * G.c - G.b ^ 2  ⊢ 0 < G.c + v ∧ 0 < (G.a + u) * (G.c + v) - G.b ^ 2 -/ constructor <;> nlinarith [mul_nonneg hu hv]

lemma Eg.ok.cv {G H : Eg} (h : G.ok) (g : H.ok) : (G.cv H).ok := by
  refine ⟨add_pos h.1 g.1, pos_of_mul_pos_right (a := G.c * H.c) ?_ (mul_pos h.1 g.1).le⟩
  --> ⊢ 0 < G.c * H.c * (G.cv H).det
  rw [show G.c * H.c * (G.cv H).det = (G.c + H.c) * (H.c * G.det + G.c * H.det) + (G.b * H.c - H.b * G.c) ^ 2 by simp only [Eg.det, Eg.cv]; /-> ⊢ G.c * H.c * ((G.a + H.a) * (G.c + H.c) - (G.b + H.b) ^ 2) = (G.c + H.c) * (H.c * (G.a * G.c - G.b ^ 2) + G.c * (H.a * H.c - H.b ^ 2)) + (G.b * H.c - H.b * G.c) ^ 2 -/ ring]
  --> ⊢ 0 < (G.c + H.c) * (H.c * G.det + G.c * H.det) + (G.b * H.c - H.b * G.c) ^ 2
  have := h.1; have := h.2; have := g.1; have := g.2; /-> this✝² : 0 < G.c;  this✝¹ : 0 < G.det;  this✝ : 0 < H.c;  this : 0 < H.det -/ positivity

lemma heat_ep (G : Eg) (u v : ℝ) (p q : Space) : (heat u p * heat v q : ℝ) * G.p p q = (G.sh u v).p p q := by
  simp only [heat, Eg.p, Eg.sh, Tp]; push_cast; simp only [← Complex.exp_add]; congr 1; /-> ⊢ -(↑u * (2 * ↑π ^ 2 * ↑‖p‖ ^ 2) / 2) + -(↑v * (2 * ↑π ^ 2 * ↑‖q‖ ^ 2) / 2) + (-(↑π ^ 2 * (↑G.a * ↑‖p‖ ^ 2 + 2 * ↑G.b * ↑(inner ℝ p q) + ↑G.c * ↑‖q‖ ^ 2)) - 2 * ↑π * I * (↑G.s * ↑(p.ofLp 2) + ↑G.t * ↑(q.ofLp 2))) = -(↑π ^ 2 * ((↑G.a + ↑u) * ↑‖p‖ ^ 2 + 2 * ↑G.b * ↑(inner ℝ p q) + (↑G.c + ↑v) * ↑‖q‖ ^ 2)) - 2 * ↑π * I * (↑G.s * ↑(p.ofLp 2) + ↑G.t * ↑(q.ofLp 2)) -/ ring

def eg0 (G : Eg) : ℝ := Real.exp (-G.q G.s G.t) / (π ^ 3 * (G.det * √G.det))

lemma ep_int {G : Eg} (h : G.ok) : Integrable (fun p : Om 2 => G.p (p 0) (p 1)) ∧ ∫ p : Om 2, G.p (p 0) (p 1) = eg0 G := by
  simp only [← FT_ecg h]; refine ⟨(FT (ecg G)).integrable, ?_⟩
  --> ⊢ ∫ (p : Om 2), (FT (ecg G)) p = ↑(eg0 G)
  have : (𝓕⁻ (𝓕 (compCLMOfContinuousLinearEquiv ℂ (eqv 2) (ecg G))) : 𝓢(Eu 2, ℂ)) 0 = ecg G 0 := by simp
  rw [fourierInv_coe, Real.fourierInv_eq] at this
  --> this : ∫ (v : Eu 2), 𝐞 (inner ℝ v 0) • (𝓕 ((compCLMOfContinuousLinearEquiv ℂ (eqv 2)) (ecg G))) v = (ecg G) 0
  simp only [inner_zero_right, AddChar.map_zero_eq_one, one_smul] at this
  --> this : ∫ (v : Eu 2), (𝓕 ((compCLMOfContinuousLinearEquiv ℂ (eqv 2)) (ecg G))) v = (ecg G) 0
  rw [← int_eqv]; simp only [FT_def, ContinuousLinearEquiv.symm_apply_apply, this, ecg_apply h]
  --> ⊢ ↑(G.v (0 0) (0 1)) = ↑(eg0 G)
  congr 1; /-> ⊢ G.v (0 0) (0 1) = eg0 G -/ simp [Eg.v, eg0, Eg.q]

def Eg.tr (G : Eg) (β : ℝ) : ℝ := (G.c + β * G.a) / G.det

def Eg.q1 (G : Eg) (β : ℝ) : ℝ := (β * G.s ^ 2 + G.t ^ 2) / G.det - G.q G.s G.t * G.tr β

def egj (j : ℕ) (β : ℝ) (G : Eg) : ℝ := eg0 G * if j = 0 then 1 else if j = 1 then 3 * G.tr β + 2 * G.q1 β else
  (3 * G.tr β + 2 * G.q1 β) ^ 2 + 6 * G.tr β ^ 2 + 8 * G.q1 β * G.tr β + β * (8 * G.q G.s G.t - 12) / G.det

lemma egj_deriv (G : Eg) (β u : ℝ) (h : (G.sh u (β * u)).ok) (j : ℕ) (hj : j < 2) :
    HasDerivAt (fun u => egj j β (G.sh u (β * u))) (-egj (j + 1) β (G.sh u (β * u)) / 2) u := by
  have A := (hasDerivAt_id' u).const_add G.a
  --> A : HasDerivAt (fun x => G.a + x) 1 u
  have C := ((hasDerivAt_id' u).const_mul β).const_add G.c
  --> C : HasDerivAt (fun x => G.c + β * x) (β * 1) u
  have hd := h.2
  --> hd : 0 < (G.sh u (β * u)).det
  have D : HasDerivAt (fun u => (G.sh u (β * u)).det) ((G.sh u (β * u)).tr β * (G.sh u (β * u)).det) u :=
    by refine ((A.fun_mul C).sub_const (G.b ^ 2)).congr_deriv ?_; rw [Eg.tr, div_mul_cancel₀ _ hd.ne']; simp [Eg.sh]; /-> ⊢ (G.a + u) * β = β * (G.a + u) -/ ring
  have Q : HasDerivAt (fun u => (G.sh u (β * u)).q (G.sh u (β * u)).s (G.sh u (β * u)).t) ((G.sh u (β * u)).q1 β) u :=
    ((((C.mul_const (G.s ^ 2)).sub_const (2 * G.b * G.s * G.t)).fun_add (A.mul_const (G.t ^ 2))).fun_div D hd.ne').congr_deriv (by
      --> ⊢ ((β * 1 * G.s ^ 2 + 1 * G.t ^ 2) * (G.sh u (β * u)).det - ((G.c + β * u) * G.s ^ 2 - 2 * G.b * G.s * G.t + (G.a + u) * G.t ^ 2) * ((G.sh u (β * u)).tr β * (G.sh u (β * u)).det)) / (G.sh u (β * u)).det ^ 2 = (G.sh u (β * u)).q1 β
      rw [Eg.q1, Eg.q]; generalize (G.sh u (β * u)).det = d at *; generalize (G.sh u (β * u)).tr β = t; simp only [Eg.sh]; /-> d : ℝ;  hd : 0 < d;  D : HasDerivAt (fun u => (G.sh u (β * u)).det) ((G.sh u (β * u)).tr β * d) u;  t : ℝ  ⊢ ((β * 1 * G.s ^ 2 + 1 * G.t ^ 2) * d - … * (t * d)) / d ^ 2 = (β * G.s ^ 2 + G.t ^ 2) / d - ((G.c + β * u) * G.s ^ 2 - 2 * G.b * G.s * G.t + (G.a + u) * G.t ^ 2) / d * t -/ field_simp)
  have T : HasDerivAt (fun u => (G.sh u (β * u)).tr β) (2 * β / (G.sh u (β * u)).det - (G.sh u (β * u)).tr β ^ 2) u :=
    ((C.fun_add (A.const_mul β)).fun_div D hd.ne').congr_deriv (by
      --> ⊢ ((β * 1 + β * 1) * (G.sh u (β * u)).det - (G.c + β * u + β * (G.a + u)) * ((G.sh u (β * u)).tr β * (G.sh u (β * u)).det)) / (G.sh u (β * u)).det ^ 2 = 2 * β / (G.sh u (β * u)).det - (G.sh u (β * u)).tr β ^ 2
      unfold Eg.tr; generalize (G.sh u (β * u)).det = d at *; simp only [Eg.sh]; field_simp; /-> d : ℝ;  hd : 0 < d;  D : HasDerivAt (fun u => (G.sh u (β * u)).det) ((G.sh u (β * u)).tr β * d) u  ⊢ β * (1 + 1) * d - (G.c + β * u + β * (G.a + u)) ^ 2 = β * d * 2 - (G.c + β * u + β * (G.a + u)) ^ 2 -/ ring)
  have E : HasDerivAt (fun u => eg0 (G.sh u (β * u))) (-(eg0 (G.sh u (β * u)) * (3 * (G.sh u (β * u)).tr β + 2 * (G.sh u (β * u)).q1 β)) / 2) u := by
    refine (Q.fun_neg.exp.fun_div ((D.fun_mul (D.sqrt hd.ne')).const_mul (π ^ 3)) (by positivity)).congr_deriv ?_
    rw [eg0]; generalize Real.exp _ = e; generalize (G.sh u (β * u)).det = d at hd ⊢
    --> e d : ℝ;  hd : 0 < d
    --> ⊢ (e * -(G.sh u (β * u)).q1 β * (π ^ 3 * (d * √d)) - e * (π ^ 3 * ((G.sh u (β * u)).tr β * d * √d + d * ((G.sh u (β * u)).tr β * d / (2 * √d))))) / (π ^ 3 * (d * √d)) ^ 2 = -(e / (π ^ 3 * (d * √d)) * …) / 2
    obtain ⟨s, hs, rfl⟩ : ∃ s, 0 < s ∧ d = s ^ 2 := ⟨√d, by positivity, (Real.sq_sqrt hd.le).symm⟩
    --> ⊢ (e * -(G.sh u (β * u)).q1 β * (π ^ 3 * (s ^ 2 * √(s ^ 2))) - e * (π ^ 3 * ((G.sh u (β * u)).tr β * s ^ 2 * √(s ^ 2) + s ^ 2 * ((G.sh u (β * u)).tr β * s ^ 2 / (2 * √(s ^ 2)))))) / (π ^ 3 * (s ^ 2 * √(s ^ 2))) ^ 2 = -(e / (π ^ 3 * (s ^ 2 * √(s ^ 2))) * …) / 2
    rw [Real.sqrt_sq hs.le]; field_simp; /-> ⊢ e * (-((G.sh u (β * u)).q1 β * 2) - (G.sh u (β * u)).tr β * (2 + 1)) = -(e * ((G.sh u (β * u)).tr β * 3 + (G.sh u (β * u)).q1 β * 2)) -/ ring
  interval_cases j
  --> hj : 0 < 2  ⊢ HasDerivAt (fun u => egj 0 β (G.sh u (β * u))) (-egj (0 + 1) β (G.sh u (β * u)) / 2) u
  · simpa [egj] using E
  --> hj : 1 < 2  ⊢ HasDerivAt (fun u => egj 1 β (G.sh u (β * u))) (-egj (1 + 1) β (G.sh u (β * u)) / 2) u
  · have Q1 : HasDerivAt (fun u => (G.sh u (β * u)).q1 β) _ u := ((hasDerivAt_const u (β * G.s ^ 2 + G.t ^ 2)).fun_div D hd.ne').fun_sub (Q.fun_mul T)
    --> Q1 : HasDerivAt (fun u => (G.sh u (β * u)).q1 β) ((0 * (G.sh u (β * u)).det - (β * G.s ^ 2 + G.t ^ 2) * ((G.sh u (β * u)).tr β * (G.sh u (β * u)).det)) / (G.sh u (β * u)).det ^ 2 - ((G.sh u (β * u)).q1 β * (G.sh u (β * u)).tr β + (G.sh u (β * u)).q (G.sh u (β * u)).s (G.sh u (β * u)).t * (2 * β / (G.sh u (β * u)).det - (G.sh u (β * u)).tr β ^ 2))) u
    refine (E.fun_mul ((T.const_mul 3).fun_add (Q1.const_mul 2))).congr_deriv ?_
    rw [show β * G.s ^ 2 + G.t ^ 2 = ((G.sh u (β * u)).q1 β + (G.sh u (β * u)).q (G.sh u (β * u)).s (G.sh u (β * u)).t * (G.sh u (β * u)).tr β) * (G.sh u (β * u)).det by
      rw [Eg.q1, sub_add_cancel, div_mul_cancel₀ _ hd.ne']; /-> ⊢ β * G.s ^ 2 + G.t ^ 2 = β * (G.sh u (β * u)).s ^ 2 + (G.sh u (β * u)).t ^ 2 -/ rfl]
    generalize G.sh u (β * u) = K at hd ⊢
    --> K : Eg;  hd : 0 < K.det
    --> ⊢ -(eg0 K * (3 * K.tr β + 2 * K.q1 β)) / 2 * (3 * K.tr β + 2 * K.q1 β) + eg0 K * (3 * (2 * β / K.det - K.tr β ^ 2) + 2 * ((0 * K.det - (K.q1 β + K.q K.s K.t * K.tr β) * K.det * (K.tr β * K.det)) / K.det ^ 2 - (K.q1 β * K.tr β + K.q K.s K.t * (2 * β / K.det - K.tr β ^ 2)))) = -egj (1 + 1) β K / 2
    simp [egj]; field_simp; /-> ⊢ eg0 K * (-((3 * K.tr β + 2 * K.q1 β) ^ 2 * K.det) + 2 * (3 * (2 * β - K.tr β ^ 2 * K.det) + 2 * (-(K.tr β * K.det * (K.q1 β + K.tr β * K.q K.s K.t)) - (K.tr β * K.q1 β * K.det + (2 * β - K.tr β ^ 2 * K.det) * K.q K.s K.t)))) = -(eg0 K * (K.det * ((3 * K.tr β + 2 * K.q1 β) ^ 2 + K.tr β ^ 2 * 6 + K.tr β * K.q1 β * 8) + β * (K.q K.s K.t * 8 - 12))) -/ ring

def ht2 (j : ℕ) (β u v : ℝ) (p : Om 2) : ℝ := heat u (p 0) * heat v (p 1) * (Tp (p 0) + β * Tp (p 1)) ^ j

lemma ht2_nn (j : ℕ) {β : ℝ} (hβ : 0 ≤ β) (u v : ℝ) (p : Om 2) : 0 ≤ ht2 j β u v p := by
  have := Tp_nn (p 0); have := Tp_nn (p 1); unfold ht2 heat; /-> this✝ : 0 ≤ Tp (p 0);  this : 0 ≤ Tp (p 1)  ⊢ 0 ≤ rexp (-(u * Tp (p 0) / 2)) * rexp (-(v * Tp (p 1) / 2)) * (Tp (p 0) + β * Tp (p 1)) ^ j -/ positivity

lemma adm_ht2 (j : ℕ) {β u v : ℝ} (hβ : 0 ≤ β) (hu : 0 ≤ u) (hv : 0 ≤ v) : Adm (ht2 j β u v) :=
  (Adm.temp (μ := fun p : Om 2 => (Tp (p 0) + β * Tp (p 1)) ^ j) (by fun_prop)).of_le (by unfold ht2; fun_prop) fun p => by
    --> ⊢ |ht2 j β u v p| ≤ (Tp (p 0) + β * Tp (p 1)) ^ j
    have := Tp_nn (p 0); have := Tp_nn (p 1)
    --> this✝ : 0 ≤ Tp (p 0);  this : 0 ≤ Tp (p 1)
    rw [abs_of_nonneg (ht2_nn j hβ u v p)]; /-> ⊢ ht2 j β u v p ≤ (Tp (p 0) + β * Tp (p 1)) ^ j -/ exact mul_le_of_le_one_left (by positivity) (mul_le_one₀ (heat_le hu _) (heat_pos _ _).le (heat_le hv _))

lemma qN_ecg (j : ℕ) (hj : j ≤ 2) {β u v : ℝ} (hβ : 0 ≤ β) (hu : 0 ≤ u) (hv : 0 ≤ v) {G H : Eg} (hG : G.ok) (hH : H.ok) :
    qN (ht2 j β u v) (ecg G) (ecg H) = egj j β ((G.cv H).sh u v) := by
  have key : ∀ K : Eg, ∀ u ∈ {u | (K.sh u (β * u)).ok}, Integrable (fun p : Om 2 => (Real.exp (-(u * (Tp (p 0) + β * Tp (p 1)) / 2)) : ℂ) * (((Tp (p 0) + β * Tp (p 1) : ℝ) : ℂ) ^ j * K.p (p 0) (p 1))) ∧
      ∫ p : Om 2, (Real.exp (-(u * (Tp (p 0) + β * Tp (p 1)) / 2)) : ℂ) * (((Tp (p 0) + β * Tp (p 1) : ℝ) : ℂ) ^ j * K.p (p 0) (p 1)) = (egj j β (K.sh u (β * u)) : ℝ) := by
    intro K
    --> K : Eg
    induction j with
    | zero =>
      --> hj : 0 ≤ 2
      --> ⊢ ∀ u ∈ {u | (K.sh u (β * u)).ok}, Integrable (fun p => … * (↑(Tp (p 0) + β * Tp (p 1)) ^ 0 * K.p (p 0) (p 1))) volume ∧ ∫ (p : Om 2), … * (↑(Tp (p 0) + β * Tp (p 1)) ^ 0 * K.p (p 0) (p 1)) = ↑(egj 0 β (K.sh u (β * u)))
      intro u hu
      --> hu✝ : 0 ≤ u✝;  hu : u ∈ {u | (K.sh u (β * u)).ok}
      have := ep_int hu
      --> this : Integrable (fun p => (K.sh u (β * u)).p (p 0) (p 1)) volume ∧ ∫ (p : Om 2), (K.sh u (β * u)).p (p 0) (p 1) = ↑(eg0 (K.sh u (β * u)))
      have e : ∀ p q, heat u p * heat (β * u) q = Real.exp (-(u * (Tp p + β * Tp q) / 2)) := fun p q => by rw [heat, heat, ← Real.exp_add]; /-> p q : Space  ⊢ rexp (-(u * Tp p / 2) + -(β * u * Tp q / 2)) = rexp (-(u * (Tp p + β * Tp q) / 2)) -/ ring_nf
      simpa only [← heat_ep, e, pow_zero, one_mul, egj, if_true, mul_one] using this
    | succ j ih =>
      --> ih : j ≤ 2 → ∀ u ∈ {u | (K.sh u (β * u)).ok}, Integrable (fun p => ↑(rexp (-(u * (Tp (p 0) + β * Tp (p 1)) / 2))) * (↑(Tp (p 0) + β * Tp (p 1)) ^ j * K.p (p 0) (p 1))) volume ∧ ∫ (p : Om 2), ↑(rexp (-(u * (Tp (p 0) + β * Tp (p 1)) / 2))) * (↑(Tp (p 0) + β * Tp (p 1)) ^ j * K.p (p 0) (p 1)) = ↑(egj j β (K.sh u (β * u)))
      --> hj : j + 1 ≤ 2
      --> ⊢ ∀ u ∈ {u | (K.sh u (β * u)).ok}, Integrable (fun p => … * (↑(Tp (p 0) + β * Tp (p 1)) ^ (j + 1) * K.p (p 0) (p 1))) volume ∧ ∫ (p : Om 2), … * (↑(Tp (p 0) + β * Tp (p 1)) ^ (j + 1) * K.p (p 0) (p 1)) = ↑(egj (j + 1) β (K.sh u (β * u)))
      simp only [pow_succ', mul_assoc]
      --> ⊢ ∀ u ∈ {u | (K.sh u (β * u)).ok}, Integrable (fun p => … * (↑(Tp (p 0) + β * Tp (p 1)) * (↑(Tp (p 0) + β * Tp (p 1)) ^ j * K.p (p 0) (p 1)))) volume ∧ ∫ (p : Om 2), … * (↑(Tp (p 0) + β * Tp (p 1)) * (↑(Tp (p 0) + β * Tp (p 1)) ^ j * K.p (p 0) (p 1))) = ↑(egj (j + 1) β (K.sh u (β * u)))
      refine lap_step (T := fun p : Om 2 => Tp (p 0) + β * Tp (p 1)) (by fun_prop) (fun p => add_nonneg (Tp_nn _) (mul_nonneg hβ (Tp_nn _))) ?_ (ih (by omega)) fun u hu => egj_deriv K β u hu j (by omega)
      --> ⊢ IsOpen {u | (K.sh u (β * u)).ok}
      simp only [Eg.ok, Eg.det, Eg.sh]; /-> ⊢ IsOpen {u | 0 < K.c + β * u ∧ 0 < (K.a + u) * (K.c + β * u) - K.b ^ 2} -/ exact (isOpen_lt (by fun_prop) (by fun_prop)).and (isOpen_lt (by fun_prop) (by fun_prop))
  have e0 : ∀ K : Eg, K.sh 0 (β * 0) = K := fun K => by simp [Eg.sh]
  have := (key ((G.cv H).sh u v) 0 (by rw [Set.mem_setOf, e0]; exact (hG.cv hH).sh hu hv)).2
  --> this : ∫ (p : Om 2), ↑(rexp (-(0 * (Tp (p 0) + β * Tp (p 1)) / 2))) * (↑(Tp (p 0) + β * Tp (p 1)) ^ j * ((G.cv H).sh u v).p (p 0) (p 1)) = ↑(egj j β (((G.cv H).sh u v).sh 0 (β * 0)))
  rw [e0] at this
  --> this : … = ↑(egj j β ((G.cv H).sh u v))
  rw [qN_def, ip_cip (adm_ht2 j hβ hu hv), ← Complex.ofReal_re (egj _ _ _), ← this, cip]; congr 2; ext p
  --> p : Om 2
  --> ⊢ ↑(ht2 j β u v p) * ((starRingEnd ℂ) ((FT (ecg G)) p) * (FT (ecg H)) p) = ↑(rexp (-(0 * (Tp (p 0) + β * Tp (p 1)) / 2))) * (↑(Tp (p 0) + β * Tp (p 1)) ^ j * ((G.cv H).sh u v).p (p 0) (p 1))
  have : conj (G.p (p 0) (p 1)) * H.p (p 0) (p 1) = (G.cv H).p (p 0) (p 1) := by
    simp [Eg.p, Eg.cv, ← Complex.exp_conj, ← Complex.exp_add, map_ofNat]; ring_nf
  rw [FT_ecg hG, FT_ecg hH, this, ← heat_ep, ht2]; simp; /-> ⊢ ↑(heat u (p 0)) * ↑(heat v (p 1)) * (↑(Tp (p 0)) + ↑β * ↑(Tp (p 1))) ^ j * (G.cv H).p (p 0) (p 1) = (↑(Tp (p 0)) + ↑β * ↑(Tp (p 1))) ^ j * (↑(heat u (p 0)) * ↑(heat v (p 1)) * (G.cv H).p (p 0) (p 1)) -/ ring

def Eg.den (G : Eg) (v w γ : ℝ) : ℝ := 1 + γ * (G.a * v ^ 2 + 2 * G.b * v * w + G.c * w ^ 2)

def Eg.mul (G : Eg) (v w γ Z : ℝ) : Eg :=
  ⟨(G.a + γ * G.det * w ^ 2) / G.den v w γ, (G.b - γ * G.det * v * w) / G.den v w γ, (G.c + γ * G.det * v ^ 2) / G.den v w γ,
    G.s - γ * (G.a * v + G.b * w) * (v * G.s + w * G.t - Z) / G.den v w γ, G.t - γ * (G.b * v + G.c * w) * (v * G.s + w * G.t - Z) / G.den v w γ⟩

def Eg.fac (G : Eg) (v w γ Z : ℝ) : ℝ := Real.exp (-(γ * (v * G.s + w * G.t - Z) ^ 2 / G.den v w γ)) / (G.den v w γ * √(G.den v w γ))

lemma Eg.ok.den {G : Eg} (h : G.ok) (v w : ℝ) {γ : ℝ} (hγ : 0 ≤ γ) : 0 < G.den v w γ := by
  have : 0 ≤ G.a * v ^ 2 + 2 * G.b * v * w + G.c * w ^ 2 := by
    refine le_of_mul_le_mul_left ?_ h.1
    --> ⊢ G.c * 0 ≤ G.c * (G.a * v ^ 2 + 2 * G.b * v * w + G.c * w ^ 2)
    have := mul_nonneg h.2.le (sq_nonneg v); rw [Eg.det] at this; /-> this : 0 ≤ (G.a * G.c - G.b ^ 2) * v ^ 2 -/ nlinarith [sq_nonneg (G.b * v + G.c * w)]
  unfold Eg.den; /-> ⊢ 0 < 1 + γ * (G.a * v ^ 2 + 2 * G.b * v * w + G.c * w ^ 2) -/ positivity

lemma Eg.ok.mul_det {G : Eg} (h : G.ok) (v w : ℝ) {γ : ℝ} (hγ : 0 ≤ γ) (Z : ℝ) : (G.mul v w γ Z).det = G.det / G.den v w γ := by
  have := h.den v w hγ
  --> this : 0 < G.den v w γ
  rw [Eg.det]; simp only [Eg.mul]; field_simp; simp only [Eg.den, Eg.det]; /-> ⊢ (G.a + γ * (G.a * G.c - G.b ^ 2) * w ^ 2) * (G.c + γ * (G.a * G.c - G.b ^ 2) * v ^ 2) - (G.b - γ * (G.a * G.c - G.b ^ 2) * w * v) ^ 2 = (G.a * G.c - G.b ^ 2) * (1 + γ * (G.a * v ^ 2 + 2 * G.b * v * w + G.c * w ^ 2)) -/ ring

lemma Eg.ok.mul {G : Eg} (h : G.ok) (v w : ℝ) {γ : ℝ} (hγ : 0 ≤ γ) (Z : ℝ) : (G.mul v w γ Z).ok := by
  have := h.den v w hγ; have := h.1; have := h.2
  --> this✝¹ : 0 < G.den v w γ;  this✝ : 0 < G.c;  this : 0 < G.det
  exact ⟨by simp only [Eg.mul]; positivity, by rw [h.mul_det v w hγ]; /-> ⊢ 0 < G.det / G.den v w γ -/ positivity⟩

def gau2 (v w γ Z : ℝ) (x : Om 2) : ℝ := gau γ Z (v • x 0 + w • x 1)

lemma gau2_temp (v w : ℝ) {γ : ℝ} (h : 0 ≤ γ) (Z : ℝ) : (gau2 v w γ Z).HasTemperateGrowth :=
  (gau_temp h Z).comp (f := fun x : Om 2 => v • x 0 + w • x 1) (v • ContinuousLinearMap.proj 0 + w • ContinuousLinearMap.proj 1 : Om 2 →L[ℝ] Space).hasTemperateGrowth

lemma mul_ecg {G : Eg} (h : G.ok) (v w : ℝ) {γ : ℝ} (hγ : 0 ≤ γ) (Z : ℝ) : mulS (gau2 v w γ Z) (ecg G) = G.fac v w γ Z • ecg (G.mul v w γ Z) := by
  have he := h.den v w hγ; have hd := h.2
  --> he : 0 < G.den v w γ;  hd : 0 < G.det
  ext x; rw [mulS_apply (gau2_temp v w hγ Z), SchwartzMap.smul_apply, ecg_apply h, ecg_apply (h.mul v w hγ Z), Complex.real_smul]; norm_cast
  --> x : Om 2  ⊢ gau2 v w γ Z x * G.v (x 0) (x 1) = G.fac v w γ Z * (G.mul v w γ Z).v (x 0) (x 1)
  have hq : ∀ x y, (G.mul v w γ Z).q x y = G.q x y + γ * (v * x + w * y) ^ 2 := fun x y => by
    --> x y : ℝ  ⊢ (G.mul v w γ Z).q x y = G.q x y + γ * (v * x + w * y) ^ 2
    rw [Eg.q, h.mul_det v w hγ]; simp only [Eg.mul, Eg.q]; field_simp; /-> ⊢ x * ((G.c + γ * G.det * v ^ 2) * x - 2 * (G.b - γ * G.det * v * w) * y) + y ^ 2 * (G.a + γ * G.det * w ^ 2) = x * (G.c * x - 2 * G.b * y) + y ^ 2 * G.a + γ * G.det * (v * x + w * y) ^ 2 -/ ring
  have hs : ∀ x y k, G.q (x + k * (G.a * v + G.b * w)) (y + k * (G.b * v + G.c * w)) = G.q x y + 2 * k * (v * x + w * y) + k ^ 2 * (G.a * v ^ 2 + 2 * G.b * v * w + G.c * w ^ 2) := fun x y k => by
    --> x y k : ℝ
    --> ⊢ G.q (x + k * (G.a * v + G.b * w)) (y + k * (G.b * v + G.c * w)) = G.q x y + 2 * k * (v * x + w * y) + k ^ 2 * (G.a * v ^ 2 + 2 * G.b * v * w + G.c * w ^ 2)
    simp only [Eg.q]; field_simp; rw [Eg.det]; /-> ⊢ (x + k * (G.a * v + G.b * w)) * (G.c * (x + k * (G.a * v + G.b * w)) - G.b * 2 * (y + k * (v * G.b + G.c * w))) + G.a * (y + k * (v * G.b + G.c * w)) ^ 2 = x * (G.c * x - G.b * 2 * y) + G.a * y ^ 2 + k * 2 * (G.a * G.c - G.b ^ 2) * (x * v + w * y) + k ^ 2 * (G.a * G.c - G.b ^ 2) * (v * (G.a * v + G.b * w * 2) + G.c * w ^ 2) -/ ring
  simp only [Eg.v, hq, h.mul_det v w hγ, Eg.fac, gau2, gau]
  rw [div_mul_div_comm (Real.exp _), ← mul_div_assoc (Real.exp _), ← Real.exp_add, ← Real.exp_add]; congr 1
  · congr 1
    rw [show x 0 2 - (G.mul v w γ Z).s = x 0 2 - G.s + γ * (v * G.s + w * G.t - Z) / G.den v w γ * (G.a * v + G.b * w) by simp only [Eg.mul]; /-> ⊢ (x 0).ofLp 2 - (G.s - γ * (G.a * v + G.b * w) * (v * G.s + w * G.t - Z) / G.den v w γ) = … -/ ring,
      show x 1 2 - (G.mul v w γ Z).t = x 1 2 - G.t + γ * (v * G.s + w * G.t - Z) / G.den v w γ * (G.b * v + G.c * w) by simp only [Eg.mul]; ring, hs]
    obtain ⟨k, rfl⟩ : ∃ k, Z = v * G.s + w * G.t - k * G.den v w γ := ⟨(v * G.s + w * G.t - Z) / G.den v w γ, by field_simp; /-> ⊢ Z = v * G.s + w * G.t - (v * G.s + w * G.t - Z) -/ ring⟩
    rw [sub_sub_cancel, show γ * (k * G.den v w γ) / G.den v w γ = γ * k by field_simp, show γ * (k * G.den v w γ) ^ 2 / G.den v w γ = γ * k ^ 2 * G.den v w γ by field_simp]
    simp only [PiLp.add_apply, PiLp.smul_apply, smul_eq_mul, Eg.den]; ring
  --> ⊢ π ^ 3 * (G.det * √G.det) = G.den v w γ * √(G.den v w γ) * (π ^ 3 * (G.det / G.den v w γ * √(G.det / G.den v w γ)))
  · rw [Real.sqrt_div hd.le]; /-> ⊢ π ^ 3 * (G.det * √G.det) = G.den v w γ * √(G.den v w γ) * (π ^ 3 * (G.det / G.den v w γ * (√G.det / √(G.den v w γ)))) -/ field_simp

def p2 : S1 →ₗ[ℝ] S1 →ₗ[ℝ] SN 2 := LinearMap.mk₂ ℝ (fun f g => pr ![f, g])
  (fun _ _ _ => by ext; simp [pr_apply, add_mul]) (fun _ _ _ => by ext; /-> x✝ : Om 2  ⊢ (pr ![x✝³ • x✝², x✝¹]) x✝ = (x✝³ • pr ![x✝², x✝¹]) x✝ -/ simp [pr_apply, mul_assoc])
  (fun _ _ _ => by ext; simp [pr_apply, mul_add]) (fun _ _ _ => by ext; /-> x✝ : Om 2  ⊢ (pr ![x✝², x✝³ • x✝¹]) x✝ = (x✝³ • pr ![x✝², x✝¹]) x✝ -/ simp [pr_apply, mul_left_comm])

@[simp] lemma p2_apply (f g : S1) (x : Om 2) : p2 f g x = f (x 0) * g (x 1) := by simp [p2, pr_apply]

lemma FT_p2 (f g : S1) : FT (p2 f g) = p2 (F1 f) (F1 g) := by ext; /-> x✝ : Om 2  ⊢ (FT ((p2 f) g)) x✝ = ((p2 (F1 f)) (F1 g)) x✝ -/ simp [p2, FT_pr, pr_apply]

lemma cip_p2 (μ ν : Space → ℝ) (f g f' g' : S1) : cip (fun x : Om 2 => μ (x 0) * ν (x 1)) (p2 f g) (p2 f' g') = cip μ f f' * cip ν g g' := by
  simpa [p2] using cip_pr ![μ, ν] ![f, g] ![f', g']

def Eg.con (G : Eg) (P : Pm) : Pm := ⟨G.a - G.b ^ 2 / (G.c + P.A), G.a - G.b ^ 2 / (G.c + P.B), G.s - G.b * (G.t - P.Z) / (G.c + P.B)⟩

def Eg.cf (G : Eg) (k : ℕ) (P : Pm) : ℝ := (G.b / (G.c + P.A)) ^ k / (π * (G.c + P.A)) * n1 (G.c + P.B) (G.t - P.Z)

lemma Eg.ok.con {G : Eg} (h : G.ok) {P : Pm} (hP : P.ok) : (G.con P).ok := by
  have := h.2; rw [Eg.det] at this
  --> this : 0 < G.a * G.c - G.b ^ 2
  constructor <;> simp only [Eg.con] <;> rw [sub_pos, div_lt_iff₀ (by linarith [h.1, hP.1, hP.2])] <;> nlinarith [mul_pos h.a hP.1, mul_pos h.a hP.2]

lemma Pm.ok.sh {P : Pm} (h : P.ok) {u : ℝ} (hu : 0 ≤ u) : (P.sh u).ok := ⟨add_pos_of_pos_of_nonneg h.1 hu, add_pos_of_pos_of_nonneg h.2 hu⟩

lemma con_int {G : Eg} (h : G.ok) (m : ℤ) {P : Pm} (hP : P.ok) (p : Space) :
    ∫ q, conj (pg m P q) * G.p p q = G.cf m.natAbs P * pg (-m) (G.con P) p := by
  have ha := add_pos h.1 hP.1; have hb := add_pos h.1 hP.2
  --> ha : 0 < G.c + P.A;  hb : 0 < G.c + P.B
  have := master1 (a := π ^ 2 * (G.c + P.A)) (b := π ^ 2 * (G.c + P.B)) (by positivity) (by positivity) (-π ^ 2 * G.b) (-2 * π ^ 2 * G.b * p 2 - 2 * π * I * (G.t - P.Z)) p (-m)
  replace := congrArg ((I * π) ^ m.natAbs * Complex.exp (qg (π ^ 2 * G.a) (π ^ 2 * G.a) 0 0 (-2 * π * I * G.s) p) * ·) this
  simp only [← integral_const_mul] at this
  refine Eq.trans (integral_congr_ae (ae_of_all _ fun x => ?_)) (this.trans ?_)
  --> x : Space
  --> ⊢ (fun q => …) x = (I * ↑π) ^ m.natAbs * Complex.exp (qg (π ^ 2 * G.a) (π ^ 2 * G.a) 0 0 (-2 * ↑π * I * ↑G.s) p) * (wm (-m) x * Complex.exp (qg (π ^ 2 * (G.c + P.A)) (π ^ 2 * (G.c + P.B)) (-↑π ^ 2 * ↑G.b * wb p) (-↑π ^ 2 * ↑G.b * wz p) (-2 * ↑π ^ 2 * ↑G.b * ↑(p.ofLp 2) - 2 * ↑π * I * (↑G.t - ↑P.Z)) x))
  · dsimp only; rw [conj_pg, Eg.p, mul_mul_mul_comm _ (Complex.exp _), mul_assoc _ (Complex.exp _), ← Complex.exp_add, ← Complex.exp_add]; congr 2
    --> ⊢ qg (π ^ 2 * P.A) (π ^ 2 * P.B) 0 0 (2 * ↑π * I * ↑P.Z) x + (-↑(π ^ 2 * (G.a * ‖p‖ ^ 2 + 2 * G.b * inner ℝ p x + G.c * ‖x‖ ^ 2)) - 2 * ↑π * I * ↑(G.s * p.ofLp 2 + G.t * x.ofLp 2)) = qg (π ^ 2 * G.a) (π ^ 2 * G.a) 0 0 (-2 * ↑π * I * ↑G.s) p + qg (π ^ 2 * (G.c + P.A)) (π ^ 2 * (G.c + P.B)) (-↑π ^ 2 * ↑G.b * wb p) (-↑π ^ 2 * ↑G.b * wz p) … x
    simp only [qg, inn, nsq, wz, wb]; push_cast; ring_nf; simp only [Complex.I_sq]; ring
  · rw [pref ha hb, Int.natAbs_neg]; simp only [pg, Eg.cf, n1, Eg.con, Int.natAbs_neg]
    generalize G.c + P.A = a at *; generalize G.c + P.B = b at *
    --> a : ℝ;  ha : 0 < a;  b : ℝ;  hb : 0 < b  ⊢ (long)
    have hA : (a : ℂ) ≠ 0 := by exact_mod_cast ha.ne'
    have hB : (b : ℂ) ≠ 0 := by exact_mod_cast hb.ne'
    have hp : (π : ℂ) ≠ 0 := by simp
    have aux : ∀ (x y z w e1 e2 e3 e4 c1 c2 W : ℂ) (n : ℕ), x * y = z * w → e1 + e2 = e3 + e4 →
        x ^ n * Complex.exp e1 * (1 / c1 / c2 * Complex.exp e2 * (y ^ n * W)) = z ^ n / c1 * (Complex.exp e3 / c2) * (w ^ n * W * Complex.exp e4) := by
      intro x y z w e1 e2 e3 e4 c1 c2 W n h1 h2
      --> x y z w e1 e2 e3 e4 c1 c2 W : ℂ;  n : ℕ;  h1 : x * y = z * w;  h2 : e1 + e2 = e3 + e4
      calc _ = (x * y) ^ n * Complex.exp (e1 + e2) * W / c1 / c2 := by rw [Complex.exp_add]; /-> ⊢ … = (x * y) ^ n * (Complex.exp e1 * Complex.exp e2) * W / c1 / c2 -/ ring
        _ = _ := by rw [h1, h2, Complex.exp_add]; /-> ⊢ (z * w) ^ n * (Complex.exp e3 * Complex.exp e4) * W / c1 / c2 = … -/ ring
    push_cast; apply aux
    --> ⊢ I * ↑π * (-↑π ^ 2 * ↑G.b / (↑π ^ 2 * ↑a)) = ↑G.b / ↑a * (-I * ↑π)
    · field_simp
    --> ⊢ qg (π ^ 2 * G.a) (π ^ 2 * G.a) 0 0 (-2 * ↑π * I * ↑G.s) p + ((-↑π ^ 2 * ↑G.b) ^ 2 * (↑(p.ofLp 0) ^ 2 + ↑(p.ofLp 1) ^ 2) / (↑π ^ 2 * ↑a) + (-2 * ↑π ^ 2 * ↑G.b * ↑(p.ofLp 2) - 2 * ↑π * I * (↑G.t - ↑P.Z)) ^ 2 / (4 * (↑π ^ 2 * ↑b))) = -((↑G.t - ↑P.Z) ^ 2 / ↑b) + qg (π ^ 2 * (G.a - G.b ^ 2 / a)) (π ^ 2 * (G.a - G.b ^ 2 / b)) 0 0 (-2 * ↑π * I * (↑G.s - ↑G.b * (↑G.t - ↑P.Z) / ↑b)) p
    · simp only [qg]; push_cast; field_simp; ring_nf; simp only [Complex.I_sq]; ring

lemma qN_con (j : ℕ) {u v : ℝ} (hu : 0 ≤ u) (hv : 0 ≤ v) {G : Eg} (h : G.ok) (m : ℤ) {P : Pm} (hP : P.ok) (f : S1) :
    qN (ht2 j 0 u v) (p2 f (prim m P)) (ecg G) = G.cf m.natAbs (P.sh v) * q1 (fun p => heat u p * Tp p ^ j) f (prim (-m) (G.con (P.sh v))) := by
  have A := adm_ht2 j le_rfl hu hv
  --> A : Adm (ht2 j 0 u v)
  rw [qN_def, q1_def, ip_cip A, ip_cip (adm_heatT hu j), ← Complex.re_ofReal_mul, cip, cip, (int2 (A.int _ _)).2, ← integral_const_mul]
  --> ⊢ (∫ (x : Space) (y : Space), ↑(ht2 j 0 u v ![x, y]) * ((starRingEnd ℂ) ((FT ((p2 f) (prim m P))) ![x, y]) * (FT (ecg G)) ![x, y])).re = (∫ (a : Space), ↑(G.cf m.natAbs (P.sh v)) * (↑(heat u a * Tp a ^ j) * ((starRingEnd ℂ) ((F1 f) a) * (F1 (prim (-m) (G.con (P.sh v)))) a))).re
  congr 2; ext p
  --> p : Space
  --> ⊢ ∫ (y : Space), ↑(ht2 j 0 u v ![p, y]) * ((starRingEnd ℂ) ((FT ((p2 f) (prim m P))) ![p, y]) * (FT (ecg G)) ![p, y]) = ↑(G.cf m.natAbs (P.sh v)) * (↑(heat u p * Tp p ^ j) * ((starRingEnd ℂ) ((F1 f) p) * (F1 (prim (-m) (G.con (P.sh v)))) p))
  rw [F1_prim _ (h.con (hP.sh hv)), mul_left_comm, mul_left_comm _ (conj _), ← con_int h m (hP.sh hv), ← integral_const_mul, ← integral_const_mul]
  --> ⊢ … = ∫ (a : Space), ↑(heat u p * Tp p ^ j) * ((starRingEnd ℂ) ((F1 f) p) * ((starRingEnd ℂ) (pg m (P.sh v) a) * G.p p a))
  congr 1; ext q; simp [FT_p2, FT_ecg h, ht2, ← heat_pg, F1_prim m hP]; /-> q : Space  ⊢ ↑(heat u p) * ↑(heat v q) * ↑(Tp p) ^ j * ((starRingEnd ℂ) ((F1 f) p) * (starRingEnd ℂ) (pg m P q) * G.p p q) = ↑(heat u p) * ↑(Tp p) ^ j * ((starRingEnd ℂ) ((F1 f) p) * (↑(heat v q) * (starRingEnd ℂ) (pg m P q) * G.p p q)) -/ ring

lemma cip_sg_prim {A u : ℝ} (hA : 0 < A) (hu : 0 ≤ u) (c : Space) (m : ℤ) {P : Pm} (hP : P.ok) :
    cip (heat u) (F1 (sg A c)) (F1 (prim m P)) = wm m c * ng m.natAbs (P.sh (A + u)) c := by
  obtain ⟨ha, hb⟩ := hP.sh (add_nonneg hA.le hu)
  --> ha : 0 < (P.sh (A + u)).A;  hb : 0 < (P.sh (A + u)).B
  have := master1 (a := π ^ 2 * (P.sh (A + u)).A) (b := π ^ 2 * (P.sh (A + u)).B) (by positivity) (by positivity) (π * I) (2 * π * I * (c 2 - P.Z)) c m
  replace := congrArg ((-I * π) ^ m.natAbs * ·) this
  simp only [← integral_const_mul] at this
  refine Eq.trans (integral_congr_ae (ae_of_all _ fun x => ?_)) (this.trans ?_)
  --> x : Space
  --> ⊢ (fun x => ↑(heat u x) * ((starRingEnd ℂ) ((F1 (sg A c)) x) * (F1 (prim m P)) x)) x = (-I * ↑π) ^ m.natAbs * (wm m x * Complex.exp (qg (π ^ 2 * (P.sh (A + u)).A) (π ^ 2 * (P.sh (A + u)).B) (↑π * I * wb c) (↑π * I * wz c) (2 * ↑π * I * (↑(c.ofLp 2) - ↑P.Z)) x))
  · simp only [F1_sg hA, F1_prim m hP, pg, heat, Complex.ofReal_exp, ← Complex.exp_conj]
    --> ⊢ Complex.exp ↑(-(u * Tp x / 2)) * (Complex.exp ((starRingEnd ℂ) (-2 * ↑π * I * ↑(inner ℝ c x) - ↑(π ^ 2 * A * ‖x‖ ^ 2))) * ((-I * ↑π) ^ m.natAbs * wm m x * Complex.exp (qg (π ^ 2 * P.A) (π ^ 2 * P.B) 0 0 (-2 * ↑π * I * ↑P.Z) x))) = …
    rw [mul_left_comm (Complex.exp _) (_ * wm m x), mul_left_comm (Complex.exp _) (_ * wm m x), ← Complex.exp_add, ← Complex.exp_add, mul_assoc _ (wm m x)]; congr 3
    --> ⊢ ↑(-(u * Tp x / 2)) + ((starRingEnd ℂ) … + qg (π ^ 2 * P.A) (π ^ 2 * P.B) 0 0 (-2 * ↑π * I * ↑P.Z) x) = qg (π ^ 2 * (P.sh (A + u)).A) (π ^ 2 * (P.sh (A + u)).B) (↑π * I * wb c) (↑π * I * wz c) (2 * ↑π * I * (↑(c.ofLp 2) - ↑P.Z)) x
    simp only [Tp, inn, nsq]; simp [qg, wz, wb, map_ofNat, Pm.sh]; ring_nf; simp
  --> ⊢ (-I * ↑π) ^ m.natAbs * (↑(π / (π ^ 2 * (P.sh (A + u)).A) * √(π / (π ^ 2 * (P.sh (A + u)).B))) * Complex.exp ((↑π * I) ^ 2 * (↑(c.ofLp 0) ^ 2 + ↑(c.ofLp 1) ^ 2) / ↑(π ^ 2 * (P.sh (A + u)).A) + (2 * ↑π * I * (↑(c.ofLp 2) - ↑P.Z)) ^ 2 / (4 * ↑(π ^ 2 * (P.sh (A + u)).B))) * ((↑π * I / ↑(π ^ 2 * (P.sh (A + u)).A)) ^ m.natAbs * wm m c)) = …
  · rw [pref ha hb]; simp only [ng, n1, div_mul_div_comm, ← Real.exp_add, show (P.sh (A + u)).Z = P.Z from rfl]
    --> ⊢ (-I * ↑π) ^ m.natAbs * (↑(1 / (π * (P.sh (A + u)).A) / √(π * (P.sh (A + u)).B)) * … * …) = wm m c * ↑(rexp (-((c.ofLp 0 ^ 2 + c.ofLp 1 ^ 2) / (P.sh (A + u)).A) + -((c.ofLp 2 - P.Z) ^ 2 / (P.sh (A + u)).B)) / (π * (P.sh (A + u)).A ^ (m.natAbs + 1) * √(π * (P.sh (A + u)).B)))
    generalize (P.sh (A + u)).A = a at *; generalize (P.sh (A + u)).B = b at *
    --> a : ℝ;  ha : 0 < a;  b : ℝ;  hb : 0 < b
    --> ⊢ (-I * ↑π) ^ m.natAbs * (↑(1 / (π * a) / √(π * b)) * Complex.exp (… / ↑(π ^ 2 * a) + … / (4 * ↑(π ^ 2 * b))) * ((↑π * I / ↑(π ^ 2 * a)) ^ m.natAbs * wm m c)) = wm m c * ↑(rexp (-((c.ofLp 0 ^ 2 + c.ofLp 1 ^ 2) / a) + -((c.ofLp 2 - P.Z) ^ 2 / b)) / (π * a ^ (m.natAbs + 1) * √(π * b)))
    have hA : (a : ℂ) ≠ 0 := by exact_mod_cast ha.ne'
    have hB : (b : ℂ) ≠ 0 := by exact_mod_cast hb.ne'
    have hp : (π : ℂ) ≠ 0 := by simp
    push_cast
    --> ⊢ (-I * ↑π) ^ m.natAbs * (1 / (↑π * ↑a) / ↑√(π * b) * Complex.exp (… / (↑π ^ 2 * ↑a) + … / (4 * (↑π ^ 2 * ↑b))) * ((↑π * I / (↑π ^ 2 * ↑a)) ^ m.natAbs * wm m c)) = wm m c * (Complex.exp (-((↑(c.ofLp 0) ^ 2 + ↑(c.ofLp 1) ^ 2) / ↑a) + -((↑(c.ofLp 2) - ↑P.Z) ^ 2 / ↑b)) / (↑π * ↑a ^ (m.natAbs + 1) * ↑√(π * b)))
    rw [mul_left_comm, ← mul_assoc (_ ^ _), ← mul_pow, show -I * π * (π * I / (π ^ 2 * a)) = (a : ℂ)⁻¹ by field_simp; /-> ⊢ -I ^ 2 = 1 -/ simp,
      show (π * I) ^ 2 * ((c 0 : ℂ) ^ 2 + (c 1 : ℂ) ^ 2) / (π ^ 2 * a) + (2 * π * I * (c 2 - P.Z)) ^ 2 / (4 * (π ^ 2 * b)) = -(((c 0 : ℂ) ^ 2 + (c 1 : ℂ) ^ 2) / a) + -(((c 2 : ℂ) - P.Z) ^ 2 / b) by
        simp only [mul_pow, Complex.I_sq]; field_simp; /-> ⊢ -((↑(c.ofLp 0) ^ 2 + ↑(c.ofLp 1) ^ 2) * 4 * ↑b) + -(↑a * 2 ^ 2 * (↑(c.ofLp 2) - ↑P.Z) ^ 2) = 4 * (-((↑(c.ofLp 0) ^ 2 + ↑(c.ofLp 1) ^ 2) * ↑b) + -(↑a * (↑(c.ofLp 2) - ↑P.Z) ^ 2)) -/ ring]
    --> ⊢ 1 / (↑π * ↑a) / ↑√(π * b) * … * ((↑a)⁻¹ ^ m.natAbs * wm m c) = wm m c * (Complex.exp (-((↑(c.ofLp 0) ^ 2 + ↑(c.ofLp 1) ^ 2) / ↑a) + -((↑(c.ofLp 2) - ↑P.Z) ^ 2 / ↑b)) / …)
    ring

end


section
variable {E : Type*} [NormedAddCommGroup E] [NormedSpace ℝ E] [FiniteDimensional ℝ E] [MeasureSpace E] [BorelSpace E]
  [(volume : Measure E).IsAddHaarMeasure]

lemma hasD (f : 𝓢(E,ℂ)) (x v : E) (t : ℝ) : HasDerivAt (fun t : ℝ => f (x + t • v)) (∂_{v} f (x + t • v)) t := …  -- left out, as it's much like another proof

lemma hardy_eps (L : E →L[ℝ] Space) (c : Space) (v : Fin 3 → E) (hv : ∀ k, L (v k) = ek k) {ε : ℝ} (hε : 0 < ε) (f : 𝓢(E,ℂ)) :
    Adm (fun x => 1 / (‖L x - c‖ ^ 2 + ε)) ∧ ip (fun x => 1 / (‖L x - c‖ ^ 2 + ε)) f f ≤ 4 * ∑ k, ip w1 (∂_{v k} f) (∂_{v k} f) := by
  set D : E → ℝ := fun x => ‖L x - c‖ ^ 2 + ε with hD
  set y : Fin 3 → E → ℝ := fun k x => (L x - c) k with hy
  have cD : Continuous D := by fun_prop
  have cy : ∀ k, Continuous (y k) := by intro k; /-> k : Fin 3 -/ fun_prop
  have eD : ∀ x, D x = y 0 x ^ 2 + y 1 x ^ 2 + y 2 x ^ 2 + ε := fun x => by simp only [hD, hy, nsq]
  have Dy : ∀ k x, y k x ^ 2 + ε ≤ D x := fun k x => by
    --> k : Fin 3;  x : E  ⊢ y k x ^ 2 + ε ≤ D x
    rw [eD]; /-> ⊢ y k x ^ 2 + ε ≤ y 0 x ^ 2 + y 1 x ^ 2 + y 2 x ^ 2 + ε -/ fin_cases k <;> simp <;> nlinarith [sq_nonneg (y 0 x), sq_nonneg (y 1 x), sq_nonneg (y 2 x)]
  have De : ∀ x, ε ≤ D x := fun x => by nlinarith [Dy 0 x]
  have D0 : ∀ x, 0 < D x := fun x => hε.trans_le (De x)
  have yl : ∀ k x (t : ℝ), y k (x + t • v k) = y k x + t := fun k x t => by simp [hy, hv, ek]; /-> k : Fin 3;  x : E;  t : ℝ  ⊢ (L x).ofLp k + t - c.ofLp k = (L x).ofLp k - c.ofLp k + t -/ ring
  have Dl : ∀ k x (t : ℝ), D (x + t • v k) = D x + t * (2 * y k x + t) := fun k x t => by
    --> k : Fin 3;  x : E;  t : ℝ  ⊢ D (x + t • v k) = D x + t * (2 * y k x + t)
    rw [eD, eD]; /-> ⊢ y 0 (x + t • v k) ^ 2 + y 1 (x + t • v k) ^ 2 + y 2 (x + t • v k) ^ 2 + ε = y 0 x ^ 2 + y 1 x ^ 2 + y 2 x ^ 2 + ε + t * (2 * y k x + t) -/ fin_cases k <;> simp [hy, hv, ek] <;> ring
  change Adm (fun x => 1 / D x) ∧ ip (fun x => 1 / D x) f f ≤ _
  --> ⊢ (Adm fun x => 1 / D x) ∧ ((ip fun x => 1 / D x) f) f ≤ 4 * ∑ k, ((ip w1) (∂_{v k} f)) (∂_{v k} f)
  clear_value D y; clear hD hy
  have A0 : Adm fun x => 1 / D x := (Adm.const (1 / ε)).of_le (by fun_prop) fun x => by
    --> x : E  ⊢ |1 / D x| ≤ 1 / ε
    rw [abs_of_pos (one_div_pos.2 (D0 x))]; /-> ⊢ 1 / D x ≤ 1 / ε -/ exact one_div_le_one_div_of_le hε (De x)
  have A2 : ∀ k, Adm fun x => (y k x / D x) ^ 2 := fun k => A0.of_le (by have := cy k; fun_prop) fun x => by
    --> k : Fin 3;  x : E  ⊢ |(y k x / D x) ^ 2| ≤ 1 / D x
    have := D0 x; rw [abs_sq]; field_simp; /-> this : 0 < D x  ⊢ y k x ^ 2 ≤ D x -/ linarith [Dy k x]
  have A1 : ∀ k, Adm fun x => y k x / D x := fun k => ((A2 k).add (Adm.const 1)).of_le (by have := cy k; fun_prop) fun x => by
    --> k : Fin 3;  x : E  ⊢ |y k x / D x| ≤ (y k x / D x) ^ 2 + 1
    rw [abs_le]; /-> ⊢ -((y k x / D x) ^ 2 + 1) ≤ y k x / D x ∧ y k x / D x ≤ (y k x / D x) ^ 2 + 1 -/ constructor <;> nlinarith [sq_nonneg (y k x / D x + 1), sq_nonneg (y k x / D x - 1)]
  refine ⟨A0, ?_⟩
  --> ⊢ ((ip fun x => 1 / D x) f) f ≤ 4 * ∑ k, ((ip w1) (∂_{v k} f)) (∂_{v k} f)
  have k1 : ∀ k, ip (fun x => 1 / D x) f f ≤ 5 / 2 * ip (fun x => (y k x / D x) ^ 2) f f + 2 * ip w1 (∂_{v k} f) (∂_{v k} f) := by
    intro k
    --> k : Fin 3
    have A3 := A0.sub ((A2 k).cmul 2)
    --> A3 : Adm fun x => 1 / D x - 2 * (y k x / D x) ^ 2
    have h1 : ip (fun x => y k x / D x) f ((2:ℝ) • ∂_{v k} f) = -ip (fun x => 1 / D x - 2 * (y k x / D x) ^ 2) f f := by
      rw [ip_eq (A1 k), ip_eq A3]
      --> ⊢ ∫ (x : E), y k x / D x * dt (f x) ((2 • ∂_{v k} f) x) = -∫ (x : E), (1 / D x - 2 * (y k x / D x) ^ 2) * dt (f x) (f x)
      refine integral_bilinear_hasLineDerivAt_right_eq_neg_left_of_integrable (B := ContinuousLinearMap.mul ℝ ℝ) (v := v k) (A3.int' f f) ((A1 k).int' _ _) ((A1 k).int' f f) ?_ ?_
      --> ⊢ ∀ x ∈ tsupport fun x => dt (f x) (f x), HasLineDerivAt ℝ (fun x => y k x / D x) (1 / D x - 2 * (y k x / D x) ^ 2) x (v k)
      · intro x _; simp only [HasLineDerivAt, yl, Dl]
        --> x : E;  a✝ : x ∈ tsupport fun x => dt (f x) (f x)
        --> ⊢ HasDerivAt (fun t => (y k x + t) / (D x + t * (2 * y k x + t))) (1 / D x - 2 * (y k x / D x) ^ 2) 0
        have i := hasDerivAt_id' (0:ℝ); have := D0 x
        --> i : HasDerivAt (fun x => x) 1 0;  this : 0 < D x
        refine ((i.const_add _).fun_div ((i.fun_mul (i.const_add _)).const_add _) (by simp [this.ne'])).congr_deriv ?_
        --> ⊢ (1 * (D x + 0 * (2 * y k x + 0)) - (y k x + 0) * (1 * (2 * y k x + 0) + 0 * 1)) / (D x + 0 * (2 * y k x + 0)) ^ 2 = 1 / D x - 2 * (y k x / D x) ^ 2
        simp; /-> ⊢ (D x - y k x * (2 * y k x)) / D x ^ 2 = (D x)⁻¹ - 2 * (y k x / D x) ^ 2 -/ field_simp
      --> ⊢ ∀ x ∈ tsupport fun x => y k x / D x, HasLineDerivAt ℝ (fun x => dt (f x) (f x)) (dt (f x) ((2 • ∂_{v k} f) x)) x (v k)
      · intro x _
        --> x : E;  a✝ : x ∈ tsupport fun x => y k x / D x
        have a := Complex.reCLM.hasFDerivAt.comp_hasDerivAt _ (hasD f x (v k) 0)
        --> a : HasDerivAt (⇑Complex.reCLM ∘ fun t => f (x + t • v k)) (Complex.reCLM ((∂_{v k} f) (x + 0 • v k))) 0
        have b := Complex.imCLM.hasFDerivAt.comp_hasDerivAt _ (hasD f x (v k) 0)
        --> b : HasDerivAt (⇑Complex.imCLM ∘ fun t => f (x + t • v k)) (Complex.imCLM ((∂_{v k} f) (x + 0 • v k))) 0
        exact ((a.fun_mul a).fun_add (b.fun_mul b)).congr_deriv (by simp [dt]; /-> ⊢ ((∂_{v k} f) x).re * (f x).re + (f x).re * ((∂_{v k} f) x).re + (((∂_{v k} f) x).im * (f x).im + (f x).im * ((∂_{v k} f) x).im) = (f x).re * (2 * ((∂_{v k} f) x).re) + (f x).im * (2 * ((∂_{v k} f) x).im) -/ ring)
    --> h1 : ((ip fun x => y k x / D x) f) (2 • ∂_{v k} f) = -((ip fun x => 1 / D x - 2 * (y k x / D x) ^ 2) f) f
    have h2 := ip_dual (A1 k) (Adm.const 2) ((A2 k).cmul (1 / 2)) (fun x => ⟨two_pos, by linarith⟩) (-∂_{v k} f) f
    --> h2 : 2 * ((ip fun x => y k x / D x) (-∂_{v k} f)) f ≤ ((ip fun x => 2) (-∂_{v k} f)) (-∂_{v k} f) + ((ip fun x => 1 / 2 * (y k x / D x) ^ 2) f) f
    rw [ip_sub A0 ((A2 k).cmul 2), ip_cmul (A2 k), map_smul, smul_eq_mul, ip_symm] at h1
    --> h1 : 2 * ((ip fun x => y k x / D x) (∂_{v k} f)) f = -(((ip fun x => 1 / D x) f) f - 2 * ((ip fun x => (y k x / D x) ^ 2) f) f)
    rw [ip_const, ip_cmul (A2 k)] at h2; simp only [map_neg, LinearMap.neg_apply] at h2; /-> h2 : 2 * -((ip fun x => y k x / D x) (∂_{v k} f)) f ≤ 2 * - -((ip w1) (∂_{v k} f)) (∂_{v k} f) + 1 / 2 * ((ip fun x => (y k x / D x) ^ 2) f) f -/ linarith
  --> k1 : ∀ (k : Fin 3), ((ip fun x => 1 / D x) f) f ≤ 5 / 2 * ((ip fun x => (y k x / D x) ^ 2) f) f + 2 * ((ip w1) (∂_{v k} f)) (∂_{v k} f)
  have k2 := ip_mono (Adm.sum (s := univ) fun k _ => A2 k) A0 (fun x => by have := D0 x; rw [Fin.sum_univ_three]; field_simp; linarith [eD x]) f
  --> k2 : ((ip fun x => ∑ i, (y i x / D x) ^ 2) f) f ≤ ((ip fun x => 1 / D x) f) f
  rw [ip_sum fun k _ => A2 k] at k2; rw [Fin.sum_univ_three] at k2 ⊢
  --> k2 : ((ip fun x => (y 0 x / D x) ^ 2) f) f + ((ip fun x => (y 1 x / D x) ^ 2) f) f + ((ip fun x => (y 2 x / D x) ^ 2) f) f ≤ ((ip fun x => 1 / D x) f) f
  --> ⊢ ((ip fun x => 1 / D x) f) f ≤ 4 * (((ip w1) (∂_{v 0} f)) (∂_{v 0} f) + ((ip w1) (∂_{v 1} f)) (∂_{v 1} f) + ((ip w1) (∂_{v 2} f)) (∂_{v 2} f))
  linarith [k1 0, k1 1, k1 2]

lemma hardy (L : E →L[ℝ] Space) (c : Space) (v : Fin 3 → E) (hv : ∀ k, L (v k) = ek k) {g : E → ℝ} (hg : Measurable g) (g0 : ∀ x, 0 ≤ g x)
    (hl : ∀ x, g x * ‖L x - c‖ ^ 2 ≤ 1) : Adm g ∧ ∀ f, ip g f f ≤ 4 * ∑ k, ip w1 (∂_{v k} f) (∂_{v k} f) := by
  have key : ∀ f : 𝓢(E,ℂ), ∫⁻ x, ENNReal.ofReal (g x * ‖f x‖ ^ 2) ≤ ENNReal.ofReal (4 * ∑ k, ip w1 (∂_{v k} f) (∂_{v k} f)) := by
    intro f
    --> f : 𝓢(E, ℂ)
    have t : ∀ x, Filter.Tendsto (fun n : ℕ => ENNReal.ofReal (g x / (1 + 1 / (n + 1) * g x) * ‖f x‖ ^ 2)) Filter.atTop (𝓝 (ENNReal.ofReal (g x * ‖f x‖ ^ 2))) := fun x => by
      --> x : E
      --> ⊢ Filter.Tendsto (fun n => ENNReal.ofReal (g x / (1 + 1 / (↑n + 1) * g x) * ‖f x‖ ^ 2)) Filter.atTop (𝓝 (ENNReal.ofReal (g x * ‖f x‖ ^ 2)))
      refine ENNReal.tendsto_ofReal (Filter.Tendsto.mul_const _ ?_)
      --> ⊢ Filter.Tendsto (fun n => g x / (1 + 1 / (↑n + 1) * g x)) Filter.atTop (𝓝 (g x))
      simpa [Pi.div_def] using (tendsto_const_nhds (x := g x)).div (((tendsto_one_div_add_atTop_nhds_zero_nat (𝕜 := ℝ)).mul_const (g x)).const_add 1) (by simp)
    rw [lintegral_congr fun x => (t x).liminf_eq.symm]
    --> ⊢ ∫⁻ (a : E), Filter.liminf (fun n => ENNReal.ofReal (g a / (1 + 1 / (↑n + 1) * g a) * ‖f a‖ ^ 2)) Filter.atTop ≤ …
    refine (lintegral_liminf_le fun n => by fun_prop).trans (Filter.liminf_le_of_frequently_le' (Filter.Frequently.of_forall fun n => ?_))
    --> n : ℕ  ⊢ ∫⁻ (a : E), … ≤ …
    have hε : (0:ℝ) < 1 / (n + 1) := by positivity
    generalize (1:ℝ) / (n + 1) = ε at hε ⊢
    --> ε : ℝ;  hε : 0 < ε  ⊢ ∫⁻ (a : E), ENNReal.ofReal (g a / (1 + ε * g a) * ‖f a‖ ^ 2) ≤ …
    obtain ⟨A, h⟩ := hardy_eps L c v hv hε f
    --> A : Adm fun x => 1 / (‖L x - c‖ ^ 2 + ε)
    --> h : ((ip fun x => 1 / (‖L x - c‖ ^ 2 + ε)) f) f ≤ 4 * ∑ k, ((ip w1) (∂_{v k} f)) (∂_{v k} f)
    refine le_trans ?_ (ENNReal.ofReal_le_ofReal h)
    --> ⊢ … ≤ ENNReal.ofReal (((ip fun x => 1 / (‖L x - c‖ ^ 2 + ε)) f) f)
    rw [ip_self A, ofReal_integral_eq_lintegral_ofReal (A.2 f) (ae_of_all _ fun x => by dsimp; /-> x : E  ⊢ 0 ≤ 1 / (‖L x - c‖ ^ 2 + ε) * ‖f x‖ ^ 2 -/ positivity)]
    --> ⊢ … ≤ ∫⁻ (x : E), ENNReal.ofReal ((fun x => 1 / (‖L x - c‖ ^ 2 + ε)) x * ‖f x‖ ^ 2)
    refine lintegral_mono fun x => ENNReal.ofReal_le_ofReal (mul_le_mul_of_nonneg_right ?_ (sq_nonneg _))
    --> x : E  ⊢ g x / (1 + ε * g x) ≤ (fun x => 1 / (‖L x - c‖ ^ 2 + ε)) x
    have := g0 x; rw [div_le_div_iff₀ (by positivity) (by positivity)]; /-> this : 0 ≤ g x  ⊢ g x * (‖L x - c‖ ^ 2 + ε) ≤ 1 * (1 + ε * g x) -/ nlinarith [hl x]
  --> key : ∀ (f : 𝓢(E, ℂ)), ∫⁻ (x : E), ENNReal.ofReal (g x * ‖f x‖ ^ 2) ≤ ENNReal.ofReal (4 * ∑ k, ((ip w1) (∂_{v k} f)) (∂_{v k} f))
  have nn : ∀ f : 𝓢(E,ℂ), 0 ≤ᵐ[volume] fun x => g x * ‖f x‖ ^ 2 := fun f => ae_of_all _ fun x => mul_nonneg (g0 x) (sq_nonneg _)
  have A : Adm g := ⟨hg, fun f => ⟨Measurable.aestronglyMeasurable (by fun_prop), (hasFiniteIntegral_iff_ofReal (nn f)).2 ((key f).trans_lt ENNReal.ofReal_lt_top)⟩⟩
  refine ⟨A, fun f => ?_⟩
  --> f : 𝓢(E, ℂ)
  have := key f
  --> this : ∫⁻ (x : E), ENNReal.ofReal (g x * ‖f x‖ ^ 2) ≤ ENNReal.ofReal (4 * ∑ k, ((ip w1) (∂_{v k} f)) (∂_{v k} f))
  rwa [← ofReal_integral_eq_lintegral_ofReal (A.2 f) (nn f), ← ip_self A, ENNReal.ofReal_le_ofReal_iff (mul_nonneg (by norm_num) (sum_nonneg fun _ _ => ps1.pos _))] at this

lemma hardy2 (L : E →L[ℝ] Space) (c : Space) (v : Fin 3 → E) (hv : ∀ k, L (v k) = ek k) {g : E → ℝ} (hg : Measurable g) {a b : ℝ} (hb : 0 < b)
    (hl : ∀ x, (|g x| - a) * ‖L x - c‖ ^ 2 ≤ b) : Adm g ∧ ∀ f, |ip g f f| ≤ a * ip w1 f f + 4 * b * ∑ k, ip w1 (∂_{v k} f) (∂_{v k} f) := by
  obtain ⟨A, h⟩ := hardy L c v hv (g := fun x => max (|g x| - a) 0 / b) (by fun_prop) (fun x => by positivity) fun x => by
    --> x : E  ⊢ max (|g x| - a) 0 / b * ‖L x - c‖ ^ 2 ≤ 1
    rw [div_mul_eq_mul_div, div_le_one hb]; /-> ⊢ max (|g x| - a) 0 * ‖L x - c‖ ^ 2 ≤ b -/ rcases max_cases (|g x| - a) 0 with h | h <;> rw [h.1] <;> linarith [hl x]
  --> A : Adm fun x => max (|g x| - a) 0 / b
  --> h : ∀ (f : 𝓢(E, ℂ)), ((ip fun x => max (|g x| - a) 0 / b) f) f ≤ 4 * ∑ k, ((ip w1) (∂_{v k} f)) (∂_{v k} f)
  have B := (Adm.const a).add (A.cmul b)
  --> B : Adm fun x => a + b * (max (|g x| - a) 0 / b)
  have l : ∀ x, |g x| ≤ a + b * (max (|g x| - a) 0 / b) := fun x => by rw [mul_div_cancel₀ _ hb.ne']; /-> x : E  ⊢ |g x| ≤ a + max (|g x| - a) 0 -/ linarith [le_max_left (|g x| - a) 0]
  have G := B.of_le hg l
  --> G : Adm g
  refine ⟨G, fun f => ?_⟩
  --> f : 𝓢(E, ℂ)
  have h1 := ip_mono G B (fun x => (le_abs_self _).trans (l x)) f
  --> h1 : ((ip g) f) f ≤ ((ip fun x => a + b * (max (|g x| - a) 0 / b)) f) f
  have h2 := ip_mono (G.cmul (-1)) B (fun x => by linarith [neg_le_abs (g x), l x]) f
  --> h2 : ((ip fun x => -1 * g x) f) f ≤ ((ip fun x => a + b * (max (|g x| - a) 0 / b)) f) f
  rw [ip_add (Adm.const a) (A.cmul b), ip_const, ip_cmul A] at h1 h2; rw [ip_cmul G] at h2
  --> h1 : ((ip g) f) f ≤ a * ((ip w1) f) f + b * ((ip fun x => max (|g x| - a) 0 / b) f) f
  --> h2 : -1 * ((ip g) f) f ≤ a * ((ip w1) f) f + b * ((ip fun x => max (|g x| - a) 0 / b) f) f
  have := mul_le_mul_of_nonneg_left (h f) hb.le
  --> this : b * ((ip fun x => max (|g x| - a) 0 / b) f) f ≤ b * (4 * ∑ k, ((ip w1) (∂_{v k} f)) (∂_{v k} f))
  rw [abs_le]; /-> ⊢ -(a * ((ip w1) f) f + …) ≤ ((ip g) f) f ∧ ((ip g) f) f ≤ a * ((ip w1) f) f + 4 * b * ∑ k, ((ip w1) (∂_{v k} f)) (∂_{v k} f) -/ constructor <;> linarith

lemma cutoff (f : 𝓢(E,ℂ)) (χ : 𝓢(E,ℂ)) (h0 : χ 0 = 1) : ∃ F : ℕ → 𝓢(E,ℂ), (∀ n x, F n x = χ ((1 / (n + 1) : ℝ) • x) * f x) ∧
    (∀ μ : E → ℝ, Adm μ → Filter.Tendsto (fun n => ip μ (F n) (F n)) Filter.atTop (𝓝 (ip μ f f))) ∧
    ∀ v : E, Filter.Tendsto (fun n => ip w1 (∂_{v} (F n)) (∂_{v} (F n))) Filter.atTop (𝓝 (ip w1 (∂_{v} f) (∂_{v} f))) := by
  have : ∀ n : ℕ, IsS fun x => χ ((1 / (n + 1) : ℝ) • x) * f x := fun n => isS_mul (χ.hasTemperateGrowth.comp (f := fun x : E => (1 / (n + 1) : ℝ) • x) ((1 / (n + 1) : ℝ) • ContinuousLinearMap.id ℝ E).hasTemperateGrowth) f
  choose F hF using this
  --> F : ℕ → 𝓢(E, ℂ);  hF : ∀ (n : ℕ), ⇑(F n) = fun x => χ ((1 / (↑n + 1)) • x) * f x
  have key : ∀ μ : E → ℝ, Adm μ → ∀ (G : ℕ → 𝓢(E,ℂ)) (g ξ : 𝓢(E,ℂ)), (∀ (n : ℕ) x, G n x = χ ((1 / (n + 1) : ℝ) • x) * g x + (1 / (n + 1) : ℝ) * ξ ((1 / (n + 1) : ℝ) • x) * f x) →
      Filter.Tendsto (fun n => ip μ (G n) (G n)) Filter.atTop (𝓝 (ip μ g g)) := by
    intro μ A G g ξ e
    --> μ : E → ℝ;  A : Adm μ;  G : ℕ → 𝓢(E, ℂ);  g ξ : 𝓢(E, ℂ)
    --> e : ∀ (n : ℕ) (x : E), (G n) x = χ ((1 / (↑n + 1)) • x) * g x + ↑(1 / (↑n + 1)) * ξ ((1 / (↑n + 1)) • x) * f x
    simp only [ip_self A]
    --> ⊢ Filter.Tendsto (fun n => ∫ (x : E), μ x * ‖(G n) x‖ ^ 2) Filter.atTop (𝓝 (∫ (x : E), μ x * ‖g x‖ ^ 2))
    set a := SchwartzMap.seminorm ℝ 0 0 χ; set b := SchwartzMap.seminorm ℝ 0 0 ξ
    refine tendsto_integral_of_dominated_convergence _ (fun n => (A.2 _).1) (((A.2 g).abs.const_mul (2 * a ^ 2)).add ((A.2 f).abs.const_mul (2 * b ^ 2))) (fun n => ae_of_all _ fun x => ?_) (ae_of_all _ fun x => ?_)
    --> n : ℕ;  x : E
    --> ⊢ ‖μ x * ‖(G n) x‖ ^ 2‖ ≤ ((fun x => 2 * a ^ 2 * |μ x * ‖g x‖ ^ 2|) + fun x => 2 * b ^ 2 * |μ x * ‖f x‖ ^ 2|) x
    · have h1 : ‖G n x‖ ≤ a * ‖g x‖ + 1 * b * ‖f x‖ := by
        rw [e]; refine (norm_add_le _ _).trans ?_
        --> ⊢ ‖χ ((1 / (↑n + 1)) • x) * g x‖ + ‖↑(1 / (↑n + 1)) * ξ ((1 / (↑n + 1)) • x) * f x‖ ≤ a * ‖g x‖ + 1 * b * ‖f x‖
        simp only [norm_mul]; gcongr
        --> ⊢ ‖χ ((1 / (↑n + 1)) • x)‖ ≤ a
        · exact norm_le_seminorm ℝ _ _
        --> ⊢ ‖↑(1 / (↑n + 1))‖ ≤ 1
        · rw [Complex.norm_real, Real.norm_of_nonneg (by positivity), div_le_one (by positivity)]; /-> ⊢ 1 ≤ ↑n + 1 -/ simp
        --> ⊢ ‖ξ ((1 / (↑n + 1)) • x)‖ ≤ b
        · exact norm_le_seminorm ℝ _ _
      have h2 : ‖G n x‖ ^ 2 ≤ 2 * a ^ 2 * ‖g x‖ ^ 2 + 2 * b ^ 2 * ‖f x‖ ^ 2 := (pow_le_pow_left₀ (norm_nonneg _) h1 2).trans (by linarith [sq_nonneg (a * ‖g x‖ - b * ‖f x‖)])
      simp only [Pi.add_apply, Real.norm_eq_abs, abs_mul, abs_sq]; /-> ⊢ |μ x| * ‖(G n) x‖ ^ 2 ≤ 2 * a ^ 2 * (|μ x| * ‖g x‖ ^ 2) + 2 * b ^ 2 * (|μ x| * ‖f x‖ ^ 2) -/ linarith [mul_le_mul_of_nonneg_left h2 (abs_nonneg (μ x))]
    --> x : E  ⊢ Filter.Tendsto (fun n => μ x * ‖(G n) x‖ ^ 2) Filter.atTop (𝓝 (μ x * ‖g x‖ ^ 2))
    · simp only [e]
      --> ⊢ Filter.Tendsto (fun n => μ x * ‖χ ((1 / (↑n + 1)) • x) * g x + ↑(1 / (↑n + 1)) * ξ ((1 / (↑n + 1)) • x) * f x‖ ^ 2) Filter.atTop (𝓝 (μ x * ‖g x‖ ^ 2))
      have : Continuous fun t : ℝ => μ x * ‖χ (t • x) * g x + t * ξ (t • x) * f x‖ ^ 2 := by fun_prop
      exact (this.tendsto' 0 _ (by simp [h0])).comp tendsto_one_div_add_atTop_nhds_zero_nat
  refine ⟨F, fun n x => by rw [hF], fun μ A => key μ A F f 0 fun n x => by simp [hF], fun v => key _ adm1 _ _ (∂_{v} χ) fun n x => ?_⟩
  --> v : E;  n : ℕ;  x : E
  --> ⊢ (∂_{v} (F n)) x = χ ((1 / (↑n + 1)) • x) * (∂_{v} f) x + ↑(1 / (↑n + 1)) * (∂_{v} χ) ((1 / (↑n + 1)) • x) * f x
  have h1 := hasD (F n) x v 0
  --> h1 : HasDerivAt (fun t => (F n) (x + t • v)) ((∂_{v} (F n)) (x + 0 • v)) 0
  have h2 := (hasD χ ((1 / (n + 1) : ℝ) • x) ((1 / (n + 1) : ℝ) • v) 0).fun_mul (hasD f x v 0)
  --> h2 : HasDerivAt (fun i => χ ((1 / (↑n + 1)) • x + i • (1 / (↑n + 1)) • v) * f (x + i • v)) ((∂_{(1 / (↑n + 1)) • v} χ) ((1 / (↑n + 1)) • x + 0 • (1 / (↑n + 1)) • v) * f (x + 0 • v) + χ ((1 / (↑n + 1)) • x + 0 • (1 / (↑n + 1)) • v) * (∂_{v} f) (x + 0 • v)) 0
  simp only [hF, smul_add, zero_smul, add_zero, smul_comm (1 / (n + 1) : ℝ) (_ : ℝ) v] at h1 h2
  --> h1 : HasDerivAt (fun t => χ ((1 / (↑n + 1)) • x + t • (1 / (↑n + 1)) • v) * f (x + t • v)) ((∂_{v} (F n)) x) 0
  --> h2 : HasDerivAt … ((∂_{(1 / (↑n + 1)) • v} χ) ((1 / (↑n + 1)) • x) * f x + χ ((1 / (↑n + 1)) • x) * (∂_{v} f) x) 0
  rw [h1.unique h2]; simp only [lineDerivOp_apply_eq_fderiv, map_smul, Complex.real_smul]; /-> ⊢ ↑(1 / (↑n + 1)) * (fderiv ℝ (⇑χ) ((1 / (↑n + 1)) • x)) v * f x + χ ((1 / (↑n + 1)) • x) * (fderiv ℝ (⇑f) x) v = χ ((1 / (↑n + 1)) • x) * (fderiv ℝ (⇑f) x) v + ↑(1 / (↑n + 1)) * (fderiv ℝ (⇑χ) ((1 / (↑n + 1)) • x)) v * f x -/ ring

end

lemma hardy1 (c : Space) {g : Space → ℝ} (hg : Measurable g) {a b : ℝ} (hb : 0 < b) (hl : ∀ x, (|g x| - a) * ‖x - c‖ ^ 2 ≤ b) :
    Adm g ∧ ∀ f, |ip g f f| ≤ a * ip w1 f f + 8 * b * q1 Tp f f := by
  obtain ⟨A, h⟩ := hardy2 (ContinuousLinearMap.id ℝ Space) c ek (fun _ => rfl) hg hb hl
  --> A : Adm g
  --> h : ∀ (f : 𝓢(Space, ℂ)), |((ip g) f) f| ≤ a * ((ip w1) f) f + 4 * b * ∑ k, ((ip w1) (∂_{ek k} f)) (∂_{ek k} f)
  exact ⟨A, fun f => by have := h f; rw [kin1] at this; /-> f : 𝓢(Space, ℂ);  this : |((ip g) f) f| ≤ a * ((ip w1) f) f + 4 * b * (2 * ((q1 Tp) f) f) -/ linarith⟩

def Ti (i : Fin N) : SN N →ₗ[ℝ] SN N →ₗ[ℝ] ℝ := qN fun p => Tp (p i)

lemma Ti_ps (i : Fin N) : PS (Ti i) := qN_ps fun _ => Tp_nn _

lemma hardyN (i : Fin N) (c : Space) {g : Om N → ℝ} (hg : Measurable g) {a b : ℝ} (hb : 0 < b) (hl : ∀ x, (|g x| - a) * ‖x i - c‖ ^ 2 ≤ b) :
    Adm g ∧ ∀ f, |ip g f f| ≤ a * ip w1 f f + 8 * b * Ti i f f := by
  obtain ⟨L, hL⟩ : ∃ L : Om N →L[ℝ] Space, ∀ x, L x = x i := ⟨ContinuousLinearMap.proj i, fun _ => rfl⟩
  obtain ⟨A, h⟩ := hardy2 (E := Om N) L c (fun k => (Pi.single i (ek k) : Om N)) (by simp [hL]) (g := g) hg hb (a := a) (by simpa only [hL] using hl)
  --> A : Adm g
  --> h : ∀ (f : 𝓢(Om N, ℂ)), |((ip g) f) f| ≤ a * ((ip w1) f) f + 4 * b * ∑ k, ((ip w1) (∂_{Pi.single i (ek k)} f)) (∂_{Pi.single i (ek k)} f)
  exact ⟨A, fun f => by have := h f; rw [kinN] at this; unfold Ti; /-> f : 𝓢(Om N, ℂ);  this : |((ip g) f) f| ≤ a * ((ip w1) f) f + 4 * b * (2 * ((qN fun p => Tp (p i)) f) f)  ⊢ |((ip g) f) f| ≤ a * ((ip w1) f) f + 8 * b * ((qN fun p => Tp (p i)) f) f -/ linarith⟩

lemma hardyP (i j : Fin N) (hij : j ≠ i) {g : Om N → ℝ} (hg : Measurable g) {a b : ℝ} (hb : 0 < b) (hl : ∀ x, (|g x| - a) * ‖x i - x j‖ ^ 2 ≤ b) :
    Adm g ∧ ∀ f, |ip g f f| ≤ a * ip w1 f f + 8 * b * Ti i f f := by
  obtain ⟨L, hL⟩ : ∃ L : Om N →L[ℝ] Space, ∀ x, L x = x i - x j := ⟨(ContinuousLinearMap.proj i : Om N →L[ℝ] Space) - (ContinuousLinearMap.proj j : Om N →L[ℝ] Space), fun _ => by simp⟩
  obtain ⟨A, h⟩ := hardy2 (E := Om N) L 0 (fun k => (Pi.single i (ek k) : Om N)) (by simp [hL, hij]) (g := g) hg hb (a := a) (by simpa only [hL, sub_zero] using hl)
  --> A : Adm g
  --> h : ∀ (f : 𝓢(Om N, ℂ)), |((ip g) f) f| ≤ a * ((ip w1) f) f + 4 * b * ∑ k, ((ip w1) (∂_{Pi.single i (ek k)} f)) (∂_{Pi.single i (ek k)} f)
  exact ⟨A, fun f => by have := h f; rw [kinN] at this; unfold Ti; linarith⟩

abbrev mol := molecule 4 2 nuclei

def nZ (a : ℕ) : ℝ := if a = 0 then 4 else if a = 1 then 2 else 1

def nP (a : ℕ) : ℝ := if a = 0 then -1.292 else if a = 1 then 0.843 else if a = 2 then 3.079 else if a = 3 then -4.462 else 4.866

def Uf (W : ℝ → ℝ) (x : Space) : ℝ := ∑ a ∈ range 5, -nZ a * W ‖x - !₂[0, 0, nP a]‖

def Vtot (W V : ℝ → ℝ) (x : Om 4) : ℝ := ∑ i, (Uf W (x i) + ∑ j ∈ Iio i, V ‖x j - x i‖)

def T4 : SN 4 →ₗ[ℝ] SN 4 →ₗ[ℝ] ℝ := ∑ i, Ti i

lemma T4_eq (f g : SN 4) : T4 f g = ∑ i, Ti i f g := by simp [T4]

lemma T4_ps : PS T4 := ⟨fun f g => by simp only [T4_eq, (Ti_ps _).symm f g], fun f => by rw [T4_eq]; /-> ⊢ 0 ≤ ∑ i, ((Ti i) f) f -/ exact sum_nonneg fun i _ => (Ti_ps i).pos f⟩

lemma sum_Iio4 (F : Fin 4 → Fin 4 → ℝ) : ∑ i, ∑ j ∈ Iio i, F i j = F 1 0 + F 2 0 + F 2 1 + F 3 0 + F 3 1 + F 3 2 := by
  simp only [← filter_gt_eq_Iio, sum_filter, Fin.sum_univ_four]; simp; ring

lemma model {W V : ℝ → ℝ} (hW : Measurable W) (hV : Measurable V) {a b a' b' c : ℝ} (hb : 0 < b) (hb' : 0 < b')
    (eW : ∀ r, 0 ≤ r → (|1 / r - W r| - a) * r ^ 2 ≤ b) (eV : ∀ r, 0 ≤ r → (|1 / r - (V r + c)| - a') * r ^ 2 ≤ b') (A : Adm (Vtot W V)) :
    Adm mol.potential ∧ ∃ E, ∀ f, |ip mol.potential f f - ip (Vtot W V) f f - E * ip w1 f f| ≤ (36 * a + 6 * a') * ip w1 f f + (72 * b + 12 * b') * T4 f f := by
  have h1 := fun (i : Fin 4) k => hardyN i !₂[0, 0, nP k] (g := fun x => 1 / ‖x i - !₂[0, 0, nP k]‖ - W ‖x i - !₂[0, 0, nP k]‖) (by fun_prop) hb fun x => eW _ (norm_nonneg _)
  --> h1 : ∀ (i : Fin 4) (k : ℕ), (Adm fun x => 1 / ‖x i - !₂[0, 0, nP k]‖ - W ‖x i - !₂[0, 0, nP k]‖) ∧ ∀ (f : 𝓢(Om 4, ℂ)), |((ip fun x => 1 / ‖x i - !₂[0, 0, nP k]‖ - W ‖x i - !₂[0, 0, nP k]‖) f) f| ≤ a * ((ip w1) f) f + 8 * b * ((Ti i) f) f
  have h2 := fun (i j : Fin 4) (h : j ∈ Iio i) => hardyP i j (mem_Iio.1 h).ne (g := fun x => 1 / ‖x i - x j‖ - (V ‖x i - x j‖ + c)) (by fun_prop) hb' fun x => eV _ (norm_nonneg _)
  --> h2 : ∀ (i j : Fin 4), j ∈ Iio i → (Adm fun x => 1 / ‖x i - x j‖ - (V ‖x i - x j‖ + c)) ∧ ∀ (f : 𝓢(Om 4, ℂ)), |((ip fun x => 1 / ‖x i - x j‖ - (V ‖x i - x j‖ + c)) f) f| ≤ a' * ((ip w1) f) f + 8 * b' * ((Ti i) f) f
  have h3 := fun (i j : Fin 4) (h : j ∈ Iio i) => hardyP j i (mem_Iio.1 h).ne' (g := fun x => 1 / ‖x i - x j‖ - (V ‖x i - x j‖ + c)) (by fun_prop) hb' (a := a') fun x => by rw [norm_sub_rev (x j)]; /-> i j : Fin 4;  h : j ∈ Iio i;  x : Om 4  ⊢ (|1 / ‖x i - x j‖ - (V ‖x i - x j‖ + c)| - a') * ‖x i - x j‖ ^ 2 ≤ b' -/ exact eV _ (norm_nonneg _)
  --> h3 : ∀ (i j : Fin 4), j ∈ Iio i → (Adm fun x => 1 / ‖x i - x j‖ - (V ‖x i - x j‖ + c)) ∧ ∀ (f : 𝓢(Om 4, ℂ)), |((ip fun x => 1 / ‖x i - x j‖ - (V ‖x i - x j‖ + c)) f) f| ≤ a' * ((ip w1) f) f + 8 * b' * ((Ti j) f) f
  have e : mol.potential = fun x => Vtot W V x + (6 * c + nuclearRepulsion nuclei) + ∑ i, ∑ k ∈ range 5, -nZ k * (1 / ‖x i - !₂[0, 0, nP k]‖ - W ‖x i - !₂[0, 0, nP k]‖)
      + ∑ i, ∑ j ∈ Iio i, (1 / ‖x i - x j‖ - (V ‖x i - x j‖ + c)) := by
    ext x; simp only [molecule]; generalize nuclearRepulsion nuclei = R
    --> x : Fin 4 → Space;  R : ℝ  ⊢ coulomb nuclei x + R = Vtot W V x + (6 * c + R) + … + …
    have : Vtot W V x = ∑ i, (Uf W (x i) + ∑ j ∈ Iio i, V ‖x i - x j‖) := by unfold Vtot; congr! 4; /-> x✝¹ : Fin 4;  a✝¹ : x✝¹ ∈ univ;  x✝ : Fin 4;  a✝ : x✝ ∈ Iio x✝¹  ⊢ ‖x x✝ - x x✝¹‖ = ‖x x✝¹ - x x✝‖ -/ exact norm_sub_rev _ _
    rw [this, coulomb, sum_sub_distrib, sum_add_distrib]; simp only [sum_Iio4]
    simp only [Uf, sum_range_succ, nuclei, List.map, List.sum_cons, List.sum_nil, Fin.sum_univ_four, nZ, nP, sum_range_zero, OfNat.ofNat_ne_zero, OfNat.ofNat_ne_one, one_ne_zero, Nat.reduceEqDiff, if_true, if_false]; ring
  have a1 := fun i : Fin 4 => Adm.sum (s := range 5) fun k _ => (h1 i k).1.cmul (-nZ k)
  --> a1 : ∀ (i : Fin 4), Adm fun x => ∑ i_1 ∈ range 5, -nZ i_1 * (1 / ‖x i - !₂[0, 0, nP i_1]‖ - W ‖x i - !₂[0, 0, nP i_1]‖)
  have a2 := fun i : Fin 4 => Adm.sum fun j hj => (h2 i j hj).1
  --> a2 : ∀ (i : Fin 4), Adm fun x => ∑ i_1 < i, (1 / ‖x i - x i_1‖ - (V ‖x i - x i_1‖ + c))
  have A1 := Adm.sum (s := univ) fun i _ => a1 i
  --> A1 : Adm fun x => ∑ i, ∑ i_1 ∈ range 5, -nZ i_1 * (1 / ‖x i - !₂[0, 0, nP i_1]‖ - W ‖x i - !₂[0, 0, nP i_1]‖)
  have A2 := Adm.sum (s := univ) fun i _ => a2 i
  --> A2 : Adm fun x => ∑ i, ∑ i_1 < i, (1 / ‖x i - x i_1‖ - (V ‖x i - x i_1‖ + c))
  have A0 := A.add (Adm.const (6 * c + nuclearRepulsion nuclei))
  --> A0 : Adm fun x => Vtot W V x + (6 * c + nuclearRepulsion nuclei)
  rw [e]; refine ⟨(A0.add A1).add A2, 6 * c + nuclearRepulsion nuclei, fun f => ?_⟩
  --> f : 𝓢(Fin 4 → Space, ℂ)
  --> ⊢ |((ip fun x => Vtot W V x + (6 * c + nuclearRepulsion nuclei) + ∑ i, ∑ k ∈ range 5, -nZ k * (1 / ‖x i - !₂[0, 0, nP k]‖ - W ‖x i - !₂[0, 0, nP k]‖) + ∑ i, ∑ j < i, (1 / ‖x i - x j‖ - (V ‖x i - x j‖ + c))) f) f - ((ip (Vtot W V)) f) f - (6 * c + nuclearRepulsion nuclei) * ((ip w1) f) f| ≤ …
  rw [ip_add (A0.add A1) A2, ip_add A0 A1, ip_add A (Adm.const _), ip_const, ip_sum fun i _ => a1 i, ip_sum fun i _ => a2 i, show ∀ p q r s : ℝ, p + q + r + s - p - q = r + s by intros; /-> ⊢ p✝ + q✝ + r✝ + s✝ - p✝ - q✝ = r✝ + s✝ -/ ring]
  --> ⊢ |∑ i, ((ip fun x => ∑ i_1 ∈ range 5, -nZ i_1 * (1 / ‖x i - !₂[0, 0, nP i_1]‖ - W ‖x i - !₂[0, 0, nP i_1]‖)) f) f + ∑ i, ((ip fun x => ∑ i_1 < i, (1 / ‖x i - x i_1‖ - (V ‖x i - x i_1‖ + c))) f) f| ≤ …
  have b1 : ∀ i : Fin 4, |ip (fun x => ∑ k ∈ range 5, -nZ k * (1 / ‖x i - !₂[0, 0, nP k]‖ - W ‖x i - !₂[0, 0, nP k]‖)) f f| ≤ ∑ k ∈ range 5, |-nZ k| * (a * ip w1 f f + 8 * b * Ti i f f) := fun i => by
    --> i : Fin 4
    --> ⊢ |((ip fun x => ∑ k ∈ range 5, -nZ k * (1 / ‖x i - !₂[0, 0, nP k]‖ - W ‖x i - !₂[0, 0, nP k]‖)) f) f| ≤ ∑ k ∈ range 5, |(-nZ k)| * (a * ((ip w1) f) f + 8 * b * ((Ti i) f) f)
    rw [ip_sum fun k _ => (h1 i k).1.cmul (-nZ k)]; refine (abs_sum_le_sum_abs _ _).trans (sum_le_sum fun k _ => ?_)
    --> k : ℕ;  x✝ : k ∈ range 5  ⊢ |((ip fun x => …) f) f| ≤ …
    rw [ip_cmul (h1 i k).1, abs_mul]; /-> ⊢ |(-nZ k)| * |((ip fun x => 1 / ‖x i - !₂[0, 0, nP k]‖ - W ‖x i - !₂[0, 0, nP k]‖) f) f| ≤ … -/ exact mul_le_mul_of_nonneg_left ((h1 i k).2 f) (abs_nonneg _)
  have b2 : ∀ i : Fin 4, |ip (fun x => ∑ j ∈ Iio i, (1 / ‖x i - x j‖ - (V ‖x i - x j‖ + c))) f f| ≤ ∑ j ∈ Iio i, (a' * ip w1 f f + 4 * b' * (Ti i f f + Ti j f f)) := fun i => by
    --> i : Fin 4
    --> ⊢ |((ip fun x => ∑ j < i, (1 / ‖x i - x j‖ - (V ‖x i - x j‖ + c))) f) f| ≤ ∑ j < i, (a' * ((ip w1) f) f + 4 * b' * (((Ti i) f) f + ((Ti j) f) f))
    rw [ip_sum fun j hj => (h2 i j hj).1]; /-> ⊢ |∑ i_1 < i, ((ip fun x => 1 / ‖x i - x i_1‖ - (V ‖x i - x i_1‖ + c)) f) f| ≤ … -/ exact (abs_sum_le_sum_abs _ _).trans (sum_le_sum fun j hj => by linarith [(h2 i j hj).2 f, (h3 i j hj).2 f])
  refine (abs_add_le _ _).trans ((add_le_add ((abs_sum_le_sum_abs _ _).trans (sum_le_sum fun i _ => b1 i)) ((abs_sum_le_sum_abs _ _).trans (sum_le_sum fun i _ => b2 i))).trans (le_of_eq ?_))
  --> ⊢ ∑ i, ∑ k ∈ range 5, |(-nZ k)| * (a * ((ip w1) f) f + 8 * b * ((Ti i) f) f) + ∑ i, ∑ j < i, (a' * ((ip w1) f) f + 4 * b' * (((Ti i) f) f + ((Ti j) f) f)) = …
  rw [sum_Iio4, T4_eq]; simp [Fin.sum_univ_four, sum_range_succ, nZ]; ring

def cx {ψ : Om 4 → ℝ} (h : ContDiff ℝ (⊤ : ℕ∞) ψ) (hc : HasCompactSupport ψ) : SN 4 :=
  (hc.comp_left (g := Complex.ofRealCLM) rfl).toSchwartzMap (Complex.ofRealCLM.contDiff.comp h)

lemma pst_deriv (L : ℂ →L[ℝ] ℂ) (f : SN 4) (v : Om 4) : ∂_{v} (pst L f) = pst L (∂_{v} f) := by
  ext x; /-> x : Om 4  ⊢ (∂_{v} ((pst L) f)) x = ((pst L) (∂_{v} f)) x -/ simpa using (hasD (pst L f) x v 0).unique (L.hasFDerivAt.comp_hasDerivAt _ (hasD f x v 0))

lemma T4_kin (f : SN 4) : T4 f f = (∑ i, ∑ k, ip w1 (∂_{(Pi.single i (ek k) : Om 4)} f) (∂_{(Pi.single i (ek k) : Om 4)} f)) / 2 := by
  simp only [kinN, T4_eq, Ti, ← mul_sum]; /-> ⊢ ∑ i, ((qN fun p => Tp (p i)) f) f = (2 * ∑ i, ((qN fun p => Tp (p i)) f) f) / 2 -/ ring

lemma energy_eq (A : Adm mol.potential) (ψ : Om 4 → ℝ) (f : SN 4) (e : ∀ x, f x = ψ x) :
    mol.energy ψ = T4 f f + ip mol.potential f f ∧ ∫ x, ψ x ^ 2 = ip w1 f f := by
  have hd : Differentiable ℝ ψ := by rw [show ψ = Complex.reCLM ∘ f by ext x; simp [e]]; /-> ⊢ Differentiable ℝ (⇑Complex.reCLM ∘ ⇑f) -/ exact Complex.reCLM.differentiable.comp f.differentiable
  have d : ∀ v x : Om 4, ∂_{v} f x = fderiv ℝ ψ x v := fun v x => by
    --> v x : Om 4  ⊢ (∂_{v} f) x = ↑((fderiv ℝ ψ x) v)
    rw [lineDerivOp_apply_eq_fderiv, show ⇑f = Complex.ofRealCLM ∘ ψ from funext e, (Complex.ofRealCLM.hasFDerivAt.comp x (hd x).hasFDerivAt).fderiv]; /-> ⊢ (Complex.ofRealCLM ∘SL fderiv ℝ ψ x) v = ↑((fderiv ℝ ψ x) v) -/ rfl
  --> d : ∀ (v x : Om 4), (∂_{v} f) x = ↑((fderiv ℝ ψ x) v)
  refine ⟨?_, by simp [ip_self adm1, w1, e]⟩
  --> ⊢ mol.energy ψ = (T4 f) f + ((ip mol.potential) f) f
  rw [T4_kin, ip_self A]; simp only [ip_self adm1]
  --> ⊢ mol.energy ψ = (∑ x, ∑ x_1, ∫ (x_2 : Fin 4 → Space), w1 x_2 * ‖(∂_{Pi.single x (ek x_1)} f) x_2‖ ^ 2) / 2 + ∫ (x : Fin 4 → Space), mol.potential x * ‖f x‖ ^ 2
  have I := fun i : Fin 4 => integrable_finset_sum univ fun k _ => adm1.2 (∂_{(Pi.single i (ek k) : Om 4)} f)
  --> I : ∀ (i : Fin 4), Integrable (fun a => ∑ i_1, w1 a * ‖(∂_{Pi.single i (ek i_1)} f) a‖ ^ 2) volume
  rw [← sum_congr rfl fun i _ => integral_finset_sum _ fun k _ => adm1.2 (∂_{(Pi.single i (ek k) : Om 4)} f), ← integral_finset_sum _ fun i _ => I i, ← integral_div,
    ← integral_add ((integrable_finset_sum _ fun i _ => I i).div_const 2) (A.2 f), Particles.energy]
  --> ⊢ ∫ (x : Fin 4 → Space), kinetic mol.mass ψ x + mol.potential x * ψ x ^ 2 = ∫ (a : Fin 4 → Space), (∑ i, ∑ i_1, w1 a * ‖(∂_{Pi.single i (ek i_1)} f) a‖ ^ 2) / 2 + mol.potential a * ‖f a‖ ^ 2
  congr 1; ext x; /-> x : Fin 4 → Space  ⊢ … = (∑ i, ∑ i_1, w1 x * ‖(∂_{Pi.single i (ek i_1)} f) x‖ ^ 2) / 2 + mol.potential x * ‖f x‖ ^ 2 -/ simp [kinetic, d, e, w1, ek, sum_div, molecule]

def PauliC (f : SN 4) : Prop := ∀ i j : Fin 4, i ≠ j → (i.val < 2 ↔ j.val < 2) → ∀ x, f (x ∘ Equiv.swap i j) = -f x

lemma variational (A : Adm mol.potential) {E : ℝ} (hE : ∀ ψ, mol.IsState ψ → E ≤ mol.energy ψ) (f : SN 4) (hf : PauliC f) :
    E * ip w1 f f ≤ T4 f f + ip mol.potential f f := by
  have s1 : ∀ f : SN 4, PauliC f → (∀ x, (f x).im = 0) → HasCompactSupport f → E * ip w1 f f ≤ T4 f f + ip mol.potential f f := by
    intro f hf hr hc
    --> hf✝ : PauliC f✝;  hr : ∀ (x : Om 4), (f x).im = 0;  hc : HasCompactSupport ⇑f
    rcases (ps1.pos f).eq_or_lt with h | h
    --> h : 0 = ((ip w1) f) f
    · have : f = 0 := by
        rw [ip_self adm1] at h
        --> h : 0 = ∫ (x : Om 4), w1 x * ‖f x‖ ^ 2
        have := (integral_eq_zero_iff_of_nonneg (fun x => by simp [w1]) (adm1.2 f)).1 h.symm
        --> this : (fun x => w1 x * ‖f x‖ ^ 2) =ᵐ[volume] 0
        ext x; /-> x : Om 4  ⊢ f x = 0 x -/ simpa [w1] using congrFun ((Continuous.ae_eq_iff_eq volume (by unfold w1; fun_prop) continuous_zero).1 this) x
      simp [this]
    --> h : 0 < ((ip w1) f) f
    set c := (√(ip w1 f f))⁻¹
    have hc1 : c * (c * ip w1 f f) = 1 := by simp only [c]; field_simp; /-> ⊢ ((ip w1) f) f = √(((ip w1) f) f) ^ 2 -/ rw [Real.sq_sqrt h.le]
    obtain ⟨e1, e2⟩ := energy_eq A (fun x => c * (f x).re) (c • f) fun x => by apply Complex.ext <;> simp [hr]
    --> e1 : (mol.energy fun x => c * (f x).re) = (T4 (c • f)) (c • f) + ((ip mol.potential) (c • f)) (c • f)
    --> e2 : ∫ (x : Om 4), (c * (f x).re) ^ 2 = ((ip w1) (c • f)) (c • f)
    simp only [map_smul, LinearMap.smul_apply, smul_eq_mul] at e1 e2
    --> e1 : (mol.energy fun x => c * (f x).re) = c * (c * (T4 f) f) + c * (c * ((ip mol.potential) f) f)
    --> e2 : ∫ (x : Om 4), (c * (f x).re) ^ 2 = c * (c * ((ip w1) f) f)
    have := hE (fun x => c * (f x).re) ⟨contDiff_const.mul (Complex.reCLM.contDiff.comp (f.smooth ⊤)), hc.comp_left (g := fun z : ℂ => c * z.re) (by simp),
      fun i j h1 h2 x => by simp [hf i j h1 h2], e2.trans hc1⟩
    --> this : E ≤ mol.energy fun x => c * (f x).re
    rw [e1] at this
    --> this : E ≤ c * (c * (T4 f) f) + c * (c * ((ip mol.potential) f) f)
    refine (mul_le_mul_of_nonneg_right this h.le).trans (le_of_eq ?_); /-> ⊢ (c * (c * (T4 f) f) + c * (c * ((ip mol.potential) f) f)) * ((ip w1) f) f = (T4 f) f + ((ip mol.potential) f) f -/ linear_combination (T4 f f + ip mol.potential f f) * hc1
  have s2 : ∀ f : SN 4, PauliC f → (∀ x, (f x).im = 0) → E * ip w1 f f ≤ T4 f f + ip mol.potential f f := by
    intro f hf hr
    --> hf✝ : PauliC f✝;  hr : ∀ (x : Om 4), (f x).im = 0
    have cs : HasCompactSupport fun x : Om 4 => ∏ i, bump 0 (x i) := HasCompactSupport.intro (isCompact_closedBall 0 2) fun x hx => by
      --> x : Om 4;  hx : x ∉ Metric.closedBall 0 2  ⊢ ∏ i, ↑(bump 0) (x i) = 0
      rw [mem_closedBall_zero_iff, pi_norm_le_iff_of_nonneg (by positivity)] at hx; push Not at hx
      --> hx : ∃ i, 2 < ‖x i‖
      obtain ⟨i, hi⟩ := hx; /-> i : Fin 4;  hi : 2 < ‖x i‖ -/ exact prod_eq_zero (mem_univ i) ((bump 0).zero_of_le_dist (by simpa [bump] using hi.le))
    have cd : ContDiff ℝ (⊤ : ℕ∞) fun x : Om 4 => ∏ i, bump 0 (x i) := contDiff_prod fun i _ => (bump 0).contDiff.comp (contDiff_apply ℝ Space i)
    have ce : ∀ x, cx cd cs x = (∏ i, bump 0 (x i) : ℝ) := fun _ => rfl
    obtain ⟨F, e, t1, t2⟩ := cutoff f (cx cd cs) (by rw [ce, prod_eq_one fun i _ => (bump 0).one_of_mem_closedBall (by simp [bump])]; /-> ⊢ ↑1 = 1 -/ rfl)
    --> F : ℕ → 𝓢(Om 4, ℂ);  e : ∀ (n : ℕ) (x : Om 4), (F n) x = (cx cd cs) ((1 / (↑n + 1)) • x) * f x
    --> t1 : ∀ (μ : Om 4 → ℝ), Adm μ → Filter.Tendsto (fun n => ((ip μ) (F n)) (F n)) Filter.atTop (𝓝 (((ip μ) f) f))
    --> t2 : ∀ (v : Om 4), Filter.Tendsto (fun n => ((ip w1) (∂_{v} (F n))) (∂_{v} (F n))) Filter.atTop (𝓝 (((ip w1) (∂_{v} f)) (∂_{v} f)))
    rw [T4_kin]
    --> ⊢ E * ((ip w1) f) f ≤ (∑ i, ∑ k, ((ip w1) (∂_{Pi.single i (ek k)} f)) (∂_{Pi.single i (ek k)} f)) / 2 + ((ip mol.potential) f) f
    refine le_of_tendsto_of_tendsto' ((t1 _ adm1).const_mul E) (((tendsto_finset_sum _ fun i _ => tendsto_finset_sum _ fun k _ => t2 _).div_const 2).add (t1 _ A)) fun n => ?_
    --> n : ℕ
    --> ⊢ E * ((ip w1) (F n)) (F n) ≤ (∑ c, ∑ c_1, ((ip w1) (∂_{Pi.single c (ek c_1)} (F n))) (∂_{Pi.single c (ek c_1)} (F n))) / 2 + ((ip mol.potential) (F n)) (F n)
    rw [← T4_kin]; refine s1 _ (fun i j h1 h2 x => ?_) (fun x => by rw [e, ce, Complex.im_ofReal_mul, hr, mul_zero]) ?_
    --> i j : Fin 4;  h1 : i ≠ j;  h2 : ↑i < 2 ↔ ↑j < 2;  x : Fin 4 → Space
    --> ⊢ (F n) (x ∘ ⇑(Equiv.swap i j)) = -(F n) x
    · rw [e, e, ce, ce, hf i j h1 h2, mul_neg, ← Equiv.prod_comp (Equiv.swap i j) fun k => bump 0 (((1 / (n + 1) : ℝ) • x) k)]; /-> ⊢ -(↑(∏ i_1, ↑(bump 0) (((1 / (↑n + 1)) • x ∘ ⇑(Equiv.swap i j)) i_1)) * f x) = -(↑(∏ i_1, ↑(bump 0) (((1 / (↑n + 1)) • x) ((Equiv.swap i j) i_1))) * f x) -/ rfl
    --> ⊢ HasCompactSupport ⇑(F n)
    · rw [show ⇑(F n) = _ from funext (e n)]
      --> ⊢ HasCompactSupport fun x => (cx cd cs) ((1 / (↑n + 1)) • x) * f x
      exact ((cs.comp_left (g := Complex.ofReal) rfl).comp_smul (c := (1 / (n + 1) : ℝ)) (by positivity)).mul_right
  have sp : ∀ μ : Om 4 → ℝ, Adm μ → ∀ g : SN 4, ip μ g g = ip μ (pst (Complex.ofRealCLM ∘L Complex.reCLM) g) (pst (Complex.ofRealCLM ∘L Complex.reCLM) g) + ip μ (pst (Complex.ofRealCLM ∘L Complex.imCLM) g) (pst (Complex.ofRealCLM ∘L Complex.imCLM) g) := fun μ h g => by
    --> μ : Om 4 → ℝ;  h : Adm μ;  g : SN 4
    --> ⊢ ((ip μ) g) g = ((ip μ) ((pst (Complex.ofRealCLM ∘SL Complex.reCLM)) g)) ((pst (Complex.ofRealCLM ∘SL Complex.reCLM)) g) + ((ip μ) ((pst (Complex.ofRealCLM ∘SL Complex.imCLM)) g)) ((pst (Complex.ofRealCLM ∘SL Complex.imCLM)) g)
    simp only [ip_eq h]; rw [← integral_add (h.int' _ _) (h.int' _ _)]; /-> ⊢ ∫ (x : Om 4), μ x * dt (g x) (g x) = ∫ (a : Om 4), μ a * dt (… a) (… a) + μ a * dt (… a) (… a) -/ simp [dt, mul_add]
  have a := s2 (pst (Complex.ofRealCLM ∘L Complex.reCLM) f) (fun i j h1 h2 x => by simp [hf i j h1 h2]) (by simp)
  --> a : E * ((ip w1) ((pst (Complex.ofRealCLM ∘SL Complex.reCLM)) f)) ((pst (Complex.ofRealCLM ∘SL Complex.reCLM)) f) ≤ (T4 ((pst (Complex.ofRealCLM ∘SL Complex.reCLM)) f)) ((pst (Complex.ofRealCLM ∘SL Complex.reCLM)) f) + ((ip mol.potential) ((pst (Complex.ofRealCLM ∘SL Complex.reCLM)) f)) ((pst (Complex.ofRealCLM ∘SL Complex.reCLM)) f)
  have b := s2 (pst (Complex.ofRealCLM ∘L Complex.imCLM) f) (fun i j h1 h2 x => by simp [hf i j h1 h2]) (by simp)
  --> b : E * ((ip w1) ((pst (Complex.ofRealCLM ∘SL Complex.imCLM)) f)) ((pst (Complex.ofRealCLM ∘SL Complex.imCLM)) f) ≤ (T4 ((pst (Complex.ofRealCLM ∘SL Complex.imCLM)) f)) ((pst (Complex.ofRealCLM ∘SL Complex.imCLM)) f) + ((ip mol.potential) ((pst (Complex.ofRealCLM ∘SL Complex.imCLM)) f)) ((pst (Complex.ofRealCLM ∘SL Complex.imCLM)) f)
  simp only [T4_kin, pst_deriv] at a b ⊢
  --> a : … ≤ (∑ x, ∑ x_1, ((ip w1) (… (∂_{Pi.single x (ek x_1)} f))) (… (∂_{Pi.single x (ek x_1)} f))) / 2 + …
  --> b : … ≤ (∑ x, ∑ x_1, ((ip w1) (… (∂_{Pi.single x (ek x_1)} f))) (… (∂_{Pi.single x (ek x_1)} f))) / 2 + …
  --> ⊢ E * ((ip w1) f) f ≤ (∑ i, ∑ k, ((ip w1) (∂_{Pi.single i (ek k)} f)) (∂_{Pi.single i (ek k)} f)) / 2 + ((ip mol.potential) f) f
  rw [sp _ adm1 f, sp _ A f]; simp only [sp _ adm1 (∂_{_} f), sum_add_distrib]; linarith

lemma claim_of (A : Adm mol.potential) (hb : ∃ C, ∀ f, C * ip w1 f f ≤ T4 f f + ip mol.potential f f) (hne : ∃ f, PauliC f ∧ 0 < ip w1 f f) {lo hi hi' : ℝ} (hh : hi < hi')
    (h : ∀ E, (∀ f, PauliC f → E * ip w1 f f ≤ T4 f f + ip mol.potential f f) → ∃ ε > 0, ∀ (ψ : Om 4 → ℝ) (f : SN 4), (∀ x, f x = ψ x) → PauliC f → ip w1 f f = 1 →
      T4 f f + ip mol.potential f f ≤ E + ε → lo ≤ unpaired ψ ∧ unpaired ψ ≤ hi) : Claim lo ∧ ¬Claim hi' := by
  have en := fun ψ (h : mol.IsState ψ) => energy_eq A ψ (cx h.1 h.2.1) fun _ => rfl
  --> en : ∀ (ψ : (Fin 4 → Space) → ℝ) (h : mol.IsState ψ), mol.energy ψ = (T4 (cx ⋯ ⋯)) (cx ⋯ ⋯) + ((ip mol.potential) (cx ⋯ ⋯)) (cx ⋯ ⋯) ∧ ∫ (x : Om 4), ψ x ^ 2 = ((ip w1) (cx ⋯ ⋯)) (cx ⋯ ⋯)
  have bd : BddBelow (mol.energy '' {ψ | mol.IsState ψ}) := by
    obtain ⟨C, hC⟩ := hb; refine ⟨C, ?_⟩; rintro _ ⟨ψ, hψ, rfl⟩
    --> C : ℝ;  hC : ∀ (f : 𝓢(Om 4, ℂ)), C * ((ip w1) f) f ≤ (T4 f) f + ((ip mol.potential) f) f
    --> ψ : (Fin 4 → Space) → ℝ;  hψ : ψ ∈ {ψ | mol.IsState ψ}  ⊢ C ≤ mol.energy ψ
    have := hC (cx hψ.1 hψ.2.1); /-> this : C * ((ip w1) (cx ⋯ ⋯)) (cx ⋯ ⋯) ≤ (T4 (cx ⋯ ⋯)) (cx ⋯ ⋯) + ((ip mol.potential) (cx ⋯ ⋯)) (cx ⋯ ⋯) -/ rwa [← (en ψ hψ).1, ← (en ψ hψ).2, hψ.2.2.2, mul_one] at this
  have ne : (mol.energy '' {ψ | mol.IsState ψ}).Nonempty := by
    obtain ⟨f, hf, h0⟩ := hne
    --> f : SN 4;  hf : PauliC f;  h0 : 0 < ((ip w1) f) f
    by_contra hn
    --> hn : ¬(mol.energy '' {ψ | mol.IsState ψ}).Nonempty  ⊢ False
    have := variational A (E := (T4 f f + ip mol.potential f f + 1) / ip w1 f f) (fun ψ hψ => (hn ⟨_, ψ, hψ, rfl⟩).elim) f hf
    --> this : ((T4 f) f + ((ip mol.potential) f) f + 1) / ((ip w1) f) f * ((ip w1) f) f ≤ (T4 f) f + ((ip mol.potential) f) f
    rw [div_mul_cancel₀ _ h0.ne'] at this; /-> this : (T4 f) f + ((ip mol.potential) f) f + 1 ≤ (T4 f) f + ((ip mol.potential) f) f -/ linarith
  obtain ⟨ε, hε, H⟩ := h mol.groundEnergy (variational A fun ψ hψ => csInf_le bd ⟨ψ, hψ, rfl⟩)
  --> ε : ℝ;  hε : ε > 0
  --> H : ∀ (ψ : Om 4 → ℝ) (f : SN 4), (∀ (x : Om 4), f x = ↑(ψ x)) → PauliC f → ((ip w1) f) f = 1 → (T4 f) f + ((ip mol.potential) f) f ≤ mol.groundEnergy + ε → lo ≤ unpaired ψ ∧ unpaired ψ ≤ hi
  have H' : ∀ ψ, mol.IsState ψ → mol.energy ψ ≤ mol.groundEnergy + ε → lo ≤ unpaired ψ ∧ unpaired ψ ≤ hi := fun ψ hψ he =>
    H ψ (cx hψ.1 hψ.2.1) (fun _ => rfl) (fun i j h1 h2 x => (congrArg Complex.ofReal (hψ.2.2.1 i j h1 h2 x)).trans (Complex.ofReal_neg _)) ((en ψ hψ).2.symm.trans hψ.2.2.2) ((en ψ hψ).1 ▸ he)
  have mem : lo ∈ {a | ∃ ε > 0, ∀ ψ, mol.IsState ψ → mol.energy ψ ≤ mol.groundEnergy + ε → a ≤ unpaired ψ} := ⟨ε, hε, fun ψ a b => (H' ψ a b).1⟩
  have ub : ∀ a ∈ {a | ∃ ε > 0, ∀ ψ, mol.IsState ψ → mol.energy ψ ≤ mol.groundEnergy + ε → a ≤ unpaired ψ}, a ≤ hi := by
    rintro a ⟨δ, hδ, ha⟩
    --> a δ : ℝ;  hδ : δ > 0
    --> ha : ∀ (ψ : (Fin 4 → Space) → ℝ), mol.IsState ψ → mol.energy ψ ≤ mol.groundEnergy + δ → a ≤ unpaired ψ
    obtain ⟨_, ⟨ψ, hψ, rfl⟩, hl⟩ := Real.lt_sInf_add_pos ne (lt_min hε hδ)
    --> ψ : (Fin 4 → Space) → ℝ;  hψ : ψ ∈ {ψ | mol.IsState ψ}
    --> hl : mol.energy ψ < sInf (mol.energy '' {ψ | mol.IsState ψ}) + min ε δ
    exact (ha ψ hψ (hl.le.trans (add_le_add le_rfl (min_le_right _ _)))).trans (H' ψ hψ (hl.le.trans (add_le_add le_rfl (min_le_left _ _)))).2
  exact ⟨le_csSup ⟨hi, ub⟩ mem, not_le.2 ((csSup_le ⟨lo, mem⟩ ub).trans_lt hh)⟩

def swL (i j : Fin 4) : Om 4 × Om 4 →ₗ[ℝ] Om 4 × Om 4 where
  toFun z := (Function.update z.1 i (z.2 j), Function.update z.2 j (z.1 i))
  map_add' x y := by simp [Function.update_add]
  map_smul' c x := by simp [Function.update_smul]

lemma swL_inv (i j : Fin 4) (z : Om 4 × Om 4) : swL i j (swL i j z) = z := by simp [swL]

instance haar44 : (volume : Measure (Om 4 × Om 4)).IsAddHaarMeasure :=
  @Measure.prod.instIsAddHaarMeasure (Om 4) _ _ _ (Om 4) _ _ _ volume volume haarOm haarOm _ _ _ _

def Bij (i j : Fin 4) (f : SN 4) : ℂ := ∫ z : Om 4 × Om 4, conj (f z.1 * f z.2) * (f (swL i j z).1 * f (swL i j z).2)

lemma tens_L2 (f g : SN 4) : MemLp (fun z : Om 4 × Om 4 => f z.1 * g z.2) 2 ∧ ∫ z : Om 4 × Om 4, ‖f z.1 * g z.2‖ ^ 2 = ip w1 f f * ip w1 g g := by
  have := (adm1.2 f).mul_prod (adm1.2 g)
  --> this : Integrable (fun z => w1 z.1 * ‖f z.1‖ ^ 2 * (w1 z.2 * ‖g z.2‖ ^ 2)) (volume.prod volume)
  constructor
  --> ⊢ MemLp (fun z => f z.1 * g z.2) 2 volume
  · rw [memLp_two_iff_integrable_sq_norm (Continuous.aestronglyMeasurable (by fun_prop)), Measure.volume_eq_prod]; /-> ⊢ Integrable (fun x => ‖f x.1 * g x.2‖ ^ 2) (volume.prod volume) -/ simpa [w1, mul_pow] using this
  --> ⊢ ∫ (z : Om 4 × Om 4), ‖f z.1 * g z.2‖ ^ 2 = ((ip w1) f) f * ((ip w1) g) g
  · rw [ip_self adm1, ip_self adm1, ← integral_prod_mul, Measure.volume_eq_prod]; /-> ⊢ ∫ (z : Om 4 × Om 4), ‖f z.1 * g z.2‖ ^ 2 ∂volume.prod volume = ∫ (z : Om 4 × Om 4), w1 z.1 * ‖f z.1‖ ^ 2 * (w1 z.2 * ‖g z.2‖ ^ 2) ∂volume.prod volume -/ simp [w1, mul_pow]

lemma sw_int (i j : Fin 4) (f g f' g' : SN 4) : Integrable (fun z : Om 4 × Om 4 => conj (f z.1 * g z.2) * (f' (swL i j z).1 * g' (swL i j z).2)) ∧
    ‖∫ z : Om 4 × Om 4, conj (f z.1 * g z.2) * (f' (swL i j z).1 * g' (swL i j z).2)‖ ≤ nm (ip w1) f * nm (ip w1) g * (nm (ip w1) f' * nm (ip w1) g') := by
  have a := (tens_L2 f g).1
  --> a : MemLp (fun z => f z.1 * g z.2) 2 volume
  have b := (tens_L2 f' g').1.comp_measurePreserving (mp_invol _ (swL_inv i j))
  --> b : MemLp ((fun z => f' z.1 * g' z.2) ∘ ⇑(swL i j)) 2 volume
  refine ⟨a.star.integrable_mul b, (norm_integral_le_integral_norm _).trans ?_⟩
  --> ⊢ ∫ (a : Om 4 × Om 4), ‖(starRingEnd ℂ) (f a.1 * g a.2) * (f' ((swL i j) a).1 * g' ((swL i j) a).2)‖ ≤ …
  have := integral_mul_norm_le_Lp_mul_Lq (f := fun z : Om 4 × Om 4 => f z.1 * g z.2) (g := fun z : Om 4 × Om 4 => f' (swL i j z).1 * g' (swL i j z).2) (μ := volume) Real.HolderConjugate.two_two (by rw [ENNReal.ofReal_ofNat]; exact a) (by rw [ENNReal.ofReal_ofNat]; /-> ⊢ MemLp (fun z => f' ((swL i j) z).1 * g' ((swL i j) z).2) 2 volume -/ exact b)
  --> this : ∫ (a : Om 4 × Om 4), ‖f a.1 * g a.2‖ * ‖f' ((swL i j) a).1 * g' ((swL i j) a).2‖ ≤ (∫ (a : Om 4 × Om 4), ‖f a.1 * g a.2‖ ^ 2) ^ (1 / 2) * (∫ (a : Om 4 × Om 4), ‖f' ((swL i j) a).1 * g' ((swL i j) a).2‖ ^ 2) ^ (1 / 2)
  simp only [Real.rpow_two, ← Real.sqrt_eq_rpow] at this
  --> this : ∫ (a : Om 4 × Om 4), ‖f a.1 * g a.2‖ * ‖f' ((swL i j) a).1 * g' ((swL i j) a).2‖ ≤ √(∫ (a : Om 4 × Om 4), ‖f a.1 * g a.2‖ ^ 2) * √(∫ (a : Om 4 × Om 4), ‖f' ((swL i j) a).1 * g' ((swL i j) a).2‖ ^ 2)
  rw [int_invol _ (swL_inv i j) fun z => ‖f' z.1 * g' z.2‖ ^ 2, (tens_L2 f g).2, (tens_L2 f' g').2, Real.sqrt_mul (ps1.pos _), Real.sqrt_mul (ps1.pos _)] at this
  --> this : … ≤ √(((ip w1) f) f) * √(((ip w1) g) g) * (√(((ip w1) f') f') * √(((ip w1) g') g'))
  simpa [nm] using this

lemma Bij_lip (i j : Fin 4) (f g : SN 4) (hf : nm (ip w1) f ≤ 2) (hg : nm (ip w1) g ≤ 2) : ‖Bij i j f - Bij i j g‖ ≤ 32 * nm (ip w1) (f - g) := by
  have a := sw_int i j (f - g) f f f; have b := sw_int i j g (f - g) f f; have c := sw_int i j g g (f - g) f; have d := sw_int i j g g g (f - g)
  --> a : Integrable (fun z => (starRingEnd ℂ) ((f - g) z.1 * f z.2) * (f ((swL i j) z).1 * f ((swL i j) z).2)) volume ∧ ‖∫ (z : Om 4 × Om 4), (starRingEnd ℂ) ((f - g) z.1 * f z.2) * (f ((swL i j) z).1 * f ((swL i j) z).2)‖ ≤ nm (ip w1) (f - g) * nm (ip w1) f * (nm (ip w1) f * nm (ip w1) f)
  --> b : Integrable (fun z => (starRingEnd ℂ) (g z.1 * (f - g) z.2) * (f ((swL i j) z).1 * f ((swL i j) z).2)) volume ∧ ‖∫ (z : Om 4 × Om 4), (starRingEnd ℂ) (g z.1 * (f - g) z.2) * (f ((swL i j) z).1 * f ((swL i j) z).2)‖ ≤ nm (ip w1) g * nm (ip w1) (f - g) * (nm (ip w1) f * nm (ip w1) f)
  --> c : Integrable (fun z => (starRingEnd ℂ) (g z.1 * g z.2) * ((f - g) ((swL i j) z).1 * f ((swL i j) z).2)) volume ∧ ‖∫ (z : Om 4 × Om 4), (starRingEnd ℂ) (g z.1 * g z.2) * ((f - g) ((swL i j) z).1 * f ((swL i j) z).2)‖ ≤ nm (ip w1) g * nm (ip w1) g * (nm (ip w1) (f - g) * nm (ip w1) f)
  --> d : Integrable (fun z => (starRingEnd ℂ) (g z.1 * g z.2) * (g ((swL i j) z).1 * (f - g) ((swL i j) z).2)) volume ∧ ‖∫ (z : Om 4 × Om 4), (starRingEnd ℂ) (g z.1 * g z.2) * (g ((swL i j) z).1 * (f - g) ((swL i j) z).2)‖ ≤ nm (ip w1) g * nm (ip w1) g * (nm (ip w1) g * nm (ip w1) (f - g))
  have := norm_add_le_of_le (norm_add_le_of_le (norm_add_le_of_le a.2 b.2) c.2) d.2
  rw [← integral_add a.1 b.1, ← integral_add (by exact a.1.add b.1) c.1, ← integral_add (by exact (a.1.add b.1).add c.1) d.1] at this
  rw [Bij, Bij, ← integral_sub (sw_int i j f f f f).1 (sw_int i j g g g g).1]
  --> ⊢ ‖∫ (a : Om 4 × Om 4), (starRingEnd ℂ) (f a.1 * f a.2) * (f ((swL i j) a).1 * f ((swL i j) a).2) - (starRingEnd ℂ) (g a.1 * g a.2) * (g ((swL i j) a).1 * g ((swL i j) a).2)‖ ≤ 32 * nm (ip w1) (f - g)
  refine le_trans (le_of_eq (congrArg _ (integral_congr_ae (ae_of_all _ fun z => by simp only [SchwartzMap.sub_apply, map_mul, map_sub]; ring)))) (this.trans ?_)
  --> ⊢ nm (ip w1) (f - g) * nm (ip w1) f * (nm (ip w1) f * nm (ip w1) f) + nm (ip w1) g * nm (ip w1) (f - g) * (nm (ip w1) f * nm (ip w1) f) + nm (ip w1) g * nm (ip w1) g * (nm (ip w1) (f - g) * nm (ip w1) f) + nm (ip w1) g * nm (ip w1) g * (nm (ip w1) g * nm (ip w1) (f - g)) ≤ 32 * nm (ip w1) (f - g)
  have x := nm_nonneg (B := ip w1) f; have y := nm_nonneg (B := ip w1) g; have z := nm_nonneg (B := ip w1) (f - g)
  --> x : 0 ≤ nm (ip w1) f;  y : 0 ≤ nm (ip w1) g;  z : 0 ≤ nm (ip w1) (f - g)
  generalize nm (ip w1) (f - g) = e at z ⊢
  --> e : ℝ;  z : 0 ≤ e
  --> ⊢ e * nm (ip w1) f * (nm (ip w1) f * nm (ip w1) f) + nm (ip w1) g * e * (nm (ip w1) f * nm (ip w1) f) + nm (ip w1) g * nm (ip w1) g * (e * nm (ip w1) f) + nm (ip w1) g * nm (ip w1) g * (nm (ip w1) g * e) ≤ 32 * e
  calc _ ≤ e * 2 * (2 * 2) + 2 * e * (2 * 2) + 2 * 2 * (e * 2) + 2 * 2 * (2 * e) := by gcongr
    _ = _ := by ring

lemma unpaired_eq (ψ : Om 4 → ℝ) (f : SN 4) (c : ℂ) (hc : conj c * c = 1) (e : ∀ x, f x = c * ψ x) : unpaired ψ = 8 - ∑ i, ∑ j, (Bij i j f).re := by
  rw [unpaired]; congr 1
  --> ⊢ 2 * ↑4 = 8
  · norm_num
  --> ⊢ ∑ i, ∑ j, ∫ (x : Fin 4 → Space) (y : Fin 4 → Space), ψ x * ψ y * ψ (Function.update x i (y j)) * ψ (Function.update y j (x i)) = ∑ i, ∑ j, (Bij i j f).re
  refine sum_congr rfl fun i _ => sum_congr rfl fun j _ => ?_
  --> i : Fin 4;  x✝¹ : i ∈ univ;  j : Fin 4;  x✝ : j ∈ univ  ⊢ … = (Bij i j f).re
  have I := (sw_int i j f f f f).1
  --> I : Integrable (fun z => (starRingEnd ℂ) (f z.1 * f z.2) * (f ((swL i j) z).1 * f ((swL i j) z).2)) volume
  rw [Bij, ← RCLike.re_to_complex, ← integral_re I, Measure.volume_eq_prod, integral_prod _ I.re]
  --> ⊢ … = ∫ (x : Om 4) (y : Om 4), RCLike.re ((starRingEnd ℂ) (f (x, y).1 * f (x, y).2) * (f ((swL i j) (x, y)).1 * f ((swL i j) (x, y)).2))
  congr 1; ext x; congr 1; ext y
  --> x y : Fin 4 → Space
  --> ⊢ ψ x * ψ y * ψ (Function.update x i (y j)) * ψ (Function.update y j (x i)) = RCLike.re ((starRingEnd ℂ) (f (x, y).1 * f (x, y).2) * (f ((swL i j) (x, y)).1 * f ((swL i j) (x, y)).2))
  rw [RCLike.re_to_complex, ← Complex.ofReal_re (_ * _)]; congr 1
  --> ⊢ ↑(… * ψ (Function.update y j (x i))) = … * …
  simp only [e, swL, LinearMap.coe_mk, AddHom.coe_mk, map_mul, Complex.conj_ofReal]; push_cast
  --> ⊢ ↑(ψ x) * ↑(ψ y) * ↑(ψ (Function.update x i (y j))) * ↑(ψ (Function.update y j (x i))) = (starRingEnd ℂ) c * ↑(ψ x) * ((starRingEnd ℂ) c * ↑(ψ y)) * (c * ↑(ψ (Function.update x i (y j))) * (c * ↑(ψ (Function.update y j (x i)))))
  linear_combination -(conj c * c + 1) * (ψ x * ψ y * ψ (Function.update x i (y j)) * ψ (Function.update y j (x i))) * hc


def BM {α : Type*} [MeasurableSpace α] (f : α → ℝ) : Prop := Measurable f ∧ ∃ C, ∀ x, |f x| ≤ C

section
variable {α β : Type*} [MeasurableSpace α] [MeasurableSpace β] {f g : α → ℝ}

lemma BM.const (c : ℝ) : BM fun _ : α => c := ⟨measurable_const, |c|, fun _ => le_rfl⟩

lemma BM.add (h : BM f) (k : BM g) : BM fun x => f x + g x := by
  obtain ⟨m, C, h⟩ := h; obtain ⟨m', D, k⟩ := k; exact ⟨m.add m', C + D, fun x => (abs_add_le _ _).trans (add_le_add (h x) (k x))⟩

lemma BM.sub (h : BM f) (k : BM g) : BM fun x => f x - g x := by
  obtain ⟨m, C, h⟩ := h; obtain ⟨m', D, k⟩ := k; exact ⟨m.sub m', C + D, fun x => (abs_sub _ _).trans (add_le_add (h x) (k x))⟩

lemma BM.mul (h : BM f) (k : BM g) : BM fun x => f x * g x := by
  obtain ⟨m, C, h⟩ := h; obtain ⟨m', D, k⟩ := k; exact ⟨m.mul m', C * D, fun x => by rw [abs_mul]; exact mul_le_mul (h x) (k x) (abs_nonneg _) ((abs_nonneg _).trans (h x))⟩

lemma BM.sq (h : BM f) : BM fun x => f x ^ 2 := by simpa only [_root_.sq] using h.mul h

lemma BM.comp (h : BM f) {k : β → α} (hk : Measurable k) : BM fun x => f (k x) := ⟨h.1.comp hk, h.2.imp fun _ h _ => h _⟩

lemma BM.int (h : BM f) (μ : Measure α) [IsFiniteMeasure μ] : Integrable f μ := by
  obtain ⟨m, C, h⟩ := h; exact Integrable.of_bound m.aestronglyMeasurable C (ae_of_all _ h)

lemma BM.marg {f : α × β → ℝ} (h : BM f) (ν : Measure β) [IsProbabilityMeasure ν] : BM fun x => ∫ y, f (x, y) ∂ν := …  -- left out, as it's much like another proof

lemma BM.var (h : BM f) (μ : Measure α) [IsProbabilityMeasure μ] (c : ℝ) :
    ∫ x, (f x - c) ^ 2 ∂μ = ∫ x, f x ^ 2 ∂μ - (∫ x, f x ∂μ) ^ 2 + (∫ x, f x ∂μ - c) ^ 2 := by
  simp only [show ∀ x, (f x - c) ^ 2 = f x ^ 2 - 2 * c * f x + c ^ 2 by intros; /-> x✝ : α  ⊢ (f x✝ - c) ^ 2 = f x✝ ^ 2 - 2 * c * f x✝ + c ^ 2 -/ ring]
  --> ⊢ ∫ (x : α), f x ^ 2 - 2 * c * f x + c ^ 2 ∂μ = …
  rw [integral_add ((h.sq.sub ((BM.const _).mul h)).int μ) (integrable_const _), integral_sub (h.sq.int μ) ((h.int μ).const_mul _), integral_const_mul]; simp; /-> ⊢ ∫ (a : α), f a ^ 2 ∂μ - 2 * c * ∫ (a : α), f a ∂μ + c ^ 2 = ∫ (a : α), f a ^ 2 ∂μ - (∫ (a : α), f a ∂μ) ^ 2 + (∫ (a : α), f a ∂μ - c) ^ 2 -/ ring

lemma efron (μ : Measure α) (ν : Measure β) [IsProbabilityMeasure μ] [IsProbabilityMeasure ν] {f g k : α × β → ℝ} (hf : BM f) (hg : BM g) (hk : BM k)
    (h1 : ∀ y, ∫ x, f (x, y) ^ 2 ∂μ - (∫ x, f (x, y) ∂μ) ^ 2 ≤ ∫ x, g (x, y) ∂μ) (h2 : ∀ x, ∫ y, f (x, y) ^ 2 ∂ν - (∫ y, f (x, y) ∂ν) ^ 2 ≤ ∫ y, k (x, y) ∂ν) :
    ∫ z, f z ^ 2 ∂μ.prod ν - (∫ z, f z ∂μ.prod ν) ^ 2 ≤ ∫ z, g z + k z ∂μ.prod ν := by
  have a := hf.marg ν
  --> a : BM fun x => ∫ (y : β), f (x, y) ∂ν
  have b : BM fun y => ∫ x, f (x, y) ∂μ := (hf.comp measurable_swap).marg μ
  have c := (hf.sub (b.comp measurable_snd)).sq
  --> c : BM fun x => (f x - ∫ (x_1 : α), f (x_1, x.2) ∂μ) ^ 2
  have i1 := integral_mono ((hf.sq.marg ν).sub a.sq |>.int μ) ((hk.marg ν).int μ) h2
  --> i1 : ∫ (x : α), ∫ (y : β), f (x, y) ^ 2 ∂ν - (∫ (y : β), f (x, y) ∂ν) ^ 2 ∂μ ≤ ∫ (x : α), ∫ (y : β), k (x, y) ∂ν ∂μ
  rw [integral_sub ((hf.sq.marg ν).int μ) (a.sq.int μ), ← integral_prod _ (hf.sq.int _), ← integral_prod _ (hk.int _)] at i1
  --> i1 : ∫ (z : α × β), f z ^ 2 ∂μ.prod ν - ∫ (a : α), (∫ (y : β), f (a, y) ∂ν) ^ 2 ∂μ ≤ ∫ (z : α × β), k z ∂μ.prod ν
  have i2 := integral_mono ((a.sub (BM.const (∫ z, f z ∂μ.prod ν))).sq.int μ) ((c.marg ν).int μ) fun x => by
    --> x : α
    --> ⊢ (∫ (y : β), f (x, y) ∂ν - ∫ (z : α × β), f z ∂μ.prod ν) ^ 2 ≤ ∫ (y : β), (f (x, y) - ∫ (x_1 : α), f (x_1, (x, y).2) ∂μ) ^ 2 ∂ν
    have d := hf.comp (measurable_prodMk_left (x := x))
    --> d : BM fun x_1 => f (x, x_1)
    have e := (d.sub b).var ν (∫ y, f (x, y) - ∫ x, f (x, y) ∂μ ∂ν)
    --> e : ∫ (x_1 : β), (f (x, x_1) - ∫ (x : α), f (x, x_1) ∂μ - ∫ (y : β), f (x, y) - ∫ (x : α), f (x, y) ∂μ ∂ν) ^ 2 ∂ν = ∫ (x_1 : β), (f (x, x_1) - ∫ (x : α), f (x, x_1) ∂μ) ^ 2 ∂ν - (∫ (x_1 : β), f (x, x_1) - ∫ (x : α), f (x, x_1) ∂μ ∂ν) ^ 2 + (∫ (x_1 : β), f (x, x_1) - ∫ (x : α), f (x, x_1) ∂μ ∂ν - ∫ (y : β), f (x, y) - ∫ (x : α), f (x, y) ∂μ ∂ν) ^ 2
    have p : 0 ≤ ∫ y, (f (x, y) - ∫ x, f (x, y) ∂μ - ∫ y, f (x, y) - ∫ x, f (x, y) ∂μ ∂ν) ^ 2 ∂ν := integral_nonneg fun _ => sq_nonneg _
    rw [e, integral_sub (d.int ν) (b.int ν), ← integral_prod_symm _ (hf.int _)] at p; /-> p : 0 ≤ ∫ (x_1 : β), (f (x, x_1) - ∫ (x : α), f (x, x_1) ∂μ) ^ 2 ∂ν - (∫ (a : β), f (x, a) ∂ν - ∫ (z : α × β), f z ∂μ.prod ν) ^ 2 + (∫ (a : β), f (x, a) ∂ν - ∫ (z : α × β), f z ∂μ.prod ν - (∫ (a : β), f (x, a) ∂ν - ∫ (z : α × β), f z ∂μ.prod ν)) ^ 2 -/ simpa using p
  --> i2 : ∫ (x : α), (∫ (y : β), f (x, y) ∂ν - ∫ (z : α × β), f z ∂μ.prod ν) ^ 2 ∂μ ≤ ∫ (x : α), ∫ (y : β), (f (x, y) - ∫ (x_1 : α), f (x_1, (x, y).2) ∂μ) ^ 2 ∂ν ∂μ
  rw [a.var, ← integral_prod _ (hf.int _), ← integral_prod _ (c.int _), integral_prod_symm _ (c.int _)] at i2
  --> i2 : ∫ (x : α), (∫ (y : β), f (x, y) ∂ν) ^ 2 ∂μ - (∫ (z : α × β), f z ∂μ.prod ν) ^ 2 + (∫ (z : α × β), f z ∂μ.prod ν - ∫ (z : α × β), f z ∂μ.prod ν) ^ 2 ≤ ∫ (y : β), ∫ (x : α), … ∂μ ∂ν
  have i3 := integral_mono (c.int (μ.prod ν)).integral_prod_right (hg.int (μ.prod ν)).integral_prod_right fun y => by
    --> y : β  ⊢ ∫ (x : α), (f (x, y) - ∫ (x_1 : α), f (x_1, (x, y).2) ∂μ) ^ 2 ∂μ ≤ ∫ (x : α), g (x, y) ∂μ
    dsimp only; rw [(hf.comp (measurable_prodMk_right (y := y))).var]; /-> ⊢ ∫ (x : α), f (x, y) ^ 2 ∂μ - (∫ (x : α), f (x, y) ∂μ) ^ 2 + (∫ (x : α), f (x, y) ∂μ - ∫ (x : α), f (x, y) ∂μ) ^ 2 ≤ ∫ (x : α), g (x, y) ∂μ -/ simpa using h1 y
  --> i3 : ∫ (x : β), ∫ (x_1 : α), (f (x_1, x) - ∫ (x_2 : α), f (x_2, (x_1, x).2) ∂μ) ^ 2 ∂μ ∂ν ≤ ∫ (x : β), ∫ (x_1 : α), g (x_1, x) ∂μ ∂ν
  rw [← integral_prod_symm _ (hg.int _)] at i3
  --> i3 : … ≤ ∫ (z : α × β), g z ∂μ.prod ν
  rw [integral_add (hg.int _) (hk.int _)]; simp only [sub_self] at i2; /-> i2 : … + 0 ^ 2 ≤ ∫ (y : β), ∫ (x : α), (f (x, y) - ∫ (x : α), f (x, y) ∂μ) ^ 2 ∂μ ∂ν  ⊢ … ≤ ∫ (a : α × β), g a ∂μ.prod ν + ∫ (a : α × β), k a ∂μ.prod ν -/ linarith

end

def gm (A c : ℝ) : Measure ℝ := ProbabilityTheory.gaussianReal c (A / 2).toNNReal

instance gm_prob (A c : ℝ) : IsProbabilityMeasure (gm A c) := by unfold gm; infer_instance

lemma gm_int {A : ℝ} (h : 0 < A) (c : ℝ) (f : ℝ → ℝ) : ∫ x, f x ∂gm A c = ∫ x, n1 A (x - c) * f x := by
  rw [gm, ProbabilityTheory.integral_gaussianReal_eq_integral_smul (by simpa using h)]; congr 1; ext x
  --> x : ℝ  ⊢ ProbabilityTheory.gaussianPDFReal c (A / 2).toNNReal x • f x = n1 A (x - c) * f x
  rw [ProbabilityTheory.gaussianPDFReal, Real.coe_toNNReal _ (by positivity), n1, smul_eq_mul]; /-> ⊢ (√(2 * π * (A / 2)))⁻¹ * rexp (-(x - c) ^ 2 / (2 * (A / 2))) * f x = rexp (-((x - c) ^ 2 / A)) / √(π * A) * f x -/ ring_nf

lemma poinc1 {A : ℝ} (hA : 0 < A) (c : ℝ) {f f' : ℝ → ℝ} (hf : BM f) (hf' : BM f') (hd : ∀ x, HasDerivAt f (f' x) x) :
    ∫ x, f x ^ 2 ∂gm A c - (∫ x, f x ∂gm A c) ^ 2 ≤ ∫ x, A / 2 * f' x ^ 2 ∂gm A c := by
  set u := dslope f c with hu
  have uc : Continuous u := continuousOn_univ.1 ((continuousOn_dslope Filter.univ_mem).2 ⟨fun x _ => (hd x).continuousAt.continuousWithinAt, (hd c).differentiableAt⟩)
  have ue : ∀ x, f x - f c = (x - c) * u x := fun x => (sub_smul_dslope f c x).symm
  have u0 : u c = f' c := by simp [hu, (hd c).deriv]
  have ub : BM u := by
    obtain ⟨_, C, hC⟩ := hf'; refine ⟨uc.measurable, C, fun x => ?_⟩
    --> left✝ : Measurable f';  C : ℝ;  hC : ∀ (x : ℝ), |f' x| ≤ C;  x : ℝ  ⊢ |u x| ≤ C
    by_cases h : x = c
    --> h : x = c
    · rw [h, u0]; /-> ⊢ |f' c| ≤ C -/ exact hC c
    --> h : ¬x = c
    have := convex_univ.norm_image_sub_le_of_norm_hasDerivWithin_le (fun x _ => (hd x).hasDerivWithinAt) (fun x _ => hC x) (Set.mem_univ c) (Set.mem_univ x)
    --> this : ‖f x - f c‖ ≤ C * ‖x - c‖
    rw [ue, norm_mul, mul_comm] at this; /-> this : ‖u x‖ * ‖x - c‖ ≤ C * ‖x - c‖ -/ exact le_of_mul_le_mul_right this (norm_pos_iff.2 (sub_ne_zero.2 h))
  have d1 : ∀ x, HasDerivAt (fun x => (f x - f c) * u x) (2 * f' x * u x - u x ^ 2) x := by
    intro x; by_cases h : x = c
    --> x : ℝ;  h : x = c
    · subst h; rw [hasDerivAt_iff_tendsto_slope]
      --> hu : u = dslope f x;  ue : ∀ (x_1 : ℝ), f x_1 - f x = (x_1 - x) * u x_1;  u0 : u x = f' x
      --> ⊢ Filter.Tendsto (slope (fun x_1 => (f x_1 - f x) * u x_1) x) (𝓝[≠] x) (𝓝 (2 * f' x * u x - u x ^ 2))
      refine (((uc.pow 2).tendsto' x _ (by simp [u0]; ring)).mono_left nhdsWithin_le_nhds).congr' (eventually_nhdsWithin_of_forall fun y hy => ?_)
      --> y : ℝ;  hy : y ∈ {x}ᶜ  ⊢ (u ^ 2) y = slope (fun x_1 => (f x_1 - f x) * u x_1) x y
      have := sub_ne_zero.2 hy; rw [slope_def_field]; simp [ue y]; /-> this : y - x ≠ 0  ⊢ u y ^ 2 = (y - x) * u y * u y / (y - x) -/ field_simp
    --> x : ℝ;  h : ¬x = c
    have := sub_ne_zero.2 h
    --> this : x - c ≠ 0
    have e : (fun y => (f y - f c) * u y) = fun y => (f y - f c) ^ 2 / (y - c) := by
      ext y; by_cases h : y - c = 0
      --> y : ℝ;  h : y - c = 0  ⊢ (f y - f c) * u y = (f y - f c) ^ 2 / (y - c)
      · simp [ue y, h]
      --> y : ℝ;  h : ¬y - c = 0  ⊢ (f y - f c) * u y = (f y - f c) ^ 2 / (y - c)
      · rw [ue]; /-> ⊢ (y - c) * u y * u y = ((y - c) * u y) ^ 2 / (y - c) -/ field_simp
    rw [e]; refine ((((hd x).sub_const (f c)).fun_pow 2).fun_div ((hasDerivAt_id' x).sub_const c) this).congr_deriv ?_
    --> ⊢ (↑2 * (f x - f c) ^ (2 - 1) * f' x * (x - c) - (f x - f c) ^ 2 * 1) / (x - c) ^ 2 = 2 * f' x * u x - u x ^ 2
    simp [ue]; /-> ⊢ (2 * ((x - c) * u x) * f' x * (x - c) - ((x - c) * u x) ^ 2) / (x - c) ^ 2 = 2 * f' x * u x - u x ^ 2 -/ field_simp
  have d2 : ∀ x, HasDerivAt (fun x => n1 A (x - c)) (-(2 / A) * (x - c) * n1 A (x - c)) x := fun x => by
    --> x : ℝ  ⊢ HasDerivAt (fun x => n1 A (x - c)) (-(2 / A) * (x - c) * n1 A (x - c)) x
    refine (((((hasDerivAt_id' x).sub_const c).fun_pow 2).div_const A).fun_neg.exp.div_const _).congr_deriv ?_
    --> ⊢ rexp (-((x - c) ^ 2 / A)) * -(↑2 * (x - c) ^ (2 - 1) * 1 / A) / √(π * A) = -(2 / A) * (x - c) * n1 A (x - c)
    simp [n1]; /-> ⊢ -(rexp (-((x - c) ^ 2 / A)) * (2 * (x - c) / A)) / √(π * A) = -(2 / A * (x - c) * (rexp (-((x - c) ^ 2 / A)) / √(π * A))) -/ ring
  have wi : Integrable fun x => n1 A (x - c) := Integrable.of_integral_ne_zero (by have := gm_int hA c fun _ => 1; simp at this; /-> this : 1 = ∫ (x : ℝ), n1 A (x - c)  ⊢ ∫ (a : ℝ), n1 A (a - c) ≠ 0 -/ simp [← this])
  have I : ∀ g : ℝ → ℝ, BM g → Integrable fun x => n1 A (x - c) * g x := fun g ⟨m, C, h⟩ => wi.mul_bdd m.aestronglyMeasurable (ae_of_all _ h)
  have g := hf.sub (BM.const (f c))
  --> g : BM fun x => f x - f c
  have k := (BM.const (A / 2)).mul ((((BM.const 2).mul hf').mul ub).sub ub.sq)
  --> k : BM fun x => A / 2 * (2 * f' x * u x - u x ^ 2)
  have z := integral_eq_zero_of_hasDerivAt_of_integrable (fun x => ((d2 x).fun_mul ((d1 x).const_mul (A / 2))).congr_deriv (by simp only [ue]; field_simp; ring)) (I _ (k.sub g.sq)) (I _ ((BM.const (A / 2)).mul (g.mul ub)))
  --> z : ∫ (x : ℝ), n1 A (x - c) * (A / 2 * (2 * f' x * u x - u x ^ 2) - (f x - f c) ^ 2) = 0
  rw [← gm_int hA, integral_sub (k.int _) (g.sq.int _), hf.var] at z
  --> z : ∫ (a : ℝ), A / 2 * (2 * f' a * u a - u a ^ 2) ∂gm A c - (∫ (x : ℝ), f x ^ 2 ∂gm A c - (∫ (x : ℝ), f x ∂gm A c) ^ 2 + (∫ (x : ℝ), f x ∂gm A c - f c) ^ 2) = 0
  have := integral_mono (k.int (gm A c)) (((BM.const (A / 2)).mul hf'.sq).int _) fun x => mul_le_mul_of_nonneg_left (by nlinarith [sq_nonneg (f' x - u x)]) (by positivity)
  --> this : ∫ (x : ℝ), A / 2 * (2 * f' x * u x - u x ^ 2) ∂gm A c ≤ ∫ (x : ℝ), A / 2 * f' x ^ 2 ∂gm A c
  linarith [sq_nonneg (∫ x, f x ∂gm A c - f c)]

def sw3 (A : ℝ) (c x : Space) : ℝ := n1 A (x 0 - c 0) * n1 A (x 1 - c 1) * n1 A (x 2 - c 2)

lemma sg_sw3 {A : ℝ} (h : 0 < A) (c x : Space) : sg A c x = sw3 A c x := by
  rw [sg_apply h]; congr 1; simp only [sw3, n1, div_mul_div_comm, ← Real.exp_add]
  --> ⊢ rexp (-(((x.ofLp 0 - c.ofLp 0) ^ 2 + (x.ofLp 1 - c.ofLp 1) ^ 2 + (x.ofLp 2 - c.ofLp 2) ^ 2) / A)) / (π * A * √(π * A)) = rexp (-((x.ofLp 0 - c.ofLp 0) ^ 2 / A) + -((x.ofLp 1 - c.ofLp 1) ^ 2 / A) + -((x.ofLp 2 - c.ofLp 2) ^ 2 / A)) / (√(π * A) * √(π * A) * √(π * A))
  rw [Real.mul_self_sqrt (by positivity)]; congr 2; /-> ⊢ -… = … + -((x.ofLp 2 - c.ofLp 2) ^ 2 / A) -/ ring

lemma sw3_adm {A : ℝ} (h : 0 < A) (c : Space) : Adm (sw3 A c) := by
  apply Adm.temp; convert Complex.reCLM.hasTemperateGrowth.comp (sg A c).hasTemperateGrowth using 1; ext x; /-> x : Space  ⊢ sw3 A c x = (⇑Complex.reCLM ∘ ⇑(sg A c)) x -/ simp [sg_sw3 h]

lemma poinc {A : ℝ} (hA : 0 < A) (c : Space) (f : S1) :
    ip (sw3 A c) f f ≤ ip w1 (sg A c) f ^ 2 + ip w1 (Complex.I • sg A c) f ^ 2 + A / 2 * ∑ k, ip (sw3 A c) (∂_{ek k} f) (∂_{ek k} f) := by
  let e : ℝ × ℝ × ℝ → Space := fun z => !₂[z.1, z.2.1, z.2.2]
  let μ := (gm A (c 0)).prod ((gm A (c 1)).prod (gm A (c 2)))
  have me : Measurable e := Continuous.measurable (by fun_prop)
  let E : ℝ × ℝ × ℝ ≃ᵐ Space := (((MeasurableEquiv.refl ℝ).prodCongr MeasurableEquiv.finTwoArrow.symm).trans (MeasurableEquiv.piFinSuccAbove (fun _ : Fin 3 => ℝ) 0).symm).trans (MeasurableEquiv.toLp 2 _)
  have mp : MeasurePreserving E := (PiLp.volume_preserving_toLp (Fin 3)).comp ((volume_preserving_piFinSuccAbove (fun _ : Fin 3 => ℝ) 0).symm.comp ((MeasurePreserving.id volume).prod (volume_preserving_finTwoArrow ℝ).symm))
  have eE : ∀ z, E z = e z := fun z => by ext k; /-> z : ℝ × ℝ × ℝ;  k : Fin 3  ⊢ (E z).ofLp k = (e z).ofLp k -/ fin_cases k <;> rfl
  have tr : ∀ F : Space → ℝ, BM F → ∫ x, sw3 A c x * F x = ∫ z, F (e z) ∂μ := by
    intro F hF
    --> F : Space → ℝ;  hF : BM F
    have I : Integrable fun x => sw3 A c x * F x := by
      obtain ⟨m, C, h⟩ := hF
      --> m : Measurable F;  C : ℝ;  h : ∀ (x : Space), |F x| ≤ C
      exact Integrable.mul_bdd (by simpa [sg_sw3 hA] using ((sg A c).integrable (μ := volume)).re) m.aestronglyMeasurable (ae_of_all _ h)
    have I2 := (mp.integrable_comp_emb E.measurableEmbedding).2 I
    --> I2 : Integrable ((fun x => sw3 A c x * F x) ∘ ⇑E) volume
    rw [← mp.integral_comp', integral_prod _ ((hF.comp me).int _), gm_int hA]
    --> ⊢ ∫ (x : ℝ × ℝ × ℝ), sw3 A c (E x) * F (E x) ∂volume = ∫ (x : ℝ), n1 A (x - c.ofLp 0) * ∫ (y : ℝ × ℝ), F (e (x, y)) ∂(gm A (c.ofLp 1)).prod (gm A (c.ofLp 2))
    refine (integral_prod _ I2).trans (integral_congr_ae (I2.prod_right_ae.mono fun x hx => (integral_prod _ hx).trans ?_))
    --> x : ℝ;  hx : Integrable (fun y => ((fun x => sw3 A c x * F x) ∘ ⇑E) (x, y)) volume
    --> ⊢ ∫ (x_1 : ℝ) (y : ℝ), ((fun x => sw3 A c x * F x) ∘ ⇑E) (x, x_1, y) = (fun x => …) x
    dsimp only; rw [integral_prod _ (((hF.comp me).comp measurable_prodMk_left).int _)]
    --> ⊢ … = n1 A (x - c.ofLp 0) * ∫ (x_1 : ℝ), ∫ (y : ℝ), F (e (x, x_1, y)) ∂gm A (c.ofLp 2) ∂gm A (c.ofLp 1)
    simp only [gm_int hA, ← integral_const_mul, Function.comp, eE, sw3, mul_assoc]; /-> ⊢ ∫ (x_1 : ℝ) (y : ℝ), n1 A ((e (x, x_1, y)).ofLp 0 - c.ofLp 0) * (n1 A ((e (x, x_1, y)).ofLp 1 - c.ofLp 1) * (n1 A ((e (x, x_1, y)).ofLp 2 - c.ofLp 2) * F (e (x, x_1, y)))) = ∫ (a : ℝ) (a_1 : ℝ), n1 A (x - c.ofLp 0) * (n1 A (a - c.ofLp 1) * (n1 A (a_1 - c.ofLp 2) * F (e (x, a, a_1)))) -/ rfl
  have key : ∀ L : ℂ →L[ℝ] ℝ, (∀ g : S1, BM fun x => L (g x)) ∧ ∫ z, L (f (e z)) ^ 2 ∂μ - (∫ z, L (f (e z)) ∂μ) ^ 2 ≤ A / 2 * ∑ k, ∫ z, L (∂_{ek k} f (e z)) ^ 2 ∂μ := by
    intro L
    --> L : ℂ →L[ℝ] ℝ
    have b : ∀ g : S1, BM fun x => L (g x) := fun g => ⟨by fun_prop, _, fun x => norm_le_seminorm ℝ (postcompCLM L g) x⟩
    have b' := fun g => (b g).comp me
    --> b' : ∀ (g : S1), BM fun x => L (g (e x))
    have G := fun k => (BM.const (A / 2)).mul (b' (∂_{ek k} f)).sq
    --> G : ∀ (k : Fin 3), BM fun x => A / 2 * L ((∂_{ek k} f) (e x)) ^ 2
    have d : ∀ (k : Fin 3) (p : ℝ → ℝ × ℝ × ℝ), Measurable p → (∀ t, e (p t) = e (p 0) + t • ek k) → ∀ c,
        ∫ x, L (f (e (p x))) ^ 2 ∂gm A c - (∫ x, L (f (e (p x))) ∂gm A c) ^ 2 ≤ ∫ x, A / 2 * L (∂_{ek k} f (e (p x))) ^ 2 ∂gm A c := fun k p m h c =>
      poinc1 hA c ((b' f).comp m) ((b' _).comp m) fun t => by
        --> tr : ∀ (F : Space → ℝ), BM F → ∫ (x : Space), sw3 A c✝ x * F x = ∫ (z : ℝ × ℝ × ℝ), F (e z) ∂μ
        --> k : Fin 3;  p : ℝ → ℝ × ℝ × ℝ;  m : Measurable p;  h : ∀ (t : ℝ), e (p t) = e (p 0) + t • ek k
        --> c t : ℝ  ⊢ HasDerivAt (fun x => L (f (e (p x)))) (L ((∂_{ek k} f) (e (p t)))) t
        have := L.hasFDerivAt.comp_hasDerivAt t (hasD f (e (p 0)) (ek k) t)
        --> this : HasDerivAt (⇑L ∘ fun t => f (e (p 0) + t • ek k)) (L ((∂_{ek k} f) (e (p 0) + t • ek k))) t
        simp only [← h] at this; /-> this : HasDerivAt (⇑L ∘ fun t => f (e (p t))) (L ((∂_{ek k} f) (e (p t)))) t -/ exact this
    --> d : ∀ (k : Fin 3) (p : ℝ → ℝ × ℝ × ℝ), Measurable p → (∀ (t : ℝ), e (p t) = e (p 0) + t • ek k) → ∀ (c : ℝ), ∫ (x : ℝ), L (f (e (p x))) ^ 2 ∂gm A c - (∫ (x : ℝ), L (f (e (p x))) ∂gm A c) ^ 2 ≤ ∫ (x : ℝ), A / 2 * L ((∂_{ek k} f) (e (p x))) ^ 2 ∂gm A c
    have := efron (gm A (c 0)) ((gm A (c 1)).prod (gm A (c 2))) (b' f) (G 0) ((G 1).add (G 2))
      (fun y => d 0 (fun x => (x, y)) (by fun_prop) (fun t => by ext k; fin_cases k <;> simp [e, ek]) _)
      fun x => efron _ _ ((b' f).comp measurable_prodMk_left) ((G 1).comp measurable_prodMk_left) ((G 2).comp measurable_prodMk_left)
        (fun z => d 1 (fun y => (x, y, z)) (by fun_prop) (fun t => by ext k; fin_cases k <;> simp [e, ek]) _)
        (fun y => d 2 (fun z => (x, y, z)) (by fun_prop) (fun t => by ext k; fin_cases k <;> simp [e, ek]) _)
    --> this : ∫ (z : ℝ × ℝ × ℝ), L (f (e z)) ^ 2 ∂(gm A (c.ofLp 0)).prod ((gm A (c.ofLp 1)).prod (gm A (c.ofLp 2))) - (∫ (z : ℝ × ℝ × ℝ), L (f (e z)) ∂(gm A (c.ofLp 0)).prod ((gm A (c.ofLp 1)).prod (gm A (c.ofLp 2)))) ^ 2 ≤ ∫ (z : ℝ × ℝ × ℝ), A / 2 * L ((∂_{ek 0} f) (e z)) ^ 2 + (A / 2 * L ((∂_{ek 1} f) (e z)) ^ 2 + A / 2 * L ((∂_{ek 2} f) (e z)) ^ 2) ∂(gm A (c.ofLp 0)).prod ((gm A (c.ofLp 1)).prod (gm A (c.ofLp 2)))
    refine ⟨b, this.trans (le_of_eq ?_)⟩
    --> ⊢ ∫ (z : ℝ × ℝ × ℝ), A / 2 * L ((∂_{ek 0} f) (e z)) ^ 2 + (A / 2 * L ((∂_{ek 1} f) (e z)) ^ 2 + A / 2 * L ((∂_{ek 2} f) (e z)) ^ 2) ∂(gm A (c.ofLp 0)).prod ((gm A (c.ofLp 1)).prod (gm A (c.ofLp 2))) = …
    rw [integral_add ((G 0).int _) (((G 1).add (G 2)).int _), integral_add ((G 1).int _) ((G 2).int _)]
    --> ⊢ ∫ (a : ℝ × ℝ × ℝ), A / 2 * L ((∂_{ek 0} f) (e a)) ^ 2 ∂… + (∫ (a : ℝ × ℝ × ℝ), A / 2 * L ((∂_{ek 1} f) (e a)) ^ 2 ∂(gm A (c.ofLp 0)).prod ((gm A (c.ofLp 1)).prod (gm A (c.ofLp 2))) + ∫ (a : ℝ × ℝ × ℝ), A / 2 * L ((∂_{ek 2} f) (e a)) ^ 2 ∂(gm A (c.ofLp 0)).prod ((gm A (c.ofLp 1)).prod (gm A (c.ofLp 2)))) = …
    simp only [integral_const_mul, Fin.sum_univ_three, μ]; ring
  --> key : ∀ (L : ℂ →L[ℝ] ℝ), (∀ (g : S1), BM fun x => L (g x)) ∧ ∫ (z : ℝ × ℝ × ℝ), L (f (e z)) ^ 2 ∂μ - (∫ (z : ℝ × ℝ × ℝ), L (f (e z)) ∂μ) ^ 2 ≤ A / 2 * ∑ k, ∫ (z : ℝ × ℝ × ℝ), L ((∂_{ek k} f) (e z)) ^ 2 ∂μ
  obtain ⟨b1, k1⟩ := key Complex.reCLM; obtain ⟨b2, k2⟩ := key Complex.imCLM
  --> b1 : ∀ (g : S1), BM fun x => Complex.reCLM (g x)
  --> k1 : ∫ (z : ℝ × ℝ × ℝ), Complex.reCLM (f (e z)) ^ 2 ∂μ - (∫ (z : ℝ × ℝ × ℝ), Complex.reCLM (f (e z)) ∂μ) ^ 2 ≤ A / 2 * ∑ k, ∫ (z : ℝ × ℝ × ℝ), Complex.reCLM ((∂_{ek k} f) (e z)) ^ 2 ∂μ
  --> b2 : ∀ (g : S1), BM fun x => Complex.imCLM (g x)
  --> k2 : ∫ (z : ℝ × ℝ × ℝ), Complex.imCLM (f (e z)) ^ 2 ∂μ - (∫ (z : ℝ × ℝ × ℝ), Complex.imCLM (f (e z)) ∂μ) ^ 2 ≤ A / 2 * ∑ k, ∫ (z : ℝ × ℝ × ℝ), Complex.imCLM ((∂_{ek k} f) (e z)) ^ 2 ∂μ
  have s : ∀ g : S1, ip (sw3 A c) g g = ∫ z, Complex.reCLM (g (e z)) ^ 2 ∂μ + ∫ z, Complex.imCLM (g (e z)) ^ 2 ∂μ := fun g => by
    --> g : S1
    --> ⊢ ((ip (sw3 A c)) g) g = ∫ (z : ℝ × ℝ × ℝ), Complex.reCLM (g (e z)) ^ 2 ∂μ + ∫ (z : ℝ × ℝ × ℝ), Complex.imCLM (g (e z)) ^ 2 ∂μ
    rw [← integral_add (((b1 g).sq.comp me).int _) (((b2 g).sq.comp me).int _), ← tr _ ((b1 g).sq.add (b2 g).sq), ip_eq (sw3_adm hA c)]; /-> ⊢ ∫ (x : Space), sw3 A c x * dt (g x) (g x) = ∫ (x : Space), sw3 A c x * (Complex.reCLM (g x) ^ 2 + Complex.imCLM (g x) ^ 2) -/ simp [dt, sq]
  have r1 : ip w1 (sg A c) f = ∫ z, Complex.reCLM (f (e z)) ∂μ := by rw [← tr _ (b1 f), ip_eq adm1]; /-> ⊢ ∫ (x : Space), w1 x * dt ((sg A c) x) (f x) = ∫ (x : Space), sw3 A c x * Complex.reCLM (f x) -/ simp [w1, dt, sg_sw3 hA]
  have r2 : ip w1 (Complex.I • sg A c) f = ∫ z, Complex.imCLM (f (e z)) ∂μ := by rw [← tr _ (b2 f), ip_eq adm1]; /-> ⊢ ∫ (x : Space), w1 x * dt ((Complex.I • sg A c) x) (f x) = ∫ (x : Space), sw3 A c x * Complex.imCLM (f x) -/ simp [w1, dt, sg_sw3 hA]
  rw [r1, r2]; simp only [s, sum_add_distrib]; /-> ⊢ ∫ (z : ℝ × ℝ × ℝ), Complex.reCLM (f (e z)) ^ 2 ∂μ + ∫ (z : ℝ × ℝ × ℝ), Complex.imCLM (f (e z)) ^ 2 ∂μ ≤ (∫ (z : ℝ × ℝ × ℝ), Complex.reCLM (f (e z)) ∂μ) ^ 2 + (∫ (z : ℝ × ℝ × ℝ), Complex.imCLM (f (e z)) ∂μ) ^ 2 + A / 2 * (∑ x, ∫ (z : ℝ × ℝ × ℝ), Complex.reCLM ((∂_{ek x} f) (e z)) ^ 2 ∂μ + ∑ x, ∫ (z : ℝ × ℝ × ℝ), Complex.imCLM ((∂_{ek x} f) (e z)) ^ 2 ∂μ) -/ linarith

section
variable {X : Type*} [MeasureSpace X]

def HI (f : X → ℂ) (v : ℂ) : Prop := Integrable f ∧ ∫ x, f x = v

lemma HI.sum {ι : Type*} {s : Finset ι} {f : ι → X → ℂ} {v : ι → ℂ} (h : ∀ i ∈ s, HI (f i) (v i)) : HI (fun x => ∑ i ∈ s, f i x) (∑ i ∈ s, v i) := …  -- left out, as it's much like another proof

lemma HI.cmul {f : X → ℂ} {v : ℂ} (h : HI f v) (c : ℂ) : HI (fun x => c * f x) (c * v) := ⟨h.1.const_mul c, by rw [integral_const_mul, h.2]⟩

lemma HI.congr {f g : X → ℂ} {v w : ℂ} (h : HI f v) (e : ∀ x, g x = f x) (e' : w = v) : HI g w := by rwa [funext e, e']

end

lemma master2 {a B : ℝ} (ha : 0 < a) (hB : 0 < B) (Z : ℝ) (u v : ℂ) (i j : ℕ) :
    HI (fun x : Space => wz x ^ i * wb x ^ j * Complex.exp (qg a 0 u v 0 x) * n1 B (x 2 - Z)) (π / a * Complex.exp (u * v / a) * mom a (u / a) (v / a) i j) := by
  have hb : (B : ℂ) ≠ 0 := by exact_mod_cast hB.ne'
  have hs : ((√(π * B) : ℝ) : ℂ) ≠ 0 := by norm_cast; /-> ⊢ ¬√(π * B) = 0 -/ positivity
  refine (HI.cmul ⟨(isS_qg ha (inv_pos.2 hB) u v (2 * Z / B) (by fun_prop)).int, master ha (inv_pos.2 hB) u v (2 * Z / B) i j⟩ (Complex.exp (-(Z:ℂ) ^ 2 / B) / (√(π * B) : ℝ))).congr (fun x => ?_) ?_
  --> x : Space
  --> ⊢ … = Complex.exp (-↑Z ^ 2 / ↑B) / ↑√(π * B) * (wz x ^ i * wb x ^ j * Complex.exp (qg a B⁻¹ u v (2 * ↑Z / ↑B) x))
  · rw [show qg a B⁻¹ u v (2 * Z / B) x = qg a 0 u v 0 x + -(((x 2 : ℂ) - Z) ^ 2 / B) - (-(Z:ℂ) ^ 2 / B) by simp [qg]; ring, Complex.exp_sub, Complex.exp_add, n1]
    --> ⊢ … * ↑(rexp (-((x.ofLp 2 - Z) ^ 2 / B)) / √(π * B)) = … * (wz x ^ i * wb x ^ j * (Complex.exp (qg a 0 u v 0 x) * Complex.exp (-((↑(x.ofLp 2) - ↑Z) ^ 2 / ↑B)) / Complex.exp (-↑Z ^ 2 / ↑B)))
    push_cast; /-> ⊢ … * (… / ↑√(π * B)) = Complex.exp (-↑Z ^ 2 / ↑B) / ↑√(π * B) * (wz x ^ i * wb x ^ j * (Complex.exp (qg a 0 u v 0 x) * Complex.exp (-((↑(x.ofLp 2) - ↑Z) ^ 2 / ↑B)) / Complex.exp (-↑Z ^ 2 / ↑B))) -/ field_simp
  --> ⊢ ↑π / ↑a * Complex.exp (u * v / ↑a) * mom (↑a) (u / ↑a) (v / ↑a) i j = Complex.exp (-↑Z ^ 2 / ↑B) / ↑√(π * B) * (↑(π / a * √(π / B⁻¹)) * Complex.exp (u * v / ↑a + (2 * ↑Z / ↑B) ^ 2 / (4 * ↑B⁻¹)) * mom (↑a) (u / ↑a) (v / ↑a) i j)
  · rw [show u * v / a + (2 * Z / B) ^ 2 / (4 * (B⁻¹ : ℝ)) = u * v / a - (-(Z:ℂ) ^ 2 / B) by push_cast; field_simp; ring, Complex.exp_sub, div_inv_eq_mul]
    --> ⊢ … = … * (↑(π / a * √(π * B)) * (Complex.exp (u * v / ↑a) / Complex.exp (-↑Z ^ 2 / ↑B)) * mom (↑a) (u / ↑a) (v / ↑a) i j)
    push_cast; /-> ⊢ … = … * (↑π / ↑a * ↑√(π * B) * … * mom (↑a) (u / ↑a) (v / ↑a) i j) -/ field_simp

lemma n1_gau {B γ : ℝ} (hB : 0 < B) (hγ : 0 ≤ γ) (Z z y : ℝ) :
    Real.exp (-(γ * (y - z) ^ 2)) * n1 B (y - Z) = Real.exp (-(γ / (1 + γ * B) * (z - Z) ^ 2)) / √(1 + γ * B) * n1 (B / (1 + γ * B)) (y - (Z + γ * B * z) / (1 + γ * B)) := by
  simp only [n1]; rw [← mul_div_assoc π, Real.sqrt_div (by positivity), div_mul_div_comm (Real.exp _), ← mul_div_assoc (Real.exp _)]
  --> ⊢ rexp (-(γ * (y - z) ^ 2)) * rexp (-((y - Z) ^ 2 / B)) / √(π * B) = … * rexp (-((y - (Z + γ * B * z) / (1 + γ * B)) ^ 2 / (B / (1 + γ * B)))) / (√(1 + γ * B) * (√(π * B) / √(1 + γ * B)))
  simp only [← Real.exp_add]; congr 1
  --> ⊢ rexp (-(γ * (y - z) ^ 2) + -((y - Z) ^ 2 / B)) = rexp (-(γ / (1 + γ * B) * (z - Z) ^ 2) + -…)
  · congr 1; field_simp; /-> ⊢ (-(γ * (y - z) ^ 2 * B) + -(y - Z) ^ 2) * (1 + γ * B) = -(γ * B * (z - Z) ^ 2) + -(y * (1 + γ * B) - (Z + γ * z * B)) ^ 2 -/ ring
  --> ⊢ √(π * B) = √(1 + γ * B) * (√(π * B) / √(1 + γ * B))
  · field_simp

def dn (i j : ℕ) (p B Z : ℝ) (x : Space) : ℂ := wz x ^ i * wb x ^ j * Complex.exp (qg p 0 0 0 0 x) * n1 B (x 2 - Z)

def trv (n n' D : ℕ) (p q γ : ℝ) : ℝ := ∑ k ∈ range (n' + 1), (n' + D).choose k * n'.choose k * k.factorial * (γ / (q + γ)) ^ (2 * n' + D - 2 * k) / (q + γ) ^ (k + 1) *
  (n + n' + D - k).factorial / (p + q * (γ / (q + γ))) ^ (n + n' + D - k + 1)

def lzv (B d γ : ℝ) : ℝ := Real.exp (-(γ * d ^ 2 / (1 + γ * B))) / √(1 + γ * B)

lemma dn_int (i j i' j' : ℕ) {p q B B' γ : ℝ} (hp : 0 < p) (hq : 0 < q) (hB : 0 < B) (hB' : 0 < B') (hγ : 0 ≤ γ) (Z Z' : ℝ) :
    ∫ x, dn i j p B Z x * ∫ y, gau γ 0 (x - y) * dn i' j' q B' Z' y =
      (if i + i' = j + j' then π ^ 2 * trv (min i j) (min i' j') (max i j - min i j) p q γ * lzv (B + B') (Z - Z') γ else 0 : ℝ) := by
  have hq' : ((q : ℂ) + γ) ≠ 0 := by norm_cast; /-> ⊢ ¬q + γ = 0 -/ positivity
  set r := γ / (q + γ) with hr
  set g := γ / (1 + γ * B') with hg
  have g0 : 0 ≤ g := by positivity
  have r0 : 0 ≤ r := by positivity
  have s1 : ∀ x, ∫ y, gau γ 0 (x - y) * dn i' j' q B' Z' y = (Real.exp (-(g * (x 2 - Z') ^ 2)) / √(1 + γ * B') : ℝ) * Complex.exp (qg (q * r) 0 0 0 0 x) * (π / (q + γ : ℝ) * mom (q + γ : ℝ) (r * wb x) (r * wz x) i' j') := by
    intro x
    --> x : Space
    refine (((master2 (a := q + γ) (B := B' / (1 + γ * B')) (by positivity) (by positivity) ((Z' + γ * B' * x 2) / (1 + γ * B')) (γ * wb x) (γ * wz x) i' j').cmul
      ((Real.exp (-(g * (x 2 - Z') ^ 2)) / √(1 + γ * B') : ℝ) * Complex.exp (qg γ 0 0 0 0 x))).congr (fun y => ?_) ?_).2
    --> y : Space
    --> ⊢ … = … * Complex.exp (qg γ 0 0 0 0 x) * (wz y ^ i' * wb y ^ j' * Complex.exp (qg (q + γ) 0 (↑γ * wb x) (↑γ * wz x) 0 y) * ↑(n1 (B' / (1 + γ * B')) (y.ofLp 2 - (Z' + γ * B' * x.ofLp 2) / (1 + γ * B'))))
    · have e1 := congrArg Complex.ofReal (n1_gau hB' hγ Z' (x 2) (y 2))
      --> e1 : ↑(rexp (-(γ * (y.ofLp 2 - x.ofLp 2) ^ 2)) * n1 B' (y.ofLp 2 - Z')) = ↑(rexp (-(γ / (1 + γ * B') * (x.ofLp 2 - Z') ^ 2)) / √(1 + γ * B') * n1 (B' / (1 + γ * B')) (y.ofLp 2 - (Z' + γ * B' * x.ofLp 2) / (1 + γ * B')))
      have e2 : gau γ 0 (x - y) * Complex.exp (qg q 0 0 0 0 y) = Complex.exp (qg γ 0 0 0 0 x) * Complex.exp (qg (q + γ) 0 (γ * wb x) (γ * wz x) 0 y) * (Real.exp (-(γ * (y 2 - x 2) ^ 2)) : ℝ) := by
        simp only [gau, Complex.ofReal_exp, ← Complex.exp_add]; congr 1; simp [qg, wz, wb]; ring_nf; simp only [Complex.I_sq]; ring
      rw [Complex.ofReal_mul, Complex.ofReal_mul] at e1; rw [dn]
      --> e1 : ↑(rexp (-(γ * (y.ofLp 2 - x.ofLp 2) ^ 2))) * ↑(n1 B' (y.ofLp 2 - Z')) = ↑(… / √(1 + γ * B')) * ↑(n1 (B' / (1 + γ * B')) …)
      --> ⊢ ↑(gau γ 0 (x - y)) * (wz y ^ i' * wb y ^ j' * Complex.exp (qg q 0 0 0 0 y) * ↑(n1 B' (y.ofLp 2 - Z'))) = …
      linear_combination (wz y ^ i' * wb y ^ j' * n1 B' (y 2 - Z')) * e2 + (wz y ^ i' * wb y ^ j' * Complex.exp (qg γ 0 0 0 0 x) * Complex.exp (qg (q + γ) 0 (γ * wb x) (γ * wz x) 0 y)) * e1
    --> ⊢ … = ↑(rexp (-(g * (x.ofLp 2 - Z') ^ 2)) / √(1 + γ * B')) * Complex.exp (qg γ 0 0 0 0 x) * (↑π / ↑(q + γ) * Complex.exp (↑γ * wb x * (↑γ * wz x) / ↑(q + γ)) * mom (↑(q + γ)) (↑γ * wb x / ↑(q + γ)) (↑γ * wz x / ↑(q + γ)) i' j')
    · rw [show qg (q * r) 0 0 0 0 x = qg γ 0 0 0 0 x + γ * wb x * (γ * wz x) / (q + γ : ℝ) by simp [qg, wz, wb, hr]; field_simp; ring_nf; simp only [Complex.I_sq]; ring, Complex.exp_add,
        show ∀ w : ℂ, r * w = γ * w / (q + γ : ℝ) by intro w; simp [hr]; ring, show ∀ w : ℂ, r * w = γ * w / (q + γ : ℝ) by intro w; simp [hr]; ring]; /-> ⊢ … * (Complex.exp (qg γ 0 0 0 0 x) * …) * (↑π / ↑(q + γ) * …) = ↑(rexp (-(g * (x.ofLp 2 - Z') ^ 2)) / √(1 + γ * B')) * Complex.exp (qg γ 0 0 0 0 x) * (↑π / ↑(q + γ) * Complex.exp (↑γ * wb x * (↑γ * wz x) / ↑(q + γ)) * mom (↑(q + γ)) (↑γ * wb x / ↑(q + γ)) (↑γ * wz x / ↑(q + γ)) i' j') -/ ring
  have lz : lzv (B + B') (Z - Z') γ = Real.exp (-(g / (1 + g * B) * (Z' - Z) ^ 2)) / √(1 + g * B) / √(1 + γ * B') := by
    rw [div_div (Real.exp _), ← Real.sqrt_mul (by positivity), lzv, hg]; /-> ⊢ rexp (-(γ * (Z - Z') ^ 2 / (1 + γ * (B + B')))) / √(1 + γ * (B + B')) = rexp (-(γ / (1 + γ * B') / (1 + γ / (1 + γ * B') * B) * (Z' - Z) ^ 2)) / √((1 + γ / (1 + γ * B') * B) * (1 + γ * B')) -/ congr 2 <;> field_simp <;> ring
  simp only [s1]
  --> ⊢ ∫ (x : Space), dn i j p B Z x * (↑(rexp (-(g * (x.ofLp 2 - Z') ^ 2)) / √(1 + γ * B')) * Complex.exp (qg (q * r) 0 0 0 0 x) * (↑π / ↑(q + γ) * mom (↑(q + γ)) (↑r * wb x) (↑r * wz x) i' j')) = …
  refine ((HI.sum (s := range (i' + 1)) fun k _ => (master2 (a := p + q * r) (B := B / (1 + g * B)) (by positivity) (by positivity) ((Z + g * B * Z') / (1 + g * B)) 0 0 (i + (i' - k)) (j + (j' - k))).cmul
    (lzv (B + B') (Z - Z') γ * π / (q + γ : ℝ) * i'.choose k * j'.descFactorial k / ((q + γ : ℝ) : ℂ) ^ k * r ^ (i' - k) * r ^ (j' - k))).congr (fun x => ?_) ?_).2
  --> x : Space
  --> ⊢ … = ∑ i_1 ∈ range (i' + 1), ↑(lzv (B + B') (Z - Z') γ) * ↑π / ↑(q + γ) * ↑(i'.choose i_1) * ↑(j'.descFactorial i_1) / ↑(q + γ) ^ i_1 * ↑r ^ (i' - i_1) * ↑r ^ (j' - i_1) * (wz x ^ (i + (i' - i_1)) * wb x ^ (j + (j' - i_1)) * Complex.exp (qg (p + q * r) 0 0 0 0 x) * ↑(n1 (B / (1 + g * B)) (x.ofLp 2 - (Z + g * B * Z') / (1 + g * B))))
  · simp only [mom, mul_sum]; refine sum_congr rfl fun k _ => ?_
    --> k : ℕ;  x✝ : k ∈ range (i' + 1)
    --> ⊢ dn i j p B Z x * (… * (↑π / ↑(q + γ) * (↑(i'.choose k) * ↑(j'.descFactorial k) / ↑(q + γ) ^ k * (↑r * wz x) ^ (i' - k) * (↑r * wb x) ^ (j' - k)))) = … * ↑(i'.choose k) * ↑(j'.descFactorial k) / ↑(q + γ) ^ k * ↑r ^ (i' - k) * ↑r ^ (j' - k) * (wz x ^ (i + (i' - k)) * wb x ^ (j + (j' - k)) * … * …)
    have e1 := congrArg Complex.ofReal (n1_gau hB g0 Z Z' (x 2))
    --> e1 : ↑(rexp (-(g * (x.ofLp 2 - Z') ^ 2)) * n1 B (x.ofLp 2 - Z)) = ↑(rexp (-(g / (1 + g * B) * (Z' - Z) ^ 2)) / √(1 + g * B) * n1 (B / (1 + g * B)) (x.ofLp 2 - (Z + g * B * Z') / (1 + g * B)))
    rw [show qg (p + q * r) 0 0 0 0 x = qg p 0 0 0 0 x + qg (q * r) 0 0 0 0 x by simp [qg]; ring, Complex.exp_add, dn, lz]
    --> ⊢ wz x ^ i * wb x ^ j * Complex.exp (qg p 0 0 0 0 x) * ↑(n1 B (x.ofLp 2 - Z)) * … = ↑(rexp (-(g / (1 + g * B) * (Z' - Z) ^ 2)) / √(1 + g * B) / √(1 + γ * B')) * ↑π / ↑(q + γ) * ↑(i'.choose k) * ↑(j'.descFactorial k) / ↑(q + γ) ^ k * ↑r ^ (i' - k) * ↑r ^ (j' - k) * (… * (Complex.exp (qg p 0 0 0 0 x) * Complex.exp (qg (q * r) 0 0 0 0 x)) * …)
    simp only [Complex.ofReal_mul, Complex.ofReal_div] at e1 ⊢
    --> e1 : ↑(rexp (-(g * (x.ofLp 2 - Z') ^ 2))) * ↑(n1 B (x.ofLp 2 - Z)) = ↑(rexp (-(g / (1 + g * B) * (Z' - Z) ^ 2))) / ↑√(1 + g * B) * ↑(n1 (B / (1 + g * B)) …)
    --> ⊢ … * (↑(rexp (-(g * (x.ofLp 2 - Z') ^ 2))) / ↑√(1 + γ * B') * Complex.exp (qg (q * r) 0 0 0 0 x) * …) = ↑(rexp (-(g / (1 + g * B) * (Z' - Z) ^ 2))) / ↑√(1 + g * B) / ↑√(1 + γ * B') * ↑π / ↑(q + γ) * ↑(i'.choose k) * ↑(j'.descFactorial k) / ↑(q + γ) ^ k * ↑r ^ (i' - k) * ↑r ^ (j' - k) * …
    linear_combination (wz x ^ i * wb x ^ j * Complex.exp (qg p 0 0 0 0 x) * Complex.exp (qg (q * r) 0 0 0 0 x) / (√(1 + γ * B') : ℝ) * π / (q + γ : ℝ) * i'.choose k * j'.descFactorial k / ((q + γ : ℝ) : ℂ) ^ k * (r * wz x) ^ (i' - k) * (r * wb x) ^ (j' - k)) * e1
  --> ⊢ … = ∑ i_1 ∈ range (i' + 1), ↑(lzv (B + B') (Z - Z') γ) * ↑π / ↑(q + γ) * ↑(i'.choose i_1) * ↑(j'.descFactorial i_1) / ↑(q + γ) ^ i_1 * ↑r ^ (i' - i_1) * ↑r ^ (j' - i_1) * (↑π / ↑(p + q * r) * Complex.exp (0 * 0 / ↑(p + q * r)) * mom (↑(p + q * r)) (0 / ↑(p + q * r)) (0 / ↑(p + q * r)) (i + (i' - i_1)) (j + (j' - i_1)))
  · rw [← sum_subset (s₁ := range (min i' j' + 1)) (range_mono (by omega)) fun k h1 h2 => by
      --> k : ℕ;  h1 : k ∈ range (i' + 1);  h2 : k ∉ range (min i' j' + 1)
      --> ⊢ … * ↑(i'.choose k) * ↑(j'.descFactorial k) / ↑(q + γ) ^ k * ↑r ^ (i' - k) * ↑r ^ (j' - k) * (… * mom (↑(p + q * r)) (0 / ↑(p + q * r)) (0 / ↑(p + q * r)) (i + (i' - k)) (j + (j' - k))) = 0
      rw [Nat.descFactorial_eq_zero_iff_lt.2 (by simp only [mem_range] at h1 h2; omega)]; /-> ⊢ … * ↑0 / ↑(q + γ) ^ k * ↑r ^ (i' - k) * ↑r ^ (j' - k) * … = 0 -/ simp]
    --> ⊢ … = ∑ x ∈ range (min i' j' + 1), … * ↑(i'.choose x) * ↑(j'.descFactorial x) / ↑(q + γ) ^ x * ↑r ^ (i' - x) * ↑r ^ (j' - x) * (… * mom (↑(p + q * r)) (0 / ↑(p + q * r)) (0 / ↑(p + q * r)) (i + (i' - x)) (j + (j' - x)))
    simp only [zero_div, mom0, mul_zero, Complex.exp_zero]; split_ifs with h
    --> h : i + i' = j + j'
    --> ⊢ ↑(… * lzv (B + B') (Z - Z') γ) = ∑ x ∈ range (min i' j' + 1), … * (↑π / ↑(p + q * r) * 1 * if i + (i' - x) = j + (j' - x) then ↑(i + (i' - x)).factorial / ↑(p + q * r) ^ (i + (i' - x)) else 0)
    · rw [trv, mul_sum, sum_mul, Complex.ofReal_sum]; refine sum_congr rfl fun k hk => ?_
      --> k : ℕ;  hk : k ∈ range (min i' j' + 1)  ⊢ (long)
      rw [mem_range] at hk
      --> hk : k < min i' j' + 1  ⊢ (long)
      have e : ((min i' j' + (max i j - min i j)).choose k : ℝ) * (min i' j').choose k = i'.choose k * j'.choose k := by
        rcases le_total i' j' with l | l
        --> l : i' ≤ j'
        · rw [show min i' j' + (max i j - min i j) = j' by omega, min_eq_left l, mul_comm]
        --> l : j' ≤ i'
        · rw [show min i' j' + (max i j - min i j) = i' by omega, min_eq_right l]
      rw [if_pos (by omega), e, show 2 * min i' j' + (max i j - min i j) - 2 * k = (i' - k) + (j' - k) by omega, show min i j + min i' j' + (max i j - min i j) - k = i + (i' - k) by omega, Nat.descFactorial_eq_factorial_mul_choose, ← hr]
      --> ⊢ ↑(π ^ 2 * (↑(i'.choose k) * ↑(j'.choose k) * ↑k.factorial * r ^ (i' - k + (j' - k)) / (q + γ) ^ (k + 1) * ↑(i + (i' - k)).factorial / (p + q * r) ^ (i + (i' - k) + 1)) * lzv (B + B') (Z - Z') γ) = … * ↑(i'.choose k) * ↑(k.factorial * j'.choose k) / ↑(q + γ) ^ k * ↑r ^ (i' - k) * ↑r ^ (j' - k) * (↑π / ↑(p + q * r) * 1 * (↑(i + (i' - k)).factorial / ↑(p + q * r) ^ (i + (i' - k))))
      generalize q + γ = s; generalize p + q * r = t; push_cast; /-> s t : ℝ  ⊢ ↑π ^ 2 * (… * ↑r ^ (i' - k + (j' - k)) / ↑s ^ (k + 1) * ↑(i + (i' - k)).factorial / ↑t ^ (i + (i' - k) + 1)) * ↑(lzv (B + B') (Z - Z') γ) = ↑(lzv (B + B') (Z - Z') γ) * ↑π / ↑s * ↑(i'.choose k) * (↑k.factorial * ↑(j'.choose k)) / ↑s ^ k * ↑r ^ (i' - k) * ↑r ^ (j' - k) * (↑π / ↑t * 1 * (↑(i + (i' - k)).factorial / ↑t ^ (i + (i' - k)))) -/ ring
    --> h : ¬i + i' = j + j'
    --> ⊢ ↑0 = ∑ x ∈ range (min i' j' + 1), … * (↑π / ↑(p + q * r) * 1 * if i + (i' - x) = j + (j' - x) then ↑(i + (i' - x)).factorial / ↑(p + q * r) ^ (i + (i' - x)) else 0)
    · rw [sum_eq_zero fun k hk => by rw [mem_range] at hk; rw [if_neg (by omega)]; simp]; /-> ⊢ ↑0 = 0 -/ rfl

def Pm.zB (P Q : Pm) : ℝ := P.B * Q.B / (P.B + Q.B)

def Pm.zZ (P Q : Pm) : ℝ := (P.Z * Q.B + Q.Z * P.B) / (P.B + Q.B)

lemma n1_mul {P Q : Pm} (hP : P.ok) (hQ : Q.ok) (z : ℝ) : n1 P.B (z - P.Z) * n1 Q.B (z - Q.Z) = n1 (P.B + Q.B) (P.Z - Q.Z) * n1 (P.zB Q) (z - P.zZ Q) := by
  have := hP.2; have := hQ.2
  --> this✝ : 0 < P.B;  this : 0 < Q.B
  simp only [n1, Pm.zB, Pm.zZ]; rw [div_mul_div_comm (Real.exp _), div_mul_div_comm (Real.exp _), ← Real.exp_add, ← Real.exp_add, ← Real.sqrt_mul (by positivity), ← Real.sqrt_mul (by positivity)]
  --> ⊢ rexp (-((z - P.Z) ^ 2 / P.B) + -((z - Q.Z) ^ 2 / Q.B)) / √(π * P.B * (π * Q.B)) = rexp (-((P.Z - Q.Z) ^ 2 / (P.B + Q.B)) + -((z - (P.Z * Q.B + Q.Z * P.B) / (P.B + Q.B)) ^ 2 / (P.B * Q.B / (P.B + Q.B)))) / √(π * (P.B + Q.B) * (π * (P.B * Q.B / (P.B + Q.B))))
  congr 2 <;> field_simp; /-> ⊢ (-((z - P.Z) ^ 2 * Q.B) + -(P.B * (z - Q.Z) ^ 2)) * (P.B + Q.B) = -(P.B * Q.B * (P.Z - Q.Z) ^ 2) + -(z * (P.B + Q.B) - (P.Z * Q.B + P.B * Q.Z)) ^ 2 -/ ring

lemma prim_dn (m m' : ℤ) {P Q : Pm} (hP : P.ok) (hQ : Q.ok) (x : Space) : conj (prim m P x) * prim m' Q x =
    (n1 (P.B + Q.B) (P.Z - Q.Z) / (π * P.A ^ (m.natAbs + 1)) / (π * Q.A ^ (m'.natAbs + 1)) : ℝ) * dn ((-m).toNat + m'.toNat) (m.toNat + (-m').toNat) (1 / P.A + 1 / Q.A) (P.zB Q) (P.zZ Q) x := by
  have e := congrArg Complex.ofReal (n1_mul hP hQ (x 2))
  --> e : ↑(n1 P.B (x.ofLp 2 - P.Z) * n1 Q.B (x.ofLp 2 - Q.Z)) = ↑(n1 (P.B + Q.B) (P.Z - Q.Z) * n1 (P.zB Q) (x.ofLp 2 - P.zZ Q))
  rw [prim_apply _ hP, prim_apply _ hQ, map_mul, conj_wm, Complex.conj_ofReal, dn, show qg (1 / P.A + 1 / Q.A) 0 0 0 0 x = -(((x 0 : ℂ) ^ 2 + (x 1 : ℂ) ^ 2) / P.A) + -(((x 0 : ℂ) ^ 2 + (x 1 : ℂ) ^ 2) / Q.A) by simp [qg]; ring, Complex.exp_add]
  --> ⊢ wm (-m) x * ↑(ng m.natAbs P x) * (wm m' x * ↑(ng m'.natAbs Q x)) = … * (wz x ^ ((-m).toNat + m'.toNat) * wb x ^ (m.toNat + (-m').toNat) * (Complex.exp (-((↑(x.ofLp 0) ^ 2 + ↑(x.ofLp 1) ^ 2) / ↑P.A)) * Complex.exp (-((↑(x.ofLp 0) ^ 2 + ↑(x.ofLp 1) ^ 2) / ↑Q.A))) * ↑(n1 (P.zB Q) (x.ofLp 2 - P.zZ Q)))
  simp only [wm, ng, neg_neg]; push_cast at e ⊢
  --> e : ↑(n1 P.B (x.ofLp 2 - P.Z)) * ↑(n1 Q.B (x.ofLp 2 - Q.Z)) = ↑(n1 (P.B + Q.B) (P.Z - Q.Z)) * ↑(n1 (P.zB Q) (x.ofLp 2 - P.zZ Q))
  --> ⊢ (long)
  generalize Complex.exp _ = a; generalize Complex.exp _ = b
  --> a b : ℂ
  --> ⊢ wz x ^ (-m).toNat * wb x ^ m.toNat * (a / (↑π * ↑P.A ^ (m.natAbs + 1)) * ↑(n1 P.B (x.ofLp 2 - P.Z))) * (wz x ^ m'.toNat * wb x ^ (-m').toNat * (b / (↑π * ↑Q.A ^ (m'.natAbs + 1)) * ↑(n1 Q.B (x.ofLp 2 - Q.Z)))) = ↑(n1 (P.B + Q.B) (P.Z - Q.Z)) / (↑π * ↑P.A ^ (m.natAbs + 1)) / (↑π * ↑Q.A ^ (m'.natAbs + 1)) * (… * (a * b) * ↑(n1 (P.zB Q) (x.ofLp 2 - P.zZ Q)))
  linear_combination (wz x ^ ((-m).toNat + m'.toNat) * wb x ^ (m.toNat + (-m').toNat) * a * b / (π * P.A ^ (m.natAbs + 1)) / (π * Q.A ^ (m'.natAbs + 1))) * e

lemma eri_prim (m1 m2 m3 m4 : ℤ) {P1 P2 P3 P4 : Pm} (h1 : P1.ok) (h2 : P2.ok) (h3 : P3.ok) (h4 : P4.ok) {γ : ℝ} (hγ : 0 ≤ γ) :
    ip (gau2 1 (-1) γ 0) (p2 (prim m1 P1) (prim m2 P2)) (p2 (prim m3 P3) (prim m4 P4)) = if m1 + m2 = m3 + m4 then
      π ^ 2 * trv ((m1.natAbs + m3.natAbs - (m1 - m3).natAbs) / 2) ((m2.natAbs + m4.natAbs - (m1 - m3).natAbs) / 2) (m1 - m3).natAbs (1 / P1.A + 1 / P3.A) (1 / P2.A + 1 / P4.A) γ *
        (n1 (P1.B + P3.B) (P1.Z - P3.Z) * n1 (P2.B + P4.B) (P2.Z - P4.Z) * lzv (P1.zB P3 + P2.zB P4) (P1.zZ P3 - P2.zZ P4) γ)
        / (π * P1.A ^ (m1.natAbs + 1)) / (π * P2.A ^ (m2.natAbs + 1)) / (π * P3.A ^ (m3.natAbs + 1)) / (π * P4.A ^ (m4.natAbs + 1)) else 0 := by
  have A := Adm.temp (gau2_temp 1 (-1) hγ 0)
  --> A : Adm (gau2 1 (-1) γ 0)
  have pos : ∀ {P Q : Pm}, P.ok → Q.ok → 0 < 1 / P.A + 1 / Q.A ∧ 0 < P.zB Q := fun ⟨_, _⟩ ⟨_, _⟩ => by unfold Pm.zB; /-> x✝¹ : P✝.ok;  x✝ : Q✝.ok;  left✝¹ : 0 < P✝.A;  right✝¹ : 0 < P✝.B;  left✝ : 0 < Q✝.A;  right✝ : 0 < Q✝.B  ⊢ 0 < 1 / P✝.A + 1 / Q✝.A ∧ 0 < P✝.B * Q✝.B / (P✝.B + Q✝.B) -/ constructor <;> positivity
  have e : ∀ (c d : ℝ) (f g : Space → ℂ), ∫ x, ∫ y, (gau2 1 (-1) γ 0 ![x, y] : ℂ) * (c * f x * (d * g y)) = (c * d : ℝ) * ∫ x, f x * ∫ y, gau γ 0 (x - y) * g y := fun c d f g => by
    --> c d : ℝ;  f g : Space → ℂ
    --> ⊢ ∫ (x : Space) (y : Space), ↑(gau2 1 (-1) γ 0 ![x, y]) * (↑c * f x * (↑d * g y)) = ↑(c * d) * ∫ (x : Space), f x * ∫ (y : Space), ↑(gau γ 0 (x - y)) * g y
    simp only [← integral_const_mul]; congr 1; ext x; congr 1; ext y; simp [gau2, sub_eq_add_neg]; /-> x y : Space  ⊢ ↑(gau γ 0 (x + -y)) * (↑c * f x * (↑d * g y)) = ↑c * ↑d * (f x * (↑(gau γ 0 (x + -y)) * g y)) -/ ring
  rw [ip_cip A, cip, (int2 (A.int _ _)).2]
  --> ⊢ (∫ (x : Space) (y : Space), ↑(gau2 1 (-1) γ 0 ![x, y]) * ((starRingEnd ℂ) (((p2 (prim m1 P1)) (prim m2 P2)) ![x, y]) * ((p2 (prim m3 P3)) (prim m4 P4)) ![x, y])).re = …
  simp only [p2_apply, Matrix.cons_val, map_mul, mul_mul_mul_comm (conj _) (conj _), prim_dn _ _ h1 h3, prim_dn _ _ h2 h4]
  rw [e, dn_int _ _ _ _ (pos h1 h3).1 (pos h2 h4).1 (pos h1 h3).2 (pos h2 h4).2 hγ, ← Complex.ofReal_mul, Complex.ofReal_re]
  by_cases h : m1 + m2 = m3 + m4
  --> h : m1 + m2 = m3 + m4  ⊢ (long)
  · have a : ∀ m m' : ℤ, min ((-m).toNat + m'.toNat) (m.toNat + (-m').toNat) = (m.natAbs + m'.natAbs - (m - m').natAbs) / 2 := by omega
    have b : ∀ m m' : ℤ, max ((-m).toNat + m'.toNat) (m.toNat + (-m').toNat) - min ((-m).toNat + m'.toNat) (m.toNat + (-m').toNat) = (m - m').natAbs := by omega
    rw [if_pos h, if_pos (by omega), b, a, a, show (m2 - m4).natAbs = (m1 - m3).natAbs by omega]; ring
  --> h : ¬m1 + m2 = m3 + m4  ⊢ (long)
  · rw [if_neg h, if_neg (by omega), mul_zero]

def rf : Space →ₗ[ℝ] Space where
  toFun x := !₂[x 0, -x 1, x 2]
  map_add' x y := by ext k; fin_cases k <;> simp; /-> ⊢ -y.ofLp 1 + -x.ofLp 1 = -x.ofLp 1 + -y.ofLp 1 -/ ring
  map_smul' c x := by ext k; /-> k : Fin 3  ⊢ !₂[(c • x).ofLp 0, -(c • x).ofLp 1, (c • x).ofLp 2].ofLp k = ((RingHom.id ℝ) c • !₂[x.ofLp 0, -x.ofLp 1, x.ofLp 2]).ofLp k -/ fin_cases k <;> simp

@[simp] lemma rf0 (x : Space) : rf x 0 = x 0 := rfl

@[simp] lemma rf1 (x : Space) : rf x 1 = -x 1 := rfl

@[simp] lemma rf2 (x : Space) : rf x 2 = x 2 := rfl

@[simp] lemma rf_rf (x : Space) : rf (rf x) = x := by ext k; /-> k : Fin 3  ⊢ (rf (rf x)).ofLp k = x.ofLp k -/ fin_cases k <;> simp

@[simp] lemma rf_norm (x : Space) : ‖rf x‖ = ‖x‖ := by rw [← sq_eq_sq₀ (norm_nonneg _) (norm_nonneg _), nsq, nsq]; /-> ⊢ (rf x).ofLp 0 ^ 2 + (rf x).ofLp 1 ^ 2 + (rf x).ofLp 2 ^ 2 = x.ofLp 0 ^ 2 + x.ofLp 1 ^ 2 + x.ofLp 2 ^ 2 -/ simp

def rfN : Om N →ₗ[ℝ] Om N := rf.compLeft _

@[simp] lemma rfN_apply (x : Om N) (i : Fin N) : rfN x i = rf (x i) := rfl

@[simp] lemma rfN_rfN (x : Om N) : rfN (rfN x) = x := by ext1 i; /-> i : Fin N  ⊢ rfN (rfN x) i = x i -/ simp

section
variable {E : Type*} [NormedAddCommGroup E] [NormedSpace ℝ E] [FiniteDimensional ℝ E] [MeasureSpace E] [BorelSpace E]
  [(volume : Measure E).IsAddHaarMeasure]

def JI (L : E →ₗ[ℝ] E) : Submodule ℝ 𝓢(E,ℂ) where
  carrier := {f | ∀ x, f (L x) = conj (f x)}
  add_mem' := fun {f g} h k x => by simp [h x, k x]
  zero_mem' := by simp
  smul_mem' := fun c f h x => by simp [h x]

lemma mem_JI {L : E →ₗ[ℝ] E} {f : 𝓢(E,ℂ)} : f ∈ JI L ↔ ∀ x, f (L x) = conj (f x) := Iff.rfl

lemma cip_real {L : E →ₗ[ℝ] E} (hL : ∀ x, L (L x) = x) {μ : E → ℝ} (A : Adm μ) (hμ : ∀ x, μ (L x) = μ x) {f g : 𝓢(E,ℂ)} (hf : f ∈ JI L) (hg : g ∈ JI L) :
    cip μ f g = (ip μ f g : ℝ) := by
  rw [ip_cip A, eq_comm, ← Complex.conj_eq_iff_re, cip, ← integral_conj, ← int_invol L hL]; /-> ⊢ ∫ (x : E), (starRingEnd ℂ) (↑(μ (L x)) * ((starRingEnd ℂ) (f (L x)) * g (L x))) = ∫ (x : E), ↑(μ x) * ((starRingEnd ℂ) (f x) * g x) -/ simp [hμ, mem_JI.1 hf, mem_JI.1 hg]

lemma ip_split {L : E →ₗ[ℝ] E} (hL : ∀ x, L (L x) = x) {μ : E → ℝ} (A : Adm μ) (hμ : ∀ x, μ (L x) = μ x) {f g : 𝓢(E,ℂ)} (hf : f ∈ JI L) (hg : g ∈ JI L) :
    ip μ f (Complex.I • g) = 0 ∧ ip μ (f + Complex.I • g) (f + Complex.I • g) = ip μ f f + ip μ g g := by
  have a : ip μ f (Complex.I • g) = 0 := by simpa [cip_real hL A hμ hf hg] using ip_csmul A 1 Complex.I f g
  refine ⟨a, ?_⟩
  --> ⊢ ((ip μ) (f + Complex.I • g)) (f + Complex.I • g) = ((ip μ) f) f + ((ip μ) g) g
  simp only [map_add, LinearMap.add_apply, ip_symm μ (Complex.I • g) f, a, ip_csmul A]; /-> ⊢ ((ip μ) f) f + 0 + (0 + ((starRingEnd ℂ) Complex.I * Complex.I * cip μ g g).re) = ((ip μ) f) f + ((ip μ) g) g -/ simp [ip_cip A]

lemma ip_cmp {L : E →ₗ[ℝ] E} (hL : ∀ x, L (L x) = x) {μ ν : E → ℝ} (A : Adm μ) (B : Adm ν) (hμ : ∀ x, μ (L x) = ν x) (f g : 𝓢(E,ℂ)) :
    ip μ (cmp (invE L hL) f) (cmp (invE L hL) g) = ip ν f g := by
  rw [ip_eq A, ip_eq B, ← int_invol L hL]; /-> ⊢ ∫ (x : E), μ (L x) * dt (((cmp (invE L hL)) f) (L x)) (((cmp (invE L hL)) g) (L x)) = ∫ (x : E), ν x * dt (f x) (g x) -/ simp [hL, hμ]

end

lemma JI_F1 {f : S1} (h : f ∈ JI rf) : F1 f ∈ JI (-rf) := fun p => by
  --> ⊢ (F1 f) ((-rf) p) = (starRingEnd ℂ) ((F1 f) p)
  rw [F1_apply, F1_apply, ← integral_conj, ← int_invol rf rf_rf]; congr 1; ext x
  --> x : Space
  --> ⊢ Complex.exp (-2 * ↑π * Complex.I * ↑(inner ℝ (rf x) ((-rf) p))) * f (rf x) = (starRingEnd ℂ) (Complex.exp (-2 * ↑π * Complex.I * ↑(inner ℝ x p)) * f x)
  rw [h x, map_mul, ← Complex.exp_conj]; congr 2; simp [inn, map_ofNat]; /-> ⊢ -(2 * ↑π * Complex.I * (-(↑(x.ofLp 2) * ↑(p.ofLp 2)) + (-(↑(x.ofLp 1) * ↑(p.ofLp 1)) + -(↑(x.ofLp 0) * ↑(p.ofLp 0))))) = 2 * ↑π * Complex.I * (↑(x.ofLp 0) * ↑(p.ofLp 0) + ↑(x.ofLp 1) * ↑(p.ofLp 1) + ↑(x.ofLp 2) * ↑(p.ofLp 2)) -/ ring

lemma JI_FT {f : SN N} (h : f ∈ JI rfN) : FT f ∈ JI (-rfN) := fun p => by
  --> ⊢ (FT f) ((-rfN) p) = (starRingEnd ℂ) ((FT f) p)
  rw [FT_apply, FT_apply, ← integral_conj, ← int_invol rfN rfN_rfN]; congr 1; ext x
  --> x : Om N
  --> ⊢ Complex.exp (-2 * ↑π * Complex.I * ↑(∑ i, inner ℝ (rfN x i) ((-rfN) p i))) * f (rfN x) = (starRingEnd ℂ) (Complex.exp (-2 * ↑π * Complex.I * ↑(∑ i, inner ℝ (x i) (p i))) * f x)
  rw [h x, map_mul, ← Complex.exp_conj]; congr 2; simp [inn, map_ofNat, sum_add_distrib]; /-> ⊢ -(2 * ↑π * Complex.I * (-∑ x_1, ↑((x x_1).ofLp 2) * ↑((p x_1).ofLp 2) + (-∑ x_1, ↑((x x_1).ofLp 1) * ↑((p x_1).ofLp 1) + -∑ x_1, ↑((x x_1).ofLp 0) * ↑((p x_1).ofLp 0)))) = 2 * ↑π * Complex.I * (∑ x_1, ↑((x x_1).ofLp 0) * ↑((p x_1).ofLp 0) + ∑ x_1, ↑((x x_1).ofLp 1) * ↑((p x_1).ofLp 1) + ∑ x_1, ↑((x x_1).ofLp 2) * ↑((p x_1).ofLp 2)) -/ ring

@[simp] lemma Tp_rf (p : Space) : Tp (-rf p) = Tp p := by simp [Tp]

lemma cip_q1 {φ : ℝ → ℝ} (A : Adm fun p => φ (Tp p)) {f g : S1} (hf : f ∈ JI rf) (hg : g ∈ JI rf) :
    cip (fun p => φ (Tp p)) (F1 f) (F1 g) = (q1 (fun p => φ (Tp p)) f g : ℝ) :=
  cip_real (L := -rf) (by simp) A (by simp) (JI_F1 hf) (JI_F1 hg)

lemma cip_w1 {f g : S1} (hf : f ∈ JI rf) (hg : g ∈ JI rf) : cip w1 f g = (ip w1 f g : ℝ) := cip_real rf_rf adm1 (fun _ => rfl) hf hg

lemma JI_prim (m : ℤ) {P : Pm} (h : P.ok) : prim m P ∈ JI rf := fun x => by
  --> ⊢ (prim m P) (rf x) = (starRingEnd ℂ) ((prim m P) x)
  simp only [prim_apply m h, map_mul, Complex.conj_ofReal, wm, map_pow, conj_wz, conj_wb]; /-> ⊢ wz (rf x) ^ m.toNat * wb (rf x) ^ (-m).toNat * ↑(ng m.natAbs P (rf x)) = wb x ^ m.toNat * wz x ^ (-m).toNat * ↑(ng m.natAbs P x) -/ simp [wz, wb, ng, sub_eq_add_neg]

lemma JI_ecg {G : Eg} (h : G.ok) : ecg G ∈ JI rfN := fun x => by
  --> ⊢ (ecg G) (rfN x) = (starRingEnd ℂ) ((ecg G) x)
  simp only [ecg_apply h, Complex.conj_ofReal]; /-> ⊢ ↑(G.v (rfN x 0) (rfN x 1)) = ↑(G.v (x 0) (x 1)) -/ simp [Eg.v, Eg.q]

lemma JI_pr [NeZero N] {f : Fin N → S1} (h : ∀ i, f i ∈ JI rf) : pr f ∈ JI rfN := fun x => by simp [pr_apply, mem_JI.1 (h _)]

lemma JI_p2 {f g : S1} (hf : f ∈ JI rf) (hg : g ∈ JI rf) : p2 f g ∈ JI rfN := fun x => by simp [mem_JI.1 hf, mem_JI.1 hg]

def pL (σ : Fin N → Fin N) : Om N →ₗ[ℝ] Om N := LinearMap.funLeft ℝ Space σ

@[simp] lemma pL_apply (σ : Fin N → Fin N) (x : Om N) (i : Fin N) : pL σ x i = x (σ i) := rfl

lemma pL_inv {σ : Fin N → Fin N} (h : ∀ i, σ (σ i) = i) (x : Om N) : pL σ (pL σ x) = x := by ext1 i; /-> i : Fin N  ⊢ (pL σ) ((pL σ) x) i = x i -/ simp [h]

def prm (σ : Fin N → Fin N) (h : ∀ i, σ (σ i) = i) : SN N →L[ℝ] SN N := cmp (invE (pL σ) (pL_inv h))

@[simp] lemma prm_apply (σ : Fin N → Fin N) (h : ∀ i, σ (σ i) = i) (f : SN N) (x : Om N) : prm σ h f x = f (pL σ x) := rfl

lemma qN_prm (σ : Fin N → Fin N) (h : ∀ i, σ (σ i) = i) {μ ν : Om N → ℝ} (A : Adm μ) (B : Adm ν) (hμ : ∀ x, μ (pL σ x) = ν x) (f g : SN N) :
    qN μ (prm σ h f) (prm σ h g) = qN ν f g := by
  have : ∀ f : SN N, FT (prm σ h f) = prm σ h (FT f) := fun f => by
    --> ⊢ FT ((prm σ h) f) = (prm σ h) (FT f)
    ext p; rw [prm_apply, FT_apply, FT_apply, ← int_invol _ (pL_inv h)]; congr 1; ext x
    --> p x : Om N
    --> ⊢ Complex.exp (-2 * ↑π * Complex.I * ↑(∑ i, inner ℝ ((pL σ) x i) (p i))) * ((prm σ h) f) ((pL σ) x) = Complex.exp (-2 * ↑π * Complex.I * ↑(∑ i, inner ℝ (x i) ((pL σ) p i))) * f x
    rw [← Equiv.sum_comp (Function.Involutive.toPerm σ h)]; /-> ⊢ Complex.exp (-2 * ↑π * Complex.I * ↑(∑ i, inner ℝ ((pL σ) x ((Function.Involutive.toPerm σ h) i)) (p ((Function.Involutive.toPerm σ h) i)))) * ((prm σ h) f) ((pL σ) x) = … -/ simp [pL_inv h, h, Function.Involutive.toPerm]
  rw [qN_def, this, this]; /-> ⊢ ((ip μ) ((prm σ h) (FT f))) ((prm σ h) (FT g)) = ((qN ν) f) g -/ exact ip_cmp _ A B hμ _ _

structure Fam (n : ℕ) (b : ℕ → S1) : Prop where
  ji : ∀ i ∈ range n, b i ∈ JI rf
  on : ∀ i ∈ range n, ∀ j ∈ range n, ip w1 (b i) (b j) = if i = j then 1 else 0

lemma Fam.con {n : ℕ} {b : ℕ → S1} (h : Fam n b) : ∀ i ∈ range n, ∀ j ∈ range n, cip w1 (b i) (b j) = if i = j then 1 else 0 := fun i hi j hj => by
  --> ⊢ cip w1 (b i) (b j) = if i = j then 1 else 0
  rw [cip_w1 (h.ji i hi) (h.ji j hj), h.on i hi j hj]; /-> ⊢ ↑(if i = j then 1 else 0) = if i = j then 1 else 0 -/ split_ifs <;> rfl

lemma fam_ext {n : ℕ} {b : ℕ → S1} (h : Fam n b) (s : Finset S1) :
    ∃ n' b', Fam n' b' ∧ n ≤ n' ∧ (∀ i < n, b' i = b i) ∧ ∀ f ∈ s, f ∈ Submodule.span ℂ (b' '' range n') := by
  have mono : ∀ {n n' : ℕ} {b b' : ℕ → S1}, n ≤ n' → (∀ i < n, b' i = b i) → Submodule.span ℂ (b '' range n) ≤ Submodule.span ℂ (b' '' range n') := fun h e =>
    Submodule.span_mono (by rintro _ ⟨i, hi, rfl⟩; simp at hi; /-> h : n✝ ≤ n'✝;  e : ∀ i < n✝, b'✝ i = b✝ i;  i : ℕ;  hi : i < n✝  ⊢ b✝ i ∈ b'✝ '' ↑(range n'✝) -/ exact ⟨i, by simp; omega, e i hi⟩)
  have step : ∀ {n : ℕ} {b : ℕ → S1}, Fam n b → ∀ f ∈ JI rf, ∃ n' b', Fam n' b' ∧ n ≤ n' ∧ (∀ i < n, b' i = b i) ∧ f ∈ Submodule.span ℂ (b' '' range n') := by
    intro n b h f hf
    --> h✝ : Fam n✝ b✝;  f : 𝓢(Space, ℂ);  hf : f ∈ JI rf
    set u := ∑ i ∈ range n, ip w1 (b i) f • b i with hu
    have um : u ∈ Submodule.span ℂ (b '' range n) := Submodule.sum_mem _ fun i hi => Submodule.smul_of_tower_mem _ _ (Submodule.subset_span ⟨i, hi, rfl⟩)
    have gj : f - u ∈ JI rf := sub_mem hf (Submodule.sum_mem _ fun i hi => Submodule.smul_mem _ _ (h.ji i hi))
    have go : ∀ i ∈ range n, ip w1 (b i) (f - u) = 0 := fun i hi => by simp +contextual only [hu, map_sub, map_sum, map_smul, h.on i hi]; /-> i : ℕ;  hi : i ∈ range n  ⊢ (((ip w1) (b i)) f - ∑ x ∈ range n, ((ip w1) (b x)) f • if i = x then 1 else 0) = 0 -/ simp [mem_range.1 hi]
    obtain ⟨g, hg⟩ : ∃ g, f - u = g := ⟨_, rfl⟩
    rw [hg] at gj go; rw [sub_eq_iff_eq_add.1 hg]
    --> go : ∀ i ∈ range n, ((ip w1) (b i)) g = 0;  gj : g ∈ JI rf
    --> ⊢ ∃ n' b', Fam n' b' ∧ n ≤ n' ∧ (∀ i < n, b' i = b i) ∧ g + u ∈ Submodule.span ℂ (b' '' ↑(range n'))
    rcases (ps1.pos g).eq_or_lt with h0 | h0
    --> h0 : 0 = ((ip w1) g) g
    · have : g = 0 := by
        rw [ip_self adm1] at h0
        --> h0 : 0 = ∫ (x : Space), w1 x * ‖g x‖ ^ 2
        have := (integral_eq_zero_iff_of_nonneg (fun x => by simp [w1]) (adm1.2 g)).1 h0.symm
        --> this : (fun x => w1 x * ‖g x‖ ^ 2) =ᵐ[volume] 0
        ext x; /-> x : Space  ⊢ g x = 0 x -/ simpa [w1] using congrFun ((Continuous.ae_eq_iff_eq volume (by unfold w1; fun_prop) continuous_zero).1 this) x
      exact ⟨n, b, h, le_rfl, fun _ _ => rfl, by rwa [this, zero_add]⟩
    --> h0 : 0 < ((ip w1) g) g
    have s0 := Real.sqrt_pos.2 h0
    --> s0 : 0 < √(((ip w1) g) g)
    have e : ∀ i < n, (fun i => if i < n then b i else (√(ip w1 g g))⁻¹ • g) i = b i := fun i hi => if_pos hi
    refine ⟨n + 1, _, ⟨fun i _ => ?_, fun i hi j hj => ?_⟩, n.le_succ, e, add_mem ?_ (mono n.le_succ e um)⟩
    --> i : ℕ;  x✝ : i ∈ range (n + 1)  ⊢ (if i < n then b i else (√(((ip w1) g) g))⁻¹ • g) ∈ JI rf
    · split_ifs with k; /-> k : i < n  ⊢ b i ∈ JI rf -/ exacts [h.ji i (mem_range.2 k), Submodule.smul_mem _ _ gj]
    --> i : ℕ;  hi : i ∈ range (n + 1);  j : ℕ;  hj : j ∈ range (n + 1)
    --> ⊢ ((ip w1) (if i < n then b i else (√(((ip w1) g) g))⁻¹ • g)) (if j < n then b j else (√(((ip w1) g) g))⁻¹ • g) = if i = j then 1 else 0
    · rw [mem_range] at hi hj
      --> hi : i < n + 1;  hj : j < n + 1
      by_cases a : i < n <;> by_cases c : j < n <;> simp only [a, c, if_true, if_false]
      --> a : i < n;  c : j < n  ⊢ ((ip w1) (b i)) (b j) = if i = j then 1 else 0
      · exact h.on i (mem_range.2 a) j (mem_range.2 c)
      --> a : i < n;  c : ¬j < n  ⊢ ((ip w1) (b i)) ((√(((ip w1) g) g))⁻¹ • g) = if i = j then 1 else 0
      · rw [if_neg (by omega), map_smul, go i (mem_range.2 a), smul_zero]
      --> a : ¬i < n;  c : j < n  ⊢ ((ip w1) ((√(((ip w1) g) g))⁻¹ • g)) (b j) = if i = j then 1 else 0
      · rw [if_neg (by omega), ip_symm, map_smul, go j (mem_range.2 c), smul_zero]
      --> a : ¬i < n;  c : ¬j < n
      --> ⊢ ((ip w1) ((√(((ip w1) g) g))⁻¹ • g)) ((√(((ip w1) g) g))⁻¹ • g) = if i = j then 1 else 0
      · rw [if_pos (by omega)]; simp only [map_smul, LinearMap.smul_apply, smul_eq_mul]; field_simp; /-> ⊢ ((ip w1) g) g = √(((ip w1) g) g) ^ 2 -/ rw [Real.sq_sqrt h0.le]
    --> ⊢ g ∈ Submodule.span ℂ ((fun i => if i < n then b i else (√(((ip w1) g) g))⁻¹ • g) '' ↑(range (n + 1)))
    · conv_rhs => rw [← smul_inv_smul₀ s0.ne' g]
      --> ⊢ √(((ip w1) g) g) • (√(((ip w1) g) g))⁻¹ • g ∈ …
      exact Submodule.smul_of_tower_mem _ _ (Submodule.subset_span ⟨n, by simp, by simp⟩)
  classical
  induction s using Finset.induction with
  --> ⊢ ∃ n' b', Fam n' b' ∧ n ≤ n' ∧ (∀ i < n, b' i = b i) ∧ ∀ f ∈ ∅, f ∈ Submodule.span ℂ (b' '' ↑(range n'))
  | empty => exact ⟨n, b, h, le_rfl, fun _ _ => rfl, by simp⟩
  | insert f s _ ih =>
    --> f : S1;  a✝ : f ∉ s
    --> ih : ∃ n' b', Fam n' b' ∧ n ≤ n' ∧ (∀ i < n, b' i = b i) ∧ ∀ f ∈ s, f ∈ Submodule.span ℂ (b' '' ↑(range n'))
    --> ⊢ ∃ n' b', Fam n' b' ∧ n ≤ n' ∧ (∀ i < n, b' i = b i) ∧ ∀ f_1 ∈ insert f s, f_1 ∈ …
    obtain ⟨n0, b0, h0, l0, e0, m0⟩ := ih
    --> n0 : ℕ;  b0 : ℕ → S1;  h0 : Fam n0 b0;  l0 : n ≤ n0;  e0 : ∀ i < n, b0 i = b i
    --> m0 : ∀ f ∈ s, f ∈ Submodule.span ℂ (b0 '' ↑(range n0))
    let J (f : S1) : S1 := f + pst Complex.conjCLE.toContinuousLinearMap (cmp (invE rf rf_rf) f)
    have hJ : ∀ f, J f ∈ JI rf := fun f x => by simp [J, add_comm]
    obtain ⟨n1, b1, h1, l1, e1, m1⟩ := step h0 _ (hJ f)
    --> n1 : ℕ;  b1 : ℕ → S1;  h1 : Fam n1 b1;  l1 : n0 ≤ n1;  e1 : ∀ i < n0, b1 i = b0 i
    --> m1 : J f ∈ Submodule.span ℂ (b1 '' ↑(range n1))
    obtain ⟨n2, b2, h2, l2, e2, m2⟩ := step h1 _ (hJ (Complex.I • f))
    --> n2 : ℕ;  b2 : ℕ → S1;  h2 : Fam n2 b2;  l2 : n1 ≤ n2;  e2 : ∀ i < n1, b2 i = b1 i
    --> m2 : J (Complex.I • f) ∈ Submodule.span ℂ (b2 '' ↑(range n2))
    refine ⟨n2, b2, h2, by omega, fun i hi => by rw [e2 i (by omega), e1 i (by omega), e0 i hi], fun g hg => ?_⟩
    --> g : S1;  hg : g ∈ insert f s  ⊢ g ∈ Submodule.span ℂ (b2 '' ↑(range n2))
    rcases mem_insert.1 hg with rfl | hg
    --> a✝ : g ∉ s;  m1 : J g ∈ Submodule.span ℂ (b1 '' ↑(range n1))
    --> m2 : J (Complex.I • g) ∈ Submodule.span ℂ (b2 '' ↑(range n2));  hg : g ∈ insert g s
    · convert Submodule.smul_mem _ (1 / 2 : ℂ) (sub_mem (mono l2 e2 m1) (Submodule.smul_mem _ Complex.I m2))
      --> ⊢ g = (1 / 2) • (J g - Complex.I • J (Complex.I • g))
      ext x; simp [J]; ring_nf; simp; /-> x : Space  ⊢ g x = g x * 2⁻¹ + -(g x * (-1 / 2)) -/ ring
    --> hg : g ∈ s
    · exact mono l2 e2 (mono l1 e1 (m0 g hg))

lemma dense_fam [NeZero N] {μ : Om N → ℝ} (hμ : Adm μ) (h0 : ∀ x, 0 ≤ μ x) (F : SN N) {ε : ℝ} (hε : 0 < ε) :
    ∃ s : Finset S1, ∀ (n : ℕ) (b : ℕ → S1), (∀ f ∈ s, f ∈ Submodule.span ℂ (b '' range n)) →
      ∃ c : (Fin N → ℕ) → ℂ, nm (qN μ) (F - ∑ I ∈ Fintype.piFinset fun _ => range n, c I • pr fun i => b (I i)) ≤ ε := by
  classical
  obtain ⟨G, hG, e⟩ := dense_q hμ h0 F hε
  --> G : SN N;  hG : G ∈ Submodule.span ℂ (Set.range pr);  e : nm (qN μ) (F - G) ≤ ε
  obtain ⟨c, rfl⟩ := Finsupp.mem_span_range_iff_exists_finsupp.1 hG
  --> c : (Fin N → S1) →₀ ℂ;  hG : (c.sum fun i a => a • pr i) ∈ Submodule.span ℂ (Set.range pr)
  --> e : nm (qN μ) (F - c.sum fun i a => a • pr i) ≤ ε
  refine ⟨c.support.biUnion fun f => univ.image f, fun n b h => ?_⟩
  --> n : ℕ;  b : ℕ → S1
  --> h : ∀ f ∈ c.support.biUnion fun f => image f univ, f ∈ Submodule.span ℂ (b '' ↑(range n))
  have : (c.sum fun i a => a • pr i) ∈ Submodule.span ℂ ((fun I : Fin N → ℕ => pr fun i => b (I i)) '' (Fintype.piFinset fun _ : Fin N => range n)) := by
    refine Submodule.sum_mem _ fun f hf => Submodule.smul_mem _ _ ((Submodule.mem_span_image_finset_iff_exists_fun' ℂ).2 ?_)
    --> f : Fin N → S1;  hf : f ∈ c.support
    --> ⊢ ∃ c, (∑ i ∈ Fintype.piFinset fun x => range n, c i • pr fun i_1 => b (i i_1)) = pr f
    choose d hd using fun i => (Submodule.mem_span_image_finset_iff_exists_fun' ℂ).1 (h (f i) (mem_biUnion.2 ⟨f, hf, by simp⟩))
    --> d : Fin N → ℕ → ℂ;  hd : ∀ (i : Fin N), ∑ i_1 ∈ range n, d i i_1 • b i_1 = f i
    refine ⟨fun I => ∏ i, d i (I i), ?_⟩
    --> ⊢ (∑ i ∈ Fintype.piFinset fun x => range n, (fun I => ∏ i, d i (I i)) i • pr fun i_1 => b (i i_1)) = pr f
    ext x; rw [pr_apply]; simp only [← hd]; /-> x : Om N  ⊢ (∑ x ∈ Fintype.piFinset fun x => range n, (∏ i, d i (x i)) • pr fun i => b (x i)) x = ∏ x_1, (∑ i ∈ range n, d x_1 i • b i) (x x_1) -/ simp [pr_apply, prod_univ_sum, prod_mul_distrib]
  --> this : (c.sum fun i a => a • pr i) ∈ Submodule.span ℂ ((fun I => pr fun i => b (I i)) '' ↑(Fintype.piFinset fun x => range n))
  obtain ⟨d, hd⟩ := (Submodule.mem_span_image_finset_iff_exists_fun' ℂ).1 this
  --> d : (Fin N → ℕ) → ℂ
  --> hd : (∑ i ∈ Fintype.piFinset fun x => range n, d i • pr fun i_1 => b (i i_1)) = c.sum fun i a => a • pr i
  exact ⟨d, by rwa [hd]⟩

lemma sum_pi_succ {M : Type*} [AddCommMonoid M] (s : Finset ℕ) (F : (Fin (N + 1) → ℕ) → M) :
    ∑ I ∈ Fintype.piFinset fun _ => s, F I = ∑ i ∈ s, ∑ I ∈ Fintype.piFinset fun _ => s, F (Matrix.vecCons i I) := by
  rw [← sum_product']
  --> ⊢ ∑ I ∈ Fintype.piFinset fun x => s, F I = ∑ x ∈ s ×ˢ Fintype.piFinset fun x => s, F (Matrix.vecCons x.1 x.2)
  exact (sum_equiv (Fin.consEquiv fun _ => ℕ) (by simp [Fin.forall_fin_succ]) fun _ _ => rfl).symm

lemma sum_pi_zero {M : Type*} [AddCommMonoid M] (s : Finset ℕ) (F : (Fin 0 → ℕ) → M) : ∑ I ∈ Fintype.piFinset fun _ => s, F I = F ![] :=
  sum_eq_single_of_mem _ (Fintype.mem_piFinset.2 fun i => i.elim0) fun I _ h => (h (Subsingleton.elim _ _)).elim


open Numerics

lemma _root_.Facts.dims (F : Facts) : (((2 : ℕ) ≤ Numerics.«NO») ∧ (((Numerics.«NO» + Numerics.«NW») ≤ Numerics.«NA») ∧ (((Numerics.«NK» + (2 : ℕ)) ≤ Numerics.«NSP») ∧ ((1 : ℝ) ≤ Numerics.«cN»)))) := F.1

lemma _root_.Facts.par (F : Facts) : (((0 : ℝ) < (Numerics.«par» (3 : ℕ))) ∧ (((0 : ℝ) < (Numerics.«par» (5 : ℕ))) ∧ (((0 : ℝ) < (Numerics.«par» (8 : ℕ))) ∧ (((0 : ℝ) ≤ (Numerics.«par» (10 : ℕ))) ∧ (((0 : ℝ) < (Numerics.«par» (11 : ℕ))) ∧ ((Numerics.«kn» (6 : ℕ)) = (0 : ℕ))))))) := F.2.1

lemma _root_.Facts.r01 (F : Facts) : (((Numerics.«radial» (0 : ℕ) (Numerics.«par» (2 : ℕ)) (-(1 : ℝ)) (Numerics.«par» (3 : ℕ)) (1 : ℝ) (3 : ℕ) (0 : ℝ) (6 : ℕ) (0 : ℝ) (6 : ℕ)) = (0 : ℕ)) ∧ ((Numerics.«radial» (1 : ℕ) (Numerics.«par» (2 : ℕ)) (1 : ℝ) (Numerics.«par» (3 : ℕ)) (-(1 : ℝ)) (3 : ℕ) (0 : ℝ) (6 : ℕ) (0 : ℝ) (6 : ℕ)) = (0 : ℕ))) := F.2.2.1

lemma _root_.Facts.r23 (F : Facts) : (((Numerics.«radial» (2 : ℕ) ((Numerics.«par» (4 : ℕ)) + (Numerics.«par» (6 : ℕ))) (-(1 : ℝ)) (Numerics.«par» (5 : ℕ)) (1 : ℝ) (0 : ℕ) (0 : ℝ) (6 : ℕ) (0 : ℝ) (6 : ℕ)) = (0 : ℕ)) ∧ ((Numerics.«radial» (3 : ℕ) ((Numerics.«par» (4 : ℕ)) - (Numerics.«par» (6 : ℕ))) (1 : ℝ) (Numerics.«par» (5 : ℕ)) (-(1 : ℝ)) (0 : ℕ) (0 : ℝ) (6 : ℕ) (0 : ℝ) (6 : ℕ)) = (0 : ℕ))) := F.2.2.2.1

lemma _root_.Facts.r4 (F : Facts) : ((Numerics.«radial» (4 : ℕ) (0 : ℝ) (0 : ℝ) (0 : ℝ) (1 : ℝ) (1 : ℕ) (0 : ℝ) (6 : ℕ) (-(1 : ℝ)) (0 : ℕ)) = (0 : ℕ)) := F.2.2.2.2.1

lemma _root_.Facts.r56 (F : Facts) : (((Numerics.«radial» (5 : ℕ) (-(1 : ℝ)) (0 : ℝ) (0 : ℝ) (Numerics.«par» (7 : ℕ)) (2 : ℕ) (0 : ℝ) (6 : ℕ) (1 : ℝ) (2 : ℕ)) = (0 : ℕ)) ∧ ((Numerics.«radial» (6 : ℕ) (0 : ℝ) (0 : ℝ) (0 : ℝ) (1 : ℝ) (2 : ℕ) (0 : ℝ) (6 : ℕ) (0 : ℝ) (6 : ℕ)) = (0 : ℕ))) := F.2.2.2.2.2.1

lemma _root_.Facts.r7 (F : Facts) : ((Numerics.«radial» (7 : ℕ) (0 : ℝ) (0 : ℝ) (Numerics.«par» (8 : ℕ)) (1 : ℝ) (4 : ℕ) (-(1 : ℝ)) (3 : ℕ) (0 : ℝ) (6 : ℕ)) = (0 : ℕ)) := F.2.2.2.2.2.2.1

lemma _root_.Facts.r8 (F : Facts) : (((Numerics.«radial» (8 : ℕ) (Numerics.«par» (9 : ℕ)) (0 : ℝ) (0 : ℝ) (1 : ℝ) (5 : ℕ) (0 : ℝ) (6 : ℕ) (-(1 : ℝ)) (0 : ℕ)) = (0 : ℕ)) ∧ (∀ «k» : ℕ, «k» < (Numerics.«kn» (5 : ℕ)) → ((0 : ℝ) < (Numerics.«kg» (5 : ℕ) «k»)))) := F.2.2.2.2.2.2.2.1

lemma _root_.Facts.r9 (F : Facts) : ((Numerics.«radial» (9 : ℕ) (Numerics.«par» (10 : ℕ)) (0 : ℝ) (Numerics.«par» (11 : ℕ)) (0 : ℝ) (6 : ℕ) (0 : ℝ) (6 : ℕ) (-(1 : ℝ)) (0 : ℕ)) = (0 : ℕ)) := F.2.2.2.2.2.2.2.2.1

-- Left out here: 58 repetitive declarations (prim, sec, mo, …, cls).

lemma _root_.Facts.eps1 (F : Facts) : (Numerics.«eps» ≤ (1 : ℝ)) := F.2.2.2.2.2.2.2.2.2.2.2.2.2.2.2.2.2.2.2.2.2.2.2.2.2.2.2.2.2.2.2.2.2.2.2.2.2.2.2.2.2.2.2.2.2.2.2.2.2.2.2.2.2.2.2.2.2.2.2.2.2.2.2.2.2.2.2.1

lemma _root_.Facts.use (F : Facts) : ((∀ «a» : ℕ, «a» < (3 : ℕ) → (∀ «b» : ℕ, «b» < (3 : ℕ) → (∀ «c» : ℕ, «c» < (3 : ℕ) → (∀ «l» : ℕ, «l» < (Numerics.«NG» + (2 : ℕ)) → ((0 : ℝ) ≤ (Numerics.«vsym» (0 : ℕ) «a» «b» «c» «l»)))))) ∧ (∀ «a» : ℕ, «a» < (4 : ℕ) → (∀ «b» : ℕ, «b» < (4 : ℕ) → (∀ «c» : ℕ, «c» < (4 : ℕ) → (∀ «d» : ℕ, «d» < (4 : ℕ) → ((0 : ℝ) ≤ (Numerics.«wsym» (0 : ℕ) «a» «b» «c» «d»))))))) := …  -- left out, as it's much like another proof

lemma _root_.Facts.dm3 (F : Facts) : (Numerics.«dm» < Numerics.«th3») := F.2.2.2.2.2.2.2.2.2.2.2.2.2.2.2.2.2.2.2.2.2.2.2.2.2.2.2.2.2.2.2.2.2.2.2.2.2.2.2.2.2.2.2.2.2.2.2.2.2.2.2.2.2.2.2.2.2.2.2.2.2.2.2.2.2.2.2.2.2.1

-- Left out here: 7 repetitive declarations (eps, fin, f8, …, sum_tri').

lemma sum_dm {M : Type*} [AddCommMonoid M] (a b : ℕ) (f : ℕ → ℕ → M) : ∑ t ∈ range (a * b), f (t / b) (t % b) = ∑ i ∈ range a, ∑ j ∈ range b, f i j := by
  induction a with
  | zero => simp
  | succ a ih =>
    rw [Nat.succ_mul, sum_range_add, sum_range_succ, ih]; congr 1; refine sum_congr rfl fun j hj => ?_
    rw [mem_range] at hj; rw [mul_comm, Nat.mul_add_div (by omega), Nat.mul_add_mod, Nat.div_eq_of_lt hj, Nat.mod_eq_of_lt hj, add_zero]

lemma ite0 (c x : ℝ) [Decidable (c = 0)] : (if c = 0 then 0 else c * x) = c * x := by split_ifs with h <;> simp [h]

section
variable {V : Type*} [AddCommGroup V] [Module ℝ V]

lemma bil_l (B : V →ₗ[ℝ] V →ₗ[ℝ] ℝ) (s : Finset ℕ) (c : ℕ → ℝ) (v : ℕ → V) (w : V) : B (∑ i ∈ s, c i • v i) w = ∑ i ∈ s, c i * B (v i) w := by simp

lemma bil_r (B : V →ₗ[ℝ] V →ₗ[ℝ] ℝ) (s : Finset ℕ) (c : ℕ → ℝ) (v : ℕ → V) (w : V) : B w (∑ i ∈ s, c i • v i) = ∑ i ∈ s, c i * B w (v i) := by simp

lemma bil_ss (B : V →ₗ[ℝ] V →ₗ[ℝ] ℝ) (c d : ℝ) (v w : V) : B (c • v) (d • w) = c * d * B v w := by simp; /-> ⊢ d * (c * (B v) w) = c * d * (B v) w -/ ring

lemma bil_sum (B : V →ₗ[ℝ] V →ₗ[ℝ] ℝ) (s t : Finset ℕ) (v w : ℕ → V) : B (∑ i ∈ s, v i) (∑ j ∈ t, w j) = ∑ i ∈ s, ∑ j ∈ t, B (v i) (w j) := by
  rw [map_sum B, LinearMap.sum_apply]; /-> ⊢ ∑ d ∈ s, (B (v d)) (∑ j ∈ t, w j) = ∑ i ∈ s, ∑ j ∈ t, (B (v i)) (w j) -/ simp only [map_sum]

variable {B : V →ₗ[ℝ] V →ₗ[ℝ] ℝ}

lemma PS.sum_tri (h : PS B) (n : ℕ) (v : ℕ → V) (g : ℕ → ℕ → ℝ) (e : ∀ l < n, ∀ m ≤ l, B (v l) (v m) = g l m) :
    B (∑ l ∈ range n, v l) (∑ l ∈ range n, v l) = ∑ l ∈ range n, (g l l + 2 * ∑ m ∈ range l, g l m) := by
  rw [bil_sum, Pf.sum_tri _ _ fun _ _ _ _ => h.symm _ _]; refine sum_congr rfl fun l hl => ?_
  --> l : ℕ;  hl : l ∈ range n
  --> ⊢ (B (v l)) (v l) + 2 * ∑ j ∈ range l, (B (v l)) (v j) = g l l + 2 * ∑ m ∈ range l, g l m
  rw [e l (mem_range.1 hl) l le_rfl, sum_congr rfl fun m hm => e l (mem_range.1 hl) m (mem_range.1 hm).le]

lemma PS.keep (h : PS B) (n : ℕ) (v : ℕ → V) (g : ℕ → ℕ → ℝ) (w : ℕ → ℕ) (e : ∀ l m, B (v l) (v m) = g l m) :
    nm B (∑ l ∈ range n, v l) ≤ √(∑ l ∈ range n, if w l = 0 then 0 else g l l + 2 * ∑ m ∈ range l, if w m = 0 then 0 else g l m) + ∑ l ∈ range n, if w l = 0 then √(g l l) else 0 := by
  rw [sum_congr rfl fun l _ => show v l = (if w l = 0 then 0 else v l) + if w l = 0 then v l else 0 by split_ifs <;> simp, sum_add_distrib]
  --> ⊢ nm B ((∑ x ∈ range n, if w x = 0 then 0 else v x) + ∑ x ∈ range n, if w x = 0 then v x else 0) ≤ …
  refine (h.add _ _).trans (add_le_add (le_of_eq ?_) ((h.sum _ _).trans (sum_le_sum fun l _ => by split_ifs <;> simp [nm, e])))
  --> ⊢ nm B (∑ x ∈ range n, if w x = 0 then 0 else v x) = √(∑ l ∈ range n, if w l = 0 then 0 else g l l + 2 * ∑ m ∈ range l, if w m = 0 then 0 else g l m)
  rw [nm, h.sum_tri n _ (fun l m => if w l = 0 then 0 else if w m = 0 then 0 else g l m) fun l _ m _ => by split_ifs <;> simp [e]]
  --> ⊢ √(∑ l ∈ range n, ((if w l = 0 then 0 else if w l = 0 then 0 else g l l) + 2 * ∑ m ∈ range l, if w l = 0 then 0 else if w m = 0 then 0 else g l m)) = …
  congr 1; /-> ⊢ ∑ l ∈ range n, … = ∑ l ∈ range n, … -/ exact sum_congr rfl fun l _ => by split_ifs <;> simp

lemma PS.sub_self (h : PS B) (x y : V) : B (x - y) (x - y) = B x x - 2 * B y x + B y y := by simp [h.symm x y]; /-> ⊢ (B x) x - (B y) x - ((B y) x - (B y) y) = (B x) x - 2 * (B y) x + (B y) y -/ ring

end

lemma locate (g : ℕ → ℝ) (n : ℕ) {x : ℝ} (h0 : g 0 ≤ x) (h1 : x < g n) : ∃ i < n, g i ≤ x ∧ x < g (i + 1) := by
  induction n with
  | zero => linarith
  | succ n ih =>
    rcases le_or_gt (g n) x with h | h
    · exact ⟨n, n.lt_succ_self, h, h1⟩
    · obtain ⟨i, a, b⟩ := ih h; exact ⟨i, by omega, b⟩

def Kr (c : ℕ) (r : ℝ) : ℝ := ∑ k ∈ range (kn c), kw c k * Real.exp (-(kg c k * r ^ 2))

@[fun_prop] lemma Kr_cont (c : ℕ) : Continuous (Kr c) := by unfold Kr; /-> ⊢ Continuous fun r => ∑ k ∈ range (kn c), kw c k * rexp (-(kg c k * r ^ 2)) -/ fun_prop

lemma kg_nn (c k : ℕ) : 0 ≤ kg c k := abs_nonneg _

lemma exp_tan (x y : ℝ) : Real.exp x * (1 + (y - x)) ≤ Real.exp y := by
  rw [show Real.exp y = Real.exp x * Real.exp (y - x) by rw [← Real.exp_add]; simp]; gcongr; linarith [Real.add_one_le_exp (y - x)]

lemma exp_chord {l : ℝ} (h0 : 0 ≤ l) (h1 : l ≤ 1) (x y : ℝ) : Real.exp ((1 - l) * x + l * y) ≤ (1 - l) * Real.exp x + l * Real.exp y :=
  convexOn_exp.2 (Set.mem_univ x) (Set.mem_univ y) (sub_nonneg.2 h1) h0 (by ring)

lemma radial_ok {c a b d : ℕ} {u v w x y z : ℝ} (h : radial c u v w x a y b z d = 0) {r : ℝ} (hr : 0 < r) :
    0 ≤ u + v / r + w / r ^ 2 + (x * Kr a r + y * Kr b r + z * Kr d r * Kr 0 r) := by
  have T : ∀ (m m' : ℕ) (l s t : ℝ), (∀ w g, 0 ≤ g → (1 - l) * bd m w g s t + l * bd m' w g s t ≤ w * Real.exp (-(g * r ^ 2))) →
      (1 - l) * tot m x a y b z d s t + l * tot m' x a y b z d s t ≤ x * Kr a r + y * Kr b r + z * Kr d r * Kr 0 r := by
    intro m m' l s t H
    --> m m' : ℕ;  l s t : ℝ
    --> H : ∀ (w g : ℝ), 0 ≤ g → (1 - l) * bd m w g s t + l * bd m' w g s t ≤ w * rexp (-(g * r ^ 2))
    have h1 := fun (x : ℝ) (a : ℕ) => sum_le_sum (s := range (kn a)) fun k _ => H (x * kw a k) _ (kg_nn a k)
    --> h1 : ∀ (x : ℝ) (a : ℕ), ∑ i ∈ range (kn a), ((1 - l) * bd m (x * kw a i) (kg a i) s t + l * bd m' (x * kw a i) (kg a i) s t) ≤ ∑ i ∈ range (kn a), x * kw a i * rexp (-(kg a i * r ^ 2))
    have h2 := sum_le_sum (s := range (kn d)) fun k _ => sum_le_sum (s := range (kn 0)) fun j _ => H (z * kw d k * kw 0 j) _ (add_nonneg (kg_nn d k) (kg_nn 0 j))
    --> h2 : ∑ i ∈ range (kn d), ∑ i_1 ∈ range (kn 0), ((1 - l) * bd m (z * kw d i * kw 0 i_1) (kg d i + kg 0 i_1) s t + l * bd m' (z * kw d i * kw 0 i_1) (kg d i + kg 0 i_1) s t) ≤ ∑ i ∈ range (kn d), ∑ i_1 ∈ range (kn 0), z * kw d i * kw 0 i_1 * rexp (-((kg d i + kg 0 i_1) * r ^ 2))
    refine le_trans (le_of_eq ?_) ((add_le_add (add_le_add (h1 x a) (h1 y b)) h2).trans (le_of_eq ?_))
    --> ⊢ … = ∑ i ∈ range (kn a), ((1 - l) * bd m (x * kw a i) (kg a i) s t + l * bd m' (x * kw a i) (kg a i) s t) + ∑ i ∈ range (kn b), ((1 - l) * bd m (y * kw b i) (kg b i) s t + l * bd m' (y * kw b i) (kg b i) s t) + ∑ i ∈ range (kn d), ∑ i_1 ∈ range (kn 0), ((1 - l) * bd m (z * kw d i * kw 0 i_1) (kg d i + kg 0 i_1) s t + l * bd m' (z * kw d i * kw 0 i_1) (kg d i + kg 0 i_1) s t)
    · simp only [tot, sum_add_distrib, ← mul_sum]; ring
    --> ⊢ ∑ i ∈ range (kn a), x * kw a i * rexp (-(kg a i * r ^ 2)) + ∑ i ∈ range (kn b), y * kw b i * rexp (-(kg b i * r ^ 2)) + ∑ i ∈ range (kn d), ∑ i_1 ∈ range (kn 0), z * kw d i * kw 0 i_1 * rexp (-((kg d i + kg 0 i_1) * r ^ 2)) = …
    · rw [mul_assoc z]; simp only [Kr]; rw [sum_mul_sum]; simp only [mul_sum, mul_assoc]; congr! 4; rw [add_mul, neg_add, Real.exp_add]; /-> a✝¹ : x✝¹ ∈ range (kn d);  a✝ : x✝ ∈ range (kn 0)  ⊢ kw d x✝¹ * (kw 0 x✝ * (rexp (-(kg d x✝¹ * r ^ 2)) * rexp (-(kg 0 x✝ * r ^ 2)))) = kw d x✝¹ * (rexp (-(kg d x✝¹ * r ^ 2)) * (kw 0 x✝ * rexp (-(kg 0 x✝ * r ^ 2)))) -/ ring
  simp only [radial, Nat.add_eq_zero_iff, sum_eq_zero_iff, ite_eq_left_iff, one_ne_zero, imp_false, not_not, mem_range] at h
  obtain ⟨H, p0, pn, e1, e2, e3⟩ := h
  --> H : ∀ i < rn c, 0 < rg c i ∧ rg c i < rg c (i + 1) ∧ 0 ≤ u + v / rg c i + w / rg c i ^ 2 + tot 0 x a y b z d (rg c i ^ 2) (rg c (i + 1) ^ 2) ∧ 0 ≤ u + min (v / rg c (i + 1)) (v * (3 / rg c i - rg c (i + 1) ^ 2 / rg c i ^ 3) / 2) + w * (2 / rg c i ^ 2 - rg c (i + 1) ^ 2 / rg c i ^ 4) + tot 1 x a y b z d (rg c i ^ 2) (rg c (i + 1) ^ 2)
  --> p0 : 0 < rg c 0;  pn : 0 < rg c (rn c);  e1 : 0 ≤ w - |v| * rg c 0
  --> e2 : 0 ≤ w - |v| * rg c 0 + (u + tot 2 x a y b z d (rg c 0 ^ 2) 0) * rg c 0 ^ 2
  --> e3 : 0 ≤ u - |v| / rg c (rn c) + tot 3 x a y b z d (rg c (rn c) ^ 2) 0
  have w0 : 0 ≤ w := by nlinarith [abs_nonneg v]
  have vv : -|v| / r ≤ v / r := by gcongr; /-> ⊢ -|v| ≤ v -/ exact neg_abs_le v
  rcases lt_or_ge r (rg c 0) with l0 | l0
  --> l0 : r < rg c 0
  · have := T 2 2 0 (rg c 0 ^ 2) 0 fun w g hg => by
      --> H : ∀ i < rn c, 0 < rg c i ∧ rg c i < rg c (i + 1) ∧ 0 ≤ u + v / rg c i + w✝ / rg c i ^ 2 + … ∧ 0 ≤ … + w✝ * … + …
      --> e1 : 0 ≤ w✝ - |v| * rg c 0
      --> e2 : 0 ≤ w✝ - |v| * rg c 0 + (u + tot 2 x a y b z d (rg c 0 ^ 2) 0) * rg c 0 ^ 2;  w0 : 0 ≤ w✝;  g : ℝ
      --> hg : 0 ≤ g
      --> ⊢ (1 - 0) * bd 2 w g (rg c 0 ^ 2) 0 + 0 * bd 2 w g (rg c 0 ^ 2) 0 ≤ w * rexp (-(g * r ^ 2))
      simp only [bd]; norm_num; rcases le_total 0 w with k | k
      --> k : 0 ≤ w  ⊢ w ≤ w * rexp (-(g * r ^ 2)) ∨ w * rexp (-(g * rg c 0 ^ 2)) ≤ w * rexp (-(g * r ^ 2))
      · right; /-> ⊢ w * rexp (-(g * rg c 0 ^ 2)) ≤ w * rexp (-(g * r ^ 2)) -/ gcongr
      --> k : w ≤ 0  ⊢ w ≤ w * rexp (-(g * r ^ 2)) ∨ w * rexp (-(g * rg c 0 ^ 2)) ≤ w * rexp (-(g * r ^ 2))
      · left; /-> ⊢ w ≤ w * rexp (-(g * r ^ 2)) -/ nlinarith [Real.exp_le_one_iff.2 (neg_nonpos.2 (by positivity : 0 ≤ g * r ^ 2))]
    --> this : (1 - 0) * tot 2 x a y b z d (rg c 0 ^ 2) 0 + 0 * tot 2 x a y b z d (rg c 0 ^ 2) 0 ≤ x * Kr a r + y * Kr b r + z * Kr d r * Kr 0 r
    have s : 0 ≤ w - |v| * r + (u + tot 2 x a y b z d (rg c 0 ^ 2) 0) * r ^ 2 := by
      have a1 := mul_le_mul_of_nonneg_left l0.le (abs_nonneg v)
      --> a1 : |v| * r ≤ |v| * rg c 0
      rcases le_total 0 (u + tot 2 x a y b z d (rg c 0 ^ 2) 0) with k | k
      --> k : 0 ≤ u + tot 2 x a y b z d (rg c 0 ^ 2) 0
      · linarith [mul_nonneg k (sq_nonneg r)]
      --> k : u + tot 2 x a y b z d (rg c 0 ^ 2) 0 ≤ 0
      · linarith [mul_le_mul_of_nonpos_left (pow_le_pow_left₀ hr.le l0.le 2) k]
    have : 0 ≤ u + -|v| / r + w / r ^ 2 + tot 2 x a y b z d (rg c 0 ^ 2) 0 := (div_nonneg s (sq_nonneg r)).trans (le_of_eq (by field_simp; /-> ⊢ w - |v| * r + r ^ 2 * (u + tot 2 x a y b z d (rg c 0 ^ 2) 0) = r * (r * u + -|v|) + w + r ^ 2 * tot 2 x a y b z d (rg c 0 ^ 2) 0 -/ ring))
    linarith
  --> l0 : rg c 0 ≤ r
  rcases le_or_gt (rg c (rn c)) r with l1 | l1
  --> l1 : rg c (rn c) ≤ r
  · have := T 3 3 0 (rg c (rn c) ^ 2) 0 fun w g hg => by
      --> H : ∀ i < rn c, 0 < rg c i ∧ rg c i < rg c (i + 1) ∧ 0 ≤ u + v / rg c i + w✝ / rg c i ^ 2 + … ∧ 0 ≤ … + w✝ * … + …
      --> e1 : 0 ≤ w✝ - |v| * rg c 0
      --> e2 : 0 ≤ w✝ - |v| * rg c 0 + (u + tot 2 x a y b z d (rg c 0 ^ 2) 0) * rg c 0 ^ 2;  w0 : 0 ≤ w✝;  g : ℝ
      --> hg : 0 ≤ g
      --> ⊢ (1 - 0) * bd 3 w g (rg c (rn c) ^ 2) 0 + 0 * bd 3 w g (rg c (rn c) ^ 2) 0 ≤ w * rexp (-(g * r ^ 2))
      simp only [bd]; norm_num; rcases le_total 0 w with k | k
      --> k : 0 ≤ w
      --> ⊢ w * rexp (-(g * rg c (rn c) ^ 2)) ≤ w * rexp (-(g * r ^ 2)) ∨ (if g = 0 then w else 0) ≤ w * rexp (-(g * r ^ 2))
      · right; split_ifs with j; simp [j]; /-> j : ¬g = 0  ⊢ 0 ≤ w * rexp (-(g * r ^ 2)) -/ positivity
      --> k : w ≤ 0
      --> ⊢ w * rexp (-(g * rg c (rn c) ^ 2)) ≤ w * rexp (-(g * r ^ 2)) ∨ (if g = 0 then w else 0) ≤ w * rexp (-(g * r ^ 2))
      · left; /-> ⊢ w * rexp (-(g * rg c (rn c) ^ 2)) ≤ w * rexp (-(g * r ^ 2)) -/ exact mul_le_mul_of_nonpos_left (by gcongr) k
    --> this : (1 - 0) * tot 3 x a y b z d (rg c (rn c) ^ 2) 0 + 0 * tot 3 x a y b z d (rg c (rn c) ^ 2) 0 ≤ x * Kr a r + y * Kr b r + z * Kr d r * Kr 0 r
    have a1 : |v| / r ≤ |v| / rg c (rn c) := by gcongr
    have a2 : 0 ≤ w / r ^ 2 := by positivity
    rw [neg_div] at vv; /-> vv : -(|v| / r) ≤ v / r -/ linarith
  --> l1 : r < rg c (rn c)
  obtain ⟨i, hi, l0, l1⟩ := locate (rg c) _ l0 l1
  --> i : ℕ;  hi : i < rn c;  l0 : rg c i ≤ r;  l1 : r < rg c (i + 1)
  obtain ⟨q0, q1, f0, f1⟩ := H i hi
  --> q0 : 0 < rg c i;  q1 : rg c i < rg c (i + 1)
  --> f0 : 0 ≤ u + v / rg c i + w / rg c i ^ 2 + tot 0 x a y b z d (rg c i ^ 2) (rg c (i + 1) ^ 2)
  --> f1 : 0 ≤ u + min (v / rg c (i + 1)) (v * (3 / rg c i - rg c (i + 1) ^ 2 / rg c i ^ 3) / 2) + w * (2 / rg c i ^ 2 - rg c (i + 1) ^ 2 / rg c i ^ 4) + tot 1 x a y b z d (rg c i ^ 2) (rg c (i + 1) ^ 2)
  generalize rg c i = p at *; generalize rg c (i + 1) = q at *
  --> p : ℝ;  l0 : p ≤ r;  q0 : 0 < p;  q : ℝ;  l1 : r < q;  q1 : p < q
  --> f0 : 0 ≤ u + v / p + w / p ^ 2 + tot 0 x a y b z d (p ^ 2) (q ^ 2)
  --> f1 : 0 ≤ u + min (v / q) (v * (3 / p - q ^ 2 / p ^ 3) / 2) + w * (2 / p ^ 2 - q ^ 2 / p ^ 4) + tot 1 x a y b z d (p ^ 2) (q ^ 2)
  have q2 : 0 < q := by linarith
  obtain ⟨l, a0, a1, el⟩ : ∃ l, 0 ≤ l ∧ l ≤ 1 ∧ r ^ 2 = (1 - l) * p ^ 2 + l * q ^ 2 := by
    have : 0 < q ^ 2 - p ^ 2 := by nlinarith
    exact ⟨(r ^ 2 - p ^ 2) / (q ^ 2 - p ^ 2), div_nonneg (by nlinarith) this.le, (div_le_one this).2 (by nlinarith), by field_simp; /-> ⊢ r ^ 2 * (q ^ 2 - p ^ 2) = p ^ 2 * (q ^ 2 - p ^ 2 - (r ^ 2 - p ^ 2)) + (r ^ 2 - p ^ 2) * q ^ 2 -/ ring⟩
  have mn : ∀ w f f0 f1 t : ℝ, (1 - l) * f0 + l * t ≤ f → f ≤ (1 - l) * f0 + l * f1 → (1 - l) * (w * f0) + l * min (w * f1) (w * t) ≤ w * f := fun w f f0 f1 t a b => by
    --> T : ∀ (m m' : ℕ) (l s t : ℝ), … → (1 - l) * tot m x a✝ y b✝ z d s t + l * tot m' x a✝ y b✝ z d s t ≤ x * Kr a✝ r + y * Kr b✝ r + z * Kr d r * Kr 0 r
    --> H : ∀ i < rn c, 0 < rg c i ∧ rg c i < rg c (i + 1) ∧ 0 ≤ u + v / rg c i + w✝ / rg c i ^ 2 + tot 0 x a✝ y b✝ z d (rg c i ^ 2) (rg c (i + 1) ^ 2) ∧ 0 ≤ … + w✝ * … + tot 1 x a✝ y b✝ z d (rg c i ^ 2) (rg c (i + 1) ^ 2)
    --> e1 : 0 ≤ w✝ - |v| * rg c 0
    --> e2 : 0 ≤ w✝ - |v| * rg c 0 + (u + tot 2 x a✝ y b✝ z d (rg c 0 ^ 2) 0) * rg c 0 ^ 2
    --> e3 : 0 ≤ u - |v| / rg c (rn c) + tot 3 x a✝ y b✝ z d (rg c (rn c) ^ 2) 0;  w0 : 0 ≤ w✝
    --> f0✝ : 0 ≤ u + v / p + w✝ / p ^ 2 + tot 0 x a✝ y b✝ z d (p ^ 2) (q ^ 2)
    --> f1✝ : 0 ≤ u + min (v / q) (v * (3 / p - q ^ 2 / p ^ 3) / 2) + w✝ * (2 / p ^ 2 - q ^ 2 / p ^ 4) + tot 1 x a✝ y b✝ z d (p ^ 2) (q ^ 2)
    --> f f0 f1 t : ℝ;  a : (1 - l) * f0 + l * t ≤ f;  b : f ≤ (1 - l) * f0 + l * f1
    --> ⊢ (1 - l) * (w * f0) + l * min (w * f1) (w * t) ≤ w * f
    rcases le_total 0 w with k | k
    --> k : 0 ≤ w
    · linarith [mul_le_mul_of_nonneg_left a k, mul_le_mul_of_nonneg_left (min_le_right (w * f1) (w * t)) a0]
    --> k : w ≤ 0
    · linarith [mul_le_mul_of_nonpos_left b k, mul_le_mul_of_nonneg_left (min_le_left (w * f1) (w * t)) a0]
  have t1 := T 0 1 l (p ^ 2) (q ^ 2) fun w g hg => by
    --> H : ∀ i < rn c, 0 < rg c i ∧ rg c i < rg c (i + 1) ∧ 0 ≤ u + v / rg c i + w✝ / rg c i ^ 2 + … ∧ 0 ≤ … + w✝ * … + …
    --> e1 : 0 ≤ w✝ - |v| * rg c 0
    --> e2 : 0 ≤ w✝ - |v| * rg c 0 + (u + tot 2 x a y b z d (rg c 0 ^ 2) 0) * rg c 0 ^ 2;  w0 : 0 ≤ w✝
    --> f0 : 0 ≤ u + v / p + w✝ / p ^ 2 + tot 0 x a y b z d (p ^ 2) (q ^ 2)
    --> f1 : 0 ≤ … + w✝ * (2 / p ^ 2 - q ^ 2 / p ^ 4) + tot 1 x a y b z d (p ^ 2) (q ^ 2);  g : ℝ;  hg : 0 ≤ g
    --> ⊢ (1 - l) * bd 0 w g (p ^ 2) (q ^ 2) + l * bd 1 w g (p ^ 2) (q ^ 2) ≤ w * rexp (-(g * r ^ 2))
    simp only [bd, if_true, one_ne_zero, if_false, mul_assoc w]; apply mn
    --> ⊢ (1 - l) * rexp (-(g * p ^ 2)) + l * (rexp (-(g * p ^ 2)) * (1 - g * (q ^ 2 - p ^ 2))) ≤ rexp (-(g * r ^ 2))
    · exact le_trans (le_of_eq (by rw [el]; ring)) (exp_tan (-(g * p ^ 2)) _)
    --> ⊢ rexp (-(g * r ^ 2)) ≤ (1 - l) * rexp (-(g * p ^ 2)) + l * rexp (-(g * q ^ 2))
    · exact le_trans (le_of_eq (by rw [el]; ring_nf)) (exp_chord a0 a1 _ _)
  --> t1 : (1 - l) * tot 0 x a y b z d (p ^ 2) (q ^ 2) + l * tot 1 x a y b z d (p ^ 2) (q ^ 2) ≤ x * Kr a r + y * Kr b r + z * Kr d r * Kr 0 r
  have t2 := mn v r⁻¹ p⁻¹ q⁻¹ ((3 / p - q ^ 2 / p ^ 3) / 2)
    (by rw [show (1 - l) * p⁻¹ + l * ((3 / p - q ^ 2 / p ^ 3) / 2) = (3 * p ^ 2 - r ^ 2) / (2 * p ^ 3) by rw [el]; field_simp; ring, ← one_div, div_le_div_iff₀ (by positivity) hr]
        --> ⊢ (3 * p ^ 2 - r ^ 2) * r ≤ 1 * (2 * p ^ 3)
        linarith [mul_nonneg (sq_nonneg (r - p)) (by positivity : 0 ≤ r + 2 * p)])
    (by rw [show (1 - l) * p⁻¹ + l * q⁻¹ = (p ^ 2 + p * q + q ^ 2 - r ^ 2) / (p * q * (p + q)) by rw [el]; field_simp; ring, ← one_div, div_le_div_iff₀ hr (by positivity)]
        --> ⊢ 1 * (p * q * (p + q)) ≤ (p ^ 2 + p * q + q ^ 2 - r ^ 2) * r
        linarith [mul_nonneg (mul_nonneg (sub_nonneg.2 l0) (sub_nonneg.2 l1.le)) (by positivity : 0 ≤ r + p + q)])
  --> t2 : (1 - l) * (v * p⁻¹) + l * min (v * q⁻¹) (v * ((3 / p - q ^ 2 / p ^ 3) / 2)) ≤ v * r⁻¹
  simp only [← div_eq_mul_inv, ← mul_div_assoc v] at t2
  --> t2 : (1 - l) * (v / p) + l * min (v / q) (v * (3 / p - q ^ 2 / p ^ 3) / 2) ≤ v / r
  have t3 : (1 - l) * (w / p ^ 2) + l * (w * (2 / p ^ 2 - q ^ 2 / p ^ 4)) ≤ w / r ^ 2 := by
    rw [show (1 - l) * (w / p ^ 2) + l * (w * (2 / p ^ 2 - q ^ 2 / p ^ 4)) = w * (2 * p ^ 2 - r ^ 2) / p ^ 4 by rw [el]; field_simp; ring, div_le_div_iff₀ (by positivity) (by positivity)]
    --> ⊢ w * (2 * p ^ 2 - r ^ 2) * r ^ 2 ≤ w * p ^ 4
    linarith [mul_nonneg w0 (sq_nonneg (r ^ 2 - p ^ 2))]
  linarith [mul_nonneg (sub_nonneg.2 a1) f0, mul_nonneg a0 f1]

lemma nn_cl {f : ℝ → ℝ} (hf : Continuous f) (h : ∀ r, 0 < r → 0 ≤ f r) {r : ℝ} (hr : 0 ≤ r) : 0 ≤ f r :=
  closure_minimal (s := Set.Ioi 0) h (isClosed_le continuous_const hf) (by simpa using hr)

lemma abs_hardy {f : ℝ → ℝ} {a b : ℝ} (hb : 0 < b) (h : ∀ r, 0 < r → |f r| ≤ a + b / r ^ 2) (r : ℝ) (hr : 0 ≤ r) : (|f r| - a) * r ^ 2 ≤ b := by
  rcases hr.eq_or_lt with rfl | hr
  --> hr : 0 ≤ 0  ⊢ (|f 0| - a) * 0 ^ 2 ≤ b
  · simpa using hb.le
  --> hr : 0 < r
  · rw [← le_div_iff₀ (by positivity)]; /-> ⊢ |f r| - a ≤ b / r ^ 2 -/ linarith [h r hr]

lemma Fg_eq (j k : ℕ) (a b d : ℝ) : Fg j k a b d = grj j k a b d := by
  simp only [Fg, grj, gr0, gk, n1, gl1, Real.exp_neg, Real.sqrt_mul Real.pi_pos.le, ← sq]; rw [show (0.5 : ℝ) = 1 / 2 by norm_num]; split_ifs <;> ring

lemma Fn_eq : Fn = n1 := rfl

lemma gk_sq : gk 0 ^ 2 = 1 / π ^ 3 := by simp [gk, mul_pow, Real.sq_sqrt Real.pi_pos.le]; /-> ⊢ π⁻¹ * (π ^ 2)⁻¹ = (π ^ 3)⁻¹ -/ ring

lemma Fe_eq (j w : ℕ) (a b c s t : ℝ) : Fe j w a b c s t = π ^ 3 * egj j w ⟨a, b, c, s, t⟩ := by
  have : (((b + b) * t - c * s) * s - a * t * t) * (1 / (a * c - b * b)) = -Eg.q ⟨a, b, c, s, t⟩ s t := by simp only [Eg.q, Eg.det]; /-> ⊢ … = -((c * s ^ 2 - 2 * b * s * t + a * t ^ 2) / (a * c - b ^ 2)) -/ ring
  rw [mul_comm, ← div_eq_iff (by positivity)]
  --> ⊢ Fe j w a b c s t / π ^ 3 = egj j ↑w { a := a, b := b, c := c, s := s, t := t }
  simp only [Fe, this, Fe1, egj, eg0, Eg.q1, Eg.tr]; rw [show a * c - b * b = Eg.det ⟨a, b, c, s, t⟩ by simp [Eg.det, sq], one_div, Real.sqrt_inv]
  split_ifs <;> ring

def P3 (f : ℕ → ℝ) : Pm := ⟨f 0, f 1, f 2⟩

def E5 (f : ℕ → ℝ) : Eg := ⟨f 0, f 1, f 2, f 3, f 4⟩

def pm (m : ℕ) (P : Pm) : S1 := prim (m - 16 : ℤ) P

lemma nd_eq (m : ℕ) : ((m : ℤ) - 16).natAbs = ndist m 16 := by unfold ndist; /-> ⊢ (↑m - 16).natAbs = m - 16 + (16 - m) -/ omega

def hT (u : ℝ) (j : ℕ) : S1 →ₗ[ℝ] S1 →ₗ[ℝ] ℝ := q1 fun p => heat u p * Tp p ^ j

lemma hT_ps (u : ℝ) (j : ℕ) : PS (hT u j) := q1_ps fun p => mul_nonneg (heat_pos u p).le (pow_nonneg (Tp_nn p) j)

lemma hT00 : hT 0 0 = ip w1 := by simp [hT, q1_one]

lemma hT01 : hT 0 1 = q1 Tp := by simp [hT]

lemma hT_pm {j : ℕ} (hj : j ≤ 2) (m m' : ℕ) {P Q : Pm} (hP : P.ok) (hQ : Q.ok) {u : ℝ} (hu : 0 ≤ u) :
    hT u j (pm m P) (pm m' Q) = if m = m' then Fg j (ndist m 16) (P.A + Q.A + u) (P.B + Q.B + u) (P.Z - Q.Z) else 0 := by
  rw [hT, pm, pm, q1_prim j hj _ _ hP hQ hu, Fg_eq, nd_eq]; /-> ⊢ (if ↑m - 16 = ↑m' - 16 then gr j (ndist m 16) u P Q else 0) = if m = m' then grj j (ndist m 16) (P.A + Q.A + u) (P.B + Q.B + u) (P.Z - Q.Z) else 0 -/ simp [gr]

lemma mul_pm (m : ℕ) {P : Pm} (h : P.ok) {γ : ℝ} (hγ : 0 ≤ γ) (Z : ℝ) :
    mulS (gau γ Z) (pm m P) = Fm 3 (ndist m 16) P.A P.B P.Z γ Z • pm m (P.mul γ Z) := by rw [pm, mul_prim _ h hγ, nd_eq]; /-> ⊢ P.fac (ndist m 16) γ Z • prim (↑m - 16) (P.mul γ Z) = Fm 3 (ndist m 16) P.A P.B P.Z γ Z • pm m (P.mul γ Z) -/ rfl

def fO (p : ℕ) : S1 := ∑ u ∈ range (nq (sec p) (ix p)), CC (sec p) (ix p) u • pm (mo p) (P3 (pp (sec p) u))

def UU : Space → ℝ := Uf (Kr 3)

lemma ug_nn (t : ℕ) : 0 ≤ ug t := by unfold ug; split_ifs; /-> h✝ : t < NU  ⊢ 0 ≤ kg 3 (t % kn 3) -/ exacts [kg_nn _ _, le_rfl]

lemma UU_eq (c : ℝ) (x : Space) : UU x + c = ∑ t ∈ range (NU + 1), uw c t * gau (ug t) (uz t) x := by
  rw [sum_range_succ]; congr 1
  --> ⊢ UU x = ∑ x_1 ∈ range NU, uw c x_1 * gau (ug x_1) (uz x_1) x
  · simp only [UU, Uf, Kr, mul_sum]; rw [← sum_dm]; refine sum_congr rfl fun t ht => ?_
    --> t : ℕ;  ht : t ∈ range NU
    --> ⊢ -nZ (t / kn 3) * (kw 3 (t % kn 3) * rexp (-(kg 3 (t % kn 3) * ‖x - !₂[0, 0, nP (t / kn 3)]‖ ^ 2))) = uw c t * gau (ug t) (uz t) x
    rw [uw, ug, if_pos (mem_range.1 ht), if_pos (mem_range.1 ht), mul_assoc, nsq]; simp only [gau, PiLp.sub_apply, Matrix.cons_val, sub_zero]; /-> ⊢ -nZ (t / kn 3) * (kw 3 (t % kn 3) * rexp (-(kg 3 (t % kn 3) * (x.ofLp 0 ^ 2 + x.ofLp 1 ^ 2 + (x.ofLp 2 - nP (t / kn 3)) ^ 2)))) = -nucZ (t / kn 3) * (kw 3 (t % kn 3) * rexp (-(kg 3 (t % kn 3) * (x.ofLp 0 ^ 2 + x.ofLp 1 ^ 2 + (x.ofLp 2 - uz t) ^ 2)))) -/ rfl
  --> ⊢ c = uw c NU * gau (ug NU) (uz NU) x
  · simp [uw, ug, gau]

lemma UU_temp : UU.HasTemperateGrowth := by
  rw [show UU = _ from funext fun x => (add_zero _).symm.trans (UU_eq 0 x)]
  --> ⊢ Function.HasTemperateGrowth fun x => ∑ t ∈ range (NU + 1), uw 0 t * gau (ug t) (uz t) x
  exact Function.HasTemperateGrowth.sum fun t _ => (Function.HasTemperateGrowth.const _).mul (gau_temp (ug_nn t) _)

lemma UU_adm : Adm UU := Adm.temp UU_temp

lemma UU_ip (c : ℝ) (f g : S1) : ip UU f g + c * ip w1 f g = ∑ t ∈ range (NU + 1), uw c t * ip w1 (mulS (gau (ug t) (uz t)) f) g := by
  rw [← ip_const, ← ip_add UU_adm (Adm.const c)]; simp only [UU_eq c]
  --> ⊢ ((ip fun x => ∑ t ∈ range (NU + 1), uw c t * gau (ug t) (uz t) x) f) g = …
  rw [ip_sum fun t _ => (Adm.temp (gau_temp (ug_nn t) _)).cmul _]; /-> ⊢ ∑ i ∈ range (NU + 1), ((ip fun x => uw c i * gau (ug i) (uz i) x) f) g = … -/ simp only [ip_cmul (Adm.temp (gau_temp (ug_nn _) _)), ip_mulS1 (gau_temp (ug_nn _) _)]

def H1 : S1 →ₗ[ℝ] S1 →ₗ[ℝ] ℝ := q1 Tp + ip UU

lemma spu_nn (n : ℕ) : 0 ≤ spu n := by unfold spu; /-> ⊢ 0 ≤ if n < 2 then 0 else |spd n 0| -/ split_ifs <;> simp

lemma spg_nn (n : ℕ) : 0 ≤ spg n := by unfold spg; /-> ⊢ 0 ≤ if n < NK + 2 then 0 else |spd n 1| -/ split_ifs <;> simp

lemma spj_le (n : ℕ) : spj n ≤ 2 := by unfold spj; /-> ⊢ (if n < 2 then n else if n < NK + 2 then 0 else min (hjd n) 2) ≤ 2 -/ split_ifs <;> omega

def spM (n : ℕ) : S1 →L[ℝ] S1 := mulS (gau (spg n) (spd n 2))

lemma spM_id {n : ℕ} (h : spg n = 0) (f : S1) : spM n f = f := by ext x; rw [spM, mulS_apply (gau_temp (spg_nn n) _), h]; /-> x : Space  ⊢ ↑(gau 0 (spd n 2) x) * f x = f x -/ simp [gau]

def Tq (f : S1) : S1 := 𝓕⁻ (mulS Tp (F1 f))

lemma hT_Tq {u : ℝ} (hu : 0 ≤ u) (j : ℕ) (f g : S1) : hT u j (Tq f) g = hT u (j + 1) f g := by
  rw [hT, hT, q1_def, q1_def, show F1 (Tq f) = mulS Tp (F1 f) by simp [Tq, F1], ip_eq (adm_heatT hu _), ip_eq (adm_heatT hu _)]
  --> ⊢ ∫ (x : Space), heat u x * Tp x ^ j * dt (((mulS Tp) (F1 f)) x) ((F1 g) x) = ∫ (x : Space), heat u x * Tp x ^ (j + 1) * dt ((F1 f) x) ((F1 g) x)
  congr 1; ext x; simp [mulS_apply Tp_temp, dt]; /-> x : Space  ⊢ heat u x * Tp x ^ j * (Tp x * ((F1 f) x).re * ((F1 g) x).re + Tp x * ((F1 f) x).im * ((F1 g) x).im) = heat u x * Tp x ^ (j + 1) * (((F1 f) x).re * ((F1 g) x).re + ((F1 f) x).im * ((F1 g) x).im) -/ ring

def hcv (m u : ℕ) : S1 := Tq (pm m (P3 (pp (ndist m 16) u))) + ∑ l ∈ range (cl (ndist m 16) u), cm (ndist m 16) u l 3 • pm m (P3 (cm (ndist m 16) u l))

def idx (T : ℝ) : ℕ := open Classical in Nat.findGreatest (fun i => tg i ≤ T) NG

def stp (v : ℕ → ℝ) (T : ℝ) : ℝ := v (idx T) + v (NG + 1) * (cN + T)

lemma idx_lt (T : ℝ) : idx T < NG + 1 := Nat.lt_succ_of_le (Nat.findGreatest_le _)

lemma stp_adm {E : Type*} [NormedAddCommGroup E] [NormedSpace ℝ E] [FiniteDimensional ℝ E] [MeasureSpace E] [BorelSpace E]
    [(volume : Measure E).IsAddHaarMeasure] {T : E → ℝ} (h : Adm T) (v : ℕ → ℝ) : Adm fun p => stp v (T p) := by
  have m : Monotone idx := fun a b l => Nat.findGreatest_mono_left (fun i k => le_trans k l) _
  exact ((Adm.const (∑ i ∈ range (NG + 1), |v i|)).of_le (measurable_from_nat.comp (m.measurable.comp h.1)) fun x =>
    single_le_sum (f := fun i => |v i|) (fun _ _ => abs_nonneg _) (mem_range.2 (idx_lt _))).add (((Adm.const cN).add h).cmul _)

def Fq (v : ℕ → ℝ) : S1 →ₗ[ℝ] S1 →ₗ[ℝ] ℝ := q1 fun p => stp v (Tp p)

def KV (c : ℕ) (x : Om 2) : ℝ := Kr c ‖x 0 - x 1‖

lemma KV_eq (c : ℕ) : KV c = fun x => ∑ k ∈ range (kn c), kw c k * gau2 1 (-1) (kg c k) 0 x := by
  ext x; /-> x : Om 2  ⊢ KV c x = ∑ k ∈ range (kn c), kw c k * gau2 1 (-1) (kg c k) 0 x -/ simp [KV, Kr, gau2, gau, nsq, sub_eq_add_neg]

lemma KV_temp (c : ℕ) : (KV c).HasTemperateGrowth := by
  rw [KV_eq]; /-> ⊢ Function.HasTemperateGrowth fun x => ∑ k ∈ range (kn c), kw c k * gau2 1 (-1) (kg c k) 0 x -/ exact Function.HasTemperateGrowth.sum fun t _ => (Function.HasTemperateGrowth.const _).mul (gau2_temp _ _ (kg_nn c t) _)

lemma KV_adm (c : ℕ) : Adm (KV c) := Adm.temp (KV_temp c)

lemma KV_ip (c : ℕ) (f g : SN 2) : ip (KV c) f g = ∑ k ∈ range (kn c), kw c k * ip (gau2 1 (-1) (kg c k) 0) f g := by
  rw [KV_eq, ip_sum fun t _ => (Adm.temp (gau2_temp _ _ (kg_nn c t) _)).cmul _]; /-> ⊢ ∑ i ∈ range (kn c), ((ip fun x => kw c i * gau2 1 (-1) (kg c i) 0 x) f) g = … -/ simp only [ip_cmul (Adm.temp (gau2_temp _ _ (kg_nn c _) _))]

def sw : SN 2 →L[ℝ] SN 2 := prm ![1, 0] (by decide)

lemma sw_p2 (f g : S1) : sw (p2 f g) = p2 g f := by ext x; /-> x : Om 2  ⊢ (sw ((p2 f) g)) x = ((p2 g) f) x -/ simp [sw, mul_comm]

lemma ip_sw {μ ν : Om 2 → ℝ} (A : Adm μ) (B : Adm ν) (h : ∀ x, μ (pL ![1, 0] x) = ν x) (f g : SN 2) : ip μ (sw f) (sw g) = ip ν f g := ip_cmp _ A B h _ _

lemma trv_symm (n n' D : ℕ) {p q γ : ℝ} (hp : 0 < p) (hq : 0 < q) (hγ : 0 ≤ γ) : trv n n' D p q γ = trv n' n D q p γ := by
  have A := Adm.temp (gau2_temp 1 (-1) hγ 0)
  --> A : Adm (gau2 1 (-1) γ 0)
  have o : ∀ {p : ℝ}, 0 < p → Pm.ok ⟨2 / p, 1, 0⟩ := fun h => ⟨div_pos two_pos h, one_pos⟩
  have := ip_sw A A (fun x => by simp [gau2, gau]; left; ring) (p2 (prim (n' : ℕ) ⟨2 / q, 1, 0⟩) (prim (n + D : ℕ) ⟨2 / p, 1, 0⟩)) (p2 (prim (n' + D : ℕ) ⟨2 / q, 1, 0⟩) (prim (n : ℕ) ⟨2 / p, 1, 0⟩))
  rw [sw_p2, sw_p2, eri_prim _ _ _ _ (o hp) (o hq) (o hp) (o hq) hγ, eri_prim _ _ _ _ (o hq) (o hp) (o hq) (o hp) hγ, if_pos (by omega), if_pos (by omega),
    show (((n + D : ℕ) : ℤ) - n).natAbs = D by omega, show ((n' : ℤ) - (n' + D : ℕ)).natAbs = D by omega] at this
  simp only [Int.natAbs_natCast, show (n + D + n - D) / 2 = n by omega, show (n' + (n' + D) - D) / 2 = n' by omega, one_div_div, add_halves, Pm.zB, Pm.zZ] at this
  have a : 0 < n1 (1 + 1) (0 - 0) := by unfold n1; /-> ⊢ 0 < rexp (-((0 - 0) ^ 2 / (1 + 1))) / √(π * (1 + 1)) -/ positivity
  generalize n1 _ _ = x at a this
  --> x : ℝ;  a : 0 < x
  generalize hb : lzv _ _ _ = y at this
  --> y : ℝ
  --> hb : lzv (1 * 1 / (1 + 1) + 1 * 1 / (1 + 1)) ((0 * 1 + 0 * 1) / (1 + 1) - (0 * 1 + 0 * 1) / (1 + 1)) γ = y
  --> this : π ^ 2 * trv n n' D p q γ * (x * x * y) / (π * (2 / p) ^ (n + D + 1)) / (π * (2 / q) ^ (n' + 1)) / (π * (2 / p) ^ (n + 1)) / (π * (2 / q) ^ (n' + D + 1)) = π ^ 2 * trv n' n D q p γ * (x * x * y) / (π * (2 / q) ^ (n' + 1)) / (π * (2 / p) ^ (n + D + 1)) / (π * (2 / q) ^ (n' + D + 1)) / (π * (2 / p) ^ (n + 1))
  have b : 0 < y := by rw [← hb]; unfold lzv; /-> ⊢ 0 < rexp (-(γ * ((0 * 1 + 0 * 1) / (1 + 1) - (0 * 1 + 0 * 1) / (1 + 1)) ^ 2 / (1 + γ * (1 * 1 / (1 + 1) + 1 * 1 / (1 + 1))))) / √(1 + γ * (1 * 1 / (1 + 1) + 1 * 1 / (1 + 1))) -/ positivity
  field_simp at this; /-> this : trv n n' D p q γ = trv n' n D q p γ -/ exact this

section
variable (F : Facts)
include F

lemma pp_ok {s u : ℕ} (hs : s < NS) (h : u < np s) : (P3 (pp s u)).ok := (F.prim s hs).2 u h

lemma nq_le {s : ℕ} (hs : s < NS) (i : ℕ) : nq s i ≤ np s := by unfold nq; split_ifs; /-> h✝ : i < nmo s  ⊢ npe s ≤ np s -/ exacts [(F.prim s hs).1, le_rfl]

lemma ltA {p : ℕ} (h : p < NO) : p < NA := by have := F.dims.2.1; /-> this : NO + NW ≤ NA -/ omega

lemma sec_lt {p : ℕ} (h : p < NO) : sec p < NS := (F.sec p (ltA F h)).1

lemma ppe_ok {s u : ℕ} (hs : s < NS) (h : u ∈ range (npe s)) : (P3 (pp s u)).ok := pp_ok F hs ((mem_range.1 h).trans_le (F.prim s hs).1)

lemma fO_eq {p : ℕ} (h : p < NO) : fO p = ∑ u ∈ range (npe (sec p)), CC (sec p) (ix p) u • pm (mo p) (P3 (pp (sec p) u)) := by rw [fO, nq, if_pos (F.mo p h).2.2.2]

lemma sum_blk {M : Type*} [AddCommMonoid M] {m : ℕ} (hm : m < 65) (f : ℕ → M) (h : ∀ p < NO, mo p ≠ m → f p = 0) : ∑ p ∈ range NO, f p = ∑ i ∈ range (cn m), f (st m + i) := by
  refine (sum_of_injOn (st m + ·) (fun a _ b _ e => by simpa using e) (fun i hi => by simpa using (F.blk m hm i (by simpa using hi)).1) (fun p hp k => h p (mem_range.1 hp) fun e => k ?_) fun _ _ => rfl).symm
  --> p : ℕ;  hp : p ∈ range NO;  k : p ∉ (fun x => st m + x) '' ↑(range (cn m));  e : mo p = m
  --> ⊢ p ∈ (fun x => st m + x) '' ↑(range (cn m))
  have := F.mo p (mem_range.1 hp); subst e; /-> this : mo p ≤ 32 ∧ p = st (mo p) + ix p ∧ ix p < cn (mo p) ∧ ix p < nmo (sec p);  hm : mo p < 65;  h : ∀ p_1 < NO, mo p_1 ≠ mo p → f p_1 = 0;  k : p ∉ (fun x => st (mo p) + x) '' ↑(range (cn (mo p)))  ⊢ p ∈ (fun x => st (mo p) + x) '' ↑(range (cn (mo p))) -/ exact ⟨ix p, by simpa using this.2.2.1, this.2.1.symm⟩

lemma transf (B : S1 →ₗ[ℝ] S1 →ₗ[ℝ] ℝ) (X Y : ℕ → S1) (n : ℕ) {p q : ℕ} (hp : p < NA) (hq : q < NA)
    (h : ∀ u < np (sec p), ∀ v < np (sec q), B (X u) (Y v) = if mo p = mo q then oneP n (sec p) u v else 0) :
    B (∑ u ∈ range (nq (sec p) (ix p)), CC (sec p) (ix p) u • X u) (∑ u ∈ range (nq (sec q) (ix q)), CC (sec q) (ix q) u • Y u) = OM n p q := by
  have a := F.sec p hp; have b := F.sec q hq
  --> a : sec p < NS ∧ ix p < nx (sec p);  b : sec q < NS ∧ ix q < nx (sec q)
  have l := fun {p u} (hp : p < NA) (k : u ∈ range (nq (sec p) (ix p))) => (mem_range.1 k).trans_le (nq_le F (F.sec p hp).1 _)
  --> l : ∀ {p u : ℕ}, p < NA → u ∈ range (nq (sec p) (ix p)) → u < np (sec p)
  rw [bil_r, OM]; split_ifs with e
  --> e : mo p = mo q
  --> ⊢ ∑ i ∈ range (nq (sec q) (ix q)), CC (sec q) (ix q) i * … (Y i) = OR n (sec p) (ix p) (ix q)
  · have s : sec p = sec q := by rw [sec, sec, e]
    rw [OR, if_pos ⟨a.2, s ▸ b.2⟩]; refine sum_congr (by rw [s]) fun v hv => ?_
    --> v : ℕ;  hv : v ∈ range (nq (sec p) (ix q))
    --> ⊢ CC (sec q) (ix q) v * … (Y v) = CC (sec p) (ix q) v * OH n (sec p) (ix p) v
    have lv := l hq (s ▸ hv)
    --> lv : v < np (sec q)
    rw [bil_l, OH, if_pos ⟨a.2, s ▸ lv⟩]; refine congrArg₂ _ (by rw [s]) (sum_congr rfl fun u k => ?_)
    --> u : ℕ;  k : u ∈ range (nq (sec p) (ix p))
    --> ⊢ CC (sec p) (ix p) u * (B (X u)) (Y v) = CC (sec p) (ix p) u * OP n (sec p) u v
    rw [h u (l hp k) v lv, if_pos e, OP, if_pos ⟨l hp k, s ▸ lv⟩]
  --> e : ¬mo p = mo q  ⊢ ∑ i ∈ range (nq (sec q) (ix q)), CC (sec q) (ix q) i * … (Y i) = 0
  · refine sum_eq_zero fun v hv => ?_
    --> v : ℕ;  hv : v ∈ range (nq (sec q) (ix q))
    --> ⊢ CC (sec q) (ix q) v * (B (∑ u ∈ range (nq (sec p) (ix p)), CC (sec p) (ix p) u • X u)) (Y v) = 0
    rw [bil_l, sum_eq_zero fun u k => by rw [h u (l hp k) v (l hq hv), if_neg e, mul_zero], mul_zero]

lemma OM_sp {n p q : ℕ} (hn : n < NSP) (hp : p < NA) (hq : q < NA) : hT (spu n) (spj n) (spM n (fO p)) (spM n (fO q)) = OM n p q := by
  rw [fO, fO, map_sum (spM n), map_sum (spM n)]; simp only [map_smul (spM n)]
  --> ⊢ ((hT (spu n) (spj n)) (∑ x ∈ range (nq (sec p) (ix p)), CC (sec p) (ix p) x • (spM n) (pm (mo p) (P3 (pp (sec p) x))))) (∑ x ∈ range (nq (sec q) (ix q)), CC (sec q) (ix q) x • (spM n) (pm (mo q) (P3 (pp (sec q) x)))) = OM n p q
  refine transf F _ _ _ n hp hq fun u k v l => ?_
  --> u : ℕ;  k : u < np (sec p);  v : ℕ;  l : v < np (sec q)
  --> ⊢ ((hT (spu n) (spj n)) ((spM n) (pm (mo p) (P3 (pp (sec p) u))))) ((spM n) (pm (mo q) (P3 (pp (sec q) v)))) = if mo p = mo q then oneP n (sec p) u v else 0
  have a := pp_ok F (F.sec p hp).1 k; have b := pp_ok F (F.sec q hq).1 l
  --> a : (P3 (pp (sec p) u)).ok;  b : (P3 (pp (sec q) v)).ok
  rw [spM, mul_pm _ a (spg_nn n), mul_pm _ b (spg_nn n), bil_ss, hT_pm (spj_le n) _ _ (a.mul (spg_nn n) _) (b.mul (spg_nn n) _) (spu_nn n)]
  split_ifs with e
  --> e : mo p = mo q  ⊢ (long)
  · rw [oneP, if_pos hn, sec, sec, e]; rfl
  --> e : ¬mo p = mo q
  --> ⊢ Fm 3 (ndist (mo p) 16) (P3 (pp (sec p) u)).A (P3 (pp (sec p) u)).B (P3 (pp (sec p) u)).Z (spg n) (spd n 2) * Fm 3 (ndist (mo q) 16) (P3 (pp (sec q) v)).A (P3 (pp (sec q) v)).B (P3 (pp (sec q) v)).Z (spg n) (spd n 2) * 0 = 0
  · simp

lemma OM_sp' {n p q : ℕ} (hn : n < NSP) (h : spg n = 0) (hp : p < NA) (hq : q < NA) : hT (spu n) (spj n) (fO p) (fO q) = OM n p q := by
  rw [← OM_sp F hn hp hq, spM_id h, spM_id h]

lemma OM_01 {j p q : ℕ} (h : j < 2) (hp : p < NA) (hq : q < NA) : hT 0 j (fO p) (fO q) = OM j p q := by
  have := F.dims.2.2.1
  --> this : NK + 2 ≤ NSP
  rw [← OM_sp' F (by omega) (if_pos (by omega)) hp hq, spu, spj, if_pos h, if_pos h]

lemma OM_0 {p q : ℕ} (hp : p < NA) (hq : q < NA) : ip w1 (fO p) (fO q) = OM 0 p q := by rw [← hT00, OM_01 F (by omega) hp hq]

lemma OM_1 {p q : ℕ} (hp : p < NA) (hq : q < NA) : q1 Tp (fO p) (fO q) = OM 1 p q := by rw [← hT01, OM_01 F (by omega) hp hq]

lemma OM_h {p q : ℕ} (hp : p < NA) (hq : q < NA) : H1 (fO p) (fO q) = HM p q := by
  refine congrArg₂ (· + ·) (OM_1 F hp hq) (transf F (ip UU) _ _ NSP hp hq fun u k v l => ?_)
  --> u : ℕ;  k : u < np (sec p);  v : ℕ;  l : v < np (sec q)
  --> ⊢ ((ip UU) (pm (mo p) (P3 (pp (sec p) u)))) (pm (mo q) (P3 (pp (sec q) v))) = if mo p = mo q then oneP NSP (sec p) u v else 0
  have a := pp_ok F (F.sec p hp).1 k; have b := pp_ok F (F.sec q hq).1 l
  --> a : (P3 (pp (sec p) u)).ok;  b : (P3 (pp (sec q) v)).ok
  have := UU_ip 0 (pm (mo p) (P3 (pp (sec p) u))) (pm (mo q) (P3 (pp (sec q) v)))
  --> this : ((ip UU) (pm (mo p) (P3 (pp (sec p) u)))) (pm (mo q) (P3 (pp (sec q) v))) + 0 * ((ip w1) (pm (mo p) (P3 (pp (sec p) u)))) (pm (mo q) (P3 (pp (sec q) v))) = ∑ t ∈ range (NU + 1), uw 0 t * ((ip w1) ((mulS (gau (ug t) (uz t))) (pm (mo p) (P3 (pp (sec p) u))))) (pm (mo q) (P3 (pp (sec q) v)))
  rw [zero_mul, add_zero] at this; rw [this, ← hT00]
  --> this : ((ip UU) (pm (mo p) (P3 (pp (sec p) u)))) (pm (mo q) (P3 (pp (sec q) v))) = ∑ t ∈ range (NU + 1), uw 0 t * ((ip w1) ((mulS (gau (ug t) (uz t))) (pm (mo p) (P3 (pp (sec p) u))))) (pm (mo q) (P3 (pp (sec q) v)))
  --> ⊢ ∑ t ∈ range (NU + 1), uw 0 t * ((hT 0 0) ((mulS (gau (ug t) (uz t))) (pm (mo p) (P3 (pp (sec p) u))))) (pm (mo q) (P3 (pp (sec q) v))) = …
  simp only [mul_pm _ a (ug_nn _), map_smul, LinearMap.smul_apply, smul_eq_mul, hT_pm (Nat.zero_le 2) _ _ (a.mul (ug_nn _) _) b le_rfl, add_zero, ← mul_assoc]
  --> ⊢ (∑ x ∈ range (NU + 1), uw 0 x * Fm 3 (ndist (mo p) 16) (P3 (pp (sec p) u)).A (P3 (pp (sec p) u)).B (P3 (pp (sec p) u)).Z (ug x) (uz x) * if mo p = mo q then Fg 0 (ndist (mo p) 16) (((P3 (pp (sec p) u)).mul (ug x) (uz x)).A + (P3 (pp (sec q) v)).A) (((P3 (pp (sec p) u)).mul (ug x) (uz x)).B + (P3 (pp (sec q) v)).B) (((P3 (pp (sec p) u)).mul (ug x) (uz x)).Z - (P3 (pp (sec q) v)).Z) else 0) = …
  split_ifs with e
  --> e : mo p = mo q  ⊢ ∑ x ∈ range (NU + 1), … * … = oneP NSP (sec p) u v
  · rw [oneP, if_neg (lt_irrefl _), if_pos rfl, sec, sec, e]; rfl
  --> e : ¬mo p = mo q  ⊢ ∑ x ∈ range (NU + 1), … * 0 = 0
  · simp

lemma fO_fam : Fam NO fO := by
  refine ⟨fun p hp => ?_, fun p hp q hq => ?_⟩
  --> p : ℕ;  hp : p ∈ range NO  ⊢ fO p ∈ JI rf
  · rw [fO_eq F (mem_range.1 hp)]; /-> ⊢ ∑ u ∈ range (npe (sec p)), CC (sec p) (ix p) u • pm (mo p) (P3 (pp (sec p) u)) ∈ JI rf -/ exact Submodule.sum_mem _ fun u k => Submodule.smul_mem _ _ (JI_prim _ (ppe_ok F (sec_lt F (mem_range.1 hp)) k))
  --> p : ℕ;  hp : p ∈ range NO;  q : ℕ;  hq : q ∈ range NO
  --> ⊢ ((ip w1) (fO p)) (fO q) = if p = q then 1 else 0
  rw [mem_range] at hp hq
  --> hp : p < NO;  hq : q < NO
  by_cases e : mo q = mo p
  swap
  --> e : ¬mo q = mo p
  · rw [OM_0 F (ltA F hp) (ltA F hq), OM, if_neg (Ne.symm e), if_neg fun h => e (by rw [h])]
  --> e : mo q = mo p
  have hs := sec_lt F hp; have a := F.mo p hp; have b := F.mo q hq
  --> hs : sec p < NS;  a : mo p ≤ 32 ∧ p = st (mo p) + ix p ∧ ix p < cn (mo p) ∧ ix p < nmo (sec p)
  --> b : mo q ≤ 32 ∧ q = st (mo q) + ix q ∧ ix q < cn (mo q) ∧ ix q < nmo (sec q)
  have es : sec q = sec p := by rw [sec, sec, e]
  rw [fO_eq F hp, fO_eq F hq]; rw [es, e] at b ⊢
  --> b : mo p ≤ 32 ∧ q = st (mo p) + ix q ∧ ix q < cn (mo p) ∧ ix q < nmo (sec p)
  --> ⊢ ((ip w1) (∑ u ∈ range (npe (sec p)), CC (sec p) (ix p) u • pm (mo p) (P3 (pp (sec p) u)))) (∑ u ∈ range (npe (sec p)), CC (sec p) (ix q) u • pm (mo p) (P3 (pp (sec p) u))) = if p = q then 1 else 0
  have nd : ndist (mo p) 16 = sec p := rfl
  generalize sec p = s at *
  --> s : ℕ;  hs : s < NS;  a : mo p ≤ 32 ∧ p = st (mo p) + ix p ∧ ix p < cn (mo p) ∧ ix p < nmo s
  --> b : mo p ≤ 32 ∧ q = st (mo p) + ix q ∧ ix q < cn (mo p) ∧ ix q < nmo s;  es : sec q = s
  --> nd : ndist (mo p) 16 = s
  --> ⊢ ((ip w1) (∑ u ∈ range (npe s), CC s (ix p) u • pm (mo p) (P3 (pp s u)))) (∑ u ∈ range (npe s), CC s (ix q) u • pm (mo p) (P3 (pp s u))) = if p = q then 1 else 0
  set v : ℕ → S1 := fun i => ∑ u ∈ range (npe s), Cr s i u • pm (mo p) (P3 (pp s u)) with hv
  have G : ∀ i k, ip w1 (v i) (v k) = Sg s i k := fun i k => by
    --> i k : ℕ  ⊢ ((ip w1) (v i)) (v k) = Sg s i k
    rw [bil_r, Sg]; refine sum_congr rfl fun x hx => ?_
    --> x : ℕ;  hx : x ∈ range (npe s)
    --> ⊢ Cr s k x * ((ip w1) (v i)) (pm (mo p) (P3 (pp s x))) = Cr s k x * Sh s i x
    rw [bil_l, Sh]; congr 1; refine sum_congr rfl fun y hy => ?_
    --> y : ℕ;  hy : y ∈ range (npe s)
    --> ⊢ Cr s i y * ((ip w1) (pm (mo p) (P3 (pp s y)))) (pm (mo p) (P3 (pp s x))) = Cr s i y * Fg 0 s (pp s y 0 + pp s x 0) (pp s y 1 + pp s x 1) (pp s y 2 - pp s x 2)
    rw [← hT00, hT_pm (Nat.zero_le 2) _ _ (ppe_ok F hs hy) (ppe_ok F hs hx) le_rfl, if_pos rfl, nd, add_zero, add_zero]; /-> ⊢ Cr s i y * Fg 0 s ((P3 (pp s y)).A + (P3 (pp s x)).A) ((P3 (pp s y)).B + (P3 (pp s x)).B) ((P3 (pp s y)).Z - (P3 (pp s x)).Z) = … -/ rfl
  set w : ℕ → S1 := fun i => ∑ j ∈ range (nmo s), Lg i s j • v j with hw
  have C : ∀ i < nmo s, ∑ u ∈ range (npe s), CC s i u • pm (mo p) (P3 (pp s u)) = (√(Ln s i))⁻¹ • w i := fun i hi => by
    --> i : ℕ;  hi : i < nmo s
    --> ⊢ ∑ u ∈ range (npe s), CC s i u • pm (mo p) (P3 (pp s u)) = (√(Ln s i))⁻¹ • w i
    simp only [hw, hv, CC, if_pos hi, smul_sum, smul_smul, div_eq_inv_mul, mul_sum, sum_smul]; /-> ⊢ ∑ x ∈ range (npe s), ∑ i_1 ∈ range (nmo s), ((√(Ln s i))⁻¹ * (Lg i s i_1 * Cr s i_1 x)) • pm (mo p) (P3 (pp s x)) = ∑ x ∈ range (nmo s), ∑ x_1 ∈ range (npe s), ((√(Ln s i))⁻¹ * (Lg i s x * Cr s x x_1)) • pm (mo p) (P3 (pp s x_1)) -/ exact sum_comm
  have W : ∀ i k, ∑ j ∈ range (nmo s), Lg i s j * Sg s j k = ip w1 (w i) (v k) := fun i k => by rw [hw, bil_l]; /-> i k : ℕ  ⊢ ∑ j ∈ range (nmo s), Lg i s j * Sg s j k = ∑ i_1 ∈ range (nmo s), Lg i s i_1 * ((ip w1) (v i_1)) (v k) -/ simp only [G]
  have R : ∀ i < nmo s, w i = v i - ∑ q ∈ range i, (ip w1 (w q) (v i) / Ln s q) • w q := fun i hi => by
    --> i : ℕ;  hi : i < nmo s  ⊢ w i = v i - ∑ q ∈ range i, (((ip w1) (w q)) (v i) / Ln s q) • w q
    simp only [← W]; simp only [hw, smul_sum, smul_smul]; rw [sum_comm, sum_congr rfl fun j hj => by rw [Lg, if_pos ⟨hi, mem_range.1 hj⟩, sub_smul, sum_smul], sum_sub_distrib]
    --> ⊢ ∑ x ∈ range (nmo s), dl i x • v x - ∑ x ∈ range (nmo s), ∑ i_1 ∈ range i, (((∑ k ∈ range (nmo s), Lg i_1 s k * Sg s k i) / ∑ k ∈ range (nmo s), Lg i_1 s k * Sg s k i_1) * Lg i_1 s x) • v x = v i - ∑ y ∈ range (nmo s), ∑ x ∈ range i, ((∑ j ∈ range (nmo s), Lg x s j * Sg s j i) / Ln s x * Lg x s y) • v y
    congr 1; /-> ⊢ ∑ x ∈ range (nmo s), dl i x • v x = v i -/ simp [dl, hi]
  clear_value w v
  have O : ∀ i < nmo s, ∀ k ≤ i, ip w1 (w k) (w i) = if k = i then Ln s i else 0 := by
    intro i; induction i using Nat.strong_induction_on with | _ i ih => ?_
    --> i : ℕ;  ih : ∀ m < i, m < nmo s → ∀ k ≤ m, ((ip w1) (w k)) (w m) = if k = m then Ln s m else 0
    --> ⊢ i < nmo s → ∀ k ≤ i, ((ip w1) (w k)) (w i) = if k = i then Ln s i else 0
    intro hi
    --> hi : i < nmo s
    have z : ∀ k < i, ip w1 (w k) (w i) = 0 := fun k hk => by
      --> k : ℕ;  hk : k < i  ⊢ ((ip w1) (w k)) (w i) = 0
      rw [R i hi, map_sub, bil_r, sum_eq_single_of_mem k (mem_range.2 hk) fun j hj n => ?_, ih k hk (by omega) k le_rfl, if_pos rfl, div_mul_cancel₀ _ (F.ln s hs k (by omega)).ne', sub_self]
      --> j : ℕ;  hj : j ∈ range i;  n : j ≠ k  ⊢ ((ip w1) (w j)) (v i) / Ln s j * ((ip w1) (w k)) (w j) = 0
      rw [mem_range] at hj; rcases le_total j k with l | l
      --> hj : j < i;  l : j ≤ k
      · rw [ip_symm _ (w k), ih k hk (by omega) j l, if_neg n, mul_zero]
      --> hj : j < i;  l : k ≤ j
      · rw [ih j hj (by omega) k l, if_neg n.symm, mul_zero]
    intro k hk; split_ifs with h
    --> k : ℕ;  hk : k ≤ i;  h : k = i  ⊢ ((ip w1) (w k)) (w i) = Ln s i
    · subst h; nth_rewrite 2 [R k hi]
      --> ih : ∀ m < k, m < nmo s → ∀ k ≤ m, ((ip w1) (w k)) (w m) = if k = m then Ln s m else 0
      --> hi : k < nmo s;  z : ∀ k_1 < k, ((ip w1) (w k_1)) (w k) = 0;  hk : k ≤ k
      --> ⊢ ((ip w1) (w k)) (v k - ∑ q ∈ range k, (((ip w1) (w q)) (v k) / Ln s q) • w q) = Ln s k
      rw [map_sub, bil_r, sum_eq_zero fun j hj => by rw [ip_symm _ (w k), z j (mem_range.1 hj), mul_zero], sub_zero, Ln, W]
    --> k : ℕ;  hk : k ≤ i;  h : ¬k = i  ⊢ ((ip w1) (w k)) (w i) = 0
    · exact z k (by omega)
  rw [C _ a.2.2.2, C _ b.2.2.2, bil_ss]; split_ifs with h
  --> h : p = q  ⊢ (√(Ln s (ix p)))⁻¹ * (√(Ln s (ix q)))⁻¹ * ((ip w1) (w (ix p))) (w (ix q)) = 1
  · subst h; have := F.ln s hs _ a.2.2.2
    --> hq : p < NO;  e : mo p = mo p;  b : mo p ≤ 32 ∧ p = st (mo p) + ix p ∧ ix p < cn (mo p) ∧ ix p < nmo s
    --> es : sec p = s;  this : 0 < Ln s (ix p)
    --> ⊢ (√(Ln s (ix p)))⁻¹ * (√(Ln s (ix p)))⁻¹ * ((ip w1) (w (ix p))) (w (ix p)) = 1
    rw [O _ a.2.2.2 _ le_rfl, if_pos rfl, ← mul_inv, Real.mul_self_sqrt this.le, inv_mul_cancel₀ this.ne']
  --> h : ¬p = q  ⊢ (√(Ln s (ix p)))⁻¹ * (√(Ln s (ix q)))⁻¹ * ((ip w1) (w (ix p))) (w (ix q)) = 0
  · rcases le_total (ix p) (ix q) with l | l
    --> l : ix p ≤ ix q
    · rw [O _ b.2.2.2 _ l, if_neg (by omega), mul_zero]
    --> l : ix q ≤ ix p
    · rw [ip_symm, O _ a.2.2.2 _ l, if_neg (by omega), mul_zero]

lemma idx_le {T : ℝ} (h : 0 ≤ T) : tg (idx T) ≤ T := by
  classical exact Nat.findGreatest_spec (P := fun i => tg i ≤ T) (Nat.zero_le _) (F.tg.1.le.trans h)

omit F in
lemma dec_le (n : ℕ) (p : Space) : 0 ≤ dec n (idx (Tp p)) ∧ dec n (idx (Tp p)) ≤ heat (spu n) p := by
  classical
  unfold dec; split_ifs with a b
  --> a : idx (Tp p) < NG
  --> ⊢ 0 ≤ rexp (-(spu n * tg (idx (Tp p) + 1) / 2)) ∧ rexp (-(spu n * tg (idx (Tp p) + 1) / 2)) ≤ heat (spu n) p
  · have := (not_le.1 (Nat.findGreatest_is_greatest (P := fun i => tg i ≤ Tp p) (k := idx (Tp p) + 1) (n := NG) (Nat.lt_succ_self _) a)).le
    --> this : Tp p ≤ tg (idx (Tp p) + 1)
    have := spu_nn n
    --> this : 0 ≤ spu n
    exact ⟨Real.exp_nonneg _, by unfold heat; /-> ⊢ rexp (-(spu n * tg (idx (Tp p) + 1) / 2)) ≤ rexp (-(spu n * Tp p / 2)) -/ gcongr⟩
  --> a : ¬idx (Tp p) < NG;  b : spu n = 0  ⊢ 0 ≤ 1 ∧ 1 ≤ heat (spu n) p
  · simp [b]
  --> a : ¬idx (Tp p) < NG;  b : ¬spu n = 0  ⊢ 0 ≤ 0 ∧ 0 ≤ heat (spu n) p
  · exact ⟨le_rfl, (heat_pos _ _).le⟩

omit F in
lemma one_le_mono {a b c d : ℝ} (h : 1 ≤ a * b) (h0 : 0 ≤ a) (h1 : a ≤ c) (h2 : b ≤ d) : 0 < c ∧ (1:ℝ) ^ 2 ≤ c * d := by
  have b0 : 0 < b := by by_contra! k; /-> k : b ≤ 0  ⊢ False -/ nlinarith
  have a0 : 0 < a := by by_contra! k; /-> k : a ≤ 0  ⊢ False -/ nlinarith
  exact ⟨by linarith, by nlinarith⟩

lemma dual1 {K : ℕ} {a v : ℕ → ℝ} {n : ℕ → ℕ} (a0 : ∀ k < K, 0 ≤ a k) (v0 : 0 ≤ v (NG + 1))
    (h : ∀ i < NG + 1, 1 ≤ (∑ k ∈ range K, a k * dec (n k) i) * (v i + v (NG + 1) * (cN + tg i))) (f g : S1) :
    2 * ip w1 f g ≤ ∑ k ∈ range K, a k * hT (spu (n k)) 0 f f + Fq v g g := by
  have A := fun k (_ : k ∈ range K) => (adm_heatT (spu_nn (n k)) 0).cmul (a k)
  --> A : ∀ k ∈ range K, Adm fun x => a k * (heat (spu (n k)) x * Tp x ^ 0)
  have := ip_dual adm1 (Adm.sum A) (stp_adm Tp_adm v) (fun p => one_le_mono (h _ (idx_lt (Tp p))) (sum_nonneg fun k hk => mul_nonneg (a0 k (mem_range.1 hk)) (dec_le _ p).1)
    (sum_le_sum fun k hk => mul_le_mul_of_nonneg_left (by simpa using (dec_le _ p).2) (a0 k (mem_range.1 hk))) (by have := idx_le F (Tp_nn p); unfold stp; gcongr)) (F1 f) (F1 g)
  --> this : 2 * ((ip w1) (F1 f)) (F1 g) ≤ ((ip fun x => ∑ i ∈ range K, a i * (heat (spu (n i)) x * Tp x ^ 0)) (F1 f)) (F1 f) + ((ip fun p => stp v (Tp p)) (F1 g)) (F1 g)
  rw [ip_F1, ip_sum A] at this; simp only [ip_cmul (adm_heatT (spu_nn _) 0)] at this; /-> this : 2 * ((ip w1) f) g ≤ ∑ x ∈ range K, a x * ((ip fun p => heat (spu (n x)) p * Tp p ^ 0) (F1 f)) (F1 f) + … -/ exact this

lemma hcv_pm {m u j : ℕ} (hs : ndist m 16 < NS) (k : u < np (ndist m 16)) (hj : j ≤ 1) (m' : ℕ) {Q : Pm} (hQ : Q.ok) {h : ℝ} (h0 : 0 ≤ h) :
    hT h j (hcv m u) (pm m' Q) = if m = m' then hxf j (ndist m 16) u (Q.A + h) (Q.B + h) Q.Z else 0 := by
  have a := pp_ok F hs k
  --> a : (P3 (pp (ndist m 16) u)).ok
  have b : ∀ l, (P3 (cm (ndist m 16) u l)).ok := fun l => a.mul (ug_nn _) (uz (ci _ u l))
  rw [hcv, map_add, LinearMap.add_apply, bil_l, hT_Tq h0, hT_pm (by omega) _ _ a hQ h0]; simp only [hT_pm (show j ≤ 2 by omega) _ _ (b _) hQ h0, add_assoc]
  --> ⊢ ((if m = m' then Fg (j + 1) (ndist m 16) ((P3 (pp (ndist m 16) u)).A + (Q.A + h)) ((P3 (pp (ndist m 16) u)).B + (Q.B + h)) ((P3 (pp (ndist m 16) u)).Z - Q.Z) else 0) + ∑ x ∈ range (cl (ndist m 16) u), cm (ndist m 16) u x 3 * if m = m' then Fg j (ndist m 16) ((P3 (cm (ndist m 16) u x)).A + (Q.A + h)) ((P3 (cm (ndist m 16) u x)).B + (Q.B + h)) ((P3 (cm (ndist m 16) u x)).Z - Q.Z) else 0) = …
  split_ifs
  --> h✝ : m = m'  ⊢ … + ∑ x ∈ range (cl (ndist m 16) u), cm (ndist m 16) u x 3 * … = …
  · rfl
  --> h✝ : ¬m = m'  ⊢ 0 + ∑ x ∈ range (cl (ndist m 16) u), cm (ndist m 16) u x 3 * 0 = 0
  · simp

lemma res1 {g : ℕ} (g5 : g < 113) (x : ℕ → ℝ) (f : S1) :
    2 * ∑ r ∈ range (rsz g), x r * (H1 (fO (ro g + r)) f + kap * ip w1 (fO (ro g + r)) f - ∑ l ∈ range (ln (ro g + r)), lv (ro g + r) l * ip w1 (fO (li (ro g + r) l)) f)
      ≤ ∑ r ∈ range (rsz g), ∑ t ∈ range (rsz g), x r * RM g r t * x t + Fq (vh g) f f := by
  have D := F.dims
  --> D : 2 ≤ NO ∧ NO + NW ≤ NA ∧ NK + 2 ≤ NSP ∧ 1 ≤ cN
  have rl : ∀ r ∈ range (rsz g), ro g + r < NO + NW := fun r h => by simp only [mem_range, rsz, ro] at h ⊢; /-> r : ℕ;  h : r < if g = 4 then NW else NO  ⊢ (if g = 4 then NO else 0) + r < NO + NW -/ split_ifs at h ⊢ <;> omega
  have la : ∀ {r}, r < NO + NW → ∀ l ∈ range (ln r), li r l < NA := fun {r} h l k => by
    --> r : ℕ;  h : r < NO + NW;  l : ℕ;  k : l ∈ range (ln r)  ⊢ li r l < NA
    simp only [mem_range, ln, li] at k ⊢; split_ifs at k ⊢ with c
    --> c : r < NO;  k : l < cn (mo r)  ⊢ st (mo r) + l < NA
    · exact ltA F (F.blk _ (by have := (F.mo r c).1; omega) l k).1
    --> c : ¬r < NO;  k : l < gln (r - NO)  ⊢ wi (glq (r - NO) l) < NA
    · exact (F.wi _ ((F.wi (r - NO) (by omega)).2 l k)).1
  let Hc (r : ℕ) : S1 := ∑ u ∈ range (nq (sec r) (ix r)), CC (sec r) (ix r) u • hcv (mo r) u
  let Lr (r : ℕ) : S1 := ∑ l ∈ range (ln r), lv r l • fO (li r l)
  let ev (r u : ℕ) : S1 := ∑ l ∈ range (cl (sec r) u + (NU + 1)), e1t (sec r) u l 3 • pm (mo r) (P3 (e1t (sec r) u l))
  let Er (r : ℕ) : S1 := ∑ u ∈ range (nq (sec r) (ix r)), CC (sec r) (ix r) u • ev r u
  have i1 : ∀ r < NA, H1 (fO r) f + kap * ip w1 (fO r) f = ip w1 (Hc r) f - ip w1 (Er r) f := fun r h => by
    --> r : ℕ;  h : r < NA
    --> ⊢ (H1 (fO r)) f + kap * ((ip w1) (fO r)) f = ((ip w1) (Hc r)) f - ((ip w1) (Er r)) f
    simp only [Hc, Er, fO, bil_l, mul_sum, ← sum_add_distrib, ← sum_sub_distrib]; refine sum_congr rfl fun u k => ?_
    --> u : ℕ;  k : u ∈ range (nq (sec r) (ix r))
    --> ⊢ CC (sec r) (ix r) u * (H1 (pm (mo r) (P3 (pp (sec r) u)))) f + kap * (CC (sec r) (ix r) u * ((ip w1) (pm (mo r) (P3 (pp (sec r) u)))) f) = CC (sec r) (ix r) u * ((ip w1) (hcv (mo r) u)) f - CC (sec r) (ix r) u * ((ip w1) (ev r u)) f
    have a := pp_ok F (F.sec r h).1 ((mem_range.1 k).trans_le (nq_le F (F.sec r h).1 _))
    --> a : (P3 (pp (sec r) u)).ok
    have e1 := UU_ip kap (pm (mo r) (P3 (pp (sec r) u))) f
    --> e1 : ((ip UU) (pm (mo r) (P3 (pp (sec r) u)))) f + kap * ((ip w1) (pm (mo r) (P3 (pp (sec r) u)))) f = ∑ t ∈ range (NU + 1), uw kap t * ((ip w1) ((mulS (gau (ug t) (uz t))) (pm (mo r) (P3 (pp (sec r) u))))) f
    have e2 := hT_Tq le_rfl 0 (pm (mo r) (P3 (pp (sec r) u))) f
    --> e2 : ((hT 0 0) (Tq (pm (mo r) (P3 (pp (sec r) u))))) f = ((hT 0 (0 + 1)) (pm (mo r) (P3 (pp (sec r) u)))) f
    have e3 : hcv (mo r) u = Tq (pm (mo r) (P3 (pp (sec r) u))) + (ev r u + ∑ t ∈ range (NU + 1), uw kap t • mulS (gau (ug t) (uz t)) (pm (mo r) (P3 (pp (sec r) u)))) := by
      simp only [ev]; rw [sum_range_add _ (cl (sec r) u), add_assoc, ← sum_add_distrib, sum_eq_zero (s := range (NU + 1)), add_zero]
      --> ⊢ hcv (mo r) u = Tq (pm (mo r) (P3 (pp (sec r) u))) + ∑ x ∈ range (cl (sec r) u), e1t (sec r) u x 3 • pm (mo r) (P3 (e1t (sec r) u x))
      · refine congrArg _ (sum_congr rfl fun l k => ?_); simp only [P3, e1t, if_pos (show l < cl (sec r) u from mem_range.1 k)]; /-> l : ℕ;  k : l ∈ range (cl (ndist (mo r) 16) u)  ⊢ cm (ndist (mo r) 16) u l 3 • pm (mo r) { A := cm (ndist (mo r) 16) u l 0, B := cm (ndist (mo r) 16) u l 1, Z := cm (ndist (mo r) 16) u l 2 } = cm (sec r) u l 3 • pm (mo r) { A := cm (sec r) u l 0, B := cm (sec r) u l 1, Z := cm (sec r) u l 2 } -/ rfl
      --> ⊢ ∀ x ∈ range (NU + 1), e1t (sec r) u (cl (sec r) u + x) 3 • pm (mo r) (P3 (e1t (sec r) u (cl (sec r) u + x))) + uw kap x • (mulS (gau (ug x) (uz x))) (pm (mo r) (P3 (pp (sec r) u))) = 0
      · intro t _; rw [mul_pm _ a (ug_nn t), smul_smul]; simp only [P3, e1t]; simp [neg_add_eq_zero]; /-> t : ℕ;  a✝ : t ∈ range (NU + 1)  ⊢ (uw kap t * um (sec r) u t 3) • pm (mo r) { A := um (sec r) u t 0, B := um (sec r) u t 1, Z := um (sec r) u t 2 } = (uw kap t * Fm 3 (ndist (mo r) 16) (pp (sec r) u 0) (pp (sec r) u 1) (pp (sec r) u 2) (ug t) (uz t)) • pm (mo r) ({ A := pp (sec r) u 0, B := pp (sec r) u 1, Z := pp (sec r) u 2 }.mul (ug t) (uz t)) -/ rfl
    rw [hT00, hT01] at e2; rw [e3]; simp only [H1, map_add, LinearMap.add_apply, bil_l _ (range (NU + 1)), ← e1, e2]; /-> e2 : ((ip w1) (Tq (pm (mo r) (P3 (pp (sec r) u))))) f = ((q1 Tp) (pm (mo r) (P3 (pp (sec r) u)))) f  ⊢ CC (sec r) (ix r) u * (((q1 Tp) (pm (mo r) (P3 (pp (sec r) u)))) f + ((ip UU) (pm (mo r) (P3 (pp (sec r) u)))) f) + … = CC (sec r) (ix r) u * (((q1 Tp) (pm (mo r) (P3 (pp (sec r) u)))) f + (((ip w1) (ev r u)) f + (((ip UU) (pm (mo r) (P3 (pp (sec r) u)))) f + kap * ((ip w1) (pm (mo r) (P3 (pp (sec r) u)))) f))) - … -/ ring
  have := dual1 F (F.ph g g5).2.2 (F.vh g g5 0 (by omega)).2 (fun i hi => (F.vh g g5 i hi).1) (∑ r ∈ range (rsz g), x r • (Hc (ro g + r) - Lr (ro g + r)) - ∑ r ∈ range (rsz g), x r • Er (ro g + r)) f
  --> this : 2 * ((ip w1) (∑ r ∈ range (rsz g), x r • (Hc (ro g + r) - Lr (ro g + r)) - ∑ r ∈ range (rsz g), x r • Er (ro g + r))) f ≤ ∑ k ∈ range NK, ah g k * ((hT (spu (k + 2)) 0) (∑ r ∈ range (rsz g), x r • (Hc (ro g + r) - Lr (ro g + r)) - ∑ r ∈ range (rsz g), x r • Er (ro g + r))) (∑ r ∈ range (rsz g), x r • (Hc (ro g + r) - Lr (ro g + r)) - ∑ r ∈ range (rsz g), x r • Er (ro g + r)) + ((Fq (vh g)) f) f
  refine le_trans (le_of_eq ?_) (this.trans (add_le_add ?_ le_rfl))
  --> ⊢ … = 2 * ((ip w1) (∑ r ∈ range (rsz g), x r • (Hc (ro g + r) - Lr (ro g + r)) - ∑ r ∈ range (rsz g), x r • Er (ro g + r))) f
  · rw [map_sub, LinearMap.sub_apply, bil_l, bil_l, ← sum_sub_distrib]; congr 1; refine sum_congr rfl fun r k => ?_
    --> r : ℕ;  k : r ∈ range (rsz g)
    --> ⊢ … = x r * ((ip w1) (Hc (ro g + r) - Lr (ro g + r))) f - x r * ((ip w1) (Er (ro g + r))) f
    rw [i1 _ (by have := rl r k; omega), map_sub, LinearMap.sub_apply]; simp only [Lr, bil_l]; /-> ⊢ x r * (((ip w1) (Hc (ro g + r))) f - ((ip w1) (Er (ro g + r))) f - …) = x r * (((ip w1) (Hc (ro g + r))) f - ∑ l ∈ range (ln (ro g + r)), lv (ro g + r) l * ((ip w1) (fO (li (ro g + r) l))) f) - x r * ((ip w1) (Er (ro g + r))) f -/ ring
  --> ⊢ ∑ k ∈ range NK, ah g k * ((hT (spu (k + 2)) 0) (∑ r ∈ range (rsz g), x r • (Hc (ro g + r) - Lr (ro g + r)) - ∑ r ∈ range (rsz g), x r • Er (ro g + r))) (∑ r ∈ range (rsz g), x r • (Hc (ro g + r) - Lr (ro g + r)) - ∑ r ∈ range (rsz g), x r • Er (ro g + r)) ≤ …
  simp only [RM, mul_sum, sum_mul]; rw [sum_congr (s₁ := range (rsz g)) rfl fun r _ => sum_comm, sum_comm]
  --> ⊢ … ≤ ∑ y ∈ range NK, ∑ x_1 ∈ range (rsz g), ∑ x_2 ∈ range (rsz g), x x_1 * (ah g y * (RG y (ro g + x_1) (ro g + x_2) / ph0 g + if x_1 = x_2 then RE y (ro g + x_1) ^ 2 / ph g x_1 else 0)) * x x_2
  refine sum_le_sum fun k hk => ?_
  --> k : ℕ;  hk : k ∈ range NK
  --> ⊢ … ≤ ∑ x_1 ∈ range (rsz g), ∑ x_2 ∈ range (rsz g), x x_1 * (ah g k * (RG k (ro g + x_1) (ro g + x_2) / ph0 g + if x_1 = x_2 then RE k (ro g + x_1) ^ 2 / ph g x_1 else 0)) * x x_2
  rw [mem_range] at hk
  --> hk : k < NK
  have P := hT_ps (spu (k + 2)) 0; have u0 := spu_nn (k + 2)
  --> P : PS (hT (spu (k + 2)) 0);  u0 : 0 ≤ spu (k + 2)
  have II : ∀ {p q}, p < NA → q < NA → hT (spu (k + 2)) 0 (fO p) (fO q) = OM (k + 2) p q := fun hp hq => by
    --> hp : p✝ < NA;  hq : q✝ < NA  ⊢ ((hT (spu (k + 2)) 0) (fO p✝)) (fO q✝) = OM (k + 2) p✝ q✝
    rw [← OM_sp' F (by omega) (if_pos (by omega)) hp hq, spj, if_neg (by omega), if_pos (by omega)]
  have HI : ∀ {p q}, p < NA → q < NA → hT (spu (k + 2)) 0 (Hc p) (fO q) = OM (NSP + 1 + k) p q := fun {p q} hp hq => transf F _ _ _ _ hp hq fun u a v b => by
    --> p q : ℕ;  hp : p < NA;  hq : q < NA;  u : ℕ;  a : u < np (sec p);  v : ℕ;  b : v < np (sec q)
    --> ⊢ ((hT (spu (k + 2)) 0) (hcv (mo p) u)) (pm (mo q) (P3 (pp (sec q) v))) = if mo p = mo q then oneP (NSP + 1 + k) (sec p) u v else 0
    rw [hcv_pm F (F.sec p hp).1 a (by omega) _ (pp_ok F (F.sec q hq).1 b) u0]; refine if_ctx_congr Iff.rfl (fun e => ?_) fun _ => rfl
    --> e : mo p = mo q
    --> ⊢ hxf 0 (ndist (mo p) 16) u ((P3 (pp (sec q) v)).A + spu (k + 2)) ((P3 (pp (sec q) v)).B + spu (k + 2)) (P3 (pp (sec q) v)).Z = oneP (NSP + 1 + k) (sec p) u v
    rw [oneP, if_neg (by omega), if_neg (by omega), if_pos (by omega), Nat.add_sub_cancel_left, sec, sec, e]; /-> ⊢ hxf 0 (ndist (mo q) 16) u ((P3 (pp (ndist (mo q) 16) v)).A + spu (k + 2)) ((P3 (pp (ndist (mo q) 16) v)).B + spu (k + 2)) (P3 (pp (ndist (mo q) 16) v)).Z = hxf 0 (ndist (mo q) 16) u (pp (ndist (mo q) 16) v 0 + spu (k + 2)) (pp (ndist (mo q) 16) v 1 + spu (k + 2)) (pp (ndist (mo q) 16) v 2) -/ rfl
  have hh : ∀ {m m' u v}, ndist m 16 < NS → ndist m' 16 < NS → u < np (ndist m 16) → v < np (ndist m' 16) →
      hT (spu (k + 2)) 0 (hcv m u) (hcv m' v) = if m = m' then hhf (spu (k + 2)) (ndist m 16) u v else 0 := fun {m m' u v} s s' a b => by
    --> m m' u v : ℕ;  s : ndist m 16 < NS;  s' : ndist m' 16 < NS;  a : u < np (ndist m 16)
    --> b : v < np (ndist m' 16)
    --> ⊢ ((hT (spu (k + 2)) 0) (hcv m u)) (hcv m' v) = if m = m' then hhf (spu (k + 2)) (ndist m 16) u v else 0
    have o := pp_ok F s' b
    --> o : (P3 (pp (ndist m' 16) v)).ok
    have o' : ∀ l, (P3 (cm (ndist m' 16) v l)).ok := fun l => o.mul (ug_nn _) (uz (ci _ v l))
    rw [hcv.eq_1 m', map_add, bil_r, P.symm _ (Tq _), hT_Tq u0, (hT_ps _ _).symm, hcv_pm F s a le_rfl _ o u0]; simp only [hcv_pm F s a zero_le_one _ (o' _) u0]
    --> ⊢ ((if m = m' then hxf 1 (ndist m 16) u ((P3 (pp (ndist m' 16) v)).A + spu (k + 2)) ((P3 (pp (ndist m' 16) v)).B + spu (k + 2)) (P3 (pp (ndist m' 16) v)).Z else 0) + ∑ x ∈ range (cl (ndist m' 16) v), cm (ndist m' 16) v x 3 * if m = m' then hxf 0 (ndist m 16) u ((P3 (cm (ndist m' 16) v x)).A + spu (k + 2)) ((P3 (cm (ndist m' 16) v x)).B + spu (k + 2)) (P3 (cm (ndist m' 16) v x)).Z else 0) = …
    split_ifs with e
    --> e : m = m'
    --> ⊢ … + ∑ x ∈ range (cl (ndist m' 16) v), cm (ndist m' 16) v x 3 * … = hhf (spu (k + 2)) (ndist m 16) u v
    · subst e; rfl
    --> e : ¬m = m'  ⊢ 0 + ∑ x ∈ range (cl (ndist m' 16) v), cm (ndist m' 16) v x 3 * 0 = 0
    · simp
  have HH : ∀ {p q}, p < NA → q < NA → hT (spu (k + 2)) 0 (Hc p) (Hc q) = OM (NSP + 1 + NK + k) p q := fun {p q} hp hq => transf F _ _ _ _ hp hq fun u a v b => by
    --> p q : ℕ;  hp : p < NA;  hq : q < NA;  u : ℕ;  a : u < np (sec p);  v : ℕ;  b : v < np (sec q)
    --> ⊢ ((hT (spu (k + 2)) 0) (hcv (mo p) u)) (hcv (mo q) v) = if mo p = mo q then oneP (NSP + 1 + NK + k) (sec p) u v else 0
    have s := (F.sec p hp).1
    --> s : sec p < NS
    split_ifs with e
    --> e : mo p = mo q
    --> ⊢ ((hT (spu (k + 2)) 0) (hcv (mo p) u)) (hcv (mo q) v) = oneP (NSP + 1 + NK + k) (sec p) u v
    · rw [sec, ← e] at b
      --> b : v < np (ndist (mo p) 16)
      rw [oneP, if_neg (by omega), if_neg (by omega), if_neg (by omega), Nat.add_sub_cancel_left, ← e, hht, if_pos ⟨min_le_max, max_lt a b⟩]
      --> ⊢ ((hT (spu (k + 2)) 0) (hcv (mo p) u)) (hcv (mo p) v) = hhf (spu (k + 2)) (sec p) (max u v) (min u v)
      rcases le_total u v with l | l
      --> l : u ≤ v
      · rw [P.symm, hh s s b a, if_pos rfl, max_eq_right l, min_eq_left l]; /-> ⊢ hhf (spu (k + 2)) (ndist (mo p) 16) v u = hhf (spu (k + 2)) (sec p) v u -/ rfl
      --> l : v ≤ u
      · rw [hh s s a b, if_pos rfl, max_eq_left l, min_eq_right l]; /-> ⊢ hhf (spu (k + 2)) (ndist (mo p) 16) u v = hhf (spu (k + 2)) (sec p) u v -/ rfl
    --> e : ¬mo p = mo q  ⊢ ((hT (spu (k + 2)) 0) (hcv (mo p) u)) (hcv (mo q) v) = 0
    · rw [hh s (F.sec q hq).1 a b, if_neg e]
  have RGe : ∀ {r t}, r < NO + NW → t < NO + NW → hT (spu (k + 2)) 0 (Hc r - Lr r) (Hc t - Lr t) = RG k r t := fun {r t} a b => by
    --> r t : ℕ;  a : r < NO + NW;  b : t < NO + NW
    --> ⊢ ((hT (spu (k + 2)) 0) (Hc r - Lr r)) (Hc t - Lr t) = RG k r t
    have a' : r < NA := by omega
    have b' : t < NA := by omega
    rw [map_sub _ (Hc t), RG]; congr 1
    --> ⊢ … (Hc t) = OM (NSP + 1 + NK + k) r t - ∑ l ∈ range (ln r), lv r l * OM (NSP + 1 + k) t (li r l)
    · rw [map_sub, LinearMap.sub_apply, HH a' b', P.symm, bil_r]; congr 1; /-> ⊢ ∑ i ∈ range (ln r), lv r i * ((hT (spu (k + 2)) 0) (Hc t)) (fO (li r i)) = … -/ exact sum_congr rfl fun l k => by rw [HI b' (la a l k)]
    --> ⊢ ((hT (spu (k + 2)) 0) (Hc r - Lr r)) (Lr t) = ∑ l ∈ range (ln t), lv t l * RH k r (li t l)
    · rw [bil_r]; refine sum_congr rfl fun l k => ?_
      --> hk : k✝ < NK;  P : PS (hT (spu (k✝ + 2)) 0);  u0 : 0 ≤ spu (k✝ + 2)
      --> II : ∀ {p q : ℕ}, p < NA → q < NA → ((hT (spu (k✝ + 2)) 0) (fO p)) (fO q) = OM (k✝ + 2) p q
      --> HI : ∀ {p q : ℕ}, p < NA → q < NA → ((hT (spu (k✝ + 2)) 0) (Hc p)) (fO q) = OM (NSP + 1 + k✝) p q
      --> hh : ∀ {m m' u v : ℕ}, ndist m 16 < NS → ndist m' 16 < NS → u < np (ndist m 16) → v < np (ndist m' 16) → ((hT (spu (k✝ + 2)) 0) (hcv m u)) (hcv m' v) = if m = m' then hhf (spu (k✝ + 2)) (ndist m 16) u v else 0
      --> HH : ∀ {p q : ℕ}, p < NA → q < NA → ((hT (spu (k✝ + 2)) 0) (Hc p)) (Hc q) = OM (NSP + 1 + NK + k✝) p q
      --> l : ℕ;  k : l ∈ range (ln t)
      --> ⊢ lv t l * ((hT (spu (k✝ + 2)) 0) (Hc r - Lr r)) (fO (li t l)) = lv t l * RH k✝ r (li t l)
      rw [map_sub, LinearMap.sub_apply, HI a' (la b l k), RH, bil_l]; congr 2; /-> ⊢ ∑ i ∈ range (ln r), lv r i * ((hT (spu (k✝ + 2)) 0) (fO (li r i))) (fO (li t l)) = ∑ l_1 ∈ range (ln r), lv r l_1 * OM (k✝ + 2) (li r l_1) (li t l) -/ exact sum_congr rfl fun m j => by rw [II (la a m j) (la b l k)]
  have ER : ∀ r < NA, nm (hT (spu (k + 2)) 0) (Er r) ≤ RE k r := fun r h => (P.sum _ _).trans (sum_le_sum fun u j => by
    --> r : ℕ;  h : r < NA;  u : ℕ;  j : u ∈ range (nq (sec r) (ix r))
    --> ⊢ nm (hT (spu (k + 2)) 0) (CC (sec r) (ix r) u • ev r u) ≤ |CC (sec r) (ix r) u| * err1 k (sec r) u
    have lt := (mem_range.1 j).trans_le (nq_le F (F.sec r h).1 _)
    --> lt : u < np (sec r)
    have a := pp_ok F (F.sec r h).1 lt
    --> a : (P3 (pp (sec r) u)).ok
    have o : ∀ l, (P3 (e1t (sec r) u l)).ok := fun l => by
      --> l : ℕ  ⊢ (P3 (e1t (sec r) u l)).ok
      by_cases c : l < cl (sec r) u <;> simp only [P3, e1t, c, if_true, if_false]
      --> c : l < cl (sec r) u  ⊢ { A := cm (sec r) u l 0, B := cm (sec r) u l 1, Z := cm (sec r) u l 2 }.ok
      exacts [a.mul (ug_nn _) (uz (ci _ u l)), a.mul (ug_nn _) (uz (l - cl (sec r) u))]
    rw [nm_smul, err1, if_pos lt]; refine mul_le_mul_of_nonneg_left ?_ (abs_nonneg _)
    --> ⊢ nm (hT (spu (k + 2)) 0) (ev r u) ≤ e1f k (sec r) u
    exact P.keep _ _ (fun l m => e1t (sec r) u l 3 * e1t (sec r) u m 3 * Fg 0 (sec r) (e1t (sec r) u l 0 + e1t (sec r) u m 0 + spu (k + 2)) (e1t (sec r) u l 1 + e1t (sec r) u m 1 + spu (k + 2)) (e1t (sec r) u l 2 - e1t (sec r) u m 2)) _
      fun l m => by rw [bil_ss, hT_pm (Nat.zero_le 2) _ _ (o l) (o m) u0, if_pos rfl]; /-> l m : ℕ  ⊢ (long) -/ rfl)
  have t1 := P.le_sq ((P.sub (∑ r ∈ range (rsz g), x r • (Hc (ro g + r) - Lr (ro g + r))) (∑ r ∈ range (rsz g), x r • Er (ro g + r))).trans
    (add_le_add le_rfl ((P.sum _ _).trans (sum_le_sum fun r j => (nm_smul _ _).le.trans (mul_le_mul_of_nonneg_left (ER _ (by have := rl r j; omega)) (abs_nonneg _))))))
  --> t1 : ((hT (spu (k + 2)) 0) (∑ r ∈ range (rsz g), x r • (Hc (ro g + r) - Lr (ro g + r)) - ∑ r ∈ range (rsz g), x r • Er (ro g + r))) (∑ r ∈ range (rsz g), x r • (Hc (ro g + r) - Lr (ro g + r)) - ∑ r ∈ range (rsz g), x r • Er (ro g + r)) ≤ (nm (hT (spu (k + 2)) 0) (∑ r ∈ range (rsz g), x r • (Hc (ro g + r) - Lr (ro g + r))) + ∑ i ∈ range (rsz g), |x i| * RE k (ro g + i)) ^ 2
  have t2 := sq_sum_div_le_sum_sq_div (insertNone (range (rsz g))) (fun o => o.elim (nm (hT (spu (k + 2)) 0) (∑ r ∈ range (rsz g), x r • (Hc (ro g + r) - Lr (ro g + r)))) fun r => |x r| * RE k (ro g + r))
    (g := fun o => o.elim (ph0 g) (ph g)) (by rintro (_ | r) h; /-> h : none ∈ insertNone (range (rsz g))  ⊢ 0 < none.elim (ph0 g) (ph g) -/ exacts [(F.ph g g5).1, (F.ph g g5).2.1 r (by simpa using h)])
  --> t2 : (∑ i ∈ insertNone (range (rsz g)), i.elim (nm (hT (spu (k + 2)) 0) (∑ r ∈ range (rsz g), x r • (Hc (ro g + r) - Lr (ro g + r)))) fun r => |x r| * RE k (ro g + r)) ^ 2 / ∑ i ∈ insertNone (range (rsz g)), i.elim (ph0 g) (ph g) ≤ ∑ i ∈ insertNone (range (rsz g)), (i.elim (nm (hT (spu (k + 2)) 0) (∑ r ∈ range (rsz g), x r • (Hc (ro g + r) - Lr (ro g + r)))) fun r => |x r| * RE k (ro g + r)) ^ 2 / i.elim (ph0 g) (ph g)
  simp only [sum_insertNone, Option.elim] at t2
  --> t2 : (nm (hT (spu (k + 2)) 0) … + ∑ r ∈ range (rsz g), |x r| * RE k (ro g + r)) ^ 2 / (ph0 g + ∑ x ∈ range (rsz g), ph g x) ≤ nm (hT (spu (k + 2)) 0) … ^ 2 / ph0 g + ∑ x_1 ∈ range (rsz g), (|x x_1| * RE k (ro g + x_1)) ^ 2 / ph g x_1
  rw [show ph0 g + ∑ r ∈ range (rsz g), ph g r = 1 by rw [ph0]; ring, div_one, P.sq, bil_sum] at t2
  --> t2 : … ≤ (∑ i ∈ range (rsz g), ∑ j ∈ range (rsz g), ((hT (spu (k + 2)) 0) (x i • (Hc (ro g + i) - Lr (ro g + i)))) (x j • (Hc (ro g + j) - Lr (ro g + j)))) / ph0 g + …
  refine (mul_le_mul_of_nonneg_left (t1.trans t2) ((F.ph g g5).2.2 k hk)).trans (le_of_eq ?_)
  --> ⊢ ah g k * ((∑ i ∈ range (rsz g), ∑ j ∈ range (rsz g), ((hT (spu (k + 2)) 0) (x i • (Hc (ro g + i) - Lr (ro g + i)))) (x j • (Hc (ro g + j) - Lr (ro g + j)))) / ph0 g + ∑ x_1 ∈ range (rsz g), (|x x_1| * RE k (ro g + x_1)) ^ 2 / ph g x_1) = …
  rw [sum_div, ← sum_add_distrib, mul_sum]; refine sum_congr rfl fun r j => ?_
  --> r : ℕ;  j : r ∈ range (rsz g)
  --> ⊢ ah g k * ((∑ j ∈ range (rsz g), ((hT (spu (k + 2)) 0) (x r • (Hc (ro g + r) - Lr (ro g + r)))) …) / ph0 g + (|x r| * RE k (ro g + r)) ^ 2 / ph g r) = ∑ x_1 ∈ range (rsz g), x r * (ah g k * (RG k (ro g + r) (ro g + x_1) / ph0 g + if r = x_1 then RE k (ro g + r) ^ 2 / ph g r else 0)) * x x_1
  rw [sum_congr rfl fun t i => by rw [bil_ss, RGe (rl r j) (rl t i)]]
  --> ⊢ ah g k * ((∑ t ∈ range (rsz g), x r * x t * RG k (ro g + r) (ro g + t)) / ph0 g + …) = …
  simp only [mul_add, add_mul, sum_add_distrib, mul_ite, ite_mul, mul_zero, zero_mul, sum_ite_eq, if_pos j, sum_div, mul_sum, mul_pow, sq_abs]
  --> ⊢ ∑ i ∈ range (rsz g), ah g k * (x r * x i * RG k (ro g + r) (ro g + i) / ph0 g) + ah g k * (x r ^ 2 * RE k (ro g + r) ^ 2 / ph g r) = ∑ x_1 ∈ range (rsz g), x r * (ah g k * (RG k (ro g + r) (ro g + x_1) / ph0 g)) * x x_1 + x r * (ah g k * (RE k (ro g + r) ^ 2 / ph g r)) * x r
  congr 1
  --> ⊢ ∑ i ∈ range (rsz g), ah g k * (x r * x i * RG k (ro g + r) (ro g + i) / ph0 g) = ∑ x_1 ∈ range (rsz g), x r * (ah g k * (RG k (ro g + r) (ro g + x_1) / ph0 g)) * x x_1
  · exact sum_congr rfl fun _ _ => by ring
  --> ⊢ ah g k * (x r ^ 2 * RE k (ro g + r) ^ 2 / ph g r) = x r * (ah g k * (RE k (ro g + r) ^ 2 / ph g r)) * x r
  · ring

omit F in
lemma dm_lt {a x y n : ℕ} (hx : x < a) (hy : y < n) : a * y + x < a * n ∧ (a * y + x) / a = y ∧ (a * y + x) % a = x :=
  ⟨by nlinarith, by rw [Nat.mul_add_div (by omega), Nat.div_eq_of_lt hx, add_zero], by rw [Nat.mul_add_mod, Nat.mod_eq_of_lt hx]⟩

omit F in
lemma tn_lt {x y n : ℕ} (h : y ≤ x) (k : x < n) : tn x + y < tn n := by
  unfold tn; have : x * (x + 1) + 2 * (x + 1) ≤ n * (n + 1) := by nlinarith
  omega

lemma blk_eq {n b j : ℕ} (hn : n < 5) (hb : b < 3 * ND) (hj : j < bsz n b) : blk n ((1024 * base n b + j) / 1024) = b := by
  rw [Nat.mul_add_div (by omega)]; /-> ⊢ blk n (base n b + j / 1024) = b -/ exact F.base n hn b hb _ (by omega)

lemma Q4_eq {b x y : ℕ} (hb : b < 3 * ND) (hx : x < nMM b) (hy : y ≤ x) : Q4 (1024 * base 4 b + (tn x + y)) =
    ∑ v ∈ range (npe (mmd b y 2)), CE (mmd b y 2) (mmd b y 3) v * ∑ u ∈ range (npe (mmd b y 0)), CE (mmd b y 0) (mmd b y 1) u *
    ∑ v' ∈ range (npe (mmd b x 2)), CE (mmd b x 2) (mmd b x 3) v' * ∑ u' ∈ range (npe (mmd b x 0)), CE (mmd b x 0) (mmd b x 1) u' *
      aof (b % 3) (b / 3) (ppx (b / 3) (mmd b x 0) (mmd b x 2) v' u') (ppx (b / 3) (mmd b y 0) (mmd b y 2) v u) := by
  have rl : ∀ {d x s u t v}, rep d x s u t v = 0 → x < nPP d := fun h => by
    --> h : rep d✝ x✝ s✝ u✝ t✝ v✝ = 0  ⊢ x✝ < nPP d✝
    simp only [rep, ite_eq_left_iff, one_ne_zero, imp_false, not_not] at h; /-> h : x✝ < nPP d✝ ∧ ppz d✝ x✝ < NTR ∧ tp (tof d✝ + ppt d✝ x✝) 3 = d✝ ∧ tp (tof d✝ + ppt d✝ x✝) 2 = (s✝ + t✝ - d✝) / 2 ∧ (tp (tof d✝ + ppt d✝ x✝) 0 = pa s✝ u✝ ∧ tp (tof d✝ + ppt d✝ x✝) 1 = pa t✝ v✝ ∨ tp (tof d✝ + ppt d✝ x✝) 1 = pa s✝ u✝ ∧ tp (tof d✝ + ppt d✝ x✝) 0 = pa t✝ v✝) ∧ (zp (ppz d✝ x✝) 0 = pz s✝ u✝ ∧ zp (ppz d✝ x✝) 1 = pz t✝ v✝ ∨ zp (ppz d✝ x✝) 1 = pz s✝ u✝ ∧ zp (ppz d✝ x✝) 0 = pz t✝ v✝) -/ exact h.1
  have l4 : tn x + y < bsz 4 b := tn_lt hy hx
  simp only [Q4, blk_eq F (by omega) hb l4, Nat.add_sub_cancel_left, if_pos l4, F.trow x (hx.trans_le (F.ntr b hb).2) y (by omega), q4f]
  --> ⊢ ∑ x_1 ∈ range (npe (mmd b y 2)), CE (mmd b y 2) (mmd b y 3) x_1 * Q3 (1024 * base 3 b + (nMP b * x + mmd b y 4) + x_1) = …
  refine sum_congr rfl fun v hv => congrArg _ ?_
  --> v : ℕ;  hv : v ∈ range (npe (mmd b y 2))
  --> ⊢ Q3 (1024 * base 3 b + (nMP b * x + mmd b y 4) + v) = ∑ u ∈ range (npe (mmd b y 0)), CE (mmd b y 0) (mmd b y 1) u * ∑ v' ∈ range (npe (mmd b x 2)), CE (mmd b x 2) (mmd b x 3) v' * ∑ u' ∈ range (npe (mmd b x 0)), CE (mmd b x 0) (mmd b x 1) u' * aof (b % 3) (b / 3) (ppx (b / 3) (mmd b x 0) (mmd b x 2) v' u') (ppx (b / 3) (mmd b y 0) (mmd b y 2) v u)
  obtain ⟨a1, a2, a3, a4, a5, a6, a7⟩ := F.mmd b hb y (by omega) v (mem_range.1 hv)
  --> a1 : mmd b y 4 + v < nMP b;  a2 : mpd b (mmd b y 4 + v) 0 = mmd b y 0
  --> a3 : mpd b (mmd b y 4 + v) 1 = mmd b y 1;  a4 : mpd b (mmd b y 4 + v) 2 = mmd b y 2
  --> a5 : mpd b (mmd b y 4 + v) 3 = v;  a6 : mpd b (mmd b y 4 + v) 4 ≤ y
  --> a7 : ∀ u < npe (mmd b y 0), rep (b / 3) (ppx (b / 3) (mmd b y 0) (mmd b y 2) v u) (mmd b y 0) u (mmd b y 2) v = 0
  obtain ⟨l3, d3, m3⟩ := dm_lt a1 hx
  --> l3 : nMP b * x + (mmd b y 4 + v) < nMP b * nMM b;  d3 : (nMP b * x + (mmd b y 4 + v)) / nMP b = x
  --> m3 : (nMP b * x + (mmd b y 4 + v)) % nMP b = mmd b y 4 + v
  replace l3 : _ < bsz 3 b := l3
  --> l3 : nMP b * x + (mmd b y 4 + v) < bsz 3 b
  simp only [Q3, add_assoc, blk_eq F (by omega) hb l3, Nat.add_sub_cancel_left, d3, m3, l3, a6.trans hy, and_self, if_true, a2, a3, a4, a5, q3f]
  --> ⊢ ∑ x_1 ∈ range (npe (mmd b y 0)), CE (mmd b y 0) (mmd b y 1) x_1 * Q2 (1024 * base 2 b + (nPP (b / 3) * x + ppx (b / 3) (mmd b y 0) (mmd b y 2) v x_1)) = …
  refine sum_congr rfl fun u hu => congrArg _ ?_
  --> u : ℕ;  hu : u ∈ range (npe (mmd b y 0))
  --> ⊢ Q2 (1024 * base 2 b + (nPP (b / 3) * x + ppx (b / 3) (mmd b y 0) (mmd b y 2) v u)) = …
  have lY := rl (a7 u (mem_range.1 hu)); generalize ppx (b / 3) (mmd b y 0) (mmd b y 2) v u = Y at lY ⊢
  --> Y : ℕ;  lY : Y < nPP (b / 3)
  --> ⊢ Q2 (1024 * base 2 b + (nPP (b / 3) * x + Y)) = ∑ v' ∈ range (npe (mmd b x 2)), CE (mmd b x 2) (mmd b x 3) v' * ∑ u' ∈ range (npe (mmd b x 0)), CE (mmd b x 0) (mmd b x 1) u' * aof (b % 3) (b / 3) … Y
  obtain ⟨l2, d2, m2⟩ := dm_lt lY hx
  --> l2 : nPP (b / 3) * x + Y < nPP (b / 3) * nMM b;  d2 : (nPP (b / 3) * x + Y) / nPP (b / 3) = x
  --> m2 : (nPP (b / 3) * x + Y) % nPP (b / 3) = Y
  replace l2 : _ < bsz 2 b := l2
  --> l2 : nPP (b / 3) * x + Y < bsz 2 b
  simp only [Q2, blk_eq F (by omega) hb l2, Nat.add_sub_cancel_left, d2, m2, l2, if_true, q2f]
  --> ⊢ ∑ x_1 ∈ range (npe (mmd b x 2)), CE (mmd b x 2) (mmd b x 3) x_1 * Q1 (1024 * base 1 b + (nMP b * Y + mmd b x 4) + x_1) = …
  refine sum_congr rfl fun v' hv' => congrArg _ ?_
  --> v' : ℕ;  hv' : v' ∈ range (npe (mmd b x 2))  ⊢ Q1 (… + v') = …
  obtain ⟨b1, b2, b3, b4, b5, -, b7⟩ := F.mmd b hb x hx v' (mem_range.1 hv')
  --> b1 : mmd b x 4 + v' < nMP b;  b2 : mpd b (mmd b x 4 + v') 0 = mmd b x 0
  --> b3 : mpd b (mmd b x 4 + v') 1 = mmd b x 1;  b4 : mpd b (mmd b x 4 + v') 2 = mmd b x 2
  --> b5 : mpd b (mmd b x 4 + v') 3 = v'
  --> b7 : ∀ u < npe (mmd b x 0), rep (b / 3) (ppx (b / 3) (mmd b x 0) (mmd b x 2) v' u) (mmd b x 0) u (mmd b x 2) v' = 0
  obtain ⟨l1, d1, m1⟩ := dm_lt b1 lY
  --> l1 : nMP b * Y + (mmd b x 4 + v') < nMP b * nPP (b / 3)
  --> d1 : (nMP b * Y + (mmd b x 4 + v')) / nMP b = Y
  --> m1 : (nMP b * Y + (mmd b x 4 + v')) % nMP b = mmd b x 4 + v'
  replace l1 : _ < bsz 1 b := l1
  --> l1 : nMP b * Y + (mmd b x 4 + v') < bsz 1 b
  simp only [Q1, add_assoc, blk_eq F (by omega) hb l1, Nat.add_sub_cancel_left, d1, m1, l1, if_true, b2, b3, b4, b5, q1f]
  --> ⊢ ∑ x_1 ∈ range (npe (mmd b x 0)), CE (mmd b x 0) (mmd b x 1) x_1 * Q0 (1024 * base 0 b + (tn (max Y (ppx (b / 3) (mmd b x 0) (mmd b x 2) v' x_1)) + min Y (ppx (b / 3) (mmd b x 0) (mmd b x 2) v' x_1))) = …
  refine sum_congr rfl fun u' hu' => congrArg _ ?_
  --> u' : ℕ;  hu' : u' ∈ range (npe (mmd b x 0))
  --> ⊢ Q0 (1024 * base 0 b + (tn (max Y …) + min Y (ppx (b / 3) (mmd b x 0) (mmd b x 2) v' u'))) = aof (b % 3) (b / 3) (ppx (b / 3) (mmd b x 0) (mmd b x 2) v' u') Y
  have lX := rl (b7 u' (mem_range.1 hu')); generalize ppx (b / 3) (mmd b x 0) (mmd b x 2) v' u' = X at lX ⊢
  --> X : ℕ;  lX : X < nPP (b / 3)
  --> ⊢ Q0 (1024 * base 0 b + (tn (max Y X) + min Y X)) = aof (b % 3) (b / 3) X Y
  have l0 : tn (max Y X) + min Y X < bsz 0 b := tn_lt min_le_max (max_lt lY lX)
  simp only [Q0, blk_eq F (by omega) hb l0, Nat.add_sub_cancel_left, if_pos l0, F.trow _ ((max_lt lY lX).trans_le (F.ntr b hb).1) (min Y X) (by omega)]
  --> ⊢ aof (b % 3) (b / 3) (max Y X) (min Y X) = aof (b % 3) (b / 3) X Y
  rcases le_total Y X with l | l
  --> l : Y ≤ X
  · rw [max_eq_right l, min_eq_left l]
  --> l : X ≤ Y
  · rw [max_eq_left l, min_eq_right l]; /-> ⊢ aof (b % 3) (b / 3) Y X = aof (b % 3) (b / 3) X Y -/ simp only [aof, max_comm, min_comm]

lemma OM_V {c p q r s : ℕ} (c3 : c < 3) (hp : p < NO) (hq : q < NO) (hr : r < NO) (hs : s < NO) (a1 : c < 2 ∨ gc p < 5 ∧ gc r < 5) (a2 : c < 2 ∨ gc q < 5 ∧ gc s < 5) :
    ip (KV c) (p2 (fO p) (fO q)) (p2 (fO r) (fO s)) = VM c p q r s := by
  wlog le : mmx c q s ≤ mmx c p r generalizing p q r s
  --> this : ∀ {p q r s : ℕ}, p < NO → q < NO → r < NO → s < NO → c < 2 ∨ gc p < 5 ∧ gc r < 5 → c < 2 ∨ gc q < 5 ∧ gc s < 5 → mmx c q s ≤ mmx c p r → ((ip (KV c)) ((p2 (fO p)) (fO q))) ((p2 (fO r)) (fO s)) = VM c p q r s
  --> le : ¬mmx c q s ≤ mmx c p r
  · rw [← ip_sw (KV_adm c) (KV_adm c) (fun x => by simp [KV, norm_sub_rev]), sw_p2, sw_p2, this hq hp hs hr a2 a1 (by omega)]
    --> ⊢ VM c q p s r = VM c p q r s
    simp only [VM, vi, vo, add_comm (mo q), add_comm (mo s), max_comm, min_comm]
    --> ⊢ (if mo p + mo q = mo r + mo s then Q4 (1024 * base 4 (3 * ndist (mo q) (mo s) + c) + (tn (max (mmx c p r) (mmx c q s)) + min (mmx c p r) (mmx c q s))) else 0) = if mo p + mo q = mo r + mo s then Q4 (1024 * base 4 (3 * ndist (mo p) (mo r) + c) + (tn (max (mmx c p r) (mmx c q s)) + min (mmx c p r) (mmx c q s))) else 0
    exact if_ctx_congr Iff.rfl (fun e => by rw [show ndist (mo q) (mo s) = ndist (mo p) (mo r) by unfold ndist; omega]) fun _ => rfl
  --> le : mmx c q s ≤ mmx c p r
  have ex : ip (KV c) (p2 (fO p) (fO q)) (p2 (fO r) (fO s)) = ∑ v ∈ range (npe (sec s)), CC (sec s) (ix s) v * ∑ u ∈ range (npe (sec q)), CC (sec q) (ix q) u *
      ∑ v' ∈ range (npe (sec r)), CC (sec r) (ix r) v' * ∑ u' ∈ range (npe (sec p)), CC (sec p) (ix p) u' *
      ip (KV c) (p2 (pm (mo p) (P3 (pp (sec p) u'))) (pm (mo q) (P3 (pp (sec q) u)))) (p2 (pm (mo r) (P3 (pp (sec r) v'))) (pm (mo s) (P3 (pp (sec s) v)))) := by
    have R : ∀ (f : S1) (t : Finset ℕ) (c : ℕ → ℝ) (g : ℕ → S1), p2 f (∑ i ∈ t, c i • g i) = ∑ i ∈ t, c i • p2 f (g i) := by simp
    have L : ∀ (f : S1) (t : Finset ℕ) (c : ℕ → ℝ) (g : ℕ → S1), p2 (∑ i ∈ t, c i • g i) f = ∑ i ∈ t, c i • p2 (g i) f := by simp
    rw [fO_eq F hs, R, bil_r]; refine sum_congr rfl fun _ _ => congrArg _ ?_
    --> x✝ : x✝¹ ∈ range (npe (sec s))
    --> ⊢ ((ip (KV c)) ((p2 (fO p)) (fO q))) ((p2 (fO r)) (pm (mo s) (P3 (pp (sec s) x✝¹)))) = ∑ u ∈ range (npe (sec q)), CC (sec q) (ix q) u * ∑ v' ∈ range (npe (sec r)), CC (sec r) (ix r) v' * ∑ u' ∈ range (npe (sec p)), CC (sec p) (ix p) u' * … (… (pm (mo s) (P3 (pp (sec s) x✝¹))))
    rw [fO_eq F hq, R, bil_l]; refine sum_congr rfl fun _ _ => congrArg _ ?_
    --> x✝² : x✝³ ∈ range (npe (sec s));  x✝ : x✝¹ ∈ range (npe (sec q))
    --> ⊢ ((ip (KV c)) ((p2 (fO p)) (pm (mo q) (P3 (pp (sec q) x✝¹))))) ((p2 (fO r)) (pm (mo s) (P3 (pp (sec s) x✝³)))) = ∑ v' ∈ range (npe (sec r)), CC (sec r) (ix r) v' * ∑ u' ∈ range (npe (sec p)), CC (sec p) (ix p) u' * ((ip (KV c)) (… (pm (mo q) (P3 (pp (sec q) x✝¹))))) (… (pm (mo s) (P3 (pp (sec s) x✝³))))
    rw [fO_eq F hr, L, bil_r]; refine sum_congr rfl fun _ _ => congrArg _ ?_
    --> x✝⁴ : x✝⁵ ∈ range (npe (sec s));  x✝² : x✝³ ∈ range (npe (sec q));  x✝ : x✝¹ ∈ range (npe (sec r))
    --> ⊢ ((ip (KV c)) ((p2 (fO p)) (pm (mo q) (P3 (pp (sec q) x✝³))))) ((p2 (pm (mo r) (P3 (pp (sec r) x✝¹)))) (pm (mo s) (P3 (pp (sec s) x✝⁵)))) = ∑ u' ∈ range (npe (sec p)), CC (sec p) (ix p) u' * ((ip (KV c)) (… (pm (mo q) (P3 (pp (sec q) x✝³))))) ((p2 (pm (mo r) (P3 (pp (sec r) x✝¹)))) (pm (mo s) (P3 (pp (sec s) x✝⁵))))
    rw [fO_eq F hp, L, bil_l]
  rw [ex, VM]; clear ex; split_ifs with e
  swap
  --> e : ¬mo p + mo q = mo r + mo s
  --> ⊢ ∑ v ∈ range (npe (sec s)), CC (sec s) (ix s) v * ∑ u ∈ range (npe (sec q)), CC (sec q) (ix q) u * ∑ v' ∈ range (npe (sec r)), CC (sec r) (ix r) v' * ∑ u' ∈ range (npe (sec p)), CC (sec p) (ix p) u' * ((ip (KV c)) ((p2 (pm (mo p) (P3 (pp (sec p) u')))) (pm (mo q) (P3 (pp (sec q) u))))) ((p2 (pm (mo r) (P3 (pp (sec r) v')))) (pm (mo s) (P3 (pp (sec s) v)))) = 0
  · refine sum_eq_zero fun v hv => mul_eq_zero_of_right _ (sum_eq_zero fun u hu => mul_eq_zero_of_right _ (sum_eq_zero fun v' hv' => mul_eq_zero_of_right _ (sum_eq_zero fun u' hu' => mul_eq_zero_of_right _ ?_)))
    --> v : ℕ;  hv : v ∈ range (npe (sec s));  u : ℕ;  hu : u ∈ range (npe (sec q));  v' : ℕ
    --> hv' : v' ∈ range (npe (sec r));  u' : ℕ;  hu' : u' ∈ range (npe (sec p))
    --> ⊢ ((ip (KV c)) ((p2 (pm (mo p) (P3 (pp (sec p) u')))) (pm (mo q) (P3 (pp (sec q) u))))) ((p2 (pm (mo r) (P3 (pp (sec r) v')))) (pm (mo s) (P3 (pp (sec s) v)))) = 0
    rw [KV_ip]; refine sum_eq_zero fun k _ => mul_eq_zero_of_right _ ?_
    --> k : ℕ;  x✝ : k ∈ range (kn c)  ⊢ ((ip (gau2 1 (-1) (kg c k) 0)) …) … = 0
    exact (eri_prim _ _ _ _ (ppe_ok F (sec_lt F hp) hu') (ppe_ok F (sec_lt F hq) hu) (ppe_ok F (sec_lt F hr) hv') (ppe_ok F (sec_lt F hs) hv) (kg_nn c k)).trans (if_neg (by omega))
  --> e : mo p + mo q = mo r + mo s
  --> ⊢ ∑ v ∈ range (npe (sec s)), CC (sec s) (ix s) v * ∑ u ∈ range (npe (sec q)), CC (sec q) (ix q) u * ∑ v' ∈ range (npe (sec r)), CC (sec r) (ix r) v' * ∑ u' ∈ range (npe (sec p)), CC (sec p) (ix p) u' * ((ip (KV c)) ((p2 (pm (mo p) (P3 (pp (sec p) u')))) (pm (mo q) (P3 (pp (sec q) u))))) ((p2 (pm (mo r) (P3 (pp (sec r) v')))) (pm (mo s) (P3 (pp (sec s) v)))) = Q4 (vi c p q r s)
  have o1 := (F.mmok c c3 p hp r hr).resolve_left (not_not.2 a1)
  --> o1 : mmok (3 * ndist (mo p) (mo r) + c) (mmx c p r) p r = 0
  have o2 := (F.mmok c c3 q hq s hs).resolve_left (not_not.2 a2)
  --> o2 : mmok (3 * ndist (mo q) (mo s) + c) (mmx c q s) q s = 0
  rw [show ndist (mo q) (mo s) = ndist (mo p) (mo r) by unfold ndist; omega] at o2
  --> o2 : mmok (3 * ndist (mo p) (mo r) + c) (mmx c q s) q s = 0
  simp only [vi, vo, max_eq_left le, min_eq_right le]
  --> ⊢ … = Q4 (1024 * base 4 (3 * ndist (mo p) (mo r) + c) + (tn (mmx c p r) + mmx c q s))
  have dd : ((mo p : ℤ) - 16 - (mo r - 16)).natAbs = ndist (mo p) (mo r) := by unfold ndist; /-> ⊢ (↑(mo p) - 16 - (↑(mo r) - 16)).natAbs = mo p - mo r + (mo r - mo p) -/ omega
  generalize ndist (mo p) (mo r) = d at *
  --> d : ℕ;  o1 : mmok (3 * d + c) (mmx c p r) p r = 0;  o2 : mmok (3 * d + c) (mmx c q s) q s = 0
  --> dd : (↑(mo p) - 16 - (↑(mo r) - 16)).natAbs = d
  --> ⊢ … = Q4 (1024 * base 4 (3 * d + c) + (tn (mmx c p r) + mmx c q s))
  simp only [mmok, ite_eq_left_iff, one_ne_zero, imp_false, not_not] at o1 o2
  --> o1 : 3 * d + c < 3 * ND ∧ mmx c p r < nMM (3 * d + c) ∧ (mmd (3 * d + c) (mmx c p r) 0 = sec p ∧ mmd (3 * d + c) (mmx c p r) 1 = ix p ∧ mmd (3 * d + c) (mmx c p r) 2 = sec r ∧ mmd (3 * d + c) (mmx c p r) 3 = ix r ∨ mmd (3 * d + c) (mmx c p r) 0 = sec r ∧ mmd (3 * d + c) (mmx c p r) 1 = ix r ∧ mmd (3 * d + c) (mmx c p r) 2 = sec p ∧ mmd (3 * d + c) (mmx c p r) 3 = ix p)
  --> o2 : 3 * d + c < 3 * ND ∧ mmx c q s < nMM (3 * d + c) ∧ (mmd (3 * d + c) (mmx c q s) 0 = sec q ∧ mmd (3 * d + c) (mmx c q s) 1 = ix q ∧ mmd (3 * d + c) (mmx c q s) 2 = sec s ∧ mmd (3 * d + c) (mmx c q s) 3 = ix s ∨ mmd (3 * d + c) (mmx c q s) 0 = sec s ∧ mmd (3 * d + c) (mmx c q s) 1 = ix s ∧ mmd (3 * d + c) (mmx c q s) 2 = sec q ∧ mmd (3 * d + c) (mmx c q s) 3 = ix q)
  have b3 : (3 * d + c) / 3 = d := by omega
  rw [Q4_eq F o1.1 o1.2.1 le, show (3 * d + c) % 3 = c by omega, b3]
  let Rep (x s u t v : ℕ) : Prop := ppz d x < NTR ∧ tp (tof d + ppt d x) 3 = d ∧ tp (tof d + ppt d x) 2 = (s + t - d) / 2 ∧ tq (tof d + ppt d x) = 1 / (P3 (pp s u)).A + 1 / (P3 (pp t v)).A ∧
    zq (ppz d x) 0 = (P3 (pp s u)).zB (P3 (pp t v)) ∧ zq (ppz d x) 1 = (P3 (pp s u)).zZ (P3 (pp t v)) ∧ zq (ppz d x) 2 = n1 ((P3 (pp s u)).B + (P3 (pp t v)).B) ((P3 (pp s u)).Z - (P3 (pp t v)).Z)
  have Rs : ∀ {x s u t v}, Rep x s u t v → Rep x t v s u := fun ⟨h1, h2, h3, h4, h5, h6, h7⟩ =>
    ⟨h1, h2, by omega, by rw [h4, add_comm], by rw [h5, Pm.zB, Pm.zB]; ring, by rw [h6, Pm.zZ, Pm.zZ]; ring, by rw [h7, n1, n1]; ring_nf⟩
  have Rr : ∀ {x s u t v}, s < NS → t < NS → u ∈ range (npe s) → v ∈ range (npe t) → rep d x s u t v = 0 → Rep x s u t v := fun {x s u t v} hs ht hu hv h => by
    --> hs✝ : s✝ < NO;  a2 : c < 2 ∨ gc q < 5 ∧ gc s✝ < 5;  le : mmx c q s✝ ≤ mmx c p r
    --> e : mo p + mo q = mo r + mo s✝
    --> o2 : 3 * d + c < 3 * ND ∧ mmx c q s✝ < nMM (3 * d + c) ∧ (mmd (3 * d + c) (mmx c q s✝) 0 = sec q ∧ mmd (3 * d + c) (mmx c q s✝) 1 = ix q ∧ mmd (3 * d + c) (mmx c q s✝) 2 = sec s✝ ∧ mmd (3 * d + c) (mmx c q s✝) 3 = ix s✝ ∨ mmd (3 * d + c) (mmx c q s✝) 0 = sec s✝ ∧ mmd (3 * d + c) (mmx c q s✝) 1 = ix s✝ ∧ mmd (3 * d + c) (mmx c q s✝) 2 = sec q ∧ mmd (3 * d + c) (mmx c q s✝) 3 = ix q)
    --> x u t v : ℕ;  hs : s < NS;  ht : t < NS;  hu : u ∈ range (npe s);  hv : v ∈ range (npe t)
    --> h : rep d x s u t v = 0  ⊢ Rep x s u t v
    simp only [rep, ite_eq_left_iff, one_ne_zero, imp_false, not_not] at h
    --> h : x < nPP d ∧ ppz d x < NTR ∧ tp (tof d + ppt d x) 3 = d ∧ tp (tof d + ppt d x) 2 = (s + t - d) / 2 ∧ (tp (tof d + ppt d x) 0 = pa s u ∧ tp (tof d + ppt d x) 1 = pa t v ∨ tp (tof d + ppt d x) 1 = pa s u ∧ tp (tof d + ppt d x) 0 = pa t v) ∧ (zp (ppz d x) 0 = pz s u ∧ zp (ppz d x) 1 = pz t v ∨ zp (ppz d x) 1 = pz s u ∧ zp (ppz d x) 0 = pz t v)
    obtain ⟨-, h1, h2, h3, h4, h5⟩ := h
    --> h1 : ppz d x < NTR;  h2 : tp (tof d + ppt d x) 3 = d;  h3 : tp (tof d + ppt d x) 2 = (s + t - d) / 2
    --> h4 : tp (tof d + ppt d x) 0 = pa s u ∧ tp (tof d + ppt d x) 1 = pa t v ∨ tp (tof d + ppt d x) 1 = pa s u ∧ tp (tof d + ppt d x) 0 = pa t v
    --> h5 : zp (ppz d x) 0 = pz s u ∧ zp (ppz d x) 1 = pz t v ∨ zp (ppz d x) 1 = pz s u ∧ zp (ppz d x) 0 = pz t v
    have A := F.af s hs u (mem_range.1 hu); have B := F.af t ht v (mem_range.1 hv)
    --> A : af (pa s u) = pp s u 0 ∧ zf (pz s u) 0 = pp s u 1 ∧ zf (pz s u) 1 = pp s u 2
    --> B : af (pa t v) = pp t v 0 ∧ zf (pz t v) 0 = pp t v 1 ∧ zf (pz t v) 1 = pp t v 2
    refine ⟨h1, h2, h3, by rcases h4 with h | h <;> simp only [tq, h, A, B, P3]; ring, ?_⟩
    --> ⊢ zq (ppz d x) 0 = (P3 (pp s u)).zB (P3 (pp t v)) ∧ zq (ppz d x) 1 = (P3 (pp s u)).zZ (P3 (pp t v)) ∧ zq (ppz d x) 2 = n1 ((P3 (pp s u)).B + (P3 (pp t v)).B) ((P3 (pp s u)).Z - (P3 (pp t v)).Z)
    rcases h5 with h | h <;> simp [zq, h, A, B, P3, Pm.zB, Pm.zZ, Fn, n1]
    --> h : zp (ppz d x) 1 = pz s u ∧ zp (ppz d x) 0 = pz t v
    --> ⊢ pp t v 1 * pp s u 1 / (pp t v 1 + pp s u 1) = pp s u 1 * pp t v 1 / (pp s u 1 + pp t v 1) ∧ (pp t v 2 * pp s u 1 + pp s u 2 * pp t v 1) / (pp t v 1 + pp s u 1) = (pp s u 2 * pp t v 1 + pp t v 2 * pp s u 1) / (pp s u 1 + pp t v 1) ∧ rexp (-((pp t v 2 - pp s u 2) ^ 2 / (pp t v 1 + pp s u 1))) / √(π * (pp t v 1 + pp s u 1)) = rexp (-((pp s u 2 - pp t v 2) ^ 2 / (pp s u 1 + pp t v 1))) / √(π * (pp s u 1 + pp t v 1))
    refine ⟨?_, ?_, ?_⟩ <;> ring_nf
  have half : ∀ {p r x : ℕ} (f : ℕ → ℝ) (g : ℕ → ℕ → ℝ), p < NO → r < NO → x < nMM (3 * d + c) →
      (mmd (3 * d + c) x 0 = sec p ∧ mmd (3 * d + c) x 1 = ix p ∧ mmd (3 * d + c) x 2 = sec r ∧ mmd (3 * d + c) x 3 = ix r ∨ mmd (3 * d + c) x 0 = sec r ∧ mmd (3 * d + c) x 1 = ix r ∧ mmd (3 * d + c) x 2 = sec p ∧ mmd (3 * d + c) x 3 = ix p) →
      (∀ u ∈ range (npe (sec p)), ∀ v ∈ range (npe (sec r)), ∀ X, Rep X (sec p) u (sec r) v → g u v = f X / (π * pp (sec p) u 0 ^ (sec p + 1)) / (π * pp (sec r) v 0 ^ (sec r + 1))) →
      ∑ v ∈ range (npe (sec r)), CC (sec r) (ix r) v * ∑ u ∈ range (npe (sec p)), CC (sec p) (ix p) u * g u v =
      ∑ v ∈ range (npe (mmd (3 * d + c) x 2)), CE (mmd (3 * d + c) x 2) (mmd (3 * d + c) x 3) v * ∑ u ∈ range (npe (mmd (3 * d + c) x 0)), CE (mmd (3 * d + c) x 0) (mmd (3 * d + c) x 1) u * f (ppx d (mmd (3 * d + c) x 0) (mmd (3 * d + c) x 2) v u) := by
    intro p r x f g hp hr hx o H
    --> hp✝ : p✝ < NO;  hr✝ : r✝ < NO;  a1 : c < 2 ∨ gc p✝ < 5 ∧ gc r✝ < 5;  le : mmx c q s ≤ mmx c p✝ r✝
    --> e : mo p✝ + mo q = mo r✝ + mo s;  dd : (↑(mo p✝) - 16 - (↑(mo r✝) - 16)).natAbs = d
    --> o1 : 3 * d + c < 3 * ND ∧ mmx c p✝ r✝ < nMM (3 * d + c) ∧ (mmd (3 * d + c) (mmx c p✝ r✝) 0 = sec p✝ ∧ mmd (3 * d + c) (mmx c p✝ r✝) 1 = ix p✝ ∧ mmd (3 * d + c) (mmx c p✝ r✝) 2 = sec r✝ ∧ mmd (3 * d + c) (mmx c p✝ r✝) 3 = ix r✝ ∨ mmd (3 * d + c) (mmx c p✝ r✝) 0 = sec r✝ ∧ mmd (3 * d + c) (mmx c p✝ r✝) 1 = ix r✝ ∧ mmd (3 * d + c) (mmx c p✝ r✝) 2 = sec p✝ ∧ mmd (3 * d + c) (mmx c p✝ r✝) 3 = ix p✝)
    --> x : ℕ;  f : ℕ → ℝ;  g : ℕ → ℕ → ℝ;  hx : x < nMM (3 * d + c)
    --> o : mmd (3 * d + c) x 0 = sec p ∧ mmd (3 * d + c) x 1 = ix p ∧ mmd (3 * d + c) x 2 = sec r ∧ mmd (3 * d + c) x 3 = ix r ∨ mmd (3 * d + c) x 0 = sec r ∧ mmd (3 * d + c) x 1 = ix r ∧ mmd (3 * d + c) x 2 = sec p ∧ mmd (3 * d + c) x 3 = ix p
    --> H : ∀ u ∈ range (npe (sec p)), ∀ v ∈ range (npe (sec r)), ∀ (X : ℕ), Rep X (sec p) u (sec r) v → g u v = f X / (π * pp (sec p) u 0 ^ (sec p + 1)) / (π * pp (sec r) v 0 ^ (sec r + 1))
    have m := fun v hv u hu => (F.mmd _ o1.1 x hx v (mem_range.1 hv)).2.2.2.2.2.2 u (mem_range.1 hu)
    --> m : ∀ v ∈ range (npe (mmd (3 * d + c) x 2)), ∀ u ∈ range (npe (mmd (3 * d + c) x 0)), rep ((3 * d + c) / 3) (ppx ((3 * d + c) / 3) (mmd (3 * d + c) x 0) (mmd (3 * d + c) x 2) v u) (mmd (3 * d + c) x 0) u (mmd (3 * d + c) x 2) v = 0
    rw [b3] at m
    --> m : ∀ v ∈ range (npe (mmd (3 * d + c) x 2)), ∀ u ∈ range (npe (mmd (3 * d + c) x 0)), rep d (ppx d (mmd (3 * d + c) x 0) (mmd (3 * d + c) x 2) v u) (mmd (3 * d + c) x 0) u (mmd (3 * d + c) x 2) v = 0
    rcases o with ⟨e1, e2, e3, e4⟩ | ⟨e1, e2, e3, e4⟩ <;> simp only [e1, e2, e3, e4, mul_sum] at m ⊢
    --> e1 : mmd (3 * d + c) x 0 = sec p;  e2 : mmd (3 * d + c) x 1 = ix p;  e3 : mmd (3 * d + c) x 2 = sec r
    --> e4 : mmd (3 * d + c) x 3 = ix r
    --> m : ∀ v ∈ range (npe (sec r)), ∀ u ∈ range (npe (sec p)), rep d (ppx d (sec p) (sec r) v u) (sec p) u (sec r) v = 0
    --> ⊢ ∑ x ∈ range (npe (sec r)), ∑ i ∈ range (npe (sec p)), CC (sec r) (ix r) x * (CC (sec p) (ix p) i * g i x) = ∑ x ∈ range (npe (sec r)), ∑ i ∈ range (npe (sec p)), CE (sec r) (ix r) x * (CE (sec p) (ix p) i * f (ppx d (sec p) (sec r) x i))
    · exact sum_congr rfl fun v hv => sum_congr rfl fun u hu => by rw [H u hu v hv _ (Rr (sec_lt F hp) (sec_lt F hr) hu hv (m v hv u hu)), CE, CE]; /-> v : ℕ;  hv : v ∈ range (npe (sec r));  u : ℕ;  hu : u ∈ range (npe (sec p))  ⊢ CC (sec r) (ix r) v * (CC (sec p) (ix p) u * (f (ppx d (sec p) (sec r) v u) / (π * pp (sec p) u 0 ^ (sec p + 1)) / (π * pp (sec r) v 0 ^ (sec r + 1)))) = CC (sec r) (ix r) v / (π * pp (sec r) v 0 ^ (sec r + 1)) * (CC (sec p) (ix p) u / (π * pp (sec p) u 0 ^ (sec p + 1)) * f (ppx d (sec p) (sec r) v u)) -/ ring
    --> e1 : mmd (3 * d + c) x 0 = sec r;  e2 : mmd (3 * d + c) x 1 = ix r;  e3 : mmd (3 * d + c) x 2 = sec p
    --> e4 : mmd (3 * d + c) x 3 = ix p
    --> m : ∀ v ∈ range (npe (sec p)), ∀ u ∈ range (npe (sec r)), rep d (ppx d (sec r) (sec p) v u) (sec r) u (sec p) v = 0
    --> ⊢ ∑ x ∈ range (npe (sec r)), ∑ i ∈ range (npe (sec p)), CC (sec r) (ix r) x * (CC (sec p) (ix p) i * g i x) = ∑ x ∈ range (npe (sec p)), ∑ i ∈ range (npe (sec r)), CE (sec p) (ix p) x * (CE (sec r) (ix r) i * f (ppx d (sec r) (sec p) x i))
    · rw [sum_comm]; /-> ⊢ ∑ y ∈ range (npe (sec p)), ∑ x ∈ range (npe (sec r)), CC (sec r) (ix r) x * (CC (sec p) (ix p) y * g y x) = … -/ exact sum_congr rfl fun v hv => sum_congr rfl fun u hu => by rw [H v hv u hu _ (Rs (Rr (sec_lt F hr) (sec_lt F hp) hu hv (m v hv u hu))), CE, CE]; /-> v : ℕ;  hv : v ∈ range (npe (sec p));  u : ℕ;  hu : u ∈ range (npe (sec r))  ⊢ CC (sec r) (ix r) u * (CC (sec p) (ix p) v * (f (ppx d (sec r) (sec p) v u) / (π * pp (sec p) v 0 ^ (sec p + 1)) / (π * pp (sec r) u 0 ^ (sec r + 1)))) = CC (sec p) (ix p) v / (π * pp (sec p) v 0 ^ (sec p + 1)) * (CC (sec r) (ix r) u / (π * pp (sec r) u 0 ^ (sec r + 1)) * f (ppx d (sec r) (sec p) v u)) -/ ring
  refine half (fun Y => ∑ v' ∈ range (npe (mmd (3 * d + c) (mmx c p r) 2)), CE _ _ v' * ∑ u' ∈ range (npe (mmd (3 * d + c) (mmx c p r) 0)), CE _ _ u' * aof c d (ppx d _ _ v' u') Y) _ hq hs o2.2.1 o2.2.2 fun u hu v hv Y rY => ?_
  --> u : ℕ;  hu : u ∈ range (npe (sec q));  v : ℕ;  hv : v ∈ range (npe (sec s));  Y : ℕ
  --> rY : Rep Y (sec q) u (sec s) v
  --> ⊢ … = (∑ v' ∈ range (npe (mmd (3 * d + c) (mmx c p r) 2)), CE (mmd (3 * d + c) (mmx c p r) 2) (mmd (3 * d + c) (mmx c p r) 3) v' * ∑ u' ∈ range (npe (mmd (3 * d + c) (mmx c p r) 0)), CE (mmd (3 * d + c) (mmx c p r) 0) (mmd (3 * d + c) (mmx c p r) 1) u' * aof c d (ppx d (mmd (3 * d + c) (mmx c p r) 0) (mmd (3 * d + c) (mmx c p r) 2) v' u') Y) / (π * pp (sec q) u 0 ^ (sec q + 1)) / (π * pp (sec s) v 0 ^ (sec s + 1))
  rw [half (fun X => aof c d X Y / (π * pp (sec q) u 0 ^ (sec q + 1)) / (π * pp (sec s) v 0 ^ (sec s + 1))) _ hp hr o1.2.1 o1.2.2 fun u' hu' v' hv' X rX => ?_]
  · simp only [sum_div, mul_div_assoc]
  --> u' : ℕ;  hu' : u' ∈ range (npe (sec p));  v' : ℕ;  hv' : v' ∈ range (npe (sec r));  X : ℕ
  --> rX : Rep X (sec p) u' (sec r) v'
  --> ⊢ … = aof c d X Y / (π * pp (sec q) u 0 ^ (sec q + 1)) / (π * pp (sec s) v 0 ^ (sec s + 1)) / (π * pp (sec p) u' 0 ^ (sec p + 1)) / (π * pp (sec r) v' 0 ^ (sec r + 1))
  have k1 := ppe_ok F (sec_lt F hp) hu'; have k2 := ppe_ok F (sec_lt F hq) hu; have k3 := ppe_ok F (sec_lt F hr) hv'; have k4 := ppe_ok F (sec_lt F hs) hv
  --> k1 : (P3 (pp (sec p) u')).ok;  k2 : (P3 (pp (sec q) u)).ok;  k3 : (P3 (pp (sec r) v')).ok
  --> k4 : (P3 (pp (sec s) v)).ok
  rw [KV_ip]; simp only [aof, sum_div]; refine sum_congr rfl fun k _ => ?_
  --> k : ℕ;  x✝ : k ∈ range (kn c)
  --> ⊢ kw c k * ((ip (gau2 1 (-1) (kg c k) 0)) …) … = kw c k * (Tr (tof d + max (ppt d X) (ppt d Y)) (min (ppt d X) (ppt d Y)) (ki c k) * Lz (tn (max (ppz d X) (ppz d Y)) + min (ppz d X) (ppz d Y)) (ki c k)) / (π * pp (sec q) u 0 ^ (sec q + 1)) / (π * pp (sec s) v 0 ^ (sec s + 1)) / (π * pp (sec p) u' 0 ^ (sec p + 1)) / (π * pp (sec r) v' 0 ^ (sec r + 1))
  obtain ⟨x1, x2, x3, x4, x5, x6, x7⟩ := rX; obtain ⟨y1, y2, y3, y4, y5, y6, y7⟩ := rY
  --> x1 : ppz d X < NTR;  x2 : tp (tof d + ppt d X) 3 = d
  --> x3 : tp (tof d + ppt d X) 2 = (sec p + sec r - d) / 2
  --> x4 : tq (tof d + ppt d X) = 1 / (P3 (pp (sec p) u')).A + 1 / (P3 (pp (sec r) v')).A
  --> x5 : zq (ppz d X) 0 = (P3 (pp (sec p) u')).zB (P3 (pp (sec r) v'))
  --> x6 : zq (ppz d X) 1 = (P3 (pp (sec p) u')).zZ (P3 (pp (sec r) v'))
  --> x7 : zq (ppz d X) 2 = n1 ((P3 (pp (sec p) u')).B + (P3 (pp (sec r) v')).B) ((P3 (pp (sec p) u')).Z - (P3 (pp (sec r) v')).Z)
  --> y1 : ppz d Y < NTR;  y2 : tp (tof d + ppt d Y) 3 = d
  --> y3 : tp (tof d + ppt d Y) 2 = (sec q + sec s - d) / 2
  --> y4 : tq (tof d + ppt d Y) = 1 / (P3 (pp (sec q) u)).A + 1 / (P3 (pp (sec s) v)).A
  --> y5 : zq (ppz d Y) 0 = (P3 (pp (sec q) u)).zB (P3 (pp (sec s) v))
  --> y6 : zq (ppz d Y) 1 = (P3 (pp (sec q) u)).zZ (P3 (pp (sec s) v))
  --> y7 : zq (ppz d Y) 2 = n1 ((P3 (pp (sec q) u)).B + (P3 (pp (sec s) v)).B) ((P3 (pp (sec q) u)).Z - (P3 (pp (sec s) v)).Z)
  have L : Lz (tn (max (ppz d X) (ppz d Y)) + min (ppz d X) (ppz d Y)) (ki c k) = zq (ppz d X) 2 * zq (ppz d Y) 2 * lzv (zq (ppz d X) 0 + zq (ppz d Y) 0) (zq (ppz d X) 1 - zq (ppz d Y) 1) (kg c k) := by
    simp only [Lz, F.trow _ (max_lt x1 y1) _ (Nat.lt_succ_of_le min_le_max), Nat.add_sub_cancel_left]
    --> ⊢ lzf (max (ppz d X) (ppz d Y)) (min (ppz d X) (ppz d Y)) |kgd (ki c k)| = …
    rcases le_total (ppz d X) (ppz d Y) with l | l
    --> l : ppz d X ≤ ppz d Y
    · rw [max_eq_right l, min_eq_left l]; simp only [lzf, lzv, kg]; ring_nf
    --> l : ppz d Y ≤ ppz d X
    · rw [max_eq_left l, min_eq_right l]; /-> ⊢ lzf (ppz d X) (ppz d Y) |kgd (ki c k)| = … -/ rfl
  have T : Tr (tof d + max (ppt d X) (ppt d Y)) (min (ppt d X) (ppt d Y)) (ki c k) = π ^ 2 * trv (tp (tof d + ppt d X) 2) (tp (tof d + ppt d Y) 2) d (tq (tof d + ppt d X)) (tq (tof d + ppt d Y)) (kg c k) := by
    rcases le_total (ppt d X) (ppt d Y) with l | l
    --> l : ppt d X ≤ ppt d Y
    · rw [max_eq_right l, min_eq_left l, Tr, y2, if_pos (by omega), trv_symm _ _ _ (by rw [x4]; have := k1.1; have := k3.1; positivity) (by rw [y4]; have := k2.1; have := k4.1; positivity) (kg_nn c k)]; /-> ⊢ trf (tp (tof d + ppt d Y) 2) (tp (tof d + ppt d X) 2) d (tq (tof d + ppt d Y)) (tq (tof d + ppt d X)) |kgd (ki c k)| = π ^ 2 * trv (tp (tof d + ppt d Y) 2) (tp (tof d + ppt d X) 2) d (tq (tof d + ppt d Y)) (tq (tof d + ppt d X)) (kg c k) -/ rfl
    --> l : ppt d Y ≤ ppt d X
    · rw [max_eq_left l, min_eq_right l, Tr, x2, if_pos (by omega)]; /-> ⊢ trf (tp (tof d + ppt d X) 2) (tp (tof d + ppt d Y) 2) d (tq (tof d + ppt d X)) (tq (tof d + ppt d Y)) |kgd (ki c k)| = … -/ rfl
  simp only [pm]
  --> ⊢ kw c k * ((ip (gau2 1 (-1) (kg c k) 0)) ((p2 (prim (↑(mo p) - 16) (P3 (pp (sec p) u')))) (prim (↑(mo q) - 16) (P3 (pp (sec q) u))))) ((p2 (prim (↑(mo r) - 16) (P3 (pp (sec r) v')))) (prim (↑(mo s) - 16) (P3 (pp (sec s) v)))) = …
  rw [L, T, x3, x4, x5, x6, x7, y3, y4, y5, y6, y7, eri_prim _ _ _ _ k1 k2 k3 k4 (kg_nn c k), if_pos (by omega), dd]
  simp only [nd_eq, ← sec.eq_1, show ∀ f, (P3 f).A = f 0 from fun _ => rfl]; ring

end


attribute [irreducible] ip FT F1 Tp prim ecg mulS

abbrev V1 := ℕ → ℝ

abbrev V2 := ℕ → ℕ → ℝ

abbrev V4 := ℕ → ℕ → ℕ → ℕ → ℝ

def S2 (n : ℕ) (f : V2) : ℝ := ∑ p ∈ range n, ∑ q ∈ range n, f p q

lemma S2_comm (n : ℕ) (f : V2) : S2 n f = S2 n fun p q => f q p := sum_comm

lemma S2_congr {n : ℕ} {f g : V2} (h : ∀ p < n, ∀ q < n, f p q = g p q) : S2 n f = S2 n g :=
  sum_congr rfl fun p a => sum_congr rfl fun q b => h p (mem_range.1 a) q (mem_range.1 b)

lemma S2_le {n : ℕ} {f g : V2} (h : ∀ p < n, ∀ q < n, f p q ≤ g p q) : S2 n f ≤ S2 n g :=
  sum_le_sum fun p a => sum_le_sum fun q b => h p (mem_range.1 a) q (mem_range.1 b)

lemma S2_add (n : ℕ) (f g : V2) : S2 n (fun p q => f p q + g p q) = S2 n f + S2 n g := by simp only [S2, sum_add_distrib]

lemma S2_sub (n : ℕ) (f g : V2) : S2 n (fun p q => f p q - g p q) = S2 n f - S2 n g := by simp only [S2, sum_sub_distrib]

lemma S2_mul (n : ℕ) (c : ℝ) (f : V2) : S2 n (fun p q => c * f p q) = c * S2 n f := by simp only [S2, mul_sum]

lemma S2_sum (n : ℕ) (s : Finset ℕ) (f : ℕ → V2) : S2 n (fun p q => ∑ i ∈ s, f i p q) = ∑ i ∈ s, S2 n (f i) :=
  (sum_congr rfl fun _ _ => sum_comm).trans sum_comm

lemma S2_S2 (n m : ℕ) (f : V4) : S2 n (fun p q => S2 m (f p q)) = S2 m fun r s => S2 n fun p q => f p q r s :=
  (S2_sum _ _ _).trans (sum_congr rfl fun _ _ => S2_sum _ _ _)

@[simp] lemma S2_zero (n : ℕ) : S2 n (fun _ _ => 0) = 0 := by simp [S2]

lemma S2_nn {n : ℕ} {f : V2} (h : ∀ p < n, ∀ q < n, 0 ≤ f p q) : 0 ≤ S2 n f := (S2_zero n).ge.trans (S2_le h)

lemma sum_cut {M : Type*} [AddCommMonoid M] {m n : ℕ} (h : m ≤ n) (f : ℕ → M) : ∑ i ∈ range n, (if i < m then f i else 0) = ∑ i ∈ range m, f i := by
  rw [← sum_filter]; congr 1; ext i; simp; omega

def mk2 (f : V2) : V2 := fun p q => if p < NO ∧ q < NO then f p q else 0

lemma S2_cut {m n : ℕ} (h : m ≤ n) (f : V2) : S2 n (fun p q => if p < m ∧ q < m then f p q else 0) = S2 m f := by
  simp only [S2, ite_and, sum_ite_irrel, sum_const_zero, sum_cut h]

def t1 (n : ℕ) (b : ℕ → S1) (x : V1) : S1 := ∑ p ∈ range n, x p • b p

def t2 (n : ℕ) (a b : ℕ → S1) (z : V2) : SN 2 := ∑ p ∈ range n, ∑ q ∈ range n, z p q • p2 (a p) (b q)

lemma t2_l (B : SN 2 →ₗ[ℝ] SN 2 →ₗ[ℝ] ℝ) (n : ℕ) (a b : ℕ → S1) (z : V2) (g : SN 2) : B (t2 n a b z) g = S2 n fun p q => z p q * B (p2 (a p) (b q)) g := by simp [t2, S2]

lemma t2_r (B : SN 2 →ₗ[ℝ] SN 2 →ₗ[ℝ] ℝ) (n : ℕ) (a b : ℕ → S1) (z : V2) (g : SN 2) : B g (t2 n a b z) = S2 n fun p q => z p q * B g (p2 (a p) (b q)) := by simp [t2, S2]

lemma t1_t1 (B : S1 →ₗ[ℝ] S1 →ₗ[ℝ] ℝ) (n : ℕ) (b : ℕ → S1) (x y : V1) : B (t1 n b x) (t1 n b y) = S2 n fun p q => x p * B (b p) (b q) * y q := by
  rw [t1, t1, bil_sum]; /-> ⊢ ∑ i ∈ range n, ∑ j ∈ range n, (B (x i • b i)) (y j • b j) = S2 n fun p q => x p * (B (b p)) (b q) * y q -/ exact S2_congr fun _ _ _ _ => by rw [bil_ss]; /-> x✝² : x✝³ < n;  x✝ : x✝¹ < n  ⊢ x x✝³ * y x✝¹ * (B (b x✝³)) (b x✝¹) = x x✝³ * (B (b x✝³)) (b x✝¹) * y x✝¹ -/ ring

lemma t2_t1 (n : ℕ) (a b : ℕ → S1) (z : V2) : t2 n a b z = ∑ q ∈ range n, p2 (t1 n a (z · q)) (b q) := by rw [t2, sum_comm]; /-> ⊢ ∑ y ∈ range n, ∑ x ∈ range n, z x y • (p2 (a x)) (b y) = ∑ q ∈ range n, (p2 (t1 n a fun x => z x q)) (b q) -/ simp [t1]

lemma sw_t2 (n : ℕ) (b : ℕ → S1) (z : V2) : sw (t2 n b b z) = t2 n b b fun p q => z q p := by simp only [t2, map_sum, map_smul, sw_p2]; /-> ⊢ ∑ x ∈ range n, ∑ x_1 ∈ range n, z x x_1 • (p2 (b x_1)) (b x) = ∑ x ∈ range n, ∑ x_1 ∈ range n, z x_1 x • (p2 (b x)) (b x_1) -/ exact sum_comm

@[simp] lemma sw_sw (f : SN 2) : sw (sw f) = f := by ext x; /-> x : Om 2  ⊢ (sw (sw f)) x = f x -/ simp only [sw, prm_apply, pL_inv (σ := (![1, 0] : Fin 2 → Fin 2)) (by decide)]

lemma sw_ecg {G : Eg} (h : G.ok) : sw (ecg G) = ecg G.sw := by
  ext x; rw [sw, prm_apply, ecg_apply h, ecg_apply h.sw]; congr 1
  --> x : Om 2  ⊢ G.v ((pL ![1, 0]) x 0) ((pL ![1, 0]) x 1) = G.sw.v (x 0) (x 1)
  have d : G.sw.det = G.det := by simp [Eg.det, Eg.sw, mul_comm]
  have q : ∀ x y, G.sw.q x y = G.q y x := fun x y => by rw [Eg.q, d]; simp only [Eg.q, Eg.sw]; /-> x y : ℝ  ⊢ (G.a * x ^ 2 - 2 * G.b * x * y + G.c * y ^ 2) / G.det = (G.c * y ^ 2 - 2 * G.b * y * x + G.a * x ^ 2) / G.det -/ ring
  simp only [Eg.v, d, q]; /-> ⊢ rexp (-(G.q (((pL ![1, 0]) x 0).ofLp 0) (((pL ![1, 0]) x 1).ofLp 0) + G.q (((pL ![1, 0]) x 0).ofLp 1) (((pL ![1, 0]) x 1).ofLp 1) + G.q (((pL ![1, 0]) x 0).ofLp 2 - G.s) (((pL ![1, 0]) x 1).ofLp 2 - G.t))) / (π ^ 3 * (G.det * √G.det)) = rexp (-(G.q ((x 1).ofLp 0) ((x 0).ofLp 0) + G.q ((x 1).ofLp 1) ((x 0).ofLp 1) + G.q ((x 1).ofLp 2 - G.sw.t) ((x 0).ofLp 2 - G.sw.s))) / (π ^ 3 * (G.det * √G.det)) -/ rfl

def h2 (j : ℕ) (β u v : ℝ) : SN 2 →ₗ[ℝ] SN 2 →ₗ[ℝ] ℝ := qN (ht2 j β u v)

lemma h2_ps (j : ℕ) {β : ℝ} (h : 0 ≤ β) (u v : ℝ) : PS (h2 j β u v) := qN_ps (ht2_nn j h u v)

lemma h2_0 (β u v : ℝ) : h2 0 β u v = h2 0 0 u v := by unfold h2 ht2; /-> ⊢ (qN fun p => heat u (p 0) * heat v (p 1) * (Tp (p 0) + β * Tp (p 1)) ^ 0) = qN fun p => heat u (p 0) * heat v (p 1) * (Tp (p 0) + 0 * Tp (p 1)) ^ 0 -/ simp

lemma qN_one : qN (fun _ : Om N => 1) = ip w1 := by ext f g; /-> f g : SN N  ⊢ ((qN fun x => 1) f) g = ((ip w1) f) g -/ exact ip_FT f g

lemma h2_w1 : h2 0 0 0 0 = ip w1 := by unfold h2 ht2; /-> ⊢ (qN fun p => heat 0 (p 0) * heat 0 (p 1) * (Tp (p 0) + 0 * Tp (p 1)) ^ 0) = ip w1 -/ simp [qN_one]

lemma h2_T : h2 1 0 0 0 = Ti 0 := by unfold h2 ht2; /-> ⊢ (qN fun p => heat 0 (p 0) * heat 0 (p 1) * (Tp (p 0) + 0 * Tp (p 1)) ^ 1) = Ti 0 -/ simp [Ti]

lemma h2_TT (f g : SN 2) : h2 1 1 0 0 f g = Ti 0 f g + Ti 1 f g := by unfold h2 ht2; /-> ⊢ ((qN fun p => heat 0 (p 0) * heat 0 (p 1) * (Tp (p 0) + 1 * Tp (p 1)) ^ 1) f) g = ((Ti 0) f) g + ((Ti 1) f) g -/ simpa [Ti, qN_def] using ip_add (Tp_admi 0) (Tp_admi 1) (FT f) (FT g)

lemma h2_sw (j : ℕ) {u : ℝ} (h : 0 ≤ u) (f g : SN 2) : h2 j 1 u u (sw f) (sw g) = h2 j 1 u u f g :=
  qN_prm _ _ (adm_ht2 j zero_le_one h h) (adm_ht2 j zero_le_one h h) (fun x => by simp [ht2, mul_comm, add_comm]) f g

lemma w1_sw (f g : SN 2) : ip w1 (sw f) (sw g) = ip w1 f g := ip_sw adm1 adm1 (fun _ => rfl) f g

lemma Ti_sw (f g : SN 2) : Ti 1 f g = Ti 0 (sw f) (sw g) := by
  rw [Ti, Ti, sw, qN_prm ![1, 0] _ (Tp_admi 0) (Tp_admi 1) (by simp)]

lemma h2_ecg {j : ℕ} (hj : j ≤ 2) (w : ℕ) {u v : ℝ} (hu : 0 ≤ u) (hv : 0 ≤ v) {G H : Eg} (hG : G.ok) (hH : H.ok) :
    h2 j w u v (ecg G) (ecg H) = Fe j w (G.a + u + H.a) (G.b + H.b) (G.c + v + H.c) (H.s - G.s) (H.t - G.t) * gk 0 ^ 2 := by
  rw [h2, qN_ecg j hj w.cast_nonneg hu hv hG hH, Fe_eq, gk_sq]; field_simp; /-> ⊢ egj j (↑w) ((G.cv H).sh u v) = egj j ↑w { a := G.a + u + H.a, b := G.b + H.b, c := G.c + v + H.c, s := H.s - G.s, t := H.t - G.t } -/ simp only [Eg.cv, Eg.sh, add_right_comm]

lemma mul_ecg' {G : Eg} (h : G.ok) (v w : ℝ) {γ : ℝ} (hγ : 0 ≤ γ) (Z c : ℝ) :
    (E5 fun n => (if n = 5 then c else 1) * Fem n G.a G.b G.c G.s G.t v w γ Z).ok ∧
    c • mulS (gau2 v w γ Z) (ecg G) = ((if 5 = 5 then c else 1) * Fem 5 G.a G.b G.c G.s G.t v w γ Z) • ecg (E5 fun n => (if n = 5 then c else 1) * Fem n G.a G.b G.c G.s G.t v w γ Z) := by
  rw [show (E5 fun n => (if n = 5 then c else 1) * Fem n G.a G.b G.c G.s G.t v w γ Z) = G.mul v w γ Z by simp [E5, Fem, Eg.mul, Eg.det, Eg.den], mul_ecg h v w hγ, smul_smul]
  --> ⊢ (G.mul v w γ Z).ok ∧ (c * G.fac v w γ Z) • ecg (G.mul v w γ Z) = … • ecg (G.mul v w γ Z)
  exact ⟨h.mul v w hγ Z, rfl⟩

lemma h2_p2 (j : ℕ) {u v : ℝ} (hu : 0 ≤ u) (hv : 0 ≤ v) (f f' : S1) {g g' : S1} (hg : g ∈ JI rf) (hg' : g' ∈ JI rf) :
    h2 j 0 u v (p2 f g) (p2 f' g') = hT u j f f' * hT v 0 g g' := by
  rw [h2, qN_def, FT_p2, FT_p2, ip_cip (adm_ht2 j le_rfl hu hv), show ht2 j 0 u v = fun x => (fun p => heat u p * Tp p ^ j) (x 0) * (fun p => heat v p * Tp p ^ 0) (x 1) by ext x; simp [ht2]; /-> x : Om 2  ⊢ heat u (x 0) * heat v (x 1) * Tp (x 0) ^ j = heat u (x 0) * Tp (x 0) ^ j * heat v (x 1) -/ ring,
    cip_p2 (fun p => heat u p * Tp p ^ j) (fun p => heat v p * Tp p ^ 0), show cip (fun p => heat v p * Tp p ^ 0) (F1 g) (F1 g') = (hT v 0 g g' : ℝ) from cip_q1 (φ := fun T => Real.exp (-(v * T / 2)) * T ^ 0) (adm_heatT hv 0) hg hg',
    Complex.re_mul_ofReal, ← ip_cip (adm_heatT hu j)]; /-> ⊢ ((ip fun p => heat u p * Tp p ^ j) (F1 f)) (F1 f') * ((hT v 0) g) g' = ((hT u j) f) f' * ((hT v 0) g) g' -/ rfl

lemma w1_p2 (f f' : S1) {g g' : S1} (hg : g ∈ JI rf) (hg' : g' ∈ JI rf) : ip w1 (p2 f g) (p2 f' g') = ip w1 f f' * ip w1 g g' := by
  simpa only [h2_w1, hT00] using h2_p2 0 le_rfl le_rfl f f' hg hg'

lemma h2_t2 (j : ℕ) {u v : ℝ} (hu : 0 ≤ u) (hv : 0 ≤ v) {n : ℕ} {b : ℕ → S1} (hb : Fam n b) (a : ℕ → S1) (y z : V2) :
    h2 j 0 u v (t2 n a b y) (t2 n a b z) = S2 n fun q s => hT u j (t1 n a (y · q)) (t1 n a (z · s)) * hT v 0 (b q) (b s) := by
  rw [t2_t1, t2_t1, bil_sum]; /-> ⊢ ∑ i ∈ range n, ∑ j_1 ∈ range n, ((h2 j 0 u v) ((p2 (t1 n a fun x => y x i)) (b i))) ((p2 (t1 n a fun x => z x j_1)) (b j_1)) = … -/ exact S2_congr fun q a s c => h2_p2 j hu hv _ _ (hb.ji q (mem_range.2 a)) (hb.ji s (mem_range.2 c))

lemma h2_t2' (j : ℕ) {n : ℕ} {b : ℕ → S1} (hb : Fam n b) (y z : V2) :
    h2 j 0 0 0 (t2 n b b y) (t2 n b b z) = ∑ q ∈ range n, hT 0 j (t1 n b (y · q)) (t1 n b (z · q)) := by
  rw [h2_t2 j le_rfl le_rfl hb, hT00]; refine sum_congr rfl fun q a => ?_
  --> q : ℕ;  a : q ∈ range n
  --> ⊢ ∑ q_1 ∈ range n, (fun q s => ((hT 0 j) (t1 n b fun x => y x q)) (t1 n b fun x => z x s) * ((ip w1) (b q)) (b s)) q q_1 = …
  simp +contextual only [hb.on q a, mul_ite, mul_one, mul_zero, sum_ite_eq, if_pos a]

lemma Fam.t1 {n : ℕ} {b : ℕ → S1} (hb : Fam n b) (x y : V1) : ip w1 (t1 n b x) (t1 n b y) = ∑ p ∈ range n, x p * y p := by
  rw [t1_t1]; refine sum_congr rfl fun q a => ?_
  --> q : ℕ;  a : q ∈ range n
  --> ⊢ ∑ q_1 ∈ range n, (fun p q => x p * ((ip w1) (b p)) (b q) * y q) q q_1 = x q * y q
  simp +contextual only [hb.on q a, mul_ite, ite_mul, zero_mul, mul_one, mul_zero, sum_ite_eq, if_pos a]

lemma Fam.co {n : ℕ} {b : ℕ → S1} (hb : Fam n b) (x : V1) {p : ℕ} (h : p < n) : ip w1 (b p) (Pf.t1 n b x) = x p := by
  simp +contextual only [Pf.t1, bil_r, hb.on p (mem_range.2 h), mul_ite, mul_one, mul_zero, sum_ite_eq, if_pos (mem_range.2 h)]

lemma Fam.t2 {n : ℕ} {b : ℕ → S1} (hb : Fam n b) (y z : V2) : ip w1 (t2 n b b y) (t2 n b b z) = S2 n fun p q => y p q * z p q := by
  rw [← h2_w1, h2_t2' 0 hb, hT00]; simp only [hb.t1]; /-> ⊢ ∑ x ∈ range n, ∑ p ∈ range n, y p x * z p x = S2 n fun p q => y p q * z p q -/ exact sum_comm

lemma Fam.row {n : ℕ} {b : ℕ → S1} (hb : Fam n b) (j : ℕ) (f : S1) (z : V2) {r : ℕ} (h : r < n) : h2 j 0 0 0 (p2 f (b r)) (Pf.t2 n b b z) = hT 0 j f (Pf.t1 n b (z · r)) := by
  rw [t2_t1, map_sum, sum_congr rfl fun q a => by rw [h2_p2 j le_rfl le_rfl _ _ (hb.ji r (mem_range.2 h)) (hb.ji q a), hT00, hb.on r (mem_range.2 h) q a]]; /-> ⊢ (∑ q ∈ range n, ((hT 0 j) f) (Pf.t1 n b fun x => z x q) * if r = q then 1 else 0) = … -/ simp [h]

def N2 : SN 2 →ₗ[ℝ] SN 2 →ₗ[ℝ] ℝ := qN fun p => 2 * cN + (Tp (p 0) + Tp (p 1))

lemma N2_adm : Adm fun p : Om 2 => 2 * cN + (Tp (p 0) + Tp (p 1)) := (Adm.const _).add ((Tp_admi 0).add (Tp_admi 1))

lemma N2_eq (f g : SN 2) : N2 f g = 2 * cN * ip w1 f g + (Ti 0 f g + Ti 1 f g) := by
  rw [N2, qN_def, ip_add (Adm.const _) ((Tp_admi 0).add (Tp_admi 1)), ip_add (Tp_admi 0) (Tp_admi 1), ip_const, ip_FT]; /-> ⊢ 2 * cN * ((ip w1) f) g + (((ip fun p => Tp (p 0)) (FT f)) (FT g) + ((ip fun p => Tp (p 1)) (FT f)) (FT g)) = … -/ rfl

lemma N2_sw (f : SN 2) : nm N2 (sw f) = nm N2 f := by rw [nm, nm, N2_eq, N2_eq, Ti_sw, Ti_sw, sw_sw, w1_sw, add_comm (Ti 0 f f)]

def F2 (v : ℕ → ℝ) : SN 2 →ₗ[ℝ] SN 2 →ₗ[ℝ] ℝ := qN fun p => stp v (Tp (p 0)) + stp v (Tp (p 1))

lemma F2_t2 (v : ℕ → ℝ) {n : ℕ} {b : ℕ → S1} (hb : Fam n b) (z : V2) :
    F2 v (t2 n b b z) (t2 n b b z) = ∑ q ∈ range n, Fq v (t1 n b (z · q)) (t1 n b (z · q)) + ∑ q ∈ range n, Fq v (t1 n b (z q ·)) (t1 n b (z q ·)) := by
  have A := fun i : Fin 2 => stp_adm (Tp_admi i) v
  --> A : ∀ (i : Fin 2), Adm fun p => stp v (Tp (p i))
  have k : ∀ z : V2, qN (fun p : Om 2 => stp v (Tp (p 0))) (t2 n b b z) (t2 n b b z) = ∑ q ∈ range n, Fq v (t1 n b (z · q)) (t1 n b (z · q)) := fun z => by
    --> ⊢ ((qN fun p => stp v (Tp (p 0))) (t2 n b b z)) (t2 n b b z) = …
    rw [t2_t1, bil_sum]; refine sum_congr rfl fun q a => (sum_congr rfl fun s c => ?_).trans ((sum_ite_eq _ q fun s => Fq v (t1 n b (z · q)) (t1 n b (z · s))).trans (if_pos a))
    --> q : ℕ;  a : q ∈ range n;  s : ℕ;  c : s ∈ range n
    --> ⊢ ((qN fun p => stp v (Tp (p 0))) ((p2 (t1 n b fun x => z x q)) (b q))) ((p2 (t1 n b fun x => z x s)) (b s)) = if q = s then ((Fq v) (t1 n b fun x => z x q)) (t1 n b fun x => z x s) else 0
    have := cip_p2 (fun p => stp v (Tp p)) w1 (F1 (t1 n b (z · q))) (F1 (b q)) (F1 (t1 n b (z · s))) (F1 (b s))
    --> this : cip (fun x => stp v (Tp (x 0)) * w1 (x 1)) ((p2 (F1 (t1 n b fun x => z x q))) (F1 (b q))) ((p2 (F1 (t1 n b fun x => z x s))) (F1 (b s))) = cip (fun p => stp v (Tp p)) (F1 (t1 n b fun x => z x q)) (F1 (t1 n b fun x => z x s)) * cip w1 (F1 (b q)) (F1 (b s))
    rw [cip_F1, hb.con q a s c] at this; simp only [w1, mul_one] at this
    --> this : cip (fun x => stp v (Tp (x 0))) … … = … * if q = s then 1 else 0
    rw [qN_def, FT_p2, FT_p2, ip_cip (A 0), this]; /-> ⊢ (cip (fun p => stp v (Tp p)) (F1 (t1 n b fun x => z x q)) (F1 (t1 n b fun x => z x s)) * if q = s then 1 else 0).re = … -/ split_ifs <;> simp [Fq, q1_def, ip_cip (stp_adm Tp_adm v)]
  rw [← k z, ← k fun p q => z q p, ← sw_t2 n b z, sw, qN_prm ![1, 0] _ (A 0) (A 1) (by simp), F2]; simp only [qN_def]; /-> ⊢ ((ip fun p => stp v (Tp (p 0)) + stp v (Tp (p 1))) (FT (t2 n b b z))) (FT (t2 n b b z)) = ((ip fun p => stp v (Tp (p 0))) (FT (t2 n b b z))) (FT (t2 n b b z)) + ((ip fun p => stp v (Tp (p 1))) (FT (t2 n b b z))) (FT (t2 n b b z)) -/ exact ip_add (A 0) (A 1) _ _

lemma UU_admi (i : Fin N) : Adm fun x : Om N => UU (x i) := Adm.temp (UU_temp.comp (temp_proj i))

def K2 : SN 2 →ₗ[ℝ] SN 2 →ₗ[ℝ] ℝ := Ti 0 + Ti 1 + ip (fun x : Om 2 => UU (x 0)) + ip (fun x : Om 2 => UU (x 1)) + ip (KV 0)

lemma K2_eq (f g : SN 2) : K2 f g = Ti 0 f g + Ti 1 f g + ip (fun x : Om 2 => UU (x 0)) f g + ip (fun x : Om 2 => UU (x 1)) f g + ip (KV 0) f g := rfl

lemma UU_sw (f g : SN 2) : ip (fun x : Om 2 => UU (x 1)) f g = ip (fun x : Om 2 => UU (x 0)) (sw f) (sw g) := (ip_sw (UU_admi 0) (UU_admi 1) (by simp) f g).symm

lemma KV_sw (c : ℕ) (f g : SN 2) : ip (KV c) (sw f) (sw g) = ip (KV c) f g := ip_sw (KV_adm c) (KV_adm c) (fun x => by simp [KV, norm_sub_rev]) f g

lemma K2_sw (f g : SN 2) : K2 (sw f) (sw g) = K2 f g := by simp only [K2_eq, Ti_sw, UU_sw, KV_sw, sw_sw]; /-> ⊢ ((Ti 0) (sw f)) (sw g) + ((Ti 0) f) g + ((ip fun x => UU (x 0)) (sw f)) (sw g) + ((ip fun x => UU (x 0)) f) g + ((ip (KV 0)) f) g = ((Ti 0) f) g + ((Ti 0) (sw f)) (sw g) + ((ip fun x => UU (x 0)) f) g + ((ip fun x => UU (x 0)) (sw f)) (sw g) + ((ip (KV 0)) f) g -/ ring

lemma Kr_bd (c : ℕ) : ∃ C, ∀ r, |Kr c r| ≤ C := ⟨∑ k ∈ range (kn c), |kw c k|, fun r => (abs_sum_le_sum_abs _ _).trans (sum_le_sum fun k _ => by
  --> ⊢ |kw c k * rexp (-(kg c k * r ^ 2))| ≤ |kw c k|
  rw [abs_mul, Real.abs_exp]; /-> ⊢ |kw c k| * rexp (-(kg c k * r ^ 2)) ≤ |kw c k| -/ exact mul_le_of_le_one_right (abs_nonneg _) (Real.exp_le_one_iff.2 (neg_nonpos.2 (mul_nonneg (kg_nn c k) (sq_nonneg r)))))⟩

lemma UU_bd : ∃ C, ∀ x, |UU x| ≤ C := by
  obtain ⟨C, h⟩ := Kr_bd 3
  --> C : ℝ;  h : ∀ (r : ℝ), |Kr 3 r| ≤ C
  refine ⟨∑ a ∈ range 5, |-nZ a| * C, fun x => ?_⟩; rw [UU, Uf]; /-> x : Space  ⊢ |∑ a ∈ range 5, -nZ a * Kr 3 ‖x - !₂[0, 0, nP a]‖| ≤ ∑ a ∈ range 5, |(-nZ a)| * C -/ exact (abs_sum_le_sum_abs _ _).trans (sum_le_sum fun a _ => by rw [abs_mul]; /-> a : ℕ;  x✝ : a ∈ range 5  ⊢ |(-nZ a)| * |Kr 3 ‖x - !₂[0, 0, nP a]‖| ≤ |(-nZ a)| * C -/ exact mul_le_mul_of_nonneg_left (h _) (abs_nonneg _))

section
variable {V : Type*} [AddCommGroup V] [Module ℝ V] {B B' Q : V →ₗ[ℝ] V →ₗ[ℝ] ℝ}

def Bdd (Q B : V →ₗ[ℝ] V →ₗ[ℝ] ℝ) : Prop := ∃ C, ∀ f g, |B f g| ≤ C * (nm Q f * nm Q g)

lemma Bdd.add (h : Bdd Q B) (k : Bdd Q B') : Bdd Q (B + B') := by
  obtain ⟨C, h⟩ := h; obtain ⟨D, k⟩ := k; /-> C : ℝ;  h : ∀ (f g : V), |(B f) g| ≤ C * (nm Q f * nm Q g);  D : ℝ;  k : ∀ (f g : V), |(B' f) g| ≤ D * (nm Q f * nm Q g) -/ exact ⟨C + D, fun f g => (abs_add_le _ _).trans (by linarith [h f g, k f g])⟩

lemma PS.bdd (h : PS B) (k : ∀ f, nm B f ≤ nm Q f) : Bdd Q B :=
  ⟨1, fun f g => (h.cs f g).trans (by rw [one_mul]; /-> ⊢ √((B f) f) * √((B g) g) ≤ nm Q f * nm Q g -/ exact mul_le_mul (k f) (k g) (Real.sqrt_nonneg _) (nm_nonneg _))⟩

def Near (Q : V →ₗ[ℝ] V →ₗ[ℝ] ℝ) (f : V) : Filter V := Filter.comap (fun g => nm Q (g - f)) (𝓝 0)

lemma near_t (f : V) : Filter.Tendsto (fun g => nm Q (g - f)) (Near Q f) (𝓝 0) := Filter.tendsto_comap

lemma Bdd.tendsto (h : Bdd Q B) (f : V) : Filter.Tendsto (fun g => B g g) (Near Q f) (𝓝 (B f f)) := by
  obtain ⟨C, h⟩ := h
  --> C : ℝ;  h : ∀ (f g : V), |(B f) g| ≤ C * (nm Q f * nm Q g)
  rw [tendsto_iff_norm_sub_tendsto_zero]
  --> ⊢ Filter.Tendsto (fun e => ‖(B e) e - (B f) f‖) (Near Q f) (𝓝 0)
  refine squeeze_zero (fun _ => norm_nonneg _) (fun g => ?_) (((by fun_prop : Continuous fun x : ℝ => C * (x * x + 2 * x * nm Q f)).tendsto' 0 0 (by simp)).comp (near_t f))
  --> g : V  ⊢ ‖(B g) g - (B f) f‖ ≤ ((fun x => C * (x * x + 2 * x * nm Q f)) ∘ fun g => nm Q (g - f)) g
  rw [show B g g - B f f = B (g - f) (g - f) + B (g - f) f + B f (g - f) by simp; ring, Real.norm_eq_abs]
  --> ⊢ |(B (g - f)) (g - f) + (B (g - f)) f + (B f) (g - f)| ≤ …
  refine (abs_add_three _ _ _).trans ?_; simp only [Function.comp]; /-> ⊢ |(B (g - f)) (g - f)| + |(B (g - f)) f| + |(B f) (g - f)| ≤ C * (nm Q (g - f) * nm Q (g - f) + 2 * nm Q (g - f) * nm Q f) -/ linarith [h (g - f) (g - f), h (g - f) f, h f (g - f)]

lemma Bdd.ev (h : Bdd Q B) (f : V) {ε : ℝ} (hε : 0 < ε) : ∀ᶠ g in Near Q f, ∀ z, |B g z - B f z| ≤ ε * nm Q z := by
  obtain ⟨C, h⟩ := h
  --> C : ℝ;  h : ∀ (f g : V), |(B f) g| ≤ C * (nm Q f * nm Q g)
  filter_upwards [((near_t (Q := Q) f).const_mul C).eventually (gt_mem_nhds (show C * 0 < ε by simpa))] with g k z
  --> g : V;  k : C * nm Q (g - f) < ε;  z : V
  have := h (g - f) z; rw [map_sub, ← mul_assoc] at this; /-> this : |(B g - B f) z| ≤ C * nm Q (g - f) * nm Q z -/ exact this.trans (mul_le_mul_of_nonneg_right k.le (nm_nonneg _))

end

lemma ip_bdd {Q : SN N →ₗ[ℝ] SN N →ₗ[ℝ] ℝ} (k : ∀ f, nm (ip w1) f ≤ nm Q f) {μ : Om N → ℝ} (A : Adm μ) (h : ∃ C, ∀ x, |μ x| ≤ C) : Bdd Q (ip μ) := by
  obtain ⟨C, h⟩ := h
  --> C : ℝ;  h : ∀ (x : Om N), |μ x| ≤ C
  refine ⟨√(C ^ 2), fun f g => ?_⟩
  --> f g : SN N  ⊢ |((ip μ) f) g| ≤ √(C ^ 2) * (nm Q f * nm Q g)
  have := abs_le_of_quad (a := ip w1 f f) (b := ip μ f g) (c := C ^ 2 * ip w1 g g) fun t => by
    --> t : ℝ  ⊢ 2 * t * ((ip μ) f) g ≤ ((ip w1) f) f + t ^ 2 * (C ^ 2 * ((ip w1) g) g)
    have := ip_dual A adm1 (Adm.const (C ^ 2)) (fun x => ⟨one_pos, by rw [w1, one_mul, ← sq_abs]; gcongr; exact h x⟩) f (t • g)
    --> this : 2 * ((ip μ) f) (t • g) ≤ ((ip w1) f) f + ((ip fun x => C ^ 2) (t • g)) (t • g)
    rw [ip_const, bil_ss, map_smul, smul_eq_mul] at this; /-> this : 2 * (t * ((ip μ) f) g) ≤ ((ip w1) f) f + C ^ 2 * (t * t * ((ip w1) g) g) -/ linarith
  --> this : |((ip μ) f) g| ≤ √(((ip w1) f) f) * √(C ^ 2 * ((ip w1) g) g)
  rw [Real.sqrt_mul (sq_nonneg _), mul_left_comm] at this
  --> this : |((ip μ) f) g| ≤ √(C ^ 2) * (√(((ip w1) f) f) * √(((ip w1) g) g))
  exact this.trans (mul_le_mul_of_nonneg_left (mul_le_mul (k f) (k g) (Real.sqrt_nonneg _) (nm_nonneg _)) (Real.sqrt_nonneg _))

def sy (b : ℕ) (g : SN 2) : SN 2 := g + sgn b • sw g

lemma sgn_sq (b : ℕ) : sgn b * sgn b = 1 := by unfold sgn; /-> ⊢ ((if bsg b = 0 then 1 else -1) * if bsg b = 0 then 1 else -1) = 1 -/ split_ifs <;> simp

lemma sgn_abs (b : ℕ) : |sgn b| = 1 := by unfold sgn; /-> ⊢ |if bsg b = 0 then 1 else -1| = 1 -/ split_ifs <;> simp

lemma sw_sy (b : ℕ) (g : SN 2) : sw (sy b g) = sgn b • sy b g := by simp [sy, smul_smul, sgn_sq, add_comm]

def obj (f w d : ℕ) : SN 2 := ∑ k ∈ range (pn (fb f) w), ox f w d k • ecg (E5 (og f w d k))

def ob (f w : ℕ) : SN 2 := obj f w 0 + obj f w 1

def tl (f w : ℕ) : SN 2 := ob f w - t2 NO fO fO (PM f w)

def Mw (n : ℕ) : SN 2 →L[ℝ] SN 2 := mulS (gau2 1 0 (spg n) (spd n 2))

lemma Mw_p2 (n : ℕ) (f g : S1) : Mw n (p2 f g) = p2 (spM n f) g := by
  ext x; rw [Mw, spM, mulS_apply (gau2_temp _ _ (spg_nn n) _), p2_apply, p2_apply, mulS_apply (gau_temp (spg_nn n) _)]; /-> x : Om 2  ⊢ ↑(gau2 1 0 (spg n) (spd n 2) x) * (f (x 0) * g (x 1)) = ↑(gau (spg n) (spd n 2) (x 0)) * f (x 0) * g (x 1) -/ simp [gau2, mul_assoc]

lemma Mw_t2 (k n : ℕ) (b : ℕ → S1) (z : V2) : Mw k (t2 n b b z) = t2 n (fun p => spM k (b p)) b z := by simp only [t2, map_sum, map_smul, Mw_p2]

lemma Mw_id {n : ℕ} (h : spg n = 0) (f : SN 2) : Mw n f = f := by ext x; rw [Mw, mulS_apply (gau2_temp _ _ (spg_nn n) _), h]; /-> x : Om 2  ⊢ ↑(gau2 1 0 0 (spd n 2) x) * f x = f x -/ simp [gau2, gau]

def Tq2 (o : ℕ) (f : SN 2) : SN 2 := if o = 0 then f else
  compCLMOfContinuousLinearEquiv ℂ (eqv 2).symm (𝓕⁻ (compCLMOfContinuousLinearEquiv ℂ (eqv 2) (mulS (fun p : Om 2 => Tp (p 0) + Tp (p 1)) (FT f))))

lemma h2_Tq {o : ℕ} (ho : o ≤ 1) (j : ℕ) {u : ℝ} (hu : 0 ≤ u) (f g : SN 2) : h2 j 1 u u (Tq2 o f) g = h2 (j + o) 1 u u f g := by
  interval_cases o
  --> ho : 0 ≤ 1  ⊢ ((h2 j 1 u u) (Tq2 0 f)) g = ((h2 (j + 0) 1 u u) f) g
  · rfl
  --> ho : 1 ≤ 1  ⊢ ((h2 j 1 u u) (Tq2 1 f)) g = ((h2 (j + 1) 1 u u) f) g
  have : FT (Tq2 1 f) = mulS (fun p : Om 2 => Tp (p 0) + Tp (p 1)) (FT f) := by
    have c : ∀ g : 𝓢(Eu 2, ℂ), compCLMOfContinuousLinearEquiv ℂ (eqv 2) (compCLMOfContinuousLinearEquiv ℂ (eqv 2).symm g) = g := fun g => by ext x; /-> g : 𝓢(Eu 2, ℂ);  x : Eu 2  ⊢ ((compCLMOfContinuousLinearEquiv ℂ (eqv 2)) ((compCLMOfContinuousLinearEquiv ℂ (eqv 2).symm) g)) x = g x -/ simp
    ext p; rw [FT_def, Tq2, if_neg one_ne_zero, c]; /-> p : Om 2  ⊢ (𝓕 (𝓕⁻ ((compCLMOfContinuousLinearEquiv ℂ (eqv 2)) ((mulS fun p => Tp (p 0) + Tp (p 1)) (FT f))))) ((eqv 2).symm p) = ((mulS fun p => Tp (p 0) + Tp (p 1)) (FT f)) p -/ simp
  rw [h2, h2, qN_def, qN_def, this, ip_eq (adm_ht2 _ zero_le_one hu hu), ip_eq (adm_ht2 _ zero_le_one hu hu)]
  --> ⊢ ∫ (x : Om 2), ht2 j 1 u u x * dt (((mulS fun p => Tp (p 0) + Tp (p 1)) (FT f)) x) ((FT g) x) = ∫ (x : Om 2), ht2 (j + 1) 1 u u x * dt ((FT f) x) ((FT g) x)
  congr 1; ext x; rw [mulS_apply (by fun_prop)]; simp [dt, ht2]; /-> x : Om 2  ⊢ heat u (x 0) * heat u (x 1) * (Tp (x 0) + Tp (x 1)) ^ j * ((Tp (x 0) + Tp (x 1)) * ((FT f) x).re * ((FT g) x).re + (Tp (x 0) + Tp (x 1)) * ((FT f) x).im * ((FT g) x).im) = heat u (x 0) * heat u (x 1) * (Tp (x 0) + Tp (x 1)) ^ (j + 1) * (((FT f) x).re * ((FT g) x).re + ((FT f) x).im * ((FT g) x).im) -/ ring

lemma od_le (g h : ℕ) : od g h ≤ 1 := by unfold od; /-> ⊢ (if h = 3 ∧ ty g = 0 then 1 else 0) ≤ 1 -/ split_ifs <;> simp

def tv (o : ℕ) (x : ℕ → ℝ) : SN 2 := x 5 • Tq2 o (ecg (E5 x))

lemma h2_tv {o : ℕ} (ho : o ≤ 1) {j : ℕ} (hj : j ≤ 1) {u : ℝ} (hu : 0 ≤ u) {G : Eg} (hG : G.ok) {y : ℕ → ℝ} (hy : (E5 y).ok) :
    h2 j 1 u u (ecg G) (tv o y) = y 5 * Fe (j + o) 1 (G.a + u + y 0) (G.b + y 1) (G.c + u + y 2) (y 3 - G.s) (y 4 - G.t) * gk 0 ^ 2 := by
  have := h2_ecg (show j + o ≤ 2 by omega) 1 hu hu hG hy
  --> this : ((h2 (j + o) (↑1) u u) (ecg G)) (ecg (E5 y)) = Fe (j + o) 1 (G.a + u + (E5 y).a) (G.b + (E5 y).b) (G.c + u + (E5 y).c) ((E5 y).s - G.s) ((E5 y).t - G.t) * gk 0 ^ 2
  rw [Nat.cast_one] at this
  --> this : ((h2 (j + o) 1 u u) (ecg G)) (ecg (E5 y)) = …
  rw [tv, map_smul, (h2_ps _ zero_le_one _ _).symm, h2_Tq ho j hu, (h2_ps _ zero_le_one _ _).symm, this, smul_eq_mul, mul_assoc]; /-> ⊢ y 5 * (Fe (j + o) 1 (G.a + u + (E5 y).a) (G.b + (E5 y).b) (G.c + u + (E5 y).c) ((E5 y).s - G.s) ((E5 y).t - G.t) * gk 0 ^ 2) = y 5 * (… * gk 0 ^ 2) -/ rfl

def rhoF (f : ℕ) (z : SN 2) : ℝ := K2 (ob f 0) z - lam (fb f) * ip w1 (ob f 0) z + ip (KV 0) (ob f 1) z + ip w1 (ob f 2) z

lemma tiny_pos : 0 < tiny := by norm_num [tiny]

section
variable (F : Facts)
include F

lemma N2_ps : PS N2 := qN_ps fun p => by linarith [F.dims.2.2.2, Tp_nn (p 0), Tp_nn (p 1)]

lemma N2_ge {j : ℕ} (hj : j < 2) (f : SN 2) : nm (h2 j 0 0 0) f ≤ nm N2 f := by
  apply Real.sqrt_le_sqrt; rw [N2_eq]
  --> ⊢ ((h2 j 0 0 0) f) f ≤ 2 * cN * ((ip w1) f) f + (((Ti 0) f) f + ((Ti 1) f) f)
  have a := (Ti_ps 0).pos f; have b := (Ti_ps 1).pos f; have c := ps1.pos f; have := F.dims.2.2.2
  --> a : 0 ≤ ((Ti 0) f) f;  b : 0 ≤ ((Ti 1) f) f;  c : 0 ≤ ((ip w1) f) f;  this : 1 ≤ cN
  interval_cases j
  --> hj : 0 < 2  ⊢ ((h2 0 0 0 0) f) f ≤ 2 * cN * ((ip w1) f) f + (((Ti 0) f) f + ((Ti 1) f) f)
  · rw [h2_w1]; /-> ⊢ ((ip w1) f) f ≤ 2 * cN * ((ip w1) f) f + (((Ti 0) f) f + ((Ti 1) f) f) -/ nlinarith
  --> hj : 1 < 2  ⊢ ((h2 1 0 0 0) f) f ≤ 2 * cN * ((ip w1) f) f + (((Ti 0) f) f + ((Ti 1) f) f)
  · rw [h2_T]; /-> ⊢ ((Ti 0) f) f ≤ 2 * cN * ((ip w1) f) f + (((Ti 0) f) f + ((Ti 1) f) f) -/ nlinarith

lemma K2_bdd : Bdd N2 K2 := by
  have a : ∀ f, nm (ip w1) f ≤ nm N2 f := fun f => h2_w1 ▸ N2_ge F two_pos f
  have b : ∀ f, nm (Ti 0) f ≤ nm N2 f := fun f => h2_T ▸ N2_ge F one_lt_two f
  exact (((((Ti_ps 0).bdd b).add ((Ti_ps 1).bdd fun f => by rw [nm, Ti_sw, ← N2_sw]; exact b _)).add (ip_bdd a (UU_admi 0) (UU_bd.imp fun _ h _ => h _))).add
    (ip_bdd a (UU_admi 1) (UU_bd.imp fun _ h _ => h _))).add (ip_bdd a (KV_adm 0) ((Kr_bd 0).imp fun _ h _ => h _))

lemma V_hardy (r : ℝ) (hr : 0 ≤ r) : (|Kr 0 r ^ 2| - par 10) * r ^ 2 ≤ par 11 :=
  abs_hardy (f := fun r => Kr 0 r ^ 2) F.par.2.2.2.2.1 (fun r hr => by rw [abs_sq]; have := radial_ok F.r9 hr; rw [zero_div] at this; linarith) r hr

lemma VV_le (z : SN 2) : ip (fun x => KV 0 x ^ 2) z z ≤ par 10 * ip w1 z z + 4 * par 11 * (Ti 0 z z + Ti 1 z z) := by
  have m : Measurable fun x => KV 0 x ^ 2 := (KV_adm 0).1.pow_const 2
  have a := (hardyP (0 : Fin 2) 1 (by decide) m F.par.2.2.2.2.1 fun x => V_hardy F _ (norm_nonneg _)).2 z
  --> a : |((ip fun x => KV 0 x ^ 2) z) z| ≤ par 10 * ((ip w1) z) z + 8 * par 11 * ((Ti 0) z) z
  have b := (hardyP (1 : Fin 2) 0 (by decide) m F.par.2.2.2.2.1 (a := par 10) fun x => by rw [norm_sub_rev]; exact V_hardy F _ (norm_nonneg _)).2 z
  --> b : |((ip fun x => KV 0 x ^ 2) z) z| ≤ par 10 * ((ip w1) z) z + 8 * par 11 * ((Ti 1) z) z
  linarith [le_abs_self (ip (fun x => KV 0 x ^ 2) z z)]

omit F in
lemma VV_eq (z : SN 2) : ip w1 (mulS (KV 0) z) (mulS (KV 0) z) = ip (fun x => KV 0 x ^ 2) z z := by
  rw [ip_eq adm1, ip_eq (Adm.temp (μ := fun x => KV 0 x ^ 2) ((KV_temp 0).pow 2))]; congr 1; ext x; simp [mulS_apply (KV_temp 0), w1, dt]; /-> x : Om 2  ⊢ KV 0 x * (z x).re * (KV 0 x * (z x).re) + KV 0 x * (z x).im * (KV 0 x * (z x).im) = KV 0 x ^ 2 * ((z x).re * (z x).re + (z x).im * (z x).im) -/ ring

lemma eg_ok {b k : ℕ} (hb : b < NB) (h : k < po b 3 + pn b 3) : (E5 (eg (go b + k))).ok := F.eg _ (by have := (F.go b hb).1; /-> this : go b + po b 3 + pn b 3 ≤ NE  ⊢ go b + k < NE -/ omega)

lemma og_ok {f w k : ℕ} (hf : f < NF) (hw : w < 4) (d : ℕ) (h : k ∈ range (pn (fb f) w)) : (E5 (og f w d k)).ok := by
  have := eg_ok F (F.fb f hf) (k := po (fb f) w + k) (by rw [mem_range] at h; /-> h : k < pn (fb f) w  ⊢ po (fb f) w + k < po (fb f) 3 + pn (fb f) 3 -/ interval_cases w <;> simp [po] <;> omega)
  --> this : (E5 (eg (go (fb f) + (po (fb f) w + k)))).ok
  rcases d with _ | d; /-> ⊢ (E5 (og f w 0 k)).ok -/ exacts [this, this.sw]

lemma obj_sw {f w : ℕ} (hf : f < NF) (hw : w < 4) : obj f w 1 = sgn (fb f) • sw (obj f w 0) := by
  rw [obj, obj, map_sum, smul_sum]; refine sum_congr rfl fun k h => ?_
  --> k : ℕ;  h : k ∈ range (pn (fb f) w)
  --> ⊢ ox f w 1 k • ecg (E5 (og f w 1 k)) = sgn (fb f) • sw (ox f w 0 k • ecg (E5 (og f w 0 k)))
  rw [map_smul, sw_ecg (og_ok F hf hw 0 h), smul_smul]; congr 1; /-> ⊢ ox f w 1 k = sgn (fb f) * ox f w 0 k -/ simp [ox, mul_comm]

lemma ob_sy {f w : ℕ} (hf : f < NF) (hw : w < 4) : ob f w = sy (fb f) (obj f w 0) := by rw [ob, obj_sw F hf hw, sy]

lemma XM_eq {n p q : ℕ} (hn : n < NN) (hp : p < NO) (hq : q < NO) :
    h2 (spj (dd n 2)) 0 (spu (dd n 2)) (spu (dd n 3)) (p2 (spM (dd n 2) (fO p)) (fO q)) (Mw (dd n 2) (ob (dd n 0) (dd n 1))) = XM n p q := by
  obtain ⟨hf, hw, -, -, j0, g0, xi⟩ := F.dd.2 n hn
  --> hf : dd n 0 < NF;  hw : dd n 1 < 4;  j0 : spj (dd n 3) = 0;  g0 : spg (dd n 3) = 0
  --> xi : ∀ d < dsym n, ∀ k < pn (fb (dd n 0)) (dd n 1), xid (xo (2 * n + d) + k) = 2 * n + d
  have k1 : ∀ {m m' u v : ℕ}, ndist m 16 < NS → ndist m' 16 < NS → u ∈ range (npe (ndist m 16)) → v ∈ range (npe (ndist m' 16)) → ∀ d < dsym n,
      h2 (spj (dd n 2)) 0 (spu (dd n 2)) (spu (dd n 3)) (p2 (spM (dd n 2) (pm m (P3 (pp (ndist m 16) u)))) (pm m' (P3 (pp (ndist m' 16) v)))) (Mw (dd n 2) (obj (dd n 0) (dd n 1) d))
        = if m + m' = 32 then XP (2 * n + d) (ndist m 16) v u else 0 := by
    intro m m' u v s s' a b d hd
    --> m m' u v : ℕ;  s : ndist m 16 < NS;  s' : ndist m' 16 < NS;  a : u ∈ range (npe (ndist m 16))
    --> b : v ∈ range (npe (ndist m' 16));  d : ℕ;  hd : d < dsym n
    have d2 : d < 2 := by unfold dsym at hd; /-> hd : d < if dd n 2 = dd n 3 then 1 else 2 -/ split_ifs at hd <;> omega
    have o := ppe_ok F s a; have o' := ppe_ok F s' b
    --> o : (P3 (pp (ndist m 16) u)).ok;  o' : (P3 (pp (ndist m' 16) v)).ok
    rw [obj, map_sum (Mw _), map_sum, spM, mul_pm _ o (spg_nn _)]
    --> ⊢ ∑ x ∈ range (pn (fb (dd n 0)) (dd n 1)), (… ((p2 (Fm 3 (ndist m 16) (P3 (pp (ndist m 16) u)).A (P3 (pp (ndist m 16) u)).B (P3 (pp (ndist m 16) u)).Z (spg (dd n 2)) (spd (dd n 2) 2) • pm m ((P3 (pp (ndist m 16) u)).mul (spg (dd n 2)) (spd (dd n 2) 2)))) (pm m' (P3 (pp (ndist m' 16) v))))) ((Mw (dd n 2)) (ox (dd n 0) (dd n 1) d x • ecg (E5 (og (dd n 0) (dd n 1) d x)))) = …
    refine (sum_congr rfl fun k hk => ?_).trans (b := ∑ k ∈ range (pn (fb (dd n 0)) (dd n 1)), if m + m' = 32 then sm (dd n 2) (ndist m 16) u 3 * (XC (peo (ndist m 16) + v) (xo (2 * n + d) + k) 3 *
      Fg (spj (dd n 2)) (ndist m 16) (sm (dd n 2) (ndist m 16) u 0 + spu (dd n 2) + XC (peo (ndist m 16) + v) (xo (2 * n + d) + k) 0) (sm (dd n 2) (ndist m 16) u 1 + spu (dd n 2) + XC (peo (ndist m 16) + v) (xo (2 * n + d) + k) 1)
        (sm (dd n 2) (ndist m 16) u 2 - XC (peo (ndist m 16) + v) (xo (2 * n + d) + k) 2)) else 0) ?_
    --> k : ℕ;  hk : k ∈ range (pn (fb (dd n 0)) (dd n 1))  ⊢ (long)
    · obtain ⟨g1, g2⟩ : (E5 (wg n d k)).ok ∧ ox (dd n 0) (dd n 1) d k • Mw (dd n 2) (ecg (E5 (og (dd n 0) (dd n 1) d k))) = wg n d k 5 • ecg (E5 (wg n d k)) := mul_ecg' (og_ok F hf hw d hk) 1 0 (spg_nn _) _ _
      rw [map_smul (Mw _), g2, map_smul p2, LinearMap.smul_apply, bil_ss, h2, pm, pm, qN_con _ (spu_nn _) (spu_nn _) g1 _ o', q1_prim _ (spj_le _) _ _ (o.mul (spg_nn _) _) (g1.con (o'.sh (spu_nn _))) (spu_nn _)]
      by_cases e : m + m' = 32
      --> e : m + m' = 32  ⊢ (long)
      · have es : ndist m' 16 = ndist m 16 := by unfold ndist; /-> ⊢ m' - 16 + (16 - m') = m - 16 + (16 - m) -/ omega
        rw [es] at b
        --> b : v ∈ range (npe (ndist m 16))  ⊢ (long)
        have X : ∀ c, XC (peo (ndist m 16) + v) (xo (2 * n + d) + k) c = (if c = 3 then wg n d k 5 else 1) * Fc c (ndist m 16) (wg n d k 0) (wg n d k 1) (wg n d k 2) (wg n d k 3) (wg n d k 4) (pp (ndist m 16) v 0 + spu (dd n 3)) (pp (ndist m 16) v 1 + spu (dd n 3)) (pp (ndist m 16) v 2) := fun c => by
          --> c : ℕ
          --> ⊢ XC (peo (ndist m 16) + v) (xo (2 * n + d) + k) c = (if c = 3 then wg n d k 5 else 1) * Fc c (ndist m 16) (wg n d k 0) (wg n d k 1) (wg n d k 2) (wg n d k 3) (wg n d k 4) (pp (ndist m 16) v 0 + spu (dd n 3)) (pp (ndist m 16) v 1 + spu (dd n 3)) (pp (ndist m 16) v 2)
          simp only [XC, wgt, xi d hd k (mem_range.1 hk), F.pes _ s v (mem_range.1 b), Nat.add_sub_cancel_left, show (2 * n + d) / 2 = n by omega, show (2 * n + d) % 2 = d by omega]
        rw [if_pos e, if_pos (by omega), nd_eq, nd_eq, es]
        simp [X, Fc, Fg_eq, gr, Eg.cf, Eg.con, E5, P3, Pm.sh, Pm.mul, sm, Fm, Fn_eq, add_right_comm _ (spu (dd n 2))]; ring
      --> e : ¬m + m' = 32  ⊢ (long)
      · rw [if_neg e, if_neg (by omega)]; /-> ⊢ … * wg n d k 5 * ((E5 (wg n d k)).cf (↑m' - 16).natAbs ((P3 (pp (ndist m' 16) v)).sh (spu (dd n 3))) * 0) = 0 -/ simp
    · split_ifs with e
      --> e : m + m' = 32  ⊢ (long)
      · have es : ndist m' 16 = ndist m 16 := by unfold ndist; omega
        rw [XP, if_pos ⟨mem_range.1 a, mem_range.1 (es ▸ b), by rw [show (2 * n + d) / 2 = n by omega]; omega⟩]; simp only [xpf, mul_sum, show (2 * n + d) / 2 = n by omega]
      --> e : ¬m + m' = 32  ⊢ ∑ x ∈ range (pn (fb (dd n 0)) (dd n 1)), 0 = 0
      · simp
  have k2 : ∀ u ∈ range (npe (sec p)), ∀ v ∈ range (npe (sec q)),
      h2 (spj (dd n 2)) 0 (spu (dd n 2)) (spu (dd n 3)) (p2 (spM (dd n 2) (pm (mo p) (P3 (pp (sec p) u)))) (pm (mo q) (P3 (pp (sec q) v)))) (Mw (dd n 2) (ob (dd n 0) (dd n 1)))
        = if mo p + mo q = 32 then XP (2 * n) (sec p) v u + if dsym n = 1 then sgn (fb (dd n 0)) * XP (2 * n) (sec p) u v else XP (2 * n + 1) (sec p) v u else 0 := by
    intro u a v b
    --> u : ℕ;  a : u ∈ range (npe (sec p));  v : ℕ;  b : v ∈ range (npe (sec q))
    have d0 : 0 < dsym n := by unfold dsym; /-> ⊢ 0 < if dd n 2 = dd n 3 then 1 else 2 -/ split_ifs <;> omega
    rw [ob, map_add (Mw _), map_add, sec, sec, k1 (sec_lt F hp) (sec_lt F hq) a b 0 d0]
    --> ⊢ (if mo p + mo q = 32 then XP (2 * n + 0) (ndist (mo p) 16) v u else 0) + (… ((p2 ((spM (dd n 2)) (pm (mo p) (P3 (pp (ndist (mo p) 16) u))))) (pm (mo q) (P3 (pp (ndist (mo q) 16) v))))) ((Mw (dd n 2)) (obj (dd n 0) (dd n 1) 1)) = if mo p + mo q = 32 then XP (2 * n) (ndist (mo p) 16) v u + if dsym n = 1 then sgn (fb (dd n 0)) * XP (2 * n) (ndist (mo p) 16) u v else XP (2 * n + 1) (ndist (mo p) 16) v u else 0
    by_cases e : dd n 2 = dd n 3
    --> e : dd n 2 = dd n 3
    · have := k1 (sec_lt F hq) (sec_lt F hp) b a 0 d0
      --> this : ((h2 (spj (dd n 2)) 0 (spu (dd n 2)) (spu (dd n 3))) ((p2 ((spM (dd n 2)) (pm (mo q) (P3 (pp (ndist (mo q) 16) v))))) (pm (mo p) (P3 (pp (ndist (mo p) 16) u))))) ((Mw (dd n 2)) (obj (dd n 0) (dd n 1) 0)) = if mo q + mo p = 32 then XP (2 * n + 0) (ndist (mo q) 16) u v else 0
      rw [e, j0, Mw_id g0, spM_id g0] at this ⊢
      --> this : ((h2 0 0 (spu (dd n 3)) (spu (dd n 3))) ((p2 …) …)) (obj (dd n 0) (dd n 1) 0) = …
      --> ⊢ … + ((h2 0 0 (spu (dd n 3)) (spu (dd n 3))) ((p2 …) …)) (obj (dd n 0) (dd n 1) 1) = …
      rw [← h2_0 1, ← h2_sw 0 (spu_nn _), sw_p2, h2_0] at this
      --> this : (… ((p2 …) (pm (mo q) (P3 (pp (ndist (mo q) 16) v))))) (sw (obj (dd n 0) (dd n 1) 0)) = …
      rw [obj_sw F hf hw, map_smul, this, dsym, if_pos e, add_comm (mo q), if_pos rfl]; split_ifs with c
      --> c : mo p + mo q = 32
      --> ⊢ … + sgn (fb (dd n 0)) • XP (2 * n + 0) (ndist (mo q) 16) u v = XP (2 * n) (ndist (mo p) 16) v u + …
      · rw [show ndist (mo q) 16 = ndist (mo p) 16 by unfold ndist; omega]; /-> ⊢ … + sgn (fb (dd n 0)) • XP (2 * n + 0) (ndist (mo p) 16) u v = … -/ rfl
      --> c : ¬mo p + mo q = 32  ⊢ 0 + sgn (fb (dd n 0)) • 0 = 0
      · simp
    --> e : ¬dd n 2 = dd n 3
    · rw [k1 (sec_lt F hp) (sec_lt F hq) a b 1 (by simp [dsym, e])]; /-> ⊢ (… + if mo p + mo q = 32 then … else 0) = if mo p + mo q = 32 then XP (2 * n) (ndist (mo p) 16) v u + if dsym n = 1 then sgn (fb (dd n 0)) * XP (2 * n) (ndist (mo p) 16) u v else XP (2 * n + 1) (ndist (mo p) 16) v u else 0 -/ by_cases c : mo p + mo q = 32 <;> simp [dsym, e, c]
  rw [fO_eq F hq, map_sum (p2 _), map_sum (h2 _ _ _ _), LinearMap.sum_apply, fO_eq F hp]
  --> ⊢ ∑ d ∈ range (npe (sec q)), (… ((p2 ((spM (dd n 2)) (∑ u ∈ range (npe (sec p)), CC (sec p) (ix p) u • pm (mo p) (P3 (pp (sec p) u))))) (CC (sec q) (ix q) d • pm (mo q) (P3 (pp (sec q) d))))) … = XM n p q
  simp +contextual only [map_sum, map_smul, LinearMap.sum_apply, LinearMap.smul_apply, smul_eq_mul, k2]
  --> ⊢ (∑ x ∈ range (npe (sec q)), CC (sec q) (ix q) x * ∑ x_1 ∈ range (npe (sec p)), CC (sec p) (ix p) x_1 * if mo p + mo q = 32 then XP (2 * n) (sec p) x x_1 + if dsym n = 1 then sgn (fb (dd n 0)) * XP (2 * n) (sec p) x_1 x else XP (2 * n + 1) (sec p) x x_1 else 0) = XM n p q
  rw [XM]; by_cases c : mo p + mo q = 32
  --> c : mo p + mo q = 32
  --> ⊢ … = if mo p + mo q = 32 then ∑ v ∈ range (npe (sec p)), CC (sec p) (ix q) v * XH n (sec p) (ix p) v else 0
  · simp only [c, if_true, show sec q = sec p by unfold sec ndist; omega]; /-> ⊢ ∑ x ∈ range (npe (sec p)), CC (sec p) (ix q) x * ∑ x_1 ∈ range (npe (sec p)), CC (sec p) (ix p) x_1 * (XP (2 * n) (sec p) x x_1 + …) = … -/ exact sum_congr rfl fun v b => by rw [XH, if_pos (⟨(F.mo p hp).2.2.2, mem_range.1 b⟩ : _ ∧ _)]
  --> c : ¬mo p + mo q = 32
  --> ⊢ … = if mo p + mo q = 32 then ∑ v ∈ range (npe (sec p)), CC (sec p) (ix q) v * XH n (sec p) (ix p) v else 0
  · simp [c]

omit F in
lemma dd_lo {f w : ℕ} (hf : f < NF) (hw : w < 4) : dd (4 * f + w) 0 = f ∧ dd (4 * f + w) 1 = w ∧ dd (4 * f + w) 2 = 0 ∧ dd (4 * f + w) 3 = 0 := by
  simp [dd, show 4 * f + w < 4 * NF by omega]; /-> ⊢ (4 * f + w) / 4 = f ∧ w < 4 -/ omega

omit F in
lemma sp01 {j : ℕ} (h : j < 2) : spj j = j ∧ spu j = 0 ∧ spg j = 0 := by simp [spj, spu, spg, h, show j < NK + 2 by omega]

lemma PM_eq {f w p q : ℕ} (hf : f < NF) (hw : w < 4) (hp : p < NO) (hq : q < NO) : ip w1 (p2 (fO p) (fO q)) (ob f w) = PM f w p q := by
  have := XM_eq F (n := 4 * f + w) (by have := F.dd.1; omega) hp hq
  --> this : ((h2 (spj (dd (4 * f + w) 2)) 0 (spu (dd (4 * f + w) 2)) (spu (dd (4 * f + w) 3))) ((p2 ((spM (dd (4 * f + w) 2)) (fO p))) (fO q))) ((Mw (dd (4 * f + w) 2)) (ob (dd (4 * f + w) 0) (dd (4 * f + w) 1))) = XM (4 * f + w) p q
  simpa only [dd_lo hf hw, sp01 two_pos, h2_w1, spM_id (sp01 two_pos).2.2, Mw_id (sp01 two_pos).2.2, PM] using this

lemma PM_sw {f w p q : ℕ} (hf : f < NF) (hw : w < 4) (hp : p < NO) (hq : q < NO) : PM f w q p = sgn (fb f) * PM f w p q := by
  rw [← PM_eq F hf hw hp hq, ← PM_eq F hf hw hq hp, ← w1_sw, sw_p2, ob_sy F hf hw, sw_sy, map_smul]; /-> ⊢ sgn (fb f) • ((ip w1) ((p2 (fO p)) (fO q))) (sy (fb f) (obj f w 0)) = sgn (fb f) * ((ip w1) ((p2 (fO p)) (fO q))) (sy (fb f) (obj f w 0)) -/ rfl

lemma tl_sw {f w : ℕ} (hf : f < NF) (hw : w < 4) : sw (tl f w) = sgn (fb f) • tl f w := by
  rw [tl, map_sub, ob_sy F hf hw, sw_sy, smul_sub, sw_t2]; congr 1; simp only [t2, smul_sum, smul_smul]
  --> ⊢ ∑ x ∈ range NO, ∑ x_1 ∈ range NO, PM f w x_1 x • (p2 (fO x)) (fO x_1) = ∑ x ∈ range NO, ∑ x_1 ∈ range NO, (sgn (fb f) * PM f w x x_1) • (p2 (fO x)) (fO x_1)
  exact sum_congr rfl fun p a => sum_congr rfl fun q b => by rw [PM_sw F hf hw (mem_range.1 a) (mem_range.1 b)]

lemma tl_orth {f w : ℕ} (hf : f < NF) (hw : w < 4) (z : V2) : ip w1 (tl f w) (t2 NO fO fO z) = 0 := by
  rw [ip_symm, tl, map_sub, (fO_fam F).t2, t2_l, sub_eq_zero]; /-> ⊢ (S2 NO fun p q => z p q * ((ip w1) ((p2 (fO p)) (fO q))) (ob f w)) = S2 NO fun p q => z p q * PM f w p q -/ exact S2_congr fun p a q b => by rw [PM_eq F hf hw a b]

lemma DI_eq {n f w a b : ℕ} (h : isd n f w a b = 0) : h2 (spj a) 0 (spu a) (spu b) (Mw a (tl f w)) (Mw a (tl f w)) = DI n := by
  simp only [isd, ite_eq_left_iff, one_ne_zero, imp_false, not_not] at h
  --> h : n < NN ∧ dd n 0 = f ∧ dd n 1 = w ∧ dd n 2 = a ∧ dd n 3 = b
  obtain ⟨hn, rfl, rfl, rfl, rfl⟩ := h
  --> hn : n < NN
  --> ⊢ ((h2 (spj (dd n 2)) 0 (spu (dd n 2)) (spu (dd n 3))) ((Mw (dd n 2)) (tl (dd n 0) (dd n 1)))) ((Mw (dd n 2)) (tl (dd n 0) (dd n 1))) = DI n
  obtain ⟨hf, hw, s2, s3, j0, g0, -⟩ := F.dd.2 n hn
  --> hf : dd n 0 < NF;  hw : dd n 1 < 4;  s2 : dd n 2 < NSP;  s3 : dd n 3 < NSP;  j0 : spj (dd n 3) = 0
  --> g0 : spg (dd n 3) = 0
  have P := h2_ps (spj (dd n 2)) le_rfl (spu (dd n 2)) (spu (dd n 3))
  --> P : PS (h2 (spj (dd n 2)) 0 (spu (dd n 2)) (spu (dd n 3)))
  rw [tl, map_sub (Mw _), P.sub_self, Mw_t2, DI]; congr 1; congr 1
  --> ⊢ (… ((Mw (dd n 2)) (ob (dd n 0) (dd n 1)))) ((Mw (dd n 2)) (ob (dd n 0) (dd n 1))) = DE n
  · have g : ∀ d, ∀ k ∈ range (pn (fb (dd n 0)) (dd n 1)), (E5 (wg n d k)).ok ∧ ox (dd n 0) (dd n 1) d k • Mw (dd n 2) (ecg (E5 (og (dd n 0) (dd n 1) d k))) = wg n d k 5 • ecg (E5 (wg n d k)) :=
      fun d k hk => mul_ecg' (og_ok F hf hw d hk) 1 0 (spg_nn _) _ _
    rw [show Mw (dd n 2) (ob (dd n 0) (dd n 1)) = ∑ k ∈ range (pn (fb (dd n 0)) (dd n 1)), ∑ d ∈ range 2, wg n d k 5 • ecg (E5 (wg n d k)) by
      rw [ob, obj, obj, ← sum_add_distrib, map_sum]; /-> ⊢ ∑ x ∈ range (pn (fb (dd n 0)) (dd n 1)), (Mw (dd n 2)) (ox (dd n 0) (dd n 1) 0 x • ecg (E5 (og (dd n 0) (dd n 1) 0 x)) + ox (dd n 0) (dd n 1) 1 x • ecg (E5 (og (dd n 0) (dd n 1) 1 x))) = … -/ exact sum_congr rfl fun k hk => by simp [sum_range_succ, (g _ k hk).2]]
    --> ⊢ (… (∑ k ∈ range (pn (fb (dd n 0)) (dd n 1)), ∑ d ∈ range 2, wg n d k 5 • ecg (E5 (wg n d k)))) (∑ k ∈ range (pn (fb (dd n 0)) (dd n 1)), ∑ d ∈ range 2, wg n d k 5 • ecg (E5 (wg n d k))) = DE n
    refine P.sum_tri _ _ (fun k l => (∑ d ∈ range 2, ∑ e ∈ range 2, wg n d k 5 * wg n e l 5 * Fe (spj (dd n 2)) 0 (wg n d k 0 + spu (dd n 2) + wg n e l 0) (wg n d k 1 + wg n e l 1) (wg n d k 2 + spu (dd n 3) + wg n e l 2) (wg n e l 3 - wg n d k 3) (wg n e l 4 - wg n d k 4)) * gk 0 ^ 2) fun k a l b => ?_
    --> k : ℕ;  a : k < pn (fb (dd n 0)) (dd n 1);  l : ℕ;  b : l ≤ k
    --> ⊢ (… (∑ d ∈ range 2, wg n d k 5 • ecg (E5 (wg n d k)))) (∑ d ∈ range 2, wg n d l 5 • ecg (E5 (wg n d l))) = (∑ d ∈ range 2, ∑ e ∈ range 2, wg n d k 5 * wg n e l 5 * Fe (spj (dd n 2)) 0 (wg n d k 0 + spu (dd n 2) + wg n e l 0) (wg n d k 1 + wg n e l 1) (wg n d k 2 + spu (dd n 3) + wg n e l 2) (wg n e l 3 - wg n d k 3) (wg n e l 4 - wg n d k 4)) * gk 0 ^ 2
    rw [bil_sum]; simp only [sum_mul]; refine sum_congr rfl fun d _ => sum_congr rfl fun e _ => ?_
    --> d : ℕ;  x✝¹ : d ∈ range 2;  e : ℕ;  x✝ : e ∈ range 2
    --> ⊢ (… (wg n d k 5 • ecg (E5 (wg n d k)))) (wg n e l 5 • ecg (E5 (wg n e l))) = … * gk 0 ^ 2
    have := h2_ecg (spj_le (dd n 2)) 0 (spu_nn (dd n 2)) (spu_nn (dd n 3)) (g d k (mem_range.2 a)).1 (g e l (mem_range.2 (by omega))).1
    --> this : ((h2 (spj (dd n 2)) (↑0) (spu (dd n 2)) (spu (dd n 3))) (ecg (E5 (wg n d k)))) (ecg (E5 (wg n e l))) = Fe (spj (dd n 2)) 0 ((E5 (wg n d k)).a + spu (dd n 2) + (E5 (wg n e l)).a) ((E5 (wg n d k)).b + (E5 (wg n e l)).b) ((E5 (wg n d k)).c + spu (dd n 3) + (E5 (wg n e l)).c) ((E5 (wg n e l)).s - (E5 (wg n d k)).s) ((E5 (wg n e l)).t - (E5 (wg n d k)).t) * gk 0 ^ 2
    rw [Nat.cast_zero] at this; rw [bil_ss, this, ← mul_assoc]; /-> this : ((h2 (spj (dd n 2)) 0 (spu (dd n 2)) (spu (dd n 3))) (ecg (E5 (wg n d k)))) (ecg (E5 (wg n e l))) = …  ⊢ wg n d k 5 * wg n e l 5 * Fe (spj (dd n 2)) 0 ((E5 (wg n d k)).a + spu (dd n 2) + (E5 (wg n e l)).a) ((E5 (wg n d k)).b + (E5 (wg n e l)).b) ((E5 (wg n d k)).c + spu (dd n 3) + (E5 (wg n e l)).c) ((E5 (wg n e l)).s - (E5 (wg n d k)).s) ((E5 (wg n e l)).t - (E5 (wg n d k)).t) * gk 0 ^ 2 = … -/ rfl
  --> ⊢ 2 * (… (t2 NO (fun p => (spM (dd n 2)) (fO p)) fO (PM (dd n 0) (dd n 1)))) ((Mw (dd n 2)) (ob (dd n 0) (dd n 1))) = 2 * ∑ p ∈ range NO, ∑ q ∈ range NO, PM (dd n 0) (dd n 1) p q * XM n p q
  · rw [t2_l]; congr 1; /-> ⊢ (S2 NO fun p q => PM (dd n 0) (dd n 1) p q * (… ((p2 ((spM (dd n 2)) (fO p))) (fO q))) …) = … -/ exact S2_congr fun p a q b => by rw [XM_eq F hn a b]
  --> ⊢ (… (t2 NO (fun p => (spM (dd n 2)) (fO p)) fO (PM (dd n 0) (dd n 1)))) (t2 NO (fun p => (spM (dd n 2)) (fO p)) fO (PM (dd n 0) (dd n 1))) = ∑ p ∈ range NO, ∑ q ∈ range NO, (∑ i ∈ range (cn (mo p)), OM (dd n 2) p (st (mo p) + i) * PM (dd n 0) (dd n 1) (st (mo p) + i) q) * ∑ i ∈ range (cn (mo q)), OM (dd n 3) q (st (mo q) + i) * PM (dd n 0) (dd n 1) p (st (mo q) + i)
  · rw [h2_t2 _ (spu_nn _) (spu_nn _) (fO_fam F), S2_congr fun _ _ _ _ => congrArg (· * _) ((hT_ps _ _).symm _ _)]; simp only [t1_t1]
    --> ⊢ (S2 NO fun x x_1 => (S2 NO fun p q => PM (dd n 0) (dd n 1) p x_1 * ((hT (spu (dd n 2)) (spj (dd n 2))) ((spM (dd n 2)) (fO p))) ((spM (dd n 2)) (fO q)) * PM (dd n 0) (dd n 1) q x) * ((hT (spu (dd n 3)) 0) (fO x)) (fO x_1)) = …
    have B : ∀ k, ∀ p < NO, ∀ x : V1, ∑ i ∈ range (cn (mo p)), OM k p (st (mo p) + i) * x (st (mo p) + i) = ∑ r ∈ range NO, OM k p r * x r := fun k p hp x =>
      (sum_blk F (by have := (F.mo p hp).1; omega) (fun r => OM k p r * x r) fun r _ e => by simp [OM, e.symm]).symm
    refine Eq.trans ?_ (S2_congr fun p a q b => (congrArg₂ (· * ·) (B (dd n 2) p a (PM (dd n 0) (dd n 1) · q)) (B (dd n 3) q b (PM (dd n 0) (dd n 1) p))).symm)
    --> ⊢ … = S2 NO fun p q => (∑ r ∈ range NO, OM (dd n 2) p r * PM (dd n 0) (dd n 1) r q) * ∑ r ∈ range NO, OM (dd n 3) q r * PM (dd n 0) (dd n 1) p r
    conv_rhs => rw [S2_comm]
    --> ⊢ … = S2 NO fun p q => (∑ r ∈ range NO, OM (dd n 2) q r * PM (dd n 0) (dd n 1) r p) * ∑ r ∈ range NO, OM (dd n 3) p r * PM (dd n 0) (dd n 1) q r
    refine sum_congr rfl fun q hq => ?_
    --> q : ℕ;  hq : q ∈ range NO
    --> ⊢ ∑ q_1 ∈ range NO, (fun x x_1 => …) q q_1 = ∑ q_1 ∈ range NO, (fun p q => …) q q_1
    simp only [S2, sum_mul, mul_sum]; rw [sum_comm]
    --> ⊢ ∑ y ∈ range NO, ∑ x ∈ range NO, ∑ i ∈ range NO, PM (dd n 0) (dd n 1) y x * ((hT (spu (dd n 2)) (spj (dd n 2))) ((spM (dd n 2)) (fO y))) ((spM (dd n 2)) (fO i)) * PM (dd n 0) (dd n 1) i q * ((hT (spu (dd n 3)) 0) (fO q)) (fO x) = ∑ x ∈ range NO, ∑ x_1 ∈ range NO, ∑ i ∈ range NO, OM (dd n 2) x i * PM (dd n 0) (dd n 1) i q * (OM (dd n 3) q x_1 * PM (dd n 0) (dd n 1) x x_1)
    refine sum_congr rfl fun p hp => sum_congr rfl fun s hs => sum_congr rfl fun r hr => ?_
    --> p : ℕ;  hp : p ∈ range NO;  s : ℕ;  hs : s ∈ range NO;  r : ℕ;  hr : r ∈ range NO
    --> ⊢ PM (dd n 0) (dd n 1) p s * ((hT (spu (dd n 2)) (spj (dd n 2))) ((spM (dd n 2)) (fO p))) ((spM (dd n 2)) (fO r)) * PM (dd n 0) (dd n 1) r q * ((hT (spu (dd n 3)) 0) (fO q)) (fO s) = OM (dd n 2) p r * PM (dd n 0) (dd n 1) r q * (OM (dd n 3) q s * PM (dd n 0) (dd n 1) p s)
    have l := fun {p} (h : p ∈ range NO) => ltA F (mem_range.1 h)
    --> l : ∀ {p : ℕ}, p ∈ range NO → p < NA
    rw [OM_sp F s2 (l hp) (l hr), ← OM_sp' F s3 g0 (l hq) (l hs), j0]; /-> ⊢ PM (dd n 0) (dd n 1) p s * OM (dd n 2) p r * PM (dd n 0) (dd n 1) r q * … = … * (((hT (spu (dd n 3)) 0) (fO q)) (fO s) * PM (dd n 0) (dd n 1) p s) -/ ring

lemma DI_0 {f w : ℕ} (hf : f < NF) (hw : w < 4) : ip w1 (tl f w) (tl f w) = DI (4 * f + w) := by
  have := DI_eq F (n := 4 * f + w) (f := f) (w := w) (a := 0) (b := 0) (if_pos ⟨by have := F.dd.1; omega, dd_lo hf hw⟩)
  --> this : ((h2 (spj 0) 0 (spu 0) (spu 0)) ((Mw 0) (tl f w))) ((Mw 0) (tl f w)) = DI (4 * f + w)
  simpa only [sp01 two_pos, h2_w1, Mw_id (sp01 two_pos).2.2] using this

lemma DI_1 {n f w : ℕ} (h : isd n f w 1 0 = 0) : Ti 0 (tl f w) (tl f w) = DI n := by
  simpa only [sp01 two_pos, sp01 one_lt_two, h2_T, Mw_id (sp01 one_lt_two).2.2] using DI_eq F h

lemma NT_eq {f j : ℕ} (hf : f < NF) (hj : j < 2) : NT f j = nm (h2 j 0 0 0) (tl f 0) + tiny := by
  interval_cases j
  --> hj : 0 < 2  ⊢ NT f 0 = nm (h2 0 0 0 0) (tl f 0) + tiny
  · rw [h2_w1, nm, DI_0 F hf (by omega)]; /-> ⊢ NT f 0 = √(DI (4 * f + 0)) + tiny -/ rfl
  --> hj : 1 < 2  ⊢ NT f 1 = nm (h2 1 0 0 0) (tl f 0) + tiny
  · rw [h2_T, nm, DI_1 F (F.isd f hf).1]; /-> ⊢ NT f 1 = √(DI (dT f)) + tiny -/ rfl

lemma rho_ex {f : ℕ} (hf : f < NF) : (∃ R E : SN 2, (∀ z, rhoF f z = ip w1 (R - E) z) ∧
    ∀ k, ∃ R' E', R - E = R' - E' ∧ h2 0 1 (spu (bk (fb f) k)) (spu (bk (fb f) k)) R' R' = GR f k ∧ nm (h2 0 1 (spu (bk (fb f) k)) (spu (bk (fb f) k))) E' ≤ GE f k) ∧ rhoF f (ob (bf (fb f)) 3) = ZR f := by
  have hb := F.fb f hf
  --> hb : fb f < NB
  have GB := (F.go _ hb).2.1
  --> GB : ∀ k < po (fb f) 3, gb (go (fb f) + k) = fb f
  have ok : ∀ {a}, a < po (fb f) 3 → (E5 (eg (go (fb f) + a))).ok := fun h => eg_ok F hb (by omega)
  have cg : ∀ h t, 0 ≤ chg h t := fun h t => by unfold chg; split_ifs; /-> h t : ℕ;  h✝ : h < 2  ⊢ 0 ≤ ug t -/ exacts [ug_nn t, kg_nn 0 t, le_rfl]
  have M : ∀ {a}, a < po (fb f) 3 → ∀ h t c, (E5 (am (go (fb f) + a) h t c)).ok ∧ c • mulS (gau2 (chx h) (chy h) (chg h t) (chz h t)) (ecg (E5 (eg (go (fb f) + a)))) = am (go (fb f) + a) h t c 5 • ecg (E5 (am (go (fb f) + a) h t c)) :=
    fun ha h t c => mul_ecg' (ok ha) _ _ (cg h t) _ c
  let fu (g : ℕ) : SN 2 := ∑ h ∈ range 4, ∑ t ∈ range (fln g h), tv (od g h) (am g h t (chw g h t))
  let cp (k g : ℕ) : SN 2 := ∑ h ∈ range 4, ∑ l ∈ range (al k g h), tv (od g h) (atm k g h l)
  let er (k g : ℕ) : SN 2 := ∑ h ∈ range 4, ∑ l ∈ range (al k g h + fln g h), tv (od g h) (e2t k g h l)
  have fe : ∀ k g, fu g = cp k g - er k g := fun k g => by
    --> k g : ℕ  ⊢ fu g = cp k g - er k g
    simp only [fu, cp, er, ← sum_sub_distrib]; refine sum_congr rfl fun h _ => ?_
    --> h : ℕ;  x✝ : h ∈ range 4
    --> ⊢ ∑ t ∈ range (fln g h), tv (od g h) (am g h t (chw g h t)) = ∑ l ∈ range (al k g h), tv (od g h) (atm k g h l) - ∑ l ∈ range (al k g h + fln g h), tv (od g h) (e2t k g h l)
    rw [sum_range_add, sum_congr rfl fun l hl => show tv (od g h) (e2t k g h l) = tv (od g h) (atm k g h l) by congr 1; ext c; exact if_pos (mem_range.1 hl), sub_add_cancel_left, ← sum_neg_distrib]
    --> ⊢ … = ∑ x ∈ range (fln g h), -tv (od g h) (e2t k g h (al k g h + x))
    exact sum_congr rfl fun t _ => by simp [tv, E5, e2t, am]
  have f1 : ∀ z, ip w1 (∑ a ∈ range (po (fb f) 3), xc f a • fu (go (fb f) + a)) z = K2 (obj f 0 0) z - lam (fb f) * ip w1 (obj f 0 0) z + ip (KV 0) (obj f 1 0) z + ip w1 (obj f 2 0) z := by
    intro z
    --> z : 𝓢(Om 2, ℂ)
    have A : ∀ a < po (fb f) 3, ip w1 (fu (go (fb f) + a)) z = if a < pn (fb f) 0 then K2 (ecg (E5 (eg (go (fb f) + a)))) z - lam (fb f) * ip w1 (ecg (E5 (eg (go (fb f) + a)))) z
        else if a < po (fb f) 2 then ip (KV 0) (ecg (E5 (eg (go (fb f) + a)))) z else ip w1 (ecg (E5 (eg (go (fb f) + a)))) z := by
      intro a ha
      --> a : ℕ;  ha : a < po (fb f) 3
      have T0 : ∀ h t c, ip w1 (tv 0 (am (go (fb f) + a) h t c)) z = c * ip (gau2 (chx h) (chy h) (chg h t) (chz h t)) (ecg (E5 (eg (go (fb f) + a)))) z := fun h t c => by
        --> h t : ℕ;  c : ℝ
        --> ⊢ ((ip w1) (tv 0 (am (go (fb f) + a) h t c))) z = c * ((ip (gau2 (chx h) (chy h) (chg h t) (chz h t))) (ecg (E5 (eg (go (fb f) + a))))) z
        rw [tv, Tq2, if_pos rfl, ← (M ha h t c).2, map_smul, LinearMap.smul_apply, ip_mulS1 (gau2_temp _ _ (cg h t) _)]; /-> ⊢ c • … = c * ((ip (gau2 (chx h) (chy h) (chg h t) (chz h t))) (ecg (E5 (eg (go (fb f) + a))))) z -/ rfl
      have T1 : ip w1 (tv 1 (am (go (fb f) + a) 3 0 1)) z = Ti 0 (ecg (E5 (eg (go (fb f) + a)))) z + Ti 1 (ecg (E5 (eg (go (fb f) + a)))) z := by
        rw [← h2_TT, ← h2_Tq le_rfl 0 le_rfl, h2_0, h2_w1]; /-> ⊢ ((ip w1) (tv 1 (am (go (fb f) + a) 3 0 1))) z = ((ip w1) (Tq2 1 (ecg (E5 (eg (go (fb f) + a)))))) z -/ simp [tv, E5, am, Fem, chg]
      generalize ecg (E5 (eg (go (fb f) + a))) = G at *
      --> G : SN 2;  T0 : ∀ (h t : ℕ) (c : ℝ), … = c * (… G) z
      --> T1 : ((ip w1) (tv 1 (am (go (fb f) + a) 3 0 1))) z = ((Ti 0) G) z + ((Ti 1) G) z
      --> ⊢ ((ip w1) (fu (go (fb f) + a))) z = if a < pn (fb f) 0 then (K2 G) z - lam (fb f) * ((ip w1) G) z else if a < po (fb f) 2 then ((ip (KV 0)) G) z else ((ip w1) G) z
      have U : ∀ (i : Fin 2) (v w c : ℝ), (∀ x : Om 2, v • x 0 + w • x 1 = x i) → ∑ t ∈ range (NU + 1), uw c t * ip (gau2 v w (ug t) (uz t)) G z = ip (fun x : Om 2 => UU (x i)) G z + c * ip w1 G z := fun i v w c e => by
        --> i : Fin 2;  v w c : ℝ;  e : ∀ (x : Om 2), v • x 0 + w • x 1 = x i
        --> ⊢ ∑ t ∈ range (NU + 1), uw c t * ((ip (gau2 v w (ug t) (uz t))) G) z = ((ip fun x => UU (x i)) G) z + c * ((ip w1) G) z
        rw [← ip_const, ← ip_add (UU_admi i) (Adm.const c)]; simp only [← ip_cmul (Adm.temp (gau2_temp v w (ug_nn _) _))]
        --> ⊢ ∑ x ∈ range (NU + 1), ((ip fun x_1 => uw c x * gau2 v w (ug x) (uz x) x_1) G) z = ((ip fun x => UU (x i) + c) G) z
        rw [← ip_sum fun t _ => (Adm.temp (gau2_temp v w (ug_nn t) _)).cmul _]; /-> ⊢ ((ip fun x => ∑ i ∈ range (NU + 1), uw c i * gau2 v w (ug i) (uz i) x) G) z = ((ip fun x => UU (x i) + c) G) z -/ simp only [UU_eq c, gau2, e]
      have g0 : gau2 1 (-1) 0 0 = w1 := by ext x; /-> x : Om 2  ⊢ gau2 1 (-1) 0 0 x = w1 x -/ simp [gau2, gau, w1]
      have u0 := U 0 1 0 (-lam (fb f)) (by simp); have u1 := U 1 0 1 0 (by simp)
      --> u0 : ∑ t ∈ range (NU + 1), uw (-lam (fb f)) t * ((ip (gau2 1 0 (ug t) (uz t))) G) z = ((ip fun x => UU (x 0)) G) z + -lam (fb f) * ((ip w1) G) z
      --> u1 : ∑ t ∈ range (NU + 1), uw 0 t * ((ip (gau2 0 1 (ug t) (uz t))) G) z = ((ip fun x => UU (x 1)) G) z + 0 * ((ip w1) G) z
      have s4 : ∀ x : ℕ → SN 2, ∑ h ∈ range 4, x h = x 0 + x 1 + x 2 + x 3 := fun x => by simp [sum_range_succ]
      have t : ty (go (fb f) + a) = if a < pn (fb f) 0 then 0 else if a < po (fb f) 2 then 1 else 2 := by simp [ty, GB a ha]
      split_ifs at t ⊢ <;> simp [fu, s4, fln, od, t, T0, T1, chw, chg, chz, chx, chy, GB a ha, u0, u1, g0, K2_eq, KV_ip]
      --> h✝ : a < pn (fb f) 0;  t : ty (go (fb f) + a) = 0
      --> ⊢ ((ip fun x => UU (x 0)) G) z + -(lam (fb f) * ((ip w1) G) z) + ((ip fun x => UU (x 1)) G) z + ∑ x ∈ range (kn 0), kw 0 x * ((ip (gau2 1 (-1) (kg 0 x) 0)) G) z + (((Ti 0) G) z + ((Ti 1) G) z) = ((Ti 0) G) z + ((Ti 1) G) z + ((ip fun x => UU (x 0)) G) z + ((ip fun x => UU (x 1)) G) z + ∑ x ∈ range (kn 0), kw 0 x * ((ip (gau2 1 (-1) (kg 0 x) 0)) G) z - lam (fb f) * ((ip w1) G) z
      ring
    rw [bil_l, sum_congr rfl fun a h => by rw [A a (mem_range.1 h)]]; simp only [obj, bil_l]
    rw [show po (fb f) 3 = pn (fb f) 0 + pn (fb f) 1 + pn (fb f) 2 from rfl, sum_range_add, sum_range_add, mul_sum, ← sum_sub_distrib]
    congr 1; congr 1
    all_goals refine sum_congr rfl fun a h => ?_
    --> a : ℕ;  h : a ∈ range (pn (fb f) 0)
    --> ⊢ (xc f a * if a < pn (fb f) 0 then (K2 (ecg (E5 (eg (go (fb f) + a))))) z - lam (fb f) * ((ip w1) (ecg (E5 (eg (go (fb f) + a))))) z else if a < po (fb f) 2 then ((ip (KV 0)) (ecg (E5 (eg (go (fb f) + a))))) z else ((ip w1) (ecg (E5 (eg (go (fb f) + a))))) z) = ox f 0 0 a * (K2 (ecg (E5 (og f 0 0 a)))) z - lam (fb f) * (ox f 0 0 a * ((ip w1) (ecg (E5 (og f 0 0 a)))) z)
    all_goals simp [mem_range.1 h, po, ox, og, E5, add_assoc]
    ring
  have SY : ∀ B : SN 2 →ₗ[ℝ] SN 2 →ₗ[ℝ] ℝ, (∀ f g, B (sw f) (sw g) = B f g) → ∀ g z, B (sy (fb f) g) z = B g (sy (fb f) z) := fun B h g z => by
    --> B : SN 2 →ₗ[ℝ] SN 2 →ₗ[ℝ] ℝ;  h : ∀ (f g : SN 2), (B (sw f)) (sw g) = (B f) g;  g z : SN 2
    --> ⊢ (B (sy (fb f) g)) z = (B g) (sy (fb f) z)
    simp only [sy, map_add, map_smul, LinearMap.add_apply, LinearMap.smul_apply]; /-> ⊢ (B g) z + sgn (fb f) • (B (sw g)) z = (B g) z + sgn (fb f) • (B g) (sw z) -/ rw [← h (sw g), sw_sw]
  have SS : ∀ g, sy (fb f) (sy (fb f) g) = (2:ℝ) • sy (fb f) g := fun g => by rw [sy.eq_1 _ (sy _ _), sw_sy, smul_smul, sgn_sq, one_smul, two_smul]
  have f2 : ∀ z, rhoF f z = ip w1 (∑ a ∈ range (po (fb f) 3), xc f a • fu (go (fb f) + a)) (sy (fb f) z) := fun z => by
    --> z : SN 2
    --> ⊢ rhoF f z = ((ip w1) (∑ a ∈ range (po (fb f) 3), xc f a • fu (go (fb f) + a))) (sy (fb f) z)
    rw [f1, rhoF, ob_sy F hf (by omega), ob_sy F hf (by omega), ob_sy F hf (by omega), SY _ K2_sw, SY _ w1_sw, SY _ (KV_sw 0), SY _ w1_sw]
  refine ⟨⟨sy (fb f) (∑ a ∈ range (po (fb f) 3), xc f a • fu (go (fb f) + a)), 0, fun z => ?_, fun k => ?_⟩, ?_⟩
  --> z : SN 2
  --> ⊢ rhoF f z = ((ip w1) (sy (fb f) (∑ a ∈ range (po (fb f) 3), xc f a • fu (go (fb f) + a)) - 0)) z
  · rw [f2, sub_zero, SY _ w1_sw]
  --> k : ℕ
  --> ⊢ ∃ R' E', sy (fb f) (∑ a ∈ range (po (fb f) 3), xc f a • fu (go (fb f) + a)) - 0 = R' - E' ∧ …
  · have u0 := spu_nn (bk (fb f) k); have P := h2_ps 0 zero_le_one (spu (bk (fb f) k)) (spu (bk (fb f) k))
    --> u0 : 0 ≤ spu (bk (fb f) k);  P : PS (h2 0 1 (spu (bk (fb f) k)) (spu (bk (fb f) k)))
    refine ⟨sy (fb f) (∑ a ∈ range (po (fb f) 3), xc f a • cp k (go (fb f) + a)), sy (fb f) (∑ a ∈ range (po (fb f) 3), xc f a • er k (go (fb f) + a)),
      by simp only [fe k, smul_sub, sum_sub_distrib, sy, map_sub sw, sub_zero]; exact sub_add_sub_comm _ _ _ _, ?_⟩
    --> ⊢ (… (sy (fb f) (∑ a ∈ range (po (fb f) 3), xc f a • cp k (go (fb f) + a)))) (sy (fb f) (∑ a ∈ range (po (fb f) 3), xc f a • cp k (go (fb f) + a))) = GR f k ∧ nm … (sy (fb f) (∑ a ∈ range (po (fb f) 3), xc f a • er k (go (fb f) + a))) ≤ GE f k
    constructor
    --> ⊢ ((h2 0 1 (spu (bk (fb f) k)) (spu (bk (fb f) k))) (sy (fb f) (∑ a ∈ range (po (fb f) 3), xc f a • cp k (go (fb f) + a)))) (sy (fb f) (∑ a ∈ range (po (fb f) 3), xc f a • cp k (go (fb f) + a))) = GR f k
    · have : sy (fb f) (∑ a ∈ range (po (fb f) 3), xc f a • cp k (go (fb f) + a)) = ∑ a ∈ range (po (fb f) 3), xc f a • sy (fb f) (cp k (go (fb f) + a)) := by
        simp only [sy, map_sum sw, map_smul sw, smul_sum, smul_add, sum_add_distrib, smul_comm (sgn _)]
      rw [this, P.sum_tri _ _ (fun a e => 2 / π ^ 3 * (xc f a * xc f e * GA k (go (fb f) + a) e)) fun a ha e he => ?_]
      --> ⊢ ∑ l ∈ range (po (fb f) 3), (2 / π ^ 3 * (xc f l * xc f l * GA k (go (fb f) + l) l) + 2 * ∑ m ∈ range l, 2 / π ^ 3 * (xc f l * xc f m * GA k (go (fb f) + l) m)) = GR f k
      · rw [GR, mul_sum]; /-> ⊢ … = ∑ i ∈ range (po (fb f) 3), 2 / π ^ 3 * (xc f i * xc f i * GA k (go (fb f) + i) i + 2 * ∑ e ∈ range i, xc f i * xc f e * GA k (go (fb f) + i) e) -/ exact sum_congr rfl fun a _ => by rw [← mul_sum]; /-> a : ℕ;  x✝ : a ∈ range (po (fb f) 3)  ⊢ 2 / π ^ 3 * (xc f a * xc f a * GA k (go (fb f) + a) a) + 2 * (2 / π ^ 3 * ∑ i ∈ range a, xc f a * xc f i * GA k (go (fb f) + a) i) = 2 / π ^ 3 * (xc f a * xc f a * GA k (go (fb f) + a) a + 2 * ∑ e ∈ range a, xc f a * xc f e * GA k (go (fb f) + a) e) -/ ring
      --> a : ℕ;  ha : a < po (fb f) 3;  e : ℕ;  he : e ≤ a
      --> ⊢ (… (xc f a • sy (fb f) (cp k (go (fb f) + a)))) (xc f e • sy (fb f) (cp k (go (fb f) + e))) = 2 / π ^ 3 * (xc f a * xc f e * GA k (go (fb f) + a) e)
      have he' : e < po (fb f) 3 := by omega
      have X : ∀ {G : Eg}, G.ok → ∀ j ≤ 1, h2 j 1 (spu (bk (fb f) k)) (spu (bk (fb f) k)) (ecg G) (cp k (go (fb f) + e)) =
          (∑ h ∈ range 4, ax0 k (j + od (go (fb f) + e) h) (go (fb f) + e) h (G.a + spu (bk (fb f) k)) G.b (G.c + spu (bk (fb f) k)) G.s G.t) * gk 0 ^ 2 := fun hG j hj => by
        --> G✝ : Eg;  hG : G✝.ok;  j : ℕ;  hj : j ≤ 1
        --> ⊢ ((h2 j 1 (spu (bk (fb f) k)) (spu (bk (fb f) k))) (ecg G✝)) (cp k (go (fb f) + e)) = (∑ h ∈ range 4, ax0 k (j + od (go (fb f) + e) h) (go (fb f) + e) h (G✝.a + spu (bk (fb f) k)) G✝.b (G✝.c + spu (bk (fb f) k)) G✝.s G✝.t) * gk 0 ^ 2
        simp only [cp, map_sum, ax0, sum_mul]; exact sum_congr rfl fun h _ => sum_congr rfl fun l _ => h2_tv (od_le _ _) hj u0 hG (M he' _ _ _).1
      have Y : h2 0 1 (spu (bk (fb f) k)) (spu (bk (fb f) k)) (cp k (go (fb f) + a)) (sy (fb f) (cp k (go (fb f) + e))) = aa k (spu (bk (fb f) k)) (go (fb f) + a) (go (fb f) + e) * gk 0 ^ 2 := by
        rw [map_sum (h2 _ _ _ _), LinearMap.sum_apply, aa, sum_mul]; refine sum_congr rfl fun h _ => ?_
        --> h : ℕ;  x✝ : h ∈ range 4  ⊢ (long)
        rw [map_sum (h2 _ _ _ _), LinearMap.sum_apply, sum_mul]; refine sum_congr rfl fun l _ => ?_
        --> l : ℕ;  x✝ : l ∈ range (al k (go (fb f) + a) h)
        --> ⊢ (… (tv (od (go (fb f) + a) h) (atm k (go (fb f) + a) h l))) (sy (fb f) (cp k (go (fb f) + e))) = atm k (go (fb f) + a) h l 5 * ax k (od (go (fb f) + a) h) (go (fb f) + e) (atm k (go (fb f) + a) h l 0 + spu (bk (fb f) k)) (atm k (go (fb f) + a) h l 1) (atm k (go (fb f) + a) h l 2 + spu (bk (fb f) k)) (atm k (go (fb f) + a) h l 3) (atm k (go (fb f) + a) h l 4) * gk 0 ^ 2
        have o : (E5 (atm k (go (fb f) + a) h l)).ok := (M ha _ _ _).1
        rw [tv, map_smul, LinearMap.smul_apply, h2_Tq (od_le _ _) 0 u0, zero_add, sy, map_add, map_smul, ← h2_sw _ u0 _ (sw _), sw_sw, sw_ecg o, X o _ (od_le _ _), X o.sw _ (od_le _ _), ax, GB e he']
        simp only [Eg.sw, E5, smul_eq_mul]; ring
      rw [bil_ss, SY _ (h2_sw 0 u0), SS, map_smul, Y, GA, GB a ha, if_pos ⟨by omega, by omega⟩, gk_sq, smul_eq_mul]; /-> ⊢ xc f a * xc f e * (2 * (aa k (spu (bk (fb f) k)) (go (fb f) + a) (go (fb f) + e) * (1 / π ^ 3))) = 2 / π ^ 3 * (xc f a * xc f e * aa k (spu (bk (fb f) k)) (go (fb f) + a) (go (fb f) + e)) -/ ring
    --> ⊢ nm (h2 0 1 (spu (bk (fb f) k)) (spu (bk (fb f) k))) (sy (fb f) (∑ a ∈ range (po (fb f) 3), xc f a • er k (go (fb f) + a))) ≤ GE f k
    · refine (P.add _ _).trans ?_
      --> ⊢ nm … … + nm (h2 0 1 (spu (bk (fb f) k)) (spu (bk (fb f) k))) (sgn (fb f) • sw (∑ a ∈ range (po (fb f) 3), xc f a • er k (go (fb f) + a))) ≤ GE f k
      rw [nm_smul, sgn_abs, one_mul, nm.eq_1 _ (sw _), h2_sw 0 u0, ← nm, ← two_mul, GE]; gcongr
      --> ⊢ … ≤ ∑ a ∈ range (po (fb f) 3), |xc f a| * ∑ h ∈ range 4, err2 k (go (fb f) + a) h
      refine (P.sum _ _).trans (sum_le_sum fun a ha => ?_)
      --> a : ℕ;  ha : a ∈ range (po (fb f) 3)  ⊢ nm … (xc f a • er k (go (fb f) + a)) ≤ …
      rw [mem_range] at ha; rw [nm_smul]; gcongr
      --> ha : a < po (fb f) 3  ⊢ nm … (er k (go (fb f) + a)) ≤ …
      refine (P.sum _ _).trans (sum_le_sum fun h _ => ?_)
      --> h : ℕ;  x✝ : h ∈ range 4
      --> ⊢ nm … (∑ l ∈ range (al k (go (fb f) + a) h + fln (go (fb f) + a) h), tv (od (go (fb f) + a) h) (e2t k (go (fb f) + a) h l)) ≤ err2 k (go (fb f) + a) h
      have o : ∀ l, (E5 (e2t k (go (fb f) + a) h l)).ok := fun l => by
        --> l : ℕ  ⊢ (E5 (e2t k (go (fb f) + a) h l)).ok
        by_cases c : l < al k (go (fb f) + a) h <;> simp only [E5, e2t, c, if_true, if_false] <;> exact (M ha _ _ _).1
      simp only [err2, GB a ha]; generalize go (fb f) + a = g at o ⊢
      --> g : ℕ;  o : ∀ (l : ℕ), (E5 (e2t k g h l)).ok  ⊢ (long)
      refine P.keep _ _ (fun l m => e2t k g h l 5 * e2t k g h m 5 * Fe (2 * od g h) 1 (e2t k g h l 0 + spu (bk (fb f) k) + e2t k g h m 0) (e2t k g h l 1 + e2t k g h m 1) (e2t k g h l 2 + spu (bk (fb f) k) + e2t k g h m 2) (e2t k g h m 3 - e2t k g h l 3) (e2t k g h m 4 - e2t k g h l 4) * gk 0 ^ 2) _ fun l m => ?_
      --> l m : ℕ
      --> ⊢ (… (tv (od g h) (e2t k g h l))) (tv (od g h) (e2t k g h m)) = e2t k g h l 5 * e2t k g h m 5 * Fe (2 * od g h) 1 (e2t k g h l 0 + spu (bk (fb f) k) + e2t k g h m 0) (e2t k g h l 1 + e2t k g h m 1) (e2t k g h l 2 + spu (bk (fb f) k) + e2t k g h m 2) (e2t k g h m 3 - e2t k g h l 3) (e2t k g h m 4 - e2t k g h l 4) * gk 0 ^ 2
      rw [tv, map_smul, LinearMap.smul_apply, h2_Tq (od_le _ _) 0 u0, zero_add, h2_tv (od_le _ _) (od_le _ _) u0 (o l) (o m), two_mul, smul_eq_mul]; simp only [E5]; ring
  --> ⊢ rhoF f (ob (bf (fb f)) 3) = ZR f
  · obtain ⟨b1, b2⟩ := F.bf _ hb
    --> b1 : bf (fb f) < NF;  b2 : fb (bf (fb f)) = fb f
    rw [f2, ob_sy F b1 (by omega), b2, SS, ← congrArg (sy · (obj (bf (fb f)) 3 0)) b2, ← ob_sy F b1 (by omega), bil_l, ZR, mul_sum]
    --> ⊢ ∑ i ∈ range (po (fb f) 3), xc f i * ((ip w1) (fu (go (fb f) + i))) (2 • ob (bf (fb f)) 3) = ∑ i ∈ range (po (fb f) 3), 2 / π ^ 3 * (xc f i * ZA (go (fb f) + i))
    refine sum_congr rfl fun a ha => ?_
    --> a : ℕ;  ha : a ∈ range (po (fb f) 3)
    --> ⊢ xc f a * ((ip w1) (fu (go (fb f) + a))) (2 • ob (bf (fb f)) 3) = 2 / π ^ 3 * (xc f a * ZA (go (fb f) + a))
    rw [mem_range] at ha
    --> ha : a < po (fb f) 3
    suffices ip w1 (fu (go (fb f) + a)) (ob (bf (fb f)) 3) = ZA (go (fb f) + a) * gk 0 ^ 2 by rw [map_smul, this, gk_sq, smul_eq_mul]; /-> this : ((ip w1) (fu (go (fb f) + a))) (ob (bf (fb f)) 3) = ZA (go (fb f) + a) * gk 0 ^ 2  ⊢ xc f a * (2 * (ZA (go (fb f) + a) * (1 / π ^ 3))) = 2 / π ^ 3 * (xc f a * ZA (go (fb f) + a)) -/ ring
    rw [map_sum (ip _), LinearMap.sum_apply, ZA, sum_mul]; refine sum_congr rfl fun h _ => ?_
    --> h : ℕ;  x✝ : h ∈ range 4  ⊢ (long)
    rw [map_sum (ip _), LinearMap.sum_apply, sum_mul]; refine sum_congr rfl fun t _ => ?_
    --> t : ℕ;  x✝ : t ∈ range (fln (go (fb f) + a) h)
    --> ⊢ ((ip w1) (tv (od (go (fb f) + a) h) (am (go (fb f) + a) h t (chw (go (fb f) + a) h t)))) (ob (bf (fb f)) 3) = am (go (fb f) + a) h t (chw (go (fb f) + a) h t) 5 * zx (od (go (fb f) + a) h) (gb (go (fb f) + a)) (am (go (fb f) + a) h t 0 0) (am (go (fb f) + a) h t 0 1) (am (go (fb f) + a) h t 0 2) (am (go (fb f) + a) h t 0 3) (am (go (fb f) + a) h t 0 4) * gk 0 ^ 2
    rw [tv, map_smul, LinearMap.smul_apply, ← h2_w1, ← h2_0 1, h2_Tq (od_le _ _) 0 le_rfl, zero_add, mul_assoc, GB a ha, show ob (bf (fb f)) 3 = ∑ d ∈ range 2, obj (bf (fb f)) 3 d by simp [ob, sum_range_succ], map_sum, zx, sum_mul]
    refine congrArg _ (sum_congr rfl fun d _ => ?_)
    --> d : ℕ;  x✝ : d ∈ range 2
    --> ⊢ ((h2 (od (go (fb f) + a) h) 1 0 0) (ecg (E5 …))) (obj (bf (fb f)) 3 d) = (∑ k ∈ range (pn (fb f) 3), zt (fb f) d k 5 * Fe (od (go (fb f) + a) h) 1 (am (go (fb f) + a) h t 0 0 + zt (fb f) d k 0) (am (go (fb f) + a) h t 0 1 + zt (fb f) d k 1) (am (go (fb f) + a) h t 0 2 + zt (fb f) d k 2) (zt (fb f) d k 3 - am (go (fb f) + a) h t 0 3) (zt (fb f) d k 4 - am (go (fb f) + a) h t 0 4)) * gk 0 ^ 2
    rw [obj, bil_r, sum_mul]; refine sum_congr (by rw [b2]) fun k hk => ?_
    --> k : ℕ;  hk : k ∈ range (pn (fb f) 3)
    --> ⊢ ox (bf (fb f)) 3 d k * … (ecg (E5 (og (bf (fb f)) 3 d k))) = … * gk 0 ^ 2
    have := h2_ecg ((od_le (go (fb f) + a) h).trans one_le_two) 1 le_rfl le_rfl (M ha h t (chw (go (fb f) + a) h t)).1 (og_ok F b1 (show 3 < 4 by omega) d (b2.symm ▸ hk))
    rw [Nat.cast_one] at this; rw [this]; simp [E5, zt, am, mul_assoc]

lemma pov_eq {j q : ℕ} (hj : j ≤ 2) (hq : q < NO) (m : ℕ) {P : Pm} (hP : P.ok) : hT 0 j (fO q) (pm m P) = pov j q m P.A P.B P.Z := by
  rw [fO_eq F hq, bil_l, pov, sum_congr rfl fun u a => by rw [hT_pm hj _ _ (ppe_ok F (sec_lt F hq) a) hP le_rfl]]
  --> ⊢ (∑ u ∈ range (npe (sec q)), CC (sec q) (ix q) u * if mo q = m then Fg j (ndist (mo q) 16) ((P3 (pp (sec q) u)).A + P.A + 0) ((P3 (pp (sec q) u)).B + P.B + 0) ((P3 (pp (sec q) u)).Z - P.Z) else 0) = if mo q = m then ∑ u ∈ range (npe (sec q)), CC (sec q) (ix q) u * Fg j (sec q) (pp (sec q) u 0 + P.A) (pp (sec q) u 1 + P.B) (pp (sec q) u 2 - P.Z) else 0
  split_ifs <;> simp [P3, sec]

lemma eta_ex {f r j : ℕ} (hf : f < NF) (hr : r < NO) (hj : j < 2) (y : S1) :
    h2 j 0 0 0 (p2 y (fO r)) (tl f 0) ≤ nm (hT 0 j) y * (√(etaf f r j) + sdist r * NT f j) := by
  have so : ∀ l ∈ range (sn r), (P3 (sp r l)).ok := fun l h => F.sp r hr l (mem_range.1 h)
  have m32 := (F.mo r hr).1
  --> m32 : mo r ≤ 32
  set ρ : S1 := ∑ l ∈ range (sn r), sp r l 3 • pm (mo r) (P3 (sp r l)) with hρ
  have J : ρ ∈ JI rf := Submodule.sum_mem _ fun l h => Submodule.smul_mem _ _ (JI_prim _ (so l h))
  have ov : ∀ q < NO, ip w1 (fO q) ρ = sov r q := fun q hq => by
    --> q : ℕ;  hq : q < NO  ⊢ ((ip w1) (fO q)) ρ = sov r q
    rw [bil_r]; /-> ⊢ ∑ i ∈ range (sn r), sp r i 3 * ((ip w1) (fO q)) (pm (mo r) (P3 (sp r i))) = sov r q -/ exact sum_congr rfl fun l h => by rw [← hT00, pov_eq F (by omega) hq _ (so l h)]; /-> l : ℕ;  h : l ∈ range (sn r)  ⊢ sp r l 3 * pov 0 q (mo r) (P3 (sp r l)).A (P3 (sp r l)).B (P3 (sp r l)).Z = sp r l 3 * pov 0 q (mo r) (sp r l 0) (sp r l 1) (sp r l 2) -/ rfl
  have di : nm (ip w1) (fO r - ρ) = sdist r := by
    rw [nm, ps1.sub_self, ip_symm _ ρ, ov r hr, (fO_fam F).on r (mem_range.2 hr) r (mem_range.2 hr), if_pos rfl, sdist, hρ, bil_sum]; congr 2
    --> ⊢ ∑ i ∈ range (sn r), ∑ j ∈ range (sn r), ((ip w1) (sp r i 3 • pm (mo r) (P3 (sp r i)))) (sp r j 3 • pm (mo r) (P3 (sp r j))) = ∑ l ∈ range (sn r), ∑ m ∈ range (sn r), sp r l 3 * sp r m 3 * Fg 0 (sec r) (sp r l 0 + sp r m 0) (sp r l 1 + sp r m 1) (sp r l 2 - sp r m 2)
    exact sum_congr rfl fun l a => sum_congr rfl fun m b => by rw [bil_ss, ← hT00, hT_pm (by omega) _ _ (so l a) (so m b) le_rfl]; /-> l : ℕ;  a : l ∈ range (sn r);  m : ℕ;  b : m ∈ range (sn r)  ⊢ (sp r l 3 * sp r m 3 * if mo r = mo r then Fg 0 (ndist (mo r) 16) ((P3 (sp r l)).A + (P3 (sp r m)).A + 0) ((P3 (sp r l)).B + (P3 (sp r m)).B + 0) ((P3 (sp r l)).Z - (P3 (sp r m)).Z) else 0) = … -/ simp [P3, sec]
  let x (i : ℕ) := hcf f r (i / sn r / pn (fb f) 0) (i / sn r % pn (fb f) 0) (i % sn r)
  have hx : ∀ d k l, P3 (hcf f r d k l) = (E5 (og f 0 d k)).con ((P3 (sp r l)).sh 0) := fun d k l => by simp [P3, hcf, Fc, Eg.con, E5, Pm.sh]
  have xo : ∀ i < 2 * pn (fb f) 0 * sn r, (P3 (x i)).ok := fun i h => by
    --> i : ℕ;  h : i < 2 * pn (fb f) 0 * sn r  ⊢ (P3 (x i)).ok
    have := Nat.pos_iff_ne_zero.1 (Nat.zero_lt_of_lt h); simp only [mul_ne_zero_iff] at this
    --> this : (2 ≠ 0 ∧ pn (fb f) 0 ≠ 0) ∧ sn r ≠ 0
    rw [hx]; /-> ⊢ ((E5 (og f 0 (i / sn r / pn (fb f) 0) (i / sn r % pn (fb f) 0))).con ((P3 (sp r (i % sn r))).sh 0)).ok -/ exact (og_ok F hf (by omega) _ (mem_range.2 (Nat.mod_lt _ (by omega)))).con ((so _ (mem_range.2 (Nat.mod_lt _ (by omega)))).sh le_rfl)
  have nd : ndist (32 - mo r) 16 = sec r := by unfold sec ndist; /-> ⊢ 32 - mo r - 16 + (16 - (32 - mo r)) = mo r - 16 + (16 - mo r) -/ omega
  set L : S1 := ∑ i ∈ range (2 * pn (fb f) 0 * sn r), x i 3 • pm (32 - mo r) (P3 (x i)) with hL
  have c1 : h2 j 0 0 0 (p2 y ρ) (tl f 0) = hT 0 j y (L - t1 NO fO fun p => ∑ q ∈ range NO, PM f 0 p q * sov r q) := by
    rw [tl, map_sub, map_sub]; congr 1
    --> ⊢ ((h2 j 0 0 0) ((p2 y) ρ)) (ob f 0) = ((hT 0 j) y) L
    · rw [hL, bil_r, sum_dm (2 * pn (fb f) 0) (sn r) fun a l => hcf f r (a / pn (fb f) 0) (a % pn (fb f) 0) l 3 * hT 0 j y (pm (32 - mo r) (P3 (hcf f r (a / pn (fb f) 0) (a % pn (fb f) 0) l))),
        sum_dm 2 (pn (fb f) 0) fun d k => ∑ l ∈ range (sn r), hcf f r d k l 3 * hT 0 j y (pm (32 - mo r) (P3 (hcf f r d k l))), show ob f 0 = ∑ d ∈ range 2, obj f 0 d by simp [ob, sum_range_succ], map_sum (h2 _ _ _ _ _)]
      --> ⊢ ∑ x ∈ range 2, ((h2 j 0 0 0) ((p2 y) ρ)) (obj f 0 x) = ∑ i ∈ range 2, ∑ j_1 ∈ range (pn (fb f) 0), ∑ l ∈ range (sn r), hcf f r i j_1 l 3 * ((hT 0 j) y) (pm (32 - mo r) (P3 (hcf f r i j_1 l)))
      refine sum_congr rfl fun d _ => ?_
      --> d : ℕ;  x✝ : d ∈ range 2
      --> ⊢ ((h2 j 0 0 0) ((p2 y) ρ)) (obj f 0 d) = ∑ j_1 ∈ range (pn (fb f) 0), ∑ l ∈ range (sn r), hcf f r d j_1 l 3 * ((hT 0 j) y) (pm (32 - mo r) (P3 (hcf f r d j_1 l)))
      rw [obj, bil_r]; refine sum_congr rfl fun k hk => ?_
      --> k : ℕ;  hk : k ∈ range (pn (fb f) 0)
      --> ⊢ ox f 0 d k * ((h2 j 0 0 0) ((p2 y) ρ)) (ecg (E5 (og f 0 d k))) = ∑ l ∈ range (sn r), hcf f r d k l 3 * ((hT 0 j) y) (pm (32 - mo r) (P3 (hcf f r d k l)))
      rw [hρ, map_sum (p2 y)]; simp only [map_smul (p2 y)]; rw [bil_l, mul_sum]; refine sum_congr rfl fun l h => ?_
      --> l : ℕ;  h : l ∈ range (sn r)
      --> ⊢ ox f 0 d k * (sp r l 3 * ((h2 j 0 0 0) ((p2 y) (pm (mo r) (P3 (sp r l))))) (ecg (E5 (og f 0 d k)))) = …
      rw [h2, pm, qN_con j le_rfl le_rfl (og_ok F hf (by omega) d hk) _ (so l h), hx, pm, show ((32 - mo r : ℕ) : ℤ) - 16 = -((mo r : ℤ) - 16) by omega, nd_eq, ← hT]
      --> ⊢ ox f 0 d k * (sp r l 3 * ((E5 (og f 0 d k)).cf (ndist (mo r) 16) ((P3 (sp r l)).sh 0) * ((hT 0 j) y) (prim (-(↑(mo r) - 16)) ((E5 (og f 0 d k)).con ((P3 (sp r l)).sh 0))))) = hcf f r d k l 3 * ((hT 0 j) y) (prim (-(↑(mo r) - 16)) ((E5 (og f 0 d k)).con ((P3 (sp r l)).sh 0)))
      simp only [← mul_assoc]; congr 1; /-> ⊢ ox f 0 d k * sp r l 3 * (E5 (og f 0 d k)).cf (ndist (mo r) 16) ((P3 (sp r l)).sh 0) = hcf f r d k l 3 -/ simp [hcf, Fc, Eg.cf, E5, P3, Pm.sh, sec, Fn_eq]
    --> ⊢ ((h2 j 0 0 0) ((p2 y) ρ)) (t2 NO fO fO (PM f 0)) = ((hT 0 j) y) (t1 NO fO …)
    · rw [t2_r, t1, bil_r]; refine sum_congr rfl fun p _ => ?_
      --> p : ℕ;  x✝ : p ∈ range NO
      --> ⊢ ∑ q ∈ range NO, (fun p q => PM f 0 p q * ((h2 j 0 0 0) ((p2 y) ρ)) ((p2 (fO p)) (fO q))) p q = (∑ q ∈ range NO, PM f 0 p q * sov r q) * ((hT 0 j) y) (fO p)
      rw [sum_mul]; refine sum_congr rfl fun q hq => ?_
      --> q : ℕ;  hq : q ∈ range NO  ⊢ … = PM f 0 p q * sov r q * ((hT 0 j) y) (fO p)
      dsimp only; rw [h2_p2 j le_rfl le_rfl _ _ J ((fO_fam F).ji q hq), hT00, ip_symm, ov q (mem_range.1 hq)]; /-> ⊢ PM f 0 p q * (((hT 0 j) y) (fO p) * sov r q) = PM f 0 p q * sov r q * ((hT 0 j) y) (fO p) -/ ring
  have c2 : nm (hT 0 j) (L - t1 NO fO fun p => ∑ q ∈ range NO, PM f 0 p q * sov r q) = √(etaf f r j) := by
    rw [nm, (hT_ps 0 j).sub_self, etaf]; congr 2; congr 1
    · exact (hT_ps 0 j).sum_tri _ _ (fun l m => x l 3 * x m 3 * Fg j (sec r) (x l 0 + x m 0) (x l 1 + x m 1) (x l 2 - x m 2)) fun l a m b => by
        --> l : ℕ;  a : l < 2 * pn (fb f) 0 * sn r;  m : ℕ;  b : m ≤ l
        --> ⊢ ((hT 0 j) (x l 3 • pm (32 - mo r) (P3 (x l)))) (x m 3 • pm (32 - mo r) (P3 (x m))) = x l 3 * x m 3 * Fg j (sec r) (x l 0 + x m 0) (x l 1 + x m 1) (x l 2 - x m 2)
        rw [bil_ss, hT_pm hj.le _ _ (xo l a) (xo m (by omega)) le_rfl, nd]; /-> ⊢ (x l 3 * x m 3 * if 32 - mo r = 32 - mo r then Fg j (sec r) ((P3 (x l)).A + (P3 (x m)).A + 0) ((P3 (x l)).B + (P3 (x m)).B + 0) ((P3 (x l)).Z - (P3 (x m)).Z) else 0) = … -/ simp [P3]
    · rw [t1, bil_l]; congr 1; refine sum_congr rfl fun p hp => congrArg _ ?_
      --> p : ℕ;  hp : p ∈ range NO  ⊢ (long)
      rw [mem_range] at hp
      --> hp : p < NO  ⊢ (long)
      rw [fO_eq F hp, bil_l, sum_congr rfl fun u a => by rw [hL, bil_r, sum_congr rfl fun l b => by rw [hT_pm hj.le _ _ (ppe_ok F (sec_lt F hp) a) (xo l (mem_range.1 b)) le_rfl]]]
      by_cases e : mo p + mo r = 32
      --> e : mo p + mo r = 32  ⊢ (long)
      · rw [if_pos e]; simp only [sec.eq_1 p, show mo p = 32 - mo r by omega, if_true, nd, add_zero]; rfl
      --> e : ¬mo p + mo r = 32  ⊢ (long)
      · simp [e, show mo p ≠ 32 - mo r by omega]
    --> ⊢ ((hT 0 j) (t1 NO fO …)) (t1 NO fO fun p => ∑ q ∈ range NO, PM f 0 p q * sov r q) = ∑ p ∈ range NO, ∑ q ∈ range NO, (fun p => ∑ q ∈ range NO, PM f 0 p q * sov r q) p * (fun p => ∑ q ∈ range NO, PM f 0 p q * sov r q) q * OM j p q
    · rw [t1_t1]; /-> ⊢ (S2 NO fun p q => (∑ q ∈ range NO, PM f 0 p q * sov r q) * ((hT 0 j) (fO p)) (fO q) * ∑ q_1 ∈ range NO, PM f 0 q q_1 * sov r q_1) = … -/ exact S2_congr fun p a q b => by rw [OM_01 F hj (ltA F a) (ltA F b)]; /-> p : ℕ;  a : p < NO;  q : ℕ;  b : q < NO  ⊢ … * OM j p q * … = … -/ ring
  have P := h2_ps j le_rfl 0 0
  --> P : PS (h2 j 0 0 0)
  have Jd := sub_mem ((fO_fam F).ji r (mem_range.2 hr)) J
  --> Jd : fO r - ρ ∈ JI rf
  have c3 := (le_abs_self _).trans (P.cs (p2 y (fO r - ρ)) (tl f 0))
  --> c3 : ((h2 j 0 0 0) ((p2 y) (fO r - ρ))) (tl f 0) ≤ √(((h2 j 0 0 0) ((p2 y) (fO r - ρ))) ((p2 y) (fO r - ρ))) * √(((h2 j 0 0 0) (tl f 0)) (tl f 0))
  rw [h2_p2 j le_rfl le_rfl _ _ Jd Jd, Real.sqrt_mul ((hT_ps 0 j).pos y), hT00] at c3; simp only [← nm.eq_1, di] at c3
  --> c3 : ((h2 j 0 0 0) ((p2 y) (fO r - ρ))) (tl f 0) ≤ nm (hT 0 j) y * sdist r * nm (h2 j 0 0 0) (tl f 0)
  rw [map_sub, map_sub, LinearMap.sub_apply, c1] at c3
  --> c3 : ((h2 j 0 0 0) ((p2 y) (fO r))) (tl f 0) - ((hT 0 j) y) (L - t1 NO fO fun p => ∑ q ∈ range NO, PM f 0 p q * sov r q) ≤ …
  have c4 := (le_abs_self _).trans ((hT_ps 0 j).cs y (L - t1 NO fO fun p => ∑ q ∈ range NO, PM f 0 p q * sov r q))
  --> c4 : ((hT 0 j) y) (L - t1 NO fO fun p => ∑ q ∈ range NO, PM f 0 p q * sov r q) ≤ √(((hT 0 j) y) y) * √(((hT 0 j) (L - t1 NO fO fun p => ∑ q ∈ range NO, PM f 0 p q * sov r q)) (L - t1 NO fO fun p => ∑ q ∈ range NO, PM f 0 p q * sov r q))
  simp only [← nm.eq_1, c2] at c4
  --> c4 : ((hT 0 j) y) (L - t1 NO fO fun p => ∑ q ∈ range NO, PM f 0 p q * sov r q) ≤ nm (hT 0 j) y * √(etaf f r j)
  rw [NT_eq F hf hj]; /-> ⊢ … ≤ nm (hT 0 j) y * (√(etaf f r j) + sdist r * (nm (h2 j 0 0 0) (tl f 0) + tiny)) -/ linarith [mul_nonneg (mul_nonneg (nm_nonneg (B := hT 0 j) y) (show 0 ≤ sdist r from Real.sqrt_nonneg _)) tiny_pos.le]

lemma rho_le {e j : ℕ} (he : e < 2) (hj : j < NJ) (z : SN 2) (c : ℝ) (hc : |c| ≤ 1) :
    2 * (rhoF (jf j) z - ip w1 (c • tl (jf j) 2) z) ≤ crho e j - sS (jf j) ^ 2 / es e j + (F2 (vr e j) z z - es e j * N2 z z) := by
  have hf := (F.jf j hj).1
  --> hf : jf j < NF
  obtain ⟨R, E, h1, h⟩ := (rho_ex F hf).1
  --> R E : SN 2;  h1 : ∀ (z : SN 2), rhoF (jf j) z = ((ip w1) (R - E)) z
  --> h : ∀ (k : ℕ), ∃ R' E', R - E = R' - E' ∧ ((h2 0 1 (spu (bk (fb (jf j)) k)) (spu (bk (fb (jf j)) k))) R') R' = GR (jf j) k ∧ nm (h2 0 1 (spu (bk (fb (jf j)) k)) (spu (bk (fb (jf j)) k))) E' ≤ GE (jf j) k
  obtain ⟨-, e1, -, -, -, a0, -, -, ck⟩ := F.es j hj e he
  --> e1 : es e j ≤ vr e j (NG + 1);  a0 : ∀ k < NKR, 0 ≤ ar e j k
  --> ck : ∀ i < NG + 1, ∀ l < i + 1, 1 ≤ (∑ k ∈ range NKR, ar e j k * (dec (bk (fb (jf j)) k) i * dec (bk (fb (jf j)) k) l)) * (vlo e j i + vlo e j l)
  have A := fun k (_ : k ∈ range NKR) => (adm_ht2 0 zero_le_one (spu_nn (bk (fb (jf j)) k)) (spu_nn (bk (fb (jf j)) k))).cmul (ar e j k)
  --> A : ∀ k ∈ range NKR, Adm fun x => ar e j k * ht2 0 1 (spu (bk (fb (jf j)) k)) (spu (bk (fb (jf j)) k)) x
  have B := (stp_adm (Tp_admi (0 : Fin 2)) (vr e j)).add (stp_adm (Tp_admi (1 : Fin 2)) (vr e j))
  --> B : Adm fun x => stp (vr e j) (Tp (x 0)) + stp (vr e j) (Tp (x 1))
  have ck' : ∀ i < NG + 1, ∀ l < NG + 1, 1 ≤ (∑ k ∈ range NKR, ar e j k * (dec (bk (fb (jf j)) k) i * dec (bk (fb (jf j)) k) l)) * (vlo e j i + vlo e j l) := fun i a l b => by
    --> i : ℕ;  a : i < NG + 1;  l : ℕ;  b : l < NG + 1
    --> ⊢ 1 ≤ (∑ k ∈ range NKR, ar e j k * (dec (bk (fb (jf j)) k) i * dec (bk (fb (jf j)) k) l)) * (vlo e j i + vlo e j l)
    rcases le_total l i with c | c
    --> hc : |c✝| ≤ 1;  c : l ≤ i
    · exact ck i a l (by omega)
    --> hc : |c✝| ≤ 1;  c : i ≤ l
    · simpa only [mul_comm (dec _ l), add_comm (vlo e j l)] using ck l b i (by omega)
  have D := ip_dual adm1 (Adm.sum A) (B.sub (N2_adm.cmul (es e j))) (fun p => one_le_mono (ck' _ (idx_lt (Tp (p 0))) _ (idx_lt (Tp (p 1))))
    (sum_nonneg fun k hk => mul_nonneg (a0 k (mem_range.1 hk)) (mul_nonneg (dec_le _ _).1 (dec_le _ _).1))
    (sum_le_sum fun k hk => mul_le_mul_of_nonneg_left (by rw [ht2, pow_zero, mul_one]; exact mul_le_mul (dec_le _ _).2 (dec_le _ _).2 (dec_le _ _).1 (heat_pos _ _).le) (a0 k (mem_range.1 hk)))
    (by simp only [vlo, stp]; linarith [mul_nonneg (sub_nonneg.2 e1) (sub_nonneg.2 (idx_le F (Tp_nn (p 0)))), mul_nonneg (sub_nonneg.2 e1) (sub_nonneg.2 (idx_le F (Tp_nn (p 1))))])) (FT (R - E - c • tl (jf j) 2)) (FT z)
  --> D : 2 * ((ip w1) (FT (R - E - c • tl (jf j) 2))) (FT z) ≤ ((ip fun x => ∑ i ∈ range NKR, ar e j i * ht2 0 1 (spu (bk (fb (jf j)) i)) (spu (bk (fb (jf j)) i)) x) (FT (R - E - c • tl (jf j) 2))) (FT (R - E - c • tl (jf j) 2)) + ((ip fun x => stp (vr e j) (Tp (x 0)) + stp (vr e j) (Tp (x 1)) - es e j * (2 * cN + (Tp (x 0) + Tp (x 1)))) (FT z)) (FT z)
  rw [ip_FT, ip_sub B (N2_adm.cmul _), ip_cmul N2_adm, ← qN_def, map_sub (ip _) (R - E), LinearMap.sub_apply, ← h1] at D
  --> D : 2 * (rhoF (jf j) z - ((ip w1) (c • tl (jf j) 2)) z) ≤ ((qN …) (R - E - c • tl (jf j) 2)) (R - E - c • tl (jf j) 2) + (((ip fun x => …) (FT z)) (FT z) - es e j * ((ip fun p => 2 * cN + (Tp (p 0) + Tp (p 1))) (FT z)) (FT z))
  refine D.trans (add_le_add ?_ le_rfl); rw [crho, add_sub_cancel_right]
  --> ⊢ ((qN fun x => ∑ i ∈ range NKR, ar e j i * ht2 0 1 (spu (bk (fb (jf j)) i)) (spu (bk (fb (jf j)) i)) x) (R - E - c • tl (jf j) 2)) (R - E - c • tl (jf j) 2) ≤ ∑ k ∈ range NKR, ar e j k * (√(GR (jf j) k) + GE (jf j) k + √(DI (dZ (jf j) k))) ^ 2
  rw [qN_def, ip_sum A]; refine sum_le_sum fun k hk => ?_
  --> k : ℕ;  hk : k ∈ range NKR
  --> ⊢ ((ip fun x => ar e j k * ht2 0 1 (spu (bk (fb (jf j)) k)) (spu (bk (fb (jf j)) k)) x) (FT (R - E - c • tl (jf j) 2))) (FT (R - E - c • tl (jf j) 2)) ≤ …
  rw [ip_cmul (adm_ht2 0 zero_le_one (spu_nn _) (spu_nn _)), ← qN_def, ← h2]; refine mul_le_mul_of_nonneg_left ?_ (a0 k (mem_range.1 hk))
  --> ⊢ ((h2 0 1 (spu (bk (fb (jf j)) k)) (spu (bk (fb (jf j)) k))) (R - E - c • tl (jf j) 2)) (R - E - c • tl (jf j) 2) ≤ …
  have P := h2_ps 0 zero_le_one (spu (bk (fb (jf j)) k)) (spu (bk (fb (jf j)) k))
  --> P : PS (h2 0 1 (spu (bk (fb (jf j)) k)) (spu (bk (fb (jf j)) k)))
  obtain ⟨R', E', h0, hR, hE⟩ := h k; rw [h0]
  --> R' E' : SN 2;  h0 : R - E = R' - E'
  --> hR : ((h2 0 1 (spu (bk (fb (jf j)) k)) (spu (bk (fb (jf j)) k))) R') R' = GR (jf j) k
  --> hE : nm (h2 0 1 (spu (bk (fb (jf j)) k)) (spu (bk (fb (jf j)) k))) E' ≤ GE (jf j) k
  --> ⊢ (… (R' - E' - c • tl (jf j) 2)) (R' - E' - c • tl (jf j) 2) ≤ …
  refine P.le_sq ((P.sub _ _).trans (add_le_add ((P.sub _ _).trans (add_le_add (Real.sqrt_le_sqrt hR.le) hE)) ((nm_smul _ _).le.trans ((mul_le_of_le_one_left (nm_nonneg _) hc).trans (Real.sqrt_le_sqrt ?_)))))
  --> ⊢ ((h2 0 1 (spu (bk (fb (jf j)) k)) (spu (bk (fb (jf j)) k))) (tl (jf j) 2)) (tl (jf j) 2) ≤ DI (dZ (jf j) k)
  · have b := (F.go _ (F.fb _ hf)).2.2 k (mem_range.1 hk)
    --> b : bk (fb (jf j)) k < NSP ∧ spj (bk (fb (jf j)) k) = 0 ∧ spg (bk (fb (jf j)) k) = 0
    rw [← DI_eq F ((F.isd _ hf).2.2.1 k (mem_range.1 hk)), b.2.1, Mw_id b.2.2, ← h2_0 1]

end


def HR (f : Space → ℝ) (v : ℝ) : Prop := Integrable f ∧ ∫ x, f x = v

lemma HR.sum {s : Finset ℕ} {f : ℕ → Space → ℝ} {v : ℕ → ℝ} (h : ∀ i ∈ s, HR (f i) (v i)) : HR (fun x => ∑ i ∈ s, f i x) (∑ i ∈ s, v i) := …  -- left out, as it's much like another proof

lemma HR.cmul {f : Space → ℝ} {v : ℝ} (h : HR f v) (c : ℝ) : HR (fun x => c * f x) (c * v) := ⟨h.1.const_mul c, by rw [integral_const_mul, h.2]⟩

lemma HR.add {f g : Space → ℝ} {v w : ℝ} (h : HR f v) (k : HR g w) : HR (fun x => f x + g x) (v + w) := ⟨h.1.add k.1, by rw [integral_add h.1 k.1, h.2, k.2]⟩

lemma heat0 : heat 0 = w1 := by ext; /-> x✝ : Space  ⊢ heat 0 x✝ = w1 x✝ -/ simp [w1]

lemma sg_prim {A : ℝ} (hA : 0 < A) (c : Space) {P : Pm} (hP : P.ok) : ip w1 (sg A c) (prim 0 P) = ng 0 (P.sh A) c := by
  rw [ip_cip adm1, ← cip_F1, ← heat0, cip_sg_prim hA le_rfl c 0 hP]; /-> ⊢ (wm 0 c * ↑(ng (Int.natAbs 0) (P.sh (A + 0)) c)).re = ng 0 (P.sh A) c -/ simp

lemma sg_sg {A B u : ℝ} (hA : 0 < A) (hB : 0 < B) (hu : 0 ≤ u) (c d : Space) : cip (heat u) (F1 (sg A c)) (F1 (sg B d)) =
    (Real.exp (-(((c 0 - d 0) ^ 2 + (c 1 - d 1) ^ 2 + (c 2 - d 2) ^ 2) / (A + B + u))) / (π * (A + B + u) * √(π * (A + B + u))) : ℝ) := by
  refine Eq.trans ?_ ((cip_sg_prim hA hu (c - d) 0 (P := ⟨B, B, 0⟩) ⟨hB, hB⟩).trans ?_)
  --> ⊢ … = cip (heat u) (F1 (sg A (c - d))) (F1 (prim 0 { A := B, B := B, Z := 0 }))
  · rw [show prim 0 ⟨B, B, 0⟩ = sg B 0 by simp [sg]]; unfold cip; congr 1; ext p
    --> p : Space
    --> ⊢ ↑(heat u p) * ((starRingEnd ℂ) ((F1 (sg A c)) p) * (F1 (sg B d)) p) = ↑(heat u p) * ((starRingEnd ℂ) ((F1 (sg A (c - d))) p) * (F1 (sg B 0)) p)
    simp only [F1_sg hA, F1_sg hB, ← Complex.exp_conj, ← Complex.exp_add]; congr 2; simp [inner_sub_left, map_ofNat]; /-> ⊢ 2 * ↑π * Complex.I * ↑(inner ℝ c p) - ↑π ^ 2 * ↑A * ↑‖p‖ ^ 2 + (-(2 * ↑π * Complex.I * ↑(inner ℝ d p)) - ↑π ^ 2 * ↑B * ↑‖p‖ ^ 2) = 2 * ↑π * Complex.I * (↑(inner ℝ c p) - ↑(inner ℝ d p)) - ↑π ^ 2 * ↑A * ↑‖p‖ ^ 2 + -(↑π ^ 2 * ↑B * ↑‖p‖ ^ 2) -/ ring
  --> ⊢ wm 0 (c - d) * ↑(ng (Int.natAbs 0) ({ A := B, B := B, Z := 0 }.sh (A + u)) (c - d)) = …
  · rw [wm_zero, one_mul]; congr 1; simp [ng, n1, Pm.sh, div_mul_div_comm, ← Real.exp_add]; /-> ⊢ rexp (-(((c.ofLp 0 - d.ofLp 0) ^ 2 + (c.ofLp 1 - d.ofLp 1) ^ 2) / (B + (A + u))) + -((c.ofLp 2 - d.ofLp 2) ^ 2 / (B + (A + u)))) / (π * (B + (A + u)) * √(π * (B + (A + u)))) = … / … -/ ring_nf

lemma gau_ng0 {γ : ℝ} (h : 0 < γ) (Z : ℝ) (x : Space) : gau γ Z x = π * (1 / γ) * √(π * (1 / γ)) * ng 0 ⟨1 / γ, 1 / γ, Z⟩ x := by
  simp only [ng, n1, div_mul_div_comm, ← Real.exp_add, zero_add, pow_one]; rw [mul_div_cancel₀ _ (by positivity), gau]; congr 1; field_simp; /-> ⊢ -(x.ofLp 0 ^ 2 + x.ofLp 1 ^ 2 + (x.ofLp 2 - Z) ^ 2) = -(x.ofLp 0 ^ 2 + x.ofLp 1 ^ 2) + -(x.ofLp 2 - Z) ^ 2 -/ ring

lemma ng_conv {γ : ℝ} (h : 0 < γ) {P : Pm} (hP : P.ok) (x : Space) :
    HR (fun y => Real.exp (-(γ * ‖x - y‖ ^ 2)) * ng 0 P y) (π * (1 / γ) * √(π * (1 / γ)) * ng 0 (P.sh (1 / γ)) x) := by
  have hA := one_div_pos.2 h
  --> hA : 0 < 1 / γ
  convert HR.cmul ⟨adm1.int' (sg (1 / γ) x) (prim 0 P), (ip_eq adm1 _ _).symm.trans (sg_prim hA x hP)⟩ (π * (1 / γ) * √(π * (1 / γ))) using 2 with y
  --> y : Space  ⊢ … = π * (1 / γ) * √(π * (1 / γ)) * (w1 y * dt ((sg (1 / γ) x) y) ((prim 0 P) y))
  rw [sg_apply hA, prim_apply 0 hP, wm_zero, one_mul, norm_sub_rev, nsq]; simp only [dt, Complex.ofReal_re, Complex.ofReal_im, w1, PiLp.sub_apply, Int.natAbs_zero, mul_zero, add_zero]; /-> ⊢ rexp (-(γ * ((y.ofLp 0 - x.ofLp 0) ^ 2 + (y.ofLp 1 - x.ofLp 1) ^ 2 + (y.ofLp 2 - x.ofLp 2) ^ 2))) * ng 0 P y = π * (1 / γ) * √(π * (1 / γ)) * (1 * (rexp (-(((y.ofLp 0 - x.ofLp 0) ^ 2 + (y.ofLp 1 - x.ofLp 1) ^ 2 + (y.ofLp 2 - x.ofLp 2) ^ 2) / (1 / γ))) / (π * (1 / γ) * √(π * (1 / γ))) * ng 0 P y)) -/ field_simp

lemma ng_mass {P : Pm} (hP : P.ok) : HR (ng 0 P) 1 := by
  have := F1_prim 0 hP 0
  --> this : (F1 (prim 0 P)) 0 = pg 0 P 0
  simp [F1_apply, prim_apply 0 hP, pg, qg] at this
  --> this : ∫ (x : Space), ↑(ng 0 P x) = 1
  exact ⟨by simpa [prim_apply 0 hP] using ((prim 0 P).integrable (μ := volume)).re, by exact_mod_cast this⟩

lemma PS.young {V : Type*} [AddCommGroup V] [Module ℝ V] {B : V →ₗ[ℝ] V →ₗ[ℝ] ℝ} (h : PS B) {ν : ℝ} (hν : 0 < ν) (x y : V) :
    B (x + y) (x + y) ≤ (1 + ν) * B x x + (1 + 1 / ν) * B y y := by
  have := div_nonneg (sub_nonneg.2 (h.am y x ν)) hν.le
  --> this : 0 ≤ ((B y) y + ν ^ 2 * (B x) x - 2 * ν * (B y) x) / ν
  simp only [map_add, LinearMap.add_apply, h.symm x y]; rw [← sub_nonneg]; /-> ⊢ 0 ≤ (1 + ν) * (B x) x + (1 + 1 / ν) * (B y) y - ((B x) x + (B y) x + ((B y) x + (B y) y)) -/ exact this.trans (le_of_eq (by field_simp; /-> ⊢ (B y) y + ν ^ 2 * (B x) x - ν * 2 * (B y) x = ν * (B x) x * (1 + ν) + (B y) y * (ν + 1) - ν * … -/ ring))

lemma PS.fact {V : Type*} [AddCommGroup V] [Module ℝ V] {B : V →ₗ[ℝ] V →ₗ[ℝ] ℝ} (h : PS B) (n : ℕ) (b : ℕ → V) :
    ∃ R : V2, ∀ p < n, ∀ q < n, B (b p) (b q) = ∑ i ∈ range n, R i p * R i q := by
  induction n generalizing b with
  --> ⊢ ∃ R, ∀ p < 0, ∀ q < 0, (B (b p)) (b q) = ∑ i ∈ range 0, R i p * R i q
  | zero => simp
  | succ n ih =>
    --> ih : ∀ (b : ℕ → V), ∃ R, ∀ p < n, ∀ q < n, (B (b p)) (b q) = ∑ i ∈ range n, R i p * R i q
    --> ⊢ ∃ R, ∀ p < n + 1, ∀ q < n + 1, (B (b p)) (b q) = ∑ i ∈ range (n + 1), R i p * R i q
    obtain ⟨R, e⟩ := ih fun p => b p - (B (b n) (b p) / B (b n) (b n)) • b n
    --> R : V2
    --> e : ∀ p < n, ∀ q < n, (B (b p - ((B (b n)) (b p) / (B (b n)) (b n)) • b n)) (b q - ((B (b n)) (b q) / (B (b n)) (b n)) • b n) = ∑ i ∈ range n, R i p * R i q
    have z : ∀ p, B (b n) (b p) / B (b n) (b n) * B (b n) (b n) = B (b n) (b p) := fun p => div_mul_cancel_of_imp fun k => by simpa [k] using h.cs (b n) (b p)
    refine ⟨fun i p => if i < n then if p < n then R i p else 0 else B (b n) (b p) / √(B (b n) (b n)), fun p hp q hq => ?_⟩
    --> p : ℕ;  hp : p < n + 1;  q : ℕ;  hq : q < n + 1
    --> ⊢ (B (b p)) (b q) = ∑ i ∈ range (n + 1), (fun i p => if i < n then if p < n then R i p else 0 else (B (b n)) (b p) / √((B (b n)) (b n))) i p * (fun i p => if i < n then if p < n then R i p else 0 else (B (b n)) (b p) / √((B (b n)) (b n))) i q
    rw [sum_range_succ]; simp +contextual only [← mem_range, if_true]; simp only [mem_range, lt_irrefl, if_false]
    --> ⊢ (B (b p)) (b q) = (∑ x ∈ range n, (if p < n then R x p else 0) * if q < n then R x q else 0) + … * ((B (b n)) (b q) / √((B (b n)) (b n)))
    rw [div_mul_div_comm, Real.mul_self_sqrt (h.pos _)]
    --> ⊢ (B (b p)) (b q) = … + (B (b n)) (b p) * (B (b n)) (b q) / (B (b n)) (b n)
    by_cases a : p < n
    --> a : p < n
    · by_cases c : q < n
      --> c : q < n
      · simp only [a, c, if_true, ← e p a q c, map_sub, map_smul, LinearMap.sub_apply, LinearMap.smul_apply, smul_eq_mul, z, h.symm (b p) (b n)]; /-> ⊢ (B (b p)) (b q) = (B (b p)) (b q) - (B (b n)) (b p) / (B (b n)) (b n) * (B (b n)) (b q) - (B (b n)) (b q) / (B (b n)) (b n) * ((B (b n)) (b p) - (B (b n)) (b p)) + … -/ ring
      --> c : ¬q < n
      · obtain rfl : q = n := by omega
        --> ⊢ (B (b p)) (b q) = (∑ x ∈ range q, (if p < q then R x p else 0) * if q < q then R x q else 0) + (B (b q)) (b p) * (B (b q)) (b q) / (B (b q)) (b q)
        simp [mul_div_right_comm, z, h.symm (b p)]
    --> a : ¬p < n
    · obtain rfl : p = n := by omega
      --> ⊢ (B (b p)) (b q) = (∑ x ∈ range p, (if p < p then R x p else 0) * if q < p then R x q else 0) + (B (b p)) (b p) * (B (b p)) (b q) / (B (b p)) (b p)
      rw [mul_comm (B _ _), mul_div_right_comm, z]; /-> ⊢ (B (b p)) (b q) = (∑ x ∈ range p, (if p < p then R x p else 0) * if q < p then R x q else 0) + (B (b p)) (b q) -/ simp

lemma env_nn (u k i : ℕ) (a c : ℝ) : 0 ≤ env u k i a c := by
  have t : ∀ x y s : ℝ, s = 1 ∨ s = -1 → 0 ≤ tang a x y s := fun x y s hs => by
    --> x y s : ℝ;  hs : s = 1 ∨ s = -1  ⊢ 0 ≤ tang a x y s
    simp only [tang]; split_ifs with h
    --> h : |2 * a * ((x + y) / 2) * ((y - x) / 2)| < 1 - a * ((y - x) / 2) ^ 2
    --> ⊢ 0 ≤ rexp (-(a * ((x + y) / 2) ^ 2)) * (1 - a * ((y - x) / 2) ^ 2 + s * (2 * a * ((x + y) / 2) * ((y - x) / 2)))
    · rw [abs_lt] at h; /-> h : -(1 - a * ((y - x) / 2) ^ 2) < … ∧ 2 * a * ((x + y) / 2) * ((y - x) / 2) < 1 - a * ((y - x) / 2) ^ 2 -/ exact mul_nonneg (Real.exp_nonneg _) (by rcases hs with rfl | rfl <;> linarith [h.1, h.2])
    --> h : ¬|2 * a * ((x + y) / 2) * ((y - x) / 2)| < 1 - a * ((y - x) / 2) ^ 2  ⊢ 0 ≤ 0
    · rfl
  unfold env; split_ifs; /-> h✝¹ : u = 0;  h✝ : 0 < i ∧ i < gn k  ⊢ 0 ≤ min (tang a (gd k i - c) (gd k (i + 1) - c) 1) (tang a (gd k (i - 1) - c) (gd k i - c) (-1)) -/ exacts [le_min (t _ _ _ (Or.inl rfl)) (t _ _ _ (Or.inr rfl)), le_rfl, Real.exp_nonneg _]

lemma env_ex (k : ℕ) (x : ℝ) : ∃ w : V1, (∀ i, 0 ≤ w i) ∧ ∑ i ∈ range (gn k + 1), w i = 1 ∧ ∀ a c, 0 ≤ a → gd k 0 ≤ c → c ≤ gd k (gn k) →
    ∑ i ∈ range (gn k + 1), w i * env 0 k i a c ≤ Real.exp (-(a * (x - c) ^ 2)) ∧ Real.exp (-(a * (x - c) ^ 2)) ≤ ∑ i ∈ range (gn k + 1), w i * env 1 k i a c := by
  have up : ∀ i a c, 0 ≤ a → (gd k i - c) ^ 2 ≤ (x - c) ^ 2 → Real.exp (-(a * (x - c) ^ 2)) ≤ env 1 k i a c := fun i a c a0 h => by
    --> i : ℕ;  a c : ℝ;  a0 : 0 ≤ a;  h : (gd k i - c) ^ 2 ≤ (x - c) ^ 2
    --> ⊢ rexp (-(a * (x - c) ^ 2)) ≤ env 1 k i a c
    rw [env, if_neg one_ne_zero, Real.exp_le_exp, ← mul_neg]; gcongr
    --> ⊢ -(x - c) ^ 2 ≤ max ((gd k (i + 1) - gd k i) ^ 2) ((gd k i - gd k (i - 1)) ^ 2) / 4 - (gd k i - c) ^ 2
    have : 0 ≤ max ((gd k (i + 1) - gd k i) ^ 2) ((gd k i - gd k (i - 1)) ^ 2) := by positivity
    linarith
  rcases lt_or_ge x (gd k 0) with h0 | h0
  --> h0 : x < gd k 0
  · exact ⟨fun i => if i = 0 then 1 else 0, fun i => by positivity, by simp, fun a c a0 c0 c1 => ⟨by simp only [ite_mul, zero_mul, sum_ite_eq']; simp [env, Real.exp_nonneg], by simpa using up 0 a c a0 (by nlinarith)⟩⟩
  --> h0 : gd k 0 ≤ x
  rcases le_or_gt (gd k (gn k)) x with h1 | h1
  --> h1 : gd k (gn k) ≤ x
  · exact ⟨fun i => if i = gn k then 1 else 0, fun i => by positivity, by simp, fun a c a0 c0 c1 => ⟨by simp only [ite_mul, zero_mul, sum_ite_eq']; simp [env, Real.exp_nonneg], by simpa using up (gn k) a c a0 (by nlinarith)⟩⟩
  --> h1 : x < gd k (gn k)
  obtain ⟨i, hi, l0, l1⟩ := locate (gd k) _ h0 h1
  --> i : ℕ;  hi : i < gn k;  l0 : gd k i ≤ x;  l1 : x < gd k (i + 1)
  obtain ⟨l, a0, a1, el⟩ : ∃ l, 0 ≤ l ∧ l ≤ 1 ∧ x = (1 - l) * gd k i + l * gd k (i + 1) := by
    have : 0 < gd k (i + 1) - gd k i := by linarith
    exact ⟨(x - gd k i) / (gd k (i + 1) - gd k i), div_nonneg (by linarith) this.le, (div_le_one this).2 (by linarith), by field_simp; /-> ⊢ x * (gd k (i + 1) - gd k i) = gd k i * (gd k (i + 1) - gd k i - (x - gd k i)) + (x - gd k i) * gd k (i + 1) -/ ring⟩
  have a2 := sub_nonneg.2 a1
  --> a2 : 0 ≤ 1 - l
  have S : ∀ f : V1, ∑ j ∈ range (gn k + 1), ((if j = i then 1 - l else 0) + if j = i + 1 then l else 0) * f j = (1 - l) * f i + l * f (i + 1) := fun f => by
    --> f : V1
    --> ⊢ ∑ j ∈ range (gn k + 1), ((if j = i then 1 - l else 0) + if j = i + 1 then l else 0) * f j = (1 - l) * f i + l * f (i + 1)
    simp [add_mul, sum_add_distrib, hi, hi.le]
  refine ⟨fun j => (if j = i then 1 - l else 0) + if j = i + 1 then l else 0, fun j => by positivity, by simpa using S fun _ => 1, fun a c ha _ _ => ?_⟩
  --> a c : ℝ;  ha : 0 ≤ a;  x✝¹ : gd k 0 ≤ c;  x✝ : c ≤ gd k (gn k)
  --> ⊢ ∑ i_1 ∈ range (gn k + 1), (fun j => (if j = i then 1 - l else 0) + if j = i + 1 then l else 0) i_1 * env 0 k i_1 a c ≤ rexp (-(a * (x - c) ^ 2)) ∧ rexp (-(a * (x - c) ^ 2)) ≤ ∑ i_1 ∈ range (gn k + 1), (fun j => (if j = i then 1 - l else 0) + if j = i + 1 then l else 0) i_1 * env 1 k i_1 a c
  rw [S, S]; simp only [env, if_true, one_ne_zero, if_false, Nat.add_sub_cancel]; constructor
  --> ⊢ (((1 - l) * if 0 < i ∧ i < gn k then min (tang a (gd k i - c) (gd k (i + 1) - c) 1) (tang a (gd k (i - 1) - c) (gd k i - c) (-1)) else 0) + l * if 0 < i + 1 ∧ i + 1 < gn k then min (tang a (gd k (i + 1) - c) (gd k (i + 1 + 1) - c) 1) (tang a (gd k i - c) (gd k (i + 1) - c) (-1)) else 0) ≤ rexp (-(a * (x - c) ^ 2))
  · refine le_trans (b := (1 - l) * max (tang a (gd k i - c) (gd k (i + 1) - c) 1) 0 + l * max (tang a (gd k i - c) (gd k (i + 1) - c) (-1)) 0) (by gcongr <;> split_ifs <;> simp) ?_
    --> ⊢ (1 - l) * max … 0 + l * max … 0 ≤ rexp (-(a * (x - c) ^ 2))
    simp only [tang]; split_ifs with h
    swap
    --> h : ¬|2 * a * ((gd k i - c + (gd k (i + 1) - c)) / 2) * ((gd k (i + 1) - c - (gd k i - c)) / 2)| < 1 - a * ((gd k (i + 1) - c - (gd k i - c)) / 2) ^ 2
    --> ⊢ (1 - l) * max 0 0 + l * max 0 0 ≤ rexp (-(a * (x - c) ^ 2))
    · simp [Real.exp_nonneg]
    --> h : |2 * a * ((gd k i - c + (gd k (i + 1) - c)) / 2) * ((gd k (i + 1) - c - (gd k i - c)) / 2)| < 1 - a * ((gd k (i + 1) - c - (gd k i - c)) / 2) ^ 2
    --> ⊢ (long)
    rw [abs_lt] at h
    --> h : -(1 - …) < 2 * a * ((gd k i - c + (gd k (i + 1) - c)) / 2) * ((gd k (i + 1) - c - (gd k i - c)) / 2) ∧ 2 * a * ((gd k i - c + (gd k (i + 1) - c)) / 2) * ((gd k (i + 1) - c - (gd k i - c)) / 2) < 1 - a * ((gd k (i + 1) - c - (gd k i - c)) / 2) ^ 2
    --> ⊢ (long)
    rw [max_eq_left (mul_nonneg (Real.exp_nonneg _) (by linarith [h.1])), max_eq_left (mul_nonneg (Real.exp_nonneg _) (by linarith [h.2]))]
    refine le_trans ?_ (exp_tan (-(a * ((gd k i - c + (gd k (i + 1) - c)) / 2) ^ 2)) _)
    have : 0 ≤ Real.exp (-(a * ((gd k i - c + (gd k (i + 1) - c)) / 2) ^ 2)) * (a * l * (1 - l) * (gd k (i + 1) - gd k i) ^ 2) := by positivity
    generalize Real.exp _ = e at this ⊢; rw [el]; /-> e : ℝ;  this : 0 ≤ e * (a * l * (1 - l) * (gd k (i + 1) - gd k i) ^ 2)  ⊢ (long) -/ linarith only [this]
  --> ⊢ rexp (-(a * (x - c) ^ 2)) ≤ (1 - l) * rexp (a * (max ((gd k (i + 1) - gd k i) ^ 2) ((gd k i - gd k (i - 1)) ^ 2) / 4 - (gd k i - c) ^ 2)) + l * rexp (a * (max ((gd k (i + 1 + 1) - gd k (i + 1)) ^ 2) ((gd k (i + 1) - gd k i) ^ 2) / 4 - (gd k (i + 1) - c) ^ 2))
  · refine le_trans (Real.exp_le_exp.2 ?_) (exp_chord a0 a1 _ _)
    --> ⊢ -(a * (x - c) ^ 2) ≤ (1 - l) * … + l * …
    have p := mul_nonneg (mul_nonneg ha a2) (sub_nonneg.2 (le_max_left ((gd k (i + 1) - gd k i) ^ 2) ((gd k i - gd k (i - 1)) ^ 2)))
    --> p : 0 ≤ a * (1 - l) * (max ((gd k (i + 1) - gd k i) ^ 2) ((gd k i - gd k (i - 1)) ^ 2) - (gd k (i + 1) - gd k i) ^ 2)
    have q := mul_nonneg (mul_nonneg ha a0) (sub_nonneg.2 (le_max_right ((gd k (i + 1 + 1) - gd k (i + 1)) ^ 2) ((gd k (i + 1) - gd k i) ^ 2)))
    --> q : 0 ≤ a * l * (max ((gd k (i + 1 + 1) - gd k (i + 1)) ^ 2) ((gd k (i + 1) - gd k i) ^ 2) - (gd k (i + 1) - gd k i) ^ 2)
    rw [el]; /-> ⊢ -(a * ((1 - l) * gd k i + l * gd k (i + 1) - c) ^ 2) ≤ … -/ linarith only [p, q, mul_nonneg ha (sq_nonneg ((l - 1 / 2) * (gd k (i + 1) - gd k i)))]

structure Ex (n : ℕ) (b : ℕ → S1) : Prop extends Fam n b where
  le : NO ≤ n
  eq : ∀ i < NO, b i = fO i

def Hm (b : ℕ → S1) : V2 := fun p q => H1 (b p) (b q)

def Vm (b : ℕ → S1) : V4 := fun p q r s => ip (KV 0) (p2 (b p) (b q)) (p2 (b r) (b s))

def ap2 (n : ℕ) (b : ℕ → S1) (G : V2) : V2 := fun p q => S2 n fun r s => Vm b p q r s * G r s

def Kop (n : ℕ) (b : ℕ → S1) (G : V2) : V2 := fun p q => ∑ r ∈ range n, Hm b p r * G r q + ∑ r ∈ range n, Hm b q r * G p r + ap2 n b G p q

lemma ap2_eq (n : ℕ) (b : ℕ → S1) (G : V2) (p q : ℕ) : ap2 n b G p q = ip (KV 0) (p2 (b p) (b q)) (t2 n b b G) := by
  rw [t2_r]; /-> ⊢ ap2 n b G p q = S2 n fun p_1 q_1 => G p_1 q_1 * ((ip (KV 0)) ((p2 (b p)) (b q))) ((p2 (b p_1)) (b q_1)) -/ exact S2_congr fun _ _ _ _ => mul_comm _ _

lemma ap2_sw (n : ℕ) (b : ℕ → S1) (G : V2) (p q : ℕ) : ap2 n b (fun p q => G q p) q p = ap2 n b G p q := by
  rw [ap2_eq, ap2_eq, ← KV_sw, sw_p2, sw_t2]

lemma H1_symm (f g : S1) : H1 f g = H1 g f := congrArg₂ (· + ·) (ip_symm _ _ _) (ip_symm _ _ _)

lemma K2_symm (f g : SN 2) : K2 f g = K2 g f := by simp only [K2_eq, (Ti_ps _).symm f g, ip_symm _ f g]

lemma Kop_eq {n : ℕ} {b : ℕ → S1} (hb : Fam n b) (G : V2) {p q : ℕ} (hp : p < n) (hq : q < n) : Kop n b G p q = K2 (p2 (b p) (b q)) (t2 n b b G) := by
  have k : ∀ (G : V2) p, ∀ q < n, ∑ r ∈ range n, Hm b p r * G r q = Ti 0 (p2 (b p) (b q)) (t2 n b b G) + ip (fun x : Om 2 => UU (x 0)) (p2 (b p) (b q)) (t2 n b b G) := by
    intro G p q hq
    --> hp : p✝ < n;  hq✝ : q✝ < n
    have : ip (fun x : Om 2 => UU (x 0)) (p2 (b p) (b q)) (t2 n b b G) = ip UU (b p) (t1 n b (G · q)) := by
      rw [t2_t1, map_sum]; refine (sum_congr rfl fun s c => ?_).trans ((sum_ite_eq _ q fun s => ip UU (b p) (t1 n b (G · s))).trans (if_pos (mem_range.2 hq)))
      --> s : ℕ;  c : s ∈ range n
      --> ⊢ … ((p2 (t1 n b fun x => G x s)) (b s)) = if q = s then ((ip UU) (b p)) (t1 n b fun x => G x s) else 0
      have := cip_p2 UU w1 (b p) (b q) (t1 n b (G · s)) (b s)
      --> this : cip (fun x => UU (x 0) * w1 (x 1)) ((p2 (b p)) (b q)) ((p2 (t1 n b fun x => G x s)) (b s)) = cip UU (b p) (t1 n b fun x => G x s) * cip w1 (b q) (b s)
      rw [hb.con q (mem_range.2 hq) s c] at this; simp only [w1, mul_one] at this
      --> this : cip (fun x => UU (x 0)) ((p2 (b p)) (b q)) … = … * if q = s then 1 else 0
      rw [ip_cip (UU_admi 0), this]; /-> ⊢ (cip UU (b p) (t1 n b fun x => G x s) * if q = s then 1 else 0).re = … -/ split_ifs <;> simp [ip_cip UU_adm]
    rw [this, ← h2_T, hb.row 1 _ _ hq, hT01]; refine Eq.trans ?_ (bil_r H1 _ _ _ _).symm; /-> ⊢ ∑ r ∈ range n, Hm b p r * G r q = ∑ i ∈ range n, G i q * (H1 (b p)) (b i) -/ simp only [Hm, mul_comm]
  rw [K2_eq, Ti_sw, UU_sw, sw_p2, sw_t2, Kop, k G p q hq, k (fun p q => G q p) q p hp, ap2_eq]; ring

lemma bessel {n : ℕ} {b : ℕ → S1} (hb : Fam n b) (g : SN 2) : S2 n (fun p q => ip (KV 0) (p2 (b p) (b q)) g ^ 2) ≤ ip (fun x => KV 0 x ^ 2) g g := by
  have := ps1.pos (mulS (KV 0) g - t2 n b b fun p q => ip (KV 0) (p2 (b p) (b q)) g)
  --> this : 0 ≤ ((ip w1) ((mulS (KV 0)) g - t2 n b b fun p q => ((ip (KV 0)) ((p2 (b p)) (b q))) g)) ((mulS (KV 0)) g - t2 n b b fun p q => ((ip (KV 0)) ((p2 (b p)) (b q))) g)
  rw [ps1.sub_self, VV_eq, hb.t2, t2_l] at this
  --> this : 0 ≤ (((ip fun x => KV 0 x ^ 2) g) g - 2 * S2 n fun p q => ((ip (KV 0)) ((p2 (b p)) (b q))) g * ((ip w1) ((p2 (b p)) (b q))) ((mulS (KV 0)) g)) + S2 n fun p q => ((ip (KV 0)) ((p2 (b p)) (b q))) g * ((ip (KV 0)) ((p2 (b p)) (b q))) g
  simp only [ip_symm w1 (p2 _ _), ip_mulS1 (KV_temp 0), ip_symm (KV 0) g, ← sq] at this; /-> this : 0 ≤ (((ip fun x => KV 0 x ^ 2) g) g - 2 * S2 n fun p q => ((ip (KV 0)) ((p2 (b p)) (b q))) g ^ 2) + S2 n fun p q => ((ip (KV 0)) ((p2 (b p)) (b q))) g ^ 2 -/ linarith

lemma Ex.t2 {n : ℕ} {b : ℕ → S1} (h : Ex n b) (z : V2) : Pf.t2 n b b (mk2 z) = Pf.t2 NO fO fO z := by
  simp only [Pf.t2, mk2, ite_smul, zero_smul, ite_and, sum_ite_irrel, sum_const_zero, sum_cut h.le]
  --> ⊢ ∑ i ∈ range NO, ∑ i_1 ∈ range NO, z i i_1 • (p2 (b i)) (b i_1) = ∑ p ∈ range NO, ∑ q ∈ range NO, z p q • (p2 (fO p)) (fO q)
  exact sum_congr rfl fun p a => sum_congr rfl fun q c => by rw [h.eq p (mem_range.1 a), h.eq q (mem_range.1 c)]

structure PDat (n : ℕ) (b : ℕ → S1) (j : ℕ) (τ : V2) : Prop where
  par : ∀ p q, τ q p = sgn (fb (jf j)) * τ p q
  zero : ∀ p < NO, ∀ q < NO, τ p q = 0
  nt : ∀ o < 2, nm (h2 o 0 0 0) (t2 n b b τ) ≤ NT (jf j) o
  eta : ∀ o < 2, ∀ r < NO, nm (hT 0 o) (t1 n b (τ · r)) ≤ ETA o (jf j) r
  apx : ∀ z, |K2 (t2 n b b τ) z + ip (fun _ => -lam (fb (jf j))) (t2 n b b τ) z - (K2 (tl (jf j) 0) z + ip (fun _ => -lam (fb (jf j))) (tl (jf j) 0) z)| ≤ tiny * nm N2 z
  cr : ∀ e < 2, ∑ l ∈ range (nwt (fb (jf j))), ∑ k ∈ range NKC, mw j l * aw e j k * h2 0 0 0 (spu (ck (fb (jf j)) k)) (Mw (wsp (fb (jf j)) l) (t2 n b b τ)) (Mw (wsp (fb (jf j)) l) (t2 n b b τ)) ≤ ccr e j

def rhoV (n : ℕ) (b : ℕ → S1) (j : ℕ) (τ : V2) : V2 := fun p q =>
  Kop n b τ p q + Kop n b (mk2 (PM (jf j) 0)) p q + ap2 n b (mk2 (PM (jf j) 1)) p q - lam (fb (jf j)) * (τ p q + mk2 (PM (jf j) 0) p q) + mk2 (PM (jf j) 2) p q

section
variable (F : Facts)
include F

lemma mt_den {j : ℕ} (hj : j < NJ) {c : V2} (hc : ∀ i s, (if ym j i + mo s = 32 then yc j i s else 0) = c i s) : ∀ y, ∑ s ∈ range NO, ‖(∑ i ∈ range (yn j), c i s • pm (ym j i) (P3 (yp j i)) : S1) y‖ ^ 2 ≤ ∑ e ∈ range (ynd j), yd j e 3 * ng 0 (P3 (yd j e)) y := by
  obtain ⟨q0, q1, q2, w0, wl, g0, Y, FG, ML⟩ := F.yq j hj
  --> q0 : 0 < yq j 0;  q1 : 0 < yq j 1;  q2 : 0 < yq j 2;  w0 : 0 < nwt (fb (jf j))
  --> wl : nwt (fb (jf j)) ≤ fn j + 1;  g0 : spg (wsp (fb (jf j)) 0) = 0
  --> Y : ∀ i < yn j, 0 < yp j i 0 ∧ 0 < yp j i 1 ∧ ndist (ym j i) 16 < 3 ∧ yq j 0 < 1 / yp j i 0
  --> FG : ∀ l < fn j, 0 < fg j l ∧ gd 4 0 ≤ fz j l ∧ fz j l ≤ gd 4 (gn 4)
  --> ML : ∀ l < mln j, yq j 1 < ml j l 0 ∧ yq j 1 < ml j l 1
  have yo : ∀ {i}, i ∈ range (yn j) → (P3 (yp j i)).ok := fun h => ⟨(Y _ (mem_range.1 h)).1, (Y _ (mem_range.1 h)).2.1⟩
  let Z (s : ℕ) : S1 := ∑ i ∈ range (yn j), c i s • pm (ym j i) (P3 (yp j i))
  have cD : ∀ i k, ∑ s ∈ range NO, c i s * c k s = yD j i k := fun i k => by
    --> i k : ℕ  ⊢ ∑ s ∈ range NO, c i s * c k s = yD j i k
    simp only [← hc, yD]; split_ifs with e
    --> e : ym j i = ym j k
    --> ⊢ (∑ x ∈ range NO, (if ym j i + mo x = 32 then yc j i x else 0) * if ym j k + mo x = 32 then yc j k x else 0) = ∑ s ∈ range NO, if ym j i + mo s = 32 then yc j i s * yc j k s else 0
    · exact sum_congr rfl fun s _ => by rw [e]; /-> s : ℕ;  x✝ : s ∈ range NO  ⊢ ((if ym j k + mo s = 32 then yc j i s else 0) * if ym j k + mo s = 32 then yc j k s else 0) = if ym j k + mo s = 32 then yc j i s * yc j k s else 0 -/ split_ifs <;> simp
    --> e : ¬ym j i = ym j k
    --> ⊢ (∑ x ∈ range NO, (if ym j i + mo x = 32 then yc j i x else 0) * if ym j k + mo x = 32 then yc j k x else 0) = 0
    · exact sum_eq_zero fun s _ => by split_ifs <;> first | omega | simp
  have ye0 : ∀ {i k l}, i ∈ range (yn j) → k ∈ range (yn j) → l < 3 → 0 < ye j i k l := fun {i k l} a b h => by
    --> i k l : ℕ;  a : i ∈ range (yn j);  b : k ∈ range (yn j);  h : l < 3  ⊢ 0 < ye j i k l
    have : (l : ℝ) ≤ 2 := by exact_mod_cast Nat.le_of_lt_succ h
    rw [ye]; /-> ⊢ 0 < 1 / yp j i 0 + 1 / yp j k 0 - ↑l * yq j 0 -/ nlinarith only [(Y _ (mem_range.1 a)).2.2.2, (Y _ (mem_range.1 b)).2.2.2, this, q0]
  have den : ∀ y, ∑ s ∈ range NO, ‖Z s y‖ ^ 2 ≤ ∑ e ∈ range (ynd j), yd j e 3 * ng 0 (P3 (yd j e)) y := by
    intro y
    --> y : Space
    set E := (Real.exp (yq j 0 * (y 0 ^ 2 + y 1 ^ 2)) - 1) / yq j 0 with hE
    let Φ (i k : ℕ) := E ^ ndist (ym j i) 16 * (ng (ndist (ym j i) 16) (P3 (yp j i)) y * ng (ndist (ym j i) 16) (P3 (yp j k)) y)
    have s1 : ∀ s ∈ range NO, ‖Z s y‖ ^ 2 ≤ S2 (yn j) fun i k => c i s * c k s * Φ i k := fun s _ => by
      --> s : ℕ;  x✝ : s ∈ range NO  ⊢ ‖(Z s) y‖ ^ 2 ≤ S2 (yn j) fun i k => c i s * c k s * Φ i k
      have cz : ∀ i, c i s = 0 ∨ ym j i = 32 - mo s := fun i => by rw [← hc]; split_ifs; /-> i : ℕ;  h✝ : ym j i + mo s = 32  ⊢ yc j i s = 0 ∨ ym j i = 32 - mo s -/ exacts [Or.inr (by omega), Or.inl rfl]
      have : Z s y = wm (((32 - mo s : ℕ) : ℤ) - 16) y * (∑ i ∈ range (yn j), c i s * ng (ndist (32 - mo s) 16) (P3 (yp j i)) y : ℝ) := by
        simp only [Z, SchwartzMap.sum_apply, Complex.ofReal_sum, mul_sum]; refine sum_congr rfl fun i h => ?_
        --> i : ℕ;  h : i ∈ range (yn j)
        --> ⊢ (c i s • pm (ym j i) (P3 (yp j i))) y = wm (↑(32 - mo s) - 16) y * ↑(c i s * …)
        rcases cz i with e | e
        --> e : c i s = 0
        · simp [e]
        --> e : ym j i = 32 - mo s
        · rw [SchwartzMap.smul_apply, pm, prim_apply _ (yo h), nd_eq, e, Complex.real_smul, Complex.ofReal_mul]; /-> ⊢ ↑(c i s) * (wm (↑(32 - mo s) - 16) y * ↑(ng (ndist (32 - mo s) 16) (P3 (yp j i)) y)) = wm (↑(32 - mo s) - 16) y * (↑(c i s) * ↑(ng (ndist (32 - mo s) 16) (P3 (yp j i)) y)) -/ ring
      have nw : ∀ m, ‖wm m y‖ ^ 2 = (y 0 ^ 2 + y 1 ^ 2) ^ m.natAbs := fun m => by
        --> m : ℤ  ⊢ ‖wm m y‖ ^ 2 = (y.ofLp 0 ^ 2 + y.ofLp 1 ^ 2) ^ m.natAbs
        rw [wm, norm_mul, norm_pow, norm_pow, ← conj_wz, Complex.norm_conj, ← pow_add, pow_right_comm, Complex.sq_norm, Complex.normSq_apply]; /-> ⊢ ((wz y).re * (wz y).re + (wz y).im * (wz y).im) ^ (m.toNat + (-m).toNat) = … -/ simp [wz, sq]
      rw [this, norm_mul, mul_pow, nw, nd_eq, Complex.norm_real, Real.norm_eq_abs, sq_abs]
      --> ⊢ (y.ofLp 0 ^ 2 + y.ofLp 1 ^ 2) ^ ndist (32 - mo s) 16 * (∑ i ∈ range (yn j), c i s * ng (ndist (32 - mo s) 16) (P3 (yp j i)) y) ^ 2 ≤ …
      refine (mul_le_mul_of_nonneg_right (pow_le_pow_left₀ (by positivity) (show _ ≤ E by rw [le_div_iff₀ q0]; linarith [Real.add_one_le_exp (yq j 0 * (y 0 ^ 2 + y 1 ^ 2))]) _) (sq_nonneg _)).trans (le_of_eq ?_)
      --> ⊢ E ^ ndist (32 - mo s) 16 * … = …
      rw [sq, sum_mul_sum, ← S2, ← S2_mul]; refine S2_congr fun i _ k _ => ?_
      --> i : ℕ;  x✝¹ : i < yn j;  k : ℕ;  x✝ : k < yn j
      --> ⊢ E ^ ndist (32 - mo s) 16 * (… * (c k s * ng (ndist (32 - mo s) 16) (P3 (yp j k)) y)) = c i s * c k s * Φ i k
      rcases cz i with e | e <;> simp only [Φ, e] <;> ring
    refine (sum_le_sum s1).trans (le_of_eq ?_)
    --> ⊢ (∑ i ∈ range NO, S2 (yn j) fun i_1 k => c i_1 i * c k i * Φ i_1 k) = …
    rw [← S2_sum]; simp only [← sum_mul, cD]
    --> ⊢ (S2 (yn j) fun p q => yD j p q * Φ p q) = ∑ e ∈ range (ynd j), yd j e 3 * ng 0 (P3 (yd j e)) y
    rw [S2, sum_tri' _ _ fun i _ k _ => by
      --> i : ℕ;  x✝¹ : i ∈ range (yn j);  k : ℕ;  x✝ : k ∈ range (yn j)  ⊢ yD j i k * Φ i k = yD j k i * Φ k i
      by_cases e : ym j i = ym j k
      --> e : ym j i = ym j k
      · simp only [Φ, ← cD, e, mul_comm]
      --> e : ¬ym j i = ym j k
      · simp [yD, e, Ne.symm e], ← sum_dm]
    --> ⊢ ∑ t ∈ range (yn j * yn j), tri (t / yn j) (t % yn j) * (yD j (t / yn j) (t % yn j) * Φ (t / yn j) (t % yn j)) = …
    rw [sum_congr (s₁ := range (ynd j)) rfl fun e h => by simp only [P3, yd, if_pos (mem_range.1 h)]; rfl, ynd]
    --> ⊢ … = ∑ e ∈ range (yn j * yn j * 3), ydf j (e / 3 / yn j) (e / 3 % yn j) (e % 3) 3 * ng 0 { A := ydf j (e / 3 / yn j) (e / 3 % yn j) (e % 3) 0, B := ydf j (e / 3 / yn j) (e / 3 % yn j) (e % 3) 1, Z := ydf j (e / 3 / yn j) (e / 3 % yn j) (e % 3) 2 } y
    refine Eq.trans ?_ (sum_dm _ 3 fun a l => ydf j (a / yn j) (a % yn j) l 3 * ng 0 (P3 (ydf j (a / yn j) (a % yn j) l)) y).symm
    --> ⊢ … = ∑ i ∈ range (yn j * yn j), ∑ j_1 ∈ range 3, ydf j (i / yn j) (i % yn j) j_1 3 * ng 0 (P3 (ydf j (i / yn j) (i % yn j) j_1)) y
    refine sum_congr rfl fun a h => ?_
    --> a : ℕ;  h : a ∈ range (yn j * yn j)
    --> ⊢ tri (a / yn j) (a % yn j) * (yD j (a / yn j) (a % yn j) * Φ (a / yn j) (a % yn j)) = ∑ j_1 ∈ range 3, ydf j (a / yn j) (a % yn j) j_1 3 * ng 0 (P3 (ydf j (a / yn j) (a % yn j) j_1)) y
    have b := mem_range.2 (Nat.div_lt_of_lt_mul (mem_range.1 h)); have d := mem_range.2 (Nat.mod_lt a (Nat.pos_of_lt_mul_left (mem_range.1 h)))
    --> b : a / yn j ∈ range (yn j);  d : a % yn j ∈ range (yn j)
    generalize a / yn j = i at b ⊢; generalize a % yn j = k at d ⊢
    --> i : ℕ;  b : i ∈ range (yn j);  k : ℕ;  d : k ∈ range (yn j)
    --> ⊢ tri i k * (yD j i k * Φ i k) = ∑ j_1 ∈ range 3, ydf j i k j_1 3 * ng 0 (P3 (ydf j i k j_1)) y
    have m3 := (Y _ (mem_range.1 b)).2.2.1
    --> m3 : ndist (ym j i) 16 < 3
    have : E ^ ndist (ym j i) 16 = ∑ l ∈ range 3, (ndist (ym j i) 16).choose l * (-1) ^ (ndist (ym j i) 16 - l) / yq j 0 ^ ndist (ym j i) 16 * Real.exp (yq j 0 * (y 0 ^ 2 + y 1 ^ 2)) ^ l := by
      rw [hE]; generalize Real.exp _ = x; generalize ndist (ym j i) 16 = m at m3; /-> x : ℝ;  m : ℕ;  m3 : m < 3  ⊢ ((x - 1) / yq j 0) ^ m = ∑ l ∈ range 3, ↑(m.choose l) * (-1) ^ (m - l) / yq j 0 ^ m * x ^ l -/ interval_cases m <;> simp [sum_range_succ, Nat.choose] <;> ring
    simp only [Φ]; rw [this, sum_mul, mul_sum, mul_sum]; refine sum_congr rfl fun l hl => ?_
    --> l : ℕ;  hl : l ∈ range 3
    --> ⊢ tri i k * (yD j i k * (↑((ndist (ym j i) 16).choose l) * (-1) ^ (ndist (ym j i) 16 - l) / yq j 0 ^ ndist (ym j i) 16 * rexp (yq j 0 * (y.ofLp 0 ^ 2 + y.ofLp 1 ^ 2)) ^ l * (ng (ndist (ym j i) 16) (P3 (yp j i)) y * ng (ndist (ym j i) 16) (P3 (yp j k)) y))) = ydf j i k l 3 * ng 0 (P3 (ydf j i k l)) y
    have p := ye0 b d (mem_range.1 hl)
    --> p : 0 < ye j i k l
    have ex : Real.exp (-((y 0 ^ 2 + y 1 ^ 2) / (1 / ye j i k l))) = Real.exp (yq j 0 * (y 0 ^ 2 + y 1 ^ 2)) ^ l * (Real.exp (-((y 0 ^ 2 + y 1 ^ 2) / yp j i 0)) * Real.exp (-((y 0 ^ 2 + y 1 ^ 2) / yp j k 0))) := by
      rw [← Real.exp_nat_mul, ← Real.exp_add, ← Real.exp_add, one_div, div_inv_eq_mul, ye]; congr 1; /-> ⊢ -((y.ofLp 0 ^ 2 + y.ofLp 1 ^ 2) * (1 / yp j i 0 + 1 / yp j k 0 - ↑l * yq j 0)) = ↑l * … + (-… + -…) -/ ring
    rw [ng, ng, mul_mul_mul_comm _ (n1 _ _), n1_mul (yo b) (yo d)]
    --> ⊢ tri i k * (yD j i k * (… * (rexp (-((y.ofLp 0 ^ 2 + y.ofLp 1 ^ 2) / (P3 (yp j i)).A)) / (π * (P3 (yp j i)).A ^ (ndist (ym j i) 16 + 1)) * (rexp (-((y.ofLp 0 ^ 2 + y.ofLp 1 ^ 2) / (P3 (yp j k)).A)) / (π * (P3 (yp j k)).A ^ (ndist (ym j i) 16 + 1))) * (n1 ((P3 (yp j i)).B + (P3 (yp j k)).B) ((P3 (yp j i)).Z - (P3 (yp j k)).Z) * n1 ((P3 (yp j i)).zB (P3 (yp j k))) (y.ofLp 2 - (P3 (yp j i)).zZ (P3 (yp j k))))))) = …
    simp only [ng, P3, ydf, Pm.zB, Pm.zZ, yw, Fn_eq, Nat.reduceEqDiff, OfNat.ofNat_ne_zero, OfNat.ofNat_ne_one, one_ne_zero, if_true, if_false, ex]
    generalize n1 _ _ = u; generalize n1 _ _ = v; generalize Real.exp _ = e1; generalize Real.exp _ = e2; generalize Real.exp _ = e3
    --> u v e1 e2 e3 : ℝ  ⊢ (long)
    rw [zero_add, pow_one, mul_one_div π]
    --> ⊢ tri i k * (yD j i k * (… * e1 ^ l * (e2 / (π * yp j i 0 ^ (ndist (ym j i) 16 + 1)) * (e3 / (π * yp j k 0 ^ (ndist (ym j i) 16 + 1))) * (u * v)))) = tri i k * yD j i k * (↑((ndist (ym j i) 16).choose l) * (-1) ^ (ndist (ym j i) 16 - l) / yq j 0 ^ ndist (ym j i) 16 * u / (π * yp j i 0 ^ (ndist (ym j i) 16 + 1)) / (π * yp j k 0 ^ (ndist (ym j i) 16 + 1)) * (π / ye j i k l)) * (e1 ^ l * (e2 * e3) / (π / ye j i k l) * v)
    have kk := mul_inv_cancel₀ (div_pos Real.pi_pos p).ne'; generalize π / ye j i k l = z at kk ⊢
    --> z : ℝ;  kk : z * z⁻¹ = 1  ⊢ … = tri i k * yD j i k * (… * z) * (e1 ^ l * (e2 * e3) / z * v)
    refine Eq.trans (b := _ * (z * z⁻¹)) (by rw [kk, mul_one]) ?_; /-> ⊢ … * (z * z⁻¹) = … -/ ring
  exact den

lemma mt_ex {j : ℕ} (hj : j < NJ) (x : Space) : ∑ l ∈ range (fn j), fp j l 0 * gau (fg j l) (fz j l) x ≤ yq j 3 + ∑ l ∈ range (nwt (fb (jf j)) - 1), fp j l 0 * gau (fg j l) (fz j l) x := by
  obtain ⟨-, -, -, -, wl, -, -, FG, -⟩ := F.yq j hj
  --> wl : nwt (fb (jf j)) ≤ fn j + 1;  FG : ∀ l < fn j, 0 < fg j l ∧ gd 4 0 ≤ fz j l ∧ fz j l ≤ gd 4 (gn 4)
  have C := F.mck j hj
  --> C : mcheck j = 0
  simp only [mcheck, sum_eq_zero_iff, ite_eq_left_iff, one_ne_zero, imp_false, not_not] at C
  --> C : ∀ i ∈ range (gn 3 + 1), ∀ i_1 ∈ range (gn 4 + 1), ∑ x ∈ range (fn j - (nwt (fb (jf j)) - 1)), fp j (nwt (fb (jf j)) - 1 + x) 0 * env (if 0 ≤ fp j (nwt (fb (jf j)) - 1 + x) 0 then 1 else 0) 3 i (fg j (nwt (fb (jf j)) - 1 + x)) 0 * env (if 0 ≤ fp j (nwt (fb (jf j)) - 1 + x) 0 then 1 else 0) 4 i_1 (fg j (nwt (fb (jf j)) - 1 + x)) (fz j (nwt (fb (jf j)) - 1 + x)) ≤ yq j 3
  have le : nwt (fb (jf j)) - 1 ≤ fn j := by omega
  generalize nwt (fb (jf j)) - 1 = o at C le
  --> o : ℕ
  --> C : ∀ i ∈ range (gn 3 + 1), ∀ i_1 ∈ range (gn 4 + 1), ∑ x ∈ range (fn j - o), fp j (o + x) 0 * env (if 0 ≤ fp j (o + x) 0 then 1 else 0) 3 i (fg j (o + x)) 0 * env (if 0 ≤ fp j (o + x) 0 then 1 else 0) 4 i_1 (fg j (o + x)) (fz j (o + x)) ≤ yq j 3
  --> le : o ≤ fn j  ⊢ … ≤ yq j 3 + ∑ l ∈ range o, fp j l 0 * gau (fg j l) (fz j l) x
  obtain ⟨u, u0, u1, U⟩ := env_ex 3 √(x 0 ^ 2 + x 1 ^ 2)
  --> u : V1;  u0 : ∀ (i : ℕ), 0 ≤ u i;  u1 : ∑ i ∈ range (gn 3 + 1), u i = 1
  --> U : ∀ (a c : ℝ), 0 ≤ a → gd 3 0 ≤ c → c ≤ gd 3 (gn 3) → ∑ i ∈ range (gn 3 + 1), u i * env 0 3 i a c ≤ rexp (-(a * (√(x.ofLp 0 ^ 2 + x.ofLp 1 ^ 2) - c) ^ 2)) ∧ rexp (-(a * (√(x.ofLp 0 ^ 2 + x.ofLp 1 ^ 2) - c) ^ 2)) ≤ ∑ i ∈ range (gn 3 + 1), u i * env 1 3 i a c
  obtain ⟨w, w0, w1, W⟩ := env_ex 4 (x 2)
  --> w : V1;  w0 : ∀ (i : ℕ), 0 ≤ w i;  w1 : ∑ i ∈ range (gn 4 + 1), w i = 1
  --> W : ∀ (a c : ℝ), 0 ≤ a → gd 4 0 ≤ c → c ≤ gd 4 (gn 4) → ∑ i ∈ range (gn 4 + 1), w i * env 0 4 i a c ≤ rexp (-(a * (x.ofLp 2 - c) ^ 2)) ∧ rexp (-(a * (x.ofLp 2 - c) ^ 2)) ≤ ∑ i ∈ range (gn 4 + 1), w i * env 1 4 i a c
  have := sum_le_sum fun i a => sum_le_sum fun k c => mul_le_mul_of_nonneg_left (C i a k c) (mul_nonneg (u0 i) (w0 k))
  --> this : ∑ i ∈ range (gn 3 + 1), ∑ i_1 ∈ range (gn 4 + 1), u i * w i_1 * ∑ x ∈ range (fn j - o), fp j (o + x) 0 * env (if 0 ≤ fp j (o + x) 0 then 1 else 0) 3 i (fg j (o + x)) 0 * env (if 0 ≤ fp j (o + x) 0 then 1 else 0) 4 i_1 (fg j (o + x)) (fz j (o + x)) ≤ ∑ i ∈ range (gn 3 + 1), ∑ i_1 ∈ range (gn 4 + 1), u i * w i_1 * yq j 3
  simp only [← sum_mul _ _ (yq j 3), ← mul_sum, w1, mul_one, u1, one_mul] at this
  --> this : ∑ i ∈ range (gn 3 + 1), ∑ i_1 ∈ range (gn 4 + 1), u i * w i_1 * ∑ x ∈ range (fn j - o), fp j (o + x) 0 * env (if 0 ≤ fp j (o + x) 0 then 1 else 0) 3 i (fg j (o + x)) 0 * env (if 0 ≤ fp j (o + x) 0 then 1 else 0) 4 i_1 (fg j (o + x)) (fz j (o + x)) ≤ yq j 3
  conv_lhs => rw [← Nat.add_sub_cancel' le, sum_range_add, add_comm]
  --> ⊢ ∑ x_1 ∈ range (fn j - o), fp j (o + x_1) 0 * gau (fg j (o + x_1)) (fz j (o + x_1)) x + ∑ x_1 ∈ range o, fp j x_1 0 * gau (fg j x_1) (fz j x_1) x ≤ …
  refine add_le_add (le_trans ?_ this) le_rfl
  --> ⊢ … ≤ ∑ i ∈ range (gn 3 + 1), ∑ i_1 ∈ range (gn 4 + 1), u i * w i_1 * ∑ x ∈ range (fn j - o), fp j (o + x) 0 * env (if 0 ≤ fp j (o + x) 0 then 1 else 0) 3 i (fg j (o + x)) 0 * env (if 0 ≤ fp j (o + x) 0 then 1 else 0) 4 i_1 (fg j (o + x)) (fz j (o + x))
  simp only [mul_sum, sum_comm (t := range (fn j - o))]; refine sum_le_sum fun l h => ?_
  --> l : ℕ;  h : l ∈ range (fn j - o)
  --> ⊢ fp j (o + l) 0 * gau (fg j (o + l)) (fz j (o + l)) x ≤ ∑ x ∈ range (gn 3 + 1), ∑ x_1 ∈ range (gn 4 + 1), u x * w x_1 * (fp j (o + l) 0 * env (if 0 ≤ fp j (o + l) 0 then 1 else 0) 3 x (fg j (o + l)) 0 * env (if 0 ≤ fp j (o + l) 0 then 1 else 0) 4 x_1 (fg j (o + l)) (fz j (o + l)))
  obtain ⟨g0, z0, z1⟩ := FG (o + l) (by rw [mem_range] at h; /-> h : l < fn j - o  ⊢ o + l < fn j -/ omega)
  --> g0 : 0 < fg j (o + l);  z0 : gd 4 0 ≤ fz j (o + l);  z1 : fz j (o + l) ≤ gd 4 (gn 4)
  have G := F.gd 3 (by omega)
  --> G : 0 < gn 3 ∧ gd 3 0 ≤ -5 ∧ 5 ≤ gd 3 (gn 3)
  replace U := U _ 0 g0.le (by linarith only [G.2.1]) (by linarith only [G.2.2]); replace W := W _ _ g0.le z0 z1
  --> U : ∑ i ∈ range (gn 3 + 1), u i * env 0 3 i (fg j (o + l)) 0 ≤ rexp (-(fg j (o + l) * (√(x.ofLp 0 ^ 2 + x.ofLp 1 ^ 2) - 0) ^ 2)) ∧ rexp (-(fg j (o + l) * (√(x.ofLp 0 ^ 2 + x.ofLp 1 ^ 2) - 0) ^ 2)) ≤ ∑ i ∈ range (gn 3 + 1), u i * env 1 3 i (fg j (o + l)) 0
  --> W : ∑ i ∈ range (gn 4 + 1), w i * env 0 4 i (fg j (o + l)) (fz j (o + l)) ≤ rexp (-(fg j (o + l) * (x.ofLp 2 - fz j (o + l)) ^ 2)) ∧ rexp (-(fg j (o + l) * (x.ofLp 2 - fz j (o + l)) ^ 2)) ≤ ∑ i ∈ range (gn 4 + 1), w i * env 1 4 i (fg j (o + l)) (fz j (o + l))
  rw [sub_zero, Real.sq_sqrt (by positivity)] at U
  --> U : … ≤ rexp (-(fg j (o + l) * (x.ofLp 0 ^ 2 + x.ofLp 1 ^ 2))) ∧ rexp (-(fg j (o + l) * (x.ofLp 0 ^ 2 + x.ofLp 1 ^ 2))) ≤ …
  rw [gau, mul_add, neg_add, Real.exp_add]; simp only [mul_assoc (fp _ _ _), mul_left_comm _ (fp _ _ _), ← mul_sum]
  --> ⊢ fp j (o + l) 0 * (rexp (-(fg j (o + l) * (x.ofLp 0 ^ 2 + x.ofLp 1 ^ 2))) * rexp (-(fg j (o + l) * (x.ofLp 2 - fz j (o + l)) ^ 2))) ≤ fp j (o + l) 0 * ∑ i ∈ range (gn 3 + 1), ∑ i_1 ∈ range (gn 4 + 1), u i * w i_1 * (env … 3 i (fg j (o + l)) 0 * env … 4 i_1 (fg j (o + l)) (fz j (o + l)))
  rw [show ∀ (x y : V1) (s t : Finset ℕ), ∑ i ∈ s, ∑ k ∈ t, u i * w k * (x i * y k) = (∑ i ∈ s, u i * x i) * ∑ k ∈ t, w k * y k by intros; rw [sum_mul_sum]; congr! 2; /-> s✝ t✝ : Finset ℕ;  a✝¹ : x✝¹ ∈ s✝;  a✝ : x✝ ∈ t✝  ⊢ u x✝¹ * w x✝ * (x✝² x✝¹ * y✝ x✝) = u x✝¹ * x✝² x✝¹ * (w x✝ * y✝ x✝) -/ ring]
  --> ⊢ … ≤ fp j (o + l) 0 * ((∑ i ∈ range (gn 3 + 1), u i * …) * ∑ k ∈ range (gn 4 + 1), w k * env … 4 k (fg j (o + l)) (fz j (o + l)))
  split_ifs with c
  --> c : 0 ≤ fp j (o + l) 0
  --> ⊢ … ≤ fp j (o + l) 0 * ((∑ x ∈ range (gn 3 + 1), u x * env 1 3 x (fg j (o + l)) 0) * ∑ x ∈ range (gn 4 + 1), w x * env 1 4 x (fg j (o + l)) (fz j (o + l)))
  · exact mul_le_mul_of_nonneg_left (mul_le_mul U.2 W.2 (Real.exp_nonneg _) ((Real.exp_nonneg _).trans U.2)) c
  --> c : ¬0 ≤ fp j (o + l) 0
  --> ⊢ … ≤ fp j (o + l) 0 * ((∑ x ∈ range (gn 3 + 1), u x * env 0 3 x (fg j (o + l)) 0) * ∑ x ∈ range (gn 4 + 1), w x * env 0 4 x (fg j (o + l)) (fz j (o + l)))
  · exact mul_le_mul_of_nonpos_left (mul_le_mul U.1 W.1 (sum_nonneg fun i _ => mul_nonneg (w0 i) (env_nn _ _ _ _ _)) (Real.exp_nonneg _)) (not_le.1 c).le

lemma mt_rk {j : ℕ} (hj : j < NJ) : ∀ x, ∑ e ∈ range (ynd j), yd j e 3 * ∑ k ∈ range (kn 5), kw 5 k * (π * (1 / kg 5 k) * √(π * (1 / kg 5 k)) * ng 0 ((P3 (yd j e)).sh (1 / kg 5 k)) x) ≤
      (meps j + yq j 3) + ∑ l ∈ range (nwt (fb (jf j)) - 1), fp j l 0 * gau (fg j l) (fz j l) x := by
  obtain ⟨q0, q1, q2, w0, wl, g0, Y, FG, ML⟩ := F.yq j hj
  --> q0 : 0 < yq j 0;  q1 : 0 < yq j 1;  q2 : 0 < yq j 2;  w0 : 0 < nwt (fb (jf j))
  --> wl : nwt (fb (jf j)) ≤ fn j + 1;  g0 : spg (wsp (fb (jf j)) 0) = 0
  --> Y : ∀ i < yn j, 0 < yp j i 0 ∧ 0 < yp j i 1 ∧ ndist (ym j i) 16 < 3 ∧ yq j 0 < 1 / yp j i 0
  --> FG : ∀ l < fn j, 0 < fg j l ∧ gd 4 0 ≤ fz j l ∧ fz j l ≤ gd 4 (gn 4)
  --> ML : ∀ l < mln j, yq j 1 < ml j l 0 ∧ yq j 1 < ml j l 1
  have yo : ∀ {i}, i ∈ range (yn j) → (P3 (yp j i)).ok := fun h => ⟨(Y _ (mem_range.1 h)).1, (Y _ (mem_range.1 h)).2.1⟩
  have rk : ∀ x, ∑ e ∈ range (ynd j), yd j e 3 * ∑ k ∈ range (kn 5), kw 5 k * (π * (1 / kg 5 k) * √(π * (1 / kg 5 k)) * ng 0 ((P3 (yd j e)).sh (1 / kg 5 k)) x) ≤
      (meps j + yq j 3) + ∑ l ∈ range (nwt (fb (jf j)) - 1), fp j l 0 * gau (fg j l) (fz j l) x := by
    intro x
    --> x : Space
    have ok : ∀ l < mln j, ((P3 (ml j l)).sh (-yq j 1)).ok := fun l h => ⟨sub_pos.2 (ML l h).1, sub_pos.2 (ML l h).2⟩
    have := (le_abs_self _).trans (ps1.cs (sg (yq j 1) x) (∑ l ∈ range (mln j), ml j l 3 • prim 0 ((P3 (ml j l)).sh (-yq j 1))))
    --> this : ((ip w1) (sg (yq j 1) x)) (∑ l ∈ range (mln j), ml j l 3 • prim 0 ((P3 (ml j l)).sh (-yq j 1))) ≤ √(((ip w1) (sg (yq j 1) x)) (sg (yq j 1) x)) * √(((ip w1) (∑ l ∈ range (mln j), ml j l 3 • prim 0 ((P3 (ml j l)).sh (-yq j 1)))) (∑ l ∈ range (mln j), ml j l 3 • prim 0 ((P3 (ml j l)).sh (-yq j 1))))
    rw [bil_r, sum_congr rfl fun l h => by rw [sg_prim q1 x (ok l (mem_range.1 h)), show ((P3 (ml j l)).sh (-yq j 1)).sh (yq j 1) = P3 (ml j l) by simp [Pm.sh]]] at this
    --> this : ∑ l ∈ range (mln j), ml j l 3 * ng 0 (P3 (ml j l)) x ≤ …
    replace this := this.trans_eq (c := meps j) (by
      --> ⊢ √(((ip w1) (sg (yq j 1) x)) (sg (yq j 1) x)) * √(((ip w1) (∑ l ∈ range (mln j), ml j l 3 • prim 0 ((P3 (ml j l)).sh (-yq j 1)))) (∑ l ∈ range (mln j), ml j l 3 • prim 0 ((P3 (ml j l)).sh (-yq j 1)))) = meps j
      rw [meps]; congr 2
      --> ⊢ ((ip w1) (sg (yq j 1) x)) (sg (yq j 1) x) = Fg 0 0 (2 * yq j 1) (2 * yq j 1) 0
      · rw [ip_cip adm1, ← cip_F1, ← heat0, sg_sg q1 q1 le_rfl, Complex.ofReal_re, Fg_eq]; simp [grj, gr0, n1, two_mul]; /-> ⊢ (√(π * (yq j 1 + yq j 1)))⁻¹ * ((yq j 1 + yq j 1)⁻¹ * π⁻¹) = (yq j 1 + yq j 1)⁻¹ * π⁻¹ * (√(π * (yq j 1 + yq j 1)))⁻¹ -/ ring
      --> ⊢ … … = ∑ l ∈ range (mln j), mrt j l
      · rw [ps1.sum_tri _ _ (fun l m => ml j l 3 * (ml j m 3 * Fg 0 0 (ml j l 0 - 2 * yq j 1 + ml j m 0) (ml j l 1 - 2 * yq j 1 + ml j m 1) (ml j l 2 - ml j m 2))) fun l a m b => by
          --> l : ℕ;  a : l < mln j;  m : ℕ;  b : m ≤ l
          --> ⊢ ((ip w1) (ml j l 3 • prim 0 ((P3 (ml j l)).sh (-yq j 1)))) (ml j m 3 • prim 0 ((P3 (ml j m)).sh (-yq j 1))) = ml j l 3 * (ml j m 3 * Fg 0 0 (ml j l 0 - 2 * yq j 1 + ml j m 0) (ml j l 1 - 2 * yq j 1 + ml j m 1) (ml j l 2 - ml j m 2))
          rw [bil_ss, ip_prim 0 0 (ok l a) (ok m (by omega)), if_pos rfl, Fg_eq, gr, mul_assoc]; simp only [Pm.sh, P3, Int.natAbs_zero]; /-> ⊢ ml j l 3 * (ml j m 3 * grj 0 0 (ml j l 0 + -yq j 1 + (ml j m 0 + -yq j 1) + 0) (ml j l 1 + -yq j 1 + (ml j m 1 + -yq j 1) + 0) (ml j l 2 - ml j m 2)) = ml j l 3 * (ml j m 3 * grj 0 0 (ml j l 0 - 2 * yq j 1 + ml j m 0) (ml j l 1 - 2 * yq j 1 + ml j m 1) (ml j l 2 - ml j m 2)) -/ congr 3 <;> ring]
        --> ⊢ ∑ l ∈ range (mln j), (ml j l 3 * (ml j l 3 * Fg 0 0 (ml j l 0 - 2 * yq j 1 + ml j l 0) (ml j l 1 - 2 * yq j 1 + ml j l 1) (ml j l 2 - ml j l 2)) + 2 * ∑ m ∈ range l, ml j l 3 * (ml j m 3 * Fg 0 0 (ml j l 0 - 2 * yq j 1 + ml j m 0) (ml j l 1 - 2 * yq j 1 + ml j m 1) (ml j l 2 - ml j m 2))) = ∑ l ∈ range (mln j), mrt j l
        exact sum_congr rfl fun l _ => by simp only [mrt, mrow, ite0, ← mul_sum]; ring)
    --> this : ∑ l ∈ range (mln j), ml j l 3 * ng 0 (P3 (ml j l)) x ≤ meps j
    rw [mln, sum_range_add] at this
    --> this : ∑ x_1 ∈ range (fn j), ml j x_1 3 * ng 0 (P3 (ml j x_1)) x + ∑ x_1 ∈ range (ynd j * kn 5), ml j (fn j + x_1) 3 * ng 0 (P3 (ml j (fn j + x_1))) x ≤ meps j
    have a : ∑ l ∈ range (fn j), ml j l 3 * ng 0 (P3 (ml j l)) x = -∑ l ∈ range (fn j), fp j l 0 * gau (fg j l) (fz j l) x := by
      rw [← sum_neg_distrib]; refine sum_congr rfl fun l h => ?_
      --> l : ℕ;  h : l ∈ range (fn j)
      --> ⊢ ml j l 3 * ng 0 (P3 (ml j l)) x = -(fp j l 0 * gau (fg j l) (fz j l) x)
      rw [gau_ng0 (FG l (mem_range.1 h)).1]; simp only [P3, ml, if_pos (mem_range.1 h)]; simp [mul_assoc]
    have b := mt_ex F hj x
    --> b : ∑ l ∈ range (fn j), fp j l 0 * gau (fg j l) (fz j l) x ≤ yq j 3 + ∑ l ∈ range (nwt (fb (jf j)) - 1), fp j l 0 * gau (fg j l) (fz j l) x
    refine le_trans (le_of_eq ?_) (show ∑ l ∈ range (ynd j * kn 5), ml j (fn j + l) 3 * ng 0 (P3 (ml j (fn j + l))) x ≤ _ by linarith only [a, b, this])
    --> ⊢ … = ∑ l ∈ range (ynd j * kn 5), ml j (fn j + l) 3 * ng 0 (P3 (ml j (fn j + l))) x
    simp only [mul_sum]; rw [← sum_dm]; refine sum_congr rfl fun l h => ?_
    --> l : ℕ;  h : l ∈ range (ynd j * kn 5)
    --> ⊢ yd j (l / kn 5) 3 * (kw 5 (l % kn 5) * (π * (1 / kg 5 (l % kn 5)) * √(π * (1 / kg 5 (l % kn 5))) * ng 0 ((P3 (yd j (l / kn 5))).sh (1 / kg 5 (l % kn 5))) x)) = …
    simp [P3, ml, mln, mem_range.1 h, mlf, Pm.sh, mul_assoc]
  exact rk

lemma mt_rm {j : ℕ} (hj : j < NJ) {c : V2} (hc : ∀ i s, (if ym j i + mo s = 32 then yc j i s else 0) = c i s) : ∀ o < 2, ∑ s ∈ range NO, hT 0 o (t1 NO fO (YC j · s) - (∑ i ∈ range (yn j), c i s • pm (ym j i) (P3 (yp j i)) : S1)) (t1 NO fO (YC j · s) - (∑ i ∈ range (yn j), c i s • pm (ym j i) (P3 (yp j i)) : S1)) = yrem j o := by
  obtain ⟨q0, q1, q2, w0, wl, g0, Y, FG, ML⟩ := F.yq j hj
  --> q0 : 0 < yq j 0;  q1 : 0 < yq j 1;  q2 : 0 < yq j 2;  w0 : 0 < nwt (fb (jf j))
  --> wl : nwt (fb (jf j)) ≤ fn j + 1;  g0 : spg (wsp (fb (jf j)) 0) = 0
  --> Y : ∀ i < yn j, 0 < yp j i 0 ∧ 0 < yp j i 1 ∧ ndist (ym j i) 16 < 3 ∧ yq j 0 < 1 / yp j i 0
  --> FG : ∀ l < fn j, 0 < fg j l ∧ gd 4 0 ≤ fz j l ∧ fz j l ≤ gd 4 (gn 4)
  --> ML : ∀ l < mln j, yq j 1 < ml j l 0 ∧ yq j 1 < ml j l 1
  have yo : ∀ {i}, i ∈ range (yn j) → (P3 (yp j i)).ok := fun h => ⟨(Y _ (mem_range.1 h)).1, (Y _ (mem_range.1 h)).2.1⟩
  let Z (s : ℕ) : S1 := ∑ i ∈ range (yn j), c i s • pm (ym j i) (P3 (yp j i))
  have cD : ∀ i k, ∑ s ∈ range NO, c i s * c k s = yD j i k := fun i k => by
    --> i k : ℕ  ⊢ ∑ s ∈ range NO, c i s * c k s = yD j i k
    simp only [← hc, yD]; split_ifs with e
    --> e : ym j i = ym j k
    --> ⊢ (∑ x ∈ range NO, (if ym j i + mo x = 32 then yc j i x else 0) * if ym j k + mo x = 32 then yc j k x else 0) = ∑ s ∈ range NO, if ym j i + mo s = 32 then yc j i s * yc j k s else 0
    · exact sum_congr rfl fun s _ => by rw [e]; split_ifs <;> simp
    --> e : ¬ym j i = ym j k
    --> ⊢ (∑ x ∈ range NO, (if ym j i + mo x = 32 then yc j i x else 0) * if ym j k + mo x = 32 then yc j k x else 0) = 0
    · exact sum_eq_zero fun s _ => by split_ifs <;> first | omega | simp
  have rm : ∀ o < 2, ∑ s ∈ range NO, hT 0 o (t1 NO fO (YC j · s) - Z s) (t1 NO fO (YC j · s) - Z s) = yrem j o := fun o ho => by
    --> o : ℕ;  ho : o < 2
    --> ⊢ ∑ s ∈ range NO, ((hT 0 o) ((t1 NO fO fun x => YC j x s) - Z s)) ((t1 NO fO fun x => YC j x s) - Z s) = yrem j o
    simp only [(hT_ps 0 o).sub_self, sum_add_distrib, sum_sub_distrib, ← mul_sum, yrem, hc]; congr 1; congr 1
    --> ⊢ ∑ x ∈ range NO, ((hT 0 o) (t1 NO fO fun x_1 => YC j x_1 x)) (t1 NO fO fun x_1 => YC j x_1 x) = ∑ s ∈ range NO, ∑ r ∈ range NO, if YC j r s = 0 then 0 else ∑ q ∈ range NO, YC j r s * YC j q s * OM o r q
    · refine sum_congr rfl fun s _ => (t1_t1 _ _ _ _ _).trans (sum_congr rfl fun r a => ?_)
      --> s : ℕ;  x✝ : s ∈ range NO;  r : ℕ;  a : r ∈ range NO
      --> ⊢ ∑ q ∈ range NO, (fun p q => YC j p s * ((hT 0 o) (fO p)) (fO q) * YC j q s) r q = …
      split_ifs with e
      --> e : YC j r s = 0
      --> ⊢ ∑ q ∈ range NO, (fun p q => YC j p s * ((hT 0 o) (fO p)) (fO q) * YC j q s) r q = 0
      · simp [e]
      --> e : ¬YC j r s = 0
      --> ⊢ ∑ q ∈ range NO, (fun p q => YC j p s * ((hT 0 o) (fO p)) (fO q) * YC j q s) r q = ∑ q ∈ range NO, YC j r s * YC j q s * OM o r q
      · exact sum_congr rfl fun q b => by dsimp only; rw [OM_01 F ho (ltA F (mem_range.1 a)) (ltA F (mem_range.1 b))]; /-> q : ℕ;  b : q ∈ range NO  ⊢ YC j r s * OM o r q * YC j q s = YC j r s * YC j q s * OM o r q -/ ring
    --> ⊢ 2 * ∑ i ∈ range NO, ((hT 0 o) (Z i)) (t1 NO fO fun x => YC j x i) = 2 * ∑ x ∈ range NO, ∑ x_1 ∈ range NO, ∑ x_2 ∈ range (yn j), YC j x_1 x * c x_2 x * pov o x_1 (ym j x_2) (yp j x_2 0) (yp j x_2 1) (yp j x_2 2)
    · congr 1; refine sum_congr rfl fun s _ => ?_
      --> s : ℕ;  x✝ : s ∈ range NO
      --> ⊢ ((hT 0 o) (Z s)) (t1 NO fO fun x => YC j x s) = ∑ x ∈ range NO, ∑ x_1 ∈ range (yn j), YC j x s * c x_1 s * pov o x (ym j x_1) (yp j x_1 0) (yp j x_1 1) (yp j x_1 2)
      rw [(hT_ps 0 o).symm, t1, bil_l]; refine sum_congr rfl fun r a => ?_
      --> r : ℕ;  a : r ∈ range NO
      --> ⊢ YC j r s * ((hT 0 o) (fO r)) (Z s) = ∑ x ∈ range (yn j), YC j r s * c x s * pov o r (ym j x) (yp j x 0) (yp j x 1) (yp j x 2)
      rw [bil_r, mul_sum]; /-> ⊢ ∑ i ∈ range (yn j), YC j r s * (c i s * ((hT 0 o) (fO r)) (pm (ym j i) (P3 (yp j i)))) = … -/ exact sum_congr rfl fun i b => by rw [pov_eq F ho.le (mem_range.1 a) _ (yo b), mul_assoc]; /-> i : ℕ;  b : i ∈ range (yn j)  ⊢ YC j r s * (c i s * pov o r (ym j i) (P3 (yp j i)).A (P3 (yp j i)).B (P3 (yp j i)).Z) = YC j r s * (c i s * pov o r (ym j i) (yp j i 0) (yp j i 1) (yp j i 2)) -/ rfl
    --> ⊢ ∑ x ∈ range NO, ((hT 0 o) (Z x)) (Z x) = ∑ i ∈ range (yn j), ∑ k ∈ range (yn j), yD j i k * Fg o (ndist (ym j i) 16) (yp j i 0 + yp j k 0) (yp j i 1 + yp j k 1) (yp j i 2 - yp j k 2)
    · simp only [Z, bil_sum, bil_ss]; refine (S2_sum _ _ _).symm.trans (S2_congr fun i a k b => ?_)
      --> i : ℕ;  a : i < yn j;  k : ℕ;  b : k < yn j
      --> ⊢ ∑ i_1 ∈ range NO, c i i_1 * c k i_1 * ((hT 0 o) (pm (ym j i) (P3 (yp j i)))) (pm (ym j k) (P3 (yp j k))) = …
      rw [← sum_mul, cD, hT_pm ho.le _ _ (yo (mem_range.2 a)) (yo (mem_range.2 b)) le_rfl]; split_ifs with e
      --> e : ym j i = ym j k
      --> ⊢ yD j i k * Fg o (ndist (ym j i) 16) ((P3 (yp j i)).A + (P3 (yp j k)).A + 0) ((P3 (yp j i)).B + (P3 (yp j k)).B + 0) ((P3 (yp j i)).Z - (P3 (yp j k)).Z) = …
      · simp [P3]
      --> e : ¬ym j i = ym j k  ⊢ yD j i k * 0 = …
      · simp [yD, e]
  exact rm

lemma mtilde {j : ℕ} (hj : j < NJ) {f : S1} (hf : f ∈ JI rf) :
    ∑ s ∈ range NO, ip (fun x => KV 0 x ^ 2) (p2 f (t1 NO fO (YC j · s))) (p2 f (t1 NO fO (YC j · s))) ≤
      ∑ l ∈ range (nwt (fb (jf j))), mw j l * ip w1 (spM (wsp (fb (jf j)) l) f) (spM (wsp (fb (jf j)) l) f) := by
  obtain ⟨q0, q1, q2, w0, wl, g0, Y, FG, ML⟩ := F.yq j hj
  --> q0 : 0 < yq j 0;  q1 : 0 < yq j 1;  q2 : 0 < yq j 2;  w0 : 0 < nwt (fb (jf j))
  --> wl : nwt (fb (jf j)) ≤ fn j + 1;  g0 : spg (wsp (fb (jf j)) 0) = 0
  --> Y : ∀ i < yn j, 0 < yp j i 0 ∧ 0 < yp j i 1 ∧ ndist (ym j i) 16 < 3 ∧ yq j 0 < 1 / yp j i 0
  --> FG : ∀ l < fn j, 0 < fg j l ∧ gd 4 0 ≤ fz j l ∧ fz j l ≤ gd 4 (gn 4)
  --> ML : ∀ l < mln j, yq j 1 < ml j l 0 ∧ yq j 1 < ml j l 1
  have yo : ∀ {i}, i ∈ range (yn j) → (P3 (yp j i)).ok := fun h => ⟨(Y _ (mem_range.1 h)).1, (Y _ (mem_range.1 h)).2.1⟩
  obtain ⟨c, hc⟩ : ∃ c : V2, ∀ i s, (if ym j i + mo s = 32 then yc j i s else 0) = c i s := ⟨_, fun _ _ => rfl⟩
  have ye0 : ∀ {i k l}, i ∈ range (yn j) → k ∈ range (yn j) → l < 3 → 0 < ye j i k l := fun {i k l} a b h => by
    --> i k l : ℕ;  a : i ∈ range (yn j);  b : k ∈ range (yn j);  h : l < 3  ⊢ 0 < ye j i k l
    have : (l : ℝ) ≤ 2 := by exact_mod_cast Nat.le_of_lt_succ h
    rw [ye]; nlinarith only [(Y _ (mem_range.1 a)).2.2.2, (Y _ (mem_range.1 b)).2.2.2, this, q0]
  have dok : ∀ e ∈ range (ynd j), (P3 (yd j e)).ok := fun e h => by
    --> e : ℕ;  h : e ∈ range (ynd j)  ⊢ (P3 (yd j e)).ok
    rw [mem_range] at h; simp only [P3, yd, if_pos h]
    --> h : e < ynd j
    --> ⊢ { A := ydf j (e / 3 / yn j) (e / 3 % yn j) (e % 3) 0, B := ydf j (e / 3 / yn j) (e / 3 % yn j) (e % 3) 1, Z := ydf j (e / 3 / yn j) (e / 3 % yn j) (e % 3) 2 }.ok
    have a : e / 3 < yn j * yn j := by rw [ynd] at h; /-> h : e < yn j * yn j * 3 -/ omega
    have b := mem_range.2 (Nat.div_lt_of_lt_mul a); have d := mem_range.2 (Nat.mod_lt (e / 3) (Nat.pos_of_lt_mul_left a))
    --> b : e / 3 / yn j ∈ range (yn j);  d : e / 3 % yn j ∈ range (yn j)
    exact ⟨one_div_pos.2 (ye0 b d (by omega)), div_pos (mul_pos (yo b).2 (yo d).2) (add_pos (yo b).2 (yo d).2)⟩
  have den := mt_den F hj hc; have rk := mt_rk F hj; have rm := mt_rm F hj hc
  --> den : ∀ (y : Space), ∑ s ∈ range NO, ‖(∑ i ∈ range (yn j), c i s • pm (ym j i) (P3 (yp j i))) y‖ ^ 2 ≤ ∑ e ∈ range (ynd j), yd j e 3 * ng 0 (P3 (yd j e)) y
  --> rk : ∀ (x : Space), ∑ e ∈ range (ynd j), yd j e 3 * ∑ k ∈ range (kn 5), kw 5 k * (π * (1 / kg 5 k) * √(π * (1 / kg 5 k)) * ng 0 ((P3 (yd j e)).sh (1 / kg 5 k)) x) ≤ meps j + yq j 3 + ∑ l ∈ range (nwt (fb (jf j)) - 1), fp j l 0 * gau (fg j l) (fz j l) x
  --> rm : ∀ o < 2, ∑ s ∈ range NO, ((hT 0 o) ((t1 NO fO fun x => YC j x s) - ∑ i ∈ range (yn j), c i s • pm (ym j i) (P3 (yp j i)))) ((t1 NO fO fun x => YC j x s) - ∑ i ∈ range (yn j), c i s • pm (ym j i) (P3 (yp j i))) = yrem j o
  obtain ⟨Z, hZ⟩ : ∃ Z : ℕ → S1, ∀ s, (∑ i ∈ range (yn j), c i s • pm (ym j i) (P3 (yp j i)) : S1) = Z s := ⟨_, fun _ => rfl⟩
  simp only [hZ] at den rm; clear hZ hc ye0 yo ML Y
  --> den : ∀ (y : Space), ∑ x ∈ range NO, ‖(Z x) y‖ ^ 2 ≤ ∑ e ∈ range (ynd j), yd j e 3 * ng 0 (P3 (yd j e)) y
  --> rm : ∀ o < 2, ∑ x ∈ range NO, ((hT 0 o) ((t1 NO fO fun x_1 => YC j x_1 x) - Z x)) ((t1 NO fO fun x_1 => YC j x_1 x) - Z x) = yrem j o
  have A := Adm.temp (μ := fun x => KV 0 x ^ 2) ((KV_temp 0).pow 2)
  --> A : Adm fun x => KV 0 x ^ 2
  obtain ⟨W, hW⟩ := Nat.exists_eq_succ_of_ne_zero w0.ne'
  --> W : ℕ;  hW : nwt (fb (jf j)) = W.succ
  have fgl : ∀ l ∈ range W, 0 < fg j l := fun l h => (FG l (by rw [mem_range] at h; omega)).1
  have main : ∑ s ∈ range NO, ip (fun x => KV 0 x ^ 2) (p2 f (Z s)) (p2 f (Z s)) ≤ (par 9 * ∑ e ∈ range (ynd j), yd j e 3 + (meps j + yq j 3)) * ip w1 f f + ∑ l ∈ range W, fp j l 0 * ip (gau (fg j l) (fz j l)) f f := by
    have B := fun l h => Adm.temp (gau_temp (fgl l h).le (fz j l))
    --> B : ∀ l ∈ range W, Adm (gau (fg j l) (fz j l))
    have C := (Adm.const (par 9 * ∑ e ∈ range (ynd j), yd j e 3 + (meps j + yq j 3))).add (Adm.sum fun l h => (B l h).cmul (fp j l 0))
    --> C : Adm fun x => par 9 * ∑ e ∈ range (ynd j), yd j e 3 + (meps j + yq j 3) + ∑ i ∈ range W, fp j i 0 * gau (fg j i) (fz j i) x
    rw [← ip_const, ← sum_congr rfl fun l h => ip_cmul (B l h) (fp j l 0) f f, ← ip_sum fun l h => (B l h).cmul _, ← ip_add (Adm.const _) (Adm.sum fun l h => (B l h).cmul _), ip_self C]
    --> ⊢ … ≤ ∫ (x : Space), (… + (meps j + yq j 3) + ∑ i ∈ range W, fp j i 0 * gau (fg j i) (fz j i) x) * ‖f x‖ ^ 2
    simp only [ip_self A]; rw [← integral_finset_sum _ fun s _ => A.2 _, (int2 (integrable_finset_sum _ fun s _ => A.2 _)).2]
    --> ⊢ ∫ (x : Space) (y : Space), ∑ i ∈ range NO, (fun x => KV 0 x ^ 2) ![x, y] * ‖((p2 f) (Z i)) ![x, y]‖ ^ 2 ≤ …
    refine integral_mono_of_nonneg (ae_of_all _ fun x => integral_nonneg fun y => by positivity) (C.2 f) (ae_of_all _ fun x => ?_)
    --> x : Space  ⊢ (fun x => ∫ (y : Space), …) x ≤ (fun x => …) x
    have I := (HR.sum fun e h => (((ng_mass (dok e h)).cmul (par 9)).add (HR.sum (s := range (kn 5)) fun k hk => (ng_conv (F.r8.2 k (mem_range.1 hk)) (dok e h) x).cmul (kw 5 k))).cmul (yd j e 3)).cmul (‖f x‖ ^ 2)
    --> I : HR (fun x_1 => ‖f x‖ ^ 2 * ∑ i ∈ range (ynd j), yd j i 3 * (par 9 * ng 0 (P3 (yd j i)) x_1 + ∑ i_1 ∈ range (kn 5), kw 5 i_1 * (rexp (-(kg 5 i_1 * ‖x - x_1‖ ^ 2)) * ng 0 (P3 (yd j i)) x_1))) (‖f x‖ ^ 2 * ∑ i ∈ range (ynd j), yd j i 3 * (par 9 * 1 + ∑ i_1 ∈ range (kn 5), kw 5 i_1 * (π * (1 / kg 5 i_1) * √(π * (1 / kg 5 i_1)) * ng 0 ((P3 (yd j i)).sh (1 / kg 5 i_1)) x)))
    refine (integral_mono_of_nonneg (ae_of_all _ fun y => by dsimp only [Pi.zero_apply]; positivity) I.1 (ae_of_all _ fun y => ?_)).trans (I.2.le.trans ?_)
    --> y : Space
    --> ⊢ … ≤ (fun x_1 => ‖f x‖ ^ 2 * ∑ i ∈ range (ynd j), yd j i 3 * (par 9 * ng 0 (P3 (yd j i)) x_1 + ∑ i_1 ∈ range (kn 5), kw 5 i_1 * (rexp (-(kg 5 i_1 * ‖x - x_1‖ ^ 2)) * ng 0 (P3 (yd j i)) x_1))) y
    · have k : Kr 0 ‖x - y‖ ^ 2 ≤ par 9 + Kr 5 ‖x - y‖ := sub_nonneg.1 (nn_cl (f := fun r => par 9 + Kr 5 r - Kr 0 r ^ 2) (by fun_prop) (fun r hr => by have := radial_ok F.r8.1 hr; simp only [zero_div] at this; linarith only [this]) (norm_nonneg _))
      refine le_trans (le_of_eq ?_) ((mul_le_mul_of_nonneg_left (mul_le_mul k (den y) (by positivity) ((sq_nonneg _).trans k)) (sq_nonneg ‖f x‖)).trans (le_of_eq ?_))
      --> ⊢ … = ‖f x‖ ^ 2 * (Kr 0 ‖x - y‖ ^ 2 * ∑ x ∈ range NO, ‖(Z x) y‖ ^ 2)
      · simp only [mul_sum]; /-> ⊢ ∑ x_1 ∈ range NO, KV 0 ![x, y] ^ 2 * ‖((p2 f) (Z x_1)) ![x, y]‖ ^ 2 = ∑ i ∈ range NO, ‖f x‖ ^ 2 * (Kr 0 ‖x - y‖ ^ 2 * ‖(Z i) y‖ ^ 2) -/ exact sum_congr rfl fun s _ => by simp only [KV, p2_apply, Matrix.cons_val, norm_mul]; /-> s : ℕ;  x✝ : s ∈ range NO  ⊢ Kr 0 ‖x - y‖ ^ 2 * (‖f x‖ * ‖(Z s) y‖) ^ 2 = ‖f x‖ ^ 2 * (Kr 0 ‖x - y‖ ^ 2 * ‖(Z s) y‖ ^ 2) -/ ring
      --> ⊢ ‖f x‖ ^ 2 * ((par 9 + Kr 5 ‖x - y‖) * ∑ e ∈ range (ynd j), yd j e 3 * ng 0 (P3 (yd j e)) y) = …
      · dsimp only; congr 1; rw [mul_sum]; refine sum_congr rfl fun e _ => ?_
        --> e : ℕ;  x✝ : e ∈ range (ynd j)
        --> ⊢ (par 9 + Kr 5 ‖x - y‖) * (yd j e 3 * ng 0 (P3 (yd j e)) y) = yd j e 3 * (par 9 * ng 0 (P3 (yd j e)) y + ∑ i ∈ range (kn 5), kw 5 i * (rexp (-(kg 5 i * ‖x - y‖ ^ 2)) * ng 0 (P3 (yd j e)) y))
        simp only [← mul_assoc, ← sum_mul, Kr]; /-> ⊢ (par 9 + ∑ k ∈ range (kn 5), kw 5 k * rexp (-(kg 5 k * ‖x - y‖ ^ 2))) * yd j e 3 * ng 0 (P3 (yd j e)) y = yd j e 3 * (par 9 * ng 0 (P3 (yd j e)) y + (∑ i ∈ range (kn 5), kw 5 i * rexp (-(kg 5 i * ‖x - y‖ ^ 2))) * ng 0 (P3 (yd j e)) y) -/ ring
    --> ⊢ ‖f x‖ ^ 2 * ∑ i ∈ range (ynd j), yd j i 3 * (par 9 * 1 + ∑ i_1 ∈ range (kn 5), kw 5 i_1 * (π * (1 / kg 5 i_1) * √(π * (1 / kg 5 i_1)) * ng 0 ((P3 (yd j i)).sh (1 / kg 5 i_1)) x)) ≤ …
    · dsimp only; rw [mul_comm]; refine mul_le_mul_of_nonneg_right ?_ (sq_nonneg _)
      --> ⊢ ∑ i ∈ range (ynd j), yd j i 3 * (par 9 * 1 + ∑ i_1 ∈ range (kn 5), kw 5 i_1 * (π * (1 / kg 5 i_1) * √(π * (1 / kg 5 i_1)) * ng 0 ((P3 (yd j i)).sh (1 / kg 5 i_1)) x)) ≤ par 9 * ∑ e ∈ range (ynd j), yd j e 3 + (meps j + yq j 3) + ∑ i ∈ range W, fp j i 0 * gau (fg j i) (fz j i) x
      have := rk x; rw [hW, Nat.succ_sub_one] at this
      --> this : ∑ e ∈ range (ynd j), yd j e 3 * ∑ k ∈ range (kn 5), kw 5 k * (π * (1 / kg 5 k) * √(π * (1 / kg 5 k)) * ng 0 ((P3 (yd j e)).sh (1 / kg 5 k)) x) ≤ meps j + yq j 3 + ∑ l ∈ range W, fp j l 0 * gau (fg j l) (fz j l) x
      simp only [mul_add (yd _ _ _), sum_add_distrib, ← sum_mul]; /-> ⊢ (∑ i ∈ range (ynd j), yd j i 3) * (par 9 * 1) + ∑ x_1 ∈ range (ynd j), yd j x_1 3 * ∑ i ∈ range (kn 5), kw 5 i * (π * (1 / kg 5 i) * √(π * (1 / kg 5 i)) * ng 0 ((P3 (yd j x_1)).sh (1 / kg 5 i)) x) ≤ par 9 * ∑ i ∈ range (ynd j), yd j i 3 + (meps j + yq j 3) + … -/ linarith only [this]
  have hd : ∀ d : S1, ip (fun x => KV 0 x ^ 2) (p2 f d) (p2 f d) ≤ (par 10 * hT 0 0 d d + 8 * par 11 * hT 0 1 d d) * ip w1 f f := fun d => by
    --> d : S1
    --> ⊢ ((ip fun x => KV 0 x ^ 2) ((p2 f) d)) ((p2 f) d) ≤ (par 10 * ((hT 0 0) d) d + 8 * par 11 * ((hT 0 1) d) d) * ((ip w1) f) f
    have b := (hardyP (1 : Fin 2) 0 (by decide) A.1 F.par.2.2.2.2.1 (a := par 10) fun x => by rw [norm_sub_rev]; exact V_hardy F _ (norm_nonneg _)).2 (p2 f d)
    --> b : |((ip fun x => KV 0 x ^ 2) ((p2 f) d)) ((p2 f) d)| ≤ par 10 * ((ip w1) ((p2 f) d)) ((p2 f) d) + 8 * par 11 * ((Ti 1) ((p2 f) d)) ((p2 f) d)
    rw [Ti_sw, ← w1_sw, sw_p2, w1_p2 _ _ hf hf, ← h2_T, h2_p2 1 le_rfl le_rfl _ _ hf hf] at b; rw [hT00] at b ⊢
    --> b : … ≤ par 10 * (((ip w1) d) d * ((ip w1) f) f) + 8 * par 11 * (((hT 0 1) d) d * ((ip w1) f) f)
    --> ⊢ … ≤ (par 10 * ((ip w1) d) d + 8 * par 11 * ((hT 0 1) d) d) * ((ip w1) f) f
    linarith only [(le_abs_self _).trans b]
  have fin := sum_le_sum (s := range NO) fun s _ => ((ip_ps fun x => sq_nonneg (KV 0 x)).young q2 (p2 f (Z s)) (p2 f (t1 NO fO (YC j · s) - Z s))).trans
    (add_le_add le_rfl (mul_le_mul_of_nonneg_left (hd _) (by positivity)))
  simp only [← map_add (p2 f), add_sub_cancel, sum_add_distrib, ← mul_sum, ← sum_mul, rm 0 two_pos, rm 1 one_lt_two] at fin
  --> fin : ∑ x ∈ range NO, ((ip fun x => KV 0 x ^ 2) ((p2 f) (t1 NO fO fun x_1 => YC j x_1 x))) ((p2 f) (t1 NO fO fun x_1 => YC j x_1 x)) ≤ (1 + yq j 2) * ∑ i ∈ range NO, ((ip fun x => KV 0 x ^ 2) ((p2 f) (Z i))) ((p2 f) (Z i)) + (1 + 1 / yq j 2) * ((par 10 * yrem j 0 + 8 * par 11 * yrem j 1) * ((ip w1) f) f)
  refine fin.trans ((add_le_add (mul_le_mul_of_nonneg_left main (by positivity)) le_rfl).trans (le_of_eq ?_))
  --> ⊢ (1 + yq j 2) * ((par 9 * ∑ e ∈ range (ynd j), yd j e 3 + (meps j + yq j 3)) * ((ip w1) f) f + ∑ l ∈ range W, fp j l 0 * ((ip (gau (fg j l) (fz j l))) f) f) + (1 + 1 / yq j 2) * ((par 10 * yrem j 0 + 8 * par 11 * yrem j 1) * ((ip w1) f) f) = …
  rw [hW, sum_range_succ', spM_id g0, mul_add (1 + yq j 2), mul_sum (range W), sum_congr (s₁ := range W) rfl (g := fun l => mw j (l + 1) * ip w1 (spM (wsp (fb (jf j)) (l + 1)) f) (spM (wsp (fb (jf j)) (l + 1)) f)) fun l h => ?_]
  --> ⊢ (1 + yq j 2) * (… * ((ip w1) f) f) + ∑ l ∈ range W, mw j (l + 1) * ((ip w1) ((spM (wsp (fb (jf j)) (l + 1))) f)) ((spM (wsp (fb (jf j)) (l + 1))) f) + … = ∑ k ∈ range W, mw j (k + 1) * ((ip w1) ((spM (wsp (fb (jf j)) (k + 1))) f)) ((spM (wsp (fb (jf j)) (k + 1))) f) + mw j 0 * ((ip w1) f) f
  · rw [mw.eq_1 j 0, if_pos rfl]; /-> ⊢ … = … + ((1 + yq j 2) * (par 9 * ∑ e ∈ range (ynd j), yd j e 3 + (meps j + yq j 3)) + (1 + 1 / yq j 2) * (par 10 * yrem j 0 + 8 * par 11 * yrem j 1)) * ((ip w1) f) f -/ ring
  --> l : ℕ;  h : l ∈ range W
  --> ⊢ (1 + yq j 2) * (fp j l 0 * ((ip (gau (fg j l) (fz j l))) f) f) = mw j (l + 1) * ((ip w1) ((spM (wsp (fb (jf j)) (l + 1))) f)) ((spM (wsp (fb (jf j)) (l + 1))) f)
  rw [mw, if_neg l.succ_ne_zero, Nat.add_sub_cancel, mul_assoc, ip_eq adm1, ip_eq (Adm.temp (gau_temp (fgl l h).le _))]; congr 3; ext x
  --> x : Space
  --> ⊢ gau (fg j l) (fz j l) x * dt (f x) (f x) = w1 x * dt (((spM (wsp (fb (jf j)) (l + 1))) f) x) (((spM (wsp (fb (jf j)) (l + 1))) f) x)
  have lt : l + 1 < nwt (fb (jf j)) := by rw [mem_range] at h; /-> h : l < W -/ omega
  rw [fg, fz, if_pos lt, if_pos lt, show ∀ a z, gau (2 * a) z x = gau a z x * gau a z x by intro a z; simp only [gau, ← Real.exp_add]; congr 1; ring, spM, mulS_apply (gau_temp (spg_nn _) _)]
  --> ⊢ gau (spg (wsp (fb (jf j)) (l + 1))) (spd (wsp (fb (jf j)) (l + 1)) 2) x * gau (spg (wsp (fb (jf j)) (l + 1))) (spd (wsp (fb (jf j)) (l + 1)) 2) x * dt (f x) (f x) = w1 x * dt (↑(gau (spg (wsp (fb (jf j)) (l + 1))) (spd (wsp (fb (jf j)) (l + 1)) 2) x) * f x) (↑(gau (spg (wsp (fb (jf j)) (l + 1))) (spd (wsp (fb (jf j)) (l + 1)) 2) x) * f x)
  simp [dt, w1]; /-> ⊢ … * ((f x).re * (f x).re + (f x).im * (f x).im) = gau (spg (wsp (fb (jf j)) (l + 1))) (spd (wsp (fb (jf j)) (l + 1)) 2) x * (f x).re * (gau (spg (wsp (fb (jf j)) (l + 1))) (spd (wsp (fb (jf j)) (l + 1)) 2) x * (f x).re) + gau (spg (wsp (fb (jf j)) (l + 1))) (spd (wsp (fb (jf j)) (l + 1)) 2) x * (f x).im * (gau (spg (wsp (fb (jf j)) (l + 1))) (spd (wsp (fb (jf j)) (l + 1)) 2) x * (f x).im) -/ ring

lemma pd_exists {j : ℕ} (hj : j < NJ) : ∃ s : Finset S1, ∀ n b, Ex n b → (∀ f ∈ s, f ∈ Submodule.span ℂ (b '' range n)) → ∃ τ, PDat n b j τ := by
  have hf := (F.jf j hj).1; have P := N2_ps F
  --> hf : jf j < NF;  P : PS N2
  have w : ∀ f, nm (ip w1) f ≤ nm N2 f := fun f => h2_w1 ▸ N2_ge F two_pos f
  have e1 := (near_t (Q := N2) (tl (jf j) 0)).eventually (gt_mem_nhds tiny_pos)
  --> e1 : ∀ᶠ (x : SN 2) in Near N2 (tl (jf j) 0), nm N2 (x - tl (jf j) 0) < tiny
  have e2 := ((K2_bdd F).add (ip_bdd w (Adm.const (-lam (fb (jf j)))) ⟨_, fun _ => le_rfl⟩)).ev (tl (jf j) 0) tiny_pos
  --> e2 : ∀ᶠ (g : SN 2) in Near N2 (tl (jf j) 0), ∀ (z : SN 2), |((K2 + ip fun x => -lam (fb (jf j))) g) z - ((K2 + ip fun x => -lam (fb (jf j))) (tl (jf j) 0)) z| ≤ tiny * nm N2 z
  have e3 := fun e => (tendsto_finset_sum (range (nwt (fb (jf j)))) fun l _ => tendsto_finset_sum (range NKC) fun k _ =>
    ((PS.bdd (Q := N2) (B := (h2 0 0 0 (spu (ck (fb (jf j)) k))).compl₁₂ (Mw (wsp (fb (jf j)) l)).toLinearMap (Mw (wsp (fb (jf j)) l)).toLinearMap) ⟨fun _ _ => (h2_ps 0 le_rfl _ _).symm _ _, fun _ => (h2_ps 0 le_rfl _ _).pos _⟩ fun f => by
      --> e l : ℕ;  x✝¹ : l ∈ range (nwt (fb (jf j)));  k : ℕ;  x✝ : k ∈ range NKC;  f : SN 2
      --> ⊢ nm ((h2 0 0 0 (spu (ck (fb (jf j)) k))).compl₁₂ ↑(Mw (wsp (fb (jf j)) l)) ↑(Mw (wsp (fb (jf j)) l))) f ≤ nm N2 f
      refine le_trans (Real.sqrt_le_sqrt ((ip_mono (adm_ht2 0 le_rfl le_rfl (spu_nn _)) adm1 (fun x => by simpa [ht2, w1] using heat_le (spu_nn _) _) (FT (Mw _ f))).trans ?_)) (w f)
      --> ⊢ ((ip w1) (FT ((Mw (wsp (fb (jf j)) l)) f))) (FT ((Mw (wsp (fb (jf j)) l)) f)) ≤ ((ip w1) f) f
      rw [ip_FT, ip_self adm1, ip_self adm1]; refine integral_mono (adm1.2 _) (adm1.2 _) fun x => ?_
      --> x : Om 2  ⊢ w1 x * ‖((Mw (wsp (fb (jf j)) l)) f) x‖ ^ 2 ≤ w1 x * ‖f x‖ ^ 2
      simp only [w1, one_mul, Mw, mulS_apply (gau2_temp _ _ (spg_nn _) _), norm_mul, Complex.norm_real, gau2, gau, Real.norm_eq_abs, Real.abs_exp]; gcongr
      --> ⊢ rexp (-(spg (wsp (fb (jf j)) l) * ((1 • x 0 + 0 • x 1).ofLp 0 ^ 2 + (1 • x 0 + 0 • x 1).ofLp 1 ^ 2 + ((1 • x 0 + 0 • x 1).ofLp 2 - spd (wsp (fb (jf j)) l) 2) ^ 2))) * ‖f x‖ ≤ ‖f x‖
      exact mul_le_of_le_one_left (norm_nonneg _) (Real.exp_le_one_iff.2 (neg_nonpos.2 (mul_nonneg (spg_nn _) (by positivity))))).tendsto (tl (jf j) 0)).const_mul (mw j l * aw e j k)).eventually
    (gt_mem_nhds (a := ccr e j) (lt_add_of_le_of_pos (le_of_eq (sum_congr rfl fun l a => sum_congr rfl fun k b => by
      --> e l : ℕ;  a : l ∈ range (nwt (fb (jf j)));  k : ℕ;  b : k ∈ range NKC
      --> ⊢ mw j l * aw e j k * (((h2 0 0 0 (spu (ck (fb (jf j)) k))).compl₁₂ ↑(Mw (wsp (fb (jf j)) l)) ↑(Mw (wsp (fb (jf j)) l))) (tl (jf j) 0)) (tl (jf j) 0) = mw j l * aw e j k * DI (dW (jf j) l k)
      have := (F.isd _ hf).2.2.2 l (mem_range.1 a)
      --> this : spj (wsp (fb (jf j)) l) = 0 ∧ spu (wsp (fb (jf j)) l) = 0 ∧ ∀ k < NKC, isd (dW (jf j) l k) (jf j) 0 (wsp (fb (jf j)) l) (ck (fb (jf j)) k) = 0
      rw [← DI_eq F (this.2.2 k (mem_range.1 b)), this.1, this.2.1]; rfl)) tiny_pos))
  --> e3 : ∀ (e : ℕ), ∀ᶠ (x : SN 2) in Near N2 (tl (jf j) 0), ∑ c ∈ range (nwt (fb (jf j))), ∑ c_1 ∈ range NKC, mw j c * aw e j c_1 * (((h2 0 0 0 (spu (ck (fb (jf j)) c_1))).compl₁₂ ↑(Mw (wsp (fb (jf j)) c)) ↑(Mw (wsp (fb (jf j)) c))) x) x < ccr e j
  obtain ⟨ε, hε, H⟩ := Metric.eventually_nhds_iff.1 (Filter.eventually_comap.1 (e1.and (e2.and ((e3 0).and (e3 1)))))
  --> ε : ℝ;  hε : ε > 0
  clear e1 e2 e3
  set C := S2 NO fun p q => nm N2 (p2 (fO p) (fO q)) ^ 2 with hC
  have C0 : 0 ≤ C := S2_nn fun _ _ _ _ => sq_nonneg _
  obtain ⟨s, hs⟩ := dense_fam N2_adm (fun p => by linarith [F.dims.2.2.2, Tp_nn (p 0), Tp_nn (p 1)]) (tl (jf j) 0) (show 0 < ε / (C + 2) by positivity)
  --> s : Finset S1
  --> hs : ∀ (n : ℕ) (b : ℕ → S1), (∀ f ∈ s, f ∈ Submodule.span ℂ (b '' ↑(range n))) → ∃ c, nm (qN fun p => 2 * cN + (Tp (p 0) + Tp (p 1))) (tl (jf j) 0 - ∑ I ∈ Fintype.piFinset fun x => range n, c I • pr fun i => b (I i)) ≤ ε / (C + 2)
  refine ⟨s, fun n b hb sp => ?_⟩
  --> n : ℕ;  b : ℕ → S1;  hb : Ex n b;  sp : ∀ f ∈ s, f ∈ Submodule.span ℂ (b '' ↑(range n))
  obtain ⟨c, h1⟩ := hs n b sp
  --> c : (Fin 2 → ℕ) → ℂ
  --> h1 : nm (qN fun p => 2 * cN + (Tp (p 0) + Tp (p 1))) (tl (jf j) 0 - ∑ I ∈ Fintype.piFinset fun x => range n, c I • pr fun i => b (I i)) ≤ ε / (C + 2)
  have J2 : ∀ {n b}, Fam n b → ∀ z, t2 n b b z ∈ JI rfN := fun h z => Submodule.sum_mem _ fun p a => Submodule.sum_mem _ fun q d => Submodule.smul_mem _ _ (JI_p2 (h.ji p a) (h.ji q d))
  have Jo : ∀ d, obj (jf j) 0 d ∈ JI rfN := fun d => Submodule.sum_mem _ fun k a => Submodule.smul_mem _ _ (JI_ecg (og_ok F hf (by omega) d a))
  obtain ⟨z, h2'⟩ : ∃ z, nm N2 (tl (jf j) 0 - t2 n b b z) ≤ ε / (C + 2) := by
    refine ⟨fun p q => (c ![p, q]).re, le_trans (Real.sqrt_le_sqrt ?_) h1⟩
    --> ⊢ (N2 (tl (jf j) 0 - t2 n b b fun p q => (c ![p, q]).re)) (tl (jf j) 0 - t2 n b b fun p q => (c ![p, q]).re) ≤ ((qN fun p => 2 * cN + (Tp (p 0) + Tp (p 1))) (tl (jf j) 0 - ∑ I ∈ Fintype.piFinset fun x => range n, c I • pr fun i => b (I i))) (tl (jf j) 0 - ∑ I ∈ Fintype.piFinset fun x => range n, c I • pr fun i => b (I i))
    rw [show tl (jf j) 0 - ∑ I ∈ Fintype.piFinset (fun _ : Fin 2 => range n), c I • pr (fun i => b (I i)) = (tl (jf j) 0 - t2 n b b fun p q => (c ![p, q]).re) + Complex.I • t2 n b b fun p q => -(c ![p, q]).im by
      rw [sub_add]; congr 1; simp only [sum_pi_succ, sum_pi_zero, t2, smul_sum, ← sum_sub_distrib]
      --> ⊢ (∑ x ∈ range n, ∑ x_1 ∈ range n, c ![x, x_1] • pr fun i => b (![x, x_1] i)) = ∑ x ∈ range n, ∑ x_1 ∈ range n, ((c ![x, x_1]).re • (p2 (b x)) (b x_1) - Complex.I • -(c ![x, x_1]).im • (p2 (b x)) (b x_1))
      refine sum_congr rfl fun p _ => sum_congr rfl fun q _ => ?_
      --> p : ℕ;  x✝¹ : p ∈ range n;  q : ℕ;  x✝ : q ∈ range n
      --> ⊢ (c ![p, q] • pr fun i => b (![p, q] i)) = (c ![p, q]).re • (p2 (b p)) (b q) - Complex.I • -(c ![p, q]).im • (p2 (b p)) (b q)
      ext x; conv_lhs => rw [← Complex.re_add_im (c _)]
      --> x : Om 2
      --> ⊢ ((↑(c ![p, q]).re + ↑(c ![p, q]).im * Complex.I) • pr fun i => b (![p, q] i)) x = ((c ![p, q]).re • (p2 (b p)) (b q) - …) x
      simp [pr_apply, -Complex.re_add_im]; ring, qN_def, map_add FT, map_smul FT,
      (ip_split (L := -rfN) (by simp) N2_adm (by simp) (JI_FT (sub_mem (sub_mem (add_mem (Jo 0) (Jo 1)) (J2 (fO_fam F) _)) (J2 hb.toFam _) : tl (jf j) 0 - _ ∈ _)) (JI_FT (J2 hb.toFam _))).2]
    --> ⊢ … ≤ ((ip …) (FT (tl (jf j) 0 - t2 n b b fun p q => (c ![p, q]).re))) (FT (tl (jf j) 0 - t2 n b b fun p q => (c ![p, q]).re)) + ((ip fun p => 2 * cN + (Tp (p 0) + Tp (p 1))) (FT (t2 n b b fun p q => -(c ![p, q]).im))) (FT (t2 n b b fun p q => -(c ![p, q]).im))
    exact le_add_of_nonneg_right (P.pos _)
  obtain ⟨y, py, h3⟩ : ∃ y : V2, (∀ p q, y q p = sgn (fb (jf j)) * y p q) ∧ nm N2 (t2 n b b y - tl (jf j) 0) ≤ ε / (C + 2) := by
    refine ⟨fun p q => (1 / 2) * (z p q + sgn (fb (jf j)) * z q p), fun p q => by linear_combination -z q p / 2 * sgn_sq (fb (jf j)), ?_⟩
    --> ⊢ nm N2 ((t2 n b b fun p q => 1 / 2 * (z p q + sgn (fb (jf j)) * z q p)) - tl (jf j) 0) ≤ ε / (C + 2)
    have : (t2 n b b fun p q => (1 / 2) * (z p q + sgn (fb (jf j)) * z q p)) = (1 / 2 : ℝ) • (t2 n b b z + sgn (fb (jf j)) • sw (t2 n b b z)) := by
      rw [sw_t2]; /-> ⊢ … = (1 / 2) • (t2 n b b z + sgn (fb (jf j)) • t2 n b b fun p q => z q p) -/ simp only [t2, smul_sum, ← sum_add_distrib, mul_smul, add_smul]
    rw [this, show (1 / 2 : ℝ) • (t2 n b b z + sgn (fb (jf j)) • sw (t2 n b b z)) - tl (jf j) 0 = (-1 / 2 : ℝ) • ((tl (jf j) 0 - t2 n b b z) + sgn (fb (jf j)) • sw (tl (jf j) 0 - t2 n b b z)) by
      rw [map_sub, tl_sw F hf (by omega), smul_sub, smul_smul, sgn_sq]; module, nm_smul]
    --> ⊢ |-1 / 2| * nm N2 (tl (jf j) 0 - t2 n b b z + sgn (fb (jf j)) • sw (tl (jf j) 0 - t2 n b b z)) ≤ ε / (C + 2)
    have := P.add (tl (jf j) 0 - t2 n b b z) (sgn (fb (jf j)) • sw (tl (jf j) 0 - t2 n b b z))
    --> this : nm N2 (tl (jf j) 0 - t2 n b b z + sgn (fb (jf j)) • sw (tl (jf j) 0 - t2 n b b z)) ≤ nm N2 (tl (jf j) 0 - t2 n b b z) + nm N2 (sgn (fb (jf j)) • sw (tl (jf j) 0 - t2 n b b z))
    rw [nm_smul, sgn_abs, N2_sw] at this; rw [abs_of_neg (by norm_num)]; /-> this : … ≤ nm N2 (tl (jf j) 0 - t2 n b b z) + 1 * nm N2 (tl (jf j) 0 - t2 n b b z)  ⊢ -(-1 / 2) * nm N2 (tl (jf j) 0 - t2 n b b z + sgn (fb (jf j)) • sw (tl (jf j) 0 - t2 n b b z)) ≤ ε / (C + 2) -/ linarith only [this, h2']
  have h4 : nm N2 (t2 n b b (fun p q => y p q - mk2 y p q) - tl (jf j) 0) < ε := by
    rw [show t2 n b b (fun p q => y p q - mk2 y p q) = t2 n b b y - t2 n b b (mk2 y) by simp only [t2, sub_smul, sum_sub_distrib], hb.t2, sub_right_comm]
    --> ⊢ nm N2 (t2 n b b y - tl (jf j) 0 - t2 NO fO fO y) < ε
    have : nm N2 (t2 NO fO fO y) ≤ ε / (C + 2) * C := by
      rw [← S2_mul]; refine (P.sum _ _).trans (sum_le_sum fun p a => (P.sum _ _).trans (sum_le_sum fun q d => ?_))
      --> p : ℕ;  a : p ∈ range NO;  q : ℕ;  d : q ∈ range NO
      --> ⊢ nm N2 (y p q • (p2 (fO p)) (fO q)) ≤ (fun p q => ε / (C + 2) * nm N2 ((p2 (fO p)) (fO q)) ^ 2) p q
      rw [mem_range] at a d
      --> a : p < NO;  d : q < NO
      have co : ∀ {n b}, Fam n b → ∀ z : V2, p < n → q < n → ip w1 (p2 (b p) (b q)) (t2 n b b z) = z p q := fun h z a d => by rw [← h2_w1, h.row 0 _ _ d, hT00, h.co _ a]
      have e : y p q = ip w1 (p2 (fO p) (fO q)) (t2 n b b y - tl (jf j) 0) := by
        rw [tl, map_sub, map_sub, co (fO_fam F) _ a d, PM_eq F hf (by omega) a d, ← hb.eq p a, ← hb.eq q d, co hb.toFam _ (a.trans_le hb.le) (d.trans_le hb.le)]; /-> ⊢ y p q = y p q - (PM (jf j) 0 p q - PM (jf j) 0 p q) -/ ring
      have := (ps1.cs _ _).trans (mul_le_mul (w (p2 (fO p) (fO q))) ((w _).trans h3) (nm_nonneg _) (nm_nonneg _))
      --> this : |((ip w1) ((p2 (fO p)) (fO q))) (t2 n b b y - tl (jf j) 0)| ≤ nm N2 ((p2 (fO p)) (fO q)) * (ε / (C + 2))
      rw [nm_smul, e]; /-> ⊢ |((ip w1) ((p2 (fO p)) (fO q))) (t2 n b b y - tl (jf j) 0)| * nm N2 ((p2 (fO p)) (fO q)) ≤ … -/ exact (mul_le_mul_of_nonneg_right this (nm_nonneg _)).trans (le_of_eq (by ring))
    refine ((P.sub _ _).trans (add_le_add h3 this)).trans_lt ?_
    --> ⊢ ε / (C + 2) + ε / (C + 2) * C < ε
    field_simp; /-> ⊢ 1 + C < C + 2 -/ linarith only
  obtain ⟨k1, k2, k3, k4⟩ := @H (nm N2 (t2 n b b (fun p q => y p q - mk2 y p q) - tl (jf j) 0)) (by rwa [Real.dist_0_eq_abs, abs_of_nonneg (nm_nonneg _)]) _ rfl
  --> k1 : nm N2 ((t2 n b b fun p q => y p q - mk2 y p q) - tl (jf j) 0) < tiny
  --> k2 : ∀ (z : SN 2), |((K2 + ip fun x => -lam (fb (jf j))) (t2 n b b fun p q => y p q - mk2 y p q)) z - ((K2 + ip fun x => -lam (fb (jf j))) (tl (jf j) 0)) z| ≤ tiny * nm N2 z
  --> k3 : ∑ c ∈ range (nwt (fb (jf j))), ∑ c_1 ∈ range NKC, mw j c * aw 0 j c_1 * (((h2 0 0 0 (spu (ck (fb (jf j)) c_1))).compl₁₂ ↑(Mw (wsp (fb (jf j)) c)) ↑(Mw (wsp (fb (jf j)) c))) (t2 n b b fun p q => y p q - mk2 y p q)) (t2 n b b fun p q => y p q - mk2 y p q) < ccr 0 j
  --> k4 : ∑ c ∈ range (nwt (fb (jf j))), ∑ c_1 ∈ range NKC, mw j c * aw 1 j c_1 * (((h2 0 0 0 (spu (ck (fb (jf j)) c_1))).compl₁₂ ↑(Mw (wsp (fb (jf j)) c)) ↑(Mw (wsp (fb (jf j)) c))) (t2 n b b fun p q => y p q - mk2 y p q)) (t2 n b b fun p q => y p q - mk2 y p q) < ccr 1 j
  have par : ∀ p q, y q p - mk2 y q p = sgn (fb (jf j)) * (y p q - mk2 y p q) := fun p q => by simp only [mk2, and_comm (a := q < NO), py p q]; /-> p q : ℕ  ⊢ (sgn (fb (jf j)) * y p q - if p < NO ∧ q < NO then sgn (fb (jf j)) * y p q else 0) = sgn (fb (jf j)) * (y p q - if p < NO ∧ q < NO then y p q else 0) -/ split_ifs <;> simp
  have zero : ∀ p < NO, ∀ q < NO, y p q - mk2 y p q = 0 := fun p a q d => by simp [mk2, a, d]
  have nt : ∀ o < 2, nm (h2 o 0 0 0) (t2 n b b fun p q => y p q - mk2 y p q) ≤ NT (jf j) o := fun o ho => by
    --> o : ℕ;  ho : o < 2  ⊢ nm (h2 o 0 0 0) (t2 n b b fun p q => y p q - mk2 y p q) ≤ NT (jf j) o
    rw [NT_eq F hf ho]; /-> ⊢ nm (h2 o 0 0 0) (t2 n b b fun p q => y p q - mk2 y p q) ≤ nm (h2 o 0 0 0) (tl (jf j) 0) + tiny -/ exact ((h2_ps o le_rfl 0 0).tri _ _).trans (add_le_add le_rfl ((N2_ge F ho _).trans k1.le))
  refine ⟨fun p q => y p q - mk2 y p q, par, zero, nt, fun o ho r hr => ?_, k2, fun e he => by interval_cases e; /-> e : ℕ;  he : 0 < 2  ⊢ ∑ l ∈ range (nwt (fb (jf j))), ∑ k ∈ range NKC, mw j l * aw 0 j k * ((h2 0 0 0 (spu (ck (fb (jf j)) k))) ((Mw (wsp (fb (jf j)) l)) (t2 n b b fun p q => y p q - mk2 y p q))) ((Mw (wsp (fb (jf j)) l)) (t2 n b b fun p q => y p q - mk2 y p q)) ≤ ccr 0 j -/ exacts [k3.le, k4.le]⟩
  --> o : ℕ;  ho : o < 2;  r : ℕ;  hr : r < NO
  --> ⊢ nm (hT 0 o) (t1 n b fun x => y x r - mk2 y x r) ≤ ETA o (jf j) r
  have rn := hr.trans_le hb.le
  --> rn : r < n
  have a := hb.row o (t1 n b fun p => y p r - mk2 y p r) (fun p q => y p q - mk2 y p q) rn
  --> a : ((h2 o 0 0 0) ((p2 (t1 n b fun p => y p r - mk2 y p r)) (b r))) (t2 n b b fun p q => y p q - mk2 y p q) = ((hT 0 o) (t1 n b fun p => y p r - mk2 y p r)) (t1 n b fun x => y x r - mk2 y x r)
  rw [← (hT_ps 0 o).sq, hb.eq r hr] at a
  --> a : ((h2 o 0 0 0) (… (fO r))) … = nm (hT 0 o) (t1 n b fun p => y p r - mk2 y p r) ^ 2
  generalize t1 n b (fun p => y p r - mk2 y p r) = v at a ⊢
  --> v : S1
  --> a : ((h2 o 0 0 0) ((p2 v) (fO r))) (t2 n b b fun p q => y p q - mk2 y p q) = nm (hT 0 o) v ^ 2
  --> ⊢ nm (hT 0 o) v ≤ ETA o (jf j) r
  replace nt := nt o ho; generalize t2 n b b (fun p q => y p q - mk2 y p q) = g at a k1 nt
  --> g : SN 2;  a : ((h2 o 0 0 0) ((p2 v) (fO r))) g = nm (hT 0 o) v ^ 2
  --> k1 : nm N2 (g - tl (jf j) 0) < tiny;  nt : nm (h2 o 0 0 0) g ≤ NT (jf j) o
  have cs : ∀ g, h2 o 0 0 0 (p2 v (fO r)) g ≤ nm (hT 0 o) v * nm (h2 o 0 0 0) g := fun g => by
    --> a : ((h2 o 0 0 0) ((p2 v) (fO r))) g✝ = nm (hT 0 o) v ^ 2;  k1 : nm N2 (g✝ - tl (jf j) 0) < tiny
    --> nt : nm (h2 o 0 0 0) g✝ ≤ NT (jf j) o
    --> ⊢ ((h2 o 0 0 0) ((p2 v) (fO r))) g ≤ nm (hT 0 o) v * nm (h2 o 0 0 0) g
    have := (le_abs_self _).trans ((h2_ps o le_rfl 0 0).cs (p2 v (fO r)) g)
    --> this : ((h2 o 0 0 0) ((p2 v) (fO r))) g ≤ √(((h2 o 0 0 0) ((p2 v) (fO r))) ((p2 v) (fO r))) * √(((h2 o 0 0 0) g) g)
    have m := mem_range.2 hr
    --> m : r ∈ range NO
    rwa [h2_p2 o le_rfl le_rfl _ _ ((fO_fam F).ji r m) ((fO_fam F).ji r m), hT00, (fO_fam F).on r m r m, if_pos rfl, mul_one] at this
  have n0 : 0 ≤ NT (jf j) o := (nm_nonneg _).trans nt
  have v0 := nm_nonneg (B := hT 0 o) v
  --> v0 : 0 ≤ nm (hT 0 o) v
  have fin : ∀ x : ℝ, 0 ≤ x → nm (hT 0 o) v ^ 2 ≤ nm (hT 0 o) v * x → nm (hT 0 o) v ≤ x := fun x a b => by by_contra! k; nlinarith only [a, b, k]
  rw [ETA]; split_ifs
  --> h✝ : ef (jf j) r o = 0  ⊢ nm (hT 0 o) v ≤ NT (jf j) o
  · exact fin _ n0 (a ▸ (cs g).trans (mul_le_mul_of_nonneg_left nt v0))
  --> h✝ : ¬ef (jf j) r o = 0  ⊢ nm (hT 0 o) v ≤ √(etaf (jf j) r o) + sdist r * NT (jf j) o + tiny
  · refine fin _ (by have := tiny_pos; unfold sdist; positivity) ?_
    --> ⊢ nm (hT 0 o) v ^ 2 ≤ nm (hT 0 o) v * (√(etaf (jf j) r o) + sdist r * NT (jf j) o + tiny)
    have := (cs _).trans (mul_le_mul_of_nonneg_left ((N2_ge F ho _).trans k1.le) v0)
    --> this : ((h2 o 0 0 0) ((p2 v) (fO r))) (g - tl (jf j) 0) ≤ nm (hT 0 o) v * tiny
    rw [map_sub, a] at this; /-> this : nm (hT 0 o) v ^ 2 - ((h2 o 0 0 0) ((p2 v) (fO r))) (tl (jf j) 0) ≤ nm (hT 0 o) v * tiny -/ linarith only [this, eta_ex F hf hr ho v]

lemma T_diag (x : V1) : hT 0 1 (t1 NO fO x) (t1 NO fO x) ≤ ∑ p ∈ range NO, td p * x p ^ 2 := by
  have := F.td x
  simp +contextual only [mul_sub, sub_mul, sum_sub_distrib, mul_ite, ite_mul, mul_zero, zero_mul, sum_ite_eq, if_true, sub_nonneg] at this
  --> this : ∑ x_1 ∈ range NO, ∑ x_2 ∈ range NO, x x_1 * OM 1 x_1 x_2 * x x_2 ≤ ∑ x_1 ∈ range NO, x x_1 * td x_1 * x x_1
  rw [t1_t1, S2_congr fun p a q b => by rw [OM_01 F one_lt_two (ltA F a) (ltA F b)]]
  --> ⊢ (S2 NO fun p q => x p * OM 1 p q * x q) ≤ ∑ p ∈ range NO, td p * x p ^ 2
  exact this.trans (le_of_eq (sum_congr rfl fun _ _ => by ring))

lemma TT_diag (z : V2) : Ti 0 (t2 NO fO fO z) (t2 NO fO fO z) + Ti 1 (t2 NO fO fO z) (t2 NO fO fO z) ≤ S2 NO fun p q => (td p + td q) * z p q ^ 2 := by
  rw [Ti_sw, sw_t2, ← h2_T, h2_t2' 1 (fO_fam F), h2_t2' 1 (fO_fam F)]; simp only [add_mul, S2_add]
  --> ⊢ ∑ q ∈ range NO, ((hT 0 1) (t1 NO fO fun x => z x q)) (t1 NO fO fun x => z x q) + ∑ q ∈ range NO, ((hT 0 1) (t1 NO fO fun x => z q x)) (t1 NO fO fun x => z q x) ≤ (S2 NO fun p q => td p * z p q ^ 2) + S2 NO fun p q => td q * z p q ^ 2
  exact add_le_add ((sum_le_sum fun q _ => T_diag F _).trans_eq sum_comm) (sum_le_sum fun q _ => T_diag F _)

lemma N2_gyn (j : ℕ) : nm N2 (t2 NO fO fO (GY j)) ≤ √(gyn j) := by
  apply Real.sqrt_le_sqrt; rw [N2_eq, (fO_fam F).t2, Ti_sw, sw_t2, ← h2_T, h2_t2' 1 (fO_fam F), h2_t2' 1 (fO_fam F)]
  --> ⊢ (2 * cN * S2 NO fun p q => GY j p q * GY j p q) + (∑ q ∈ range NO, ((hT 0 1) (t1 NO fO fun x => GY j x q)) (t1 NO fO fun x => GY j x q) + ∑ q ∈ range NO, ((hT 0 1) (t1 NO fO fun x => GY j q x)) (t1 NO fO fun x => GY j q x)) ≤ gyn j
  have : ∀ x, hT 0 1 (t1 NO fO x) (t1 NO fO x) = S2 NO fun p q => x p * OM 1 p q * x q := fun x => by
    --> x : V1  ⊢ ((hT 0 1) (t1 NO fO x)) (t1 NO fO x) = S2 NO fun p q => x p * OM 1 p q * x q
    rw [t1_t1]; /-> ⊢ (S2 NO fun p q => x p * ((hT 0 1) (fO p)) (fO q) * x q) = S2 NO fun p q => x p * OM 1 p q * x q -/ exact S2_congr fun p a q b => by rw [OM_01 F one_lt_two (ltA F a) (ltA F b)]
  simp only [this]; /-> ⊢ … + ((∑ x ∈ range NO, S2 NO fun p q => GY j p x * OM 1 p q * GY j q x) + ∑ x ∈ range NO, S2 NO fun p q => GY j x p * OM 1 p q * GY j x q) ≤ gyn j -/ exact le_rfl

lemma N2_diag (z : V2) : nm N2 (t2 NO fO fO z) ≤ √(S2 NO fun p q => (2 * cN + td p + td q) * z p q ^ 2) := by
  apply Real.sqrt_le_sqrt; rw [N2_eq, (fO_fam F).t2, ← S2_mul]
  --> ⊢ (S2 NO fun p q => 2 * cN * (z p q * z p q)) + (((Ti 0) (t2 NO fO fO z)) (t2 NO fO fO z) + ((Ti 1) (t2 NO fO fO z)) (t2 NO fO fO z)) ≤ S2 NO …
  exact (add_le_add le_rfl (TT_diag F z)).trans_eq ((S2_add _ _ _).symm.trans (S2_congr fun _ _ _ _ => by ring))

variable {n j : ℕ} {b : ℕ → S1} {τ : V2} (hb : Ex n b) (hj : j < NJ) (D : PDat n b j τ)
include hb hj D

lemma rho_apx (z : V2) : |S2 n (fun p q => rhoV n b j τ p q * z p q) - (rhoF (jf j) (t2 n b b z) - ip w1 (tl (jf j) 2) (t2 n b b z))| ≤ sS (jf j) * nm N2 (t2 n b b z) := by
  have hf := (F.jf j hj).1
  --> hf : jf j < NF
  have k1 : ∀ G, S2 n (fun p q => Kop n b G p q * z p q) = K2 (t2 n b b G) (t2 n b b z) := fun G => by
    --> G : V2  ⊢ (S2 n fun p q => Kop n b G p q * z p q) = (K2 (t2 n b b G)) (t2 n b b z)
    rw [K2_symm, t2_l]; /-> ⊢ (S2 n fun p q => Kop n b G p q * z p q) = S2 n fun p q => z p q * (K2 ((p2 (b p)) (b q))) (t2 n b b G) -/ exact S2_congr fun p a q c => by rw [Kop_eq hb.toFam G a c, mul_comm]
  have k2 : ∀ G, S2 n (fun p q => ap2 n b G p q * z p q) = ip (KV 0) (t2 n b b G) (t2 n b b z) := fun G => by
    --> G : V2  ⊢ (S2 n fun p q => ap2 n b G p q * z p q) = ((ip (KV 0)) (t2 n b b G)) (t2 n b b z)
    rw [ip_symm, t2_l]; /-> ⊢ … = S2 n fun p q => z p q * ((ip (KV 0)) ((p2 (b p)) (b q))) (t2 n b b G) -/ exact S2_congr fun p a q c => by rw [ap2_eq, mul_comm]
  simp only [rhoV, add_mul, sub_mul, mul_assoc, S2_add, S2_sub, S2_mul, k1, k2]; simp only [← hb.toFam.t2, hb.t2]
  --> ⊢ |(K2 (t2 n b b τ)) (t2 n b b z) + (K2 (t2 NO fO fO (PM (jf j) 0))) (t2 n b b z) + ((ip (KV 0)) (t2 NO fO fO (PM (jf j) 1))) (t2 n b b z) - lam (fb (jf j)) * (((ip w1) (t2 n b b τ)) (t2 n b b z) + ((ip w1) (t2 NO fO fO (PM (jf j) 0))) (t2 n b b z)) + ((ip w1) (t2 NO fO fO (PM (jf j) 2))) (t2 n b b z) - …| ≤ sS (jf j) * nm N2 (t2 n b b z)
  generalize t2 n b b z = g
  --> g : SN 2
  --> ⊢ |(K2 (t2 n b b τ)) g + (K2 (t2 NO fO fO (PM (jf j) 0))) g + … g - lam (fb (jf j)) * (((ip w1) (t2 n b b τ)) g + … g) + … g - (rhoF (jf j) g - ((ip w1) (tl (jf j) 2)) g)| ≤ sS (jf j) * nm N2 g
  have a := D.apx g
  --> a : |(K2 (t2 n b b τ)) g + ((ip fun x => -lam (fb (jf j))) (t2 n b b τ)) g - ((K2 (tl (jf j) 0)) g + ((ip fun x => -lam (fb (jf j))) (tl (jf j) 0)) g)| ≤ tiny * nm N2 g
  have c : |ip (KV 0) (tl (jf j) 1) g| ≤ √(DI (4 * jf j + 1)) * (√(par 10 + 4 * par 11) * nm N2 g) := by
    rw [ip_symm, ← ip_mulS1 (KV_temp 0), ip_symm]; refine (ps1.cs _ _).trans ?_
    --> ⊢ √(((ip w1) (tl (jf j) 1)) (tl (jf j) 1)) * √(((ip w1) ((mulS (KV 0)) g)) ((mulS (KV 0)) g)) ≤ …
    have p := F.par.2.2.2.1; have q := F.par.2.2.2.2.1.le
    --> p : 0 ≤ par 10;  q : 0 ≤ par 11
    rw [DI_0 F hf (by omega), VV_eq, nm, ← Real.sqrt_mul (x := par 10 + _) (by positivity)]; gcongr; refine (VV_le F g).trans ?_
    --> ⊢ par 10 * ((ip w1) g) g + 4 * par 11 * (((Ti 0) g) g + ((Ti 1) g) g) ≤ (par 10 + 4 * par 11) * (N2 g) g
    have u := ps1.pos g; have v := add_nonneg ((Ti_ps 0).pos g) ((Ti_ps 1).pos g); have := F.dims.2.2.2
    --> u : 0 ≤ ((ip w1) g) g;  v : 0 ≤ ((Ti 0) g) g + ((Ti 1) g) g;  this : 1 ≤ cN
    rw [N2_eq, add_mul]; /-> ⊢ … ≤ par 10 * (2 * cN * ((ip w1) g) g + (((Ti 0) g) g + ((Ti 1) g) g)) + 4 * par 11 * (2 * cN * ((ip w1) g) g + (((Ti 0) g) g + ((Ti 1) g) g)) -/ refine add_le_add (mul_le_mul_of_nonneg_left ?_ p) (mul_le_mul_of_nonneg_left ?_ (by positivity)) <;> nlinarith only [u, v, this]
  rw [sS, rhoF]; simp only [tl, map_sub, LinearMap.sub_apply, ip_const] at a c ⊢
  --> a : |(K2 (t2 n b b τ)) g + -lam (fb (jf j)) * ((ip w1) (t2 n b b τ)) g - ((K2 (ob (jf j) 0)) g - (K2 (t2 NO fO fO (PM (jf j) 0))) g + (-lam (fb (jf j)) * ((ip w1) (ob (jf j) 0)) g - -lam (fb (jf j)) * ((ip w1) (t2 NO fO fO (PM (jf j) 0))) g))| ≤ tiny * nm N2 g
  --> c : |((ip (KV 0)) (ob (jf j) 1)) g - ((ip (KV 0)) (t2 NO fO fO (PM (jf j) 1))) g| ≤ …
  --> ⊢ |… - ((K2 (ob (jf j) 0)) g - lam (fb (jf j)) * ((ip w1) (ob (jf j) 0)) g + ((ip (KV 0)) (ob (jf j) 1)) g + ((ip w1) (ob (jf j) 2)) g - (((ip w1) (ob (jf j) 2)) g - ((ip w1) (t2 NO fO fO (PM (jf j) 2))) g))| ≤ (√(DI (4 * jf j + 1)) * √(par 10 + 4 * par 11) + tiny) * nm N2 g
  rw [abs_le] at *; constructor <;> linarith only [a.1, a.2, c.1, c.2]

omit hb D in
lemma sS_am {e : ℕ} (he : e < 2) (g : SN 2) : 0 ≤ sS (jf j) ^ 2 / es e j ∧ 2 * (sS (jf j) * nm N2 g) ≤ sS (jf j) ^ 2 / es e j + es e j * N2 g g := by
  have := (F.es j hj e he).1
  --> this : 0 < es e j
  refine ⟨by positivity, ?_⟩; rw [← (N2_ps F).sq]; field_simp; /-> ⊢ 2 * sS (jf j) * nm N2 g * es e j ≤ sS (jf j) ^ 2 + nm N2 g ^ 2 * es e j ^ 2 -/ nlinarith only [sq_nonneg (sS (jf j) - es e j * nm N2 g)]

lemma rho_bound {e : ℕ} (he : e < 2) (z : V2) : 2 * S2 n (fun p q => rhoV n b j τ p q * z p q) ≤ crho e j + F2 (vr e j) (t2 n b b z) (t2 n b b z) := by
  have := rho_le F he hj (t2 n b b z) 1 (by simp); rw [one_smul] at this
  --> this : 2 * (rhoF (jf j) (t2 n b b z) - ((ip w1) (tl (jf j) 2)) (t2 n b b z)) ≤ crho e j - sS (jf j) ^ 2 / es e j + (((F2 (vr e j)) (t2 n b b z)) (t2 n b b z) - es e j * (N2 (t2 n b b z)) (t2 n b b z))
  linarith only [(abs_le.1 (rho_apx F hb hj D z)).2, this, (sS_am F hj he (t2 n b b z)).2]

lemma rho_first : |S2 n fun p q => rhoV n b j τ p q * mk2 (fun p q => GY j p q + zc j * PM (bf (fb (jf j))) 3 p q) p q| ≤ frho j := by
  have hf := (F.jf j hj).1; have b1 := (F.bf _ (F.fb _ hf)).1
  --> hf : jf j < NF;  b1 : bf (fb (jf j)) < NF
  have a := rho_apx F hb hj D (mk2 fun p q => GY j p q + zc j * PM (bf (fb (jf j))) 3 p q)
  --> a : |(S2 n fun p q => rhoV n b j τ p q * mk2 (fun p q => GY j p q + zc j * PM (bf (fb (jf j))) 3 p q) p q) - (rhoF (jf j) (t2 n b b (mk2 fun p q => GY j p q + zc j * PM (bf (fb (jf j))) 3 p q)) - ((ip w1) (tl (jf j) 2)) (t2 n b b (mk2 fun p q => GY j p q + zc j * PM (bf (fb (jf j))) 3 p q)))| ≤ sS (jf j) * nm N2 (t2 n b b (mk2 fun p q => GY j p q + zc j * PM (bf (fb (jf j))) 3 p q))
  rw [hb.t2, tl_orth F hf (by omega), sub_zero] at a
  --> a : |… - rhoF (jf j) (t2 NO fO fO …)| ≤ sS (jf j) * nm N2 (t2 NO fO fO …)
  replace a := a.trans (mul_le_mul_of_nonneg_left (N2_diag F _) (by have := tiny_pos; unfold sS; /-> this : 0 < tiny  ⊢ 0 ≤ √(DI (4 * jf j + 1)) * √(par 10 + 4 * par 11) + tiny -/ positivity))
  --> a : … ≤ sS (jf j) * √(S2 NO fun p q => (2 * cN + td p + td q) * (GY j p q + zc j * PM (bf (fb (jf j))) 3 p q) ^ 2)
  obtain ⟨⟨R, E, l, -⟩, zr⟩ := rho_ex F hf
  --> zr : rhoF (jf j) (ob (bf (fb (jf j))) 3) = ZR (jf j);  R E : SN 2
  --> l : ∀ (z : SN 2), rhoF (jf j) z = ((ip w1) (R - E)) z
  obtain ⟨e0, e1, -⟩ := F.es j hj 1 one_lt_two
  --> e0 : 0 < es 1 j;  e1 : es 1 j ≤ vr 1 j (NG + 1)
  have bd : ∀ g, |rhoF (jf j) g| ≤ √(crho 1 j) * √(vr 1 j (NG + 1)) * nm N2 g := fun g => by
    --> g : SN 2  ⊢ |rhoF (jf j) g| ≤ √(crho 1 j) * √(vr 1 j (NG + 1)) * nm N2 g
    rw [mul_assoc, nm, ← Real.sqrt_mul (e0.le.trans e1)]; refine abs_le_of_quad fun t => ?_
    --> t : ℝ  ⊢ 2 * t * rhoF (jf j) g ≤ crho 1 j + t ^ 2 * (vr 1 j (NG + 1) * (N2 g) g)
    have := rho_le F one_lt_two hj (t • g) 0 (by simp)
    --> this : 2 * (rhoF (jf j) (t • g) - ((ip w1) (0 • tl (jf j) 2)) (t • g)) ≤ crho 1 j - sS (jf j) ^ 2 / es 1 j + (((F2 (vr 1 j)) (t • g)) (t • g) - es 1 j * (N2 (t • g)) (t • g))
    have k : ∀ g, F2 (vr 1 j) g g = vr 1 j (NG + 1) * N2 g g := fun g => by
      --> this : 2 * (rhoF (jf j) (t • g✝) - ((ip w1) (0 • tl (jf j) 2)) (t • g✝)) ≤ crho 1 j - sS (jf j) ^ 2 / es 1 j + (((F2 (vr 1 j)) (t • g✝)) (t • g✝) - es 1 j * (N2 (t • g✝)) (t • g✝))
      --> ⊢ ((F2 (vr 1 j)) g) g = vr 1 j (NG + 1) * (N2 g) g
      rw [N2, F2, qN_def, qN_def, ← ip_cmul N2_adm]; congr 3; ext p; simp only [stp, F.vr1 j hj _ (idx_lt _)]; /-> p : Om 2  ⊢ 0 + vr 1 j (NG + 1) * (cN + Tp (p 0)) + (0 + vr 1 j (NG + 1) * (cN + Tp (p 1))) = vr 1 j (NG + 1) * (2 * cN + (Tp (p 0) + Tp (p 1))) -/ ring
    have p := mul_nonneg e0.le ((N2_ps F).pos (t • g))
    --> p : 0 ≤ es 1 j * (N2 (t • g)) (t • g)
    rw [k, zero_smul, map_zero, LinearMap.zero_apply, l, map_smul, ← l, smul_eq_mul] at this; rw [bil_ss] at this p
    --> this : 2 * (t * rhoF (jf j) g - 0) ≤ crho 1 j - sS (jf j) ^ 2 / es 1 j + (vr 1 j (NG + 1) * (t * t * (N2 g) g) - es 1 j * (t * t * (N2 g) g))
    --> p : 0 ≤ es 1 j * (t * t * (N2 g) g)
    linarith only [this, p, (sS_am F hj one_lt_two g).1]
  have sp : rhoF (jf j) (t2 NO fO fO fun p q => GY j p q + zc j * PM (bf (fb (jf j))) 3 p q) = zc j * ZR (jf j) + rhoF (jf j) (t2 NO fO fO (GY j) - zc j • tl (bf (fb (jf j))) 3) := by
    rw [← zr, l, l, l, tl]; simp only [map_sub (ip w1 _), map_smul, t2_r, add_mul, mul_assoc, S2_add, S2_mul, smul_eq_mul]; ring
  have nt : nm N2 (tl (bf (fb (jf j))) 3) = √(2 * cN * DI (4 * bf (fb (jf j)) + 3) + 2 * DI (dY (fb (jf j)))) := by
    rw [nm, N2_eq, Ti_sw, tl_sw F b1 (by omega), bil_ss, sgn_sq, DI_0 F b1 (by omega), DI_1 F (F.isd _ hf).2.1]; congr 1; /-> ⊢ … + (DI (dY (fb (jf j))) + 1 * DI (dY (fb (jf j)))) = 2 * cN * DI (4 * bf (fb (jf j)) + 3) + 2 * DI (dY (fb (jf j))) -/ ring
  have c := (bd _).trans (mul_le_mul_of_nonneg_left (((N2_ps F).sub _ (zc j • tl (bf (fb (jf j))) 3)).trans (add_le_add (N2_gyn F j) le_rfl)) (by positivity))
  --> c : |rhoF (jf j) (t2 NO fO fO (GY j) - zc j • tl (bf (fb (jf j))) 3)| ≤ √(crho 1 j) * √(vr 1 j (NG + 1)) * (√(gyn j) + nm N2 (zc j • tl (bf (fb (jf j))) 3))
  rw [nm_smul, nt] at c; rw [sp] at a; rw [frho]; simp only [S2] at a c ⊢
  --> c : … ≤ √(crho 1 j) * √(vr 1 j (NG + 1)) * (√(gyn j) + |zc j| * √(2 * cN * DI (4 * bf (fb (jf j)) + 3) + 2 * DI (dY (fb (jf j)))))
  --> a : |∑ x ∈ range n, ∑ x_1 ∈ range n, rhoV n b j τ x x_1 * mk2 … x x_1 - (zc j * ZR (jf j) + rhoF (jf j) (t2 NO fO fO (GY j) - zc j • tl (bf (fb (jf j))) 3))| ≤ sS (jf j) * √(∑ x ∈ range NO, ∑ x_1 ∈ range NO, (2 * cN + td x + td x_1) * (GY j x x_1 + zc j * PM (bf (fb (jf j))) 3 x x_1) ^ 2)
  --> ⊢ |∑ x ∈ range n, ∑ x_1 ∈ range n, rhoV n b j τ x x_1 * mk2 … x x_1| ≤ |zc j * ZR (jf j)| + √(crho 1 j) * √(vr 1 j (NG + 1)) * (√(gyn j) + |zc j| * √(2 * cN * DI (4 * bf (fb (jf j)) + 3) + 2 * DI (dY (fb (jf j))))) + sS (jf j) * √(∑ p ∈ range NO, ∑ q ∈ range NO, (2 * cN + td p + td q) * (GY j p q + zc j * PM (bf (fb (jf j))) 3 p q) ^ 2)
  rw [abs_le] at a c ⊢; /-> c : -(√(crho 1 j) * √(vr 1 j (NG + 1)) * …) ≤ rhoF (jf j) (t2 NO fO fO (GY j) - zc j • tl (bf (fb (jf j))) 3) ∧ rhoF (jf j) (t2 NO fO fO (GY j) - zc j • tl (bf (fb (jf j))) 3) ≤ √(crho 1 j) * √(vr 1 j (NG + 1)) * (√(gyn j) + |zc j| * √(2 * cN * DI (4 * bf (fb (jf j)) + 3) + 2 * DI (dY (fb (jf j)))))  ⊢ (long) -/ constructor <;> linarith only [a.1, a.2, c.1, c.2, le_abs_self (zc j * ZR (jf j)), neg_abs_le (zc j * ZR (jf j))]

lemma crude_bound {e : ℕ} (he : e < 2) (w : V4) :
    ∑ s ∈ range n, S2 n (fun p r => 2 * ∑ q ∈ range n, ap2 n b (fun p' r' => τ p' q * mk2 (YC j) r' s) p r * w p q r s - Fq (vw e j) (t1 n b (w p · r s)) (t1 n b (w p · r s))) ≤ ccr e j := by
  obtain ⟨-, -, v0, -, -, -, a0, ck, -⟩ := F.es j hj e he
  --> v0 : 0 ≤ vw e j (NG + 1);  a0 : ∀ k < NKC, 0 ≤ aw e j k
  --> ck : ∀ i < NG + 1, 1 ≤ (∑ k ∈ range NKC, aw e j k * dec (Numerics.ck (fb (jf j)) k) i) * (vw e j i + vw e j (NG + 1) * (cN + tg i))
  refine le_trans (sum_le_sum fun s _ => S2_le fun p _ r _ => sub_le_iff_le_add.2 (by rw [← hb.t1]; exact dual1 F a0 v0 ck _ _)) (le_trans ?_ (D.cr e he))
  simp only [S2_sum]; rw [sum_comm, sum_comm (s := range (nwt _))]; refine sum_le_sum fun k hk => ?_
  --> k : ℕ;  hk : k ∈ range NKC
  --> ⊢ (∑ x ∈ range n, S2 n fun p q => aw e j k * ((hT (spu (Numerics.ck (fb (jf j)) k)) 0) (t1 n b fun q_1 => ap2 n b (fun p' r' => τ p' q_1 * mk2 (YC j) r' x) p q)) (t1 n b fun q_1 => ap2 n b (fun p' r' => τ p' q_1 * mk2 (YC j) r' x) p q)) ≤ ∑ x ∈ range (nwt (fb (jf j))), mw j x * aw e j k * ((h2 0 0 0 (spu (Numerics.ck (fb (jf j)) k))) ((Mw (wsp (fb (jf j)) x)) (t2 n b b τ))) ((Mw (wsp (fb (jf j)) x)) (t2 n b b τ))
  simp only [S2_mul, mul_comm (mw j _) (aw _ _ _), mul_assoc, ← mul_sum]; refine mul_le_mul_of_nonneg_left ?_ (a0 k (mem_range.1 hk))
  --> ⊢ (∑ i ∈ range n, S2 n fun p q => (… (t1 n b fun q_1 => ap2 n b (fun p' r' => τ p' q_1 * mk2 (YC j) r' i) p q)) (t1 n b fun q_1 => ap2 n b (fun p' r' => τ p' q_1 * mk2 (YC j) r' i) p q)) ≤ ∑ i ∈ range (nwt (fb (jf j))), mw j i * (… ((Mw (wsp (fb (jf j)) i)) (t2 n b b τ))) ((Mw (wsp (fb (jf j)) i)) (t2 n b b τ))
  obtain ⟨R, hR⟩ := (hT_ps (spu (Numerics.ck (fb (jf j)) k)) 0).fact n b
  --> R : V2
  --> hR : ∀ p < n, ∀ q < n, ((hT (spu (Numerics.ck (fb (jf j)) k)) 0) (b p)) (b q) = ∑ i ∈ range n, R i p * R i q
  have m := sum_le_sum (s := range n) fun i _ => (sum_le_sum fun s _ => bessel hb.toFam _).trans (mtilde F hj (f := ∑ q ∈ range n, R i q • t1 n b (τ · q))
    (Submodule.sum_mem _ fun q _ => Submodule.smul_mem _ _ (Submodule.sum_mem _ fun p a => Submodule.smul_mem _ _ (hb.ji p a))))
  --> m : (∑ i ∈ range n, ∑ i_1 ∈ range NO, S2 n fun p q => ((ip (KV 0)) ((p2 (b p)) (b q))) ((p2 (∑ q ∈ range n, R i q • t1 n b fun x => τ x q)) (t1 NO fO fun x => YC j x i_1)) ^ 2) ≤ ∑ i ∈ range n, ∑ l ∈ range (nwt (fb (jf j))), mw j l * ((ip w1) ((spM (wsp (fb (jf j)) l)) (∑ q ∈ range n, R i q • t1 n b fun x => τ x q))) ((spM (wsp (fb (jf j)) l)) (∑ q ∈ range n, R i q • t1 n b fun x => τ x q))
  refine le_trans (le_of_eq ?_) (m.trans (le_of_eq ?_))
  --> ⊢ … = ∑ i ∈ range n, ∑ i_1 ∈ range NO, S2 n fun p q => ((ip (KV 0)) ((p2 (b p)) (b q))) ((p2 (∑ q ∈ range n, R i q • t1 n b fun x => τ x q)) (t1 NO fO fun x => YC j x i_1)) ^ 2
  · rw [sum_comm, ← sum_cut hb.le]; refine sum_congr rfl fun s _ => ?_
    --> s : ℕ;  x✝ : s ∈ range n
    --> ⊢ (S2 n fun p q => (… (t1 n b fun q_1 => ap2 n b (fun p' r' => τ p' q_1 * mk2 (YC j) r' s) p q)) (t1 n b fun q_1 => ap2 n b (fun p' r' => τ p' q_1 * mk2 (YC j) r' s) p q)) = if s < NO then ∑ x ∈ range n, S2 n fun p q => ((ip (KV 0)) ((p2 (b p)) (b q))) ((p2 (∑ q ∈ range n, R x q • t1 n b fun x => τ x q)) (t1 NO fO fun x => YC j x s)) ^ 2 else 0
    split_ifs with hs
    swap
    --> hs : ¬s < NO
    --> ⊢ (S2 n fun p q => ((hT (spu (Numerics.ck (fb (jf j)) k)) 0) (t1 n b fun q_1 => ap2 n b (fun p' r' => τ p' q_1 * mk2 (YC j) r' s) p q)) (t1 n b fun q_1 => ap2 n b (fun p' r' => τ p' q_1 * mk2 (YC j) r' s) p q)) = 0
    · simp [ap2, mk2, hs, t1]
    --> hs : s < NO
    --> ⊢ (S2 n fun p q => ((hT (spu (Numerics.ck (fb (jf j)) k)) 0) (t1 n b fun q_1 => ap2 n b (fun p' r' => τ p' q_1 * mk2 (YC j) r' s) p q)) (t1 n b fun q_1 => ap2 n b (fun p' r' => τ p' q_1 * mk2 (YC j) r' s) p q)) = ∑ x ∈ range n, S2 n fun p q => ((ip (KV 0)) ((p2 (b p)) (b q))) ((p2 (∑ q ∈ range n, R x q • t1 n b fun x => τ x q)) (t1 NO fO fun x => YC j x s)) ^ 2
    rw [← S2_sum]; refine S2_congr fun p _ r _ => ?_
    --> p : ℕ;  x✝¹ : p < n;  r : ℕ;  x✝ : r < n
    --> ⊢ (… (t1 n b fun q => ap2 n b (fun p' r' => τ p' q * mk2 (YC j) r' s) p r)) (t1 n b fun q => ap2 n b (fun p' r' => τ p' q * mk2 (YC j) r' s) p r) = ∑ i ∈ range n, ((ip (KV 0)) ((p2 (b p)) (b r))) ((p2 (∑ q ∈ range n, R i q • t1 n b fun x => τ x q)) (t1 NO fO fun x => YC j x s)) ^ 2
    have : ∀ q, ap2 n b (fun p' r' => τ p' q * mk2 (YC j) r' s) p r = ip (KV 0) (p2 (b p) (b r)) (p2 (t1 n b (τ · q)) (t1 NO fO (YC j · s))) := fun q => by
      --> q : ℕ
      --> ⊢ … = ((ip (KV 0)) ((p2 (b p)) (b r))) ((p2 (t1 n b fun x => τ x q)) (t1 NO fO fun x => YC j x s))
      rw [ap2_eq, t1.eq_1 n, map_sum p2, LinearMap.sum_apply, t2]; congr 1; refine sum_congr rfl fun p _ => ?_
      --> x✝² : p✝ < n;  x✝ : p ∈ range n
      --> ⊢ ∑ q_1 ∈ range n, (τ p q * mk2 (YC j) q_1 s) • (p2 (b p)) (b q_1) = (p2 (τ p q • b p)) (t1 NO fO fun x => YC j x s)
      rw [t1, map_sum, ← sum_cut hb.le]; refine sum_congr rfl fun r _ => ?_
      --> x✝² : r✝ < n;  x✝ : r ∈ range n
      --> ⊢ (τ p q * mk2 (YC j) r s) • (p2 (b p)) (b r) = if r < NO then (p2 (τ p q • b p)) (YC j r s • fO r) else 0
      by_cases a : r < NO <;> simp [mk2, hs, a, hb.eq r, smul_smul, mul_comm]
    rw [t1_t1, S2_congr fun q a q' c => by rw [hR q a q' c, mul_sum, sum_mul], S2_sum]; refine sum_congr rfl fun i _ => ?_
    --> i : ℕ;  x✝ : i ∈ range n
    --> ⊢ (S2 n fun q q' => … * (R i q * R i q') * ap2 n b (fun p' r' => τ p' q' * mk2 (YC j) r' s) p r) = …
    rw [map_sum p2, LinearMap.sum_apply, map_sum, sq, sum_mul_sum]; /-> ⊢ … = ∑ i_1 ∈ range n, ∑ j_1 ∈ range n, ((ip (KV 0)) ((p2 (b p)) (b r))) ((p2 (R i i_1 • t1 n b fun x => τ x i_1)) (t1 NO fO fun x => YC j x s)) * ((ip (KV 0)) ((p2 (b p)) (b r))) ((p2 (R i j_1 • t1 n b fun x => τ x j_1)) (t1 NO fO fun x => YC j x s)) -/ exact S2_congr fun q _ q' _ => by simp only [this, map_smul, LinearMap.smul_apply, smul_eq_mul]; ring
  --> ⊢ ∑ i ∈ range n, ∑ l ∈ range (nwt (fb (jf j))), mw j l * ((ip w1) ((spM (wsp (fb (jf j)) l)) (∑ q ∈ range n, R i q • t1 n b fun x => τ x q))) ((spM (wsp (fb (jf j)) l)) (∑ q ∈ range n, R i q • t1 n b fun x => τ x q)) = …
  · rw [sum_comm]; refine sum_congr rfl fun l _ => ?_
    --> l : ℕ;  x✝ : l ∈ range (nwt (fb (jf j)))
    --> ⊢ ∑ x ∈ range n, mw j l * ((ip w1) ((spM (wsp (fb (jf j)) l)) (∑ q ∈ range n, R x q • t1 n b fun x => τ x q))) ((spM (wsp (fb (jf j)) l)) (∑ q ∈ range n, R x q • t1 n b fun x => τ x q)) = mw j l * (… ((Mw (wsp (fb (jf j)) l)) (t2 n b b τ))) ((Mw (wsp (fb (jf j)) l)) (t2 n b b τ))
    rw [← mul_sum, Mw_t2, h2_t2 0 le_rfl (spu_nn _) hb.toFam, S2_congr fun q a q' c => by rw [hR q a q' c, mul_sum], S2_sum]; congr 1; refine sum_congr rfl fun i _ => ?_
    --> i : ℕ;  x✝ : i ∈ range n
    --> ⊢ ((ip w1) ((spM (wsp (fb (jf j)) l)) (∑ q ∈ range n, R i q • t1 n b fun x => τ x q))) ((spM (wsp (fb (jf j)) l)) (∑ q ∈ range n, R i q • t1 n b fun x => τ x q)) = S2 n fun q q' => ((hT 0 0) (t1 n (fun p => (spM (wsp (fb (jf j)) l)) (b p)) fun x => τ x q)) (t1 n (fun p => (spM (wsp (fb (jf j)) l)) (b p)) fun x => τ x q') * (R i q * R i q')
    rw [map_sum (spM _), bil_sum]; refine S2_congr fun q _ q' _ => ?_
    --> q : ℕ;  x✝¹ : q < n;  q' : ℕ;  x✝ : q' < n
    --> ⊢ ((ip w1) ((spM (wsp (fb (jf j)) l)) (R i q • t1 n b fun x => τ x q))) ((spM (wsp (fb (jf j)) l)) (R i q' • t1 n b fun x => τ x q')) = …
    rw [map_smul (spM _), map_smul (spM _), bil_ss, hT00, mul_comm]; /-> ⊢ ((ip w1) ((spM (wsp (fb (jf j)) l)) (t1 n b fun x => τ x q))) ((spM (wsp (fb (jf j)) l)) (t1 n b fun x => τ x q')) * (R i q * R i q') = ((ip w1) …) … * (R i q * R i q') -/ simp only [t1, map_sum (spM _), map_smul (spM _)]

end


def gcen (j : ℕ) : Space := !₂[gp j 0, gp j 1, gp j 2]

def gw (i : ℕ) : S1 := (if i % 2 = 0 then 1 else Complex.I) • sg (gp (i / 2) 3) (gcen (i / 2))

def gj (z : ℂ) (A : ℝ) (c : Space) : S1 := (1 / 2 : ℝ) • (z • sg A c + conj z • sg A (rf c))

def gv (i : ℕ) : S1 := gj (if i % 2 = 0 then 1 else Complex.I) (gp (i / 2) 3) (gcen (i / 2))

lemma gj_JI (z : ℂ) {A : ℝ} (h : 0 < A) (c : Space) : gj z A c ∈ JI rf := fun x => by
  --> ⊢ (gj z A c) (rf x) = (starRingEnd ℂ) ((gj z A c) x)
  have a : ∀ c, sg A c (rf x) = sg A (rf c) x := fun c => by
    --> ⊢ (sg A c) (rf x) = (sg A (rf c)) x
    rw [sg_apply h, sg_apply h, show (rf x 1 - c 1) ^ 2 = (x 1 - rf c 1) ^ 2 by simp [rf]; ring]; /-> ⊢ ↑(rexp (-((((rf x).ofLp 0 - c.ofLp 0) ^ 2 + (x.ofLp 1 - (rf c).ofLp 1) ^ 2 + ((rf x).ofLp 2 - c.ofLp 2) ^ 2) / A)) / (π * A * √(π * A))) = ↑(rexp (-(((x.ofLp 0 - (rf c).ofLp 0) ^ 2 + (x.ofLp 1 - (rf c).ofLp 1) ^ 2 + (x.ofLp 2 - (rf c).ofLp 2) ^ 2) / A)) / (π * A * √(π * A))) -/ rfl
  have r : ∀ c, conj (sg A c x) = sg A c x := fun c => by rw [sg_apply h, Complex.conj_ofReal]
  simp only [gj, SchwartzMap.add_apply, SchwartzMap.smul_apply, smul_eq_mul, Complex.real_smul, map_mul, map_add, a, r, rf_rf, Complex.conj_conj, Complex.conj_ofReal]; /-> ⊢ ↑(1 / 2) * (z * (sg A (rf c)) x + (starRingEnd ℂ) z * (sg A c) x) = ↑(1 / 2) * ((starRingEnd ℂ) z * (sg A c) x + z * (sg A (rf c)) x) -/ ring

lemma gj_eq (z : ℂ) (A : ℝ) (c : Space) : z • sg A c = gj z A c + Complex.I • gj (-Complex.I * z) A c := by
  ext x; simp only [gj, SchwartzMap.add_apply, SchwartzMap.smul_apply, smul_eq_mul, Complex.real_smul, map_mul, map_neg, Complex.conj_I]; push_cast
  --> x : Space
  --> ⊢ z * (sg A c) x = 1 / 2 * (z * (sg A c) x + (starRingEnd ℂ) z * (sg A (rf c)) x) + Complex.I * (1 / 2 * (-Complex.I * z * (sg A c) x + - -Complex.I * (starRingEnd ℂ) z * (sg A (rf c)) x))
  linear_combination (1 / 2 * (z * sg A c x - conj z * sg A (rf c) x)) * Complex.I_sq

lemma gv_eq {i : ℕ} (h : 0 < gp (i / 2) 3) {g : S1} (hg : g ∈ JI rf) : ip w1 (gw i) g = ip w1 (gv i) g ∧ ∀ u, 0 ≤ u → ip (heat u) (F1 (gw i)) (F1 g) = ip (heat u) (F1 (gv i)) (F1 g) := by
  rw [gw, gj_eq, ← gv]; refine ⟨?_, fun u u0 => ?_⟩
  --> ⊢ ((ip w1) (gv i + Complex.I • gj (-Complex.I * if i % 2 = 0 then 1 else Complex.I) (gp (i / 2) 3) (gcen (i / 2)))) g = ((ip w1) (gv i)) g
  · rw [ip_symm, map_add, (ip_split rf_rf adm1 (fun _ => rfl) hg (gj_JI _ h _)).1, add_zero, ip_symm]
  --> u : ℝ;  u0 : 0 ≤ u
  --> ⊢ ((ip (heat u)) (F1 (gv i + Complex.I • gj (-Complex.I * if i % 2 = 0 then 1 else Complex.I) (gp (i / 2) 3) (gcen (i / 2))))) (F1 g) = ((ip (heat u)) (F1 (gv i))) (F1 g)
  · rw [ip_symm, map_add F1, map_smul F1, map_add, (ip_split (L := -rf) (by simp) (adm_heat u0) (by simp [heat]) (JI_F1 hg) (JI_F1 (gj_JI _ h _))).1, add_zero, ip_symm]

lemma cpw_eq (n : ℕ) (x y : ℝ) : cpw n x y 0 = ((x + Complex.I * y) ^ n).re ∧ cpw n x y 1 = ((x + Complex.I * y) ^ n).im := by
  induction n with
  --> ⊢ cpw 0 x y 0 = ((↑x + Complex.I * ↑y) ^ 0).re ∧ cpw 0 x y 1 = ((↑x + Complex.I * ↑y) ^ 0).im
  | zero => rw [cpw.eq_1 0 _ _ 0, if_pos rfl, cpw.eq_1 0 _ _ 1, if_pos rfl]; /-> ⊢ dl 0 0 = ((↑x + Complex.I * ↑y) ^ 0).re ∧ dl 1 0 = ((↑x + Complex.I * ↑y) ^ 0).im -/ simp [dl]
  --> ih : cpw n x y 0 = ((↑x + Complex.I * ↑y) ^ n).re ∧ cpw n x y 1 = ((↑x + Complex.I * ↑y) ^ n).im
  --> ⊢ cpw (n + 1) x y 0 = ((↑x + Complex.I * ↑y) ^ (n + 1)).re ∧ cpw (n + 1) x y 1 = ((↑x + Complex.I * ↑y) ^ (n + 1)).im
  | succ n ih => rw [cpw.eq_1 _ _ _ 0, cpw.eq_1 (n + 1) _ _ 1]; /-> ⊢ (if n + 1 = 0 then dl 0 0 else if 0 = 0 then x * cpw (n + 1 - 1) x y 0 - y * cpw (n + 1 - 1) x y 1 else y * cpw (n + 1 - 1) x y 0 + x * cpw (n + 1 - 1) x y 1) = … ∧ (if n + 1 = 0 then dl 1 0 else if 1 = 0 then x * cpw (n + 1 - 1) x y 0 - y * cpw (n + 1 - 1) x y 1 else y * cpw (n + 1 - 1) x y 0 + x * cpw (n + 1 - 1) x y 1) = … -/ simp [ih, pow_succ', add_comm]

def bnd (i : ℕ) (f : S1) : ℝ := Fq (fun l => if l = i then 1 else 0) f f

lemma Fq_lin (v : ℕ → ℝ) (f : S1) : Fq v f f = ∑ i ∈ range (NG + 2), v i * bnd i f := by
  simp only [bnd, Fq, q1_def, ← ip_cmul (stp_adm Tp_adm _)]; rw [← ip_sum fun i _ => (stp_adm Tp_adm _).cmul _]
  --> ⊢ ((ip fun p => stp v (Tp p)) (F1 f)) (F1 f) = ((ip fun x => ∑ i ∈ range (NG + 2), v i * stp (fun l => if l = i then 1 else 0) (Tp x)) (F1 f)) (F1 f)
  congr 3; ext p; /-> p : Space  ⊢ stp v (Tp p) = ∑ i ∈ range (NG + 2), v i * stp (fun l => if l = i then 1 else 0) (Tp p) -/ simp [stp, mul_add, sum_add_distrib, Nat.lt_succ_of_lt (idx_lt _)]

def gcl (p : ℕ) : ℕ := if p < NO then gc p else 6

section
variable (F : Facts)
include F

lemma bnd_nn (i : ℕ) (f : S1) : 0 ≤ bnd i f := (q1_ps fun p => by have := Tp_nn p; have := F.dims.2.2.2; unfold stp; positivity).pos f

lemma cover (x : Space) : -Uf (Kr 4) x ≤ par 14 + ∑ j ∈ range NC, pcf j * sw3 (gp j 3) (gcen j) x ∧ ∑ j ∈ range NC, pcf j * gp j 3 * sw3 (gp j 3) (gcen j) x ≤ par 15 := by
  obtain ⟨u, u0, u1, U⟩ := env_ex 0 (x 0)
  --> u : V1;  u0 : ∀ (i : ℕ), 0 ≤ u i;  u1 : ∑ i ∈ range (gn 0 + 1), u i = 1
  --> U : ∀ (a c : ℝ), 0 ≤ a → gd 0 0 ≤ c → c ≤ gd 0 (gn 0) → ∑ i ∈ range (gn 0 + 1), u i * env 0 0 i a c ≤ rexp (-(a * (x.ofLp 0 - c) ^ 2)) ∧ rexp (-(a * (x.ofLp 0 - c) ^ 2)) ≤ ∑ i ∈ range (gn 0 + 1), u i * env 1 0 i a c
  obtain ⟨v, v0, v1, V⟩ := env_ex 1 (x 1)
  --> v : V1;  v0 : ∀ (i : ℕ), 0 ≤ v i;  v1 : ∑ i ∈ range (gn 1 + 1), v i = 1
  --> V : ∀ (a c : ℝ), 0 ≤ a → gd 1 0 ≤ c → c ≤ gd 1 (gn 1) → ∑ i ∈ range (gn 1 + 1), v i * env 0 1 i a c ≤ rexp (-(a * (x.ofLp 1 - c) ^ 2)) ∧ rexp (-(a * (x.ofLp 1 - c) ^ 2)) ≤ ∑ i ∈ range (gn 1 + 1), v i * env 1 1 i a c
  obtain ⟨w, w0, w1, W⟩ := env_ex 2 (x 2)
  --> w : V1;  w0 : ∀ (i : ℕ), 0 ≤ w i;  w1 : ∑ i ∈ range (gn 2 + 1), w i = 1
  --> W : ∀ (a c : ℝ), 0 ≤ a → gd 2 0 ≤ c → c ≤ gd 2 (gn 2) → ∑ i ∈ range (gn 2 + 1), w i * env 0 2 i a c ≤ rexp (-(a * (x.ofLp 2 - c) ^ 2)) ∧ rexp (-(a * (x.ofLp 2 - c) ^ 2)) ≤ ∑ i ∈ range (gn 2 + 1), w i * env 1 2 i a c
  let Av (f : ℕ → ℕ → ℕ → ℝ) : ℝ := ∑ i ∈ range (gn 0 + 1), u i * ∑ j ∈ range (gn 1 + 1), v j * ∑ k ∈ range (gn 2 + 1), w k * f i j k
  have Al : ∀ f c, (∀ i < gn 0 + 1, ∀ j < gn 1 + 1, ∀ k < gn 2 + 1, f i j k ≤ c) → Av f ≤ c := fun f c h =>
    (sum_le_sum fun i a => mul_le_mul_of_nonneg_left (sum_le_sum fun j b => mul_le_mul_of_nonneg_left (sum_le_sum fun k d => mul_le_mul_of_nonneg_left
      (h i (mem_range.1 a) j (mem_range.1 b) k (mem_range.1 d)) (w0 k)) (v0 j)) (u0 i)).trans (by simp only [← sum_mul, u1, v1, w1, one_mul, le_rfl])
  have As : ∀ (n : ℕ) (c : V1) (f g h : V2), Av (fun i j k => ∑ t ∈ range n, c t * (f i t * g j t) * h k t) =
      ∑ t ∈ range n, c t * ((∑ i ∈ range (gn 0 + 1), u i * f i t) * (∑ j ∈ range (gn 1 + 1), v j * g j t) * ∑ k ∈ range (gn 2 + 1), w k * h k t) := fun n c f g h => by
    --> n : ℕ;  c : V1;  f g h : V2
    --> ⊢ (Av fun i j k => ∑ t ∈ range n, c t * (f i t * g j t) * h k t) = ∑ t ∈ range n, c t * (((∑ i ∈ range (gn 0 + 1), u i * f i t) * ∑ j ∈ range (gn 1 + 1), v j * g j t) * ∑ k ∈ range (gn 2 + 1), w k * h k t)
    have L : ∀ (m : ℕ) (w c : V1) (h : V2), ∑ k ∈ range m, w k * ∑ t ∈ range n, c t * h k t = ∑ t ∈ range n, (∑ k ∈ range m, w k * h k t) * c t := fun m w c h => by
      --> w0 : ∀ (i : ℕ), 0 ≤ w✝ i;  w1 : ∑ i ∈ range (gn 2 + 1), w✝ i = 1
      --> W : ∀ (a c : ℝ), 0 ≤ a → gd 2 0 ≤ c → c ≤ gd 2 (gn 2) → ∑ i ∈ range (gn 2 + 1), w✝ i * env 0 2 i a c ≤ rexp (-(a * (x.ofLp 2 - c) ^ 2)) ∧ rexp (-(a * (x.ofLp 2 - c) ^ 2)) ≤ ∑ i ∈ range (gn 2 + 1), w✝ i * env 1 2 i a c
      --> m : ℕ
      --> ⊢ ∑ k ∈ range m, w k * ∑ t ∈ range n, c t * h k t = ∑ t ∈ range n, (∑ k ∈ range m, w k * h k t) * c t
      simp only [mul_sum, sum_mul]; rw [sum_comm]; congr! 2; /-> a✝¹ : x✝¹ ∈ range n;  a✝ : x✝ ∈ range m  ⊢ w x✝ * (c x✝¹ * h x✝ x✝¹) = w x✝ * h x✝ x✝¹ * c x✝¹ -/ ring
    simp only [Av, mul_sum, sum_mul, sum_comm (t := range n)]; refine sum_congr rfl fun t _ => ?_
    --> t : ℕ;  x✝ : t ∈ range n
    --> ⊢ ∑ x ∈ range (gn 0 + 1), ∑ x_1 ∈ range (gn 1 + 1), ∑ x_2 ∈ range (gn 2 + 1), u x * (v x_1 * (w x_2 * (c t * (f x t * g x_1 t) * h x_2 t))) = ∑ x ∈ range (gn 2 + 1), ∑ x_1 ∈ range (gn 1 + 1), ∑ i ∈ range (gn 0 + 1), c t * (u i * f i t * (v x_1 * g x_1 t) * (w x * h x t))
    rw [sum_comm, sum_congr rfl fun _ _ => sum_comm, sum_comm]; /-> ⊢ ∑ y ∈ range (gn 2 + 1), ∑ x ∈ range (gn 1 + 1), ∑ x_1 ∈ range (gn 0 + 1), u x_1 * (v x * (w y * (c t * (f x_1 t * g x t) * h y t))) = … -/ exact sum_congr rfl fun _ _ => sum_congr rfl fun _ _ => sum_congr rfl fun _ _ => by ring
  have ring : ∀ (i z : ℕ) (f : V1), ∑ r ∈ range NR, (∑ l ∈ range (gof (r + 1) - gof r), f (gof r + l)) * EN i 2 z (gof r) = ∑ j ∈ range NC, f j * EN i 2 z j := fun i z f => by
    --> i z : ℕ;  f : V1
    --> ⊢ ∑ r ∈ range NR, (∑ l ∈ range (gof (r + 1) - gof r), f (gof r + l)) * EN i 2 z (gof r) = ∑ j ∈ range NC, f j * EN i 2 z j
    suffices ∀ m ≤ NR, ∑ r ∈ range m, (∑ l ∈ range (gof (r + 1) - gof r), f (gof r + l)) * EN i 2 z (gof r) = ∑ j ∈ range (gof m), f j * EN i 2 z j from this _ le_rfl
    --> ⊢ ∀ m ≤ NR, ∑ r ∈ range m, … = ∑ j ∈ range (gof m), f j * EN i 2 z j
    intro m; induction m with
    --> ⊢ 0 ≤ NR → ∑ r ∈ range 0, … = ∑ j ∈ range (gof 0), f j * EN i 2 z j
    | zero => simp [F.gp.1]
    | succ m ih =>
      --> m : ℕ
      --> ih : m ≤ NR → ∑ r ∈ range m, (∑ l ∈ range (gof (r + 1) - gof r), f (gof r + l)) * EN i 2 z (gof r) = ∑ j ∈ range (gof m), f j * EN i 2 z j
      --> ⊢ m + 1 ≤ NR → ∑ r ∈ range (m + 1), … = ∑ j ∈ range (gof (m + 1)), f j * EN i 2 z j
      intro h; obtain ⟨a, b⟩ := F.gof m h
      --> h : m + 1 ≤ NR;  a : gof m ≤ gof (m + 1)
      --> b : ∀ l < gof (m + 1) - gof m, gp (gof m + l) 2 = gp (gof m) 2 ∧ gp (gof m + l) 3 = gp (gof m) 3
      conv_rhs => rw [← Nat.add_sub_cancel' a, sum_range_add]
      --> ⊢ … = ∑ x ∈ range (gof m), f x * EN i 2 z x + ∑ x ∈ range (gof (m + 1) - gof m), f (gof m + x) * EN i 2 z (gof m + x)
      rw [sum_range_succ, ih (by omega), sum_mul]; congr 1; /-> ⊢ ∑ i_1 ∈ range (gof (m + 1) - gof m), f (gof m + i_1) * EN i 2 z (gof m) = … -/ exact sum_congr rfl fun l k => by simp only [EN, b l (mem_range.1 k)]
  have C := F.col.2
  --> C : ∀ x < gn 0 + 1, ∀ y < gn 1 + 1, column x y = 0
  simp only [column, sum_eq_zero_iff, ite_eq_left_iff, one_ne_zero, imp_false, not_not, mem_range] at C
  have c0 := Al (fun i j k => ∑ t ∈ range (kn 4), kw 4 t * (EW 0 i t * EW 1 j t) * EW 2 k t - ∑ l ∈ range NC, gp l 4 * gp l 3 ^ 0 * (EN 0 0 i l * EN 0 1 j l) * EN 0 2 k l) (par 14) fun i a j b k d => by have := (C i a j b k d).1; rw [ring 0 k fun l => gp l 4 * gp l 3 ^ 0 * (EN 0 0 i l * EN 0 1 j l)] at this; /-> i : ℕ;  a : i < gn 0 + 1;  j : ℕ;  b : j < gn 1 + 1;  k : ℕ;  d : k < gn 2 + 1;  this : ∑ x ∈ range (kn 4), kw 4 x * (EW 0 i x * EW 1 j x) * EW 2 k x - ∑ j_1 ∈ range NC, gp j_1 4 * gp j_1 3 ^ 0 * (EN 0 0 i j_1 * EN 0 1 j j_1) * EN 0 2 k j_1 ≤ par 14  ⊢ ∑ t ∈ range (kn 4), kw 4 t * (EW 0 i t * EW 1 j t) * EW 2 k t - ∑ l ∈ range NC, gp l 4 * gp l 3 ^ 0 * (EN 0 0 i l * EN 0 1 j l) * EN 0 2 k l ≤ par 14 -/ exact this
  --> c0 : (Av fun i j k => ∑ t ∈ range (kn 4), kw 4 t * (EW 0 i t * EW 1 j t) * EW 2 k t - ∑ l ∈ range NC, gp l 4 * gp l 3 ^ 0 * (EN 0 0 i l * EN 0 1 j l) * EN 0 2 k l) ≤ par 14
  have c1 := Al (fun i j k => ∑ l ∈ range NC, gp l 4 * gp l 3 ^ 1 * (EN 1 0 i l * EN 1 1 j l) * EN 1 2 k l) (par 15) fun i a j b k d => by have := (C i a j b k d).2; rw [ring 1 k fun l => gp l 4 * gp l 3 ^ 1 * (EN 1 0 i l * EN 1 1 j l)] at this; /-> i : ℕ;  a : i < gn 0 + 1;  j : ℕ;  b : j < gn 1 + 1;  k : ℕ;  d : k < gn 2 + 1;  this : ∑ j_1 ∈ range NC, gp j_1 4 * gp j_1 3 ^ 1 * (EN 1 0 i j_1 * EN 1 1 j j_1) * EN 1 2 k j_1 ≤ par 15  ⊢ ∑ l ∈ range NC, gp l 4 * gp l 3 ^ 1 * (EN 1 0 i l * EN 1 1 j l) * EN 1 2 k l ≤ par 15 -/ exact this
  --> c1 : (Av fun i j k => ∑ l ∈ range NC, gp l 4 * gp l 3 ^ 1 * (EN 1 0 i l * EN 1 1 j l) * EN 1 2 k l) ≤ par 15
  rw [show ∀ f g : ℕ → ℕ → ℕ → ℝ, Av (fun i j k => f i j k - g i j k) = Av f - Av g by intro f g; simp only [Av, mul_sub, sum_sub_distrib], As, As] at c0
  --> c0 : ∑ t ∈ range (kn 4), kw 4 t * (((∑ i ∈ range (gn 0 + 1), u i * EW 0 i t) * ∑ j ∈ range (gn 1 + 1), v j * EW 1 j t) * ∑ k ∈ range (gn 2 + 1), w k * EW 2 k t) - ∑ t ∈ range NC, gp t 4 * gp t 3 ^ 0 * (((∑ i ∈ range (gn 0 + 1), u i * EN 0 0 i t) * ∑ j ∈ range (gn 1 + 1), v j * EN 0 1 j t) * ∑ k ∈ range (gn 2 + 1), w k * EN 0 2 k t) ≤ par 14
  rw [As] at c1
  --> c1 : ∑ t ∈ range NC, gp t 4 * gp t 3 ^ 1 * (((∑ i ∈ range (gn 0 + 1), u i * EN 1 0 i t) * ∑ j ∈ range (gn 1 + 1), v j * EN 1 1 j t) * ∑ k ∈ range (gn 2 + 1), w k * EN 1 2 k t) ≤ par 15
  have nn : ∀ {w : V1}, (∀ i, 0 ≤ w i) → ∀ o k a c, 0 ≤ ∑ i ∈ range (gn k + 1), w i * env o k i a c := fun h _ _ _ _ => sum_nonneg fun i _ => mul_nonneg (h i) (env_nn _ _ _ _ _)
  have G : ∀ j ∈ range NC, pcf j * sw3 (gp j 3) (gcen j) x = gp j 4 * (Real.exp (-(1 / gp j 3 * (x 0 - gp j 0) ^ 2)) * Real.exp (-(1 / gp j 3 * (x 1 - gp j 1) ^ 2)) * Real.exp (-(1 / gp j 3 * (x 2 - gp j 2) ^ 2))) := fun j h => by
    --> j : ℕ;  h : j ∈ range NC
    --> ⊢ pcf j * sw3 (gp j 3) (gcen j) x = gp j 4 * (rexp (-(1 / gp j 3 * (x.ofLp 0 - gp j 0) ^ 2)) * rexp (-(1 / gp j 3 * (x.ofLp 1 - gp j 1) ^ 2)) * rexp (-(1 / gp j 3 * (x.ofLp 2 - gp j 2) ^ 2)))
    have := (F.gp.2 j (mem_range.1 h)).1
    --> this : 0 < gp j 3
    simp only [pcf, sw3, n1, gcen, Matrix.cons_val, div_mul_div_comm, one_div_mul_eq_div]; rw [Real.mul_self_sqrt (by positivity)]; /-> ⊢ gp j 4 * (π * gp j 3 * √(π * gp j 3)) * (rexp (-((x.ofLp 0 - gp j 0) ^ 2 / gp j 3)) * rexp (-((x.ofLp 1 - gp j 1) ^ 2 / gp j 3)) * rexp (-((x.ofLp 2 - gp j 2) ^ 2 / gp j 3)) / (π * gp j 3 * √(π * gp j 3))) = gp j 4 * (rexp (-((x.ofLp 0 - gp j 0) ^ 2 / gp j 3)) * rexp (-((x.ofLp 1 - gp j 1) ^ 2 / gp j 3)) * rexp (-((x.ofLp 2 - gp j 2) ^ 2 / gp j 3))) -/ field_simp
  have B := fun {k} (hk : k < 3) {j} (h : j ∈ range NC) => F.gdp k hk j (mem_range.1 h)
  --> B : ∀ {k : ℕ}, k < 3 → ∀ {j : ℕ}, j ∈ range NC → gd k 0 ≤ gp j k ∧ gp j k ≤ gd k (gn k)
  have a0 := fun {j} (h : j ∈ range NC) => (one_div_pos.2 (F.gp.2 j (mem_range.1 h)).1).le
  --> a0 : ∀ {j : ℕ}, j ∈ range NC → 0 ≤ 1 / gp j 3
  have U' := fun {j} (h : j ∈ range NC) => U _ _ (a0 h) (B (by omega) h).1 (B (by omega) h).2
  --> U' : ∀ {j : ℕ}, j ∈ range NC → ∑ i ∈ range (gn 0 + 1), u i * env 0 0 i (1 / gp j 3) (gp j 0) ≤ rexp (-(1 / gp j 3 * (x.ofLp 0 - gp j 0) ^ 2)) ∧ rexp (-(1 / gp j 3 * (x.ofLp 0 - gp j 0) ^ 2)) ≤ ∑ i ∈ range (gn 0 + 1), u i * env 1 0 i (1 / gp j 3) (gp j 0)
  have V' := fun {j} (h : j ∈ range NC) => V _ _ (a0 h) (B (by omega) h).1 (B (by omega) h).2
  --> V' : ∀ {j : ℕ}, j ∈ range NC → ∑ i ∈ range (gn 1 + 1), v i * env 0 1 i (1 / gp j 3) (gp j 1) ≤ rexp (-(1 / gp j 3 * (x.ofLp 1 - gp j 1) ^ 2)) ∧ rexp (-(1 / gp j 3 * (x.ofLp 1 - gp j 1) ^ 2)) ≤ ∑ i ∈ range (gn 1 + 1), v i * env 1 1 i (1 / gp j 3) (gp j 1)
  have W' := fun {j} (h : j ∈ range NC) => W _ _ (a0 h) (B (by omega) h).1 (B (by omega) h).2
  --> W' : ∀ {j : ℕ}, j ∈ range NC → ∑ i ∈ range (gn 2 + 1), w i * env 0 2 i (1 / gp j 3) (gp j 2) ≤ rexp (-(1 / gp j 3 * (x.ofLp 2 - gp j 2) ^ 2)) ∧ rexp (-(1 / gp j 3 * (x.ofLp 2 - gp j 2) ^ 2)) ≤ ∑ i ∈ range (gn 2 + 1), w i * env 1 2 i (1 / gp j 3) (gp j 2)
  have m3 : ∀ {a b c a' b' c' : ℝ}, a ≤ a' → b ≤ b' → c ≤ c' → 0 ≤ a → 0 ≤ b → 0 ≤ c → a * b * c ≤ a' * b' * c' := fun h1 h2 h3 p1 p2 p3 =>
    mul_le_mul (mul_le_mul h1 h2 p2 (p1.trans h1)) h3 p3 (mul_nonneg (p1.trans h1) (p2.trans h2))
  constructor
  --> ⊢ -Uf (Kr 4) x ≤ par 14 + ∑ j ∈ range NC, pcf j * sw3 (gp j 3) (gcen j) x
  · refine le_trans ?_ ((sub_le_iff_le_add.1 c0).trans (add_le_add le_rfl (sum_le_sum fun j h => ?_)))
    --> ⊢ -Uf (Kr 4) x ≤ ∑ t ∈ range (kn 4), kw 4 t * (((∑ i ∈ range (gn 0 + 1), u i * EW 0 i t) * ∑ j ∈ range (gn 1 + 1), v j * EW 1 j t) * ∑ k ∈ range (gn 2 + 1), w k * EW 2 k t)
    · simp only [Uf, ← sum_neg_distrib, neg_mul, neg_neg, Kr, mul_sum (range (kn 4))]; rw [sum_comm]; refine sum_le_sum fun t h => ?_
      --> t : ℕ;  h : t ∈ range (kn 4)
      --> ⊢ ∑ x_1 ∈ range 5, nZ x_1 * (kw 4 t * rexp (-(kg 4 t * ‖x - !₂[0, 0, nP x_1]‖ ^ 2))) ≤ …
      simp only [EW, two_pos, one_lt_two, lt_irrefl, if_true, if_false, mul_sum (range 5)]; rw [sum_comm (t := range 5), mul_sum (range 5), mul_sum (range 5)]; refine sum_le_sum fun a _ => ?_
      --> a : ℕ;  x✝ : a ∈ range 5
      --> ⊢ nZ a * (kw 4 t * rexp (-(kg 4 t * ‖x - !₂[0, 0, nP a]‖ ^ 2))) ≤ kw 4 t * (((∑ x ∈ range (gn 0 + 1), u x * env 1 0 x (kg 4 t) 0) * ∑ x ∈ range (gn 1 + 1), v x * env 1 1 x (kg 4 t) 0) * ∑ x ∈ range (gn 2 + 1), w x * (nucZ a * env 1 2 x (kg 4 t) (nucP a)))
      have z0 : 0 ≤ nZ a := by unfold nZ; /-> ⊢ 0 ≤ if a = 0 then 4 else if a = 1 then 2 else 1 -/ positivity
      have pz : -5 ≤ nP a ∧ nP a ≤ 5 := by unfold nP; /-> ⊢ (-5 ≤ if a = 0 then -1.292 else if a = 1 then 0.843 else if a = 2 then 3.079 else if a = 3 then -4.462 else 4.866) ∧ (if a = 0 then -1.292 else if a = 1 then 0.843 else if a = 2 then 3.079 else if a = 3 then -4.462 else 4.866) ≤ 5 -/ split_ifs <;> norm_num
      have g := fun k (hk : k < 5) => (F.gd k hk).2
      --> g : ∀ k < 5, gd k 0 ≤ -5 ∧ 5 ≤ gd k (gn k)
      have := mul_le_mul_of_nonneg_left (m3 (U _ 0 (kg_nn 4 t) (by linarith only [(g 0 (by omega)).1]) (by linarith only [(g 0 (by omega)).2])).2
        (V _ 0 (kg_nn 4 t) (by linarith only [(g 1 (by omega)).1]) (by linarith only [(g 1 (by omega)).2])).2 (W _ (nP a) (kg_nn 4 t) ((g 2 (by omega)).1.trans pz.1) (pz.2.trans (g 2 (by omega)).2)).2
        (Real.exp_nonneg _) (Real.exp_nonneg _) (Real.exp_nonneg _)) (mul_nonneg z0 (F.col.1 t (mem_range.1 h)))
      --> this : nZ a * kw 4 t * (rexp (-(kg 4 t * (x.ofLp 0 - 0) ^ 2)) * rexp (-(kg 4 t * (x.ofLp 1 - 0) ^ 2)) * rexp (-(kg 4 t * (x.ofLp 2 - nP a) ^ 2))) ≤ nZ a * kw 4 t * (((∑ i ∈ range (gn 0 + 1), u i * env 1 0 i (kg 4 t) 0) * ∑ i ∈ range (gn 1 + 1), v i * env 1 1 i (kg 4 t) 0) * ∑ i ∈ range (gn 2 + 1), w i * env 1 2 i (kg 4 t) (nP a))
      refine le_trans (le_of_eq ?_) (this.trans (le_of_eq ?_))
      --> ⊢ … = nZ a * kw 4 t * (rexp (-(kg 4 t * (x.ofLp 0 - 0) ^ 2)) * rexp (-(kg 4 t * (x.ofLp 1 - 0) ^ 2)) * rexp (-(kg 4 t * (x.ofLp 2 - nP a) ^ 2)))
      · rw [← Real.exp_add, ← Real.exp_add, mul_assoc, nsq]; congr 3; simp; /-> ⊢ -(kg 4 t * (x.ofLp 0 ^ 2 + x.ofLp 1 ^ 2 + (x.ofLp 2 - nP a) ^ 2)) = -(kg 4 t * x.ofLp 0 ^ 2) + -(kg 4 t * x.ofLp 1 ^ 2) + -(kg 4 t * (x.ofLp 2 - nP a) ^ 2) -/ ring
      --> ⊢ nZ a * kw 4 t * (((∑ i ∈ range (gn 0 + 1), u i * env 1 0 i (kg 4 t) 0) * ∑ i ∈ range (gn 1 + 1), v i * env 1 1 i (kg 4 t) 0) * ∑ i ∈ range (gn 2 + 1), w i * env 1 2 i (kg 4 t) (nP a)) = …
      · simp only [mul_left_comm (w _) (nucZ a), ← mul_sum]; rw [show nucZ = nZ from rfl, show nucP = nP from rfl]; /-> ⊢ … = kw 4 t * (((∑ i ∈ range (gn 0 + 1), u i * env 1 0 i (kg 4 t) 0) * ∑ i ∈ range (gn 1 + 1), v i * env 1 1 i (kg 4 t) 0) * (nZ a * ∑ i ∈ range (gn 2 + 1), w i * env 1 2 i (kg 4 t) (nP a))) -/ ring
    --> j : ℕ;  h : j ∈ range NC
    --> ⊢ gp j 4 * gp j 3 ^ 0 * (((∑ i ∈ range (gn 0 + 1), u i * EN 0 0 i j) * ∑ j_1 ∈ range (gn 1 + 1), v j_1 * EN 0 1 j_1 j) * ∑ k ∈ range (gn 2 + 1), w k * EN 0 2 k j) ≤ pcf j * sw3 (gp j 3) (gcen j) x
    · rw [G j h, pow_zero, mul_one]; /-> ⊢ gp j 4 * … ≤ gp j 4 * (rexp (-(1 / gp j 3 * (x.ofLp 0 - gp j 0) ^ 2)) * rexp (-(1 / gp j 3 * (x.ofLp 1 - gp j 1) ^ 2)) * rexp (-(1 / gp j 3 * (x.ofLp 2 - gp j 2) ^ 2))) -/ exact mul_le_mul_of_nonneg_left (m3 (U' h).1 (V' h).1 (W' h).1 (nn u0 _ _ _ _) (nn v0 _ _ _ _) (nn w0 _ _ _ _)) (F.gp.2 j (mem_range.1 h)).2.le
  --> ⊢ ∑ j ∈ range NC, pcf j * gp j 3 * sw3 (gp j 3) (gcen j) x ≤ par 15
  · refine le_trans (sum_le_sum fun j h => ?_) c1
    --> j : ℕ;  h : j ∈ range NC
    --> ⊢ … ≤ gp j 4 * gp j 3 ^ 1 * (((∑ i ∈ range (gn 0 + 1), u i * EN 1 0 i j) * ∑ j_1 ∈ range (gn 1 + 1), v j_1 * EN 1 1 j_1 j) * ∑ k ∈ range (gn 2 + 1), w k * EN 1 2 k j)
    rw [mul_right_comm, G j h, mul_right_comm (gp j 4), pow_one]
    --> ⊢ gp j 4 * gp j 3 * (rexp (-(1 / gp j 3 * (x.ofLp 0 - gp j 0) ^ 2)) * rexp (-(1 / gp j 3 * (x.ofLp 1 - gp j 1) ^ 2)) * rexp (-(1 / gp j 3 * (x.ofLp 2 - gp j 2) ^ 2))) ≤ gp j 4 * gp j 3 * …
    exact mul_le_mul_of_nonneg_left (m3 (U' h).2 (V' h).2 (W' h).2 (Real.exp_nonneg _) (Real.exp_nonneg _) (Real.exp_nonneg _)) (mul_pos (F.gp.2 j (mem_range.1 h)).2 (F.gp.2 j (mem_range.1 h)).1).le

lemma U_lower (f : S1) : -ip UU f f ≤ par 14 * ip w1 f f + (par 15 + 72 * par 8) * q1 Tp f f + ∑ i ∈ range (2 * NC), pcf (i / 2) * ip w1 (gw i) f ^ 2 := by
  have H := fun a => hardy1 !₂[0, 0, nP a] (g := fun x => max (Kr 3 ‖x - !₂[0, 0, nP a]‖ - Kr 4 ‖x - !₂[0, 0, nP a]‖) 0) (by fun_prop) (a := 0) F.par.2.2.1 fun x =>
    abs_hardy (f := fun r => max (Kr 3 r - Kr 4 r) 0) F.par.2.2.1 (fun r hr => by
      --> a : ℕ;  x : Space;  r : ℝ;  hr : 0 < r  ⊢ |max (Kr 3 r - Kr 4 r) 0| ≤ 0 + par 8 / r ^ 2
      have := radial_ok F.r7 hr; have := F.par.2.2.1; rw [zero_div] at *; rw [abs_of_nonneg (le_max_right _ _)]; exact max_le (by linarith) (by positivity)) _ (norm_nonneg _)
  --> H : ∀ (a : ℕ), (Adm fun x => max (Kr 3 ‖x - !₂[0, 0, nP a]‖ - Kr 4 ‖x - !₂[0, 0, nP a]‖) 0) ∧ ∀ (f : 𝓢(Space, ℂ)), |((ip fun x => max (Kr 3 ‖x - !₂[0, 0, nP a]‖ - Kr 4 ‖x - !₂[0, 0, nP a]‖) 0) f) f| ≤ 0 * ((ip w1) f) f + 8 * par 8 * ((q1 Tp) f) f
  have p := fun {j} (h : j ∈ range NC) => F.gp.2 j (mem_range.1 h)
  --> p : ∀ {j : ℕ}, j ∈ range NC → 0 < gp j 3 ∧ 0 < gp j 4
  have A := fun j (h : j ∈ range NC) => sw3_adm (p h).1 (gcen j)
  --> A : ∀ j ∈ range NC, Adm (sw3 (gp j 3) (gcen j))
  have A1 := fun j h => (A j h).cmul (pcf j); have A2 := fun j h => (A j h).cmul (pcf j * gp j 3)
  --> A1 : ∀ j ∈ range NC, Adm fun x => pcf j * sw3 (gp j 3) (gcen j) x
  --> A2 : ∀ j ∈ range NC, Adm fun x => pcf j * gp j 3 * sw3 (gp j 3) (gcen j) x
  have A3 := fun a (_ : a ∈ range 5) => (H a).1.cmul (nZ a)
  --> A3 : ∀ a ∈ range 5, Adm fun x => nZ a * max (Kr 3 ‖x - !₂[0, 0, nP a]‖ - Kr 4 ‖x - !₂[0, 0, nP a]‖) 0
  have z0 : ∀ a, 0 ≤ nZ a := fun a => by unfold nZ; /-> a : ℕ  ⊢ 0 ≤ if a = 0 then 4 else if a = 1 then 2 else 1 -/ positivity
  have s1 := ip_mono (UU_adm.cmul (-1)) (((Adm.const (par 14)).add (Adm.sum A1)).add (Adm.sum A3)) (fun x => le_trans (by
    --> x : Space
    --> ⊢ -1 * UU x ≤ -Uf (Kr 4) x + ∑ i ∈ range 5, nZ i * max (Kr 3 ‖x - !₂[0, 0, nP i]‖ - Kr 4 ‖x - !₂[0, 0, nP i]‖) 0
    simp only [UU, Uf, neg_one_mul, ← sum_neg_distrib, ← sum_add_distrib]
    --> ⊢ ∑ x_1 ∈ range 5, -(-nZ x_1 * Kr 3 ‖x - !₂[0, 0, nP x_1]‖) ≤ ∑ x_1 ∈ range 5, (-(-nZ x_1 * Kr 4 ‖x - !₂[0, 0, nP x_1]‖) + nZ x_1 * max (Kr 3 ‖x - !₂[0, 0, nP x_1]‖ - Kr 4 ‖x - !₂[0, 0, nP x_1]‖) 0)
    exact sum_le_sum fun a _ => by linarith only [mul_le_mul_of_nonneg_left (le_max_left (Kr 3 ‖x - !₂[0, 0, nP a]‖ - Kr 4 ‖x - !₂[0, 0, nP a]‖) 0) (z0 a)]) (add_le_add (cover F x).1 le_rfl)) f
  --> s1 : ((ip fun x => -1 * UU x) f) f ≤ ((ip fun x => par 14 + ∑ i ∈ range NC, pcf i * sw3 (gp i 3) (gcen i) x + ∑ i ∈ range 5, nZ i * max (Kr 3 ‖x - !₂[0, 0, nP i]‖ - Kr 4 ‖x - !₂[0, 0, nP i]‖) 0) f) f
  rw [ip_cmul UU_adm, ip_add ((Adm.const _).add (Adm.sum A1)) (Adm.sum A3), ip_add (Adm.const _) (Adm.sum A1), ip_const, ip_sum A1, ip_sum A3] at s1
  --> s1 : -1 * ((ip UU) f) f ≤ par 14 * ((ip w1) f) f + ∑ i ∈ range NC, ((ip fun x => pcf i * sw3 (gp i 3) (gcen i) x) f) f + ∑ i ∈ range 5, ((ip fun x => …) f) f
  have s2 := sum_le_sum (s := range 5) fun a _ => (ip_cmul (H a).1 (nZ a) f f).le.trans (mul_le_mul_of_nonneg_left ((le_abs_self _).trans ((H a).2 f)) (z0 a))
  --> s2 : ∑ i ∈ range 5, ((ip fun x => nZ i * max (Kr 3 ‖x - !₂[0, 0, nP i]‖ - Kr 4 ‖x - !₂[0, 0, nP i]‖) 0) f) f ≤ ∑ i ∈ range 5, nZ i * (0 * ((ip w1) f) f + 8 * par 8 * ((q1 Tp) f) f)
  rw [← sum_mul, show ∑ a ∈ range 5, nZ a = 9 by norm_num [sum_range_succ, nZ]] at s2
  --> s2 : ∑ i ∈ range 5, ((ip fun x => nZ i * max (Kr 3 ‖x - !₂[0, 0, nP i]‖ - Kr 4 ‖x - !₂[0, 0, nP i]‖) 0) f) f ≤ 9 * (0 * ((ip w1) f) f + 8 * par 8 * ((q1 Tp) f) f)
  have s3 := sum_le_sum fun j h => (ip_cmul (A j h) (pcf j) f f).le.trans (mul_le_mul_of_nonneg_left (poinc (p h).1 (gcen j) f) (by have := (p h).1; have := (p h).2; unfold pcf; /-> j : ℕ;  h : j ∈ range NC;  this✝ : 0 < gp j 3;  this : 0 < gp j 4  ⊢ 0 ≤ gp j 4 * (π * gp j 3 * √(π * gp j 3)) -/ positivity))
  --> s3 : ∑ i ∈ range NC, ((ip fun x => pcf i * sw3 (gp i 3) (gcen i) x) f) f ≤ ∑ i ∈ range NC, pcf i * (((ip w1) (sg (gp i 3) (gcen i))) f ^ 2 + ((ip w1) (Complex.I • sg (gp i 3) (gcen i))) f ^ 2 + gp i 3 / 2 * ∑ k, ((ip (sw3 (gp i 3) (gcen i))) (∂_{ek k} f)) (∂_{ek k} f))
  have s4 := sum_le_sum (s := univ) fun k _ => ip_mono (Adm.sum A2) (Adm.const (par 15)) (fun x => (cover F x).2) (∂_{ek k} f)
  --> s4 : ∑ i, ((ip fun x => ∑ i ∈ range NC, pcf i * gp i 3 * sw3 (gp i 3) (gcen i) x) (∂_{ek i} f)) (∂_{ek i} f) ≤ ∑ i, ((ip fun x => par 15) (∂_{ek i} f)) (∂_{ek i} f)
  simp only [ip_const, ← mul_sum, kin1, ip_sum A2] at s4; rw [sum_comm] at s4
  --> s4 : ∑ y ∈ range NC, ∑ x, ((ip fun x => pcf y * gp y 3 * sw3 (gp y 3) (gcen y) x) (∂_{ek x} f)) (∂_{ek x} f) ≤ par 15 * (2 * ((q1 Tp) f) f)
  have s5 : ∑ i ∈ range (2 * NC), pcf (i / 2) * ip w1 (gw i) f ^ 2 + (∑ j ∈ range NC, ∑ k, ip (fun x => pcf j * gp j 3 * sw3 (gp j 3) (gcen j) x) (∂_{ek k} f) (∂_{ek k} f)) / 2 =
      ∑ j ∈ range NC, pcf j * (ip w1 (sg (gp j 3) (gcen j)) f ^ 2 + ip w1 (Complex.I • sg (gp j 3) (gcen j)) f ^ 2 + gp j 3 / 2 * ∑ k, ip (sw3 (gp j 3) (gcen j)) (∂_{ek k} f) (∂_{ek k} f)) := by
    simp only [gw]; rw [mul_comm 2, sum_dm NC 2 fun j o => pcf j * ip w1 ((if o = 0 then 1 else Complex.I) • sg (gp j 3) (gcen j)) f ^ 2, sum_div, ← sum_add_distrib]
    --> ⊢ ∑ x ∈ range NC, (∑ j ∈ range 2, pcf x * ((ip w1) ((if j = 0 then 1 else Complex.I) • sg (gp x 3) (gcen x))) f ^ 2 + (∑ k, ((ip fun x_1 => pcf x * gp x 3 * sw3 (gp x 3) (gcen x) x_1) (∂_{ek k} f)) (∂_{ek k} f)) / 2) = …
    refine sum_congr rfl fun j h => ?_
    --> j : ℕ;  h : j ∈ range NC
    --> ⊢ ∑ j_1 ∈ range 2, pcf j * ((ip w1) ((if j_1 = 0 then 1 else Complex.I) • sg (gp j 3) (gcen j))) f ^ 2 + (∑ k, ((ip fun x => pcf j * gp j 3 * sw3 (gp j 3) (gcen j) x) (∂_{ek k} f)) (∂_{ek k} f)) / 2 = …
    simp only [ip_cmul (A j h), ← mul_sum, sum_range_succ, sum_range_zero, if_true, one_ne_zero, if_false, one_smul]; /-> ⊢ pcf j * (0 + … + …) + (pcf j * gp j 3 * ∑ i, ((ip (sw3 (gp j 3) (gcen j))) (∂_{ek i} f)) (∂_{ek i} f)) / 2 = pcf j * (((ip w1) (sg (gp j 3) (gcen j))) f ^ 2 + ((ip w1) (Complex.I • sg (gp j 3) (gcen j))) f ^ 2 + gp j 3 / 2 * ∑ i, ((ip (sw3 (gp j 3) (gcen j))) (∂_{ek i} f)) (∂_{ek i} f)) -/ ring
  --> s5 : ∑ i ∈ range (2 * NC), pcf (i / 2) * ((ip w1) (gw i)) f ^ 2 + (∑ j ∈ range NC, ∑ k, ((ip fun x => pcf j * gp j 3 * sw3 (gp j 3) (gcen j) x) (∂_{ek k} f)) (∂_{ek k} f)) / 2 = ∑ j ∈ range NC, pcf j * (((ip w1) (sg (gp j 3) (gcen j))) f ^ 2 + ((ip w1) (Complex.I • sg (gp j 3) (gcen j))) f ^ 2 + gp j 3 / 2 * ∑ k, ((ip (sw3 (gp j 3) (gcen j))) (∂_{ek k} f)) (∂_{ek k} f))
  linarith only [s1, s2, s3, s4, s5]

lemma fO_JI {p : ℕ} (h : p < NA) : fO p ∈ JI rf :=
  Submodule.sum_mem _ fun _ k => Submodule.smul_mem _ _ (JI_prim _ (pp_ok F (F.sec p h).1 ((mem_range.1 k).trans_le (nq_le F (F.sec p h).1 _))))

lemma K_upper (f : S1) : ∑ i ∈ range (2 * NC), pcf (i / 2) * ip w1 (gv i) f ^ 2 ≤ Fq vp f f + (∑ q ∈ range NW, ip w1 (fO (wi q)) f ^ 2) / tiny := by
  obtain ⟨x, hx⟩ : ∃ x : V1, ∀ i, x i = pcf (i / 2) * ip w1 (gv i) f := ⟨_, fun _ => rfl⟩
  obtain ⟨ν, hν⟩ : ∃ ν : V1, ∀ q, ∑ i ∈ range (2 * NC), x i * PX i q = ν q := ⟨_, fun _ => rfl⟩
  have D := dual1 F (fun k h => (F.pk k h).2.2.2) F.vp.1 F.vp.2 (∑ i ∈ range (2 * NC), x i • gv i - ∑ q ∈ range NW, ν q • fO (wi q)) f
  --> D : 2 * ((ip w1) (∑ i ∈ range (2 * NC), x i • gv i - ∑ q ∈ range NW, ν q • fO (wi q))) f ≤ ∑ k ∈ range NKP, pw k * ((hT (spu (pk k)) 0) (∑ i ∈ range (2 * NC), x i • gv i - ∑ q ∈ range NW, ν q • fO (wi q))) (∑ i ∈ range (2 * NC), x i • gv i - ∑ q ∈ range NW, ν q • fO (wi q)) + ((Fq vp) f) f
  obtain ⟨G, hG⟩ : ∃ G : S1 →ₗ[ℝ] S1 →ₗ[ℝ] ℝ, ∀ f g, ∑ k ∈ range NKP, pw k * hT (spu (pk k)) 0 f g = G f g := ⟨∑ k ∈ range NKP, pw k • hT (spu (pk k)) 0, by simp⟩
  have Gs : ∀ f g, G f g = G g f := fun f g => by simp only [← hG, (hT_ps _ _).symm f g]
  have p := fun {i} (h : i < 2 * NC) => F.gp.2 (i / 2) (by omega)
  --> p : ∀ {i : ℕ}, i < 2 * NC → 0 < gp (i / 2) 3 ∧ 0 < gp (i / 2) 4
  have hc : ∀ u f g, hT u 0 f g = ip (heat u) (F1 f) (F1 g) := by simp [hT, q1_def]
  have jw : ∀ i < 2 * NC, ∀ g ∈ JI rf, G (gv i) g = G (gw i) g := fun i a g h => by simp only [← hG, hc, (gv_eq (p a).1 h).2 _ (spu_nn _)]
  have g1 : ∀ i < 2 * NC, ∀ l < 2 * NC, G (gv i) (gv l) = dl (i % 2) (l % 2) * ((PG (i / 2) (l / 2) + (1 - 2 * ((l % 2 : ℕ) : ℝ)) * PGm (i / 2) (l / 2)) / 2) := fun i a l b => by
    --> i : ℕ;  a : i < 2 * NC;  l : ℕ;  b : l < 2 * NC
    --> ⊢ (G (gv i)) (gv l) = dl (i % 2) (l % 2) * ((PG (i / 2) (l / 2) + (1 - 2 * ↑(l % 2)) * PGm (i / 2) (l / 2)) / 2)
    have e : ∀ z w : ℂ, G (z • sg (gp (i / 2) 3) (gcen (i / 2))) (w • sg (gp (l / 2) 3) (gcen (l / 2))) = (conj z * w).re * PG (i / 2) (l / 2) ∧
        G (z • sg (gp (i / 2) 3) (gcen (i / 2))) (w • sg (gp (l / 2) 3) (rf (gcen (l / 2)))) = (conj z * w).re * PGm (i / 2) (l / 2) := fun z w => by
      --> z w : ℂ
      --> ⊢ (G (z • sg (gp (i / 2) 3) (gcen (i / 2)))) (w • sg (gp (l / 2) 3) (gcen (l / 2))) = ((starRingEnd ℂ) z * w).re * PG (i / 2) (l / 2) ∧ (G (z • sg (gp (i / 2) 3) (gcen (i / 2)))) (w • sg (gp (l / 2) 3) (rf (gcen (l / 2)))) = ((starRingEnd ℂ) z * w).re * PGm (i / 2) (l / 2)
      rw [PG, PGm]; constructor <;> rw [← hG, mul_sum] <;> refine sum_congr rfl fun k _ => ?_ <;>
        rw [hc, map_smul F1, map_smul F1, ip_csmul (adm_heat (spu_nn _)), sg_sg (p a).1 (p b).1 (spu_nn _), Complex.re_mul_ofReal, mul_left_comm] <;> rfl
    rw [jw i a (gv l) (gj_JI _ (p b).1 _), gw, gv, gj, map_smul (G _), map_add (G _), (e _ _).1, (e _ _).2]
    --> ⊢ (1 / 2) • (((starRingEnd ℂ) (if i % 2 = 0 then 1 else Complex.I) * if l % 2 = 0 then 1 else Complex.I).re * PG (i / 2) (l / 2) + ((starRingEnd ℂ) (if i % 2 = 0 then 1 else Complex.I) * (starRingEnd ℂ) (if l % 2 = 0 then 1 else Complex.I)).re * PGm (i / 2) (l / 2)) = …
    rcases Nat.mod_two_eq_zero_or_one i with h | h <;> rcases Nat.mod_two_eq_zero_or_one l with k | k <;> simp [h, k, dl] <;> ring
  have g2 : ∀ i < 2 * NC, ∀ q < NW, G (gv i) (fO (wi q)) = PA i q := fun i a q b => by
    --> i : ℕ;  a : i < 2 * NC;  q : ℕ;  b : q < NW  ⊢ (G (gv i)) (fO (wi q)) = PA i q
    rw [jw i a _ (fO_JI F (F.wi q b).1)]
    --> ⊢ (G (gw i)) (fO (wi q)) = PA i q
    simp only [fO, bil_r, PA, mul_sum]; refine sum_congr rfl fun u h => ?_
    --> u : ℕ;  h : u ∈ range (nq (sec (wi q)) (ix (wi q)))
    --> ⊢ CC (sec (wi q)) (ix (wi q)) u * (G (gw i)) (pm (mo (wi q)) (P3 (pp (sec (wi q)) u))) = cpw (sec (wi q)) (gp (i / 2) 0) (if mo (wi q) < 16 then -gp (i / 2) 1 else gp (i / 2) 1) (i % 2) * (CC (sec (wi q)) (ix (wi q)) u * PQ (i / 2) (sec (wi q)) u)
    have s := (F.sec _ (F.wi q b).1).1; have lt := (mem_range.1 h).trans_le (nq_le F s _)
    --> s : sec (wi q) < NS;  lt : u < np (sec (wi q))
    rw [mul_left_comm, ← hG, PQ, if_pos lt, mul_sum (range NKP) _ (cpw _ _ _ _)]; congr 1; refine sum_congr rfl fun k _ => ?_
    --> k : ℕ;  x✝ : k ∈ range NKP
    --> ⊢ pw k * ((hT (spu (pk k)) 0) (gw i)) … = … * (pw k * pnf (sec (wi q)) (i / 2) (pp (sec (wi q)) u 0 + (gp (i / 2) 3 + spu (pk k))) (pp (sec (wi q)) u 1 + (gp (i / 2) 3 + spu (pk k))) (pp (sec (wi q)) u 2))
    rw [hc, gw, map_smul F1, ← one_smul ℂ (F1 (pm _ _)), ip_csmul (adm_heat (spu_nn _)), pm, cip_sg_prim (p a).1 (spu_nn _) _ _ (pp_ok F s lt), ← mul_assoc, Complex.re_mul_ofReal, mul_left_comm, nd_eq]; congr 1
    --> ⊢ ((starRingEnd ℂ) (if i % 2 = 0 then 1 else Complex.I) * 1 * wm (↑(mo (wi q)) - 16) (gcen (i / 2))).re = …
    have : wm ((mo (wi q) : ℤ) - 16) (gcen (i / 2)) = (gp (i / 2) 0 + Complex.I * (if mo (wi q) < 16 then -gp (i / 2) 1 else gp (i / 2) 1 : ℝ)) ^ sec (wi q) := by
      rw [wm, sec, ndist]; split_ifs with c
      --> c : mo (wi q) < 16
      --> ⊢ wz (gcen (i / 2)) ^ (↑(mo (wi q)) - 16).toNat * wb (gcen (i / 2)) ^ (-(↑(mo (wi q)) - 16)).toNat = (↑(gp (i / 2) 0) + Complex.I * ↑(-gp (i / 2) 1)) ^ (mo (wi q) - 16 + (16 - mo (wi q)))
      · rw [show ((mo (wi q) : ℤ) - 16).toNat = 0 by omega, pow_zero, one_mul]; congr 1; simp [wb, gcen, sub_eq_add_neg]; /-> ⊢ (-(↑(mo (wi q)) - 16)).toNat = mo (wi q) - 16 + (16 - mo (wi q)) -/ omega
      --> c : ¬mo (wi q) < 16
      --> ⊢ wz (gcen (i / 2)) ^ (↑(mo (wi q)) - 16).toNat * wb (gcen (i / 2)) ^ (-(↑(mo (wi q)) - 16)).toNat = (↑(gp (i / 2) 0) + Complex.I * ↑(gp (i / 2) 1)) ^ (mo (wi q) - 16 + (16 - mo (wi q)))
      · rw [show (-((mo (wi q) : ℤ) - 16)).toNat = 0 by omega, pow_zero, mul_one]; congr 1; /-> ⊢ (↑(mo (wi q)) - 16).toNat = mo (wi q) - 16 + (16 - mo (wi q)) -/ omega
    rw [this]; /-> ⊢ (… * (↑(gp (i / 2) 0) + Complex.I * ↑…) ^ sec (wi q)).re = cpw (sec (wi q)) (gp (i / 2) 0) (if mo (wi q) < 16 then -gp (i / 2) 1 else gp (i / 2) 1) (i % 2) -/ rcases Nat.mod_two_eq_zero_or_one i with h | h <;> simp [h, cpw_eq]
  have g3 : ∀ p < NW, ∀ q < NW, G (fO (wi p)) (fO (wi q)) = PO p q - tiny * dl p q := fun p a q b => by
    --> p : ℕ;  a : p < NW;  q : ℕ;  b : q < NW  ⊢ (G (fO (wi p))) (fO (wi q)) = PO p q - tiny * dl p q
    rw [← hG, PO, add_sub_cancel_right]; refine sum_congr rfl fun k h => ?_
    --> k : ℕ;  h : k ∈ range NKP
    --> ⊢ pw k * ((hT (spu (pk k)) 0) (fO (wi p))) (fO (wi q)) = pw k * OM (pk k) (wi p) (wi q)
    obtain ⟨k1, k2, k3, -⟩ := F.pk k (mem_range.1 h); /-> k1 : pk k < NSP;  k2 : spj (pk k) = 0;  k3 : spg (pk k) = 0 -/ rw [← OM_sp' F k1 k3 (F.wi p a).1 (F.wi q b).1, k2]
  rw [hG] at D; simp only [map_sub, LinearMap.sub_apply] at D
  --> D : 2 * (((ip w1) (∑ i ∈ range (2 * NC), x i • gv i)) f - ((ip w1) (∑ q ∈ range NW, ν q • fO (wi q))) f) ≤ (G (∑ i ∈ range (2 * NC), x i • gv i)) (∑ i ∈ range (2 * NC), x i • gv i) - (G (∑ q ∈ range NW, ν q • fO (wi q))) (∑ i ∈ range (2 * NC), x i • gv i) - ((G (∑ i ∈ range (2 * NC), x i • gv i)) (∑ q ∈ range NW, ν q • fO (wi q)) - (G (∑ q ∈ range NW, ν q • fO (wi q))) (∑ q ∈ range NW, ν q • fO (wi q))) + ((Fq vp) f) f
  rw [Gs (∑ q ∈ range NW, _) (∑ i ∈ range (2 * NC), _), bil_sum, bil_sum, bil_sum, bil_l, bil_l] at D
  --> D : 2 * (∑ i ∈ range (2 * NC), x i * ((ip w1) (gv i)) f - ∑ i ∈ range NW, ν i * ((ip w1) (fO (wi i))) f) ≤ ∑ i ∈ range (2 * NC), ∑ j ∈ range (2 * NC), (G (x i • gv i)) (x j • gv j) - ∑ i ∈ range (2 * NC), ∑ j ∈ range NW, (G (x i • gv i)) (ν j • fO (wi j)) - (∑ i ∈ range (2 * NC), ∑ j ∈ range NW, (G (x i • gv i)) (ν j • fO (wi j)) - ∑ i ∈ range NW, ∑ j ∈ range NW, (G (ν i • fO (wi i))) (ν j • fO (wi j))) + ((Fq vp) f) f
  simp +contextual only [bil_ss, ← mem_range] at D g1 g2 g3; simp +contextual only [g1, g2, g3] at D
  --> g1 : ∀ i ∈ range (2 * NC), ∀ l ∈ range (2 * NC), …
  --> g2 : ∀ i ∈ range (2 * NC), ∀ q ∈ range NW, (G (gv i)) (fO (wi q)) = PA i q
  --> g3 : ∀ p ∈ range NW, ∀ q ∈ range NW, (G (fO (wi p))) (fO (wi q)) = PO p q - tiny * dl p q
  --> D : … ≤ ∑ x_1 ∈ range (2 * NC), ∑ x_2 ∈ range (2 * NC), x x_1 * x x_2 * (dl (x_1 % 2) (x_2 % 2) * ((PG (x_1 / 2) (x_2 / 2) + (1 - 2 * ↑(x_2 % 2)) * PGm (x_1 / 2) (x_2 / 2)) / 2)) - ∑ x_1 ∈ range (2 * NC), ∑ x_2 ∈ range NW, x x_1 * ν x_2 * PA x_1 x_2 - (∑ x_1 ∈ range (2 * NC), ∑ x_2 ∈ range NW, x x_1 * ν x_2 * PA x_1 x_2 - ∑ x ∈ range NW, ∑ x_1 ∈ range NW, ν x * ν x_1 * (PO x x_1 - tiny * dl x x_1)) + ((Fq vp) f) f
  have P := F.psdP x
  have e1 : ∑ i ∈ range (2 * NC), ∑ l ∈ range (2 * NC), x i * (dl i l / pcf (i / 2)) * x l = ∑ i ∈ range (2 * NC), x i * ip w1 (gv i) f := sum_congr rfl fun i h => by
    --> i : ℕ;  h : i ∈ range (2 * NC)
    --> ⊢ ∑ l ∈ range (2 * NC), x i * (dl i l / pcf (i / 2)) * x l = x i * ((ip w1) (gv i)) f
    rw [sum_eq_single_of_mem i h fun l _ n => by simp [dl, n.symm], dl, if_pos rfl]; by_cases z : pcf (i / 2) = 0
    --> z : pcf (i / 2) = 0  ⊢ x i * (1 / pcf (i / 2)) * x i = x i * ((ip w1) (gv i)) f
    · simp [hx, z]
    --> z : ¬pcf (i / 2) = 0  ⊢ x i * (1 / pcf (i / 2)) * x i = x i * ((ip w1) (gv i)) f
    · rw [hx]; /-> ⊢ pcf (i / 2) * ((ip w1) (gv i)) f * (1 / pcf (i / 2)) * (pcf (i / 2) * ((ip w1) (gv i)) f) = pcf (i / 2) * ((ip w1) (gv i)) f * ((ip w1) (gv i)) f -/ field_simp
  have e2 : ∑ i ∈ range (2 * NC), ∑ l ∈ range (2 * NC), x i * (∑ q ∈ range NW, PB i q * PX l q) * x l = 2 * ∑ i ∈ range (2 * NC), ∑ q ∈ range NW, x i * ν q * PA i q - ∑ p ∈ range NW, ∑ q ∈ range NW, ν p * ν q * PO p q := by
    have a : ∀ i, ∑ l ∈ range (2 * NC), x i * (∑ q ∈ range NW, PB i q * PX l q) * x l = ∑ q ∈ range NW, x i * ν q * PB i q := fun i => by
      --> i : ℕ
      --> ⊢ ∑ l ∈ range (2 * NC), (x i * ∑ q ∈ range NW, PB i q * PX l q) * x l = ∑ q ∈ range NW, x i * ν q * PB i q
      simp only [← hν, mul_sum, sum_mul]; rw [sum_comm]; congr! 2; /-> a✝¹ : x✝¹ ∈ range NW;  a✝ : x✝ ∈ range (2 * NC)  ⊢ x i * (PB i x✝¹ * PX x✝ x✝¹) * x x✝ = x i * (x x✝ * PX x✝ x✝¹) * PB i x✝¹ -/ ring
    simp only [a]; simp only [PB, mul_sub, sum_sub_distrib]; congr 1
    --> ⊢ ∑ x_1 ∈ range (2 * NC), ∑ x_2 ∈ range NW, x x_1 * ν x_2 * (2 * PA x_1 x_2) = …
    · simp only [mul_sum]; congr! 2; /-> x✝¹ : ℕ;  a✝¹ : x✝¹ ∈ range (2 * NC);  x✝ : ℕ;  a✝ : x✝ ∈ range NW  ⊢ x x✝¹ * ν x✝ * (2 * PA x✝¹ x✝) = 2 * (x x✝¹ * ν x✝ * PA x✝¹ x✝) -/ ring
    --> ⊢ ∑ x_1 ∈ range (2 * NC), ∑ x_2 ∈ range NW, x x_1 * ν x_2 * ∑ p ∈ range NW, PX x_1 p * PO p x_2 = …
    · rw [sum_comm, sum_comm (s := range NW) (t := range NW)]; refine sum_congr rfl fun q _ => ?_
      --> q : ℕ;  x✝ : q ∈ range NW
      --> ⊢ ∑ x_1 ∈ range (2 * NC), x x_1 * ν q * ∑ p ∈ range NW, PX x_1 p * PO p q = ∑ x ∈ range NW, ν x * ν q * PO x q
      generalize ν q = c; simp only [← hν, mul_sum, sum_mul]; rw [sum_comm]; congr! 2; /-> c : ℝ;  a✝¹ : x✝¹ ∈ range NW;  a✝ : x✝ ∈ range (2 * NC)  ⊢ x x✝ * c * (PX x✝ x✝¹ * PO x✝¹ q) = x x✝ * PX x✝ x✝¹ * c * PO x✝¹ q -/ ring
  have e3 : ∑ p ∈ range NW, ∑ q ∈ range NW, ν p * ν q * (tiny * dl p q) = ∑ q ∈ range NW, ν q * ν q * tiny := sum_congr rfl fun p h => by simp [dl, mem_range.1 h]
  simp only [mul_add, mul_sub, add_mul, sub_mul, sum_add_distrib, sum_sub_distrib, e1, e2, e3] at P D
  --> P : 0 ≤ ∑ i ∈ range (2 * NC), x i * ((ip w1) (gv i)) f - ∑ x_1 ∈ range (2 * NC), ∑ x_2 ∈ range (2 * NC), x x_1 * (dl (x_1 % 2) (x_2 % 2) * ((PG (x_1 / 2) (x_2 / 2) + (1 * PGm (x_1 / 2) (x_2 / 2) - 2 * ↑(x_2 % 2) * PGm (x_1 / 2) (x_2 / 2))) / 2)) * x x_2 + (2 * ∑ i ∈ range (2 * NC), ∑ q ∈ range NW, x i * ν q * PA i q - ∑ p ∈ range NW, ∑ q ∈ range NW, ν p * ν q * PO p q)
  --> D : 2 * … - 2 * … ≤ ∑ x_1 ∈ range (2 * NC), ∑ x_2 ∈ range (2 * NC), x x_1 * x x_2 * (dl (x_1 % 2) (x_2 % 2) * ((PG (x_1 / 2) (x_2 / 2) + (1 * PGm (x_1 / 2) (x_2 / 2) - 2 * ↑(x_2 % 2) * PGm (x_1 / 2) (x_2 / 2))) / 2)) - … - (… - (∑ x ∈ range NW, ∑ x_1 ∈ range NW, ν x * ν x_1 * PO x x_1 - ∑ q ∈ range NW, ν q * ν q * tiny)) + ((Fq vp) f) f
  have e4 := sum_le_sum (s := range NW) fun q _ => show 2 * (ν q * ip w1 (fO (wi q)) f) ≤ ν q * ν q * tiny + ip w1 (fO (wi q)) f ^ 2 / tiny by
    have := tiny_pos; field_simp; /-> this : 0 < tiny  ⊢ 2 * ν q * ((ip w1) (fO (wi q))) f * tiny ≤ ν q ^ 2 * tiny ^ 2 + ((ip w1) (fO (wi q))) f ^ 2 -/ nlinarith only [sq_nonneg (ν q * tiny - ip w1 (fO (wi q)) f)]
  --> e4 : ∑ i ∈ range NW, 2 * (ν i * ((ip w1) (fO (wi i))) f) ≤ ∑ i ∈ range NW, (ν i * ν i * tiny + ((ip w1) (fO (wi i))) f ^ 2 / tiny)
  rw [sum_add_distrib, ← sum_div, ← mul_sum] at e4
  --> e4 : 2 * ∑ i ∈ range NW, ν i * ((ip w1) (fO (wi i))) f ≤ ∑ x ∈ range NW, ν x * ν x * tiny + (∑ i ∈ range NW, ((ip w1) (fO (wi i))) f ^ 2) / tiny
  simp only [mul_right_comm (x _) (dl _ _ * _)] at P
  --> P : 0 ≤ … - ∑ x_1 ∈ range (2 * NC), ∑ x_2 ∈ range (2 * NC), x x_1 * x x_2 * … + …
  simp only [show ∀ i, pcf (i / 2) * ip w1 (gv i) f ^ 2 = x i * ip w1 (gv i) f by intro i; rw [hx]; ring]; /-> ⊢ ∑ x_1 ∈ range (2 * NC), x x_1 * ((ip w1) (gv x_1)) f ≤ … -/ linarith only [P, D, e4]

lemma one_lower {m : ℕ} (hm : m < 27) (f : S1) (hf : f ∈ JI rf) : S2 NW (fun p q => ip w1 (fO (wi p)) f * hlw m p q * ip w1 (fO (wi q)) f) ≤
    H1 f f + kap * ip w1 f f - Fq (fun i => if i = NG + 1 then th0 else vg m i) f f := by
  obtain ⟨y, hy⟩ : ∃ y : V1, ∀ q, ip w1 (fO (wi q)) f = y q := ⟨_, fun _ => rfl⟩
  obtain ⟨g, hg⟩ : ∃ g, g = t1 NW (fun r => fO (NO + r)) y := ⟨_, rfl⟩
  have la : ∀ {p}, p < NW → NO + p < NA := fun h => by have := F.dims.2.1; /-> h : p✝ < NW;  this : NO + NW ≤ NA  ⊢ NO + p✝ < NA -/ omega
  have z : ∀ q < NW, ip w1 (fO (wi q)) (f - g) = ∑ p ∈ range NW, PD q p * y p := fun q h => by
    --> q : ℕ;  h : q < NW  ⊢ ((ip w1) (fO (wi q))) (f - g) = ∑ p ∈ range NW, PD q p * y p
    simp only [map_sub, hy, hg, t1, bil_r, PD, sub_mul, sum_sub_distrib]; congr 1
    --> ⊢ y q = ∑ x ∈ range NW, dl q x * y x
    · simp [dl, h]
    --> ⊢ ∑ i ∈ range NW, y i * ((ip w1) (fO (wi q))) (fO (NO + i)) = ∑ x ∈ range NW, OM 0 (wi q) (NO + x) * y x
    · exact sum_congr rfl fun p a => by rw [OM_0 F (F.wi q h).1 (la (mem_range.1 a)), mul_comm]
  simp only [hy]; clear hy
  --> ⊢ (S2 NW fun p q => y p * hlw m p q * y q) ≤ …
  obtain ⟨e, he, rfl⟩ : ∃ e ∈ JI rf, f = g + e := ⟨f - g, Submodule.sub_mem _ hf (hg ▸ Submodule.sum_mem _ fun r k => Submodule.smul_mem _ _ (fO_JI F (la (mem_range.1 k)))), by simp⟩
  --> ⊢ … ≤ (H1 (g + e)) (g + e) + kap * ((ip w1) (g + e)) (g + e) - (… (g + e)) (g + e)
  rw [add_sub_cancel_left] at z
  --> z : ∀ q < NW, ((ip w1) (fO (wi q))) e = ∑ p ∈ range NW, PD q p * y p
  have r1 := res1 F (g := 4) (by omega) (fun r => -y r) e
  --> r1 : 2 * ∑ r ∈ range (rsz 4), -y r * ((H1 (fO (ro 4 + r))) e + kap * ((ip w1) (fO (ro 4 + r))) e - ∑ l ∈ range (ln (ro 4 + r)), lv (ro 4 + r) l * ((ip w1) (fO (li (ro 4 + r) l))) e) ≤ ∑ r ∈ range (rsz 4), ∑ t ∈ range (rsz 4), -y r * RM 4 r t * -y t + ((Fq (vh 4)) e) e
  simp only [rsz, ro, if_true, if_false, ln, li, lv, show ∀ r, ¬ NO + r < NO by omega, Nat.add_sub_cancel_left, neg_mul, mul_neg, neg_neg, sum_neg_distrib, mul_sub, mul_add, sum_add_distrib, sum_sub_distrib, mul_left_comm _ kap, ← mul_sum] at r1
  --> r1 : -(2 * ∑ x ∈ range NW, y x * (H1 (fO (NO + x))) e) + -(kap * (2 * ∑ i ∈ range NW, y i * ((ip w1) (fO (NO + i))) e)) - -(2 * ∑ x ∈ range NW, y x * ∑ x_1 ∈ range (gln x), glv x x_1 * ((ip w1) (fO (wi (glq x x_1)))) e) ≤ ∑ x ∈ range NW, ∑ x_1 ∈ range NW, y x * RM 4 x x_1 * y x_1 + ((Fq (vh 4)) e) e
  rw [← bil_l H1, ← bil_l (ip w1) (range NW) y, ← t1, ← hg] at r1
  --> r1 : -(2 * (H1 g) e) + -(kap * (2 * ((ip w1) g) e)) - … ≤ …
  have u1 := U_lower F e; have u2 := K_upper F e
  --> u1 : -((ip UU) e) e ≤ par 14 * ((ip w1) e) e + (par 15 + 72 * par 8) * ((q1 Tp) e) e + ∑ i ∈ range (2 * NC), pcf (i / 2) * ((ip w1) (gw i)) e ^ 2
  --> u2 : ∑ i ∈ range (2 * NC), pcf (i / 2) * ((ip w1) (gv i)) e ^ 2 ≤ ((Fq vp) e) e + (∑ q ∈ range NW, ((ip w1) (fO (wi q))) e ^ 2) / tiny
  rw [sum_congr rfl fun i h => by rw [(gv_eq (F.gp.2 (i / 2) (by rw [mem_range] at h; omega)).1 he).1]] at u1
  --> u1 : -((ip UU) e) e ≤ … + ∑ i ∈ range (2 * NC), pcf (i / 2) * ((ip w1) (gv i)) e ^ 2
  obtain ⟨s0, t0, S⟩ := F.slope
  --> s0 : 0 ≤ slp;  t0 : 0 ≤ th0
  --> S : ∀ m < 27, ∀ i < NG + 1, 0 ≤ vg m i ∧ 0 < veta m i ∧ (1 + veta m i) * vg m i ≤ ∑ k ∈ range NF1, f1lo (f1k k) (f1c m k) i ∧ (1 + 1 / veta m i) * vg m i + vp i + vh 4 i + (2 * th0 + vp (NG + 1) + vh 4 (NG + 1)) * cN ≤ slp * tg i + kap - par 14
  have Af := fun k (_ : k ∈ range NF1) => (adm_heatT (spu_nn (f1k k)) (spj (f1k k))).cmul (f1c m k)
  --> Af : ∀ k ∈ range NF1, Adm fun x => f1c m k * (heat (spu (f1k k)) x * Tp x ^ spj (f1k k))
  have Al := ((Adm.const cN).add Tp_adm).cmul (2 * th0)
  --> Al : Adm fun x => 2 * th0 * (cN + Tp x)
  have Ar := (Tp_adm.cmul (1 - par 15 - 72 * par 8)).add (Adm.const (kap - par 14))
  --> Ar : Adm fun x => (1 - par 15 - 72 * par 8) * Tp x + (kap - par 14)
  have As := (stp_adm Tp_adm vp).add (stp_adm Tp_adm (vh 4))
  --> As : Adm fun x => stp vp (Tp x) + stp (vh 4) (Tp x)
  have sp : Fq (fun i => if i = NG + 1 then th0 else vg m i) (g + e) (g + e) ≤
      ip (fun p => ∑ k ∈ range NF1, f1c m k * (heat (spu (f1k k)) p * Tp p ^ spj (f1k k)) + 2 * th0 * (cN + Tp p)) (F1 g) (F1 g) +
      ip (fun p => (1 - par 15 - 72 * par 8) * Tp p + (kap - par 14) - (stp vp (Tp p) + stp (vh 4) (Tp p))) (F1 e) (F1 e) := by
    rw [Fq, q1_def, ip_self (stp_adm Tp_adm _), ip_self ((Adm.sum Af).add Al), ip_self (Ar.sub As), ← integral_add (((Adm.sum Af).add Al).2 _) ((Ar.sub As).2 _)]
    --> ⊢ ∫ (x : Space), stp (fun i => if i = NG + 1 then th0 else vg m i) (Tp x) * ‖(F1 (g + e)) x‖ ^ 2 ≤ ∫ (a : Space), (fun x => ∑ i ∈ range NF1, f1c m i * (heat (spu (f1k i)) x * Tp x ^ spj (f1k i)) + 2 * th0 * (cN + Tp x)) a * ‖(F1 g) a‖ ^ 2 + (fun x => (1 - par 15 - 72 * par 8) * Tp x + (kap - par 14) - (stp vp (Tp x) + stp (vh 4) (Tp x))) a * ‖(F1 e) a‖ ^ 2
    refine integral_mono ((stp_adm Tp_adm _).2 _) ((((Adm.sum Af).add Al).2 _).add ((Ar.sub As).2 _)) fun p => ?_
    --> p : Space  ⊢ stp … (Tp p) * ‖(F1 (g + e)) p‖ ^ 2 ≤ … p * ‖(F1 g) p‖ ^ 2 + … p * ‖(F1 e) p‖ ^ 2
    obtain ⟨v0, e0, c1, c2⟩ := S m hm _ (idx_lt (Tp p))
    --> v0 : 0 ≤ vg m (idx (Tp p));  e0 : 0 < veta m (idx (Tp p))
    --> c1 : (1 + veta m (idx (Tp p))) * vg m (idx (Tp p)) ≤ ∑ k ∈ range NF1, f1lo (f1k k) (f1c m k) (idx (Tp p))
    --> c2 : (1 + 1 / veta m (idx (Tp p))) * vg m (idx (Tp p)) + vp (idx (Tp p)) + vh 4 (idx (Tp p)) + (2 * th0 + vp (NG + 1) + vh 4 (NG + 1)) * cN ≤ slp * tg (idx (Tp p)) + kap - par 14
    have lo := idx_le F (Tp_nn p); have g0 := F.tg.2 _ (idx_lt (Tp p))
    --> lo : tg (idx (Tp p)) ≤ Tp p;  g0 : 0 ≤ tg (idx (Tp p))
    replace c1 := c1.trans (sum_le_sum (g := fun k => f1c m k * (heat (spu (f1k k)) p * Tp p ^ spj (f1k k))) fun k h => by
      --> k : ℕ;  h : k ∈ range NF1
      --> ⊢ f1lo (f1k k) (f1c m k) (idx (Tp p)) ≤ f1c m k * (heat (spu (f1k k)) p * Tp p ^ spj (f1k k))
      rw [f1lo]; split_ifs with c
      --> c : 0 ≤ f1c m k  ⊢ f1c m k * (dec (f1k k) (idx (Tp p)) * tg (idx (Tp p)) ^ spj (f1k k)) ≤ …
      · exact mul_le_mul_of_nonneg_left (mul_le_mul (dec_le _ p).2 (pow_le_pow_left₀ g0 lo _) (pow_nonneg g0 _) (heat_pos _ _).le) c
      --> c : ¬0 ≤ f1c m k
      --> ⊢ f1c m k * rexp (-(spu (f1k k) * tg (idx (Tp p)) / 2)) ≤ f1c m k * (heat (spu (f1k k)) p * Tp p ^ spj (f1k k))
      · rw [((F.f1k k (mem_range.1 h)).2.2 m hm).resolve_left c, pow_zero, mul_one]; have := spu_nn (f1k k)
        --> this : 0 ≤ spu (f1k k)
        --> ⊢ f1c m k * rexp (-(spu (f1k k) * tg (idx (Tp p)) / 2)) ≤ f1c m k * heat (spu (f1k k)) p
        exact mul_le_mul_of_nonpos_left (by unfold heat; gcongr) (not_le.1 c).le)
    --> c1 : … ≤ ∑ i ∈ range NF1, f1c m i * (heat (spu (f1k i)) p * Tp p ^ spj (f1k i))
    simp only [stp, if_neg (idx_lt _).ne, if_true, map_add, SchwartzMap.add_apply]
    --> ⊢ (vg m (idx (Tp p)) + th0 * (cN + Tp p)) * ‖(F1 g) p + (F1 e) p‖ ^ 2 ≤ (∑ i ∈ range NF1, f1c m i * (heat (spu (f1k i)) p * Tp p ^ spj (f1k i)) + 2 * th0 * (cN + Tp p)) * ‖(F1 g) p‖ ^ 2 + ((1 - par 15 - 72 * par 8) * Tp p + (kap - par 14) - (vp (idx (Tp p)) + vp (NG + 1) * (cN + Tp p) + (vh 4 (idx (Tp p)) + vh 4 (NG + 1) * (cN + Tp p)))) * ‖(F1 e) p‖ ^ 2
    have tr := pow_le_pow_left₀ (norm_nonneg _) (norm_add_le (F1 g p) (F1 e p)) 2
    --> tr : ‖(F1 g) p + (F1 e) p‖ ^ 2 ≤ (‖(F1 g) p‖ + ‖(F1 e) p‖) ^ 2
    generalize ‖F1 g p + F1 e p‖ ^ 2 = w at tr ⊢; generalize ‖F1 g p‖ = a at tr ⊢; generalize ‖F1 e p‖ = b at tr ⊢; generalize idx (Tp p) = i at *
    --> w a b : ℝ;  tr : w ≤ (a + b) ^ 2;  i : ℕ;  v0 : 0 ≤ vg m i;  e0 : 0 < veta m i
    --> c2 : (1 + 1 / veta m i) * vg m i + vp i + vh 4 i + … ≤ slp * tg i + kap - par 14;  lo : tg i ≤ Tp p
    --> g0 : 0 ≤ tg i
    --> c1 : (1 + veta m i) * vg m i ≤ ∑ i ∈ range NF1, f1c m i * (heat (spu (f1k i)) p * Tp p ^ spj (f1k i))
    --> ⊢ (vg m i + th0 * (cN + Tp p)) * w ≤ … * a ^ 2 + (… - (vp i + vp (NG + 1) * (cN + Tp p) + (vh 4 i + vh 4 (NG + 1) * (cN + Tp p)))) * b ^ 2
    have y1 : w ≤ (1 + veta m i) * a ^ 2 + (1 + 1 / veta m i) * b ^ 2 := tr.trans (by field_simp; /-> ⊢ (a + b) ^ 2 * veta m i ≤ a ^ 2 * veta m i * (1 + veta m i) + b ^ 2 * (veta m i + 1) -/ nlinarith only [sq_nonneg (veta m i * a - b)])
    have y2 : w ≤ 2 * a ^ 2 + 2 * b ^ 2 := by nlinarith only [tr, sq_nonneg (a - b)]
    have k := mul_nonneg (mul_nonneg s0 (sub_nonneg.2 lo)) (sq_nonneg b)
    --> k : 0 ≤ slp * (Tp p - tg i) * b ^ 2
    have c3 := mul_le_mul_of_nonneg_right c2 (sq_nonneg b); rw [slp] at k c3
    --> k : 0 ≤ (1 - par 15 - 72 * par 8 - 2 * th0 - vp (NG + 1) - vh 4 (NG + 1)) * (Tp p - tg i) * b ^ 2
    --> c3 : ((1 + 1 / veta m i) * vg m i + vp i + vh 4 i + (2 * th0 + vp (NG + 1) + vh 4 (NG + 1)) * cN) * b ^ 2 ≤ ((1 - par 15 - 72 * par 8 - 2 * th0 - vp (NG + 1) - vh 4 (NG + 1)) * tg i + kap - par 14) * b ^ 2
    linarith only [mul_le_mul_of_nonneg_left y1 v0, mul_le_mul_of_nonneg_left y2 (mul_nonneg t0 (show 0 ≤ cN + Tp p by linarith only [F.dims.2.2.2, Tp_nn p])), mul_le_mul_of_nonneg_right c1 (sq_nonneg a), c3, k]
  rw [ip_add (Adm.sum Af) Al, ip_sum Af, ip_cmul ((Adm.const cN).add Tp_adm), ip_add (Adm.const cN) Tp_adm, ip_sub Ar As, ip_add (Tp_adm.cmul _) (Adm.const _), ip_cmul Tp_adm, ip_const, ip_const,
    ip_add (stp_adm Tp_adm _) (stp_adm Tp_adm _), ip_F1, ip_F1] at sp
  --> sp : … ≤ ∑ i ∈ range NF1, ((ip fun x => f1c m i * (heat (spu (f1k i)) x * Tp x ^ spj (f1k i))) (F1 g)) (F1 g) + 2 * th0 * (cN * ((ip w1) g) g + ((ip Tp) (F1 g)) (F1 g)) + ((1 - par 15 - 72 * par 8) * ((ip Tp) (F1 e)) (F1 e) + (kap - par 14) * ((ip w1) e) e - (((ip fun p => stp vp (Tp p)) (F1 e)) (F1 e) + ((ip fun p => stp (vh 4) (Tp p)) (F1 e)) (F1 e)))
  simp only [ip_cmul (adm_heatT (spu_nn _) _)] at sp; simp only [← q1_def, ← Fq.eq_1, ← hT.eq_1] at sp
  --> sp : … ≤ ∑ x ∈ range NF1, f1c m x * ((hT (spu (f1k x)) (spj (f1k x))) g) g + 2 * th0 * (cN * ((ip w1) g) g + ((q1 Tp) g) g) + ((1 - par 15 - 72 * par 8) * ((q1 Tp) e) e + (kap - par 14) * ((ip w1) e) e - (((Fq vp) e) e + ((Fq (vh 4)) e) e))
  have P : S2 NW (fun p q => y p * hlw m p q * y q) ≤ H1 g g + (kap - 2 * th0 * cN) * ip w1 g g - 2 * th0 * q1 Tp g g - ∑ r ∈ range NW, ∑ t ∈ range NW, y r * RM 4 r t * y t
      + 2 * ∑ r ∈ range NW, y r * ∑ l ∈ range (gln r), glv r l * ip w1 (fO (wi (glq r l))) e - (∑ q ∈ range NW, ip w1 (fO (wi q)) e ^ 2) / tiny - ∑ k ∈ range NF1, f1c m k * hT (spu (f1k k)) (spj (f1k k)) g g := by
    have a : ∑ r ∈ range NW, y r * ∑ l ∈ range (gln r), glv r l * ip w1 (fO (wi (glq r l))) e = S2 NW fun p q => y p * (∑ l ∈ range (gln p), glv p l * PD (glq p l) q) * y q := sum_congr rfl fun p h => by
      --> p : ℕ;  h : p ∈ range NW
      --> ⊢ y p * ∑ l ∈ range (gln p), glv p l * ((ip w1) (fO (wi (glq p l)))) e = ∑ q ∈ range NW, (fun p q => (y p * ∑ l ∈ range (gln p), glv p l * PD (glq p l) q) * y q) p q
      rw [sum_congr rfl fun l k => by rw [z _ ((F.wi p (mem_range.1 h)).2 l (mem_range.1 k))]]; simp only [mul_sum, sum_mul, mul_assoc]; /-> ⊢ ∑ x ∈ range (gln p), ∑ i ∈ range NW, y p * (glv p x * (PD (glq p x) i * y i)) = ∑ x ∈ range NW, ∑ x_1 ∈ range (gln p), y p * (glv p x_1 * (PD (glq p x_1) x * y x)) -/ exact sum_comm
    have b : ∑ q ∈ range NW, ip w1 (fO (wi q)) e ^ 2 = S2 NW fun p q => y p * (∑ r ∈ range NW, PD r p * PD r q) * y q := by
      simp only [mul_sum, sum_mul, S2_sum]; /-> ⊢ ∑ q ∈ range NW, ((ip w1) (fO (wi q))) e ^ 2 = ∑ i ∈ range NW, S2 NW fun p q => y p * (PD i p * PD i q) * y q -/ exact sum_congr rfl fun r h => by rw [z r (mem_range.1 h), sq, sum_mul_sum]; /-> r : ℕ;  h : r ∈ range NW  ⊢ ∑ i ∈ range NW, ∑ j ∈ range NW, PD r i * y i * (PD r j * y j) = S2 NW fun p q => y p * (PD r p * PD r q) * y q -/ exact S2_congr fun _ _ _ _ => by ring
    have c : ∑ k ∈ range NF1, f1c m k * hT (spu (f1k k)) (spj (f1k k)) g g = S2 NW fun p q => y p * (∑ k ∈ range NF1, f1c m k * OM (f1k k) (NO + p) (NO + q)) * y q := by
      simp only [mul_sum, sum_mul, S2_sum]; refine sum_congr rfl fun k h => ?_
      --> k : ℕ;  h : k ∈ range NF1
      --> ⊢ … = S2 NW fun p q => y p * (f1c m k * OM (f1k k) (NO + p) (NO + q)) * y q
      rw [hg, t1_t1, ← S2_mul]; /-> ⊢ (S2 NW fun p q => f1c m k * (y p * ((hT (spu (f1k k)) (spj (f1k k))) (fO (NO + p))) (fO (NO + q)) * y q)) = … -/ exact S2_congr fun p a q b => by rw [OM_sp' F (F.f1k k (mem_range.1 h)).1 (F.f1k k (mem_range.1 h)).2.1 (la a) (la b)]; /-> p : ℕ;  a : p < NW;  q : ℕ;  b : q < NW  ⊢ f1c m k * (y p * OM (f1k k) (NO + p) (NO + q) * y q) = y p * (f1c m k * OM (f1k k) (NO + p) (NO + q)) * y q -/ ring
    rw [a, b, c, ← S2, hg, t1_t1, t1_t1, t1_t1, div_eq_inv_mul, ← sub_nonneg]; simp only [← S2_mul, ← S2_add, ← S2_sub]
    exact (F.psdH m hm y).trans_eq (S2_congr fun p a q b => by dsimp only; rw [OM_h F (la a) (la b), OM_0 F (la a) (la b), OM_1 F (la a) (la b), PW]; /-> p : ℕ;  a : p < NW;  q : ℕ;  b : q < NW  ⊢ (long) -/ ring)
  have he : H1 e e = q1 Tp e e + ip UU e e := rfl
  generalize Fq _ (g + e) (g + e) = w at sp ⊢
  --> w : ℝ
  --> sp : w ≤ ∑ x ∈ range NF1, f1c m x * ((hT (spu (f1k x)) (spj (f1k x))) g) g + 2 * th0 * (cN * ((ip w1) g) g + ((q1 Tp) g) g) + ((1 - par 15 - 72 * par 8) * ((q1 Tp) e) e + (kap - par 14) * ((ip w1) e) e - (((Fq vp) e) e + ((Fq (vh 4)) e) e))
  --> ⊢ (S2 NW fun p q => y p * hlw m p q * y q) ≤ (H1 (g + e)) (g + e) + kap * ((ip w1) (g + e)) (g + e) - w
  simp only [map_add, LinearMap.add_apply, H1_symm e g, ip_symm w1 e g]; /-> ⊢ … ≤ (H1 g) g + (H1 g) e + ((H1 g) e + (H1 e) e) + kap * (((ip w1) g) g + ((ip w1) g) e + (((ip w1) g) e + ((ip w1) e) e)) - w -/ linarith only [P, sp, r1, u1, u2, he]

variable {n : ℕ} {b : ℕ → S1} (hb : Ex n b)
include hb

lemma one_class {c1 c2 c3 : ℕ} (h1 : c1 < 7) (h2 : c2 < 7) (h3 : c3 < 7) (x : V1) :
    ∑ p ∈ range n, (dc (gcl p) c1 c2 c3 - kap) * x p ^ 2 + Fq (vgap (mid c1 c2 c3)) (t1 n b x) (t1 n b x) + th1 * bnd (NG + 1) (t1 n b x) ≤
      ∑ p ∈ range n, x p * ∑ q ∈ range n, (Hm b p q - mk2 (XX 0 c1) p q - mk2 (XX 1 c2) p q - mk2 (XX 1 c3) p q) * x q := by
  have hm : mid c1 c2 c3 < 27 := by unfold mid; /-> ⊢ 9 * min c1 2 + 3 * min c2 2 + min c3 2 < 27 -/ omega
  obtain ⟨d6, P⟩ := F.dcl c1 h1 c2 h2 c3 h3
  --> d6 : dcl 6 c1 c2 c3 ≤ 0
  --> P : psd NO fun p q => HL (mid c1 c2 c3) p q - XX 0 c1 p q - XX 1 c2 p q - XX 1 c3 p q - if p = q then dcl (gc p) c1 c2 c3 else 0
  simp only [dc]; generalize mid c1 c2 c3 = m at *
  --> m : ℕ;  hm : m < 27;  P : psd NO fun p q => HL m p q - XX 0 c1 p q - XX 1 c2 p q - XX 1 c3 p q - …
  --> ⊢ ∑ p ∈ range n, (dcl (gcl p) c1 c2 c3 - mu0 m - kap) * x p ^ 2 + ((Fq (vgap m)) (t1 n b x)) (t1 n b x) + th1 * bnd (NG + 1) (t1 n b x) ≤ …
  have a := one_lower F hm (t1 n b x) (Submodule.sum_mem _ fun r k => Submodule.smul_mem _ _ (hb.ji r k))
  --> a : (S2 NW fun p q => ((ip w1) (fO (wi p))) (t1 n b x) * hlw m p q * ((ip w1) (fO (wi q))) (t1 n b x)) ≤ (H1 (t1 n b x)) (t1 n b x) + kap * ((ip w1) (t1 n b x)) (t1 n b x) - ((Fq fun i => if i = NG + 1 then th0 else vg m i) (t1 n b x)) (t1 n b x)
  have e1 : S2 NW (fun p q => ip w1 (fO (wi p)) (t1 n b x) * hlw m p q * ip w1 (fO (wi q)) (t1 n b x)) = S2 NO fun p q => x p * HL m p q * x q := by
    have : ∀ p q, x p * HL m p q * x q = S2 NW fun r s => if wi r = p then if wi s = q then x p * hlw m r s * x q else 0 else 0 := by intro p q; /-> p q : ℕ -/ simp [HL, S2, mul_sum, sum_mul]
    simp only [this]; rw [S2_S2]; refine S2_congr fun r hr s hs => ?_
    --> r : ℕ;  hr : r < NW;  s : ℕ;  hs : s < NW
    --> ⊢ ((ip w1) (fO (wi r))) (t1 n b x) * hlw m r s * ((ip w1) (fO (wi s))) (t1 n b x) = S2 NO fun p q => if wi r = p then if wi s = q then x p * hlw m r s * x q else 0 else 0
    rcases F.hl m hm r hr s hs with ⟨u, v⟩ | u
    --> u : wi r < NO;  v : wi s < NO
    · rw [← hb.eq _ u, ← hb.eq _ v, hb.co _ (u.trans_le hb.le), hb.co _ (v.trans_le hb.le)]; /-> ⊢ x (wi r) * hlw m r s * x (wi s) = … -/ simp [S2, u, v]
    --> u : hlw m r s = 0
    · simp [u]
  have e2 : ∀ f, Fq (vgap m) f f + th1 * bnd (NG + 1) f = Fq (fun i => if i = NG + 1 then th0 else vg m i) f f + mu0 m * ip w1 f f := fun f => by
    --> f : S1
    --> ⊢ ((Fq (vgap m)) f) f + th1 * bnd (NG + 1) f = ((Fq fun i => if i = NG + 1 then th0 else vg m i) f) f + mu0 m * ((ip w1) f) f
    rw [← ip_F1, ← ip_const]; simp only [bnd, Fq, q1_def]
    --> ⊢ ((ip fun p => stp (vgap m) (Tp p)) (F1 f)) (F1 f) + th1 * ((ip fun p => stp (fun l => if l = NG + 1 then 1 else 0) (Tp p)) (F1 f)) (F1 f) = ((ip fun p => stp (fun i => if i = NG + 1 then th0 else vg m i) (Tp p)) (F1 f)) (F1 f) + ((ip fun x => mu0 m) (F1 f)) (F1 f)
    rw [← ip_cmul (stp_adm Tp_adm _), ← ip_add (stp_adm Tp_adm _) ((stp_adm Tp_adm _).cmul _), ← ip_add (stp_adm Tp_adm _) (Adm.const _)]
    --> ⊢ ((ip fun x => stp (vgap m) (Tp x) + th1 * stp … (Tp x)) (F1 f)) (F1 f) = ((ip fun x => stp … (Tp x) + mu0 m) (F1 f)) (F1 f)
    congr 3; ext p; simp only [stp, vgap, if_neg (idx_lt _).ne, if_true]; /-> p : Space  ⊢ mu0 m + vg m (idx (Tp p)) + (th0 - th1) * (cN + Tp p) + th1 * (0 + 1 * (cN + Tp p)) = vg m (idx (Tp p)) + th0 * (cN + Tp p) + mu0 m -/ ring
  have p := P x; rw [← S2, ← S2_cut hb.le] at p
  --> p : 0 ≤ S2 n fun p q => if p < NO ∧ q < NO then x p * (fun p q => HL m p q - XX 0 c1 p q - XX 1 c2 p q - XX 1 c3 p q - if p = q then dcl (gc p) c1 c2 c3 else 0) p q * x q else 0
  rw [e1, ← S2_cut hb.le, t1_t1 H1] at a
  --> a : (S2 n fun p q => if p < NO ∧ q < NO then x p * HL m p q * x q else 0) ≤ (S2 n fun p q => x p * (H1 (b p)) (b q) * x q) + … - …
  rw [add_assoc, e2]; rw [hb.t1] at a ⊢
  --> a : … ≤ … + kap * ∑ p ∈ range n, x p * x p - …
  --> ⊢ … + (((Fq fun i => if i = NG + 1 then th0 else vg m i) (t1 n b x)) (t1 n b x) + mu0 m * ∑ p ∈ range n, x p * x p) ≤ …
  suffices S2 n (fun p q => if p < NO ∧ q < NO then x p * (HL m p q - XX 0 c1 p q - XX 1 c2 p q - XX 1 c3 p q - if p = q then dcl (gc p) c1 c2 c3 else 0) * x q else 0)
    - S2 n (fun p q => if p < NO ∧ q < NO then x p * HL m p q * x q else 0) + S2 n (fun p q => x p * H1 (b p) (b q) * x q) + (kap + mu0 m) * ∑ p ∈ range n, x p * x p
    + ∑ p ∈ range n, (dcl (gcl p) c1 c2 c3 - mu0 m - kap) * x p ^ 2 ≤ ∑ p ∈ range n, x p * ∑ q ∈ range n, (Hm b p q - mk2 (XX 0 c1) p q - mk2 (XX 1 c2) p q - mk2 (XX 1 c3) p q) * x q by linarith only [this, a, p]
  rw [← S2_sub, ← S2_add, S2, mul_sum, ← sum_add_distrib, ← sum_add_distrib]; refine sum_le_sum fun p hp => ?_
  --> p : ℕ;  hp : p ∈ range n
  --> ⊢ ∑ q ∈ range n, (((if p < NO ∧ q < NO then … else 0) - …) + x p * (H1 (b p)) (b q) * x q) + (kap + mu0 m) * (x p * x p) + … ≤ …
  rw [sum_congr rfl (g := fun q => x p * ((Hm b p q - mk2 (XX 0 c1) p q - mk2 (XX 1 c2) p q - mk2 (XX 1 c3) p q) * x q) - if p = q then if p < NO then dcl (gc p) c1 c2 c3 * x p * x q else 0 else 0) fun q _ => by
    --> q : ℕ;  x✝ : q ∈ range n
    --> ⊢ … + x p * (H1 (b p)) (b q) * x q = x p * (… * x q) - if p = q then if p < NO then dcl (gc p) c1 c2 c3 * x p * x q else 0 else 0
    simp only [mk2, Hm]; split_ifs <;> first | omega | ring, sum_sub_distrib, ← mul_sum, sum_ite_eq, if_pos hp, gcl]
  --> ⊢ (x p * ∑ i ∈ range n, (Hm b p i - mk2 (XX 0 c1) p i - mk2 (XX 1 c2) p i - mk2 (XX 1 c3) p i) * x i - if p < NO then dcl (gc p) c1 c2 c3 * x p * x p else 0) + (kap + mu0 m) * (x p * x p) + (dcl (if p < NO then gc p else 6) c1 c2 c3 - mu0 m - kap) * x p ^ 2 ≤ …
  split_ifs <;> nlinarith only [d6, sq_nonneg (x p)]

lemma pair_lower {k : ℕ} (hk : k < 2) (y : V2) (hy : k = 0 → ∀ p q, y q p = -y p q) :
    0 ≤ S2 n fun p q => y p q * (ap2 n b y p q + par 7 * y p q + ∑ r ∈ range n, mk2 (XX k (gcl q)) p r * y r q + ∑ r ∈ range n, mk2 (XX k (gcl p)) q r * y p r) := by
  have B := fun {m l} (h : m ∈ range NBL) (k : l ∈ range (bl m)) => F.bp m (mem_range.1 h) l (mem_range.1 k)
  --> B : ∀ {m l : ℕ}, m ∈ range NBL → l ∈ range (bl m) → bp m l < NO ∧ bq m l < NO ∧ gc (bp m l) < 5 ∧ gc (bq m l) < 5 ∧ mo (bp m l) + mo (bq m l) = BM0 + m ∧ bx (bp m l) (bq m l) = l
  have RI : ∀ f : V2, (∀ p q, ¬(gc p < 5 ∧ gc q < 5) → f p q = 0) → S2 NO f = ∑ m ∈ range NBL, ∑ l ∈ range (bl m), f (bp m l) (bq m l) := fun f h => by
    --> f : V2;  h : ∀ (p q : ℕ), ¬(gc p < 5 ∧ gc q < 5) → f p q = 0
    --> ⊢ S2 NO f = ∑ m ∈ range NBL, ∑ l ∈ range (bl m), f (bp m l) (bq m l)
    rw [S2, ← sum_product', sum_sigma']
    --> ⊢ ∑ x ∈ range NO ×ˢ range NO, f x.1 x.2 = ∑ x ∈ (range NBL).sigma fun m => range (bl m), f (bp x.fst x.snd) (bq x.fst x.snd)
    refine (sum_of_injOn (fun x : (_ : ℕ) × ℕ => (bp x.1 x.2, bq x.1 x.2)) ?_ ?_ ?_ fun _ _ => rfl).symm
    --> ⊢ Set.InjOn (fun x => (bp x.fst x.snd, bq x.fst x.snd)) ↑((range NBL).sigma fun m => range (bl m))
    · rintro ⟨m, l⟩ a ⟨m', l'⟩ a' e; simp only [coe_sigma, Set.mem_sigma_iff, mem_coe, Prod.mk.injEq] at a a' e
      --> m l m' l' : ℕ;  a : m ∈ range NBL ∧ l ∈ range (bl m);  a' : m' ∈ range NBL ∧ l' ∈ range (bl m')
      --> e : bp m l = bp m' l' ∧ bq m l = bq m' l'  ⊢ ⟨m, l⟩ = ⟨m', l'⟩
      have u := B a.1 a.2; have v := B a'.1 a'.2; rw [e.1, e.2] at u; /-> u : bp m' l' < NO ∧ bq m' l' < NO ∧ gc (bp m' l') < 5 ∧ gc (bq m' l') < 5 ∧ mo (bp m' l') + mo (bq m' l') = BM0 + m ∧ bx (bp m' l') (bq m' l') = l;  v : bp m' l' < NO ∧ bq m' l' < NO ∧ gc (bp m' l') < 5 ∧ gc (bq m' l') < 5 ∧ mo (bp m' l') + mo (bq m' l') = BM0 + m' ∧ bx (bp m' l') (bq m' l') = l' -/ congr <;> omega
    --> ⊢ Set.MapsTo (fun x => (bp x.fst x.snd, bq x.fst x.snd)) ↑((range NBL).sigma fun m => range (bl m)) ↑(range NO ×ˢ range NO)
    · rintro ⟨m, l⟩ a; simp only [coe_sigma, Set.mem_sigma_iff, mem_coe] at a; /-> m l : ℕ;  a : m ∈ range NBL ∧ l ∈ range (bl m)  ⊢ (fun x => (bp x.fst x.snd, bq x.fst x.snd)) ⟨m, l⟩ ∈ ↑(range NO ×ˢ range NO) -/ simp [B a.1 a.2]
    --> ⊢ ∀ i ∈ range NO ×ˢ range NO, i ∉ (fun x => (bp x.fst x.snd, bq x.fst x.snd)) '' ↑((range NBL).sigma fun m => range (bl m)) → f i.1 i.2 = 0
    · rintro ⟨p, q⟩ a c; simp only [mem_product, mem_range] at a; refine h _ _ fun g => c ?_
      --> p q : ℕ
      --> c : (p, q) ∉ (fun x => (bp x.fst x.snd, bq x.fst x.snd)) '' ↑((range NBL).sigma fun m => range (bl m))
      --> a : p < NO ∧ q < NO;  g : gc (p, q).1 < 5 ∧ gc (p, q).2 < 5
      --> ⊢ (p, q) ∈ (fun x => (bp x.fst x.snd, bq x.fst x.snd)) '' ↑((range NBL).sigma fun m => range (bl m))
      have := (F.bx p a.1 q a.2).resolve_left (not_not.2 g); /-> this : mo p + mo q - BM0 < NBL ∧ bx p q < bl (mo p + mo q - BM0) ∧ bp (mo p + mo q - BM0) (bx p q) = p ∧ bq (mo p + mo q - BM0) (bx p q) = q -/ exact ⟨⟨mo p + mo q - BM0, bx p q⟩, by simp [this], by simp [this]⟩
  have RB : ∀ f : V4, (∀ p q r s, mo p + mo q ≠ mo r + mo s → f p q r s = 0) → ∑ m ∈ range NBL, ∑ l ∈ range (bl m), ∑ m' ∈ range NBL, ∑ l' ∈ range (bl m'), f (bp m l) (bq m l) (bp m' l') (bq m' l')
      = ∑ m ∈ range NBL, S2 (bl m) fun l l' => f (bp m l) (bq m l) (bp m l') (bq m l') := fun f h => sum_congr rfl fun m a => sum_congr rfl fun l c =>
    sum_eq_single_of_mem m a fun m' a' ne => sum_eq_zero fun l' c' => h _ _ _ _ (by have := B a c; have := B a' c'; omega)
  obtain ⟨u, hu⟩ : ∃ u : V2, ∀ m c, ∑ l ∈ range (bl m), BB m l c * y (bp m l) (bq m l) = u m c := ⟨_, fun _ _ => rfl⟩
  obtain ⟨c, c0, hc⟩ : ∃ c : V2, (∀ p q, ¬(gc p < 5 ∧ gc q < 5) → c p q = 0) ∧ ∀ m ∈ range NBL, ∀ l ∈ range (bl m), c (bp m l) (bq m l) = ∑ i ∈ range (br m), BB m l i * u m i :=
    ⟨fun p q => if gc p < 5 ∧ gc q < 5 then ∑ i ∈ range (br (mo p + mo q - BM0)), BB (mo p + mo q - BM0) (bx p q) i * u (mo p + mo q - BM0) i else 0, fun p q h => if_neg h, fun m a l c => by simp only [B a c, and_self, if_true, Nat.add_sub_cancel_left]⟩
  have D := ip_dual adm1 (KV_adm 2) ((KV_adm 0).add (Adm.const (par 7))) (fun x => one_le_mono (a := KV 2 x) (b := KV 0 x + par 7)
    (sub_nonneg.1 (nn_cl (f := fun r => Kr 2 r * (Kr 0 r + par 7) - 1) (by fun_prop) (fun r hr => by have := radial_ok F.r56.1 hr; simp only [zero_div] at this; linarith only [this]) (norm_nonneg _)))
    (nn_cl (Kr_cont 2) (fun r hr => by simpa using radial_ok F.r56.2 hr) (norm_nonneg _)) le_rfl le_rfl) (t2 NO fO fO c) (t2 n b b y)
  --> D : 2 * ((ip w1) (t2 NO fO fO c)) (t2 n b b y) ≤ ((ip (KV 2)) (t2 NO fO fO c)) (t2 NO fO fO c) + ((ip fun x => KV 0 x + par 7) (t2 n b b y)) (t2 n b b y)
  rw [ip_add (KV_adm 0) (Adm.const _), ip_const, hb.toFam.t2, t2_l (ip (KV 0))] at D; simp only [← ap2_eq] at D
  --> D : … ≤ … + ((S2 n fun p q => y p q * ap2 n b y p q) + par 7 * S2 n fun p q => y p q * y p q)
  have d1 : ip w1 (t2 NO fO fO c) (t2 n b b y) = ∑ m ∈ range NBL, ∑ i ∈ range (br m), u m i * u m i := by
    rw [← hb.t2, hb.toFam.t2]; simp only [mk2, ite_mul, zero_mul]; rw [S2_cut hb.le, RI _ fun p q h => by rw [c0 p q h, zero_mul]]
    --> ⊢ ∑ m ∈ range NBL, ∑ l ∈ range (bl m), c (bp m l) (bq m l) * y (bp m l) (bq m l) = …
    refine sum_congr rfl fun m a => ?_
    --> m : ℕ;  a : m ∈ range NBL
    --> ⊢ ∑ l ∈ range (bl m), c (bp m l) (bq m l) * y (bp m l) (bq m l) = ∑ i ∈ range (br m), u m i * u m i
    rw [sum_congr rfl fun l d => by rw [hc m a l d, sum_mul], sum_comm]; /-> ⊢ ∑ y_1 ∈ range (br m), ∑ x ∈ range (bl m), BB m x y_1 * u m y_1 * y (bp m x) (bq m x) = ∑ i ∈ range (br m), u m i * u m i -/ exact sum_congr rfl fun i _ => by simp only [mul_right_comm _ (u m i), ← sum_mul, hu]
  have d2 : ip (KV 2) (t2 NO fO fO c) (t2 NO fO fO c) ≤ ∑ m ∈ range NBL, ∑ i ∈ range (br m), u m i * u m i := by
    have : ip (KV 2) (t2 NO fO fO c) (t2 NO fO fO c) = ∑ m ∈ range NBL, S2 (bl m) fun l l' => c (bp m l) (bq m l) * (c (bp m l') (bq m l') * VM 2 (bp m l) (bq m l) (bp m l') (bq m l')) := by
      rw [t2_l, RI _ fun p q h => by rw [c0 p q h, zero_mul], ← RB (fun p q r s => c p q * (c r s * VM 2 p q r s)) fun p q r s h => by simp [VM, h]]
      --> ⊢ ∑ m ∈ range NBL, ∑ l ∈ range (bl m), c (bp m l) (bq m l) * ((ip (KV 2)) ((p2 (fO (bp m l))) (fO (bq m l)))) (t2 NO fO fO c) = ∑ m ∈ range NBL, ∑ l ∈ range (bl m), ∑ m' ∈ range NBL, ∑ l' ∈ range (bl m'), c (bp m l) (bq m l) * (c (bp m' l') (bq m' l') * VM 2 (bp m l) (bq m l) (bp m' l') (bq m' l'))
      refine sum_congr rfl fun m a => sum_congr rfl fun l d => ?_
      --> m : ℕ;  a : m ∈ range NBL;  l : ℕ;  d : l ∈ range (bl m)
      --> ⊢ c (bp m l) (bq m l) * ((ip (KV 2)) ((p2 (fO (bp m l))) (fO (bq m l)))) (t2 NO fO fO c) = ∑ m' ∈ range NBL, ∑ l' ∈ range (bl m'), c (bp m l) (bq m l) * (c (bp m' l') (bq m' l') * VM 2 (bp m l) (bq m l) (bp m' l') (bq m' l'))
      rw [t2_r, RI _ fun p q h => by rw [c0 p q h, zero_mul]]; simp only [mul_sum]; refine sum_congr rfl fun m' a' => sum_congr rfl fun l' d' => ?_
      --> m' : ℕ;  a' : m' ∈ range NBL;  l' : ℕ;  d' : l' ∈ range (bl m')
      --> ⊢ c (bp m l) (bq m l) * (c (bp m' l') (bq m' l') * … ((p2 (fO (bp m' l'))) (fO (bq m' l')))) = …
      have x := B a d; have y := B a' d'; rw [OM_V F (by omega) x.1 x.2.1 y.1 y.2.1 (by omega) (by omega)]
    rw [this]; refine sum_le_sum fun m a => ?_
    --> m : ℕ;  a : m ∈ range NBL
    --> ⊢ (S2 (bl m) fun l l' => c (bp m l) (bq m l) * (c (bp m l') (bq m l') * VM 2 (bp m l) (bq m l) (bp m l') (bq m l'))) ≤ ∑ i ∈ range (br m), u m i * u m i
    have P := F.psdB m (mem_range.1 a) (u m)
    simp +contextual only [mul_sub, sub_mul, sum_sub_distrib, dl, mul_ite, ite_mul, mul_one, mul_zero, zero_mul, sum_ite_eq, if_true, sub_nonneg] at P
    --> P : ∑ x ∈ range (br m), ∑ x_1 ∈ range (br m), (u m x * ∑ l ∈ range (bl m), BB m l x * BR m x_1 l) * u m x_1 ≤ ∑ x ∈ range (br m), u m x * u m x
    refine le_trans (le_of_eq ?_) P
    --> ⊢ … = ∑ x ∈ range (br m), ∑ x_1 ∈ range (br m), (u m x * ∑ l ∈ range (bl m), BB m l x * BR m x_1 l) * u m x_1
    rw [S2_congr fun l d l' d' => by rw [hc m a l (mem_range.2 d), hc m a l' (mem_range.2 d'), sum_mul _ _ (VM _ _ _ _ _), sum_mul_sum, ← S2], S2_S2]
    --> ⊢ (S2 (br m) fun r s => S2 (bl m) fun p q => BB m p r * u m r * (BB m q s * u m s * VM 2 (bp m p) (bq m p) (bp m q) (bq m q))) = …
    refine S2_congr fun i _ j hj => ?_
    --> i : ℕ;  x✝ : i < br m;  j : ℕ;  hj : j < br m
    --> ⊢ (S2 (bl m) fun p q => BB m p i * u m i * (BB m q j * u m j * …)) = (u m i * ∑ l ∈ range (bl m), BB m l i * BR m j l) * u m j
    simp only [mul_sum, sum_mul]; refine sum_congr rfl fun l d => ?_
    --> l : ℕ;  d : l ∈ range (bl m)
    --> ⊢ ∑ q ∈ range (bl m), (fun p q => …) l q = u m i * (BB m l i * BR m j l) * u m j
    rw [BR, if_pos (⟨mem_range.1 d, hj⟩ : _ ∧ _)]; simp only [mul_sum, sum_mul]; /-> ⊢ ∑ x ∈ range (bl m), BB m l i * u m i * (BB m x j * u m j * VM 2 (bp m l) (bq m l) (bp m x) (bq m x)) = ∑ i_1 ∈ range (bl m), u m i * (BB m l i * (BV m l i_1 * BB m i_1 j)) * u m j -/ exact sum_congr rfl fun l' d' => by rw [BV, if_pos (⟨mem_range.1 d, mem_range.1 d'⟩ : _ ∧ _)]; /-> l' : ℕ;  d' : l' ∈ range (bl m)  ⊢ BB m l i * u m i * (BB m l' j * u m j * VM 2 (bp m l) (bq m l) (bp m l') (bq m l')) = u m i * (BB m l i * (VM 2 (bp m l) (bq m l) (bp m l') (bq m l') * BB m l' j)) * u m j -/ ring
  have d3 : S2 n (fun p q => y p q * (∑ r ∈ range n, mk2 (XX k (gcl q)) p r * y r q + ∑ r ∈ range n, mk2 (XX k (gcl p)) q r * y p r)) =
      ∑ m ∈ range NBL, S2 (bl m) fun l l' => y (bp m l) (bq m l) * XP2 k (bp m l) (bq m l) (bp m l') (bq m l') * y (bp m l') (bq m l') := by
    rw [S2_congr (g := fun p q => if p < NO ∧ q < NO then y p q * (∑ r ∈ range NO, XX k (gc q) p r * y r q + ∑ r ∈ range NO, XX k (gc p) q r * y p r) else 0) fun p _ q _ => by
      --> p : ℕ;  x✝¹ : p < n;  q : ℕ;  x✝ : q < n
      --> ⊢ … = if p < NO ∧ q < NO then y p q * (∑ r ∈ range NO, XX k (gc q) p r * y r q + ∑ r ∈ range NO, XX k (gc p) q r * y p r) else 0
      have x6 : ∀ p r, XX k 6 p r = 0 := by simp [XX]
      by_cases a : p < NO <;> by_cases c : q < NO <;> simp [mk2, gcl, a, c, x6, sum_cut hb.le], S2_cut hb.le,
      RI _ fun p q h => by rcases not_and_or.1 h with h | h <;> simp [XX, h],
      ← RB (fun p q r s => y p q * XP2 k p q r s * y r s) fun p q r s h => mul_eq_zero_of_left (mul_eq_zero_of_right _ (by unfold XP2 XX dl; grind)) _]
    --> ⊢ ∑ m ∈ range NBL, ∑ l ∈ range (bl m), y (bp m l) (bq m l) * (∑ r ∈ range NO, XX k (gc (bq m l)) (bp m l) r * y r (bq m l) + ∑ r ∈ range NO, XX k (gc (bp m l)) (bq m l) r * y (bp m l) r) = ∑ m ∈ range NBL, ∑ l ∈ range (bl m), ∑ m' ∈ range NBL, ∑ l' ∈ range (bl m'), y (bp m l) (bq m l) * XP2 k (bp m l) (bq m l) (bp m' l') (bq m' l') * y (bp m' l') (bq m' l')
    refine sum_congr rfl fun m a => sum_congr rfl fun l d => ?_
    --> m : ℕ;  a : m ∈ range NBL;  l : ℕ;  d : l ∈ range (bl m)
    --> ⊢ y (bp m l) (bq m l) * (∑ r ∈ range NO, XX k (gc (bq m l)) (bp m l) r * y r (bq m l) + ∑ r ∈ range NO, XX k (gc (bp m l)) (bq m l) r * y (bp m l) r) = ∑ m' ∈ range NBL, ∑ l' ∈ range (bl m'), y (bp m l) (bq m l) * XP2 k (bp m l) (bq m l) (bp m' l') (bq m' l') * y (bp m' l') (bq m' l')
    obtain ⟨hp, hq, gp, gq, -⟩ := B a d; generalize bp m l = p at *; generalize bq m l = q at *
    --> p : ℕ;  hp : p < NO;  gp : gc p < 5;  q : ℕ;  hq : q < NO;  gq : gc q < 5
    --> ⊢ y p q * (∑ r ∈ range NO, XX k (gc q) p r * y r q + ∑ r ∈ range NO, XX k (gc p) q r * y p r) = ∑ m' ∈ range NBL, ∑ l' ∈ range (bl m'), y p q * XP2 k p q (bp m' l') (bq m' l') * y (bp m' l') (bq m' l')
    rw [← RI (fun r s => y p q * XP2 k p q r s * y r s) fun r s h => mul_eq_zero_of_left (mul_eq_zero_of_right _ (by clear * - gp gq h; unfold XP2 XX dl; grind)) _]
    --> ⊢ … = S2 NO fun r s => y p q * XP2 k p q r s * y r s
    simp only [mul_assoc, S2_mul]; congr 1
    --> ⊢ … + … = S2 NO fun p_1 q_1 => XP2 k p q p_1 q_1 * y p_1 q_1
    by_cases k0 : k = 0
    --> k0 : k = 0
    · simp [XP2, S2, add_mul, sum_add_distrib, hp, hq, k0, dl, mul_add, hy k0 p q]
    --> k0 : ¬k = 0
    · simp [XP2, S2, add_mul, sum_add_distrib, hp, hq, k0]
  have d4 : 0 ≤ ∑ m ∈ range NBL, (∑ i ∈ range (br m), u m i * u m i + S2 (bl m) fun l l' => y (bp m l) (bq m l) * XP2 k (bp m l) (bq m l) (bp m l') (bq m l') * y (bp m l') (bq m l')) := sum_nonneg fun m a => by
    --> m : ℕ;  a : m ∈ range NBL
    --> ⊢ 0 ≤ ∑ i ∈ range (br m), u m i * u m i + S2 (bl m) fun l l' => y (bp m l) (bq m l) * XP2 k (bp m l) (bq m l) (bp m l') (bq m l') * y (bp m l') (bq m l')
    refine (F.psdX m (mem_range.1 a) k hk fun l => y (bp m l) (bq m l)).trans_eq ?_
    --> ⊢ ∑ i ∈ range (bl m), ∑ j ∈ range (bl m), y (bp m i) (bq m i) * (fun l m_1 => BL m (max l m_1) (min l m_1) + XP2 k (bp m l) (bq m l) (bp m m_1) (bq m m_1)) i j * y (bp m j) (bq m j) = …
    simp only [← hu, sum_mul_sum, ← S2.eq_1]; rw [← S2_sum, ← S2_add]; refine S2_congr fun l d l' d' => ?_
    --> l : ℕ;  d : l < bl m;  l' : ℕ;  d' : l' < bl m
    --> ⊢ y (bp m l) (bq m l) * (BL m (max l l') (min l l') + …) * y (bp m l') (bq m l') = ∑ i ∈ range (br m), BB m l i * y (bp m l) (bq m l) * (BB m l' i * y (bp m l') (bq m l')) + y (bp m l) (bq m l) * XP2 k (bp m l) (bq m l) (bp m l') (bq m l') * y (bp m l') (bq m l')
    rw [mul_add, add_mul, BL, if_pos (⟨min_le_max, max_lt d d'⟩ : _ ∧ _), mul_sum, sum_mul]; congr 1; refine sum_congr rfl fun i _ => ?_
    --> i : ℕ;  x✝ : i ∈ range (br m)
    --> ⊢ y (bp m l) (bq m l) * (BB m (max l l') i * BB m (min l l') i) * y (bp m l') (bq m l') = …
    rcases le_total l l' with h | h <;> simp only [h, max_eq_left, max_eq_right, min_eq_left, min_eq_right] <;> ring
  rw [sum_add_distrib, ← d3] at d4; simp only [mul_add, S2_add, mul_left_comm _ (par 7), S2_mul] at d4 ⊢
  --> d4 : 0 ≤ ∑ x ∈ range NBL, ∑ i ∈ range (br x), u x i * u x i + ((S2 n fun p q => y p q * ∑ r ∈ range n, mk2 (XX k (gcl q)) p r * y r q) + S2 n fun p q => y p q * ∑ r ∈ range n, mk2 (XX k (gcl p)) q r * y p r)
  --> ⊢ 0 ≤ (((S2 n fun p q => y p q * ap2 n b y p q) + par 7 * S2 n fun p q => y p q * y p q) + S2 n fun p q => y p q * …) + S2 n fun p q => y p q * …
  linarith only [D, d1, d2, d4]

end


def S4 (n : ℕ) (f : V4) : ℝ := S2 n fun r s => S2 n fun p q => f p q r s

def S3 (n : ℕ) (f : ℕ → V2) : ℝ := S2 n fun r s => ∑ q ∈ range n, f q r s

section
variable {n : ℕ}

lemma S4_add (f g : V4) : S4 n (fun p q r s => f p q r s + g p q r s) = S4 n f + S4 n g := by simp only [S4, S2_add]

lemma S4_sub (f g : V4) : S4 n (fun p q r s => f p q r s - g p q r s) = S4 n f - S4 n g := by simp only [S4, S2_sub]

lemma S4_mul (c : ℝ) (f : V4) : S4 n (fun p q r s => c * f p q r s) = c * S4 n f := by simp only [S4, S2_mul]

lemma S4_sum (t : Finset ℕ) (f : ℕ → V4) : S4 n (fun p q r s => ∑ i ∈ t, f i p q r s) = ∑ i ∈ t, S4 n (f i) := by simp only [S4, S2_sum]

@[simp] lemma S4_zero : S4 n (fun _ _ _ _ => 0) = 0 := by simp [S4]

lemma S4_le {f g : V4} (h : ∀ p q r s, f p q r s ≤ g p q r s) : S4 n f ≤ S4 n g := S2_le fun _ _ _ _ => S2_le fun _ _ _ _ => h _ _ _ _

lemma S4_congr {f g : V4} (h : ∀ p q r s, f p q r s = g p q r s) : S4 n f = S4 n g := by simp only [S4, h]

lemma S4_nn {f : V4} (h : ∀ p q r s, 0 ≤ f p q r s) : 0 ≤ S4 n f := S4_zero.ge.trans (S4_le h)

lemma S4_S3 (f : V4) : S4 n f = S3 n fun q r s => ∑ p ∈ range n, f p q r s := S2_congr fun _ _ _ _ => sum_comm

lemma S3_le {f g : ℕ → V2} (h : ∀ q r s, f q r s ≤ g q r s) : S3 n f ≤ S3 n g := S2_le fun _ _ _ _ => sum_le_sum fun _ _ => h _ _ _

lemma S3_add (f g : ℕ → V2) : S3 n (fun q r s => f q r s + g q r s) = S3 n f + S3 n g := by simp only [S3, sum_add_distrib, S2_add]

lemma S3_mul (c : ℝ) (f : ℕ → V2) : S3 n (fun q r s => c * f q r s) = c * S3 n f := by simp only [S3, ← mul_sum, S2_mul]

lemma S3_12 (f : ℕ → V2) : S3 n (fun q r s => f r q s) = S3 n f := (S2_comm _ _).trans ((sum_congr rfl fun _ _ => sum_comm).trans (S2_comm _ _).symm)

lemma S3_23 (f : ℕ → V2) : S3 n (fun q r s => f q s r) = S3 n f := S2_comm _ _

lemma S4_12 (f : V4) : S4 n (fun p q r s => f q p r s) = S4 n f := S2_congr fun _ _ _ _ => S2_comm _ _

lemma S4_34 (f : V4) : S4 n (fun p q r s => f p q s r) = S4 n f := S2_comm _ _

lemma S4_fl (f : V4) : S4 n (fun p q r s => f r s p q) = S4 n f := S2_S2 _ _ _

lemma S4_23 (f : V4) : S4 n (fun p q r s => f p r q s) = S4 n f := by rw [S4_S3, S4_S3]; /-> ⊢ (S3 n fun q r s => ∑ p ∈ range n, f p r q s) = S3 n fun q r s => ∑ p ∈ range n, f p q r s -/ exact S3_12 _

def av8 (f : V4) : V4 := fun p q r s => f p q r s + f q p r s + f p q s r + f q p s r + f r s p q + f s r p q + f r s q p + f s r q p

lemma S4_av8 (f : V4) : S4 n (av8 f) = 8 * S4 n f := by
  have a := S4_12 (n := n) f; have b := S4_34 (n := n) f; have c := S4_34 (n := n) fun p q r s => f q p r s
  --> a : (S4 n fun p q r s => f q p r s) = S4 n f;  b : (S4 n fun p q r s => f p q s r) = S4 n f
  --> c : (S4 n fun p q r s => f q p s r) = S4 n fun p q r s => f q p r s
  unfold av8; simp only [S4_add]
  --> ⊢ (((((((S4 n f + S4 n fun p q => f q p) + S4 n fun p q r s => f p q s r) + S4 n fun p q r s => f q p s r) + S4 n fun p q r s => f r s p q) + S4 n fun p q r s => f s r p q) + S4 n fun p q r s => f r s q p) + S4 n fun p q r s => f s r q p) = 8 * S4 n f
  linarith [S4_fl (n := n) f, S4_fl (n := n) fun p q r s => f q p r s, S4_fl (n := n) fun p q r s => f p q s r, S4_fl (n := n) fun p q r s => f q p s r]

lemma S4_kle {f g : V4} (h : ∀ p q r s, f p q r s + f q p s r + f r s p q + f s r q p = g p q r s + g q p s r + g r s p q + g s r q p) : S4 n f = S4 n g := by
  have k : ∀ f : V4, S4 n (fun p q r s => f p q r s + f q p s r + f r s p q + f s r q p) = 4 * S4 n f := fun f => by
    --> h : ∀ (p q r s : ℕ), f✝ p q r s + f✝ q p s r + f✝ r s p q + f✝ s r q p = …
    --> ⊢ (S4 n fun p q r s => f p q r s + f q p s r + f r s p q + f s r q p) = 4 * S4 n f
    simp only [S4_add]; /-> ⊢ (((S4 n f + S4 n fun p q r s => f q p s r) + S4 n fun p q r s => f r s p q) + S4 n fun p q r s => f s r q p) = 4 * S4 n f -/ linarith [S4_12 (n := n) f, S4_34 (n := n) fun p q r s => f q p r s, S4_fl (n := n) f, S4_fl (n := n) fun p q r s => f q p s r]
  have := S4_congr (n := n) h; rw [k, k] at this; /-> this : 4 * S4 n f = 4 * S4 n g -/ linarith

lemma S4_prod (f g : V2) : S4 n (fun p q r s => f p q * g r s) = S2 n f * S2 n g := by simp only [S4, S2, ← sum_mul, ← mul_sum]

end

structure Pau (σ : ℝ) (z : V4) : Prop where
  a : ∀ p q r s, z q p r s = -z p q r s
  f : ∀ p q r s, z r s p q = σ * z p q r s
  s : σ = 1 ∨ σ = -1

lemma Pau.b {σ : ℝ} {z : V4} (h : Pau σ z) (p q r s : ℕ) : z p q s r = -z p q r s := by rw [h.f s r, h.a r s, h.f r s p q]; /-> ⊢ σ * -z r s p q = -(σ * z r s p q) -/ ring

lemma Pau.av8 {σ : ℝ} {z : V4} (h : Pau σ z) (n : ℕ) (w : V4) : S4 n (fun p q r s => w p q r s * z p q r s ^ 2) = S4 n fun p q r s => av8 w p q r s / 8 * z p q r s ^ 2 := by
  apply mul_left_cancel₀ (show (8:ℝ) ≠ 0 by norm_num); rw [← S4_av8, ← S4_mul]; refine S4_congr fun p q r s => ?_
  --> p q r s : ℕ
  --> ⊢ Pf.av8 (fun p q r s => w p q r s * z p q r s ^ 2) p q r s = 8 * (Pf.av8 w p q r s / 8 * z p q r s ^ 2)
  simp only [Pf.av8]; rw [h.f p q r s, h.f p q s r, h.f q p r s, h.f q p s r, h.a p q r s, h.a p q s r, h.b p q r s]
  --> ⊢ w p q r s * z p q r s ^ 2 + w q p r s * (-z p q r s) ^ 2 + w p q s r * (-z p q r s) ^ 2 + w q p s r * (- -z p q r s) ^ 2 + w r s p q * (σ * z p q r s) ^ 2 + w s r p q * (σ * -z p q r s) ^ 2 + w r s q p * (σ * -z p q r s) ^ 2 + w s r q p * (σ * - -z p q r s) ^ 2 = 8 * ((w p q r s + w q p r s + w p q s r + w q p s r + w r s p q + w s r p q + w r s q p + w s r q p) / 8 * z p q r s ^ 2)
  rcases h.s with e | e <;> rw [e] <;> ring

structure Kle (w : V4) : Prop where
  a : ∀ p q r s, w q p s r = w p q r s
  f : ∀ p q r s, w r s p q = w p q r s

def arr (k : ℕ) (z : V4) : V4 := fun p q r s => if k = 0 then z p q r s else z p r q s

lemma Pau.kle {z : V4} (h : Pau 1 z) (k : ℕ) : Kle (arr k z) := by
  have a : ∀ p q r s, z q p s r = z p q r s := fun p q r s => by rw [h.a, h.b, neg_neg]
  have b : ∀ p q r s, z r s p q = z p q r s := fun p q r s => by rw [h.f, one_mul]
  constructor <;> intro p q r s <;> simp only [arr] <;> split_ifs <;> first | exact a _ _ _ _ | exact b _ _ _ _

lemma S4_arr (n k : ℕ) (y z : V4) : S4 n (fun p q r s => y p q r s * arr k z p q r s) = S4 n fun p q r s => arr k y p q r s * z p q r s := by
  by_cases h : k = 0 <;> simp only [arr, h, if_true, if_false]; /-> h : ¬k = 0  ⊢ (S4 n fun p q r s => y p q r s * z p r q s) = S4 n fun p q r s => y p r q s * z p q r s -/ exact (S4_23 _).symm

def Sy (x : V4) : V4 := fun p q r s => (x p q r s - x q p r s - x p q s r + x q p s r + x r s p q - x s r p q - x r s q p + x s r q p) / 8

lemma Sy_pau (x : V4) : Pau 1 (Sy x) := ⟨fun _ _ _ _ => by unfold Sy; ring, fun _ _ _ _ => by unfold Sy; ring, Or.inl rfl⟩

lemma Pau.Sy {z : V4} (h : Pau 1 z) (n : ℕ) (x : V4) : S4 n (fun p q r s => z p q r s * Sy x p q r s) = S4 n fun p q r s => z p q r s * x p q r s := by
  symm; apply mul_left_cancel₀ (show (8:ℝ) ≠ 0 by norm_num); rw [← S4_av8, ← S4_mul]; refine S4_congr fun p q r s => ?_
  --> p q r s : ℕ
  --> ⊢ Pf.av8 (fun p q r s => z p q r s * x p q r s) p q r s = 8 * (z p q r s * Pf.Sy x p q r s)
  simp only [Pf.av8, Pf.Sy]; rw [h.f p q r s, h.f p q s r, h.f q p r s, h.f q p s r, h.a p q r s, h.a p q s r, h.b p q r s]; /-> ⊢ z p q r s * x p q r s + -z p q r s * x q p r s + -z p q r s * x p q s r + - -z p q r s * x q p s r + 1 * z p q r s * x r s p q + 1 * -z p q r s * x s r p q + 1 * -z p q r s * x r s q p + 1 * - -z p q r s * x s r q p = 8 * (z p q r s * ((x p q r s - x q p r s - x p q s r + x q p s r + x r s p q - x s r p q - x r s q p + x s r q p) / 8)) -/ ring

def Hop (n : ℕ) (b : ℕ → S1) (z : V4) : V4 := fun p q r s => Kop n b (z · · r s) p q + Kop n b (z p q) r s +
  (ap2 n b (z · q · s) p r + ap2 n b (z · q r ·) p s + ap2 n b (z p · · s) q r + ap2 n b (z p · r ·) q s)

section
variable {n : ℕ} {b : ℕ → S1}

lemma ap2_mul (c : ℝ) (G : V2) (p q : ℕ) : ap2 n b (fun r s => c * G r s) p q = c * ap2 n b G p q := by simp only [ap2, ← S2_mul, mul_left_comm]

lemma ap2_mul' (c : ℝ) (G : V2) (p q : ℕ) : ap2 n b (fun r s => G r s * c) p q = ap2 n b G p q * c := by simp only [mul_comm _ c, ap2_mul]

lemma ap2_sym {G G' : V2} {c : ℝ} (h : ∀ r s, G' s r = c * G r s) (p q : ℕ) : ap2 n b G' q p = c * ap2 n b G p q := by
  rw [← ap2_sw]; /-> ⊢ ap2 n b (fun p q => G' q p) p q = c * ap2 n b G p q -/ simp only [h, ap2_mul]

lemma ap2_cg {G G' : V2} {c : ℝ} (h : ∀ r s, G' r s = c * G r s) (p q : ℕ) : ap2 n b G' p q = c * ap2 n b G p q := by
  rw [← ap2_mul, funext₂ h]

lemma sum_cg {A x y : V1} {c : ℝ} (h : ∀ r, x r = c * y r) : ∑ r ∈ range n, A r * x r = c * ∑ r ∈ range n, A r * y r := by simp only [h, mul_sum, mul_left_comm]

lemma Hop_arr (k : ℕ) (z : V4) : Hop n b (arr k z) = arr k (Hop n b z) := by
  ext p q r s; unfold arr; by_cases h : k = 0 <;> simp only [h, if_true, if_false]
  --> p q r s : ℕ;  h : ¬k = 0  ⊢ Hop n b (fun p q r s => z p r q s) p q r s = Hop n b z p r q s
  simp only [Hop, Kop]; rw [ap2_sw n b (z p · · s) r q]; ring

lemma Hop_pau {σ : ℝ} {z : V4} (h : Pau σ z) : Pau σ (Hop n b z) := by
  refine ⟨fun p q r s => ?_, fun p q r s => ?_, h.s⟩ <;> simp only [Hop, Kop]
  --> p q r s : ℕ  ⊢ (long)
  · have a : ∀ p q r s, z q p r s = -1 * z p q r s := fun p q r s => by rw [h.a p q]; /-> ⊢ -z p q r s = -1 * z p q r s -/ ring
    rw [sum_cg fun i => a p i r s, sum_cg fun i => a i q r s, sum_cg fun i => a p q i s, sum_cg fun i => a p q r i, ap2_sym (G' := (z · · r s)) (fun i j => a i j r s) p q, ap2_cg (a p q) r s,
      ap2_cg (fun i j => a p i j s) q r, ap2_cg (fun i j => a p i r j) q s, ap2_cg (fun i j => a i q j s) p r, ap2_cg (fun i j => a i q r j) p s]; ring
  --> p q r s : ℕ  ⊢ (long)
  · have a := h.f
    --> a : ∀ (p q r s : ℕ), z r s p q = σ * z p q r s  ⊢ (long)
    rw [sum_cg fun i => a p i r s, sum_cg fun i => a i q r s, sum_cg fun i => a p q i s, sum_cg fun i => a p q r i, ap2_cg (fun i j => a i j r s) p q, ap2_cg (a p q) r s,
      ap2_sym (G' := (z · s p ·)) (fun i j => a p i j s) q r, ap2_sym (G' := (z r · p ·)) (fun i j => a p i r j) q s, ap2_sym (G' := (z · s · q)) (fun i j => a i q j s) p r, ap2_sym (G' := (z r · · q)) (fun i j => a i q r j) p s]; ring

lemma H_red {σ : ℝ} {y z : V4} (hy : Pau σ y) (hz : Pau σ z) : S4 n (fun p q r s => z p q r s * Hop n b y p q r s) =
    4 * S4 n (fun p q r s => z p q r s * ∑ i ∈ range n, Hm b p i * y i q r s) + 2 * S4 n (fun p q r s => z p q r s * ap2 n b (y · · r s) p q)
      + 4 * S4 n fun p q r s => z p r q s * ap2 n b (y · r · s) p q := by
  rw [← S4_23 fun p q r s => z p r q s * ap2 n b (y · r · s) p q]; simp only [← S4_mul, ← S4_add]
  --> ⊢ … = S4 n fun p q r s => 4 * (z p q r s * ∑ i ∈ range n, Hm b p i * y i q r s) + 2 * (z p q r s * …) + 4 * (z p q r s * ap2 n b (fun x1 x2 => y x1 q x2 s) p r)
  symm; apply mul_left_cancel₀ (show (8:ℝ) ≠ 0 by norm_num); rw [← S4_av8, ← S4_mul]; refine S4_congr fun p q r s => ?_
  --> p q r s : ℕ  ⊢ av8 (fun p q r s => …) p q r s = 8 * (z p q r s * Hop n b y p q r s)
  have a1 : ∀ p q r s, y q p r s = -1 * y p q r s := fun p q r s => by rw [hy.a p q]; /-> ⊢ -y p q r s = -1 * y p q r s -/ ring
  have a2 : ∀ p q r s, y p q s r = -1 * y p q r s := fun p q r s => by rw [hy.b p q r s]; ring
  have a3 : ∀ p q r s, y q p s r = 1 * y p q r s := fun p q r s => by rw [a1 p q, a2 p q r s]; /-> ⊢ -1 * (-1 * y p q r s) = 1 * y p q r s -/ ring
  have a4 := hy.f
  --> a4 : ∀ (p q r s : ℕ), y r s p q = σ * y p q r s
  have a5 : ∀ p q r s, y s r p q = -σ * y p q r s := fun p q r s => by rw [a4 p q, a2 p q r s]; /-> ⊢ σ * (-1 * y p q r s) = -σ * y p q r s -/ ring
  have a6 : ∀ p q r s, y r s q p = -σ * y p q r s := fun p q r s => by rw [a4 q p, a1 p q r s]; ring
  have a7 : ∀ p q r s, y s r q p = σ * y p q r s := fun p q r s => by rw [a4 q p, a3 p q r s]; /-> ⊢ σ * (1 * y p q r s) = σ * y p q r s -/ ring
  simp only [av8, Hop, Kop]
  rw [hz.f p q r s, hz.f p q s r, hz.f q p r s, hz.f q p s r, hz.a p q r s, hz.a p q s r, hz.b p q r s,
    sum_cg fun i => a1 p i r s, sum_cg fun i => a2 i q r s, sum_cg fun i => a3 p i r s, sum_cg fun i => a4 p q i s, sum_cg fun i => a5 p q r i, sum_cg fun i => a6 p q i s, sum_cg fun i => a7 p q r i,
    ap2_sym (G' := (y · · r s)) (fun i j => a1 i j r s) p q, ap2_cg (fun i j => a2 i j r s) p q, ap2_sym (G' := (y · · s r)) (fun i j => a3 i j r s) p q,
    ap2_cg (a4 p q) r s, ap2_sym (G' := (y · · p q)) (a5 p q) r s, ap2_cg (a6 p q) r s, ap2_sym (G' := (y · · q p)) (a7 p q) r s,
    ap2_cg (fun i j => a1 p i j s) q r, ap2_cg (fun i j => a2 i q r j) p s, ap2_cg (fun i j => a3 p i r j) q s,
    ap2_sym (G' := (y · s · q)) (fun i j => a4 i q j s) p r, ap2_sym (G' := (y · r · q)) (fun i j => a5 i q r j) p s, ap2_sym (G' := (y · s · p)) (fun i j => a6 p i j s) q r, ap2_sym (G' := (y · r · p)) (fun i j => a7 p i r j) q s]
  rcases hy.s with e | e <;> rw [e] <;> ring

end

def hQ (n : ℕ) (b : ℕ → S1) (x : V1) (p : ℕ) : ℝ := if p < NO then 0 else ∑ r ∈ range NO, Hm b p r * x r

def hP (x : V1) (p : ℕ) : ℝ := if p < NO then ∑ r ∈ range NO, HM p r * x r else 0

def Us (n : ℕ) (b : ℕ → S1) (v z : V4) : ℝ := S3 n fun q r s => Fq (v (min q 2) (min r 2) (min s 2)) (t1 n b (z · q r s)) (t1 n b (z · q r s))

lemma Us_add (n : ℕ) (b : ℕ → S1) (u v z : V4) : Us n b (fun a c d l => u a c d l + v a c d l) z = Us n b u z + Us n b v z := by
  simp only [Us, Fq_lin, add_mul, sum_add_distrib, S3_add]

lemma Us_mul (n : ℕ) (b : ℕ → S1) (k : ℝ) (v z : V4) : Us n b (fun a c d l => k * v a c d l) z = k * Us n b v z := by
  simp only [Us, Fq_lin, mul_assoc, ← mul_sum, S3_mul]

lemma Us_sum (n : ℕ) (b : ℕ → S1) (m : ℕ) (v : ℕ → V4) (z : V4) : Us n b (fun a c d l => ∑ i ∈ range m, v i a c d l) z = ∑ i ∈ range m, Us n b (v i) z := by
  induction m with
  --> ⊢ Us n b (fun a c d l => ∑ i ∈ range 0, v i a c d l) z = ∑ i ∈ range 0, Us n b (v i) z
  | zero => simpa using Us_mul n b 0 z z
  --> ih : Us n b (fun a c d l => ∑ i ∈ range m, v i a c d l) z = ∑ i ∈ range m, Us n b (v i) z
  --> ⊢ Us n b (fun a c d l => ∑ i ∈ range (m + 1), v i a c d l) z = ∑ i ∈ range (m + 1), Us n b (v i) z
  | succ m ih => simp only [sum_range_succ, Us_add, ih]

lemma Fq_mul (k : ℝ) (v : V1) (f : S1) : Fq (fun l => k * v l) f f = k * Fq v f f := by simp only [Fq_lin, mul_assoc, ← mul_sum]

lemma t1_mul (n : ℕ) (b : ℕ → S1) (c : ℝ) (x : V1) : t1 n b (fun p => c * x p) = c • t1 n b x := by simp only [t1, smul_sum, mul_smul]

lemma t1_neg (n : ℕ) (b : ℕ → S1) (x : V1) : t1 n b (fun p => -x p) = -t1 n b x := by simp [t1]

lemma am_w {w : ℝ} (h : 0 < w) (z x : ℝ) : 2 * (z * x) ≤ x ^ 2 / w + w * z ^ 2 := by field_simp; /-> ⊢ 2 * z * x * w ≤ x ^ 2 + z ^ 2 * w ^ 2 -/ nlinarith only [sq_nonneg (x - w * z)]

def ok4 (p q r s : ℕ) : Prop := p < NO ∧ q < NO ∧ r < NO ∧ s < NO ∧ mo p + mo q + mo r + mo s = 64

instance (p q r s : ℕ) : Decidable (ok4 p q r s) := Classical.propDecidable _

def M4 (f : V4) : V4 := fun p q r s => if ok4 p q r s then f p q r s else 0

lemma ok4_perm (p q r s : ℕ) : (ok4 q p r s ↔ ok4 p q r s) ∧ (ok4 p q s r ↔ ok4 p q r s) ∧ (ok4 q p s r ↔ ok4 p q r s) ∧ (ok4 r s p q ↔ ok4 p q r s) ∧ (ok4 s r p q ↔ ok4 p q r s) ∧
    (ok4 r s q p ↔ ok4 p q r s) ∧ (ok4 s r q p ↔ ok4 p q r s) ∧ (ok4 p r q s ↔ ok4 p q r s) := by
  unfold ok4; refine ⟨?_, ?_, ?_, ?_, ?_, ?_, ?_, ?_⟩ <;> omega

lemma sx_a (p q r s : ℕ) : sx q p r s = sx p q r s := by simp only [sx, pix, min_comm q, max_comm q, ne_comm (a := q), add_comm (mo q)]

lemma sx_f (p q r s : ℕ) : sx r s p q = sx p q r s := by
  unfold sx sx0; rw [min_comm, max_comm]; /-> ⊢ (if r ≠ s ∧ p ≠ q ∧ mo r + mo s + mo p + mo q = 64 then sxt (min (pix p q) (pix r s)) (ppos (max (pix p q) (pix r s))) else 0) = if p ≠ q ∧ r ≠ s ∧ mo p + mo q + mo r + mo s = 64 then sxt (min (pix p q) (pix r s)) (ppos (max (pix p q) (pix r s))) else 0 -/ exact if_congr (by omega) rfl rfl

lemma phi_pau (t : ℕ) : Pau 1 (phi t) := by
  refine ⟨fun p q r s => ?_, fun p q r s => ?_, Or.inl rfl⟩ <;> simp only [phi]
  --> p q r s : ℕ
  --> ⊢ (if sx q p r s = 0 then 0 else if q < p ∧ r < s ∨ p < q ∧ s < r then sv (t % 2) (sx q p r s) else -sv (t % 2) (sx q p r s)) = -if sx p q r s = 0 then 0 else if p < q ∧ r < s ∨ q < p ∧ s < r then sv (t % 2) (sx p q r s) else -sv (t % 2) (sx p q r s)
  · rw [sx_a]; by_cases h : sx p q r s = 0
    --> h : sx p q r s = 0
    --> ⊢ (if sx p q r s = 0 then 0 else if q < p ∧ r < s ∨ p < q ∧ s < r then sv (t % 2) (sx p q r s) else -sv (t % 2) (sx p q r s)) = …
    · simp [h]
    --> h : ¬sx p q r s = 0
    --> ⊢ (if sx p q r s = 0 then 0 else if q < p ∧ r < s ∨ p < q ∧ s < r then sv (t % 2) (sx p q r s) else -sv (t % 2) (sx p q r s)) = …
    have : p ≠ q ∧ r ≠ s := by unfold sx at h; /-> h : ¬(if p ≠ q ∧ r ≠ s ∧ mo p + mo q + mo r + mo s = 64 then sx0 (pix p q) (pix r s) else 0) = 0 -/ split_ifs at h <;> omega
    simp only [h, if_false]; /-> ⊢ (if q < p ∧ r < s ∨ p < q ∧ s < r then sv (t % 2) (sx p q r s) else -sv (t % 2) (sx p q r s)) = -… -/ split_ifs <;> first | omega | simp
  --> p q r s : ℕ
  --> ⊢ (if sx r s p q = 0 then 0 else if r < s ∧ p < q ∨ s < r ∧ q < p then sv (t % 2) (sx r s p q) else -sv (t % 2) (sx r s p q)) = 1 * if sx p q r s = 0 then 0 else if p < q ∧ r < s ∨ q < p ∧ s < r then sv (t % 2) (sx p q r s) else -sv (t % 2) (sx p q r s)
  · rw [sx_f]; /-> ⊢ (if sx p q r s = 0 then 0 else if r < s ∧ p < q ∨ s < r ∧ q < p then sv (t % 2) (sx p q r s) else -sv (t % 2) (sx p q r s)) = … -/ simp only [one_mul, and_comm]

lemma phi_zero {t p q r s : ℕ} (h : sx p q r s = 0) : phi t p q r s = 0 := by simp [phi, h]

lemma sx_zero {p q r s : ℕ} (h : mo p + mo q + mo r + mo s ≠ 64) : sx p q r s = 0 := by simp [sx, h]

lemma Pau.M4 {z : V4} (h : Pau 1 z) : Pau 1 (M4 z) := by
  refine ⟨fun p q r s => ?_, fun p q r s => ?_, h.s⟩ <;> simp only [Pf.M4, ok4_perm p q r s, h.a p q r s, h.f p q r s] <;> split_ifs <;> simp

lemma YY_sw (j r s : ℕ) : mk2 (YY j) s r = sgn (fb (jf j)) * mk2 (YY j) r s := by
  simp only [mk2, YY, and_comm (a := s < NO), add_comm (mo s)]; /-> ⊢ (if r < NO ∧ s < NO then if mo r + mo s = 32 then Yd j s r + sgn (fb (jf j)) * Yd j r s else 0 else 0) = sgn (fb (jf j)) * if r < NO ∧ s < NO then if mo r + mo s = 32 then Yd j r s + sgn (fb (jf j)) * Yd j s r else 0 else 0 -/ split_ifs <;> first | ring1 | linear_combination -Yd j s r * sgn_sq (fb (jf j))

lemma HM_zero {p q : ℕ} (h : mo p ≠ mo q) : HM p q = 0 := by simp [HM, OM, h]

lemma FM_zero {w f p q : ℕ} (h : mo p + mo q ≠ 32) : FM w f p q = 0 := by
  have : ∀ r, HM p r * PM f 0 r q = 0 := fun r => by
    --> r : ℕ  ⊢ HM p r * PM f 0 r q = 0
    by_cases e : mo p = mo r
    --> e : mo p = mo r
    · simp [PM, XM, ← e, h]
    --> e : ¬mo p = mo r
    · simp [HM_zero e]
  simp only [FM, this]; /-> ⊢ (if w = 0 then PM f 1 p q + PM f 0 p q else if w = 1 then PM f 0 p q else lam (fb f) * PM f 0 p q - PM f 2 p q - 2 * ∑ x ∈ range NO, 0) = 0 -/ simp [PM, XM, h]

lemma dress_eq (w t k p q r s : ℕ) : dress w t k p q r s = ∑ i ∈ range (jn t), if jk (jo t + i) = k then FM w (jf (jo t + i)) p q * YY (jo t + i) r s else 0 := by
  rw [dress]; split_ifs with h
  --> h : ynz t k r s = 0
  --> ⊢ 0 = ∑ i ∈ range (jn t), if jk (jo t + i) = k then FM w (jf (jo t + i)) p q * YY (jo t + i) r s else 0
  · rw [ynz, sum_eq_zero_iff] at h; refine (sum_eq_zero fun i a => ?_).symm
    --> h : ∀ i ∈ range (jn t), (if jk (jo t + i) ≠ k ∨ YY (jo t + i) r s = 0 then 0 else 1) = 0;  i : ℕ
    --> a : i ∈ range (jn t)
    --> ⊢ (if jk (jo t + i) = k then FM w (jf (jo t + i)) p q * YY (jo t + i) r s else 0) = 0
    have := h i a; simp only [ite_eq_left_iff, one_ne_zero, imp_false, not_not] at this; /-> this : jk (jo t + i) ≠ k ∨ YY (jo t + i) r s = 0 -/ rcases this with e | e <;> simp [e]
  --> h : ¬ynz t k r s = 0
  --> ⊢ (∑ i ∈ range (jn t), …) = ∑ i ∈ range (jn t), if jk (jo t + i) = k then FM w (jf (jo t + i)) p q * YY (jo t + i) r s else 0
  · rfl

lemma M4_dress (w t k p q r s : ℕ) : M4 (dress w t k) p q r s = ∑ i ∈ range (jn t), if jk (jo t + i) = k then mk2 (FM w (jf (jo t + i))) p q * mk2 (YY (jo t + i)) r s else 0 := by
  rw [M4]; split_ifs with h
  --> h : ok4 p q r s  ⊢ dress w t k p q r s = …
  · simp [dress_eq, mk2, h.1, h.2.1, h.2.2.1, h.2.2.2.1]
  --> h : ¬ok4 p q r s
  --> ⊢ 0 = ∑ i ∈ range (jn t), if jk (jo t + i) = k then mk2 (FM w (jf (jo t + i))) p q * mk2 (YY (jo t + i)) r s else 0
  refine (sum_eq_zero fun i _ => ?_).symm
  --> i : ℕ;  x✝ : i ∈ range (jn t)
  --> ⊢ (if jk (jo t + i) = k then mk2 (FM w (jf (jo t + i))) p q * mk2 (YY (jo t + i)) r s else 0) = 0
  simp only [mk2]; split_ifs <;> try simp only [mul_zero, zero_mul]
  --> h✝² : jk (jo t + i) = k;  h✝¹ : p < NO ∧ q < NO;  h✝ : r < NO ∧ s < NO
  --> ⊢ FM w (jf (jo t + i)) p q * YY (jo t + i) r s = 0
  by_cases e : mo p + mo q = 32
  --> e : mo p + mo q = 32
  · rw [YY, if_neg (by unfold ok4 at h; omega), mul_zero]
  --> e : ¬mo p + mo q = 32
  · rw [FM_zero e, zero_mul]

def X0 (n : ℕ) (b : ℕ → S1) (j : ℕ) : V2 := fun p q =>
  hP (mk2 (YY j) · q) p + hP (mk2 (YY j) p) q + (lam (fb (jf j)) - EE) * mk2 (YY j) p q + ap2 n b (mk2 (YY j)) p q

def Cru (n : ℕ) (b : ℕ → S1) (j : ℕ) (τ : V2) (w : V4) : ℝ := S4 n fun p q r s => w p q r s * ap2 n b (fun p' r' => τ p' q * mk2 (YY j) r' s) p r

def Tm (n : ℕ) (b : ℕ → S1) (j : ℕ) (τ : V2) (w : V4) : ℝ :=
  S4 n (fun p q r s => w p q r s * (rhoV n b j τ p q * mk2 (YY j) r s)) + S4 n (fun p q r s => w p q r s * (τ p q * X0 n b j r s))
    + 2 * Cru n b j τ w + 2 * Cru n b j τ fun p q r s => sgn (fb (jf j)) * w p q s r

def tl0 (τ : ℕ → V2) (t : ℕ) : V4 := fun p q r s => ∑ i ∈ range (jn t), arr (jk (jo t + i)) (fun p q r s => τ (jo t + i) p q * mk2 (YY (jo t + i)) r s) p q r s

def Psh (τ : ℕ → V2) (t : ℕ) : V4 := fun p q r s => M4 (fun p q r s => 4 * phi t p q r s - 2 * (dress 1 t 0 p q r s + dress 1 t 1 p r q s)) p q r s +
  ∑ i ∈ range (jn t), arr (jk (jo t + i)) (fun p q r s => 2 * (mk2 (YY (jo t + i)) p q * τ (jo t + i) r s)) p q r s

def Row (n : ℕ) (b : ℕ → S1) (t k : ℕ) : V4 := fun p q r s => ap2 n b (M4 (rem t k) · · r s) p q - M4 (outv t k) p q r s

def Orb (n : ℕ) (b : ℕ → S1) (t : ℕ) (z : V4) : ℝ := S4 n (fun p q r s => z p q r s * M4 (res t) p q r s) + ∑ k ∈ range 2, S4 n fun p q r s => arr k z p q r s * Row n b t k p q r s

def Res (n : ℕ) (b : ℕ → S1) (τ : ℕ → V2) (t : ℕ) (z : V4) : ℝ :=
  S4 n (fun p q r s => z p q r s * (Hop n b (M4 (phi t)) p q r s - EE * M4 (phi t) p q r s - t * ((nv p q r s - nn0) * M4 (phi 0) p q r s)))
    + S4 n fun p q r s => z p q r s * (Hop n b (tl0 τ t) p q r s - EE * tl0 τ t p q r s)

lemma ap2_sum (n : ℕ) (b : ℕ → S1) (t : Finset ℕ) (G : ℕ → V2) (p q : ℕ) : ap2 n b (fun r s => ∑ i ∈ t, G i r s) p q = ∑ i ∈ t, ap2 n b (G i) p q := by simp only [ap2, mul_sum, S2_sum]

lemma Hop_sum (n : ℕ) (b : ℕ → S1) (t : Finset ℕ) (z : ℕ → V4) (p q r s : ℕ) : Hop n b (fun p q r s => ∑ i ∈ t, z i p q r s) p q r s = ∑ i ∈ t, Hop n b (z i) p q r s := by
  simp only [Hop, Kop, ap2_sum, sum_add_distrib, mul_sum, sum_comm (s := range n) (t := t)]

section
variable (F : Facts)
include F

lemma row_blk (r s : ℕ) (f : V2) (h : ∀ p q, mo p + mo q + mo r + mo s ≠ 64 → f p q = 0) : S2 NO f = ∑ q ∈ range NO, ∑ i ∈ range (cn (m4 q r s)), f (st (m4 q r s) + i) q :=
  sum_comm.trans (sum_congr rfl fun q _ => sum_blk F (by unfold m4; omega) (f · q) fun p _ e => h _ _ (by unfold m4 at e; /-> e : mo p ≠ 64 - (mo q + mo r + mo s)  ⊢ mo p + mo q + mo r + mo s ≠ 64 -/ omega))

lemma blk_ok {q r s i : ℕ} (h : i ∈ range (cn (m4 q r s))) : st (m4 q r s) + i < NO ∧ mo (st (m4 q r s) + i) + mo q + mo r + mo s = 64 := by
  have := F.blk _ (by unfold m4; omega) i (mem_range.1 h); have z := F.mo0 _ this.1
  --> this : st (m4 q r s) + i < NO ∧ mo (st (m4 q r s) + i) = m4 q r s;  z : 0 < mo (st (m4 q r s) + i)
  refine ⟨this.1, ?_⟩; rw [this.2] at z ⊢; unfold m4 at z ⊢; /-> z : 0 < 64 - (mo q + mo r + mo s)  ⊢ 64 - (mo q + mo r + mo s) + mo q + mo r + mo s = 64 -/ omega

variable {n : ℕ} {b : ℕ → S1} (hb : Ex n b)
include hb

lemma S2_M4 (f : V4) {r s : ℕ} (hr : r < NO) (hs : s < NO) : S2 n (M4 f · · r s) = ∑ q ∈ range NO, ∑ i ∈ range (cn (m4 q r s)), f (st (m4 q r s) + i) q r s := by
  rw [S2_congr (g := fun p q => if p < NO ∧ q < NO then M4 f p q r s else 0) fun p _ q _ => by split_ifs with h; rfl; exact if_neg fun k => h ⟨k.1, k.2.1⟩, S2_cut hb.le, row_blk F r s (M4 f · · r s) fun p q h => if_neg fun k => h k.2.2.2.2]
  --> ⊢ ∑ q ∈ range NO, ∑ i ∈ range (cn (m4 q r s)), M4 f (st (m4 q r s) + i) q r s = …
  exact sum_congr rfl fun q a => sum_congr rfl fun i h => if_pos ⟨(blk_ok F h).1, mem_range.1 a, hr, hs, (blk_ok F h).2⟩

lemma S4_M4 (f : V4) : S4 n (M4 f) = S2 NO fun r s => ∑ q ∈ range NO, ∑ i ∈ range (cn (m4 q r s)), f (st (m4 q r s) + i) q r s := by
  rw [← S2_cut hb.le]; refine S2_congr fun r _ s _ => ?_
  --> r : ℕ;  x✝¹ : r < n;  s : ℕ;  x✝ : s < n
  --> ⊢ (S2 n fun p q => M4 f p q r s) = if r < NO ∧ s < NO then … else 0
  split_ifs with h
  --> h : r < NO ∧ s < NO
  --> ⊢ (S2 n fun p q => M4 f p q r s) = ∑ q ∈ range NO, ∑ i ∈ range (cn (m4 q r s)), f (st (m4 q r s) + i) q r s
  · exact S2_M4 F hb f h.1 h.2
  --> h : ¬(r < NO ∧ s < NO)  ⊢ (S2 n fun p q => M4 f p q r s) = 0
  · exact (S2_congr fun _ _ _ _ => if_neg fun k => h ⟨k.2.2.1, k.2.2.2.1⟩).trans (S2_zero _)

lemma h_split {x : V1} (h : ∀ r, ¬r < NO → x r = 0) (p : ℕ) : ∑ r ∈ range n, Hm b p r * x r = hP x p + hQ n b x p := by
  rw [← sum_subset (range_mono hb.le) fun r _ a => by rw [h r (by simpa using a), mul_zero], hP, hQ]; split_ifs with a
  --> a : p < NO  ⊢ ∑ x_1 ∈ range NO, Hm b p x_1 * x x_1 = ∑ r ∈ range NO, HM p r * x r + 0
  · rw [add_zero]; /-> ⊢ ∑ x_1 ∈ range NO, Hm b p x_1 * x x_1 = ∑ r ∈ range NO, HM p r * x r -/ exact sum_congr rfl fun r c => by rw [Hm, hb.eq p a, hb.eq r (mem_range.1 c), OM_h F (ltA F a) (ltA F (mem_range.1 c))]
  --> a : ¬p < NO  ⊢ ∑ x_1 ∈ range NO, Hm b p x_1 * x x_1 = 0 + ∑ x_1 ∈ range NO, Hm b p x_1 * x x_1
  · rw [zero_add]

omit hb in
lemma hphi_eq (o t : ℕ) {p q r s : ℕ} (h : ok4 p q r s) : hphi o t p q r s = ∑ i ∈ range NO, HT o p i * M4 (phi t) i q r s := by
  obtain ⟨hp, hq, hr, hs, e⟩ := h
  --> hp : p < NO;  hq : q < NO;  hr : r < NO;  hs : s < NO;  e : mo p + mo q + mo r + mo s = 64
  have m : m4 q r s = mo p := by unfold m4; /-> ⊢ 64 - (mo q + mo r + mo s) = mo p -/ omega
  rw [sum_blk F (m := mo p) (by omega) _ fun i _ k => by simp [HT, HM_zero k.symm, OM, k.symm]]; simp only [hphi, fib, m]
  --> ⊢ (if ∑ x ∈ range (cn (mo p)), sx (st (mo p) + x) q r s = 0 then 0 else ∑ i ∈ range (cn (mo p)), if sx0 (pix q (st (mo p) + i)) (pix r s) = 0 then 0 else HT o p (st (mo p) + i) * phi t (st (mo p) + i) q r s) = ∑ i ∈ range (cn (mo p)), HT o p (st (mo p) + i) * M4 (phi t) (st (mo p) + i) q r s
  have B : ∀ i ∈ range (cn (mo p)), M4 (phi t) (st (mo p) + i) q r s = phi t (st (mo p) + i) q r s := fun i h => by
    --> i : ℕ;  h : i ∈ range (cn (mo p))  ⊢ M4 (phi t) (st (mo p) + i) q r s = phi t (st (mo p) + i) q r s
    rw [← m] at h ⊢; /-> h : i ∈ range (cn (m4 q r s))  ⊢ M4 (phi t) (st (m4 q r s) + i) q r s = phi t (st (m4 q r s) + i) q r s -/ exact if_pos ⟨(blk_ok F h).1, hq, hr, hs, (blk_ok F h).2⟩
  split_ifs with z
  --> z : ∑ x ∈ range (cn (mo p)), sx (st (mo p) + x) q r s = 0
  --> ⊢ 0 = ∑ i ∈ range (cn (mo p)), HT o p (st (mo p) + i) * M4 (phi t) (st (mo p) + i) q r s
  · exact (sum_eq_zero fun i h => by rw [B i h, phi_zero (sum_eq_zero_iff.1 z i h), mul_zero]).symm
  --> z : ¬∑ x ∈ range (cn (mo p)), sx (st (mo p) + x) q r s = 0  ⊢ (∑ i ∈ range (cn (mo p)), …) = …
  · refine sum_congr rfl fun i h => ?_
    --> i : ℕ;  h : i ∈ range (cn (mo p))  ⊢ (if … then 0 else …) = …
    rw [B i h]; split_ifs with k
    --> k : sx0 (pix q (st (mo p) + i)) (pix r s) = 0
    --> ⊢ 0 = HT o p (st (mo p) + i) * phi t (st (mo p) + i) q r s
    · rw [phi_zero (by rw [sx_a]; simp [sx, k]), mul_zero]
    --> k : ¬sx0 (pix q (st (mo p) + i)) (pix r s) = 0
    --> ⊢ HT o p (st (mo p) + i) * phi t (st (mo p) + i) q r s = HT o p (st (mo p) + i) * phi t (st (mo p) + i) q r s
    · rfl

lemma term_id {j : ℕ} {τ : V2} (hj : j < NJ) (D : PDat n b j τ) {w : V4} (hw : Kle w) :
    S4 n (fun p q r s => w p q r s * (Hop n b (fun p q r s => τ p q * mk2 (YY j) r s) p q r s - EE * (τ p q * mk2 (YY j) r s))) = Tm n b j τ w +
      S4 n fun p q r s => w p q r s * (hQ n b (fun i => 2 * (mk2 (YY j) i q * τ r s) - 2 * (mk2 (FM 1 (jf j)) i q * mk2 (YY j) r s)) p
        + mk2 (FM 2 (jf j)) p q * mk2 (YY j) r s - ap2 n b (fun p q => mk2 (FM 0 (jf j)) p q * mk2 (YY j) r s) p q) := by
  rw [Tm, Cru, Cru, ← S4_34 fun p q r s => sgn (fb (jf j)) * w p q s r * ap2 n b (fun p' r' => τ p' q * mk2 (YY j) r' s) p r]
  --> ⊢ … = ((((S4 n fun p q r s => w p q r s * (rhoV n b j τ p q * mk2 (YY j) r s)) + S4 n fun p q r s => w p q r s * (τ p q * X0 n b j r s)) + 2 * S4 n fun p q r s => w p q r s * ap2 n b (fun p' r' => τ p' q * mk2 (YY j) r' s) p r) + 2 * S4 n fun p q r s => sgn (fb (jf j)) * w p q r s * ap2 n b (fun p' r' => τ p' q * mk2 (YY j) r' r) p s) + …
  simp only [← S4_mul, ← S4_add]
  --> ⊢ … = S4 n fun p q r s => … + w p q r s * (τ p q * X0 n b j r s) + 2 * (w p q r s * …) + 2 * (sgn (fb (jf j)) * w p q r s * …) + …
  have ts : ∀ p q, mk2 (PM (jf j) 0) q p = sgn (fb (jf j)) * mk2 (PM (jf j) 0) p q := fun p q => by
    --> p q : ℕ  ⊢ mk2 (PM (jf j) 0) q p = sgn (fb (jf j)) * mk2 (PM (jf j) 0) p q
    simp only [mk2, and_comm (a := q < NO)]; split_ifs with h; /-> h : p < NO ∧ q < NO  ⊢ PM (jf j) 0 q p = sgn (fb (jf j)) * PM (jf j) 0 p q -/ exacts [PM_sw F (F.jf j hj).1 (by omega) h.1 h.2, by simp]
  have ys := YY_sw j; have ss := sgn_sq (fb (jf j))
  --> ys : ∀ (r s : ℕ), mk2 (YY j) s r = sgn (fb (jf j)) * mk2 (YY j) r s
  --> ss : sgn (fb (jf j)) * sgn (fb (jf j)) = 1
  have sp : ∀ (G : V2) p q, ∑ r ∈ range n, Hm b p r * mk2 G r q = hP (mk2 G · q) p + hQ n b (mk2 G · q) p := fun G p q => h_split F hb (fun r h => by simp [mk2, h]) p
  have K : ∀ G : V2, (∀ p q, mk2 G q p = sgn (fb (jf j)) * mk2 G p q) → ∀ p q, Kop n b (mk2 G) p q = hP (mk2 G · q) p + hQ n b (mk2 G · q) p + sgn (fb (jf j)) * (hP (mk2 G · p) q + hQ n b (mk2 G · p) q) + ap2 n b (mk2 G) p q :=
    fun G h p q => by rw [Kop, sum_cg fun r => h r p, sp, sp]
  have f2 : ∀ p q, mk2 (FM 2 (jf j)) p q = lam (fb (jf j)) * mk2 (PM (jf j) 0) p q - mk2 (PM (jf j) 2) p q - 2 * hP (mk2 (PM (jf j) 0) · q) p := fun p q => by
    --> p q : ℕ
    --> ⊢ mk2 (FM 2 (jf j)) p q = lam (fb (jf j)) * mk2 (PM (jf j) 0) p q - mk2 (PM (jf j) 2) p q - 2 * hP (fun x => mk2 (PM (jf j) 0) x q) p
    by_cases a : p < NO <;> by_cases c : q < NO <;> simp [mk2, hP, FM, a, c, sum_cut le_rfl]
  have f0 : ∀ p q, ap2 n b (mk2 (FM 0 (jf j))) p q = ap2 n b (mk2 (PM (jf j) 1)) p q + ap2 n b (mk2 (PM (jf j) 0)) p q := fun p q => by
    --> p q : ℕ
    --> ⊢ ap2 n b (mk2 (FM 0 (jf j))) p q = ap2 n b (mk2 (PM (jf j) 1)) p q + ap2 n b (mk2 (PM (jf j) 0)) p q
    simp only [ap2, ← S2_add]; /-> ⊢ (S2 n fun r s => Vm b p q r s * mk2 (FM 0 (jf j)) r s) = S2 n fun p_1 q_1 => Vm b p q p_1 q_1 * mk2 (PM (jf j) 1) p_1 q_1 + Vm b p q p_1 q_1 * mk2 (PM (jf j) 0) p_1 q_1 -/ exact S2_congr fun r _ s _ => by simp only [mk2, FM, if_true]; /-> r : ℕ;  x✝¹ : r < n;  s : ℕ;  x✝ : s < n  ⊢ (Vm b p q r s * if r < NO ∧ s < NO then PM (jf j) 1 r s + PM (jf j) 0 r s else 0) = (Vm b p q r s * if r < NO ∧ s < NO then PM (jf j) 1 r s else 0) + Vm b p q r s * if r < NO ∧ s < NO then PM (jf j) 0 r s else 0 -/ split_ifs <;> ring
  have f1 : ∀ p q r s, hQ n b (fun i => 2 * (mk2 (YY j) i q * τ r s) - 2 * (mk2 (FM 1 (jf j)) i q * mk2 (YY j) r s)) p = 2 * τ r s * hQ n b (mk2 (YY j) · q) p - 2 * mk2 (YY j) r s * hQ n b (mk2 (PM (jf j) 0) · q) p := fun p q r s => by
    --> p q r s : ℕ
    --> ⊢ … = 2 * τ r s * hQ n b (fun x => mk2 (YY j) x q) p - 2 * mk2 (YY j) r s * hQ n b (fun x => mk2 (PM (jf j) 0) x q) p
    rw [show FM 1 (jf j) = PM (jf j) 0 from rfl]; simp only [hQ]; split_ifs
    --> h✝ : p < NO  ⊢ 0 = 2 * τ r s * 0 - 2 * mk2 (YY j) r s * 0
    · simp
    --> h✝ : ¬p < NO
    --> ⊢ ∑ x ∈ range NO, Hm b p x * (2 * (mk2 (YY j) x q * τ r s) - 2 * (mk2 (PM (jf j) 0) x q * mk2 (YY j) r s)) = 2 * τ r s * ∑ x ∈ range NO, Hm b p x * mk2 (YY j) x q - 2 * mk2 (YY j) r s * ∑ x ∈ range NO, Hm b p x * mk2 (PM (jf j) 0) x q
    · simp only [mul_sum, ← sum_sub_distrib]; congr! 1; /-> a✝ : x✝ ∈ range NO  ⊢ Hm b p x✝ * (2 * (mk2 (YY j) x✝ q * τ r s) - 2 * (mk2 (PM (jf j) 0) x✝ q * mk2 (YY j) r s)) = 2 * τ r s * (Hm b p x✝ * mk2 (YY j) x✝ q) - 2 * mk2 (YY j) r s * (Hm b p x✝ * mk2 (PM (jf j) 0) x✝ q) -/ ring
  have x0 : ∀ p q, hP (mk2 (YY j) p) q = sgn (fb (jf j)) * hP (mk2 (YY j) · p) q := fun p q => by
    --> p q : ℕ  ⊢ hP (mk2 (YY j) p) q = sgn (fb (jf j)) * hP (fun x => mk2 (YY j) x p) q
    simp only [hP]; split_ifs; /-> h✝ : q < NO  ⊢ ∑ r ∈ range NO, HM q r * mk2 (YY j) p r = sgn (fb (jf j)) * ∑ x ∈ range NO, HM q x * mk2 (YY j) x p -/ exacts [sum_cg fun r => ys r p, by simp]
  have H : ∀ p q r s, Hop n b (fun p q r s => τ p q * mk2 (YY j) r s) p q r s = Kop n b τ p q * mk2 (YY j) r s + τ p q * Kop n b (mk2 (YY j)) r s +
      (ap2 n b (fun p' r' => τ p' q * mk2 (YY j) r' s) p r + sgn (fb (jf j)) * ap2 n b (fun p' r' => τ p' q * mk2 (YY j) r' r) p s
        + sgn (fb (jf j)) * ap2 n b (fun p' r' => τ p' p * mk2 (YY j) r' s) q r + 1 * ap2 n b (fun p' r' => τ p' p * mk2 (YY j) r' r) q s) := fun p q r s => by
    --> p q r s : ℕ
    --> ⊢ … = Kop n b τ p q * mk2 (YY j) r s + τ p q * Kop n b (mk2 (YY j)) r s + (… + sgn (fb (jf j)) * … + sgn (fb (jf j)) * ap2 n b (fun p' r' => τ p' p * mk2 (YY j) r' s) q r + 1 * ap2 n b (fun p' r' => τ p' p * mk2 (YY j) r' r) q s)
    rw [Hop]; congr 2
    --> ⊢ Kop n b (fun x1 x2 => τ x1 x2 * mk2 (YY j) r s) p q = Kop n b τ p q * mk2 (YY j) r s
    · simp only [Kop, ap2_mul', add_mul, sum_mul, mul_assoc]
    --> ⊢ Kop n b (fun r s => τ p q * mk2 (YY j) r s) r s = τ p q * Kop n b (mk2 (YY j)) r s
    · simp only [Kop, ap2_mul, mul_add, mul_sum, mul_left_comm]
    --> ⊢ ap2 n b (fun x1 x2 => τ x1 q * mk2 (YY j) x2 s) p r + ap2 n b (fun x1 x2 => τ x1 q * mk2 (YY j) r x2) p s + ap2 n b (fun x1 x2 => τ p x1 * mk2 (YY j) x2 s) q r = …
    · congr 1; congr 1
      --> ⊢ ap2 n b (fun x1 x2 => τ x1 q * mk2 (YY j) r x2) p s = sgn (fb (jf j)) * ap2 n b (fun p' r' => τ p' q * mk2 (YY j) r' r) p s
      · exact ap2_cg (fun i k => by rw [ys k r]; ring) _ _
      --> ⊢ ap2 n b (fun x1 x2 => τ p x1 * mk2 (YY j) x2 s) q r = sgn (fb (jf j)) * ap2 n b (fun p' r' => τ p' p * mk2 (YY j) r' s) q r
      · exact ap2_cg (fun i k => by rw [D.par i p]; ring) _ _
    --> ⊢ ap2 n b (fun x1 x2 => τ p x1 * mk2 (YY j) r x2) q s = 1 * ap2 n b (fun p' r' => τ p' p * mk2 (YY j) r' r) q s
    · exact ap2_cg (fun i k => by rw [D.par i p, ys k r]; linear_combination τ i p * mk2 (YY j) k r * ss) _ _
  simp only [H, f1, f2, rhoV, X0, x0, K _ ts, K _ ys]; simp only [ap2_mul' _ (mk2 (FM 0 (jf j))), f0]
  refine S4_kle fun p q r s => ?_
  --> p q r s : ℕ  ⊢ (long)
  rw [hw.a r s p q, hw.f p q r s, hw.a p q r s, D.par p q, D.par r s, ys p q, ys r s]
  unfold sgn; split_ifs <;> ring

omit hb in
lemma jlt {t i : ℕ} (ht : t < 3) (h : i ∈ range (jn t)) : jo t + i < NJ := by have := F.jn.2 t ht; rw [mem_range] at h; /-> h : i < jn t;  this : jo t + jn t ≤ NJ -/ omega

set_option maxHeartbeats 1000000 in
lemma decomp {t : ℕ} (ht : t < 2) {τ : ℕ → V2} (D : ∀ j < NJ, PDat n b j (τ j)) {z : V4} (hz : Pau 1 z) :
    Res n b τ t z = Orb n b t z + S4 n (fun p q r s => z p q r s * hQ n b (Psh τ t · q r s) p) + ∑ i ∈ range (jn t), Tm n b (jo t + i) (τ (jo t + i)) (arr (jk (jo t + i)) z) := by
  have J := fun {i} (h : i ∈ range (jn t)) => jlt F (by omega) h
  --> J : ∀ {i : ℕ}, i ∈ range (jn t) → jo t + i < NJ
  have P := (phi_pau t).M4
  --> P : Pau 1 (M4 (phi t))
  have sp : ∀ (f : ℕ → V4) p q r s, ∑ i ∈ range (jn t), arr (jk (jo t + i)) (f i) p q r s = ∑ i ∈ range (jn t), (if jk (jo t + i) = 0 then f i p q r s else 0) + ∑ i ∈ range (jn t), if jk (jo t + i) = 1 then f i p r q s else 0 := fun f p q r s => by
    --> f : ℕ → V4;  p q r s : ℕ
    --> ⊢ ∑ i ∈ range (jn t), arr (jk (jo t + i)) (f i) p q r s = (∑ i ∈ range (jn t), if jk (jo t + i) = 0 then f i p q r s else 0) + ∑ i ∈ range (jn t), if jk (jo t + i) = 1 then f i p r q s else 0
    rw [← sum_add_distrib]; refine sum_congr rfl fun i h => ?_
    --> i : ℕ;  h : i ∈ range (jn t)
    --> ⊢ arr (jk (jo t + i)) (f i) p q r s = (if jk (jo t + i) = 0 then f i p q r s else 0) + …
    rcases (F.jf _ (J h)).2 with e | ⟨e, -⟩ <;> simp [arr, e]
  have e1 : S4 n (fun p q r s => z p q r s * (Hop n b (tl0 τ t) p q r s - EE * tl0 τ t p q r s)) = ∑ i ∈ range (jn t), S4 n fun p q r s => arr (jk (jo t + i)) z p q r s *
      (Hop n b (fun p q r s => τ (jo t + i) p q * mk2 (YY (jo t + i)) r s) p q r s - EE * (τ (jo t + i) p q * mk2 (YY (jo t + i)) r s)) := by
    simp only [← S4_arr, ← S4_sum]; refine S4_congr fun p q r s => ?_
    --> p q r s : ℕ  ⊢ … = ∑ i ∈ range (jn t), z p q r s * arr (jk (jo t + i)) (fun p q r s => … - …) p q r s
    unfold tl0; rw [Hop_sum, mul_sum, ← sum_sub_distrib, mul_sum]; refine sum_congr rfl fun i _ => ?_
    --> i : ℕ;  x✝ : i ∈ range (jn t)
    --> ⊢ z p q r s * (Hop n b (arr (jk (jo t + i)) fun p q r s => …) p q r s - EE * arr (jk (jo t + i)) (fun p q r s => τ (jo t + i) p q * mk2 (YY (jo t + i)) r s) p q r s) = z p q r s * arr (jk (jo t + i)) (fun p q r s => Hop n b (fun p q r s => τ (jo t + i) p q * mk2 (YY (jo t + i)) r s) p q r s - …) p q r s
    rw [Hop_arr]; simp only [arr]; split_ifs <;> rfl
  have e2 : S4 n (fun p q r s => z p q r s * M4 (res t) p q r s) = S4 n (fun p q r s => z p q r s * M4 (raw t) p q r s) - S4 n fun p q r s => z p q r s * (EE * M4 (phi t) p q r s + t * ((nv p q r s - nn0) * M4 (phi 0) p q r s)) := by
    rw [← hz.Sy n (M4 (raw t)), ← S4_sub]; refine S4_congr fun p q r s => ?_
    --> p q r s : ℕ  ⊢ z p q r s * M4 (res t) p q r s = z p q r s * Sy (M4 (raw t)) p q r s - …
    simp only [Sy, M4, ok4_perm p q r s, res]; split_ifs <;> ring
  have e3 : ∀ k, S4 n (fun p q r s => arr k z p q r s * Row n b t k p q r s) = S4 n fun p q r s => arr k z p q r s *
      ((if k = 0 then 2 else 4) * ap2 n b (arr k (M4 (phi t)) · · r s) p q - ap2 n b (M4 (dress 0 t k) · · r s) p q - M4 (outv t k) p q r s) := fun k => by
    --> k : ℕ
    --> ⊢ (S4 n fun p q r s => arr k z p q r s * Row n b t k p q r s) = S4 n fun p q r s => arr k z p q r s * ((if k = 0 then 2 else 4) * ap2 n b (fun x1 x2 => arr k (M4 (phi t)) x1 x2 r s) p q - ap2 n b (fun x1 x2 => M4 (dress 0 t k) x1 x2 r s) p q - M4 (outv t k) p q r s)
    have a : ∀ p q r s, ap2 n b (M4 (rem t k) · · r s) p q = tri s r * ((if k = 0 then 2 else 4) * ap2 n b (arr k (M4 (phi t)) · · r s) p q - ap2 n b (M4 (dress 0 t k) · · r s) p q) := fun p q r s => by
      --> p q r s : ℕ  ⊢ ap2 n b (fun x1 x2 => M4 (rem t k) x1 x2 r s) p q = tri s r * (… - …)
      simp only [ap2, ← S2_mul, ← S2_sub]; refine S2_congr fun i _ j _ => ?_
      --> i : ℕ;  x✝¹ : i < n;  j : ℕ;  x✝ : j < n
      --> ⊢ Vm b p q i j * M4 (rem t k) i j r s = tri s r * ((if k = 0 then 2 else 4) * (Vm b p q i j * arr k (M4 (phi t)) i j r s) - Vm b p q i j * M4 (dress 0 t k) i j r s)
      simp only [M4, arr, rem, (ok4_perm i j r s).2.2.2.2.2.2.2]; /-> ⊢ (Vm b p q i j * if ok4 i j r s then tri s r * ((if k = 0 then 2 * phi t i j r s else 4 * phi t i r j s) - dress 0 t k i j r s) else 0) = tri s r * ((if k = 0 then 2 else 4) * (Vm b p q i j * if k = 0 then if ok4 i j r s then phi t i j r s else 0 else if ok4 i j r s then phi t i r j s else 0) - Vm b p q i j * if ok4 i j r s then dress 0 t k i j r s else 0) -/ split_ifs <;> ring
    have c : ∀ p q r s, ap2 n b (arr k (M4 (phi t)) · · s r) q p = 1 * ap2 n b (arr k (M4 (phi t)) · · r s) p q := fun p q r s => ap2_sym (fun i j => by rw [one_mul]; exact (P.kle k).a _ _ _ _) _ _
    have d : ∀ p q r s, ap2 n b (M4 (dress 0 t k) · · s r) q p = 1 * ap2 n b (M4 (dress 0 t k) · · r s) p q := fun p q r s => ap2_sym (fun u v => by
      --> p q r s u v : ℕ  ⊢ M4 (dress 0 t k) v u s r = 1 * M4 (dress 0 t k) u v r s
      simp only [one_mul, M4_dress]; refine sum_congr rfl fun i h => if_congr Iff.rfl ?_ rfl
      --> i : ℕ;  h : i ∈ range (jn t)
      --> ⊢ mk2 (FM 0 (jf (jo t + i))) v u * mk2 (YY (jo t + i)) s r = mk2 (FM 0 (jf (jo t + i))) u v * mk2 (YY (jo t + i)) r s
      rw [YY_sw _ r s, ← mul_assoc]; congr 1; simp only [mk2, and_comm (a := v < NO), FM, if_true]; split_ifs with l
      --> l : u < NO ∧ v < NO
      --> ⊢ (PM (jf (jo t + i)) 1 v u + PM (jf (jo t + i)) 0 v u) * sgn (fb (jf (jo t + i))) = PM (jf (jo t + i)) 1 u v + PM (jf (jo t + i)) 0 u v
      · rw [PM_sw F (F.jf _ (J h)).1 (by omega) l.1 l.2, PM_sw F (F.jf _ (J h)).1 (by omega) l.1 l.2]; unfold sgn; /-> ⊢ (((if bsg (fb (jf (jo t + i))) = 0 then 1 else -1) * PM (jf (jo t + i)) 1 u v + (if bsg (fb (jf (jo t + i))) = 0 then 1 else -1) * PM (jf (jo t + i)) 0 u v) * if bsg (fb (jf (jo t + i))) = 0 then 1 else -1) = … -/ split_ifs <;> ring
      --> l : ¬(u < NO ∧ v < NO)  ⊢ 0 * sgn (fb (jf (jo t + i))) = 0
      · simp) _ _
    have tr : ∀ r s, tri r s = 2 - tri s r := fun r s => by unfold tri; /-> r s : ℕ  ⊢ (if s < r then 2 else if s = r then 1 else 0) = 2 - if r < s then 2 else if r = s then 1 else 0 -/ split_ifs <;> first | omega | norm_num
    simp only [Row, a]; refine S4_kle fun p q r s => ?_
    --> p q r s : ℕ  ⊢ (long)
    rw [(hz.kle k).a r s p q, (hz.kle k).a p q r s, c p q r s, d p q r s, c r s p q, d r s p q, tr r s, tr p q]; ring
  rw [Res, e1, sum_congr rfl fun i h => term_id F hb (J h) (D _ (J h)) (hz.kle _), sum_add_distrib, Orb, e2, add_left_comm, add_comm]; congr 1
  simp only [e3]; simp only [← S4_arr, ← S4_sum]
  simp only [sub_sub (Hop _ _ _ _ _ _ _), mul_sub _ (Hop _ _ _ _ _ _ _)]; rw [S4_sub, H_red P hz, ← S4_23 fun p q r s => z p r q s * ap2 n b (M4 (phi t) · r · s) p q]
  simp only [← S4_mul, ← S4_add, ← S4_sub]; refine S4_congr fun p q r s => ?_
  --> p q r s : ℕ  ⊢ (long)
  have r1 : M4 (raw t) p q r s = 4 * hP (M4 (phi t) · q r s) p + (M4 (dress 2 t 0) p q r s + M4 (outv t 0) p q r s) + (M4 (dress 2 t 1) p r q s + M4 (outv t 1) p r q s) := by
    by_cases h : ok4 p q r s
    --> h : ok4 p q r s
    · have := hphi_eq F 0 t h; rw [hP, if_pos h.1]; simp only [HT, if_true] at this; rw [← this]; /-> this : hphi 0 t p q r s = ∑ x ∈ range NO, HM p x * M4 (phi t) x q r s  ⊢ M4 (raw t) p q r s = 4 * hphi 0 t p q r s + … + … -/ simp only [M4, ok4_perm p q r s, h, if_true, raw]
    --> h : ¬ok4 p q r s
    have : hP (M4 (phi t) · q r s) p = 0 := by
      rw [hP]; split_ifs with l
      swap; /-> l : ¬p < NO  ⊢ 0 = 0 -/ rfl
      --> l : p < NO  ⊢ ∑ r_1 ∈ range NO, HM p r_1 * M4 (phi t) r_1 q r s = 0
      refine sum_eq_zero fun i _ => ?_
      --> i : ℕ;  x✝ : i ∈ range NO  ⊢ HM p i * M4 (phi t) i q r s = 0
      by_cases e : mo p = mo i
      --> e : mo p = mo i
      · rw [M4, if_neg (by unfold ok4 at h ⊢; omega), mul_zero]
      --> e : ¬mo p = mo i
      · rw [HM_zero e, zero_mul]
    rw [this]; /-> ⊢ M4 (raw t) p q r s = 4 * 0 + … + … -/ simp [M4, ok4_perm p q r s, h]
  have r2 : hQ n b (Psh τ t · q r s) p = 4 * hQ n b (M4 (phi t) · q r s) p + ∑ i ∈ range (jn t), arr (jk (jo t + i)) (fun p q r s => hQ n b (fun u => 2 * (mk2 (YY (jo t + i)) u q * τ (jo t + i) r s) - 2 * (mk2 (FM 1 (jf (jo t + i))) u q * mk2 (YY (jo t + i)) r s)) p) p q r s := by
    have a : ∀ u, Psh τ t u q r s = 4 * M4 (phi t) u q r s + ∑ i ∈ range (jn t), arr (jk (jo t + i)) (fun u q r s => 2 * (mk2 (YY (jo t + i)) u q * τ (jo t + i) r s) - 2 * (mk2 (FM 1 (jf (jo t + i))) u q * mk2 (YY (jo t + i)) r s)) u q r s := fun u => by
      --> u : ℕ
      --> ⊢ Psh τ t u q r s = 4 * M4 (phi t) u q r s + ∑ i ∈ range (jn t), arr (jk (jo t + i)) (fun u q r s => …) u q r s
      rw [Psh, show M4 (fun p q r s => 4 * phi t p q r s - 2 * (dress 1 t 0 p q r s + dress 1 t 1 p r q s)) u q r s = 4 * M4 (phi t) u q r s - 2 * (M4 (dress 1 t 0) u q r s + M4 (dress 1 t 1) u r q s) by
        simp only [M4, ok4_perm u q r s]; split_ifs <;> ring, M4_dress, M4_dress, ← sp fun i p q r s => mk2 (FM 1 (jf (jo t + i))) p q * mk2 (YY (jo t + i)) r s, sub_add, mul_sum, ← sum_sub_distrib, sub_eq_add_neg, ← sum_neg_distrib]
      --> ⊢ 4 * M4 (phi t) u q r s + ∑ x ∈ range (jn t), -(2 * arr (jk (jo t + x)) (fun p q r s => mk2 (FM 1 (jf (jo t + x))) p q * mk2 (YY (jo t + x)) r s) u q r s - arr (jk (jo t + x)) (fun p q r s => 2 * (mk2 (YY (jo t + x)) p q * τ (jo t + x) r s)) u q r s) = …
      congr! 2; simp only [arr]; /-> a✝ : x✝ ∈ range (jn t)  ⊢ (long) -/ split_ifs <;> ring
    by_cases l : p < NO
    --> l : p < NO
    · simp [hQ, l, arr]
    --> l : ¬p < NO
    simp only [hQ, l, if_false, a, mul_add, sum_add_distrib, mul_sum, arr, mul_left_comm _ (4:ℝ)]; rw [sum_comm (s := range NO)]; congr! 2; split_ifs <;> rfl
  have r3 : ∀ k p q r s, ap2 n b (M4 (dress 0 t k) · · r s) p q = ∑ i ∈ range (jn t), if jk (jo t + i) = k then ap2 n b (fun p q => mk2 (FM 0 (jf (jo t + i))) p q * mk2 (YY (jo t + i)) r s) p q else 0 := fun k p q r s => by
    --> r1 : M4 (raw t) p✝ q✝ r✝ s✝ = 4 * hP (fun x => M4 (phi t) x q✝ r✝ s✝) p✝ + (M4 (dress 2 t 0) p✝ q✝ r✝ s✝ + M4 (outv t 0) p✝ q✝ r✝ s✝) + (M4 (dress 2 t 1) p✝ r✝ q✝ s✝ + M4 (outv t 1) p✝ r✝ q✝ s✝)
    --> r2 : hQ n b (fun x => Psh τ t x q✝ r✝ s✝) p✝ = 4 * hQ n b (fun x => M4 (phi t) x q✝ r✝ s✝) p✝ + ∑ i ∈ range (jn t), arr (jk (jo t + i)) … p✝ q✝ r✝ s✝
    --> k : ℕ
    --> ⊢ ap2 n b (fun x1 x2 => M4 (dress 0 t k) x1 x2 r s) p q = ∑ i ∈ range (jn t), if jk (jo t + i) = k then ap2 n b (fun p q => mk2 (FM 0 (jf (jo t + i))) p q * mk2 (YY (jo t + i)) r s) p q else 0
    simp only [M4_dress, ap2_sum]; congr! 1; split_ifs; rfl; /-> a✝ : x✝ ∈ range (jn t);  h✝ : ¬jk (jo t + x✝) = k  ⊢ ap2 n b (fun r s => 0) p q = 0 -/ simp [ap2]
  have r4 : ∀ k (f g h : V4), arr k (fun p q r s => f p q r s + g p q r s - h p q r s) p q r s = arr k f p q r s + arr k g p q r s - arr k h p q r s := fun k f g h => by simp only [arr]; /-> k : ℕ;  f g h : V4  ⊢ (if k = 0 then f p q r s + g p q r s - h p q r s else f p r q s + g p r q s - h p r q s) = ((if k = 0 then f p q r s else f p r q s) + if k = 0 then g p q r s else g p r q s) - if k = 0 then h p q r s else h p r q s -/ split_ifs <;> rfl
  rw [← mul_sum, ← mul_sum, r1, r2, h_split F hb (x := (M4 (phi t) · q r s)) fun i h => if_neg fun k => h k.1]
  simp only [r4, sum_add_distrib, sum_sub_distrib, sp, ← M4_dress, ← r3]
  simp only [sum_range_succ, sum_range_zero, arr, if_true, one_ne_zero, if_false]; ring

end


def d2 (n : ℕ) (w : V2) : V2 →ₗ[ℝ] V2 →ₗ[ℝ] ℝ := LinearMap.mk₂ ℝ (fun x y => S2 n fun p q => w p q * (x p q * y p q))
  (fun _ _ _ => by simp only [Pi.add_apply, add_mul, mul_add, S2_add]) (fun _ _ _ => by simp only [Pi.smul_apply, smul_eq_mul, ← S2_mul]; /-> ⊢ (S2 n fun p q => w p q * (x✝² * x✝¹ p q * x✝ p q)) = S2 n fun p q => x✝² * (w p q * (x✝¹ p q * x✝ p q)) -/ exact S2_congr fun _ _ _ _ => by ring)
  (fun _ _ _ => by simp only [Pi.add_apply, add_mul, mul_add, S2_add]) (fun _ _ _ => by simp only [Pi.smul_apply, smul_eq_mul, ← S2_mul]; /-> ⊢ (S2 n fun p q => w p q * (x✝¹ p q * (x✝² * x✝ p q))) = S2 n fun p q => x✝² * (w p q * (x✝¹ p q * x✝ p q)) -/ exact S2_congr fun _ _ _ _ => by ring)

lemma d2_eq (n : ℕ) (w x y : V2) : d2 n w x y = S2 n fun p q => w p q * (x p q * y p q) := rfl

lemma d2_ps (n : ℕ) {w : V2} (h : ∀ p q, 0 ≤ w p q) : PS (d2 n w) := ⟨fun _ _ => S2_congr fun _ _ _ _ => by ring, fun _ => S2_nn fun _ _ _ _ => mul_nonneg (h _ _) (mul_self_nonneg _)⟩

def d4 (n : ℕ) (w : V4) : V4 →ₗ[ℝ] V4 →ₗ[ℝ] ℝ := LinearMap.mk₂ ℝ (fun x y => S4 n fun p q r s => w p q r s * (x p q r s * y p q r s))
  (fun _ _ _ => by simp only [Pi.add_apply, add_mul, mul_add, S4_add]) (fun _ _ _ => by simp only [Pi.smul_apply, smul_eq_mul, ← S4_mul]; /-> ⊢ (S4 n fun p q r s => w p q r s * (x✝² * x✝¹ p q r s * x✝ p q r s)) = S4 n fun p q r s => x✝² * (w p q r s * (x✝¹ p q r s * x✝ p q r s)) -/ exact S4_congr fun _ _ _ _ => by ring)
  (fun _ _ _ => by simp only [Pi.add_apply, add_mul, mul_add, S4_add]) (fun _ _ _ => by simp only [Pi.smul_apply, smul_eq_mul, ← S4_mul]; /-> ⊢ (S4 n fun p q r s => w p q r s * (x✝¹ p q r s * (x✝² * x✝ p q r s))) = S4 n fun p q r s => x✝² * (w p q r s * (x✝¹ p q r s * x✝ p q r s)) -/ exact S4_congr fun _ _ _ _ => by ring)

lemma d4_eq (n : ℕ) (w x y : V4) : d4 n w x y = S4 n fun p q r s => w p q r s * (x p q r s * y p q r s) := rfl

lemma d4_ps (n : ℕ) {w : V4} (h : ∀ p q r s, 0 ≤ w p q r s) : PS (d4 n w) := ⟨fun _ _ => S4_congr fun _ _ _ _ => by ring, fun _ => S4_nn fun _ _ _ _ => mul_nonneg (h _ _ _ _) (mul_self_nonneg _)⟩

lemma quad_nn {a b c : ℝ} (h : ∀ t : ℝ, 2 * t * b ≤ a + t ^ 2 * c) : 0 ≤ a ∧ 0 ≤ c := by
  have a0 : 0 ≤ a := by simpa using h 0
  refine ⟨a0, ?_⟩; by_contra! k
  --> k : c < 0  ⊢ False
  have e : √((a + 1) / -c) ^ 2 * c = -(a + 1) := by rw [Real.sq_sqrt (div_nonneg (by linarith) (by linarith))]; /-> ⊢ (a + 1) / -c * c = -(a + 1) -/ field_simp [k.ne]
  linarith [h √((a + 1) / -c), h (-√((a + 1) / -c))]

lemma quad_scale {a b c : ℝ} (h : ∀ t : ℝ, 2 * t * b ≤ a + t ^ 2 * c) (y : ℝ) {l : ℝ} (hl : 0 < l) : 2 * (y * b) ≤ y ^ 2 * a / l + l * c := by
  by_cases y0 : y = 0
  --> y0 : y = 0
  · simpa [y0] using mul_nonneg hl.le (quad_nn h).2
  --> y0 : ¬y = 0
  refine le_trans (le_of_eq ?_) ((mul_le_mul_of_nonneg_left (h (l / y)) (show 0 ≤ y ^ 2 / l by positivity)).trans (le_of_eq ?_)) <;> field_simp

lemma t2_mul (n : ℕ) (b : ℕ → S1) (c : ℝ) (x : V2) : t2 n b b (fun p q => c * x p q) = c • t2 n b b x := by simp only [t2, smul_sum, mul_smul]

def Rq (h : ℕ) (x : V1) : ℝ := ∑ r ∈ range NO, (∑ t ∈ range NO, RT h r t * x t) * x r

def wOut : V2 := fun p q => if p < NO ∧ q < NO then 0 else 1

lemma wOut_ps (n : ℕ) : PS (d2 n wOut) := d2_ps n fun p q => by unfold wOut; /-> ⊢ 0 ≤ if p < NO ∧ q < NO then 0 else 1 -/ positivity

lemma min2 (p : ℕ) : min p 2 < 3 := by omega

lemma uc_lt (p : ℕ) : uc p < 4 := by unfold uc; /-> ⊢ (if p < 2 then p else if p < NO then 2 else 3) < 4 -/ split_ifs <;> omega

lemma uc_two (p : ℕ) : (uc p < 2 ↔ p < 2) ∧ (2 ≤ uc p ↔ 2 ≤ p) := by unfold uc; /-> ⊢ ((if p < 2 then p else if p < NO then 2 else 3) < 2 ↔ p < 2) ∧ ((2 ≤ if p < 2 then p else if p < NO then 2 else 3) ↔ 2 ≤ p) -/ split_ifs <;> omega

lemma nv_uc (p q r s : ℕ) : nv (uc p) (uc q) (uc r) (uc s) = nv p q r s := by simp only [nv, uc_two]

lemma nv_lt (p q r s : ℕ) : nv p q r s < 5 := by unfold nv; /-> ⊢ ((((if p < 2 then 0 else 1) + if q < 2 then 0 else 1) + if r < 2 then 0 else 1) + if s < 2 then 0 else 1) < 5 -/ split_ifs <;> omega

lemma nv_perm (p q r s : ℕ) : nv q p r s = nv p q r s ∧ nv p q s r = nv p q r s ∧ nv q p s r = nv p q r s ∧ nv r s p q = nv p q r s ∧ nv s r p q = nv p q r s ∧ nv r s q p = nv p q r s ∧ nv s r q p = nv p q r s := by
  unfold nv; refine ⟨?_, ?_, ?_, ?_, ?_, ?_, ?_⟩ <;> ring

lemma Pau.smul {σ : ℝ} {z : V4} (h : Pau σ z) (c : ℝ) : Pau σ (c • z) := ⟨fun p q r s => by simp [h.a p q r s], fun p q r s => by simp [h.f p q r s, mul_left_comm], h.s⟩

lemma Pau.add {σ : ℝ} {y z : V4} (h : Pau σ y) (k : Pau σ z) : Pau σ (y + z) :=
  ⟨fun p q r s => by simp [h.a p q r s, k.a p q r s, add_comm], fun p q r s => by simp [h.f p q r s, k.f p q r s, mul_add], h.s⟩

lemma Pau.sub {σ : ℝ} {y z : V4} (h : Pau σ y) (k : Pau σ z) : Pau σ (y - z) := by simpa [sub_eq_add_neg] using h.add (k.smul (-1))

section
variable (F : Facts)
include F

lemma uc_three (p : ℕ) : uc p < 3 ↔ p < NO := by have := F.dims.1; unfold uc; /-> this : 2 ≤ NO  ⊢ (if p < 2 then p else if p < NO then 2 else 3) < 3 ↔ p < NO -/ split_ifs <;> omega

lemma Us_le (n : ℕ) (b : ℕ → S1) {u v : V4} (z : V4) (h : ∀ a < 3, ∀ c < 3, ∀ d < 3, ∀ l < NG + 2, u a c d l ≤ v a c d l) : Us n b u z ≤ Us n b v z :=
  S3_le fun q r s => by rw [Fq_lin, Fq_lin]; /-> ⊢ ∑ i ∈ range (NG + 2), u (min q 2) (min r 2) (min s 2) i * bnd i (t1 n b fun x => z x q r s) ≤ ∑ i ∈ range (NG + 2), v (min q 2) (min r 2) (min s 2) i * bnd i (t1 n b fun x => z x q r s) -/ exact sum_le_sum fun l k => mul_le_mul_of_nonneg_right (h _ (min2 _) _ (min2 _) _ (min2 _) l (mem_range.1 k)) (bnd_nn F _ _)

lemma VV_K (g : SN 2) : ip (fun x => KV 0 x ^ 2) g g ≤ ip (KV 1) g g :=
  ip_mono (Adm.temp (μ := fun x => KV 0 x ^ 2) ((KV_temp 0).pow 2)) (KV_adm 1) (fun x => sub_nonneg.1 (nn_cl (f := fun r => Kr 1 r - Kr 0 r ^ 2) (by fun_prop)
    (fun r hr => by have := radial_ok F.r4 hr; simp only [zero_div] at this; linarith only [this]) (norm_nonneg _))) g

lemma pair_blk (f : V2) (h : ∀ r s, mo r + mo s ≠ 32 → f r s = 0) : ∑ r ∈ range NO, ∑ i ∈ range (cn (32 - mo r)), f r (st (32 - mo r) + i) = S2 NO f :=
  sum_congr rfl fun r _ => (sum_blk F (by omega) (f r) fun s _ e => h _ _ (by omega)).symm

variable {n : ℕ} {b : ℕ → S1} (hb : Ex n b)
include hb

lemma pd_nt {j : ℕ} {τ : V2} (D : PDat n b j τ) : 0 ≤ NT (jf j) 0 ∧ S2 n (fun p q => τ p q ^ 2) ≤ NT (jf j) 0 ^ 2 :=
  ⟨(nm_nonneg _).trans (D.nt 0 two_pos), by simpa only [h2_w1, hb.toFam.t2, sq] using (h2_ps 0 le_rfl 0 0).le_sq (D.nt 0 two_pos)⟩

lemma pd_eta {j : ℕ} {τ : V2} (D : PDat n b j τ) {r : ℕ} (h : r < NO) : 0 ≤ ETA 0 (jf j) r ∧ ∑ p ∈ range n, τ p r ^ 2 ≤ ETA 0 (jf j) r ^ 2 :=
  ⟨(nm_nonneg _).trans (D.eta 0 two_pos r h), by simpa only [hT00, hb.t1, sq] using (hT_ps 0 0).le_sq (D.eta 0 two_pos r h)⟩

lemma pd_occ {j : ℕ} {τ : V2} (D : PDat n b j τ) : S2 n (fun p q => if 2 ≤ p ∧ 2 ≤ q then 0 else τ p q ^ 2) ≤ 2 * (ETA 0 (jf j) 0 ^ 2 + ETA 0 (jf j) 1 ^ 2) := by
  have t := F.dims.1
  --> t : 2 ≤ NO
  have a : S2 n (fun p q => if p < 2 then τ q p ^ 2 else 0) ≤ ETA 0 (jf j) 0 ^ 2 + ETA 0 (jf j) 1 ^ 2 := by
    simp only [S2, sum_ite_irrel, sum_const_zero, sum_cut (t.trans hb.le), sum_range_succ, sum_range_zero, zero_add]; /-> ⊢ ∑ x ∈ range n, τ x 0 ^ 2 + ∑ x ∈ range n, τ x 1 ^ 2 ≤ ETA 0 (jf j) 0 ^ 2 + ETA 0 (jf j) 1 ^ 2 -/ exact add_le_add (pd_eta F hb D (by omega)).2 (pd_eta F hb D (by omega)).2
  rw [two_mul]; refine le_trans ?_ (add_le_add a ((S2_comm _ _).ge.trans a))
  --> ⊢ … ≤ (S2 n fun p q => if p < 2 then τ q p ^ 2 else 0) + S2 n fun p q => if q < 2 then τ p q ^ 2 else 0
  rw [← S2_add]; refine S2_le fun p _ q _ => ?_
  --> p : ℕ;  x✝¹ : p < n;  q : ℕ;  x✝ : q < n
  --> ⊢ (if 2 ≤ p ∧ 2 ≤ q then 0 else τ p q ^ 2) ≤ (if p < 2 then τ q p ^ 2 else 0) + if q < 2 then τ p q ^ 2 else 0
  rw [D.par p q, mul_pow, sq (sgn _), sgn_sq, one_mul]; have := sq_nonneg (τ p q); /-> this : 0 ≤ τ p q ^ 2  ⊢ (if 2 ≤ p ∧ 2 ≤ q then 0 else τ p q ^ 2) ≤ (if p < 2 then τ p q ^ 2 else 0) + if q < 2 then τ p q ^ 2 else 0 -/ split_ifs <;> first | omega | linarith

lemma term_bound {e j : ℕ} {τ : V2} (he : e < 2) (hj : j < NJ) (D : PDat n b j τ) {w : V4} (hw : Kle w) :
    2 * Tm n b j τ w ≤ cterm e j + Us n b (fun _ => vterm e j) w + S4 n fun p q r s => wyy e j p q r s * w p q r s ^ 2 := by
  have kl : ∀ q r s, (w q · r s) = (w · q s r) := fun q r s => funext fun p => hw.a _ _ _ _
  have b1 : 2 * S4 n (fun p q r s => w p q r s * (rhoV n b j τ p q * mk2 (YY j) r s)) ≤ S2 NO (fun r s => YY j r s ^ 2 * crho e j / lar e j (min r 2) (min s 2))
      + Us n b (fun _ c d l => lar e j c d * vr e j l) w + Us n b (fun _ c d l => lar e j d c * vr e j l) w := by
    rw [Us.eq_1 _ _ (fun _ c d l => lar e j d c * vr e j l), ← S3_23, ← S2_cut hb.le, Us, S3, S3, S4, ← S2_mul, ← S2_add, ← S2_add]; refine S2_le fun r _ s _ => ?_
    --> r : ℕ;  x✝¹ : r < n;  s : ℕ;  x✝ : s < n
    --> ⊢ (2 * S2 n fun p q => …) ≤ (if r < NO ∧ s < NO then … else 0) + ∑ q ∈ range n, ((Fq fun l => lar e j (min r 2) (min s 2) * vr e j l) (t1 n b fun x => w x q r s)) (t1 n b fun x => w x q r s) + ∑ q ∈ range n, ((Fq fun l => lar e j (min r 2) (min s 2) * vr e j l) (t1 n b fun x => w x q s r)) (t1 n b fun x => w x q s r)
    have := quad_scale (a := crho e j) (b := S2 n fun p q => rhoV n b j τ p q * w p q r s) (c := F2 (vr e j) (t2 n b b (w · · r s)) (t2 n b b (w · · r s))) (fun t => by
      --> t : ℝ
      --> ⊢ (2 * t * S2 n fun p q => rhoV n b j τ p q * w p q r s) ≤ crho e j + t ^ 2 * ((F2 (vr e j)) (t2 n b b fun x1 x2 => w x1 x2 r s)) (t2 n b b fun x1 x2 => w x1 x2 r s)
      have := rho_bound F hb hj D he fun p q => t * w p q r s
      --> this : (2 * S2 n fun p q => rhoV n b j τ p q * (t * w p q r s)) ≤ crho e j + ((F2 (vr e j)) (t2 n b b fun p q => t * w p q r s)) (t2 n b b fun p q => t * w p q r s)
      simp only [t2_mul, bil_ss, mul_left_comm _ t, S2_mul] at this; linarith only [this]) (mk2 (YY j) r s) (F.lar e he j hj _ (min2 r) _ (min2 s))
    --> this : 2 * (mk2 (YY j) r s * S2 n fun p q => rhoV n b j τ p q * w p q r s) ≤ mk2 (YY j) r s ^ 2 * crho e j / lar e j (min r 2) (min s 2) + lar e j (min r 2) (min s 2) * ((F2 (vr e j)) (t2 n b b fun x1 x2 => w x1 x2 r s)) (t2 n b b fun x1 x2 => w x1 x2 r s)
    rw [F2_t2 _ hb.toFam, ← S2_mul] at this; simp only [kl] at this
    --> this : (2 * S2 n fun p q => mk2 (YY j) r s * (rhoV n b j τ p q * w p q r s)) ≤ … + lar e j (min r 2) (min s 2) * (∑ q ∈ range n, ((Fq (vr e j)) (t1 n b fun x => w x q r s)) (t1 n b fun x => w x q r s) + ∑ x ∈ range n, ((Fq (vr e j)) (t1 n b fun x_1 => w x_1 x s r)) (t1 n b fun x_1 => w x_1 x s r))
    refine le_trans (le_of_eq (congrArg _ (S2_congr fun _ _ _ _ => by ring))) (this.trans (le_of_eq ?_))
    --> ⊢ mk2 (YY j) r s ^ 2 * crho e j / lar e j (min r 2) (min s 2) + lar e j (min r 2) (min s 2) * (∑ q ∈ range n, ((Fq (vr e j)) (t1 n b fun x => w x q r s)) (t1 n b fun x => w x q r s) + ∑ x ∈ range n, ((Fq (vr e j)) (t1 n b fun x_1 => w x_1 x s r)) (t1 n b fun x_1 => w x_1 x s r)) = …
    simp only [Fq_mul, ← mul_sum, mk2]; /-> ⊢ (if r < NO ∧ s < NO then YY j r s else 0) ^ 2 * crho e j / lar e j (min r 2) (min s 2) + … = … + lar e j (min r 2) (min s 2) * ∑ q ∈ range n, ((Fq (vr e j)) (t1 n b fun x => w x q r s)) (t1 n b fun x => w x q r s) + lar e j (min r 2) (min s 2) * ∑ x ∈ range n, ((Fq (vr e j)) (t1 n b fun x_1 => w x_1 x s r)) (t1 n b fun x_1 => w x_1 x s r) -/ split_ifs <;> ring
  --> b1 : (2 * S4 n fun p q r s => w p q r s * (rhoV n b j τ p q * mk2 (YY j) r s)) ≤ (S2 NO fun r s => YY j r s ^ 2 * crho e j / lar e j (min r 2) (min s 2)) + Us n b (fun x c d l => lar e j c d * vr e j l) w + Us n b (fun x c d l => lar e j d c * vr e j l) w
  have b3 : ∀ u : V4, 2 * Cru n b j τ u ≤ ccr e j + S3 n fun p r s => Fq (fun l => ylc j (min s 2) ^ 2 * vw e j l) (t1 n b (u p · r s)) (t1 n b (u p · r s)) := fun u => by
    --> u : V4
    --> ⊢ 2 * Cru n b j τ u ≤ ccr e j + S3 n fun p r s => ((Fq fun l => ylc j (min s 2) ^ 2 * vw e j l) (t1 n b fun x => u p x r s)) (t1 n b fun x => u p x r s)
    rw [← sub_le_iff_le_add]; refine le_trans (le_of_eq ?_) (crude_bound F hb hj D he fun p q r s => ylc j (min s 2) * u p q r s)
    --> ⊢ (2 * Cru n b j τ u - …) = ∑ s ∈ range n, S2 n fun p r => 2 * ∑ q ∈ range n, ap2 n b (fun p' r' => τ p' q * mk2 (YC j) r' s) p r * (ylc j (min s 2) * u p q r s) - ((Fq (vw e j)) (t1 n b fun x => ylc j (min s 2) * u p x r s)) (t1 n b fun x => ylc j (min s 2) * u p x r s)
    have y : ∀ p q r s, ap2 n b (fun p' r' => τ p' q * mk2 (YC j) r' s) p r * (ylc j (min s 2) * u p q r s) = ap2 n b (fun p' r' => τ p' q * mk2 (YY j) r' s) p r * u p q r s := fun p q r s => by
      --> p q r s : ℕ  ⊢ … = ap2 n b (fun p' r' => τ p' q * mk2 (YY j) r' s) p r * u p q r s
      have := F.ylc j hj _ (min2 s)
      --> this : 0 < ylc j (min s 2)
      rw [← mul_assoc, ← ap2_mul']; congr 2; ext p' r'; simp only [mk2, YC]; split_ifs; field_simp; /-> p' r' : ℕ;  h✝ : ¬(r' < NO ∧ s < NO)  ⊢ τ p' q * 0 * ylc j (min s 2) = τ p' q * 0 -/ simp
    simp only [y, Fq_mul, t1_mul, bil_ss, ← sq]
    --> ⊢ (2 * Cru n b j τ u - S3 n fun p r s => ylc j (min s 2) ^ 2 * ((Fq (vw e j)) (t1 n b fun x => u p x r s)) (t1 n b fun x => u p x r s)) = ∑ x ∈ range n, S2 n fun p r => 2 * ∑ x_1 ∈ range n, ap2 n b (fun p' r' => τ p' x_1 * mk2 (YY j) r' x) p r * u p x_1 r x - ylc j (min x 2) ^ 2 * ((Fq (vw e j)) (t1 n b fun p_1 => u p p_1 r x)) (t1 n b fun p_1 => u p p_1 r x)
    rw [Cru, S4, S3, ← S2_mul, ← S2_sub, S2_comm]; refine sum_congr rfl fun s _ => Eq.trans (sum_congr rfl fun r _ => ?_) sum_comm
    --> s : ℕ;  x✝¹ : s ∈ range n;  r : ℕ;  x✝ : r ∈ range n  ⊢ (long)
    simp only [S2, sum_sub_distrib, mul_sum, mul_comm (u _ _ _ _)]
  have b4 := b3 w; have b5 := b3 fun p q r s => sgn (fb (jf j)) * w p q s r
  --> b4 : 2 * Cru n b j τ w ≤ ccr e j + S3 n fun p r s => ((Fq fun l => ylc j (min s 2) ^ 2 * vw e j l) (t1 n b fun x => w p x r s)) (t1 n b fun x => w p x r s)
  --> b5 : (2 * Cru n b j τ fun p q r s => sgn (fb (jf j)) * w p q s r) ≤ ccr e j + S3 n fun p r s => ((Fq fun l => ylc j (min s 2) ^ 2 * vw e j l) (t1 n b fun x => sgn (fb (jf j)) * w p x s r)) (t1 n b fun x => sgn (fb (jf j)) * w p x s r)
  simp only [t1_mul, bil_ss, sgn_sq, one_mul] at b5; simp only [kl] at b4 b5; rw [← S3_23] at b4
  --> b4 : 2 * Cru n b j τ w ≤ ccr e j + S3 n fun q r s => ((Fq fun l => ylc j (min r 2) ^ 2 * vw e j l) (t1 n b fun x => w x q r s)) (t1 n b fun x => w x q r s)
  --> b5 : … ≤ ccr e j + S3 n fun p r s => (… (t1 n b fun x => w x p r s)) (t1 n b fun x => w x p r s)
  have yv_eq : ∀ c < 2, ∀ p < NO, ∀ q < NO, ip (KV c) (p2 (fO p) (fO q)) (t2 NO fO fO (YY j)) = yv c j p q := fun c hc p hp q hq => by
    --> c : ℕ;  hc : c < 2;  p : ℕ;  hp : p < NO;  q : ℕ;  hq : q < NO
    --> ⊢ ((ip (KV c)) ((p2 (fO p)) (fO q))) (t2 NO fO fO (YY j)) = yv c j p q
    rw [t2_r, S2_congr fun r hr s hs => by rw [OM_V F (by omega) hp hq hr hs (Or.inl hc) (Or.inl hc)]]; simp only [yv]; split_ifs with h
    --> h : mo p + mo q = 32
    --> ⊢ (S2 NO fun r s => YY j r s * VM c p q r s) = ∑ x ∈ range NO, ∑ x_1 ∈ range (cn (32 - mo x)), if YY j x (st (32 - mo x) + x_1) = 0 then 0 else VM c p q x (st (32 - mo x) + x_1) * YY j x (st (32 - mo x) + x_1)
    · rw [← pair_blk F _ fun r s k => by simp [YY, k]]; congr! 2; /-> a✝¹ : x✝¹ ∈ range NO;  a✝ : x✝ ∈ range (cn (32 - mo x✝¹))  ⊢ YY j x✝¹ (st (32 - mo x✝¹) + x✝) * VM c p q x✝¹ (st (32 - mo x✝¹) + x✝) = if YY j x✝¹ (st (32 - mo x✝¹) + x✝) = 0 then 0 else VM c p q x✝¹ (st (32 - mo x✝¹) + x✝) * YY j x✝¹ (st (32 - mo x✝¹) + x✝) -/ rw [mul_comm (VM _ _ _ _ _), ite0]
    --> h : ¬mo p + mo q = 32  ⊢ (S2 NO fun r s => YY j r s * VM c p q r s) = 0
    · exact (S2_congr fun r _ s _ => by unfold YY VM; split_ifs <;> first | omega | simp).trans (S2_zero _)
  have ap : ∀ p < NO, ∀ q < NO, ap2 n b (mk2 (YY j)) p q = YV j p q := fun p hp q hq => by rw [ap2_eq, hb.t2, hb.eq p hp, hb.eq q hq, yv_eq 0 two_pos p hp q hq, YV]
  have x0 : ∀ p q, X0 n b j p q = if p < NO ∧ q < NO then YK j p q else ap2 n b (mk2 (YY j)) p q := fun p q => by
    --> p q : ℕ  ⊢ X0 n b j p q = if p < NO ∧ q < NO then YK j p q else ap2 n b (mk2 (YY j)) p q
    have B : ∀ p < NO, ∀ x : V1, ∑ r ∈ range NO, HM p r * x r = ∑ i ∈ range (cn (mo p)), HM p (st (mo p) + i) * x (st (mo p) + i) := fun p hp x =>
      sum_blk F (by have := (F.mo p hp).1; omega) (fun r => HM p r * x r) fun r _ e => by rw [HM_zero e.symm, zero_mul]
    by_cases a : p < NO <;> by_cases c : q < NO <;> simp [X0, hP, mk2, a, c, sum_cut le_rfl]
    --> a : p < NO;  c : q < NO
    --> ⊢ ∑ i ∈ range NO, HM p i * YY j i q + ∑ i ∈ range NO, HM q i * YY j p i + (lam (fb (jf j)) - EE) * YY j p q + ap2 n b (mk2 (YY j)) p q = YK j p q
    rw [B p a, B q c, ap p a q c, YK]
  have x1 : S2 n (fun p q => X0 n b j p q ^ 2) ≤ YN j 2 := by
    have := (bessel hb.toFam (t2 n b b (mk2 (YY j)))).trans (VV_K F _)
    --> this : (S2 n fun p q => ((ip (KV 0)) ((p2 (b p)) (b q))) (t2 n b b (mk2 (YY j))) ^ 2) ≤ ((ip (KV 1)) (t2 n b b (mk2 (YY j)))) (t2 n b b (mk2 (YY j)))
    simp only [← ap2_eq] at this; rw [hb.t2, t2_l, S2_congr (n := NO) (g := YW j) fun p hp q hq => by rw [yv_eq 1 one_lt_two p hp q hq, YW, ite0]] at this
    --> this : (S2 n fun p q => ap2 n b (mk2 (YY j)) p q ^ 2) ≤ S2 NO (YW j)
    rw [show YN j 2 = S2 NO fun p q => YK j p q ^ 2 - YV j p q ^ 2 + YW j p q from rfl, S2_add]; refine le_trans (le_of_eq ?_) (add_le_add le_rfl this)
    --> ⊢ (S2 n fun p q => X0 n b j p q ^ 2) = (S2 NO fun p q => YK j p q ^ 2 - YV j p q ^ 2) + S2 n fun p q => ap2 n b (mk2 (YY j)) p q ^ 2
    rw [← S2_cut hb.le, ← S2_add]; refine S2_congr fun p _ q _ => ?_
    --> p : ℕ;  x✝¹ : p < n;  q : ℕ;  x✝ : q < n
    --> ⊢ X0 n b j p q ^ 2 = (if p < NO ∧ q < NO then YK j p q ^ 2 - YV j p q ^ 2 else 0) + ap2 n b (mk2 (YY j)) p q ^ 2
    rw [x0]; split_ifs with h
    --> h : p < NO ∧ q < NO  ⊢ YK j p q ^ 2 = YK j p q ^ 2 - YV j p q ^ 2 + ap2 n b (mk2 (YY j)) p q ^ 2
    · rw [ap p h.1 q h.2]; /-> ⊢ YK j p q ^ 2 = YK j p q ^ 2 - YV j p q ^ 2 + YV j p q ^ 2 -/ ring
    --> h : ¬(p < NO ∧ q < NO)  ⊢ ap2 n b (mk2 (YY j)) p q ^ 2 = 0 + ap2 n b (mk2 (YY j)) p q ^ 2
    · ring
  have x2 : S2 n (fun p q => if p < 2 ∧ q < 2 then X0 n b j p q ^ 2 else 0) = YN j 1 := (S2_cut (F.dims.1.trans hb.le) _).trans (S2_congr (g := fun p q => YK j p q ^ 2) fun p a q c => by rw [x0, if_pos (by have := F.dims.1; /-> p : ℕ;  a : p < 2;  q : ℕ;  c : q < 2;  this : 2 ≤ NO  ⊢ p < NO ∧ q < NO -/ omega)])
  obtain ⟨-, -, -, w0, w1, -⟩ := F.es j hj e he
  --> w0 : 0 < wy e j 0;  w1 : 0 < wy e j 1
  have b2 : 2 * S4 n (fun p q r s => w p q r s * (τ p q * X0 n b j r s)) ≤ (wy e j 1)⁻¹ * (S2 n (fun p q => τ p q ^ 2) * S2 n fun p q => X0 n b j p q ^ 2) +
      (wy e j 0)⁻¹ * (S2 n (fun p q => τ p q ^ 2) * S2 n (fun p q => if p < 2 ∧ q < 2 then X0 n b j p q ^ 2 else 0) + S2 n (fun p q => if 2 ≤ p ∧ 2 ≤ q then 0 else τ p q ^ 2) * S2 n fun p q => X0 n b j p q ^ 2)
      + S4 n fun p q r s => wyy e j p q r s * w p q r s ^ 2 := by
    simp only [← S4_prod, ← S4_add, ← S4_mul]; refine S4_le fun p q r s => (am_w (w := wyy e j p q r s) (by unfold wyy; positivity) _ _).trans (add_le_add ?_ le_rfl)
    --> p q r s : ℕ
    --> ⊢ (τ p q * X0 n b j r s) ^ 2 / wyy e j p q r s ≤ (wy e j 1)⁻¹ * (τ p q ^ 2 * X0 n b j r s ^ 2) + (wy e j 0)⁻¹ * ((τ p q ^ 2 * if r < 2 ∧ s < 2 then X0 n b j r s ^ 2 else 0) + (if 2 ≤ p ∧ 2 ≤ q then 0 else τ p q ^ 2) * X0 n b j r s ^ 2)
    rw [wyy, mul_pow, div_eq_inv_mul]
    --> ⊢ (if 2 ≤ p ∧ 2 ≤ q ∧ (2 ≤ r ∨ 2 ≤ s) then wy e j 1 else wy e j 0)⁻¹ * (τ p q ^ 2 * X0 n b j r s ^ 2) ≤ …
    have a : 0 ≤ (wy e j 1)⁻¹ * (τ p q ^ 2 * X0 n b j r s ^ 2) := by positivity
    have c : 0 ≤ (wy e j 0)⁻¹ * (τ p q ^ 2 * X0 n b j r s ^ 2) := by positivity
    clear * - a c; split_ifs <;> first | omega | linarith only [a, c]
  have n1 : 0 ≤ S2 n fun p q => X0 n b j p q ^ 2 := S2_nn fun _ _ _ _ => sq_nonneg _
  have n2 : 0 ≤ YN j 1 := x2 ▸ S2_nn fun _ _ _ _ => by positivity
  rw [x2] at b2
  --> b2 : … ≤ … + (wy e j 0)⁻¹ * ((S2 n fun p q => τ p q ^ 2) * YN j 1 + …) + …
  have c1 := mul_le_mul_of_nonneg_left (mul_le_mul (pd_nt F hb D).2 x1 n1 (sq_nonneg _)) (inv_pos.2 w1).le
  --> c1 : (wy e j 1)⁻¹ * ((S2 n fun p q => τ p q ^ 2) * S2 n fun p q => X0 n b j p q ^ 2) ≤ (wy e j 1)⁻¹ * (NT (jf j) 0 ^ 2 * YN j 2)
  have c2 := mul_le_mul_of_nonneg_left (add_le_add (mul_le_mul_of_nonneg_right (pd_nt F hb D).2 n2) (mul_le_mul (pd_occ F hb D) x1 n1 (by positivity))) (inv_pos.2 w0).le
  --> c2 : (wy e j 0)⁻¹ * ((S2 n fun p q => τ p q ^ 2) * YN j 1 + (S2 n fun p q => if 2 ≤ p ∧ 2 ≤ q then 0 else τ p q ^ 2) * S2 n fun p q => X0 n b j p q ^ 2) ≤ (wy e j 0)⁻¹ * (NT (jf j) 0 ^ 2 * YN j 1 + 2 * (ETA 0 (jf j) 0 ^ 2 + ETA 0 (jf j) 1 ^ 2) * YN j 2)
  have u : Us n b (fun _ => vterm e j) w = Us n b (fun _ c d l => lar e j c d * vr e j l) w + Us n b (fun _ c d l => lar e j d c * vr e j l) w + 2 * (Us n b (fun _ c _ l => ylc j c ^ 2 * vw e j l) w + Us n b (fun _ _ d l => ylc j d ^ 2 * vw e j l) w) := by
    rw [← Us_add, ← Us_add, ← Us_mul, ← Us_add]; congr 1; ext a c d l; unfold vterm; /-> a c d l : ℕ  ⊢ (lar e j c d + lar e j d c) * vr e j l + 2 * (ylc j c ^ 2 + ylc j d ^ 2) * vw e j l = lar e j c d * vr e j l + lar e j d c * vr e j l + 2 * (ylc j c ^ 2 * vw e j l + ylc j d ^ 2 * vw e j l) -/ ring
  --> u : Us n b (fun x => vterm e j) w = Us n b (fun x c d l => lar e j c d * vr e j l) w + Us n b (fun x c d l => lar e j d c * vr e j l) w + 2 * (Us n b (fun x c x_1 l => ylc j c ^ 2 * vw e j l) w + Us n b (fun x x_1 d l => ylc j d ^ 2 * vw e j l) w)
  rw [u, Us.eq_1 _ _ (fun _ c _ l => ylc j c ^ 2 * vw e j l), Us.eq_1 _ _ (fun _ _ d l => ylc j d ^ 2 * vw e j l), Tm, cterm, ← S2, div_eq_inv_mul _ (wy e j 1), div_eq_inv_mul _ (wy e j 0)]; linarith only [b1, b2, b4, b5, c1, c2]

lemma hQ_bound {g : ℕ} (hg : g < 113 ∧ g ≠ 4) (x z : V1) : 2 * ∑ p ∈ range n, z p * hQ n b x p ≤ Rq g x + Fq (vh g) (t1 n b z) (t1 n b z) := by
  have R := res1 F hg.1 x (t1 n b z)
  --> R : 2 * ∑ r ∈ range (rsz g), x r * ((H1 (fO (ro g + r))) (t1 n b z) + kap * ((ip w1) (fO (ro g + r))) (t1 n b z) - ∑ l ∈ range (ln (ro g + r)), lv (ro g + r) l * ((ip w1) (fO (li (ro g + r) l))) (t1 n b z)) ≤ ∑ r ∈ range (rsz g), ∑ t ∈ range (rsz g), x r * RM g r t * x t + ((Fq (vh g)) (t1 n b z)) (t1 n b z)
  simp only [rsz, ro, if_neg hg.2, zero_add] at R
  --> R : 2 * ∑ x_1 ∈ range NO, x x_1 * ((H1 (fO x_1)) (t1 n b z) + kap * ((ip w1) (fO x_1)) (t1 n b z) - ∑ x ∈ range (ln x_1), lv x_1 x * ((ip w1) (fO (li x_1 x))) (t1 n b z)) ≤ ∑ x_1 ∈ range NO, ∑ x_2 ∈ range NO, x x_1 * RM g x_1 x_2 * x x_2 + ((Fq (vh g)) (t1 n b z)) (t1 n b z)
  refine le_trans (le_of_eq (congrArg _ ?_)) (R.trans (add_le_add (le_of_eq (by simp only [Rq, RT, if_neg hg.2, sum_mul]; congr! 2; ring)) le_rfl))
  --> ⊢ ∑ p ∈ range n, z p * hQ n b x p = ∑ x_1 ∈ range NO, x x_1 * ((H1 (fO x_1)) (t1 n b z) + kap * ((ip w1) (fO x_1)) (t1 n b z) - ∑ x ∈ range (ln x_1), lv x_1 x * ((ip w1) (fO (li x_1 x))) (t1 n b z))
  rw [sum_congr rfl (g := fun p => ∑ r ∈ range NO, x r * (z p * Hm b r p - if p < NO then z p * Hm b r p else 0)) fun p _ => by
    --> p : ℕ;  x✝ : p ∈ range n
    --> ⊢ z p * hQ n b x p = ∑ r ∈ range NO, x r * (z p * Hm b r p - if p < NO then z p * Hm b r p else 0)
    rw [hQ]; split_ifs
    --> h✝ : p < NO  ⊢ z p * 0 = ∑ x_1 ∈ range NO, x x_1 * (z p * Hm b x_1 p - z p * Hm b x_1 p)
    · simp
    --> h✝ : ¬p < NO
    --> ⊢ z p * ∑ r ∈ range NO, Hm b p r * x r = ∑ x_1 ∈ range NO, x x_1 * (z p * Hm b x_1 p - 0)
    · rw [mul_sum]; exact sum_congr rfl fun r _ => by rw [Hm, Hm, H1_symm]; ring, sum_comm]
  --> ⊢ ∑ y ∈ range NO, ∑ x_1 ∈ range n, x y * (z x_1 * Hm b y x_1 - if x_1 < NO then z x_1 * Hm b y x_1 else 0) = …
  refine sum_congr rfl fun r h => ?_
  --> r : ℕ;  h : r ∈ range NO
  --> ⊢ ∑ x_1 ∈ range n, x r * (z x_1 * Hm b r x_1 - if x_1 < NO then z x_1 * Hm b r x_1 else 0) = x r * ((H1 (fO r)) (t1 n b z) + kap * ((ip w1) (fO r)) (t1 n b z) - ∑ x ∈ range (ln r), lv r x * ((ip w1) (fO (li r x))) (t1 n b z))
  rw [mem_range] at h; simp only [ln, li, lv, if_pos h]
  --> h : r < NO
  --> ⊢ … = x r * (… - ∑ x ∈ range (cn (mo r)), (HM r (st (mo r) + x) + kap * dl r (st (mo r) + x)) * ((ip w1) (fO (st (mo r) + x))) (t1 n b z))
  rw [← sum_blk F (by have := (F.mo r h).1; omega) (fun q => (HM r q + kap * dl r q) * ip w1 (fO q) (t1 n b z)) fun q _ e => by rw [HM_zero e.symm, dl, if_neg fun k => e (by rw [k])]; /-> q : ℕ;  x✝ : q < NO;  e : mo q ≠ mo r  ⊢ (0 + kap * 0) * ((ip w1) (fO q)) (t1 n b z) = 0 -/ simp,
    ← mul_sum, sum_sub_distrib, sum_cut hb.le, sum_congr (s₁ := range NO) (f := fun q => (HM r q + kap * dl r q) * ip w1 (fO q) (t1 n b z)) (g := fun q => z q * Hm b r q + if r = q then kap * z q else 0) rfl fun q a => by
      --> q : ℕ;  a : q ∈ range NO
      --> ⊢ (HM r q + kap * dl r q) * ((ip w1) (fO q)) (t1 n b z) = z q * Hm b r q + if r = q then kap * z q else 0
      rw [mem_range] at a; rw [← OM_h F (ltA F h) (ltA F a), ← hb.eq q a, ← hb.eq r h, hb.co _ (a.trans_le hb.le), Hm, dl]; /-> a : q < NO  ⊢ ((H1 (b r)) (b q) + kap * if r = q then 1 else 0) * z q = z q * (H1 (b r)) (b q) + if r = q then kap * z q else 0 -/ split_ifs <;> ring,
    sum_add_distrib, sum_ite_eq, if_pos (mem_range.2 h), ← hb.eq r h, hb.co _ (h.trans_le hb.le), t1, bil_r]
  --> ⊢ x r * (∑ x ∈ range n, z x * Hm b r x - ∑ i ∈ range NO, z i * Hm b r i) = x r * (∑ i ∈ range n, z i * (H1 (b r)) (b i) + kap * z r - (∑ x ∈ range NO, z x * Hm b r x + kap * z r))
  simp only [Hm]; /-> ⊢ x r * (∑ x ∈ range n, z x * (H1 (b r)) (b x) - ∑ x ∈ range NO, z x * (H1 (b r)) (b x)) = x r * (… - (∑ x ∈ range NO, z x * (H1 (b r)) (b x) + kap * z r)) -/ ring

lemma hQ4 (h : ℕ → ℕ → ℕ → ℕ) (hh : ∀ a < 3, ∀ c < 3, ∀ d < 3, h a c d < 113 ∧ h a c d ≠ 4) (X z : V4) : 2 * S4 n (fun p q r s => z p q r s * hQ n b (X · q r s) p) ≤
    S3 n (fun q r s => Rq (h (min q 2) (min r 2) (min s 2)) (X · q r s)) + Us n b (fun a c d l => vh (h a c d) l) z := by
  rw [S4_S3, Us, ← S3_mul, ← S3_add]; /-> ⊢ (S3 n fun q r s => 2 * ∑ p ∈ range n, …) ≤ S3 n fun q r s => (Rq (h (min q 2) (min r 2) (min s 2)) fun x => X x q r s) + ((Fq fun l => vh (h (min q 2) (min r 2) (min s 2)) l) (t1 n b fun x => z x q r s)) (t1 n b fun x => z x q r s) -/ exact S3_le fun q r s => hQ_bound F hb (hh _ (min2 _) _ (min2 _) _ (min2 _)) _ _

lemma PH_eq (g : ℕ) : S3 n (fun q r s => Rq (hset g (min q 2) (min r 2) (min s 2)) (M4 (psh (g % 2)) · q r s)) = ∑ r ∈ range NO, ∑ s ∈ range NO, PH r s g := by
  rw [← S2, ← S2_cut hb.le]; refine S2_congr fun r _ s _ => ?_
  --> r : ℕ;  x✝¹ : r < n;  s : ℕ;  x✝ : s < n
  --> ⊢ ∑ q ∈ range n, (fun q r s => …) q r s = if r < NO ∧ s < NO then PH r s g else 0
  split_ifs with c
  swap
  --> c : ¬(r < NO ∧ s < NO)
  --> ⊢ ∑ q ∈ range n, (fun q r s => Rq (hset g (min q 2) (min r 2) (min s 2)) fun x => M4 (psh (g % 2)) x q r s) q r s = 0
  · refine sum_eq_zero fun q _ => ?_; /-> q : ℕ;  x✝ : q ∈ range n -/ simp [Rq, show ∀ p, M4 (psh (g % 2)) p q r s = 0 from fun p => if_neg fun o => c ⟨o.2.2.1, o.2.2.2.1⟩]
  --> c : r < NO ∧ s < NO  ⊢ … = PH r s g
  rw [PH, ← sum_cut hb.le]; refine sum_congr rfl fun q _ => ?_
  --> q : ℕ;  x✝ : q ∈ range n
  --> ⊢ … = if q < NO then if yany (g % 2) q r s = 0 ∧ fib q r s = 0 then 0 else phf g q r s else 0
  by_cases l : q < NO
  swap
  --> l : ¬q < NO
  · simp [Rq, M4, ok4, l]
  --> l : q < NO
  have B : ∀ y : V1, ∑ p ∈ range NO, y p * M4 (psh (g % 2)) p q r s = ∑ i ∈ range (cn (m4 q r s)), y (st (m4 q r s) + i) * psh (g % 2) (st (m4 q r s) + i) q r s := fun y =>
    (sum_blk F (m := m4 q r s) (by unfold m4; omega) (fun p => y p * M4 (psh (g % 2)) p q r s) fun p _ e => mul_eq_zero_of_right _ (if_neg (by unfold m4 at e; unfold ok4; omega))).trans
      (sum_congr rfl fun i h => congrArg (y _ * ·) (if_pos ⟨(blk_ok F h).1, l, c.1, c.2, (blk_ok F h).2⟩))
  have Z : ∀ p, yany (g % 2) q r s = 0 ∧ sx p q r s = 0 → psh (g % 2) p q r s = 0 := fun p h => by
    --> p : ℕ;  h : yany (g % 2) q r s = 0 ∧ sx p q r s = 0  ⊢ psh (g % 2) p q r s = 0
    simp only [yany, Nat.add_eq_zero_iff] at h; /-> h : ((ynz (g % 2) 0 r s = 0 ∧ ynz (g % 2) 1 q s = 0) ∧ ynz (g % 2) 1 q r = 0) ∧ sx p q r s = 0 -/ simp [psh, dress, h.1, phi_zero h.2]
  have X : ∀ p, (if yany (g % 2) q r s = 0 ∧ sx p q r s = 0 then 0 else psh (g % 2) p q r s) = psh (g % 2) p q r s := fun p => by split_ifs with h; /-> p : ℕ;  h : yany (g % 2) q r s = 0 ∧ sx p q r s = 0  ⊢ 0 = psh (g % 2) p q r s -/ exacts [(Z p h).symm, rfl]
  rw [if_pos l]; simp only [Rq, B]; split_ifs with h
  --> h : yany (g % 2) q r s = 0 ∧ fib q r s = 0
  --> ⊢ ∑ i ∈ range (cn (m4 q r s)), (∑ i_1 ∈ range (cn (m4 q r s)), RT … (st (m4 q r s) + i) (st (m4 q r s) + i_1) * psh (g % 2) (st (m4 q r s) + i_1) q r s) * psh (g % 2) (st (m4 q r s) + i) q r s = 0
  · exact sum_eq_zero fun i a => mul_eq_zero_of_right _ (Z _ ⟨h.1, sum_eq_zero_iff.1 h.2 i a⟩)
  --> h : ¬(yany (g % 2) q r s = 0 ∧ fib q r s = 0)
  --> ⊢ ∑ i ∈ range (cn (m4 q r s)), (∑ i_1 ∈ range (cn (m4 q r s)), RT … (st (m4 q r s) + i) (st (m4 q r s) + i_1) * psh (g % 2) (st (m4 q r s) + i_1) q r s) * psh (g % 2) (st (m4 q r s) + i) q r s = phf g q r s
  simp only [phf, X]; refine sum_congr rfl fun i _ => ?_
  --> i : ℕ;  x✝ : i ∈ range (cn (m4 q r s))
  --> ⊢ … = if yany (g % 2) q r s = 0 ∧ sx (st (m4 q r s) + i) q r s = 0 then 0 else (∑ x ∈ range (cn (m4 q r s)), RT (hset g (min q 2) (min r 2) (min s 2)) (st (m4 q r s) + i) (st (m4 q r s) + x) * psh (g % 2) (st (m4 q r s) + x) q r s) * psh (g % 2) (st (m4 q r s) + i) q r s
  split_ifs with k; /-> k : yany (g % 2) q r s = 0 ∧ sx (st (m4 q r s) + i) q r s = 0  ⊢ (∑ i_1 ∈ range (cn (m4 q r s)), RT (hset g (min q 2) (min r 2) (min s 2)) (st (m4 q r s) + i) (st (m4 q r s) + i_1) * psh (g % 2) (st (m4 q r s) + i_1) q r s) * psh (g % 2) (st (m4 q r s) + i) q r s = 0 -/ exacts [mul_eq_zero_of_right _ (Z _ k), rfl]

lemma chy_le {g j : ℕ} (hg : g < 4) {τ : V2} (D : PDat n b j τ) (k : ℕ) : S3 n (fun q r s => Rq g (arr k (fun p q r s => 2 * (mk2 (YY j) p q * τ r s)) · q r s)) ≤ chy2 g j := by
  have a : S3 n (fun q r s => Rq g fun p => 2 * (mk2 (YY j) p q * τ r s)) = 4 * (∑ q ∈ range n, Rq g (mk2 (YY j) · q)) * S2 n fun r s => τ r s ^ 2 := by
    rw [← S2_mul]; refine S2_congr fun r _ s _ => ?_
    --> r : ℕ;  x✝¹ : r < n;  s : ℕ;  x✝ : s < n  ⊢ ∑ q ∈ range n, (fun q r s => …) q r s = … * τ r s ^ 2
    simp only [Rq, mul_sum, sum_mul]; congr! 3; /-> a✝² : x✝² ∈ range n;  a✝¹ : x✝¹ ∈ range NO;  a✝ : x✝ ∈ range NO  ⊢ RT g x✝¹ x✝ * (2 * (mk2 (YY j) x✝ x✝² * τ r s)) * (2 * (mk2 (YY j) x✝¹ x✝² * τ r s)) = 4 * (RT g x✝¹ x✝ * mk2 (YY j) x✝ x✝² * mk2 (YY j) x✝¹ x✝²) * τ r s ^ 2 -/ ring
  replace a := a.le.trans (mul_le_mul_of_nonneg_left (pd_nt F hb D).2 (mul_nonneg (by norm_num) (sum_nonneg fun q _ => by simpa [t1] using hQ_bound F hb (g := g) (by omega) (mk2 (YY j) · q) fun _ => 0)))
  --> a : … ≤ … * NT (jf j) 0 ^ 2
  refine le_trans (le_of_eq ?_) (a.trans_eq ?_)
  --> ⊢ … = S3 n fun q r s => Rq g fun p => 2 * (mk2 (YY j) p q * τ r s)
  · by_cases h : k = 0 <;> simp only [arr, h, if_true, if_false]; /-> h : ¬k = 0  ⊢ (S3 n fun q r s => Rq g fun x => 2 * (mk2 (YY j) x r * τ q s)) = … -/ exact S3_12 _
  --> ⊢ (4 * ∑ q ∈ range n, Rq g fun x => mk2 (YY j) x q) * NT (jf j) 0 ^ 2 = chy2 g j
  rw [chy2]; congr 2; rw [← sum_cut hb.le]; refine sum_congr rfl fun q _ => ?_
  --> q : ℕ;  x✝ : q ∈ range n
  --> ⊢ (Rq g fun x => mk2 (YY j) x q) = if q < NO then ∑ p ∈ range NO, if YY j p q = 0 then 0 else (∑ r ∈ range NO, RT g p r * YY j r q) * YY j p q else 0
  split_ifs with l
  swap
  --> l : ¬q < NO  ⊢ (Rq g fun x => mk2 (YY j) x q) = 0
  · simp [Rq, mk2, l]
  --> l : q < NO  ⊢ (Rq g fun x => mk2 (YY j) x q) = …
  refine sum_congr rfl fun p h => ?_
  --> p : ℕ;  h : p ∈ range NO
  --> ⊢ (∑ t ∈ range NO, RT g p t * (fun x => mk2 (YY j) x q) t) * (fun x => mk2 (YY j) x q) p = …
  simp only [mk2, l, mem_range.1 h, and_true, if_true, mul_ite, mul_zero, sum_cut le_rfl]; split_ifs with z; /-> z : YY j p q = 0  ⊢ (∑ i ∈ range NO, RT g p i * YY j i q) * YY j p q = 0 -/ exacts [mul_eq_zero_of_right _ z, rfl]

lemma Psh_bound {g : ℕ} (hg : g < 4) {τ : ℕ → V2} (D : ∀ j < NJ, PDat n b j (τ j)) {z : V4} (hz : Pau 1 z) : 2 * S4 n (fun p q r s => z p q r s * hQ n b (Psh τ (g % 2) · q r s) p) ≤
    ∑ r ∈ range NO, ∑ s ∈ range NO, PH r s g + ∑ i ∈ range (jn (g % 2)), chy2 g (jo (g % 2) + i) + Us n b (fun a c d l => vh (hset g a c d) l + jn (g % 2) * vh g l) z := by
  have J := fun {i} (h : i ∈ range (jn (g % 2))) => jlt F (by omega) h
  --> J : ∀ {i : ℕ}, i ∈ range (jn (g % 2)) → jo (g % 2) + i < NJ
  have a := hQ4 F hb (hset g) (fun a _ c _ d _ => by unfold hset; omega) (M4 (psh (g % 2))) z
  --> a : (2 * S4 n fun p q r s => z p q r s * hQ n b (fun x => M4 (psh (g % 2)) x q r s) p) ≤ (S3 n fun q r s => Rq (hset g (min q 2) (min r 2) (min s 2)) fun x => M4 (psh (g % 2)) x q r s) + Us n b (fun a c d l => vh (hset g a c d) l) z
  rw [PH_eq F hb] at a
  --> a : … ≤ ∑ r ∈ range NO, ∑ s ∈ range NO, PH r s g + …
  have c := sum_le_sum fun i h => (hQ4 F hb (fun _ _ _ => g) (fun _ _ _ _ _ _ => by omega) (arr (jk (jo (g % 2) + i)) fun p q r s => 2 * (mk2 (YY (jo (g % 2) + i)) p q * τ (jo (g % 2) + i) r s)) z).trans
    (add_le_add (chy_le F hb hg (D _ (J h)) _) le_rfl)
  --> c : (∑ i ∈ range (jn (g % 2)), 2 * S4 n fun p q r s => z p q r s * hQ n b (fun x => arr (jk (jo (g % 2) + i)) (fun p q r s => 2 * (mk2 (YY (jo (g % 2) + i)) p q * τ (jo (g % 2) + i) r s)) x q r s) p) ≤ ∑ i ∈ range (jn (g % 2)), (chy2 g (jo (g % 2) + i) + Us n b (fun a c d l => vh g l) z)
  rw [← mul_sum, sum_add_distrib, sum_const, card_range, nsmul_eq_mul] at c; rw [Us_add, Us_mul]; generalize g % 2 = t at a c ⊢
  --> t : ℕ;  a : (2 * S4 n fun p q r s => z p q r s * hQ n b (fun x => M4 (psh t) x q r s) p) ≤ …
  --> c : (2 * ∑ i ∈ range (jn t), S4 n fun p q r s => z p q r s * hQ n b (fun x => arr (jk (jo t + i)) (fun p q r s => 2 * (mk2 (YY (jo t + i)) p q * τ (jo t + i) r s)) x q r s) p) ≤ ∑ x ∈ range (jn t), chy2 g (jo t + x) + ↑(jn t) * Us n b (fun a c d l => vh g l) z
  --> ⊢ (2 * S4 n fun p q r s => z p q r s * hQ n b (fun x => Psh τ t x q r s) p) ≤ … + ∑ i ∈ range (jn t), chy2 g (jo t + i) + (Us n b (fun a c d => vh (hset g a c d)) z + ↑(jn t) * Us n b (fun a c d => vh g) z)
  have e : S4 n (fun p q r s => z p q r s * hQ n b (Psh τ t · q r s) p) + S4 n (fun p q r s => z p q r s * hQ n b (M4 (dress 1 t 1) · r q s) p) = S4 n (fun p q r s => z p q r s * hQ n b (M4 (psh t) · q r s) p) +
      ∑ i ∈ range (jn t), S4 n (fun p q r s => z p q r s * hQ n b (arr (jk (jo t + i)) (fun p q r s => 2 * (mk2 (YY (jo t + i)) p q * τ (jo t + i) r s)) · q r s) p) + S4 n fun p q r s => z p q s r * hQ n b (M4 (dress 1 t 1) · s q r) p := by
    simp only [← S4_sum, ← S4_add]; refine S4_congr fun p q r s => ?_
    --> p q r s : ℕ  ⊢ … + … = … + ∑ i ∈ range (jn t), … + …
    have m : ∀ u, M4 (fun p q r s => 4 * phi t p q r s - 2 * (dress 1 t 0 p q r s + dress 1 t 1 p r q s)) u q r s = M4 (psh t) u q r s - M4 (dress 1 t 1) u r q s - M4 (dress 1 t 1) u s q r := fun u => by
      --> u : ℕ
      --> ⊢ M4 (fun p q r s => 4 * phi t p q r s - 2 * (dress 1 t 0 p q r s + dress 1 t 1 p r q s)) u q r s = M4 (psh t) u q r s - M4 (dress 1 t 1) u r q s - M4 (dress 1 t 1) u s q r
      simp only [M4, psh, ok4_perm u q r s, show ok4 u s q r ↔ ok4 u q r s by unfold ok4; omega]; /-> ⊢ (if ok4 u q r s then 4 * phi t u q r s - 2 * (dress 1 t 0 u q r s + dress 1 t 1 u r q s) else 0) = ((if ok4 u q r s then 4 * phi t u q r s - 2 * dress 1 t 0 u q r s - dress 1 t 1 u r q s + dress 1 t 1 u s q r else 0) - if ok4 u q r s then dress 1 t 1 u r q s else 0) - if ok4 u q r s then dress 1 t 1 u s q r else 0 -/ split_ifs <;> ring
    by_cases l : p < NO
    --> l : p < NO
    · simp [hQ, l]
    --> l : ¬p < NO
    rw [← mul_sum, hz.b p q r s]; simp only [hQ, l, if_false, Psh, m, mul_add (Hm _ _ _), mul_sub (Hm _ _ _), mul_sum _ _ (Hm _ _ _), sum_add_distrib, sum_sub_distrib]; rw [sum_comm (s := range NO)]; ring
  linarith only [a, c, e, S4_34 (n := n) fun p q r s => z p q r s * hQ n b (M4 (dress 1 t 1) · r q s) p]

lemma row_ex {t k r s : ℕ} (ht : t < 3) (hk : k < 2) (rs : r ≤ s) (hs : s < NO) : ∃ X D : V2, (∀ p q, Row n b t k p q r s = X p q + D p q) ∧
    S2 n (fun p q => X p q ^ 2) ≤ exr t k r s ∧ S2 n (fun p q => D p q ^ 2) ≤ DR t k r s ∧ ∀ p < NO, ∀ q < NO, (p < 2 ∨ q < 2 ∨ sxk k p q r s ≠ 0) → X p q = 0 := by
  have hr := rs.trans_lt hs
  --> hr : r < NO
  have L := fun {l} (h : l < ll t k r s) => F.lp r hr s hs t ht k hk l h
  --> L : ∀ {l : ℕ}, l < ll t k r s → lip (lo t k r s + l) < NO ∧ liq (lo t k r s + l) < NO ∧ mo (lip (lo t k r s + l)) + mo (liq (lo t k r s + l)) + mo r + mo s = 64
  have SO := F.lsort r hr s hs t ht k hk
  --> SO : ∀ l < ll t k r s - 1, lip (lo t k r s + l) * 256 + liq (lo t k r s + l) < lip (lo t k r s + (l + 1)) * 256 + liq (lo t k r s + (l + 1))
  obtain ⟨G, hG⟩ : ∃ G : V2, ∀ p q, G p q = ∑ l ∈ range (ll t k r s), if lip (lo t k r s + l) = p then if liq (lo t k r s + l) = q then lw (lo t k r s + l) else 0 else 0 := ⟨_, fun _ _ => rfl⟩
  have GS : ∀ f : V2, S2 NO (fun p q => G p q * f p q) = ∑ l ∈ range (ll t k r s), lw (lo t k r s + l) * f (lip (lo t k r s + l)) (liq (lo t k r s + l)) := fun f => by
    --> f : V2
    --> ⊢ (S2 NO fun p q => G p q * f p q) = ∑ l ∈ range (ll t k r s), lw (lo t k r s + l) * f (lip (lo t k r s + l)) (liq (lo t k r s + l))
    simp only [hG, sum_mul, S2_sum]; /-> ⊢ (∑ i ∈ range (ll t k r s), S2 NO fun p q => (if lip (lo t k r s + i) = p then if liq (lo t k r s + i) = q then lw (lo t k r s + i) else 0 else 0) * f p q) = … -/ exact sum_congr rfl fun l h => by simp [S2, L (mem_range.1 h)]
  have V : ∀ c < 2, ∀ {p q l}, ok4 p q r s → l < ll t k r s → ip (KV c) (p2 (fO p) (fO q)) (p2 (fO (lip (lo t k r s + l))) (fO (liq (lo t k r s + l)))) = Q4 (vi c p q (lip (lo t k r s + l)) (liq (lo t k r s + l))) := fun c hc p q l o h => by
    --> c : ℕ;  hc : c < 2;  p q l : ℕ;  o : ok4 p q r s;  h : l < ll t k r s
    --> ⊢ ((ip (KV c)) ((p2 (fO p)) (fO q))) ((p2 (fO (lip (lo t k r s + l)))) (fO (liq (lo t k r s + l)))) = Q4 (vi c p q (lip (lo t k r s + l)) (liq (lo t k r s + l)))
    rw [OM_V F (by omega) o.1 o.2.1 (L h).1 (L h).2.1 (Or.inl hc) (Or.inl hc), VM, if_pos (by have := L h; unfold ok4 at o; /-> o : p < NO ∧ q < NO ∧ r < NO ∧ s < NO ∧ mo p + mo q + mo r + mo s = 64;  this : lip (lo t k r s + l) < NO ∧ liq (lo t k r s + l) < NO ∧ mo (lip (lo t k r s + l)) + mo (liq (lo t k r s + l)) + mo r + mo s = 64  ⊢ mo p + mo q = mo (lip (lo t k r s + l)) + mo (liq (lo t k r s + l)) -/ omega)]
  have O : ∀ p < NO, ∀ q < NO, (p < 2 ∨ q < 2 ∨ sxk k p q r s ≠ 0) → ip (KV 0) (p2 (b p) (b q)) (t2 NO fO fO G) = M4 (outv t k) p q r s := fun p hp q hq c => by
    --> p : ℕ;  hp : p < NO;  q : ℕ;  hq : q < NO;  c : p < 2 ∨ q < 2 ∨ sxk k p q r s ≠ 0
    --> ⊢ ((ip (KV 0)) ((p2 (b p)) (b q))) (t2 NO fO fO G) = M4 (outv t k) p q r s
    rw [hb.eq p hp, hb.eq q hq, t2_r, GS, M4]; split_ifs with o
    --> o : ok4 p q r s
    --> ⊢ ∑ l ∈ range (ll t k r s), lw (lo t k r s + l) * ((ip (KV 0)) ((p2 (fO p)) (fO q))) ((p2 (fO (lip (lo t k r s + l)))) (fO (liq (lo t k r s + l)))) = outv t k p q r s
    · rw [outv, if_pos ⟨rs, c⟩]; /-> ⊢ … = lsum 0 (lo t k r s) (ll t k r s) p q -/ exact sum_congr rfl fun l h => by rw [V 0 two_pos o (mem_range.1 h), mul_comm]
    --> o : ¬ok4 p q r s
    --> ⊢ ∑ l ∈ range (ll t k r s), lw (lo t k r s + l) * ((ip (KV 0)) ((p2 (fO p)) (fO q))) ((p2 (fO (lip (lo t k r s + l)))) (fO (liq (lo t k r s + l)))) = 0
    · exact sum_eq_zero fun l h => by have a := L (mem_range.1 h); /-> l : ℕ;  h : l ∈ range (ll t k r s);  a : lip (lo t k r s + l) < NO ∧ liq (lo t k r s + l) < NO ∧ mo (lip (lo t k r s + l)) + mo (liq (lo t k r s + l)) + mo r + mo s = 64 -/ rw [OM_V F (by omega) hp hq a.1 a.2.1 (Or.inl two_pos) (Or.inl two_pos), VM, if_neg (by unfold ok4 at o; omega), mul_zero]
  have RZ : ∀ p q, mo p + mo q + mo r + mo s ≠ 64 → rem t k p q r s = 0 := fun p q h => by
    --> p q : ℕ;  h : mo p + mo q + mo r + mo s ≠ 64  ⊢ rem t k p q r s = 0
    rw [rem, phi_zero (sx_zero h), phi_zero (sx_zero (by omega)), dress_eq, sum_eq_zero fun i _ => ?_]
    --> ⊢ tri s r * ((if k = 0 then 2 * 0 else 4 * 0) - 0) = 0
    · simp
    --> i : ℕ;  x✝ : i ∈ range (jn t)
    --> ⊢ (if jk (jo t + i) = k then FM 0 (jf (jo t + i)) p q * YY (jo t + i) r s else 0) = 0
    by_cases e : mo p + mo q = 32
    --> e : mo p + mo q = 32
    · simp [YY, show mo r + mo s ≠ 32 by omega]
    --> e : ¬mo p + mo q = 32
    · simp [FM_zero e]
  refine ⟨fun p q => ip (KV 0) (p2 (b p) (b q)) (t2 NO fO fO G) - M4 (outv t k) p q r s, fun p q => ip (KV 0) (p2 (b p) (b q)) (t2 NO fO fO fun p q => rem t k p q r s - G p q), fun p q => ?_, ?_, ?_, fun p hp q hq c => sub_eq_zero.2 (O p hp q hq c)⟩
  --> p q : ℕ
  --> ⊢ Row n b t k p q r s = (fun p q => ((ip (KV 0)) ((p2 (b p)) (b q))) (t2 NO fO fO G) - M4 (outv t k) p q r s) p q + (fun p q => ((ip (KV 0)) ((p2 (b p)) (b q))) (t2 NO fO fO fun p q => rem t k p q r s - G p q)) p q
  · rw [Row, show (M4 (rem t k) · · r s) = mk2 (rem t k · · r s) by
      ext p q; simp only [M4, mk2]; split_ifs with a c c <;> unfold ok4 at a
      --> a : p < NO ∧ q < NO ∧ r < NO ∧ s < NO ∧ mo p + mo q + mo r + mo s = 64;  c : p < NO ∧ q < NO
      --> ⊢ rem t k p q r s = rem t k p q r s
      exacts [rfl, by omega, (RZ p q (by omega)).symm, rfl], ap2_eq, hb.t2]
    --> ⊢ ((ip (KV 0)) ((p2 (b p)) (b q))) (t2 NO fO fO fun x1 x2 => rem t k x1 x2 r s) - M4 (outv t k) p q r s = …
    simp only [t2_r, sub_mul, S2_sub]; ring
  --> ⊢ (S2 n fun p q => (fun p q => ((ip (KV 0)) ((p2 (b p)) (b q))) (t2 NO fO fO G) - M4 (outv t k) p q r s) p q ^ 2) ≤ exr t k r s
  · rw [S2_congr (g := fun p q => ip (KV 0) (p2 (b p) (b q)) (t2 NO fO fO G) ^ 2 - M4 (fun p q r s => if p < 2 ∨ q < 2 ∨ sxk k p q r s ≠ 0 then outv t k p q r s ^ 2 else 0) p q r s) fun p _ q _ => ?_, S2_sub, S2_M4 F hb _ hr hs]
    --> ⊢ ((S2 n fun p q => … ^ 2) - ∑ q ∈ range NO, ∑ i ∈ range (cn (m4 q r s)), if st (m4 q r s) + i < 2 ∨ q < 2 ∨ sxk k (st (m4 q r s) + i) q r s ≠ 0 then outv t k (st (m4 q r s) + i) q r s ^ 2 else 0) ≤ exr t k r s
    · refine (sub_le_sub_right ((bessel hb.toFam _).trans (VV_K F _)) _).trans (le_of_eq ?_)
      --> ⊢ (((ip (KV 1)) (t2 NO fO fO G)) (t2 NO fO fO G) - …) = exr t k r s
      rw [show exr t k r s = extf t k r s by
        rw [exr, if_pos rs, EX0, EX]; split_ifs with a c <;> try rfl
        --> a : ¬s < 2;  c : ll t k r s = 0 ∨ s < 2  ⊢ 0 = extf t k r s
        simp [extf, outv, lsum, c.resolve_right a], extf]; congr 1
      --> ⊢ … = ∑ l ∈ range (ll t k r s), lw (lo t k r s + l) * (Q4 (vi 1 (lip (lo t k r s + l)) (liq (lo t k r s + l)) (lip (lo t k r s + l)) (liq (lo t k r s + l))) * lw (lo t k r s + l) + 2 * lsum 1 (lo t k r s) l (lip (lo t k r s + l)) (liq (lo t k r s + l)))
      rw [t2_l, GS]; simp only [t2_r, GS, mul_sum]; rw [sum_tri _ _ fun _ _ _ _ => by rw [ip_symm, mul_left_comm]]
      refine sum_congr rfl fun l h => ?_
      --> l : ℕ;  h : l ∈ range (ll t k r s)
      --> ⊢ lw (lo t k r s + l) * (lw (lo t k r s + l) * ((ip (KV 1)) ((p2 (fO (lip (lo t k r s + l)))) (fO (liq (lo t k r s + l))))) ((p2 (fO (lip (lo t k r s + l)))) (fO (liq (lo t k r s + l))))) + 2 * ∑ j ∈ range l, lw (lo t k r s + l) * (lw (lo t k r s + j) * ((ip (KV 1)) ((p2 (fO (lip (lo t k r s + l)))) (fO (liq (lo t k r s + l))))) ((p2 (fO (lip (lo t k r s + j)))) (fO (liq (lo t k r s + j))))) = …
      rw [mem_range] at h; have o : ok4 _ _ r s := ⟨(L h).1, (L h).2.1, hr, hs, (L h).2.2⟩
      --> h : l < ll t k r s;  o : ok4 (lip (lo t k r s + l)) (liq (lo t k r s + l)) r s
      rw [V 1 one_lt_two o h, ← mul_sum, lsum, sum_congr rfl fun m a => by rw [V 1 one_lt_two o ((mem_range.1 a).trans h), mul_comm]]; ring
    --> p : ℕ;  x✝¹ : p < n;  q : ℕ;  x✝ : q < n
    --> ⊢ … = ((ip (KV 0)) ((p2 (b p)) (b q))) (t2 NO fO fO G) ^ 2 - M4 (fun p q r s => if p < 2 ∨ q < 2 ∨ sxk k p q r s ≠ 0 then outv t k p q r s ^ 2 else 0) p q r s
    by_cases o : ok4 p q r s
    swap
    --> o : ¬ok4 p q r s
    · simp [M4, o]
    --> o : ok4 p q r s
    by_cases c : p < 2 ∨ q < 2 ∨ sxk k p q r s ≠ 0
    --> c : p < 2 ∨ q < 2 ∨ sxk k p q r s ≠ 0
    · simp only [O p o.1 q o.2.1 c, M4, if_pos o, if_pos c]; /-> ⊢ (outv t k p q r s - outv t k p q r s) ^ 2 = outv t k p q r s ^ 2 - outv t k p q r s ^ 2 -/ ring
    --> c : ¬(p < 2 ∨ q < 2 ∨ sxk k p q r s ≠ 0)
    · simp only [M4, if_pos o, outv, c, and_false, if_false]; /-> ⊢ (… - 0) ^ 2 = … - 0 -/ ring
  --> ⊢ (S2 n fun p q => (fun p q => ((ip (KV 0)) ((p2 (b p)) (b q))) (t2 NO fO fO fun p q => rem t k p q r s - G p q)) p q ^ 2) ≤ DR t k r s
  · refine (bessel hb.toFam _).trans ((VV_le F _).trans ((add_le_add le_rfl (mul_le_mul_of_nonneg_left (TT_diag F _) (by linarith only [F.par.2.2.2.2.1]))).trans (le_of_eq ?_)))
    --> ⊢ (par 10 * ((ip w1) …) (t2 NO fO fO fun p q => rem t k p q r s - G p q) + 4 * par 11 * S2 NO fun p q => (td p + td q) * (rem t k p q r s - G p q) ^ 2) = DR t k r s
    rw [(fO_fam F).t2, ← S2_mul, ← S2_mul, ← S2_add, S2_congr (g := fun p q => dw p q * rem t k p q r s ^ 2 + G p q * (dw p q * (G p q - 2 * rem t k p q r s))) fun _ _ _ _ => by rw [dw]; /-> x✝² : x✝³ < NO;  x✝ : x✝¹ < NO  ⊢ par 10 * ((rem t k x✝³ x✝¹ r s - G x✝³ x✝¹) * (rem t k x✝³ x✝¹ r s - G x✝³ x✝¹)) + 4 * par 11 * ((td x✝³ + td x✝¹) * (rem t k x✝³ x✝¹ r s - G x✝³ x✝¹) ^ 2) = (par 10 + 4 * par 11 * (td x✝³ + td x✝¹)) * rem t k x✝³ x✝¹ r s ^ 2 + G x✝³ x✝¹ * ((par 10 + 4 * par 11 * (td x✝³ + td x✝¹)) * (G x✝³ x✝¹ - 2 * rem t k x✝³ x✝¹ r s)) -/ ring,
      S2_add, GS, row_blk F r s _ fun p q h => by simp [RZ p q h], DR, if_pos rs, dropf]; congr 1
    --> ⊢ ∑ q ∈ range NO, ∑ i ∈ range (cn (m4 q r s)), dw (st (m4 q r s) + i) q * rem t k (st (m4 q r s) + i) q r s ^ 2 = ∑ q ∈ range NO, ∑ i ∈ range (cn (m4 q r s)), (fun p q => if ynz t k r s = 0 ∧ sxk k p q r s = 0 then 0 else dw p q * rem t k p q r s ^ 2) (st (m4 q r s) + i) q
    · congr! 2; dsimp only; split_ifs with h
      swap; /-> a✝¹ : x✝¹ ∈ range NO;  a✝ : x✝ ∈ range (cn (m4 x✝¹ r s));  h : ¬(ynz t k r s = 0 ∧ sxk k (st (m4 x✝¹ r s) + x✝) x✝¹ r s = 0)  ⊢ dw (st (m4 x✝¹ r s) + x✝) x✝¹ * rem t k (st (m4 x✝¹ r s) + x✝) x✝¹ r s ^ 2 = dw (st (m4 x✝¹ r s) + x✝) x✝¹ * rem t k (st (m4 x✝¹ r s) + x✝) x✝¹ r s ^ 2 -/ rfl
      --> a✝¹ : x✝¹ ∈ range NO;  a✝ : x✝ ∈ range (cn (m4 x✝¹ r s))
      --> h : ynz t k r s = 0 ∧ sxk k (st (m4 x✝¹ r s) + x✝) x✝¹ r s = 0
      --> ⊢ dw (st (m4 x✝¹ r s) + x✝) x✝¹ * rem t k (st (m4 x✝¹ r s) + x✝) x✝¹ r s ^ 2 = 0
      have := h.2; unfold sxk at this; /-> this : (if k = 0 then sx (st (m4 x✝¹ r s) + x✝) x✝¹ r s else sx (st (m4 x✝¹ r s) + x✝) r x✝¹ s) = 0 -/ split_ifs at this with k0 <;> simp [rem, dress, h.1, phi_zero this, if_pos, if_neg] <;> simp [k0]
    --> ⊢ ∑ l ∈ range (ll t k r s), lw (lo t k r s + l) * (dw (lip (lo t k r s + l)) (liq (lo t k r s + l)) * (G (lip (lo t k r s + l)) (liq (lo t k r s + l)) - 2 * rem t k (lip (lo t k r s + l)) (liq (lo t k r s + l)) r s)) = ∑ l ∈ range (ll t k r s), dw (lip (lo t k r s + l)) (liq (lo t k r s + l)) * lw (lo t k r s + l) * (lw (lo t k r s + l) - 2 * rem t k (lip (lo t k r s + l)) (liq (lo t k r s + l)) r s)
    · refine sum_congr rfl fun l h => ?_
      --> l : ℕ;  h : l ∈ range (ll t k r s)
      --> ⊢ lw (lo t k r s + l) * (dw (lip (lo t k r s + l)) (liq (lo t k r s + l)) * (G (lip (lo t k r s + l)) (liq (lo t k r s + l)) - 2 * rem t k (lip (lo t k r s + l)) (liq (lo t k r s + l)) r s)) = dw (lip (lo t k r s + l)) (liq (lo t k r s + l)) * lw (lo t k r s + l) * (lw (lo t k r s + l) - 2 * rem t k (lip (lo t k r s + l)) (liq (lo t k r s + l)) r s)
      have mono : ∀ m < ll t k r s, ∀ l < m, lip (lo t k r s + l) * 256 + liq (lo t k r s + l) < lip (lo t k r s + m) * 256 + liq (lo t k r s + m) := by
        intro m; induction m with
        --> ⊢ 0 < ll t k r s → ∀ l < 0, … < lip (lo t k r s + 0) * 256 + liq (lo t k r s + 0)
        | zero => simp
        | succ m ih =>
          --> m : ℕ
          --> ih : m < ll t k r s → ∀ l < m, lip (lo t k r s + l) * 256 + liq (lo t k r s + l) < lip (lo t k r s + m) * 256 + liq (lo t k r s + m)
          --> ⊢ m + 1 < ll t k r s → ∀ l < m + 1, … < lip (lo t k r s + (m + 1)) * 256 + liq (lo t k r s + (m + 1))
          intro a l c; have := SO m (by omega); rcases (Nat.le_of_lt_succ c).eq_or_lt with rfl | c
          --> h : l✝ ∈ range (ll t k r s)
          --> ih : l < ll t k r s → ∀ l_1 < l, lip (lo t k r s + l_1) * 256 + liq (lo t k r s + l_1) < …
          --> a : l + 1 < ll t k r s;  c : l < l + 1
          --> this : lip (lo t k r s + l) * 256 + liq (lo t k r s + l) < lip (lo t k r s + (l + 1)) * 256 + liq (lo t k r s + (l + 1))
          --> ⊢ … < lip (lo t k r s + (l + 1)) * 256 + liq (lo t k r s + (l + 1))
          exacts [this, (ih (by omega) l c).trans this]
      rw [hG, sum_eq_single_of_mem l h fun m a ne => ?_, if_pos rfl, if_pos rfl]
      --> ⊢ lw (lo t k r s + l) * (… * …) = dw (lip (lo t k r s + l)) (liq (lo t k r s + l)) * lw (lo t k r s + l) * (lw (lo t k r s + l) - 2 * rem t k (lip (lo t k r s + l)) (liq (lo t k r s + l)) r s)
      · ring
      --> m : ℕ;  a : m ∈ range (ll t k r s);  ne : m ≠ l
      --> ⊢ (if lip (lo t k r s + m) = lip (lo t k r s + l) then if liq (lo t k r s + m) = liq (lo t k r s + l) then lw (lo t k r s + m) else 0 else 0) = 0
      have u := mono m (mem_range.1 a) l; have v := mono l (mem_range.1 h) m; clear * - u v ne; /-> u : l < m → lip (lo t k r s + l) * 256 + liq (lo t k r s + l) < lip (lo t k r s + m) * 256 + liq (lo t k r s + m);  v : m < l → lip (lo t k r s + m) * 256 + liq (lo t k r s + m) < lip (lo t k r s + l) * 256 + liq (lo t k r s + l) -/ split_ifs <;> first | rfl | omega

lemma orb_bound {g : ℕ} (hg : g < 6) (z : V4) : 2 * Orb n b (g % 2) z ≤ corb g + S4 n (fun p q r s => M4 (fun p q r s => sc g * wint (nv p q r s)) p q r s * z p q r s ^ 2) +
    ∑ k ∈ range 2, S4 n fun p q r s => (if r ≤ s ∧ s < NO then (if p < NO ∧ q < NO ∧ (p < 2 ∨ q < 2 ∨ sxk k p q r s ≠ 0) then 0 else we g k (uc r) (uc s)) + wd g k (uc r) (uc s) else 0) * arr k z p q r s ^ 2 := by
  have s0 := (F.sc g hg 0 two_pos 0 (by omega) 0 (by omega)).1
  --> s0 : 0 < sc g
  rw [Orb, corb, mul_add, add_right_comm (RI _ / _), add_assoc (RI _ / _ + _), ← sum_add_distrib, mul_sum]
  refine add_le_add ?_ (sum_le_sum fun k hk => ?_)
  --> ⊢ (2 * S4 n fun p q r s => z p q r s * M4 (res (g % 2)) p q r s) ≤ RI (g % 2) / sc g + …
  · have P : Pau 1 (res (g % 2)) := by
      have a := phi_pau (g % 2); have c := phi_pau 0
      --> a : Pau 1 (phi (g % 2));  c : Pau 1 (phi 0)
      refine ⟨fun p q r s => ?_, fun p q r s => ?_, a.s⟩ <;> simp only [res, nv_perm p q r s, a.a p q r s, a.f p q r s, c.a p q r s, c.f p q r s] <;> ring
    have : RI (g % 2) = S4 n fun p q r s => (wint (nv p q r s))⁻¹ * M4 (res (g % 2)) p q r s ^ 2 := by
      have e := P.M4.av8 n fun p q r s => (if r < s ∧ p < q ∧ p + NO * q ≤ r + NO * s then if p + NO * q < r + NO * s then 8 else 4 else 0 : ℕ) / wint (nv p q r s)
      --> e : (S4 n fun p q r s => ↑(if r < s ∧ p < q ∧ p + NO * q ≤ r + NO * s then if p + NO * q < r + NO * s then 8 else 4 else 0) / wint (nv p q r s) * M4 (res (g % 2)) p q r s ^ 2) = S4 n fun p q r s => av8 (fun p q r s => ↑(if r < s ∧ p < q ∧ p + NO * q ≤ r + NO * s then if p + NO * q < r + NO * s then 8 else 4 else 0) / wint (nv p q r s)) p q r s / 8 * M4 (res (g % 2)) p q r s ^ 2
      refine Eq.trans ?_ (e.trans (S4_congr fun p q r s => ?_))
      --> ⊢ RI (g % 2) = S4 n fun p q r s => ↑(if r < s ∧ p < q ∧ p + NO * q ≤ r + NO * s then if p + NO * q < r + NO * s then 8 else 4 else 0) / wint (nv p q r s) * M4 (res (g % 2)) p q r s ^ 2
      · rw [S4_congr (g := M4 fun p q r s => if r < s then if p < q ∧ p + NO * q ≤ r + NO * s then (if p + NO * q < r + NO * s then 8 else 4 : ℕ) * res (g % 2) p q r s ^ 2 / wint (nv p q r s) else 0 else 0) fun p q r s => by
          --> p q r s : ℕ
          --> ⊢ … = M4 (fun p q r s => if r < s then if p < q ∧ p + NO * q ≤ r + NO * s then ↑(if p + NO * q < r + NO * s then 8 else 4) * res (g % 2) p q r s ^ 2 / wint (nv p q r s) else 0 else 0) p q r s
          simp only [M4, ite_and (P := r < s)]; split_ifs <;> push_cast <;> ring, S4_M4 F hb]
        --> ⊢ RI (g % 2) = S2 NO fun r s => ∑ q ∈ range NO, ∑ i ∈ range (cn (m4 q r s)), if r < s then if st (m4 q r s) + i < q ∧ st (m4 q r s) + i + NO * q ≤ r + NO * s then ↑(if st (m4 q r s) + i + NO * q < r + NO * s then 8 else 4) * res (g % 2) (st (m4 q r s) + i) q r s ^ 2 / wint (nv (st (m4 q r s) + i) q r s) else 0 else 0
        simp only [sum_ite_irrel, sum_const_zero]; /-> ⊢ RI (g % 2) = S2 NO fun r s => if r < s then ∑ x ∈ range NO, ∑ x_1 ∈ range (cn (m4 x r s)), if st (m4 x r s) + x_1 < x ∧ st (m4 x r s) + x_1 + NO * x ≤ r + NO * s then ↑(if st (m4 x r s) + x_1 + NO * x < r + NO * s then 8 else 4) * res (g % 2) (st (m4 x r s) + x_1) x r s ^ 2 / wint (nv (st (m4 x r s) + x_1) x r s) else 0 else 0 -/ rfl
      --> p q r s : ℕ
      --> ⊢ av8 (fun p q r s => ↑(if r < s ∧ p < q ∧ p + NO * q ≤ r + NO * s then if p + NO * q < r + NO * s then 8 else 4 else 0) / wint (nv p q r s)) p q r s / 8 * M4 (res (g % 2)) p q r s ^ 2 = …
      by_cases a : p = q
      --> a : p = q
      · have := P.M4.a p q r s; rw [a] at this ⊢; rw [show M4 (res (g % 2)) q q r s = 0 by linarith only [this]]; /-> this : M4 (res (g % 2)) q q r s = -M4 (res (g % 2)) q q r s  ⊢ av8 … q q r s / 8 * 0 ^ 2 = (wint (nv q q r s))⁻¹ * 0 ^ 2 -/ simp
      --> a : ¬p = q
      by_cases c : r = s
      --> c : r = s
      · have := P.M4.b p q r s; rw [c] at this ⊢; rw [show M4 (res (g % 2)) p q s s = 0 by linarith only [this]]; /-> this : M4 (res (g % 2)) p q s s = -M4 (res (g % 2)) p q s s  ⊢ av8 … p q s s / 8 * 0 ^ 2 = (wint (nv p q s s))⁻¹ * 0 ^ 2 -/ simp
      --> c : ¬r = s
      congr 1; simp only [av8, nv_perm p q r s, ← add_div, ← Nat.cast_add]; rw [div_right_comm, ← one_div]; congr 1; rw [div_eq_one_iff_eq (by norm_num)]; norm_cast
      clear * - a c; rcases lt_or_gt_of_ne a with a | a <;> rcases lt_or_gt_of_ne c with c | c <;> simp only [a, c, a.not_gt, c.not_gt, true_and, false_and, if_false] <;> split_ifs <;> omega
    rw [this, div_eq_inv_mul, ← S4_mul, ← S4_mul, ← S4_add]; refine S4_le fun p q r s => ?_
    --> p q r s : ℕ
    --> ⊢ 2 * (z p q r s * M4 (res (g % 2)) p q r s) ≤ (sc g)⁻¹ * ((wint (nv p q r s))⁻¹ * M4 (res (g % 2)) p q r s ^ 2) + …
    simp only [M4]; split_ifs
    --> h✝ : ok4 p q r s
    --> ⊢ 2 * (z p q r s * res (g % 2) p q r s) ≤ (sc g)⁻¹ * ((wint (nv p q r s))⁻¹ * res (g % 2) p q r s ^ 2) + sc g * wint (nv p q r s) * z p q r s ^ 2
    · exact (am_w (mul_pos s0 (F.wint _ (nv_lt p q r s))) _ _).trans_eq (by ring)
    --> h✝ : ¬ok4 p q r s
    --> ⊢ 2 * (z p q r s * 0) ≤ (sc g)⁻¹ * ((wint (nv p q r s))⁻¹ * 0 ^ 2) + 0 * z p q r s ^ 2
    · simp
  --> k : ℕ;  hk : k ∈ range 2
  --> ⊢ (2 * S4 n fun p q r s => arr k z p q r s * Row n b (g % 2) k p q r s) ≤ ∑ r ∈ range NO, ∑ s ∈ range NO, (exr (g % 2) k r s / we g k (uc r) (uc s) + DR (g % 2) k r s / wd g k (uc r) (uc s)) + …
  rw [← S2, ← S2_cut hb.le, S4, S4, ← S2_mul, ← S2_add]; refine S2_le fun r _ s _ => ?_
  --> r : ℕ;  x✝¹ : r < n;  s : ℕ;  x✝ : s < n
  --> ⊢ (2 * S2 n fun p q => …) ≤ (if r < NO ∧ s < NO then … + … else 0) + S2 n fun p q => …
  rw [mem_range] at hk
  --> hk : k < 2
  by_cases h : r ≤ s ∧ s < NO
  swap
  --> h : ¬(r ≤ s ∧ s < NO)
  · have : ∀ p q, M4 (rem (g % 2) k) p q r s = 0 ∧ M4 (outv (g % 2) k) p q r s = 0 := fun p q => by
      --> p q : ℕ  ⊢ M4 (rem (g % 2) k) p q r s = 0 ∧ M4 (outv (g % 2) k) p q r s = 0
      simp only [M4]; split_ifs with o
      --> o : ok4 p q r s  ⊢ rem (g % 2) k p q r s = 0 ∧ outv (g % 2) k p q r s = 0
      · have : s < r := by unfold ok4 at o; /-> o : p < NO ∧ q < NO ∧ r < NO ∧ s < NO ∧ mo p + mo q + mo r + mo s = 64 -/ omega
        simp [rem, tri, outv, this.not_gt, this.not_ge, this.ne']
      --> o : ¬ok4 p q r s  ⊢ 0 = 0 ∧ 0 = 0
      · simp
    simp only [Row, this, ap2, h, if_false, mul_zero, zero_mul, S2_zero, sub_zero, add_zero]; split_ifs
    --> h✝ : r < NO ∧ s < NO
    --> ⊢ 0 ≤ exr (g % 2) k r s / we g k (uc r) (uc s) + DR (g % 2) k r s / wd g k (uc r) (uc s)
    · simp [exr, DR, show ¬r ≤ s by omega]
    --> h✝ : ¬(r < NO ∧ s < NO)  ⊢ 0 ≤ 0
    · rfl
  --> h : r ≤ s ∧ s < NO
  obtain ⟨X, D, e, x, d, z0⟩ := row_ex F hb (t := g % 2) (by omega) hk h.1 h.2
  --> X D : V2;  e : ∀ (p q : ℕ), Row n b (g % 2) k p q r s = X p q + D p q
  --> x : (S2 n fun p q => X p q ^ 2) ≤ exr (g % 2) k r s
  --> d : (S2 n fun p q => D p q ^ 2) ≤ DR (g % 2) k r s
  --> z0 : ∀ p < NO, ∀ q < NO, p < 2 ∨ q < 2 ∨ sxk k p q r s ≠ 0 → X p q = 0
  obtain ⟨-, w1, w2⟩ := F.sc g hg k hk _ (uc_lt r) _ (uc_lt s)
  --> w1 : 0 < we g k (uc r) (uc s);  w2 : 0 < wd g k (uc r) (uc s)
  rw [if_pos (by omega)]; refine le_trans ?_ (add_le_add (add_le_add (div_le_div_of_nonneg_right x w1.le) (div_le_div_of_nonneg_right d w2.le)) le_rfl)
  --> ⊢ … ≤ (S2 n fun p q => X p q ^ 2) / we g k (uc r) (uc s) + (S2 n fun p q => D p q ^ 2) / wd g k (uc r) (uc s) + …
  simp only [div_eq_inv_mul, ← S2_mul, ← S2_add, if_pos h, e]; refine S2_le fun p _ q _ => ?_
  --> p : ℕ;  x✝¹ : p < n;  q : ℕ;  x✝ : q < n
  --> ⊢ 2 * (arr k z p q r s * (X p q + D p q)) ≤ (we g k (uc r) (uc s))⁻¹ * X p q ^ 2 + (wd g k (uc r) (uc s))⁻¹ * D p q ^ 2 + (… + wd g k (uc r) (uc s)) * arr k z p q r s ^ 2
  have a := am_w w1 (arr k z p q r s) (X p q); have c := am_w w2 (arr k z p q r s) (D p q); rw [div_eq_inv_mul] at a c
  --> a : 2 * (arr k z p q r s * X p q) ≤ (we g k (uc r) (uc s))⁻¹ * X p q ^ 2 + we g k (uc r) (uc s) * arr k z p q r s ^ 2
  --> c : 2 * (arr k z p q r s * D p q) ≤ (wd g k (uc r) (uc s))⁻¹ * D p q ^ 2 + wd g k (uc r) (uc s) * arr k z p q r s ^ 2
  split_ifs with o
  --> o : p < NO ∧ q < NO ∧ (p < 2 ∨ q < 2 ∨ sxk k p q r s ≠ 0)
  --> ⊢ … ≤ … + (0 + wd g k (uc r) (uc s)) * arr k z p q r s ^ 2
  · rw [z0 p o.1 q o.2.1 o.2.2]; /-> ⊢ 2 * (arr k z p q r s * (0 + D p q)) ≤ (we g k (uc r) (uc s))⁻¹ * 0 ^ 2 + … + … -/ linarith only [c]
  --> o : ¬(p < NO ∧ q < NO ∧ (p < 2 ∨ q < 2 ∨ sxk k p q r s ≠ 0))
  --> ⊢ … ≤ … + (we g k (uc r) (uc s) + wd g k (uc r) (uc s)) * arr k z p q r s ^ 2
  · linarith only [a, c]

lemma res_bound {g : ℕ} (hg : g < 4) {τ : ℕ → V2} (D : ∀ j < NJ, PDat n b j (τ j)) {z : V4} (hz : Pau 1 z) :
    2 * Res n b τ (g % 2) z ≤ cost g + (Us n b (vsym g) z + S4 n fun p q r s => wsym g (uc p) (uc q) (uc r) (uc s) * z p q r s ^ 2) := by
  have J := fun {i} (h : i ∈ range (jn (g % 2))) => jlt F (by omega) h
  --> J : ∀ {i : ℕ}, i ∈ range (jn (g % 2)) → jo (g % 2) + i < NJ
  have a := orb_bound F hb (g := g) (by omega) z; have c := Psh_bound F hb hg D hz
  --> a : 2 * Orb n b (g % 2) z ≤ (corb g + S4 n fun p q r s => M4 (fun p q r s => sc g * wint (nv p q r s)) p q r s * z p q r s ^ 2) + ∑ k ∈ range 2, S4 n fun p q r s => (if r ≤ s ∧ s < NO then (if p < NO ∧ q < NO ∧ (p < 2 ∨ q < 2 ∨ sxk k p q r s ≠ 0) then 0 else we g k (uc r) (uc s)) + wd g k (uc r) (uc s) else 0) * arr k z p q r s ^ 2
  --> c : (2 * S4 n fun p q r s => z p q r s * hQ n b (fun x => Psh τ (g % 2) x q r s) p) ≤ ∑ r ∈ range NO, ∑ s ∈ range NO, PH r s g + ∑ i ∈ range (jn (g % 2)), chy2 g (jo (g % 2) + i) + Us n b (fun a c d l => vh (hset g a c d) l + ↑(jn (g % 2)) * vh g l) z
  have d := sum_le_sum fun i h => (term_bound F hb (e := g / 2) (by omega) (J h) (D _ (J h)) (hz.kle (jk (jo (g % 2) + i)))).trans_eq
    (c := cterm (g / 2) (jo (g % 2) + i) + Us n b (fun a c => vterm (g / 2) (jo (g % 2) + i) (if jk (jo (g % 2) + i) = 0 then c else a)) z + S4 n fun p q r s =>
      (if jk (jo (g % 2) + i) = 0 then wyy (g / 2) (jo (g % 2) + i) (uc p) (uc q) (uc r) (uc s) else wyy (g / 2) (jo (g % 2) + i) (uc p) (uc r) (uc q) (uc s)) * z p q r s ^ 2) (by
    --> i : ℕ;  h : i ∈ range (jn (g % 2))  ⊢ (long)
    by_cases k : jk (jo (g % 2) + i) = 0 <;> simp only [arr, k, if_true, if_false, wyy, uc_two, Us]
    --> k : ¬jk (jo (g % 2) + i) = 0  ⊢ (long)
    exact congrArg₂ _ (congrArg _ (S3_12 _).symm) (S4_23 _).symm)
  have e : ∀ k < 2, S4 n (fun p q r s => (if r ≤ s ∧ s < NO then (if p < NO ∧ q < NO ∧ (p < 2 ∨ q < 2 ∨ sxk k p q r s ≠ 0) then 0 else we g k (uc r) (uc s)) + wd g k (uc r) (uc s) else 0) * arr k z p q r s ^ 2) ≤
      S4 n fun p q r s => (wex g k (uc p) (uc q) (uc r) (uc s) + wdr g k (uc r) (uc s)) * arr k z p q r s ^ 2 := fun k hk => S4_le fun p q r s => mul_le_mul_of_nonneg_right (by
    --> k : ℕ;  hk : k < 2;  p q r s : ℕ
    --> ⊢ (if r ≤ s ∧ s < NO then (if p < NO ∧ q < NO ∧ (p < 2 ∨ q < 2 ∨ sxk k p q r s ≠ 0) then 0 else we g k (uc r) (uc s)) + wd g k (uc r) (uc s) else 0) ≤ wex g k (uc p) (uc q) (uc r) (uc s) + wdr g k (uc r) (uc s)
    obtain ⟨-, w1, w2⟩ := F.sc g (by omega) k hk _ (uc_lt r) _ (uc_lt s)
    --> w1 : 0 < we g k (uc r) (uc s);  w2 : 0 < wd g k (uc r) (uc s)
    have m : r ≤ s → uc r ≤ uc s := by clear * -; unfold uc; /-> ⊢ r ≤ s → (if r < 2 then r else if r < NO then 2 else 3) ≤ if s < 2 then s else if s < NO then 2 else 3 -/ split_ifs <;> omega
    have t := F.dims.1
    --> t : 2 ≤ NO
    simp only [wex, wdr, uc_two, uc_three F]; clear * - w1 w2 m t; split_ifs <;> first | linarith only [w1, w2] | omega) (sq_nonneg _)
  have e0 := e 0 two_pos; have e1 := (e 1 one_lt_two).trans_eq (S4_23 _).symm
  --> e0 : (S4 n fun p q r s => (if r ≤ s ∧ s < NO then (if p < NO ∧ q < NO ∧ (p < 2 ∨ q < 2 ∨ sxk 0 p q r s ≠ 0) then 0 else we g 0 (uc r) (uc s)) + wd g 0 (uc r) (uc s) else 0) * arr 0 z p q r s ^ 2) ≤ S4 n fun p q r s => (wex g 0 (uc p) (uc q) (uc r) (uc s) + wdr g 0 (uc r) (uc s)) * arr 0 z p q r s ^ 2
  --> e1 : (S4 n fun p q r s => (if r ≤ s ∧ s < NO then (if p < NO ∧ q < NO ∧ (p < 2 ∨ q < 2 ∨ sxk 1 p q r s ≠ 0) then 0 else we g 1 (uc r) (uc s)) + wd g 1 (uc r) (uc s) else 0) * arr 1 z p q r s ^ 2) ≤ S4 n fun p q r s => (wex g 1 (uc p) (uc r) (uc q) (uc s) + wdr g 1 (uc q) (uc s)) * arr 1 z p r q s ^ 2
  have f : S4 n (fun p q r s => M4 (fun p q r s => sc g * wint (nv p q r s)) p q r s * z p q r s ^ 2) ≤ S4 n fun p q r s => (if uc p < 3 ∧ uc q < 3 ∧ uc r < 3 ∧ uc s < 3 then sc g * wint (nv (uc p) (uc q) (uc r) (uc s)) else 0) * z p q r s ^ 2 :=
    S4_le fun p q r s => mul_le_mul_of_nonneg_right (by
      --> p q r s : ℕ
      --> ⊢ M4 (fun p q r s => sc g * wint (nv p q r s)) p q r s ≤ if uc p < 3 ∧ uc q < 3 ∧ uc r < 3 ∧ uc s < 3 then sc g * wint (nv (uc p) (uc q) (uc r) (uc s)) else 0
      have := (mul_pos (F.sc g (by omega) 0 two_pos 0 (by omega) 0 (by omega)).1 (F.wint _ (nv_lt p q r s))).le
      --> this : 0 ≤ sc g * wint (nv p q r s)
      simp only [M4, uc_three F, nv_uc]; split_ifs with o k k; exacts [le_rfl, (k ⟨o.1, o.2.1, o.2.2.1, o.2.2.2.1⟩).elim, this, le_rfl]) (sq_nonneg _)
  have u : Us n b (vsym g) z = Us n b (vtot g) z := by
    have : Us n b (fun a c d => vtot g a d c) z = Us n b (vtot g) z := by
      rw [Us, ← S3_23]; refine congrArg _ (funext₃ fun q r s => ?_); /-> q r s : ℕ  ⊢ ((Fq (vtot g (min q 2) (min r 2) (min s 2))) (t1 n b fun x => z x q s r)) (t1 n b fun x => z x q s r) = ((Fq (vtot g (min q 2) (min r 2) (min s 2))) (t1 n b fun x => z x q r s)) (t1 n b fun x => z x q r s) -/ simp only [hz.b _ q r s, t1_neg, map_neg, LinearMap.neg_apply, neg_neg]
    unfold vsym; simp only [div_eq_inv_mul]; rw [Us_mul, Us_add, this]; /-> ⊢ 2⁻¹ * (Us n b (vtot g) z + Us n b (vtot g) z) = Us n b (vtot g) z -/ ring
  have w : S4 n (fun p q r s => wsym g (uc p) (uc q) (uc r) (uc s) * z p q r s ^ 2) = _ := (hz.av8 n fun p q r s => wtot g (uc p) (uc q) (uc r) (uc s)).symm
  --> w : (S4 n fun p q r s => wsym g (uc p) (uc q) (uc r) (uc s) * z p q r s ^ 2) = S4 n fun p q r s => wtot g (uc p) (uc q) (uc r) (uc s) * z p q r s ^ 2
  rw [u, w, decomp F hb (by omega) D hz, cost]; unfold vtot wtot; rw [Us_add, Us_sum]
  simp only [sum_range_succ, sum_range_zero] at a; simp only [sum_add_distrib, ← mul_sum] at d
  --> a : 2 * Orb n b (g % 2) z ≤ … + ((0 + S4 n fun p q r s => (if r ≤ s ∧ s < NO then (if p < NO ∧ q < NO ∧ (p < 2 ∨ q < 2 ∨ sxk 0 p q r s ≠ 0) then 0 else we g 0 (uc r) (uc s)) + wd g 0 (uc r) (uc s) else 0) * arr 0 z p q r s ^ 2) + S4 n fun p q r s => (if r ≤ s ∧ s < NO then (if p < NO ∧ q < NO ∧ (p < 2 ∨ q < 2 ∨ sxk 1 p q r s ≠ 0) then 0 else we g 1 (uc r) (uc s)) + wd g 1 (uc r) (uc s) else 0) * arr 1 z p q r s ^ 2)
  --> ⊢ (long)
  simp only [add_mul, sum_mul, S4_add, S4_sum]; simp only [arr, if_true, one_ne_zero, if_false] at a e0 e1; simp only [add_mul (wex _ _ _ _ _ _), S4_add] at e0 e1
  --> a : 2 * Orb n b (g % 2) z ≤ … + ((0 + S4 n fun p q r s => … * z p q r s ^ 2) + S4 n fun p q r s => … * z p r q s ^ 2)
  --> e0 : (S4 n fun p q r s => … * z p q r s ^ 2) ≤ (S4 n fun p q r s => wex g 0 (uc p) (uc q) (uc r) (uc s) * z p q r s ^ 2) + S4 n fun p q r s => wdr g 0 (uc r) (uc s) * z p q r s ^ 2
  --> e1 : (S4 n fun p q r s => … * z p r q s ^ 2) ≤ (S4 n fun p q r s => wex g 1 (uc p) (uc r) (uc q) (uc s) * z p q r s ^ 2) + S4 n fun p q r s => wdr g 1 (uc q) (uc s) * z p q r s ^ 2
  --> ⊢ (long)
  linarith only [a, c, d, e0, e1, f]

lemma SS_eq (o t : ℕ) : SS o t = S4 n (M4 (ssf o t)) := by
  have z : ∀ p q r s, sx p q r s = 0 → ssf o t p q r s = 0 := fun p q r s h => by simp [ssf, phi_zero h]
  rw [S4_M4 F hb, S2_sum, SS]; refine sum_congr rfl fun q _ => S2_congr fun r _ s _ => ?_
  --> q : ℕ;  x✝² : q ∈ range NO;  r : ℕ;  x✝¹ : r < NO;  s : ℕ;  x✝ : s < NO
  --> ⊢ (if fib q r s = 0 then 0 else ∑ i ∈ range (cn (m4 q r s)), (fun p q r s => if sx p q r s = 0 then 0 else ssf o t p q r s) (st (m4 q r s) + i) q r s) = ∑ i ∈ range (cn (m4 q r s)), ssf o t (st (m4 q r s) + i) q r s
  split_ifs with h
  --> h : fib q r s = 0  ⊢ 0 = ∑ i ∈ range (cn (m4 q r s)), ssf o t (st (m4 q r s) + i) q r s
  · exact (sum_eq_zero fun i a => z _ _ _ _ (sum_eq_zero_iff.1 h i a)).symm
  --> h : ¬fib q r s = 0
  --> ⊢ ∑ i ∈ range (cn (m4 q r s)), (fun p q r s => if sx p q r s = 0 then 0 else ssf o t p q r s) (st (m4 q r s) + i) q r s = ∑ i ∈ range (cn (m4 q r s)), ssf o t (st (m4 q r s) + i) q r s
  · exact sum_congr rfl fun i _ => by dsimp only; split_ifs with k; /-> i : ℕ;  x✝ : i ∈ range (cn (m4 q r s));  k : sx (st (m4 q r s) + i) q r s = 0  ⊢ 0 = ssf o t (st (m4 q r s) + i) q r s -/ exacts [(z _ _ _ _ k).symm, rfl]

lemma XR_le {k : ℕ} (hk : k < 2) (r s : ℕ) : nm (d2 n wOut) (ap2 n b (arr k (M4 (phi 0)) · · r s)) ≤ mk2 (XR k) r s := by
  wlog rs : r ≤ s generalizing r s
  --> this : ∀ (r s : ℕ), r ≤ s → nm (d2 n wOut) (ap2 n b fun x1 x2 => arr k (M4 (phi 0)) x1 x2 r s) ≤ mk2 (XR k) r s
  --> rs : ¬r ≤ s
  · refine le_trans (le_of_eq (congrArg Real.sqrt ((S2_comm _ _).trans (S2_congr fun p _ q _ => ?_)))) ((this s r (by omega)).trans_eq (by simp only [mk2, XR, and_comm, min_comm, max_comm]))
    --> p : ℕ;  x✝¹ : p < n;  q : ℕ;  x✝ : q < n
    --> ⊢ wOut q p * (ap2 n b (fun x1 x2 => arr k (M4 (phi 0)) x1 x2 r s) q p * ap2 n b (fun x1 x2 => arr k (M4 (phi 0)) x1 x2 r s) q p) = wOut p q * (ap2 n b (fun x1 x2 => arr k (M4 (phi 0)) x1 x2 s r) p q * ap2 n b (fun x1 x2 => arr k (M4 (phi 0)) x1 x2 s r) p q)
    rw [ap2_sym (c := 1) (G := (arr k (M4 (phi 0)) · · s r)) (fun i j => by rw [one_mul]; exact ((phi_pau 0).M4.kle k).a _ _ _ _) p q]; /-> ⊢ wOut q p * (1 * … * (1 * …)) = wOut p q * (ap2 n b (fun x1 x2 => arr k (M4 (phi 0)) x1 x2 s r) p q * ap2 n b (fun x1 x2 => arr k (M4 (phi 0)) x1 x2 s r) p q) -/ simp only [wOut, and_comm, one_mul]
  --> rs : r ≤ s
  by_cases hs : s < NO
  swap
  --> hs : ¬s < NO
  · simp [mk2, hs, nm, d2_eq, ap2, arr, M4, ok4]
  --> hs : s < NO
  obtain ⟨X, D, e, x, d, -⟩ := row_ex F hb (t := 2) (by omega) hk rs hs
  --> X D : V2;  e : ∀ (p q : ℕ), Row n b 2 k p q r s = X p q + D p q
  --> x : (S2 n fun p q => X p q ^ 2) ≤ exr 2 k r s;  d : (S2 n fun p q => D p q ^ 2) ≤ DR 2 k r s
  have c0 : 0 < tri s r * if k = 0 then 2 else 4 := by unfold tri; /-> ⊢ 0 < (if r < s then 2 else if r = s then 1 else 0) * if k = 0 then 2 else 4 -/ split_ifs <;> first | omega | norm_num
  have l : ∀ {X : V2} {c : ℝ}, S2 n (fun p q => X p q ^ 2) ≤ c → nm (d2 n wOut) X ≤ √c := fun {X c} h => Real.sqrt_le_sqrt (le_trans (S2_le fun p _ q _ => by unfold wOut; split_ifs <;> nlinarith only [sq_nonneg (X p q)]) h)
  rw [mk2, if_pos (by omega), XR, min_eq_left rs, max_eq_right rs, le_div_iff₀' c0, ← abs_of_pos c0, ← nm_smul]
  --> ⊢ nm (d2 n wOut) ((tri s r * if k = 0 then 2 else 4) • ap2 n b …) ≤ √(exr 2 k r s) + √(DR 2 k r s)
  refine le_trans (le_of_eq (congrArg Real.sqrt (S2_congr fun p _ q _ => ?_))) (((wOut_ps n).add X D).trans (add_le_add (l x) (l d)))
  --> p : ℕ;  x✝¹ : p < n;  q : ℕ;  x✝ : q < n
  --> ⊢ wOut p q * (… p q * ((tri s r * if k = 0 then 2 else 4) • ap2 n b fun x1 x2 => arr k (M4 (phi 0)) x1 x2 r s) p q) = wOut p q * ((X + D) p q * (X + D) p q)
  by_cases h : p < NO ∧ q < NO
  --> h : p < NO ∧ q < NO
  · simp only [wOut, if_pos h, zero_mul]
  --> h : ¬(p < NO ∧ q < NO)
  have : Row n b 2 k p q r s = (tri s r * if k = 0 then 2 else 4) * ap2 n b (arr k (M4 (phi 0)) · · r s) p q := by
    rw [Row, M4.eq_1 (outv _ _), if_neg fun o => h ⟨o.1, o.2.1⟩, sub_zero]; refine ap2_cg (fun i j => ?_) _ _
    --> i j : ℕ  ⊢ M4 (rem 2 k) i j r s = (tri s r * if k = 0 then 2 else 4) * arr k (M4 (phi 0)) i j r s
    simp only [M4, arr, rem, (ok4_perm i j r s).2.2.2.2.2.2.2, dress_eq, F.jn.1, sum_range_zero, show phi 2 = phi 0 from rfl]; /-> ⊢ (if ok4 i j r s then tri s r * ((if k = 0 then 2 * phi 0 i j r s else 4 * phi 0 i r j s) - 0) else 0) = (tri s r * if k = 0 then 2 else 4) * if k = 0 then if ok4 i j r s then phi 0 i j r s else 0 else if ok4 i j r s then phi 0 i r j s else 0 -/ split_ifs <;> ring
  simp only [Pi.add_apply, Pi.smul_apply, smul_eq_mul, ← e, this]

lemma Cru_first {j k : ℕ} {τ : V2} (D : PDat n b j τ) {w : V4} (h : ∀ q s, nm (d2 n wOut) (ap2 n b (w · q · s)) ≤ mk2 (XR k) q s) (h0 : ∀ p q r s, ¬q < NO → w p q r s = 0) : |Cru n b j τ w| ≤ fcr j k := by
  have xr : ∀ q s, 0 ≤ XR k q s := fun q s => by unfold XR tri; /-> q s : ℕ  ⊢ 0 ≤ (√(exr 2 k (min q s) (max q s)) + √(DR 2 k (min q s) (max q s))) / ((if min q s < max q s then 2 else if min q s = max q s then 1 else 0) * if k = 0 then 2 else 4) -/ positivity
  have x0 : ∀ q, 0 ≤ XI j k q := fun q => sum_nonneg fun s _ => mul_nonneg (Real.sqrt_nonneg _) (xr _ _)
  have a : Cru n b j τ w = S2 n fun q s => d2 n wOut (fun p r => τ p q * mk2 (YY j) r s) (ap2 n b (w · q · s)) := by
    rw [Cru, ← S4_23]; refine S2_congr fun q _ s _ => ?_
    --> q : ℕ;  x✝¹ : q < n;  s : ℕ;  x✝ : s < n
    --> ⊢ (S2 n fun p q_1 => (fun p q r s => w p r q s * ap2 n b (fun p' r' => τ p' r * mk2 (YY j) r' s) p q) p q_1 q s) = …
    by_cases l : q < NO
    swap
    --> l : ¬q < NO
    · simp [h0 _ q _ _ l, ap2, d2_eq]
    --> l : q < NO
    simp only [ap2_eq, d2_eq]; rw [← t2_l (ip (KV 0)) n b b (w · q · s), ip_symm, t2_l]; refine S2_congr fun p _ r _ => ?_
    --> p : ℕ;  x✝¹ : p < n;  r : ℕ;  x✝ : r < n
    --> ⊢ τ p q * mk2 (YY j) r s * ((ip (KV 0)) ((p2 (b p)) (b r))) (t2 n b b fun x1 x2 => w x1 q x2 s) = wOut p r * (τ p q * mk2 (YY j) r s * ((ip (KV 0)) ((p2 (b p)) (b r))) (t2 n b b fun x1 x2 => w x1 q x2 s))
    rw [wOut]; split_ifs with c
    --> c : p < NO ∧ r < NO
    --> ⊢ τ p q * mk2 (YY j) r s * ((ip (KV 0)) ((p2 (b p)) (b r))) (t2 n b b fun x1 x2 => w x1 q x2 s) = 0 * (τ p q * mk2 (YY j) r s * ((ip (KV 0)) ((p2 (b p)) (b r))) (t2 n b b fun x1 x2 => w x1 q x2 s))
    · simp [D.zero p c.1 q l]
    --> c : ¬(p < NO ∧ r < NO)
    --> ⊢ τ p q * mk2 (YY j) r s * ((ip (KV 0)) ((p2 (b p)) (b r))) (t2 n b b fun x1 x2 => w x1 q x2 s) = 1 * (τ p q * mk2 (YY j) r s * ((ip (KV 0)) ((p2 (b p)) (b r))) (t2 n b b fun x1 x2 => w x1 q x2 s))
    · rw [one_mul]
  refine le_trans (b := ∑ q ∈ range NO, √(∑ p ∈ range n, τ p q ^ 2) * XI j k q) ?_ ?_
  --> ⊢ |Cru n b j τ w| ≤ ∑ q ∈ range NO, √(∑ p ∈ range n, τ p q ^ 2) * XI j k q
  · simp only [XI, mul_sum]; rw [a, ← S2, ← S2_cut hb.le]; refine (abs_sum_le_sum_abs _ _).trans (sum_le_sum fun q _ => (abs_sum_le_sum_abs _ _).trans (sum_le_sum fun s _ => ?_))
    --> q : ℕ;  x✝¹ : q ∈ range n;  s : ℕ;  x✝ : s ∈ range n
    --> ⊢ |(fun q s => ((d2 n wOut) fun p r => τ p q * mk2 (YY j) r s) (ap2 n b fun x1 x2 => w x1 q x2 s)) q s| ≤ (fun p q => if p < NO ∧ q < NO then √(∑ p_1 ∈ range n, τ p_1 p ^ 2) * (YS j q * XR k p q) else 0) q s
    refine ((wOut_ps n).cs _ _).trans ((mul_le_mul_of_nonneg_left (h q s) (Real.sqrt_nonneg _)).trans ?_)
    --> ⊢ √(… fun p r => τ p q * mk2 (YY j) r s) * mk2 (XR k) q s ≤ …
    rw [mk2.eq_1 (XR k)]; dsimp only; split_ifs with c
    swap; /-> c : ¬(q < NO ∧ s < NO)  ⊢ √(((d2 n wOut) fun p r => τ p q * mk2 (YY j) r s) fun p r => τ p q * mk2 (YY j) r s) * 0 ≤ 0 -/ simp
    --> c : q < NO ∧ s < NO  ⊢ … * XR k q s ≤ √(∑ p ∈ range n, τ p q ^ 2) * (YS j s * XR k q s)
    rw [← mul_assoc, YS, ← Real.sqrt_mul (x := ∑ p ∈ range n, _) (by positivity), ← sum_cut hb.le, sum_mul_sum]; refine mul_le_mul_of_nonneg_right (Real.sqrt_le_sqrt (S2_le fun p _ r _ => ?_)) (xr _ _)
    --> p : ℕ;  x✝¹ : p < n;  r : ℕ;  x✝ : r < n
    --> ⊢ wOut p r * ((fun p r => τ p q * mk2 (YY j) r s) p r * (fun p r => τ p q * mk2 (YY j) r s) p r) ≤ τ p q ^ 2 * if r < NO then YY j r s ^ 2 else 0
    simp only [wOut, mk2, c.2, and_true]; /-> ⊢ (if p < NO ∧ r < NO then 0 else 1) * ((τ p q * if r < NO then YY j r s else 0) * (τ p q * if r < NO then YY j r s else 0)) ≤ … -/ split_ifs <;> nlinarith only [sq_nonneg (τ p q * YY j r s)]
  --> ⊢ ∑ q ∈ range NO, √(∑ p ∈ range n, τ p q ^ 2) * XI j k q ≤ fcr j k
  rw [sum_congr rfl fun q _ => show √(∑ p ∈ range n, τ p q ^ 2) * XI j k q = (if ef (jf j) q 0 = 0 then 0 else √(∑ p ∈ range n, τ p q ^ 2) * XI j k q) + √(∑ p ∈ range n, τ p q ^ 2) * if ef (jf j) q 0 = 0 then XI j k q else 0 by split_ifs <;> simp, sum_add_distrib]
  --> ⊢ ((∑ x ∈ range NO, if ef (jf j) x 0 = 0 then 0 else √(∑ p ∈ range n, τ p x ^ 2) * XI j k x) + ∑ x ∈ range NO, √(∑ p ∈ range n, τ p x ^ 2) * if ef (jf j) x 0 = 0 then XI j k x else 0) ≤ fcr j k
  refine add_le_add (sum_le_sum fun q c => ?_) ((Real.sum_mul_le_sqrt_mul_sqrt _ _ _).trans (mul_le_mul (Real.sqrt_le_iff.2 ⟨(pd_nt F hb D).1, le_trans ?_ (pd_nt F hb D).2⟩) (by simp) (Real.sqrt_nonneg _) (pd_nt F hb D).1))
  --> q : ℕ;  c : q ∈ range NO
  --> ⊢ (if ef (jf j) q 0 = 0 then 0 else √(∑ p ∈ range n, τ p q ^ 2) * XI j k q) ≤ if ef (jf j) q 0 = 0 then 0 else ETA 0 (jf j) q * XI j k q
  · split_ifs; rfl; /-> h✝ : ¬ef (jf j) q 0 = 0  ⊢ √(∑ p ∈ range n, τ p q ^ 2) * XI j k q ≤ ETA 0 (jf j) q * XI j k q -/ exact mul_le_mul_of_nonneg_right (Real.sqrt_le_iff.2 (pd_eta F hb D (mem_range.1 c))) (x0 q)
  --> ⊢ ∑ i ∈ range NO, √(∑ p ∈ range n, τ p i ^ 2) ^ 2 ≤ S2 n fun p q => τ p q ^ 2
  · rw [sum_congr rfl fun q _ => Real.sq_sqrt (by positivity), S2_comm]; /-> ⊢ ∑ i ∈ range NO, ∑ p ∈ range n, τ p i ^ 2 ≤ S2 n fun p q => τ q p ^ 2 -/ exact sum_le_sum_of_subset_of_nonneg (range_mono hb.le) fun _ _ _ => by positivity

lemma res_first {t : ℕ} (ht : t < 2) {τ : ℕ → V2} (D : ∀ j < NJ, PDat n b j (τ j)) : |Res n b τ t (M4 (phi 0))| ≤ rphi t := by
  have P := (phi_pau 0).M4
  --> P : Pau 1 (M4 (phi 0))
  rw [decomp F hb ht D P, S4_congr (g := fun _ _ _ _ => 0) fun p q r s => by by_cases h : p < NO <;> simp [hQ, M4, ok4, h], S4_zero, add_zero]
  --> ⊢ |Orb n b t (M4 (phi 0)) + ∑ i ∈ range (jn t), Tm n b (jo t + i) (τ (jo t + i)) (arr (jk (jo t + i)) (M4 (phi 0)))| ≤ rphi t
  refine (abs_add_le _ _).trans (add_le_add (abs_le_of_quad fun c => ?_) ((abs_sum_le_sum_abs _ _).trans (sum_le_sum fun i h => ?_)))
  --> c : ℝ  ⊢ 2 * c * Orb n b t (M4 (phi 0)) ≤ corb (4 + t) + c ^ 2 * SS 2 t
  · have := orb_bound F hb (g := 4 + t) (by omega) fun p q r s => c * M4 (phi 0) p q r s
    rw [show (4 + t) % 2 = t by omega, add_assoc] at this; refine le_trans (le_of_eq ?_) (this.trans (add_le_add le_rfl ?_))
    --> ⊢ 2 * c * Orb n b t (M4 (phi 0)) = 2 * Orb n b t fun p q r s => c * M4 (phi 0) p q r s
    · simp only [Orb, sum_range_succ, sum_range_zero, arr, if_true, one_ne_zero, if_false, mul_assoc c, S4_mul]; ring
    --> ⊢ ((S4 n fun p q r s => M4 (fun p q r s => sc (4 + t) * wint (nv p q r s)) p q r s * (c * M4 (phi 0) p q r s) ^ 2) + ∑ k ∈ range 2, S4 n fun p q r s => (if r ≤ s ∧ s < NO then (if p < NO ∧ q < NO ∧ (p < 2 ∨ q < 2 ∨ sxk k p q r s ≠ 0) then 0 else we (4 + t) k (uc r) (uc s)) + wd (4 + t) k (uc r) (uc s) else 0) * arr k (fun p q r s => c * M4 (phi 0) p q r s) p q r s ^ 2) ≤ c ^ 2 * SS 2 t
    rw [SS_eq F hb]; simp only [sum_range_succ, sum_range_zero, zero_add]; rw [← add_assoc]; conv_lhs => rhs; rw [← S4_23]
    simp only [← S4_add, ← S4_mul]; refine S4_le fun p q r s => ?_
    --> p q r s : ℕ  ⊢ (long)
    simp only [arr, sxk, if_true, one_ne_zero, if_false, M4]; by_cases o : ok4 p q r s
    swap; /-> o : ¬ok4 p q r s  ⊢ (long) -/ simp [o]
    --> o : ok4 p q r s  ⊢ (long)
    by_cases z : sx p q r s = 0
    --> z : sx p q r s = 0  ⊢ (long)
    · simp [phi_zero z, ssf]
    --> z : ¬sx p q r s = 0  ⊢ (long)
    have u := mul_nonneg (F.sc (4 + t) (by omega) 0 two_pos _ (uc_lt r) _ (uc_lt s)).2.2.le (sq_nonneg (c * phi 0 p q r s))
    --> u : 0 ≤ wd (4 + t) 0 (uc r) (uc s) * (c * phi 0 p q r s) ^ 2  ⊢ (long)
    have v := mul_nonneg (F.sc (4 + t) (by omega) 1 one_lt_two _ (uc_lt q) _ (uc_lt s)).2.2.le (sq_nonneg (c * phi 0 p q r s))
    --> v : 0 ≤ wd (4 + t) 1 (uc q) (uc s) * (c * phi 0 p q r s) ^ 2  ⊢ (long)
    rw [show ssf 2 t p q r s = wphi (4 + t) (uc p) (uc q) (uc r) (uc s) * phi 0 p q r s ^ 2 from rfl, wphi, nv_uc]
    simp only [if_pos o, o.1, o.2.1, o.2.2.1, o.2.2.2.1, ne_eq, z, not_false_eq_true, or_true, and_true, if_true, zero_add]; /-> ⊢ sc (4 + t) * wint (nv p q r s) * (c * phi 0 p q r s) ^ 2 + (if r ≤ s then wd (4 + t) 0 (uc r) (uc s) else 0) * (c * phi 0 p q r s) ^ 2 + (if q ≤ s then wd (4 + t) 1 (uc q) (uc s) else 0) * (c * phi 0 p q r s) ^ 2 ≤ c ^ 2 * ((sc (4 + t) * wint (nv p q r s) + wd (4 + t) 0 (uc r) (uc s) + wd (4 + t) 1 (uc q) (uc s)) * phi 0 p q r s ^ 2) -/ split_ifs <;> linarith only [u, v]
  --> i : ℕ;  h : i ∈ range (jn t)
  --> ⊢ |…| ≤ frho (jo t + i) + if jk (jo t + i) = 0 then 4 * fcr (jo t + i) 1 else 2 * fcr (jo t + i) 0 + 2 * fcr (jo t + i) 1
  have hj := jlt F (by omega) h; replace D := D _ hj; generalize jo t + i = j at hj D
  --> j : ℕ;  hj : j < NJ;  D : PDat n b j (τ j)
  --> ⊢ |Tm n b j (τ j) (arr (jk j) (M4 (phi 0)))| ≤ frho j + if jk j = 0 then 4 * fcr j 1 else 2 * fcr j 0 + 2 * fcr j 1
  have z : ∀ p q r s, ¬(p < NO ∧ q < NO) → arr (jk j) (M4 (phi 0)) p q r s = 0 := fun p q r s h => by simp only [arr, M4]; /-> p q r s : ℕ;  h : ¬(p < NO ∧ q < NO)  ⊢ (if jk j = 0 then if ok4 p q r s then phi 0 p q r s else 0 else if ok4 p r q s then phi 0 p r q s else 0) = 0 -/ split_ifs with a o o <;> first | rfl | (unfold ok4 at o; omega)
  have a : S4 n (fun p q r s => arr (jk j) (M4 (phi 0)) p q r s * (rhoV n b j (τ j) p q * mk2 (YY j) r s)) = S2 n fun p q => rhoV n b j (τ j) p q * mk2 (fun p q => GY j p q + zc j * PM (bf (fb (jf j))) 3 p q) p q := by
    rw [← S4_fl]; refine S2_congr fun p _ q _ => ?_
    --> p : ℕ;  x✝¹ : p < n;  q : ℕ;  x✝ : q < n
    --> ⊢ (S2 n fun p_1 q_1 => (fun p q r s => arr (jk j) (M4 (phi 0)) r s p q * (rhoV n b j (τ j) r s * mk2 (YY j) p q)) p_1 q_1 p q) = …
    simp only [mul_left_comm _ (rhoV _ _ _ _ _ _), S2_mul]; congr 1; rw [mk2]; split_ifs with c
    swap; /-> c : ¬(p < NO ∧ q < NO)  ⊢ (S2 n fun p_1 q_1 => arr (jk j) (M4 (phi 0)) p q p_1 q_1 * mk2 (YY j) p_1 q_1) = 0 -/ simp [z _ _ _ _ c]
    --> c : p < NO ∧ q < NO
    --> ⊢ (S2 n fun p_1 q_1 => arr (jk j) (M4 (phi 0)) p q p_1 q_1 * mk2 (YY j) p_1 q_1) = …
    rw [S2_congr (g := fun r s => if r < NO ∧ s < NO then if mo p + mo q = 32 then if sxk (jk j) p q r s = 0 then 0 else YY j r s * if jk j = 0 then phi 0 p q r s else phi 0 p r q s else 0 else 0) fun r _ s _ => ?_, S2_cut hb.le]
    --> ⊢ (S2 NO fun r s => if mo p + mo q = 32 then if sxk (jk j) p q r s = 0 then 0 else YY j r s * if jk j = 0 then phi 0 p q r s else phi 0 p r q s else 0) = …
    · simp only [GY, sub_add_cancel]; by_cases e : mo p + mo q = 32 <;> simp only [e, if_true, if_false, S2_zero]
      --> e : mo p + mo q = 32
      --> ⊢ (S2 NO fun r s => …) = ∑ x ∈ range NO, ∑ x_1 ∈ range (cn (32 - mo x)), if sxk (jk j) p q x (st (32 - mo x) + x_1) = 0 then 0 else YY j x (st (32 - mo x) + x_1) * if jk j = 0 then phi 0 p q x (st (32 - mo x) + x_1) else phi 0 p x q (st (32 - mo x) + x_1)
      exact (pair_blk F _ fun r s k => by simp [YY, k]).symm
    --> r : ℕ;  x✝¹ : r < n;  s : ℕ;  x✝ : s < n
    --> ⊢ arr (jk j) (M4 (phi 0)) p q r s * mk2 (YY j) r s = if r < NO ∧ s < NO then if mo p + mo q = 32 then if sxk (jk j) p q r s = 0 then 0 else YY j r s * if jk j = 0 then phi 0 p q r s else phi 0 p r q s else 0 else 0
    by_cases l : r < NO ∧ s < NO
    swap; /-> l : ¬(r < NO ∧ s < NO) -/ simp [mk2, l]
    --> l : r < NO ∧ s < NO
    by_cases e : mo r + mo s = 32
    swap; /-> e : ¬mo r + mo s = 32 -/ simp [mk2, YY, e]
    --> e : mo r + mo s = 32
    have o : ok4 p q r s ↔ mo p + mo q = 32 := by unfold ok4; /-> ⊢ p < NO ∧ q < NO ∧ r < NO ∧ s < NO ∧ mo p + mo q + mo r + mo s = 64 ↔ mo p + mo q = 32 -/ omega
    simp only [arr, M4, ok4_perm p q r s, o, mk2, if_pos l, sxk]; /-> ⊢ (if jk j = 0 then if mo p + mo q = 32 then phi 0 p q r s else 0 else if mo p + mo q = 32 then phi 0 p r q s else 0) * YY j r s = if mo p + mo q = 32 then if (if jk j = 0 then sx p q r s else sx p r q s) = 0 then 0 else … else 0 -/ split_ifs <;> simp [phi_zero, mul_comm, *]
  rw [Tm, a, S4_congr (g := fun _ _ _ _ => 0) fun p q r s => by by_cases c : p < NO ∧ q < NO; simp [D.zero p c.1 q c.2]; simp [z p q r s c], S4_zero, add_zero, add_assoc]
  --> ⊢ |(S2 n fun p q => rhoV n b j (τ j) p q * mk2 (fun p q => GY j p q + zc j * PM (bf (fb (jf j))) 3 p q) p q) + (2 * Cru n b j (τ j) (arr (jk j) (M4 (phi 0))) + 2 * Cru n b j (τ j) fun p q r s => sgn (fb (jf j)) * arr (jk j) (M4 (phi 0)) p q s r)| ≤ …
  refine (abs_add_le _ _).trans (add_le_add (rho_first F hb hj D) ((abs_add_le _ _).trans ?_))
  --> ⊢ |…| + |…| ≤ …
  have X : ∀ {k} (_ : k < 2) (c : ℝ) (_ : |c| = 1) (G : V2) (q s), (∀ p r, G p r = c * arr k (M4 (phi 0)) p r q s) → nm (d2 n wOut) (ap2 n b G) ≤ mk2 (XR k) q s := fun {k} hk c c1 G q s e => by
    --> k : ℕ;  hk : k < 2;  c : ℝ;  c1 : |c| = 1;  G : V2;  q s : ℕ
    --> e : ∀ (p r : ℕ), G p r = c * arr k (M4 (phi 0)) p r q s
    --> ⊢ nm (d2 n wOut) (ap2 n b G) ≤ mk2 (XR k) q s
    rw [show ap2 n b G = c • ap2 n b (arr k (M4 (phi 0)) · · q s) from funext₂ (ap2_cg e), nm_smul, c1, one_mul]; /-> ⊢ nm (d2 n wOut) (ap2 n b fun x1 x2 => arr k (M4 (phi 0)) x1 x2 q s) ≤ mk2 (XR k) q s -/ exact XR_le F hb hk q s
  --> X : ∀ {k : ℕ}, k < 2 → ∀ (c : ℝ), |c| = 1 → ∀ (G : V2) (q s : ℕ), (∀ (p r : ℕ), G p r = c * arr k (M4 (phi 0)) p r q s) → nm (d2 n wOut) (ap2 n b G) ≤ mk2 (XR k) q s
  have c1 := fun {k} h => Cru_first F hb (k := k) D (w := arr (jk j) (M4 (phi 0))) h fun p q r s h => z p q r s fun k => h k.2
  --> c1 : ∀ {k : ℕ}, (∀ (q s : ℕ), nm (d2 n wOut) (ap2 n b fun x1 x2 => arr (jk j) (M4 (phi 0)) x1 q x2 s) ≤ mk2 (XR k) q s) → |Cru n b j (τ j) (arr (jk j) (M4 (phi 0)))| ≤ fcr j k
  have c2 := fun {k} h => Cru_first F hb (k := k) D (w := fun p q r s => sgn (fb (jf j)) * arr (jk j) (M4 (phi 0)) p q s r) h fun p q r s h => mul_eq_zero_of_right _ (z p q s r fun k => h k.2)
  --> c2 : ∀ {k : ℕ}, (∀ (q s : ℕ), nm (d2 n wOut) (ap2 n b fun x1 x2 => sgn (fb (jf j)) * arr (jk j) (M4 (phi 0)) x1 q s x2) ≤ mk2 (XR k) q s) → |Cru n b j (τ j) fun p q r s => sgn (fb (jf j)) * arr (jk j) (M4 (phi 0)) p q s r| ≤ fcr j k
  rw [abs_mul, abs_mul, abs_two]; split_ifs with k
  --> k : jk j = 0  ⊢ 2 * |…| + 2 * |…| ≤ 4 * fcr j 1
  · linarith only [c1 fun q s => X one_lt_two 1 abs_one _ q s fun p r => by simp [arr, k], c2 fun q s => X one_lt_two (-sgn (fb (jf j))) (by rw [abs_neg, sgn_abs]) _ q s fun p r => by simp [arr, k, P.b p q r s]]
  --> k : ¬jk j = 0  ⊢ 2 * |…| + 2 * |…| ≤ 2 * fcr j 0 + 2 * fcr j 1
  · linarith only [c1 fun q s => X two_pos 1 abs_one _ q s fun p r => by simp [arr, k],
      c2 (k := 1) fun q s => (X one_lt_two (-sgn (fb (jf j))) (by rw [abs_neg, sgn_abs]) _ s q fun p r => by simp [arr, k, P.b p s r q]).trans_eq (by simp only [mk2, XR, and_comm, min_comm, max_comm])]

end


def t4 (n : ℕ) (b : ℕ → S1) : V4 →ₗ[ℝ] SN 4 where
  toFun z := ∑ p ∈ range n, ∑ q ∈ range n, ∑ r ∈ range n, ∑ s ∈ range n, z p q r s • pr ![b p, b q, b r, b s]
  map_add' x y := by simp only [Pi.add_apply, add_smul, sum_add_distrib]
  map_smul' c x := by simp only [Pi.smul_apply, smul_eq_mul, mul_smul, smul_sum, RingHom.id_apply]

lemma t4_eq (n : ℕ) (b : ℕ → S1) (z : V4) : t4 n b z = ∑ p ∈ range n, ∑ q ∈ range n, ∑ r ∈ range n, ∑ s ∈ range n, z p q r s • pr ![b p, b q, b r, b s] := rfl

lemma S4_eq (n : ℕ) (f : V4) : S4 n f = ∑ p ∈ range n, ∑ q ∈ range n, ∑ r ∈ range n, ∑ s ∈ range n, f p q r s := (S4_fl f).symm

lemma t4_apply (n : ℕ) (b : ℕ → S1) (z : V4) (x : Om 4) : t4 n b z x = ∑ p ∈ range n, ∑ q ∈ range n, ∑ r ∈ range n, ∑ s ∈ range n, z p q r s * (b p (x 0) * b q (x 1) * b r (x 2) * b s (x 3)) := by
  simp only [t4_eq, SchwartzMap.sum_apply, SchwartzMap.smul_apply, pr_apply, Fin.prod_univ_four, Matrix.cons_val, Complex.real_smul]

def P12 : SN 4 →L[ℝ] SN 4 := prm ![1, 0, 2, 3] (by decide)

def P34 : SN 4 →L[ℝ] SN 4 := prm ![0, 1, 3, 2] (by decide)

def Pfl : SN 4 →L[ℝ] SN 4 := prm ![2, 3, 0, 1] (by decide)

lemma t4_perm (n : ℕ) (b : ℕ → S1) (z : V4) : P12 (t4 n b z) = t4 n b (fun p q r s => z q p r s) ∧ P34 (t4 n b z) = t4 n b (fun p q r s => z p q s r) ∧ Pfl (t4 n b z) = t4 n b fun p q r s => z r s p q := by
  refine ⟨?_, ?_, ?_⟩ <;> ext x <;> simp only [P12, P34, Pfl, prm_apply, t4_apply, pL_apply, Matrix.cons_val]
  --> x : Om 4
  --> ⊢ ∑ p ∈ range n, ∑ q ∈ range n, ∑ r ∈ range n, ∑ s ∈ range n, ↑(z p q r s) * ((b p) (x 1) * (b q) (x 0) * (b r) (x 2) * (b s) (x 3)) = ∑ p ∈ range n, ∑ q ∈ range n, ∑ r ∈ range n, ∑ s ∈ range n, ↑(z q p r s) * ((b p) (x 0) * (b q) (x 1) * (b r) (x 2) * (b s) (x 3))
  · rw [sum_comm]; congr! 5; /-> a✝³ : x✝³ ∈ range n;  a✝² : x✝² ∈ range n;  a✝¹ : x✝¹ ∈ range n;  a✝ : x✝ ∈ range n  ⊢ (b x✝²) (x 1) * (b x✝³) (x 0) * (b x✝¹) (x 2) * (b x✝) (x 3) = (b x✝³) (x 0) * (b x✝²) (x 1) * (b x✝¹) (x 2) * (b x✝) (x 3) -/ ring
  --> x : Om 4
  --> ⊢ ∑ p ∈ range n, ∑ q ∈ range n, ∑ r ∈ range n, ∑ s ∈ range n, ↑(z p q r s) * ((b p) (x 0) * (b q) (x 1) * (b r) (x 3) * (b s) (x 2)) = ∑ p ∈ range n, ∑ q ∈ range n, ∑ r ∈ range n, ∑ s ∈ range n, ↑(z p q s r) * ((b p) (x 0) * (b q) (x 1) * (b r) (x 2) * (b s) (x 3))
  · refine sum_congr rfl fun _ _ => sum_congr rfl fun _ _ => ?_; rw [sum_comm]; congr! 3; /-> x✝⁴ : x✝⁵ ∈ range n;  x✝² : x✝³ ∈ range n;  a✝¹ : x✝¹ ∈ range n;  a✝ : x✝ ∈ range n  ⊢ (b x✝⁵) (x 0) * (b x✝³) (x 1) * (b x✝) (x 3) * (b x✝¹) (x 2) = (b x✝⁵) (x 0) * (b x✝³) (x 1) * (b x✝¹) (x 2) * (b x✝) (x 3) -/ ring
  --> x : Om 4
  --> ⊢ ∑ p ∈ range n, ∑ q ∈ range n, ∑ r ∈ range n, ∑ s ∈ range n, ↑(z p q r s) * ((b p) (x 2) * (b q) (x 3) * (b r) (x 0) * (b s) (x 1)) = ∑ p ∈ range n, ∑ q ∈ range n, ∑ r ∈ range n, ∑ s ∈ range n, ↑(z r s p q) * ((b p) (x 0) * (b q) (x 1) * (b r) (x 2) * (b s) (x 3))
  · rw [sum_congr rfl fun _ _ => sum_comm, sum_comm]; refine sum_congr rfl fun _ _ => ?_
    --> x✝ : x✝¹ ∈ range n
    --> ⊢ ∑ x_1 ∈ range n, ∑ x_2 ∈ range n, ∑ s ∈ range n, ↑(z x_1 x_2 x✝¹ s) * ((b x_1) (x 2) * (b x_2) (x 3) * (b x✝¹) (x 0) * (b s) (x 1)) = ∑ q ∈ range n, ∑ r ∈ range n, ∑ s ∈ range n, ↑(z r s x✝¹ q) * ((b x✝¹) (x 0) * (b q) (x 1) * (b r) (x 2) * (b s) (x 3))
    rw [sum_congr rfl fun _ _ => sum_comm, sum_comm]; congr! 4; /-> x✝³ : x✝⁴ ∈ range n;  a✝² : x✝² ∈ range n;  a✝ : x✝ ∈ range n  ⊢ (b x✝¹) (x 2) * (b x✝) (x 3) * (b x✝⁴) (x 0) * (b x✝²) (x 1) = (b x✝⁴) (x 0) * (b x✝²) (x 1) * (b x✝¹) (x 2) * (b x✝) (x 3) -/ ring

lemma pauli_iff (f : SN 4) : PauliC f ↔ P12 f = -f ∧ P34 f = -f := by
  have a : ∀ x : Om 4, x ∘ Equiv.swap 0 1 = pL ![1, 0, 2, 3] x := fun x => congrArg (x ∘ ·) (by decide)
  have c : ∀ x : Om 4, x ∘ Equiv.swap 2 3 = pL ![0, 1, 3, 2] x := fun x => congrArg (x ∘ ·) (by decide)
  simp only [SchwartzMap.ext_iff, P12, P34, prm_apply, SchwartzMap.neg_apply, ← a, ← c]
  --> ⊢ PauliC f ↔ (∀ (x : Om 4), f (x ∘ ⇑(Equiv.swap 0 1)) = -f x) ∧ ∀ (x : Om 4), f (x ∘ ⇑(Equiv.swap 2 3)) = -f x
  refine ⟨fun h => ⟨h 0 1 (by decide) (by decide), h 2 3 (by decide) (by decide)⟩, fun h i j u v => ?_⟩
  --> h : (∀ (x : Om 4), f (x ∘ ⇑(Equiv.swap 0 1)) = -f x) ∧ ∀ (x : Om 4), f (x ∘ ⇑(Equiv.swap 2 3)) = -f x
  --> i j : Fin 4;  u : i ≠ j;  v : ↑i < 2 ↔ ↑j < 2
  --> ⊢ ∀ (x : Fin 4 → Space), f (x ∘ ⇑(Equiv.swap i j)) = -f x
  rcases (by decide : ∀ i j : Fin 4, i ≠ j → (i.val < 2 ↔ j.val < 2) → Equiv.swap i j = Equiv.swap 0 1 ∨ Equiv.swap i j = Equiv.swap 2 3) i j u v with e | e <;> rw [e]
  --> e : Equiv.swap i j = Equiv.swap 0 1  ⊢ ∀ (x : Fin 4 → Space), f (x ∘ ⇑(Equiv.swap 0 1)) = -f x
  exacts [h.1, h.2]

lemma Pau.pauli {σ : ℝ} {z : V4} (h : Pau σ z) (n : ℕ) (b : ℕ → S1) : PauliC (t4 n b z) := by
  rw [pauli_iff, (t4_perm n b z).1, (t4_perm n b z).2.1, ← map_neg]
  --> ⊢ ((t4 n b) fun p q r s => z q p r s) = (t4 n b) (-z) ∧ ((t4 n b) fun p q r s => z p q s r) = (t4 n b) (-z)
  exact ⟨congrArg _ (by ext p q r s; exact h.a p q r s), congrArg _ (by ext p q r s; /-> p q r s : ℕ  ⊢ z p q s r = (-z) p q r s -/ exact h.b p q r s)⟩

lemma Kp_adm (i j : Fin 4) : Adm fun x : Om 4 => Kr 0 ‖x i - x j‖ := by
  obtain ⟨C, h⟩ := Kr_bd 0; /-> C : ℝ;  h : ∀ (r : ℝ), |Kr 0 r| ≤ C -/ exact (Adm.const C).of_le (by fun_prop) fun _ => h _

lemma Vtot_adm : Adm (Vtot (Kr 3) (Kr 0)) := Adm.sum fun i _ => (UU_admi i).add (Adm.sum fun j _ => Kp_adm j i)

def H4 : SN 4 →ₗ[ℝ] SN 4 →ₗ[ℝ] ℝ := T4 + ip (Vtot (Kr 3) (Kr 0))

lemma cip_one (i : Fin 4) (μ : Space → ℝ) (f g : Fin 4 → S1) : cip (fun x : Om 4 => μ (x i)) (pr f) (pr g) = ∏ k, if k = i then cip μ (f k) (g k) else cip w1 (f k) (g k) := by
  convert cip_pr (fun k => if k = i then μ else w1) f g using 2 with x k
  --> ⊢ (fun x => μ (x i)) = fun x => ∏ i_1, (if i_1 = i then μ else w1) (x i_1)
  · ext x; /-> x : Om 4  ⊢ μ (x i) = ∏ i_1, (if i_1 = i then μ else w1) (x i_1) -/ rw [prod_eq_single i] <;> simp +contextual [w1]
  --> x : Fin 4;  k : x ∈ univ
  --> ⊢ (if x = i then cip μ (f x) (g x) else cip w1 (f x) (g x)) = cip (if x = i then μ else w1) (f x) (g x)
  · split_ifs <;> rfl

lemma cip_two (i j k l : Fin 4) (h : Function.Bijective (Sum.elim ![i, j] ![k, l])) (f g : Fin 4 → S1) :
    cip (fun x : Om 4 => Kr 0 ‖x i - x j‖) (pr f) (pr g) = cip (KV 0) (p2 (f i) (f j)) (p2 (g i) (g j)) * (cip w1 (f k) (g k) * cip w1 (f l) (g l)) := by
  have mp := (volume_measurePreserving_sumPiEquivProdPi fun _ : Fin 2 ⊕ Fin 2 => Space).comp (volume_measurePreserving_piCongrLeft (fun _ : Fin 4 => Space) (Equiv.ofBijective _ h)).symm
  --> mp : MeasurePreserving (⇑(MeasurableEquiv.sumPiEquivProdPi fun x => Space) ∘ ⇑(MeasurableEquiv.piCongrLeft (fun x => Space) (Equiv.ofBijective (Sum.elim ![i, j] ![k, l]) h)).symm) volume volume
  rw [← cip_p2, cip, cip, cip, ← integral_prod_mul, ← Measure.volume_eq_prod, ← mp.integral_comp ((MeasurableEquiv.measurableEmbedding _).comp (MeasurableEquiv.measurableEmbedding _))]
  congr 1; ext x
  --> x : Om 4  ⊢ (long)
  have P : ∀ f : Fin 4 → S1, pr f x = f i (x i) * f j (x j) * (f k (x k) * f l (x l)) := fun f => by rw [pr_apply, ← h.prod_comp]; /-> ⊢ ∏ i_1, (f (Sum.elim ![i, j] ![k, l] i_1)) (x (Sum.elim ![i, j] ![k, l] i_1)) = (f i) (x i) * (f j) (x j) * ((f k) (x k) * (f l) (x l)) -/ simp
  change _ = (KV 0 fun a => x (![i, j] a)) * (conj (p2 _ _ fun a => x (![i, j] a)) * p2 _ _ fun a => x (![i, j] a)) * (((1 * 1 : ℝ) : ℂ) * (conj (p2 _ _ fun a => x (![k, l] a)) * p2 _ _ fun a => x (![k, l] a)))
  --> ⊢ ↑(Kr 0 ‖x i - x j‖) * ((starRingEnd ℂ) ((pr f) x) * (pr g) x) = ↑(KV 0 fun a => x (![i, j] a)) * ((starRingEnd ℂ) (((p2 (f i)) (f j)) fun a => x (![i, j] a)) * ((p2 (g i)) (g j)) fun a => x (![i, j] a)) * (↑(1 * 1) * ((starRingEnd ℂ) (((p2 (f k)) (f l)) fun a => x (![k, l] a)) * ((p2 (g k)) (g l)) fun a => x (![k, l] a)))
  simp only [P, p2_apply, KV, Matrix.cons_val, map_mul, mul_one, Complex.ofReal_one]; ring

def d3 (n : ℕ) (w : ℕ → V2) (B : V1 →ₗ[ℝ] V1 →ₗ[ℝ] ℝ) : V4 →ₗ[ℝ] V4 →ₗ[ℝ] ℝ :=
  ∑ r ∈ range n, ∑ s ∈ range n, ∑ q ∈ range n, w q r s • B.compl₁₂ ⟨⟨fun z p => z p q r s, fun _ _ => rfl⟩, fun _ _ => rfl⟩ ⟨⟨fun z p => z p q r s, fun _ _ => rfl⟩, fun _ _ => rfl⟩

lemma d3_eq (n : ℕ) (w : ℕ → V2) (B : V1 →ₗ[ℝ] V1 →ₗ[ℝ] ℝ) (y z : V4) : d3 n w B y z = S3 n fun q r s => w q r s * B (y · q r s) (z · q r s) := by
  simp only [d3, LinearMap.sum_apply, LinearMap.smul_apply]; /-> ⊢ ∑ x ∈ range n, ∑ x_1 ∈ range n, ∑ x_2 ∈ range n, w x_2 x x_1 • ((B.compl₁₂ { toFun := fun z p => z p x_2 x x_1, map_add' := ⋯, map_smul' := ⋯ } { toFun := fun z p => z p x_2 x x_1, map_add' := ⋯, map_smul' := ⋯ }) y) z = … -/ rfl

lemma d3_ps (n : ℕ) {w : ℕ → V2} (h : ∀ q r s, 0 ≤ w q r s) {B : V1 →ₗ[ℝ] V1 →ₗ[ℝ] ℝ} (P : PS B) : PS (d3 n w B) :=
  ⟨fun y z => by simp only [d3_eq, P.symm (y · _ _ _)], fun z => by rw [d3_eq]; /-> ⊢ 0 ≤ S3 n fun q r s => w q r s * (B fun x => z x q r s) fun x => z x q r s -/ exact S2_nn fun _ _ _ _ => sum_nonneg fun _ _ => mul_nonneg (h _ _ _) (P.pos _)⟩

def Lo (n : ℕ) (b : ℕ → S1) (o : ℕ) : V1 →ₗ[ℝ] S1 where
  toFun x := t1 n b fun p => (if o = 2 ∧ p < 2 then 0 else 1) * x p
  map_add' x y := by simp only [t1, Pi.add_apply, mul_add, add_smul, sum_add_distrib]
  map_smul' c x := by simp only [Pi.smul_apply, smul_eq_mul, mul_left_comm _ c, t1_mul, RingHom.id_apply]

def Bo (n : ℕ) (b : ℕ → S1) (o : ℕ) : V1 →ₗ[ℝ] V1 →ₗ[ℝ] ℝ := (hT 0 (o % 2)).compl₁₂ (Lo n b o) (Lo n b o)

lemma Bo_eq (n : ℕ) (b : ℕ → S1) (o : ℕ) (x y : V1) : Bo n b o x y = hT 0 (o % 2) (t1 n b fun p => (if o = 2 ∧ p < 2 then 0 else 1) * x p) (t1 n b fun p => (if o = 2 ∧ p < 2 then 0 else 1) * y p) := rfl

lemma Bo_ps (n : ℕ) (b : ℕ → S1) (o : ℕ) : PS (Bo n b o) := ⟨fun _ _ => (hT_ps _ _).symm _ _, fun _ => (hT_ps _ _).pos _⟩

def D1o (n : ℕ) (b : ℕ → S1) (o : ℕ) : V4 →ₗ[ℝ] V4 →ₗ[ℝ] ℝ := d3 n (fun _ _ _ => 1) (Bo n b o)

def DW (n : ℕ) (w : V1) : V4 →ₗ[ℝ] V4 →ₗ[ℝ] ℝ := d4 n fun p q r s => w (nv p q r s)

lemma DW_eq (n : ℕ) (w : V1) (x y : V4) : DW n w x y = S4 n fun p q r s => w (nv p q r s) * (x p q r s * y p q r s) := rfl

lemma DW_ps (n : ℕ) {w : V1} (h : ∀ k, 0 ≤ w k) : PS (DW n w) := d4_ps n fun _ _ _ _ => h _

def Dt (n : ℕ) : V4 →ₗ[ℝ] V4 →ₗ[ℝ] ℝ := DW n fun _ => 1

lemma Dt_eq (n : ℕ) (x y : V4) : Dt n x y = S4 n fun p q r s => x p q r s * y p q r s := by simp only [Dt, DW_eq, one_mul]

lemma Dt_ps (n : ℕ) : PS (Dt n) := DW_ps n fun _ => zero_le_one

def QQ : SN 4 →ₗ[ℝ] SN 4 →ₗ[ℝ] ℝ := qN fun p => 4 * cN + ∑ i, Tp (p i)

lemma TT_adm : Adm fun p : Om 4 => ∑ i, Tp (p i) := Adm.sum fun i _ => Tp_admi i

lemma T4_qN (f g : SN 4) : T4 f g = qN (fun p : Om 4 => ∑ i, Tp (p i)) f g := by rw [qN_def, ip_sum fun i _ => Tp_admi i, T4_eq]; /-> ⊢ ∑ i, ((Ti i) f) g = ∑ i, ((ip fun p => Tp (p i)) (FT f)) (FT g) -/ rfl

lemma QQ_eq (f g : SN 4) : QQ f g = 4 * cN * ip w1 f g + T4 f g := by rw [T4_qN, QQ, qN_def, qN_def, ip_add (Adm.const _) TT_adm, ip_const, ip_FT]

def N4 (n : ℕ) (b : ℕ → S1) : V4 →ₗ[ℝ] V4 →ₗ[ℝ] ℝ := QQ.compl₁₂ (t4 n b) (t4 n b)

def Hh (n : ℕ) (b : ℕ → S1) : V4 →ₗ[ℝ] V4 →ₗ[ℝ] ℝ := H4.compl₁₂ (t4 n b) (t4 n b) - EE • Dt n

lemma Hh_def (n : ℕ) (b : ℕ → S1) (y z : V4) : Hh n b y z = T4 (t4 n b y) (t4 n b z) + ip (Vtot (Kr 3) (Kr 0)) (t4 n b y) (t4 n b z) - EE * Dt n y z := rfl

lemma Hh_symm (n : ℕ) (b : ℕ → S1) (y z : V4) : Hh n b y z = Hh n b z y := by rw [Hh_def, Hh_def, T4_ps.symm, ip_symm, (Dt_ps n).symm]

def gam (n : ℕ) (f g : V4) : V2 := fun p p' => 2 * S3 n fun q r s => f p q r s * g p' q r s

lemma Bij_perm (f : SN 4) (σ : Fin 4 → Fin 4) (h : ∀ i, σ (σ i) = i) (e : ∀ x, f (pL σ x) = f x) (i j : Fin 4) : Bij (σ i) j f = Bij j i f := by
  rw [Bij, ← int_invol ((pL σ).prodMap LinearMap.id) (by simp [pL_inv h]), ← int_invol (LinearEquiv.prodComm ℝ (Om 4) (Om 4)).toLinearMap (by simp), Bij]; congr 1; ext z
  --> z : Om 4 × Om 4  ⊢ (long)
  have : Function.update (pL σ z.2) (σ i) (z.1 j) = pL σ (Function.update z.2 i (z.1 j)) := by
    ext1 k; simp only [Function.update_apply, pL_apply]; /-> k : Fin 4  ⊢ (if k = σ i then z.1 j else z.2 (σ k)) = if σ k = i then z.1 j else z.2 (σ k) -/ exact if_congr ⟨fun a => by rw [a, h], fun a => by rw [← a, h]⟩ rfl rfl
  simp only [swL, LinearMap.coe_mk, AddHom.coe_mk, LinearMap.prodMap_apply, LinearEquiv.coe_coe, LinearEquiv.prodComm_apply, Prod.fst_swap, Prod.snd_swap, LinearMap.id_apply, this, e, pL_apply, h, mul_comm]

section
variable {n : ℕ} {b : ℕ → S1} (hb : Fam n b)
include hb

omit hb in
lemma t4_l (B : SN 4 →ₗ[ℝ] SN 4 →ₗ[ℝ] ℝ) (y : V4) (g : SN 4) (w : V4) (h : ∀ p ∈ range n, ∀ q ∈ range n, ∀ r ∈ range n, ∀ s ∈ range n, B (pr ![b p, b q, b r, b s]) g = w p q r s) :
    B (t4 n b y) g = S4 n fun p q r s => y p q r s * w p q r s := by
  simp +contextual only [t4_eq, S4_eq, map_sum, map_smul, LinearMap.sum_apply, LinearMap.smul_apply, smul_eq_mul, h]

lemma t4_co (z : V4) {p q r s : ℕ} (hp : p ∈ range n) (hq : q ∈ range n) (hr : r ∈ range n) (hs : s ∈ range n) : ip w1 (pr ![b p, b q, b r, b s]) (t4 n b z) = z p q r s := by
  have := cip_one 0 w1; simp only [ite_self] at this
  --> this : ∀ (f g : Fin 4 → S1), cip (fun x => w1 (x 0)) (pr f) (pr g) = ∏ x, cip w1 (f x) (g x)
  simp only [t4_eq, map_sum, map_smul, smul_eq_mul]
  --> ⊢ ∑ x ∈ range n, ∑ x_1 ∈ range n, ∑ x_2 ∈ range n, ∑ x_3 ∈ range n, z x x_1 x_2 x_3 * … (pr ![b x, b x_1, b x_2, b x_3]) = z p q r s
  simp +contextual only [ip_cip adm1, show ∀ f g : Fin 4 → S1, cip w1 (pr f) (pr g) = ∏ k, cip w1 (f k) (g k) from this, Fin.prod_univ_four, Matrix.cons_val, hb.con p hp, hb.con q hq, hb.con r hr, hb.con s hs]
  --> ⊢ ∑ x ∈ range n, ∑ x_1 ∈ range n, ∑ x_2 ∈ range n, ∑ x_3 ∈ range n, z x x_1 x_2 x_3 * ((((if p = x then 1 else 0) * if q = x_1 then 1 else 0) * if r = x_2 then 1 else 0) * if s = x_3 then 1 else 0).re = z p q r s
  simp only [mul_ite, mul_one, mul_zero, apply_ite Complex.re, Complex.one_re, Complex.zero_re, sum_ite_eq, hp, hq, hr, hs, if_true]

lemma t4_ip (y z : V4) : ip w1 (t4 n b y) (t4 n b z) = Dt n y z := by rw [Dt_eq]; /-> ⊢ ((ip w1) ((t4 n b) y)) ((t4 n b) z) = S4 n fun p q r s => y p q r s * z p q r s -/ exact t4_l _ _ _ _ fun p hp q hq r hr s hs => t4_co hb z hp hq hr hs

lemma t4_T (z : V4) {p q r s : ℕ} (hp : p ∈ range n) (hq : q ∈ range n) (hr : r ∈ range n) (hs : s ∈ range n) : T4 (pr ![b p, b q, b r, b s]) (t4 n b z) =
    ∑ i ∈ range n, z i q r s * q1 Tp (b p) (b i) + ∑ i ∈ range n, z p i r s * q1 Tp (b q) (b i) + ∑ i ∈ range n, z p q i s * q1 Tp (b r) (b i) + ∑ i ∈ range n, z p q r i * q1 Tp (b s) (b i) := by
  simp only [T4_eq, t4_eq, map_sum, map_smul, smul_eq_mul]
  --> ⊢ ∑ x ∈ range n, ∑ x_1 ∈ range n, ∑ x_2 ∈ range n, ∑ x_3 ∈ range n, z x x_1 x_2 x_3 * ∑ i, ((Ti i) (pr ![b p, b q, b r, b s])) (pr ![b x, b x_1, b x_2, b x_3]) = …
  simp +contextual only [Ti, qN_def, FT_pr, ip_cip (Tp_admi _), cip_one, cip_F1, Fin.sum_univ_four, Fin.prod_univ_four, Matrix.cons_val, Fin.reduceEq, if_true, if_false, hb.con p hp, hb.con q hq, hb.con r hr, hb.con s hs]
  simp only [mul_add, sum_add_distrib, mul_ite, ite_mul, one_mul, zero_mul, mul_one, mul_zero, apply_ite Complex.re, Complex.zero_re, sum_ite_irrel, sum_const_zero, sum_ite_eq, hp, hq, hr, hs, if_true, q1_def, ip_cip Tp_adm]

lemma t4_V (z : V4) {p q r s : ℕ} (hp : p ∈ range n) (hq : q ∈ range n) (hr : r ∈ range n) (hs : s ∈ range n) : H4 (pr ![b p, b q, b r, b s]) (t4 n b z) = Hop n b z p q r s := by
  have : ∀ f g, H4 f g = T4 f g + ∑ i, (ip (fun x : Om 4 => UU (x i)) f g + ∑ j ∈ Iio i, ip (fun x : Om 4 => Kr 0 ‖x j - x i‖) f g) := fun f g =>
    congrArg (T4 f g + ·) ((ip_sum (fun i _ => (UU_admi i).add (Adm.sum fun j _ => Kp_adm j i)) f g).trans (sum_congr rfl fun i _ => by rw [ip_add (UU_admi i) (Adm.sum fun j _ => Kp_adm j i), ip_sum fun j _ => Kp_adm j i]))
  rw [this, t4_T hb z hp hq hr hs, sum_add_distrib, sum_Iio4, Fin.sum_univ_four]
  simp only [t4_eq, map_sum, map_smul, smul_eq_mul]
  simp +contextual only [ip_cip (UU_admi _), ip_cip (Kp_adm _ _), cip_one, cip_two 0 1 2 3 (by decide), cip_two 0 2 1 3 (by decide), cip_two 0 3 1 2 (by decide), cip_two 1 2 0 3 (by decide), cip_two 1 3 0 2 (by decide), cip_two 2 3 0 1 (by decide),
    Fin.prod_univ_four, Matrix.cons_val, Fin.reduceEq, if_true, if_false, hb.con p hp, hb.con q hq, hb.con r hr, hb.con s hs]
  simp only [mul_ite, ite_mul, one_mul, zero_mul, mul_one, mul_zero, apply_ite Complex.re, Complex.zero_re, sum_ite_irrel, sum_const_zero, sum_ite_eq, hp, hq, hr, hs, if_true, ← ip_cip UU_adm, ← ip_cip (KV_adm 0)]
  simp only [Hop, Kop, ap2, S2, Vm, Hm, H1, LinearMap.add_apply, add_mul, sum_add_distrib, mul_comm (z _ _ _ _)]; ring

lemma Hh_eq (y z : V4) : Hh n b y z = S4 n fun p q r s => y p q r s * (Hop n b z p q r s - EE * z p q r s) := by
  simp only [mul_sub, S4_sub, mul_left_comm _ EE, S4_mul]
  --> ⊢ ((Hh n b) y) z = (S4 n fun p q r s => y p q r s * Hop n b z p q r s) - EE * S4 n fun p q r s => y p q r s * z p q r s
  rw [← Dt_eq n y z, ← t4_l H4 y _ _ fun p hp q hq r hr s hs => t4_V hb z hp hq hr hs]; /-> ⊢ ((Hh n b) y) z = (H4 ((t4 n fun p => b p) y)) ((t4 n b) z) - EE * ((Dt n) y) z -/ rfl

lemma D1o_0 (z : V4) : D1o n b 0 z z = Dt n z z := by simp [D1o, d3_eq, Bo_eq, hT00, hb.t1, Dt_eq, S4_S3]

omit hb in
lemma D1o_1 (z : V4) : D1o n b 1 z z = S4 n fun p q r s => z p q r s * ∑ i ∈ range n, q1 Tp (b p) (b i) * z i q r s := by simp [D1o, d3_eq, Bo_eq, hT01, t1_t1, S4_S3, S2, mul_sum, mul_assoc]

lemma D1o_2 {z : V4} (hz : Pau 1 z) (w : V1) : 4 * d3 n (fun q r s => w (nv 2 q r s)) (Bo n b 2) z z = DW n (fun k => k * w k) z z := by
  have := hz.av8 n fun p q r s => if p < 2 then 0 else w (nv p q r s)
  --> this : (S4 n fun p q r s => (if p < 2 then 0 else w (nv p q r s)) * z p q r s ^ 2) = S4 n fun p q r s => av8 (fun p q r s => if p < 2 then 0 else w (nv p q r s)) p q r s / 8 * z p q r s ^ 2
  refine (congrArg _ (Eq.trans ?_ this)).trans ?_
  --> ⊢ … = S4 n fun p q r s => (if p < 2 then 0 else w (nv p q r s)) * z p q r s ^ 2
  · simp only [d3_eq, Bo_eq, Nat.mod_self, hT00, hb.t1, S4_S3, mul_sum, true_and]; congr! 5 with q r s p; split_ifs with h
    --> q r s p : ℕ;  a✝ : p ∈ range n;  h : p < 2
    --> ⊢ w (nv 2 q r s) * (0 * z p q r s * (0 * z p q r s)) = 0 * z p q r s ^ 2
    · simp
    --> q r s p : ℕ;  a✝ : p ∈ range n;  h : ¬p < 2
    --> ⊢ w (nv 2 q r s) * (1 * z p q r s * (1 * z p q r s)) = w (nv p q r s) * z p q r s ^ 2
    · simp [nv, h, sq]
  --> ⊢ (4 * S4 n fun p q r s => av8 (fun p q r s => if p < 2 then 0 else w (nv p q r s)) p q r s / 8 * z p q r s ^ 2) = ((DW n fun k => ↑k * w k) z) z
  · rw [← S4_mul]; refine S4_congr fun p q r s => ?_
    --> p q r s : ℕ
    --> ⊢ 4 * (… * z p q r s ^ 2) = (fun p q r s => (fun k => ↑k * w k) (nv p q r s)) p q r s * (z p q r s * z p q r s)
    simp only [av8, nv_perm p q r s]; generalize w _ = c; unfold nv; /-> c : ℝ  ⊢ 4 * (((((((((if p < 2 then 0 else c) + if q < 2 then 0 else c) + if p < 2 then 0 else c) + if q < 2 then 0 else c) + if r < 2 then 0 else c) + if s < 2 then 0 else c) + if r < 2 then 0 else c) + if s < 2 then 0 else c) / 8 * z p q r s ^ 2) = ↑((((if p < 2 then 0 else 1) + if q < 2 then 0 else 1) + if r < 2 then 0 else 1) + if s < 2 then 0 else 1) * c * (z p q r s * z p q r s) -/ split_ifs <;> push_cast <;> ring

lemma N4_eq {σ : ℝ} {z : V4} (hz : Pau σ z) : N4 n b z z = 4 * (cN * Dt n z z + D1o n b 1 z z) := by
  suffices T4 (t4 n b z) (t4 n b z) = 4 * D1o n b 1 z z by rw [N4, LinearMap.compl₁₂_apply, QQ_eq, t4_ip hb, this]; /-> this : (T4 ((t4 n b) z)) ((t4 n b) z) = 4 * ((D1o n b 1) z) z  ⊢ 4 * cN * ((Dt n) z) z + 4 * ((D1o n b 1) z) z = 4 * (cN * ((Dt n) z) z + ((D1o n b 1) z) z) -/ ring
  rw [t4_l T4 _ _ _ fun p hp q hq r hr s hs => t4_T hb z hp hq hr hs, D1o_1]
  --> ⊢ (S4 n fun p q r s => z p q r s * (∑ i ∈ range n, z i q r s * ((q1 Tp) (b p)) (b i) + ∑ i ∈ range n, z p i r s * ((q1 Tp) (b q)) (b i) + ∑ i ∈ range n, z p q i s * ((q1 Tp) (b r)) (b i) + ∑ i ∈ range n, z p q r i * ((q1 Tp) (b s)) (b i))) = 4 * S4 n fun p q r s => z p q r s * ∑ i ∈ range n, ((q1 Tp) (b p)) (b i) * z i q r s
  apply mul_left_cancel₀ (show (2:ℝ) ≠ 0 by norm_num); rw [← mul_assoc, show (2:ℝ) * 4 = 8 by norm_num, ← S4_av8, ← S4_mul]; refine S4_congr fun p q r s => ?_
  --> p q r s : ℕ  ⊢ 2 * (z p q r s * …) = av8 (fun p q r s => …) p q r s
  simp only [av8, mul_comm (z _ _ _ _) (q1 _ _ _), mul_add, mul_sum, ← sum_add_distrib]; refine sum_congr rfl fun i _ => ?_
  --> i : ℕ;  x✝ : i ∈ range n  ⊢ (long)
  rw [hz.f p q r s, hz.f p q s r, hz.f q p r s, hz.f q p s r, hz.f p q i s, hz.f p q i r, hz.f q p i s, hz.f q p i r, hz.a p q r s, hz.a p q s r, hz.a p q i s, hz.a p q i r, hz.a p i r s, hz.a p i s r, hz.b p q r s, hz.b i q r s, hz.b p i r s, hz.b p q r i]
  rcases hz.s with e | e <;> rw [e] <;> ring

lemma Bij_t4 {z : V4} (hz : Pau 1 z) (i j : Fin 4) : Bij i j (t4 n b z) = ((S2 n fun p q => gam n z z p q ^ 2) / 4 : ℝ) := by
  have red : ∀ i j, Bij i j (t4 n b z) = Bij j 0 (t4 n b z) := by
    have P := (pauli_iff _).1 (hz.pauli n b)
    --> P : P12 ((t4 n b) z) = -(t4 n b) z ∧ P34 ((t4 n b) z) = -(t4 n b) z
    have f : Pfl (t4 n b z) = t4 n b z := by rw [(t4_perm n b z).2.2]; congr 1; ext p q r s; /-> p q r s : ℕ  ⊢ z r s p q = z p q r s -/ rw [hz.f, one_mul]
    simp only [SchwartzMap.ext_iff, P12, P34, Pfl, prm_apply, SchwartzMap.neg_apply] at P f
    --> P : (∀ (x : Om 4), ((t4 n b) z) ((pL ![1, 0, 2, 3]) x) = -((t4 n b) z) x) ∧ ∀ (x : Om 4), ((t4 n b) z) ((pL ![0, 1, 3, 2]) x) = -((t4 n b) z) x
    --> f : ∀ (x : Om 4), ((t4 n b) z) ((pL ![2, 3, 0, 1]) x) = ((t4 n b) z) x
    have g : ∀ x, t4 n b z (pL ![1, 0, 3, 2] x) = t4 n b z x := fun x => by rw [← neg_neg (t4 n b z x), ← P.1, ← P.2]; congr 1; ext1 k; /-> x : Om (Nat.succ 0).succ.succ.succ;  k : Fin (Nat.succ 0).succ.succ.succ  ⊢ (pL ![1, 0, 3, 2]) x k = (pL ![0, 1, 3, 2]) ((pL ![1, 0, 2, 3]) x) k -/ fin_cases k <;> rfl
    intro i j; fin_cases i
    --> ⊢ Bij ((fun i => i) ⟨0, ⋯⟩) j ((t4 n b) z) = Bij j 0 ((t4 n b) z)
    · exact Bij_perm _ id (fun _ => rfl) (fun _ => rfl) 0 j
    --> ⊢ Bij ((fun i => i) ⟨1, ⋯⟩) j ((t4 n b) z) = Bij j 0 ((t4 n b) z)
    · exact Bij_perm _ ![1, 0, 3, 2] (by decide) g 0 j
    --> ⊢ Bij ((fun i => i) ⟨2, ⋯⟩) j ((t4 n b) z) = Bij j 0 ((t4 n b) z)
    · exact Bij_perm _ ![2, 3, 0, 1] (by decide) f 0 j
    --> ⊢ Bij ((fun i => i) ⟨3, ⋯⟩) j ((t4 n b) z) = Bij j 0 ((t4 n b) z)
    · exact Bij_perm _ ![3, 2, 1, 0] (by decide) (fun x => by rw [← f x, ← g (pL _ x)]; congr 1; ext1 k; fin_cases k <;> rfl) 0 j
  rw [red, red]
  --> ⊢ Bij 0 0 ((t4 n b) z) = ↑((S2 n fun p q => gam n z z p q ^ 2) / 4)
  have J : t4 n b z ∈ JI rfN := Submodule.sum_mem _ fun p hp => Submodule.sum_mem _ fun q hq => Submodule.sum_mem _ fun r hr => Submodule.sum_mem _ fun s hs => Submodule.smul_mem _ _
    (JI_pr fun i => by fin_cases i; /-> p : ℕ;  hp : p ∈ range n;  q : ℕ;  hq : q ∈ range n;  r : ℕ;  hr : r ∈ range n;  s : ℕ;  hs : s ∈ range n  ⊢ ![b p, b q, b r, b s] ((fun i => i) ⟨0, ⋯⟩) ∈ JI rf -/ exacts [hb.ji p hp, hb.ji q hq, hb.ji r hr, hb.ji s hs])
  have co : ∀ {p q r s}, p ∈ range n → q ∈ range n → r ∈ range n → s ∈ range n → HI (fun x : Om 4 => (w1 x : ℂ) * (conj (t4 n b z x) * pr ![b p, b q, b r, b s] x)) (z p q r s) := fun {p q r s} hp hq hr hs =>
    ⟨adm1.int _ _, by rw [← t4_co hb z hp hq hr hs, ip_symm]; /-> p q r s : ℕ;  hp : p ∈ range n;  hq : q ∈ range n;  hr : r ∈ range n;  hs : s ∈ range n  ⊢ ∫ (x : Om 4), (fun x => ↑(w1 x) * ((starRingEnd ℂ) (((t4 n b) z) x) * (pr ![b p, b q, b r, b s]) x)) x = ↑(((ip w1) ((t4 n b) z)) (pr ![b p, b q, b r, b s])) -/ exact cip_real rfN_rfN adm1 (fun _ => rfl) J (JI_pr fun i => by fin_cases i; /-> ⊢ ![b p, b q, b r, b s] ((fun i => i) ⟨0, ⋯⟩) ∈ JI rf -/ exacts [hb.ji p hp, hb.ji q hq, hb.ji r hr, hb.ji s hs])⟩
  have ml : ∀ {f g : Om 4 → ℂ} {u v}, HI f u → HI g v → HI (fun w : Om 4 × Om 4 => f w.1 * g w.2) (u * v) := fun {f g u v} a c => ⟨a.1.mul_prod c.1, by rw [Measure.volume_eq_prod, integral_prod_mul, a.2, c.2]⟩
  refine ((HI.sum fun p hp => HI.sum fun q hq => HI.sum fun r hr => HI.sum fun s hs => HI.sum fun p' hp' => HI.sum fun q' hq' => HI.sum fun r' hr' => HI.sum fun s' hs' =>
    (ml (co hp' hq hr hs) (co hp hq' hr' hs')).cmul (z p q r s * z p' q' r' s')).congr (fun w => ?_) ?_).2
  --> w : Om 4 × Om 4  ⊢ (long)
  · rw [t4_apply n b z (swL 0 0 w).1]; simp only [sum_mul]; rw [t4_apply n b z (swL 0 0 w).2]; simp only [mul_sum]
    iterate 8 refine sum_congr rfl fun _ _ => ?_
    --> x✝¹⁴ : x✝¹⁵ ∈ range n;  x✝¹² : x✝¹³ ∈ range n;  x✝¹⁰ : x✝¹¹ ∈ range n;  x✝⁸ : x✝⁹ ∈ range n
    --> x✝⁶ : x✝⁷ ∈ range n;  x✝⁴ : x✝⁵ ∈ range n;  x✝² : x✝³ ∈ range n;  x✝ : x✝¹ ∈ range n  ⊢ (long)
    simp only [swL, LinearMap.coe_mk, AddHom.coe_mk, Function.update_apply, Fin.reduceEq, if_true, if_false, pr_apply, Fin.prod_univ_four, Matrix.cons_val, w1, Complex.ofReal_one, map_mul]; ring
  --> ⊢ … = ∑ i ∈ range n, ∑ i_1 ∈ range n, ∑ i_2 ∈ range n, ∑ i_3 ∈ range n, ∑ i_4 ∈ range n, ∑ i_5 ∈ range n, ∑ i_6 ∈ range n, ∑ i_7 ∈ range n, ↑(z i i_1 i_2 i_3) * ↑(z i_4 i_5 i_6 i_7) * (↑(z i_4 i_1 i_2 i_3) * ↑(z i i_5 i_6 i_7))
  · norm_cast
    --> ⊢ (S2 n fun p q => gam n z z p q ^ 2) / 4 = ∑ i ∈ range n, ∑ i_1 ∈ range n, ∑ i_2 ∈ range n, ∑ i_3 ∈ range n, ∑ i_4 ∈ range n, ∑ i_5 ∈ range n, ∑ i_6 ∈ range n, ∑ i_7 ∈ range n, z i i_1 i_2 i_3 * z i_4 i_5 i_6 i_7 * (z i_4 i_1 i_2 i_3 * z i i_5 i_6 i_7)
    have s3 : ∀ f : ℕ → V2, S3 n f = ∑ q ∈ range n, ∑ r ∈ range n, ∑ s ∈ range n, f q r s := fun f => S2_sum _ _ _
    rw [S2, sum_div]; refine sum_congr rfl fun p _ => ?_
    --> p : ℕ;  x✝ : p ∈ range n
    --> ⊢ (∑ q ∈ range n, gam n z z p q ^ 2) / 4 = ∑ i ∈ range n, ∑ i_1 ∈ range n, ∑ i_2 ∈ range n, ∑ i_3 ∈ range n, ∑ i_4 ∈ range n, ∑ i_5 ∈ range n, ∑ i_6 ∈ range n, z p i i_1 i_2 * z i_3 i_4 i_5 i_6 * (z i_3 i i_1 i_2 * z p i_4 i_5 i_6)
    rw [← s3, ← S4_S3, S4_eq, sum_div]; refine sum_congr rfl fun p' _ => ?_
    --> p' : ℕ;  x✝ : p' ∈ range n
    --> ⊢ gam n z z p p' ^ 2 / 4 = ∑ q ∈ range n, ∑ r ∈ range n, ∑ s ∈ range n, ∑ i ∈ range n, ∑ i_1 ∈ range n, ∑ i_2 ∈ range n, z p q r s * z p' i i_1 i_2 * (z p' q r s * z p i i_1 i_2)
    rw [gam, show ∀ x : ℝ, (2 * x) ^ 2 / 4 = x * x by intro x; ring]; nth_rewrite 1 [s3]; simp only [sum_mul]; simp only [s3, mul_sum]
    --> ⊢ ∑ x ∈ range n, ∑ x_1 ∈ range n, ∑ x_2 ∈ range n, ∑ x_3 ∈ range n, ∑ x_4 ∈ range n, ∑ i ∈ range n, z p x x_1 x_2 * z p' x x_1 x_2 * (z p x_3 x_4 i * z p' x_3 x_4 i) = …
    iterate 6 refine sum_congr rfl fun _ _ => ?_
    --> x✝¹⁰ : x✝¹¹ ∈ range n;  x✝⁸ : x✝⁹ ∈ range n;  x✝⁶ : x✝⁷ ∈ range n;  x✝⁴ : x✝⁵ ∈ range n
    --> x✝² : x✝³ ∈ range n;  x✝ : x✝¹ ∈ range n
    --> ⊢ z p x✝¹¹ x✝⁹ x✝⁷ * z p' x✝¹¹ x✝⁹ x✝⁷ * (z p x✝⁵ x✝³ x✝¹ * z p' x✝⁵ x✝³ x✝¹) = z p x✝¹¹ x✝⁹ x✝⁷ * z p' x✝⁵ x✝³ x✝¹ * (z p' x✝¹¹ x✝⁹ x✝⁷ * z p x✝⁵ x✝³ x✝¹)
    ring

end

lemma Pau.ref {σ : ℝ} {e : V4} (h : Pau σ e) (h0 : e 0 1 0 1 = 0) {p q r s : ℕ} (k : nv p q r s = 0 ∨ p = q ∨ r = s) : e p q r s = 0 := by
  by_cases a : p = q
  --> a : p = q
  · rw [a]; /-> ⊢ e q q r s = 0 -/ linarith [h.a q q r s]
  --> a : ¬p = q
  by_cases c : r = s
  --> c : r = s
  · rw [c]; /-> ⊢ e p q s s = 0 -/ linarith [h.b p q s s]
  --> c : ¬r = s
  obtain ⟨⟨rfl, rfl⟩ | ⟨rfl, rfl⟩, ⟨rfl, rfl⟩ | ⟨rfl, rfl⟩⟩ : (p = 0 ∧ q = 1 ∨ p = 1 ∧ q = 0) ∧ (r = 0 ∧ s = 1 ∨ r = 1 ∧ s = 0) := by
    simp only [a, c, or_false, nv, Nat.add_eq_zero_iff, ite_eq_left_iff, one_ne_zero, imp_false, not_not] at k; /-> k : ((p < 2 ∧ q < 2) ∧ r < 2) ∧ s < 2 -/ omega
  --> ⊢ e 0 1 0 1 = 0
  all_goals linarith [h.a 0 1 0 1, h.b 0 1 0 1, h.a 0 1 1 0]

lemma DW_le {n : ℕ} {σ : ℝ} {e : V4} (h : Pau σ e) (h0 : e 0 1 0 1 = 0) {v w : V1} (l : ∀ k, 0 < k → v k ≤ w k) : DW n v e e ≤ DW n w e e := S4_le fun p q r s => by
  --> ⊢ (fun p q r s => v (nv p q r s)) p q r s * (e p q r s * e p q r s) ≤ (fun p q r s => w (nv p q r s)) p q r s * (e p q r s * e p q r s)
  rcases (nv p q r s).eq_zero_or_pos with k | k
  --> k : nv p q r s = 0
  · simp [h.ref h0 (Or.inl k)]
  --> k : nv p q r s > 0
  · exact mul_le_mul_of_nonneg_right (l _ k) (mul_self_nonneg _)

def Use (n : ℕ) (b : ℕ → S1) (g : ℕ) (z : V4) : ℝ := Us n b (vsym g) z + S4 n fun p q r s => wsym g (uc p) (uc q) (uc r) (uc s) * z p q r s ^ 2

lemma bnd_last (f : S1) : bnd (NG + 1) f = cN * ip w1 f f + q1 Tp f f := by
  simp only [bnd, Fq, q1_def, stp, if_neg (idx_lt _).ne, if_true, zero_add, one_mul]; /-> ⊢ ((ip fun p => cN + Tp p) (F1 f)) (F1 f) = cN * ((ip w1) f) f + ((ip Tp) (F1 f)) (F1 f) -/ rw [ip_add (Adm.const _) Tp_adm, ip_const, ip_F1]

section
variable (F : Facts) {n : ℕ} {b : ℕ → S1} (hb : Ex n b)
include F hb

omit F in
lemma S3_last (z : V4) : S3 n (fun q r s => bnd (NG + 1) (t1 n b (z · q r s))) = cN * Dt n z z + D1o n b 1 z z := by
  rw [← D1o_0 hb.toFam]; /-> ⊢ (S3 n fun q r s => bnd (NG + 1) (t1 n b fun x => z x q r s)) = cN * ((D1o n b 0) z) z + ((D1o n b 1) z) z -/ simp [bnd_last, S3_add, S3_mul, D1o, d3_eq, Bo_eq, hT00, hT01]

lemma gap {σ : ℝ} {e : V4} (h : Pau σ e) (h0 : e 0 1 0 1 = 0) {t : ℕ} (ht : t < 2) : Use n b t e + kU * DW n wU e e + th1 * N4 n b e e + th3 * Dt n e e ≤ Hh n b e e := by
  have G : ∀ p, gcl p < 7 ∧ min (gcl p) 2 = min p 2 ∧ (gcl p < 2 ↔ p < 2) ∧ ucl (gcl p) = uc p := fun p => by
    --> p : ℕ  ⊢ gcl p < 7 ∧ min (gcl p) 2 = min p 2 ∧ (gcl p < 2 ↔ p < 2) ∧ ucl (gcl p) = uc p
    have := F.gc p; have := F.dims.1; unfold ucl uc gcl; /-> this✝ : p < NO → gc p < 6 ∧ min (gc p) 2 = min p 2;  this : 2 ≤ NO  ⊢ (if p < NO then gc p else 6) < 7 ∧ min (if p < NO then gc p else 6) 2 = min p 2 ∧ ((if p < NO then gc p else 6) < 2 ↔ p < 2) ∧ (if (if p < NO then gc p else 6) < 2 then if p < NO then gc p else 6 else if (if p < NO then gc p else 6) < 6 then 2 else 3) = if p < 2 then p else if p < NO then 2 else 3 -/ split_ifs <;> omega
  have a := S3_le (n := n) fun q r s => one_class F hb (G q).1 (G r).1 (G s).1 (e · q r s)
  --> a : (S3 n fun q r s => ∑ p ∈ range n, (dc (gcl p) (gcl q) (gcl r) (gcl s) - kap) * e p q r s ^ 2 + ((Fq (vgap (mid (gcl q) (gcl r) (gcl s)))) (t1 n b fun x => e x q r s)) (t1 n b fun x => e x q r s) + th1 * bnd (NG + 1) (t1 n b fun x => e x q r s)) ≤ S3 n fun q r s => ∑ p ∈ range n, e p q r s * ∑ q_1 ∈ range n, (Hm b p q_1 - mk2 (XX 0 (gcl q)) p q_1 - mk2 (XX 1 (gcl r)) p q_1 - mk2 (XX 1 (gcl s)) p q_1) * e q_1 q r s
  simp only [S3_add, S3_mul, ← S4_S3, S3_last hb] at a
  --> a : ((S4 n fun p q r s => …) + S3 n fun q r s => …) + th1 * (cN * ((Dt n) e) e + ((D1o n b 1) e) e) ≤ S4 n fun p q r s => …
  have u := Us_le F n b e (F.vtot t ht); rw [Us_mul, Us.eq_1 _ _ fun a c d l => vgap _ l] at u
  --> u : Us n b (vsym t) e ≤ 4 * S3 n fun q r s => ((Fq fun l => vgap (mid (min q 2) (min r 2) (min s 2)) l) (t1 n b fun x => e x q r s)) (t1 n b fun x => e x q r s)
  simp only [mid, G, min_assoc, min_self] at a u
  --> a : (… + S3 n fun q r s => ((Fq (vgap (9 * min q 2 + 3 * min r 2 + min s 2))) (t1 n b fun x => e x q r s)) (t1 n b fun x => e x q r s)) + … ≤ …
  --> u : Us n b (vsym t) e ≤ 4 * S3 n fun q r s => ((Fq fun l => vgap (9 * min q 2 + 3 * min r 2 + min s 2) l) (t1 n b fun x => e x q r s)) (t1 n b fun x => e x q r s)
  simp only [sub_mul, sum_sub_distrib, mul_sub, S4_sub, S4_mul] at a
  have ss : σ * σ = 1 := by rcases h.s with k | k <;> simp [k]
  have p0 := S2_nn (n := n) fun r _ s _ => pair_lower F hb two_pos (e · · r s) fun _ p q => h.a p q r s
  --> p0 : 0 ≤ S2 n fun r s => S2 n fun p q => e p q r s * (ap2 n b (fun x1 x2 => e x1 x2 r s) p q + par 7 * e p q r s + ∑ r_1 ∈ range n, mk2 (XX 0 (gcl q)) p r_1 * e r_1 q r s + ∑ r_1 ∈ range n, mk2 (XX 0 (gcl p)) q r_1 * e p r_1 r s)
  have p1 := S2_nn (n := n) fun r _ s _ => pair_lower F hb one_lt_two (e · r · s) (by simp)
  --> p1 : 0 ≤ S2 n fun r s => S2 n fun p q => e p r q s * (ap2 n b (fun x1 x2 => e x1 r x2 s) p q + par 7 * e p r q s + ∑ r_1 ∈ range n, mk2 (XX 1 (gcl q)) p r_1 * e r_1 r q s + ∑ r_1 ∈ range n, mk2 (XX 1 (gcl p)) q r_1 * e p r r_1 s)
  rw [← S4] at p0 p1; simp only [mul_add, S4_add, mul_left_comm _ (par 7), S4_mul] at p0 p1
  --> p0 : 0 ≤ (((S4 n fun p q r s => e p q r s * …) + par 7 * S4 n fun p q r s => e p q r s * e p q r s) + S4 n fun p q r s => e p q r s * …) + S4 n fun p q r s => e p q r s * …
  --> p1 : 0 ≤ (((S4 n fun p q r s => e p r q s * …) + par 7 * S4 n fun p q r s => e p r q s * e p r q s) + S4 n fun p q r s => e p r q s * …) + S4 n fun p q r s => e p r q s * …
  have x1 : S4 n (fun p q r s => e p q r s * ∑ i ∈ range n, mk2 (XX 0 (gcl p)) q i * e p i r s) = S4 n fun p q r s => e p q r s * ∑ i ∈ range n, mk2 (XX 0 (gcl q)) p i * e i q r s := by
    rw [← S4_12]; /-> ⊢ (S4 n fun p q r s => e q p r s * ∑ i ∈ range n, mk2 (XX 0 (gcl q)) p i * e q i r s) = … -/ exact S4_congr fun p q r s => by rw [h.a p q, sum_cg (c := -1) (y := (e · q r s)) fun i => by rw [h.a i q]; ring]; /-> p q r s : ℕ  ⊢ -e p q r s * (-1 * ∑ r_1 ∈ range n, mk2 (XX 0 (gcl q)) p r_1 * e r_1 q r s) = … -/ ring
  have x2 : S4 n (fun p q r s => e p r q s * ∑ i ∈ range n, mk2 (XX 1 (gcl p)) q i * e p r i s) = S4 n fun p q r s => e p q r s * ∑ i ∈ range n, mk2 (XX 1 (gcl r)) p i * e i q r s := by
    rw [← S4_23, ← S4_fl]; /-> ⊢ (S4 n fun p q r s => e r s p q * ∑ i ∈ range n, mk2 (XX 1 (gcl r)) p i * e r s i q) = … -/ exact S4_congr fun p q r s => by rw [h.f p q, sum_cg fun i => h.f i q r s, mul_mul_mul_comm, ss, one_mul]
  have x3 := S4_23 (n := n) fun p q r s => e p q r s * ∑ i ∈ range n, mk2 (XX 1 (gcl r)) p i * e i q r s
  --> x3 : (S4 n fun p q r s => e p r q s * ∑ i ∈ range n, mk2 (XX 1 (gcl q)) p i * e i r q s) = S4 n fun p q r s => e p q r s * ∑ i ∈ range n, mk2 (XX 1 (gcl r)) p i * e i q r s
  have x4 : S4 n (fun p q r s => e p q r s * ∑ i ∈ range n, mk2 (XX 1 (gcl s)) p i * e i q r s) = S4 n fun p q r s => e p q r s * ∑ i ∈ range n, mk2 (XX 1 (gcl r)) p i * e i q r s := by
    rw [← S4_34]; /-> ⊢ (S4 n fun p q r s => e p q s r * ∑ i ∈ range n, mk2 (XX 1 (gcl r)) p i * e i q s r) = … -/ exact S4_congr fun p q r s => by rw [h.b p q r s, sum_cg (c := -1) (y := (e · q r s)) fun i => by rw [h.b i q r s]; ring]; /-> p q r s : ℕ  ⊢ -e p q r s * (-1 * ∑ r_1 ∈ range n, mk2 (XX 1 (gcl r)) p r_1 * e r_1 q r s) = … -/ ring
  have c : (EE + 4 * kap + 6 * par 7 + th3) * S4 n (fun p q r s => e p q r s ^ 2) + S4 n (fun p q r s => wsym t (uc p) (uc q) (uc r) (uc s) * e p q r s ^ 2) + kU * DW n wU e e
      ≤ 4 * S4 n fun p q r s => dc (gcl p) (gcl q) (gcl r) (gcl s) * e p q r s ^ 2 := by
    rw [h.av8 n fun p q r s => dc _ _ _ _, DW_eq]; simp only [← S4_mul, ← S4_add]; refine S4_le fun p q r s => ?_
    --> p q r s : ℕ
    --> ⊢ (EE + 4 * kap + 6 * par 7 + th3) * e p q r s ^ 2 + … + kU * (wU (nv p q r s) * (e p q r s * e p q r s)) ≤ 4 * (av8 (fun p q r s => dc (gcl p) (gcl q) (gcl r) (gcl s)) p q r s / 8 * e p q r s ^ 2)
    have := F.cls t ht _ (G p).1 _ (G q).1 _ (G r).1 _ (G s).1
    rw [show nv (gcl p) (gcl q) (gcl r) (gcl s) = nv p q r s by simp only [nv, G], ← or_assoc, ← or_assoc] at this
    rcases this with k | k
    --> k : (nv p q r s = 0 ∨ gcl p < 2 ∧ gcl p = gcl q) ∨ gcl r < 2 ∧ gcl r = gcl s
    · rw [h.ref h0 (by have := (G p).2.1; have := (G q).2.1; have := (G r).2.1; have := (G s).2.1; omega)]; /-> ⊢ (EE + 4 * kap + 6 * par 7 + th3) * 0 ^ 2 + wsym t (uc p) (uc q) (uc r) (uc s) * 0 ^ 2 + kU * (wU (nv p q r s) * (0 * 0)) ≤ 4 * (… * 0 ^ 2) -/ simp
    --> k : EE + 4 * kap + 6 * par 7 + th3 + wsym t (ucl (gcl p)) (ucl (gcl q)) (ucl (gcl r)) (ucl (gcl s)) + kU * wU (nv p q r s) ≤ (dc (gcl p) (gcl q) (gcl r) (gcl s) + dc (gcl q) (gcl p) (gcl r) (gcl s) + dc (gcl p) (gcl q) (gcl s) (gcl r) + dc (gcl q) (gcl p) (gcl s) (gcl r) + dc (gcl r) (gcl s) (gcl p) (gcl q) + dc (gcl s) (gcl r) (gcl p) (gcl q) + dc (gcl r) (gcl s) (gcl q) (gcl p) + dc (gcl s) (gcl r) (gcl q) (gcl p)) / 2
    · simp only [G] at k; simp only [av8]; linarith only [mul_le_mul_of_nonneg_right k (sq_nonneg (e p q r s))]
  rw [Hh_eq hb.toFam, N4_eq hb.toFam h, Use]; simp only [mul_sub, S4_sub, mul_left_comm _ EE, S4_mul, H_red h h]; simp only [sq] at a c ⊢
  --> c : (((EE + 4 * kap + 6 * par 7 + th3) * S4 n fun p q r s => e p q r s * e p q r s) + S4 n fun p q r s => wsym t (uc p) (uc q) (uc r) (uc s) * (e p q r s * e p q r s)) + kU * ((DW n wU) e) e ≤ 4 * S4 n fun p q r s => dc (gcl p) (gcl q) (gcl r) (gcl s) * (e p q r s * e p q r s)
  --> ⊢ (long)
  rw [S4_23 fun p q r s => e p q r s * e p q r s] at p1
  --> p1 : 0 ≤ ((… + par 7 * S4 n fun p q r s => e p q r s * e p q r s) + …) + …  ⊢ (long)
  linarith only [a, u, p0, p1, x1, x2, x3, x4, c, congrArg (HMul.hMul th3) (Dt_eq n e e)]

lemma tab_le {j : ℕ} {τ : V2} (D : PDat n b j τ) {o : ℕ} (ho : o < 3) (a c d : ℕ) :
    nm (d3 n (fun q r s => dl (min q 2) a * (dl (min r 2) c * dl (min s 2) d)) (Bo n b o)) (fun p q r s => mk2 (YY j) r s * τ p q + τ r s * mk2 (YY j) p q) ≤ tab j o a c d := by
  have dl0 : ∀ i k, 0 ≤ dl i k ∧ dl i k ≤ 1 := fun i k => by unfold dl; /-> i k : ℕ  ⊢ (0 ≤ if i = k then 1 else 0) ∧ (if i = k then 1 else 0) ≤ 1 -/ split_ifs <;> simp
  have t2 := F.dims.1
  --> t2 : 2 ≤ NO
  have nu : ∀ o a, 0 ≤ nuA (jf j) o a ∧ ∑ q ∈ range n, dl (min q 2) a * Bo n b o (τ · q) (τ · q) ≤ nuA (jf j) o a ^ 2 := fun o a => by
    --> ho : o✝ < 3
    --> ⊢ 0 ≤ nuA (jf j) o a ∧ (∑ q ∈ range n, dl (min q 2) a * ((Bo n b o) fun x => τ x q) fun x => τ x q) ≤ nuA (jf j) o a ^ 2
    have l : ∀ x, Bo n b o x x ≤ hT 0 (o % 2) (t1 n b x) (t1 n b x) := fun x => by
      --> x : V1  ⊢ ((Bo n b o) x) x ≤ ((hT 0 (o % 2)) (t1 n b x)) (t1 n b x)
      by_cases k : o = 2
      --> k : o = 2
      · simp only [k, Bo_eq, Nat.mod_self, hT00, hb.t1]; /-> ⊢ ∑ p ∈ range n, (if True ∧ p < 2 then 0 else 1) * x p * ((if True ∧ p < 2 then 0 else 1) * x p) ≤ ∑ p ∈ range n, x p * x p -/ exact sum_le_sum fun p _ => by split_ifs <;> simp [mul_self_nonneg]
      --> k : ¬o = 2
      · simp [Bo_eq, k]
    rw [nuA]; split_ifs with k
    --> k : a < 2  ⊢ 0 ≤ ETA (o % 2) (jf j) a ∧ … ≤ ETA (o % 2) (jf j) a ^ 2
    · have := D.eta (o % 2) (by omega) a (by omega); refine ⟨(nm_nonneg _).trans this, ?_⟩
      --> this : nm (hT 0 (o % 2)) (t1 n b fun x => τ x a) ≤ ETA (o % 2) (jf j) a
      --> ⊢ (∑ q ∈ range n, dl (min q 2) a * ((Bo n b o) fun x => τ x q) fun x => τ x q) ≤ ETA (o % 2) (jf j) a ^ 2
      rw [sum_eq_single_of_mem a (mem_range.2 (by have := hb.le; omega)) fun q _ ne => by rw [dl, if_neg (by omega), zero_mul], dl, if_pos (by omega), one_mul]; /-> ⊢ (((Bo n b o) fun x => τ x a) fun x => τ x a) ≤ ETA (o % 2) (jf j) a ^ 2 -/ exact (l _).trans ((hT_ps _ _).le_sq this)
    --> k : ¬a < 2  ⊢ 0 ≤ NT (jf j) (o % 2) ∧ … ≤ NT (jf j) (o % 2) ^ 2
    · have := D.nt (o % 2) (by omega); refine ⟨(nm_nonneg _).trans this, le_trans ?_ ((h2_ps _ le_rfl _ _).le_sq this)⟩
      --> this : nm (h2 (o % 2) 0 0 0) (Pf.t2 n b b τ) ≤ NT (jf j) (o % 2)
      --> ⊢ … ≤ ((h2 (o % 2) 0 0 0) (Pf.t2 n b b τ)) (Pf.t2 n b b τ)
      rw [h2_t2' _ hb.toFam]; /-> ⊢ … ≤ ∑ q ∈ range n, ((hT 0 (o % 2)) (t1 n b fun x => τ x q)) (t1 n b fun x => τ x q) -/ exact sum_le_sum fun q _ => (mul_le_of_le_one_left ((Bo_ps _ _ _).pos _) (dl0 _ _).2).trans (l _)
  have pr : ∀ x y : V2, nm (d3 n (fun q r s => dl (min q 2) a * (dl (min r 2) c * dl (min s 2) d)) (Bo n b o)) (fun p q r s => y r s * x p q) =
      √(∑ q ∈ range n, dl (min q 2) a * Bo n b o (x · q) (x · q)) * √(S2 n fun r s => dl (min r 2) c * dl (min s 2) d * y r s ^ 2) := fun x y => by
    --> x y : V2
    --> ⊢ (nm … fun p q r s => y r s * x p q) = √(∑ q ∈ range n, dl (min q 2) a * ((Bo n b o) fun x_1 => x x_1 q) fun x_1 => x x_1 q) * √(S2 n fun r s => dl (min r 2) c * dl (min s 2) d * y r s ^ 2)
    rw [← Real.sqrt_mul (sum_nonneg fun q _ => mul_nonneg (dl0 _ _).1 ((Bo_ps _ _ _).pos _)), nm, d3_eq, ← S2_mul]; congr 1; refine S2_congr fun r _ s _ => ?_
    --> r : ℕ;  x✝¹ : r < n;  s : ℕ;  x✝ : s < n
    --> ⊢ ∑ q ∈ range n, (fun q r s => … * ((Bo n b o) fun x_1 => y r s * x x_1 q) fun x_1 => y r s * x x_1 q) q r s = (∑ i ∈ range n, dl (min i 2) a * ((Bo n b o) fun x_1 => x x_1 i) fun x_1 => x x_1 i) * (dl (min r 2) c * dl (min s 2) d * y r s ^ 2)
    rw [sum_mul]; refine sum_congr rfl fun q _ => ?_
    --> q : ℕ;  x✝ : q ∈ range n
    --> ⊢ … = (dl (min q 2) a * ((Bo n b o) fun x_1 => x x_1 q) fun x_1 => x x_1 q) * …
    dsimp only; rw [show (fun p => y r s * x p q) = y r s • (x · q) from rfl, bil_ss]; /-> ⊢ … * (y r s * y r s * …) = (dl (min q 2) a * ((Bo n b o) fun x_1 => x x_1 q) fun x_1 => x x_1 q) * … -/ ring
  refine ((d3_ps n (fun q r s => mul_nonneg (dl0 _ _).1 (mul_nonneg (dl0 _ _).1 (dl0 _ _).1)) (Bo_ps n b o)).add (fun p q r s => mk2 (YY j) r s * τ p q) fun p q r s => τ r s * mk2 (YY j) p q).trans ?_
  --> ⊢ ((nm … fun p q r s => mk2 (YY j) r s * τ p q) + nm (d3 n (fun q r s => dl (min q 2) a * (dl (min r 2) c * dl (min s 2) d)) (Bo n b o)) fun p q r s => τ r s * mk2 (YY j) p q) ≤ tab j o a c d
  rw [pr, pr, tab, mul_comm _ (YB _ _ _)]
  --> ⊢ √(∑ q ∈ range n, dl (min q 2) a * ((Bo n b o) fun x => τ x q) fun x => τ x q) * √(S2 n fun r s => dl (min r 2) c * dl (min s 2) d * mk2 (YY j) r s ^ 2) + √(∑ q ∈ range n, dl (min q 2) a * ((Bo n b o) fun x => mk2 (YY j) x q) fun x => mk2 (YY j) x q) * √(S2 n fun r s => dl (min r 2) c * dl (min s 2) d * τ r s ^ 2) ≤ nuA (jf j) o a * YA j c d + YB j o a * nuA (jf j) 0 (min c d)
  refine add_le_add (mul_le_mul (Real.sqrt_le_iff.2 (nu o a)) (le_of_eq (congrArg Real.sqrt ?_)) (Real.sqrt_nonneg _) (nu o a).1) (mul_le_mul (le_of_eq (congrArg Real.sqrt ?_)) (Real.sqrt_le_iff.2 ⟨(nu _ _).1, le_trans ?_ (nu _ _).2⟩) (Real.sqrt_nonneg _) (Real.sqrt_nonneg _))
  --> ⊢ … = ∑ r ∈ range NO, ∑ s ∈ range NO, dl (min r 2) c * dl (min s 2) d * YY j r s ^ 2
  · rw [← S2, ← S2_cut hb.le]; /-> ⊢ … = S2 n fun p q => if p < NO ∧ q < NO then dl (min p 2) c * dl (min q 2) d * YY j p q ^ 2 else 0 -/ exact S2_congr fun r _ s _ => by rw [mk2]; /-> r : ℕ;  x✝¹ : r < n;  s : ℕ;  x✝ : s < n  ⊢ dl (min r 2) c * dl (min s 2) d * (if r < NO ∧ s < NO then YY j r s else 0) ^ 2 = if r < NO ∧ s < NO then dl (min r 2) c * dl (min s 2) d * YY j r s ^ 2 else 0 -/ split_ifs <;> simp
  --> ⊢ … = ∑ s ∈ range NO, dl (min s 2) a * ∑ p ∈ range NO, if YY j p s = 0 then 0 else YY j p s * ∑ q ∈ range NO, DM o p q * YY j q s
  · rw [← sum_cut hb.le]; refine sum_congr rfl fun s _ => ?_
    --> s : ℕ;  x✝ : s ∈ range n
    --> ⊢ (dl (min s 2) a * ((Bo n b o) fun x => mk2 (YY j) x s) fun x => mk2 (YY j) x s) = if s < NO then … else 0
    split_ifs with k
    swap; /-> k : ¬s < NO  ⊢ (dl (min s 2) a * ((Bo n b o) fun x => mk2 (YY j) x s) fun x => mk2 (YY j) x s) = 0 -/ simp [mk2, k, Bo_eq, t1]
    --> k : s < NO
    --> ⊢ (dl (min s 2) a * ((Bo n b o) fun x => mk2 (YY j) x s) fun x => mk2 (YY j) x s) = dl (min s 2) a * ∑ p ∈ range NO, if YY j p s = 0 then 0 else YY j p s * ∑ q ∈ range NO, DM o p q * YY j q s
    rw [Bo_eq, t1_t1, S2_congr (g := fun p q => if p < NO ∧ q < NO then YY j p s * (DM o p q * YY j q s) else 0) fun p hp q hq => ?_, S2_cut hb.le]
    --> ⊢ (dl (min s 2) a * S2 NO fun p q => YY j p s * (DM o p q * YY j q s)) = …
    · simp only [ite0]; /-> ⊢ … = dl (min s 2) a * ∑ x ∈ range NO, YY j x s * ∑ q ∈ range NO, DM o x q * YY j q s -/ simp only [S2, mul_sum]
    --> p : ℕ;  hp : p < n;  q : ℕ;  hq : q < n
    --> ⊢ (if o = 2 ∧ p < 2 then 0 else 1) * mk2 (YY j) p s * ((hT 0 (o % 2)) (b p)) (b q) * ((if o = 2 ∧ q < 2 then 0 else 1) * mk2 (YY j) q s) = if p < NO ∧ q < NO then YY j p s * (DM o p q * YY j q s) else 0
    by_cases u : p < NO; swap; /-> u : ¬p < NO -/ simp [mk2, u]
    --> u : p < NO
    by_cases v : q < NO; swap; /-> v : ¬q < NO -/ simp [mk2, v]
    --> v : q < NO
    simp only [mk2, u, v, k, and_self, if_true]
    --> ⊢ (if o = 2 ∧ p < 2 then 0 else 1) * YY j p s * ((hT 0 (o % 2)) (b p)) (b q) * ((if o = 2 ∧ q < 2 then 0 else 1) * YY j q s) = YY j p s * (DM o p q * YY j q s)
    interval_cases o
    --> ho : 0 < 3
    --> pr : ∀ (x y : V2), (nm (d3 n … (Bo n b 0)) fun p q r s => y r s * x p q) = √(∑ q ∈ range n, dl (min q 2) a * ((Bo n b 0) fun x_1 => x x_1 q) fun x_1 => x x_1 q) * …
    --> ⊢ (if 0 = 2 ∧ p < 2 then 0 else 1) * YY j p s * ((hT 0 (0 % 2)) (b p)) (b q) * ((if 0 = 2 ∧ q < 2 then 0 else 1) * YY j q s) = YY j p s * (DM 0 p q * YY j q s)
    · simp [DM, hT00, hb.on p (mem_range.2 hp) q (mem_range.2 hq), dl]
    --> ho : 1 < 3
    --> pr : ∀ (x y : V2), (nm (d3 n … (Bo n b 1)) fun p q r s => y r s * x p q) = √(∑ q ∈ range n, dl (min q 2) a * ((Bo n b 1) fun x_1 => x x_1 q) fun x_1 => x x_1 q) * …
    --> ⊢ (if 1 = 2 ∧ p < 2 then 0 else 1) * YY j p s * ((hT 0 (1 % 2)) (b p)) (b q) * ((if 1 = 2 ∧ q < 2 then 0 else 1) * YY j q s) = YY j p s * (DM 1 p q * YY j q s)
    · simp [DM, hb.eq p u, hb.eq q v, OM_01 F one_lt_two (ltA F u) (ltA F v), mul_assoc]
    --> ho : 2 < 3
    --> pr : ∀ (x y : V2), (nm (d3 n … (Bo n b 2)) fun p q r s => y r s * x p q) = √(∑ q ∈ range n, dl (min q 2) a * ((Bo n b 2) fun x_1 => x x_1 q) fun x_1 => x x_1 q) * …
    --> ⊢ (if 2 = 2 ∧ p < 2 then 0 else 1) * YY j p s * ((hT 0 (2 % 2)) (b p)) (b q) * ((if 2 = 2 ∧ q < 2 then 0 else 1) * YY j q s) = YY j p s * (DM 2 p q * YY j q s)
    · simp only [Nat.mod_self, hT00, hb.on p (mem_range.2 hp) q (mem_range.2 hq), DM, dl, true_and, OfNat.ofNat_ne_zero, OfNat.ofNat_ne_one, if_false]; /-> ⊢ ((if p < 2 then 0 else 1) * YY j p s * if p = q then 1 else 0) * ((if q < 2 then 0 else 1) * YY j q s) = YY j p s * ((if p < 2 then 0 else if p = q then 1 else 0) * YY j q s) -/ split_ifs <;> first | omega | ring
  --> ⊢ … ≤ ∑ q ∈ range n, dl (min q 2) (min c d) * ((Bo n b 0) fun x => τ x q) fun x => τ x q
  · simp only [Bo_eq, Nat.zero_mod, hT00, hb.t1, OfNat.zero_ne_ofNat, false_and, if_false, one_mul, mul_sum, ← sq]
    --> ⊢ … ≤ ∑ x ∈ range n, ∑ i ∈ range n, dl (min x 2) (min c d) * τ i x ^ 2
    rcases min_choice c d with k | k <;> rw [k]
    --> k : min c d = c  ⊢ … ≤ ∑ x ∈ range n, ∑ i ∈ range n, dl (min x 2) c * τ i x ^ 2
    · refine S2_le fun r _ s _ => ?_
      --> r : ℕ;  x✝¹ : r < n;  s : ℕ;  x✝ : s < n
      --> ⊢ dl (min r 2) c * dl (min s 2) d * τ r s ^ 2 ≤ dl (min r 2) c * τ s r ^ 2
      rw [D.par r s, mul_pow, sq (sgn _), sgn_sq, one_mul]; /-> ⊢ dl (min r 2) c * dl (min s 2) d * τ r s ^ 2 ≤ dl (min r 2) c * τ r s ^ 2 -/ exact mul_le_mul_of_nonneg_right (mul_le_of_le_one_right (dl0 _ _).1 (dl0 _ _).2) (sq_nonneg _)
    --> k : min c d = d  ⊢ … ≤ ∑ x ∈ range n, ∑ i ∈ range n, dl (min x 2) d * τ i x ^ 2
    · rw [S2_comm]; /-> ⊢ (S2 n fun p q => dl (min q 2) c * dl (min p 2) d * τ q p ^ 2) ≤ … -/ exact S2_le fun r _ s _ => mul_le_mul_of_nonneg_right (mul_le_of_le_one_left (dl0 _ _).1 (dl0 _ _).2) (sq_nonneg _)

lemma tnc_le {τ : ℕ → V2} (D : ∀ j < NJ, PDat n b j (τ j)) {t o : ℕ} (ht : t < 2) (ho : o < 3) (m : ℕ) :
    d3 n (fun q r s => if min q 2 < m ∧ min r 2 < m ∧ min s 2 < m then 1 else 0) (Bo n b o) (Sy (tl0 τ t)) (Sy (tl0 τ t)) ≤ ∑ a ∈ range m, ∑ c ∈ range m, ∑ d ∈ range m, tnc t o a c d := by
  have P := fun a c d => d3_ps n (w := fun q r s => dl (min q 2) a * (dl (min r 2) c * dl (min s 2) d)) (fun q r s => by unfold dl; positivity) (Bo_ps n b o)
  --> P : ∀ (a c d : ℕ), PS (d3 n (fun q r s => dl (min q 2) a * (dl (min r 2) c * dl (min s 2) d)) (Bo n b o))
  refine le_trans (le_of_eq ?_) (sum_le_sum fun a _ => sum_le_sum fun c _ => sum_le_sum fun d _ => (P a c d).le_sq (x := Sy (tl0 τ t)) ?_)
  --> ⊢ … = ∑ i ∈ range m, ∑ i_1 ∈ range m, ∑ i_2 ∈ range m, ((d3 n (fun q r s => dl (min q 2) i * (dl (min r 2) i_1 * dl (min s 2) i_2)) (Bo n b o)) (Sy (tl0 τ t))) (Sy (tl0 τ t))
  · have S : ∀ f : V4, ∑ a ∈ range m, S3 n (f a) = S3 n fun q r s => ∑ a ∈ range m, f a q r s := fun f => (S2_sum _ _ _).symm.trans (S2_congr fun _ _ _ _ => sum_comm)
    simp only [d3_eq, S, ← sum_mul, ← mul_sum]; /-> ⊢ (S3 n fun q r s => (if … then 1 else 0) * ((Bo n b o) fun x => Sy (tl0 τ t) x q r s) fun x => Sy (tl0 τ t) x q r s) = S3 n fun q r s => (∑ i ∈ range m, dl (min q 2) i) * ((∑ i ∈ range m, dl (min r 2) i) * ∑ i ∈ range m, dl (min s 2) i) * ((Bo n b o) fun x => Sy (tl0 τ t) x q r s) fun x => Sy (tl0 τ t) x q r s -/ simp only [dl, sum_ite_eq, mem_range, ite_zero_mul_ite_zero, mul_one]
  --> a : ℕ;  x✝² : a ∈ range m;  c : ℕ;  x✝¹ : c ∈ range m;  d : ℕ;  x✝ : d ∈ range m
  --> ⊢ nm (d3 n (fun q r s => dl (min q 2) a * (dl (min r 2) c * dl (min s 2) d)) (Bo n b o)) (Sy (tl0 τ t)) ≤ ∑ i ∈ range (jn t), if jk (jo t + i) = 0 then tab (jo t + i) o a c d / 2 else (tab (jo t + i) o c a d + tab (jo t + i) o d a c) / 4
  rw [show Sy (tl0 τ t) = ∑ i ∈ range (jn t), Sy (arr (jk (jo t + i)) fun p q r s => τ (jo t + i) p q * mk2 (YY (jo t + i)) r s) by
    ext p q r s; /-> p q r s : ℕ  ⊢ Sy (tl0 τ t) p q r s = (∑ i ∈ range (jn t), …) p q r s -/ simp only [Finset.sum_apply, Sy, tl0, ← sum_div, sum_add_distrib, sum_sub_distrib]]
  --> ⊢ nm … (∑ i ∈ range (jn t), Sy (arr (jk (jo t + i)) fun p q r s => τ (jo t + i) p q * mk2 (YY (jo t + i)) r s)) ≤ …
  refine ((P a c d).sum _ _).trans (sum_le_sum fun i h => ?_)
  --> i : ℕ;  h : i ∈ range (jn t)
  --> ⊢ nm (d3 n (fun q r s => dl (min q 2) a * (dl (min r 2) c * dl (min s 2) d)) (Bo n b o)) (Sy (arr (jk (jo t + i)) fun p q r s => τ (jo t + i) p q * mk2 (YY (jo t + i)) r s)) ≤ if jk (jo t + i) = 0 then tab (jo t + i) o a c d / 2 else (tab (jo t + i) o c a d + tab (jo t + i) o d a c) / 4
  have hj := jlt F (by omega) h; replace D := D _ hj; generalize jo t + i = j at hj D
  --> j : ℕ;  hj : j < NJ;  D : PDat n b j (τ j)
  --> ⊢ nm … (Sy (arr (jk j) fun p q r s => τ j p q * mk2 (YY j) r s)) ≤ if jk j = 0 then tab j o a c d / 2 else (tab j o c a d + tab j o d a c) / 4
  have T := tab_le F hb D ho
  --> T : ∀ (a c d : ℕ), (nm (d3 n (fun q r s => dl (min q 2) a * (dl (min r 2) c * dl (min s 2) d)) (Bo n b o)) fun p q r s => mk2 (YY j) r s * τ j p q + τ j r s * mk2 (YY j) p q) ≤ tab j o a c d
  obtain ⟨A, hA⟩ : ∃ A : V4, A = fun p q r s => mk2 (YY j) r s * τ j p q + τ j r s * mk2 (YY j) p q := ⟨_, rfl⟩
  rw [← hA] at T
  --> T : ∀ (a c d : ℕ), nm … A ≤ tab j o a c d
  rcases (F.jf j hj).2 with k | ⟨k, s1⟩
  --> k : jk j = 1
  · rw [k, if_neg one_ne_zero, show Sy (arr 1 fun p q r s => τ j p q * mk2 (YY j) r s) = (1 / 4 : ℝ) • ((fun p q r s => A p r q s) - fun p q r s => A p s q r) by
      ext p q r s; simp only [Sy, arr, hA, one_ne_zero, if_false, Pi.smul_apply, Pi.sub_apply, smul_eq_mul, D.par p r, D.par p s, D.par q r, D.par q s, YY_sw j p r, YY_sw j p s, YY_sw j q r, YY_sw j q s]
      --> p q r s : ℕ  ⊢ (long)
      unfold sgn; split_ifs <;> ring, nm_smul, abs_of_pos (by norm_num), one_div_mul_eq_div]; gcongr
    --> ⊢ nm … ((fun p q r s => A p r q s) - fun p q r s => A p s q r) ≤ tab j o c a d + tab j o d a c
    refine ((P a c d).sub _ _).trans (add_le_add (le_trans (le_of_eq (congrArg Real.sqrt ?_)) (T c a d)) (le_trans (le_of_eq (congrArg Real.sqrt ?_)) (T d a c))) <;> rw [d3_eq, d3_eq]
    --> ⊢ (S3 n fun q r s => … * ((Bo n b o) fun x => A x r q s) fun x => A x r q s) = S3 n fun q r s => dl (min q 2) c * (dl (min r 2) a * dl (min s 2) d) * ((Bo n b o) fun x => A x q r s) fun x => A x q r s
    · rw [← S3_12]; congr! 5; /-> ⊢ dl (min x✝¹ 2) a * (dl (min x✝² 2) c * dl (min x✝ 2) d) = dl (min x✝² 2) c * (dl (min x✝¹ 2) a * dl (min x✝ 2) d) -/ ring
    --> ⊢ (S3 n fun q r s => … * ((Bo n b o) fun x => A x s q r) fun x => A x s q r) = S3 n fun q r s => dl (min q 2) d * (dl (min r 2) a * dl (min s 2) c) * ((Bo n b o) fun x => A x q r s) fun x => A x q r s
    · rw [← S3_23, ← S3_12]; congr! 5; /-> ⊢ dl (min x✝¹ 2) a * (dl (min x✝ 2) c * dl (min x✝² 2) d) = dl (min x✝² 2) d * (dl (min x✝¹ 2) a * dl (min x✝ 2) c) -/ ring
  --> k : jk j = 0;  s1 : bsg (fb (jf j)) = 1
  · rw [k, if_pos rfl, show Sy (arr 0 fun p q r s => τ j p q * mk2 (YY j) r s) = (1 / 2 : ℝ) • A by
      ext p q r s; simp only [Sy, arr, hA, if_true, Pi.smul_apply, smul_eq_mul, D.par p q, D.par r s, YY_sw j p q, YY_sw j r s, sgn, s1, one_ne_zero, if_false]; ring, nm_smul, abs_of_pos (by norm_num)]
    --> ⊢ 1 / 2 * nm … A ≤ tab j o a c d / 2
    linarith only [T a c d]

lemma TN_le {τ : ℕ → V2} (D : ∀ j < NJ, PDat n b j (τ j)) {t o : ℕ} (ht : t < 2) (ho : o < 3) : D1o n b o (Sy (tl0 τ t)) (Sy (tl0 τ t)) ≤ TN t o := by
  simpa only [min2, and_self, if_true, D1o, TN] using tnc_le F hb D ht ho 3

lemma tl_zero {τ : ℕ → V2} (D : ∀ j < NJ, PDat n b j (τ j)) {t : ℕ} (ht : t < 2) {p q r s : ℕ} (hp : p < NO) (hq : q < NO) (hr : r < NO) (hs : s < NO) : Sy (tl0 τ t) p q r s = 0 := by
  have : ∀ p q r s, p < NO → q < NO → r < NO → tl0 τ t p q r s = 0 := fun p q r s hp hq hr => sum_eq_zero fun i h => by simp [arr, (D _ (jlt F (by omega) h)).zero p hp, hq, hr]
  simp [Sy, this, hp, hq, hr, hs]

omit F in
lemma Res_eq (τ : ℕ → V2) (t : ℕ) {z : V4} (hz : Pau 1 z) : Res n b τ t z = Hh n b z (M4 (phi t) + Sy (tl0 τ t)) - t * DW n (fun k => k - nn0) z (M4 (phi 0)) := by
  have : Hh n b z (Sy (tl0 τ t)) = Hh n b z (tl0 τ t) := by
    have := ((Hop_pau (n := n) (b := b) hz).sub (hz.smul EE)).Sy n (tl0 τ t)
    --> this : (S4 n fun p q r s => (Hop n b z - EE • z) p q r s * Sy (tl0 τ t) p q r s) = S4 n fun p q r s => (Hop n b z - EE • z) p q r s * tl0 τ t p q r s
    rw [Hh_symm, Hh_symm n b z, Hh_eq hb.toFam, Hh_eq hb.toFam]; simp only [mul_comm _ (_ - _)]; /-> ⊢ (S4 n fun p q r s => (Hop n b z p q r s - EE * z p q r s) * Sy (tl0 τ t) p q r s) = S4 n fun p q r s => (Hop n b z p q r s - EE * z p q r s) * tl0 τ t p q r s -/ exact this
  rw [map_add, this, Hh_eq hb.toFam, Hh_eq hb.toFam, DW_eq, Res]; simp only [← S4_mul, ← S4_add, ← S4_sub]; exact S4_congr fun _ _ _ _ => by ring

lemma res_abs {g : ℕ} (hg : g < 4) {τ : ℕ → V2} (D : ∀ j < NJ, PDat n b j (τ j)) {z : V4} (hz : Pau 1 z) : 0 ≤ Use n b g z ∧ |Res n b τ (g % 2) z| ≤ √(cost g) * √(Use n b g z) := by
  suffices h : ∀ t : ℝ, 2 * t * Res n b τ (g % 2) z ≤ cost g + t ^ 2 * Use n b g z from ⟨(quad_nn h).2, abs_le_of_quad h⟩
  intro t; refine le_trans (le_of_eq ?_) ((res_bound F hb hg D (hz.smul t)).trans_eq (congrArg _ ?_))
  --> t : ℝ  ⊢ 2 * t * Res n b τ (g % 2) z = 2 * Res n b τ (g % 2) (t • z)
  · rw [Res_eq hb _ _ hz, Res_eq hb _ _ (hz.smul t)]; simp only [map_smul, LinearMap.smul_apply, smul_eq_mul]; /-> ⊢ 2 * t * (((Hh n b) z) (M4 (phi (g % 2)) + Sy (tl0 τ (g % 2))) - ↑(g % 2) * ((DW n fun k => ↑k - nn0) z) (M4 (phi 0))) = 2 * (t * ((Hh n b) z) (M4 (phi (g % 2)) + Sy (tl0 τ (g % 2))) - ↑(g % 2) * (t * ((DW n fun k => ↑k - nn0) z) (M4 (phi 0)))) -/ ring
  --> t : ℝ
  --> ⊢ (Us n b (vsym g) (t • z) + S4 n fun p q r s => wsym g (uc p) (uc q) (uc r) (uc s) * (t • z) p q r s ^ 2) = t ^ 2 * Use n b g z
  · simp only [Use, Us, Pi.smul_apply, smul_eq_mul, t1_mul, bil_ss, S3_mul, mul_pow, mul_left_comm _ (t ^ 2), S4_mul]; ring

lemma res_tail {t : ℕ} (ht : t < 2) {τ : ℕ → V2} (D : ∀ j < NJ, PDat n b j (τ j)) : |Res n b τ t (Sy (tl0 τ 0))| ≤ rtail t := by
  have := (res_abs F hb (g := 2 + t) (by omega) D (Sy_pau (tl0 τ 0))).2
  --> this : |Res n b τ ((2 + t) % 2) (Sy (tl0 τ 0))| ≤ √(cost (2 + t)) * √(Use n b (2 + t) (Sy (tl0 τ 0)))
  obtain ⟨w0, v0, V, W⟩ := F.wmax t ht
  --> w0 : 0 ≤ wmax t;  v0 : 0 ≤ vmax t
  --> V : ∀ a < 3, ∀ b < 3, ∀ c < 3, ∀ l < NG + 2, vsym (2 + t) a b c l ≤ if l = NG + 1 then vmax t else 0
  --> W : ∀ a < 4, ∀ b < 4, ∀ c < 4, ∀ d < 4, a < 3 ∧ b < 3 ∧ c < 3 ∧ d < 3 ∨ wsym (2 + t) a b c d ≤ wmax t
  have n0 := TN_le F hb D two_pos (o := 0) (by omega); rw [D1o_0 hb.toFam] at n0
  --> n0 : ((Dt n) (Sy (tl0 τ 0))) (Sy (tl0 τ 0)) ≤ TN 0 0
  rw [show (2 + t) % 2 = t by omega, Use, add_comm (Us _ _ _ _)] at this
  --> this : |Res n b τ t (Sy (tl0 τ 0))| ≤ √(cost (2 + t)) * √((S4 n fun p q r s => wsym (2 + t) (uc p) (uc q) (uc r) (uc s) * Sy (tl0 τ 0) p q r s ^ 2) + Us n b (vsym (2 + t)) (Sy (tl0 τ 0)))
  refine this.trans (mul_le_mul_of_nonneg_left (Real.sqrt_le_sqrt (add_le_add (le_trans ?_ (mul_le_mul_of_nonneg_left n0 w0)) ((Us_le F n b _ V).trans ?_))) (Real.sqrt_nonneg _))
  --> ⊢ (S4 n fun p q r s => wsym (2 + t) (uc p) (uc q) (uc r) (uc s) * Sy (tl0 τ 0) p q r s ^ 2) ≤ wmax t * ((Dt n) (Sy (tl0 τ 0))) (Sy (tl0 τ 0))
  · rw [Dt_eq, ← S4_mul]; refine S4_le fun p q r s => ?_
    --> p q r s : ℕ  ⊢ … ≤ wmax t * (Sy (tl0 τ 0) p q r s * Sy (tl0 τ 0) p q r s)
    rcases W _ (uc_lt p) _ (uc_lt q) _ (uc_lt r) _ (uc_lt s) with k | k
    --> k : uc p < 3 ∧ uc q < 3 ∧ uc r < 3 ∧ uc s < 3
    · simp only [uc_three F] at k; /-> k : p < NO ∧ q < NO ∧ r < NO ∧ s < NO -/ simp [tl_zero F hb D two_pos k.1 k.2.1 k.2.2.1 k.2.2.2]
    --> k : wsym (2 + t) (uc p) (uc q) (uc r) (uc s) ≤ wmax t
    · rw [← sq]; /-> ⊢ wsym (2 + t) (uc p) (uc q) (uc r) (uc s) * Sy (tl0 τ 0) p q r s ^ 2 ≤ wmax t * Sy (tl0 τ 0) p q r s ^ 2 -/ exact mul_le_mul_of_nonneg_right k (sq_nonneg _)
  --> ⊢ Us n b (fun a c d l => if l = NG + 1 then vmax t else 0) (Sy (tl0 τ 0)) ≤ vmax t * (cN * TN 0 0 + TN 0 1)
  · simp only [Us, Fq_lin, ite_mul, zero_mul, sum_ite_eq', self_mem_range_succ, if_true, S3_mul, S3_last hb]
    --> ⊢ vmax t * (cN * ((Dt n) (Sy (tl0 τ 0))) (Sy (tl0 τ 0)) + ((D1o n b 1) (Sy (tl0 τ 0))) (Sy (tl0 τ 0))) ≤ vmax t * (cN * TN 0 0 + TN 0 1)
    exact mul_le_mul_of_nonneg_left (add_le_add (mul_le_mul_of_nonneg_left n0 (by linarith only [F.dims.2.2.2])) (TN_le F hb D two_pos (by omega))) v0

end


def uu (n : ℕ) (z : V4) : ℝ := 8 - 4 * S2 n (fun p q => gam n z z p q ^ 2) / Dt n z z ^ 2

def OV (n : ℕ) (G : V2) : ℝ := ∑ v ∈ range (n - 2), (G 0 (2 + v) ^ 2 + G 1 (2 + v) ^ 2)

def w_1 : V1 := fun k => if k = 1 then 1 else 0

def w_2 : V1 := fun k => if k < 2 then 0 else (k : ℝ) / 2

def cut (P : ℕ → Prop) [DecidablePred P] (z : V4) : V4 := fun p q r s => if P (nv p q r s) then z p q r s else 0

lemma Pau.cut {z : V4} (h : Pau 1 z) (P : ℕ → Prop) [DecidablePred P] : Pau 1 (cut P z) := by
  refine ⟨fun p q r s => ?_, fun p q r s => ?_, h.s⟩ <;> simp only [Pf.cut, nv_perm p q r s, h.a p q r s, h.f p q r s] <;> split_ifs <;> simp

@[simp] lemma two_add_le (x : ℕ) : ¬2 + x ≤ 1 := by omega

lemma sum2 {n : ℕ} (h : 2 ≤ n) (f : V1) : ∑ i ∈ range n, f i = f 0 + f 1 + ∑ v ∈ range (n - 2), f (2 + v) := by
  conv_lhs => rw [← Nat.add_sub_cancel' h, sum_range_add]
  --> ⊢ ∑ x ∈ range 2, f x + ∑ x ∈ range (n - 2), f (2 + x) = f 0 + f 1 + ∑ v ∈ range (n - 2), f (2 + v)
  simp [sum_range_succ]

lemma S3_sq (n : ℕ) (x : ℕ → V2) : 0 ≤ S3 n fun q r s => x q r s * x q r s := S2_nn fun _ _ _ _ => sum_nonneg fun _ _ => mul_self_nonneg _

lemma S3_cs (n : ℕ) (x y : ℕ → V2) : (S3 n fun q r s => x q r s * y q r s) ^ 2 ≤ S3 n (fun q r s => x q r s * x q r s) * S3 n fun q r s => y q r s * y q r s :=
  sq_le_of_quad fun t => by simp only [← S3_mul, ← S3_add]; /-> ⊢ (S3 n fun q r s => 2 * t * (x q r s * y q r s)) ≤ S3 n fun q r s => x q r s * x q r s + t ^ 2 * (y q r s * y q r s) -/ exact S3_le fun q r s => by nlinarith only [sq_nonneg (x q r s - t * y q r s)]

lemma gam_symm (n : ℕ) (z : V4) (p q : ℕ) : gam n z z q p = gam n z z p q := by simp only [gam, mul_comm (z q _ _ _)]

lemma gam_nn (n : ℕ) (z : V4) (p : ℕ) : 0 ≤ gam n z z p p := mul_nonneg zero_le_two (S3_sq _ _)

section
variable {n : ℕ} (n2 : 2 ≤ n)
include n2

lemma ferm {z : V4} (h : Pau 1 z) (c d : ℝ) : 2 * S3 n (fun q r s => (c * z 0 q r s + d * z 1 q r s) * (c * z 0 q r s + d * z 1 q r s)) ≤ (c ^ 2 + d ^ 2) * Dt n z z := by
  rw [Dt_eq, S3, S4, ← S2_mul, ← S2_mul]; refine S2_le fun r _ s _ => ?_
  --> r : ℕ;  x✝¹ : r < n;  s : ℕ;  x✝ : s < n
  --> ⊢ 2 * ∑ q ∈ range n, … ≤ (c ^ 2 + d ^ 2) * S2 n fun p q => z p q r s * z p q r s
  have a := sum_le_sum (s := range (n - 2)) fun v _ => show (c * z 0 (2 + v) r s + d * z 1 (2 + v) r s) * (c * z 0 (2 + v) r s + d * z 1 (2 + v) r s) ≤ (c ^ 2 + d ^ 2) * (z 0 (2 + v) r s * z 0 (2 + v) r s + z 1 (2 + v) r s * z 1 (2 + v) r s) by
    nlinarith only [sq_nonneg (d * z 0 (2 + v) r s - c * z 1 (2 + v) r s)]
  --> a : ∑ i ∈ range (n - 2), (c * z 0 (2 + i) r s + d * z 1 (2 + i) r s) * (c * z 0 (2 + i) r s + d * z 1 (2 + i) r s) ≤ ∑ i ∈ range (n - 2), (c ^ 2 + d ^ 2) * (z 0 (2 + i) r s * z 0 (2 + i) r s + z 1 (2 + i) r s * z 1 (2 + i) r s)
  have b : 0 ≤ (c ^ 2 + d ^ 2) * ∑ u ∈ range (n - 2), ∑ v ∈ range (n - 2), z (2 + u) (2 + v) r s * z (2 + u) (2 + v) r s := mul_nonneg (by positivity) (S2_nn fun _ _ _ _ => mul_self_nonneg _)
  have e : ∀ p, z p p r s = 0 := fun p => by linarith only [h.a p p r s]
  rw [← mul_sum, sum_add_distrib] at a
  --> a : … ≤ (c ^ 2 + d ^ 2) * (∑ x ∈ range (n - 2), z 0 (2 + x) r s * z 0 (2 + x) r s + ∑ x ∈ range (n - 2), z 1 (2 + x) r s * z 1 (2 + x) r s)
  simp only [S2, sum2 n2, sum_add_distrib, e, h.a 0 1 r s, h.a 0 (2 + _) r s, h.a 1 (2 + _) r s, neg_mul_neg]; linarith only [a, b]

lemma gam_tr {z : V4} (h : Pau 1 z) : ∑ v ∈ range (n - 2), gam n z z (2 + v) (2 + v) = DW n (fun k => k) z z / 2 ∧ ∑ p ∈ range n, gam n z z p p = 2 * Dt n z z := by
  have k : ∀ w : V1, ∑ p ∈ range n, w p * gam n z z p p = 2 * S4 n fun p q r s => w p * z p q r s ^ 2 := fun w => by
    --> w : V1  ⊢ ∑ p ∈ range n, w p * gam n z z p p = 2 * S4 n fun p q r s => w p * z p q r s ^ 2
    simp only [S4, S2.eq_1 n fun p q => w p * _, S2_sum n (range n) fun p r s => ∑ q ∈ range n, w p * z p q r s ^ 2, gam, mul_left_comm _ (2:ℝ), ← mul_sum _ _ (2:ℝ)]; simp only [← S3_mul, sq]; /-> ⊢ (2 * ∑ x ∈ range n, S3 n fun q r s => w x * (z x q r s * z x q r s)) = 2 * ∑ x ∈ range n, S2 n fun r s => ∑ x_1 ∈ range n, w x * (z x x_1 r s * z x x_1 r s) -/ rfl
  refine ⟨?_, by simpa [Dt_eq, sq] using k fun _ => 1⟩
  --> ⊢ ∑ v ∈ range (n - 2), gam n z z (2 + v) (2 + v) = ((DW n fun k => ↑k) z) z / 2
  have := k fun p => if p < 2 then 0 else 1
  --> this : ∑ p ∈ range n, (if p < 2 then 0 else 1) * gam n z z p p = 2 * S4 n fun p q r s => (if p < 2 then 0 else 1) * z p q r s ^ 2
  rw [sum2 n2, h.av8 n fun p _ _ _ => if p < 2 then 0 else 1] at this
  --> this : (if 0 < 2 then 0 else 1) * gam n z z 0 0 + (if 1 < 2 then 0 else 1) * gam n z z 1 1 + ∑ v ∈ range (n - 2), (if 2 + v < 2 then 0 else 1) * gam n z z (2 + v) (2 + v) = 2 * S4 n fun p q r s => av8 (fun p x x_1 x_2 => if p < 2 then 0 else 1) p q r s / 8 * z p q r s ^ 2
  refine Eq.trans (by simp) (this.trans ?_)
  --> ⊢ (2 * S4 n fun p q r s => av8 (fun p x x_1 x_2 => if p < 2 then 0 else 1) p q r s / 8 * z p q r s ^ 2) = ((DW n fun k => ↑k) z) z / 2
  rw [DW_eq, div_eq_inv_mul _ (2:ℝ), ← S4_mul, ← S4_mul]; refine S4_congr fun p q r s => ?_
  --> p q r s : ℕ  ⊢ 2 * (… * z p q r s ^ 2) = 2⁻¹ * (↑(nv p q r s) * (z p q r s * z p q r s))
  simp only [av8, nv]; push_cast; /-> ⊢ 2 * (((((((((if p < 2 then 0 else 1) + if q < 2 then 0 else 1) + if p < 2 then 0 else 1) + if q < 2 then 0 else 1) + if r < 2 then 0 else 1) + if s < 2 then 0 else 1) + if r < 2 then 0 else 1) + if s < 2 then 0 else 1) / 8 * z p q r s ^ 2) = 2⁻¹ * (((((if p < 2 then 0 else 1) + if q < 2 then 0 else 1) + if r < 2 then 0 else 1) + if s < 2 then 0 else 1) * (z p q r s * z p q r s)) -/ ring

lemma OV_le {f g : V4} (hf : Pau 1 f) (hg : Pau 1 g) : OV n (gam n f g) ≤ Dt n f f * (DW n (fun k => k) g g / 2) := by
  rw [← (gam_tr n2 hg).1, mul_sum]; refine sum_le_sum fun v _ => ?_
  --> v : ℕ;  x✝ : v ∈ range (n - 2)
  --> ⊢ gam n f g 0 (2 + v) ^ 2 + gam n f g 1 (2 + v) ^ 2 ≤ ((Dt n) f) f * gam n g g (2 + v) (2 + v)
  have a := S3_cs n (fun q r s => gam n f g 0 (2 + v) * f 0 q r s + gam n f g 1 (2 + v) * f 1 q r s) (g (2 + v))
  --> a : (S3 n fun q r s => (gam n f g 0 (2 + v) * f 0 q r s + gam n f g 1 (2 + v) * f 1 q r s) * g (2 + v) q r s) ^ 2 ≤ (S3 n fun q r s => (gam n f g 0 (2 + v) * f 0 q r s + gam n f g 1 (2 + v) * f 1 q r s) * (gam n f g 0 (2 + v) * f 0 q r s + gam n f g 1 (2 + v) * f 1 q r s)) * S3 n fun q r s => g (2 + v) q r s * g (2 + v) q r s
  have b := mul_le_mul_of_nonneg_right (ferm n2 hf (gam n f g 0 (2 + v)) (gam n f g 1 (2 + v))) (gam_nn n g (2 + v))
  --> b : (2 * S3 n fun q r s => (gam n f g 0 (2 + v) * f 0 q r s + gam n f g 1 (2 + v) * f 1 q r s) * (gam n f g 0 (2 + v) * f 0 q r s + gam n f g 1 (2 + v) * f 1 q r s)) * gam n g g (2 + v) (2 + v) ≤ (gam n f g 0 (2 + v) ^ 2 + gam n f g 1 (2 + v) ^ 2) * ((Dt n) f) f * gam n g g (2 + v) (2 + v)
  rw [show (S3 n fun q r s => (gam n f g 0 (2 + v) * f 0 q r s + gam n f g 1 (2 + v) * f 1 q r s) * g (2 + v) q r s) = (gam n f g 0 (2 + v) ^ 2 + gam n f g 1 (2 + v) ^ 2) / 2 by
    simp only [add_mul, mul_assoc, S3_add, S3_mul]; unfold gam; ring] at a
  --> a : ((gam n f g 0 (2 + v) ^ 2 + gam n f g 1 (2 + v) ^ 2) / 2) ^ 2 ≤ …
  have c := mul_nonneg ((Dt_ps n).pos f) (gam_nn n g (2 + v))
  --> c : 0 ≤ ((Dt n) f) f * gam n g g (2 + v) (2 + v)
  generalize gam n f g 0 (2 + v) ^ 2 + gam n f g 1 (2 + v) ^ 2 = x at a b ⊢
  --> x : ℝ;  a : (x / 2) ^ 2 ≤ …;  b : … ≤ x * ((Dt n) f) f * gam n g g (2 + v) (2 + v)
  --> ⊢ x ≤ ((Dt n) f) f * gam n g g (2 + v) (2 + v)
  have : x ^ 2 ≤ x * (Dt n f f * gam n g g (2 + v) (2 + v)) := by rw [gam.eq_1 n g g] at b ⊢; /-> b : … * (2 * S3 n fun q r s => g (2 + v) q r s * g (2 + v) q r s) ≤ x * ((Dt n) f) f * (2 * S3 n fun q r s => g (2 + v) q r s * g (2 + v) q r s)  ⊢ x ^ 2 ≤ x * (((Dt n) f) f * (2 * S3 n fun q r s => g (2 + v) q r s * g (2 + v) q r s)) -/ linarith only [a, b]
  by_contra! k; /-> k : ((Dt n) f) f * gam n g g (2 + v) (2 + v) < x  ⊢ False -/ nlinarith only [this, k, c]

lemma uu_eq {z : V4} (h : Pau 1 z) (a0 : 0 < Dt n z z) : ∃ S, DW n (fun k => k) z z ^ 2 / 2 ≤ S ∧ S ≤ 2 * DW n (fun k => k) z z ^ 2 ∧
    uu n z = 4 * DW n (fun k => k) z z / Dt n z z - (8 * OV n (gam n z z) + S) / Dt n z z ^ 2 := by
  obtain ⟨t1, t2⟩ := gam_tr n2 h; rw [sum2 n2, t1] at t2
  --> t1 : ∑ v ∈ range (n - 2), gam n z z (2 + v) (2 + v) = ((DW n fun k => ↑k) z) z / 2
  --> t2 : gam n z z 0 0 + gam n z z 1 1 + ((DW n fun k => ↑k) z) z / 2 = 2 * ((Dt n) z) z
  have v0 : 0 ≤ S2 (n - 2) fun u v => gam n z z (2 + u) (2 + v) ^ 2 := S2_nn fun _ _ _ _ => sq_nonneg _
  have v1 : S2 (n - 2) (fun u v => gam n z z (2 + u) (2 + v) ^ 2) ≤ DW n (fun k => k) z z / 2 * (DW n (fun k => k) z z / 2) := by
    rw [← t1, sum_mul_sum]; /-> ⊢ … ≤ ∑ i ∈ range (n - 2), ∑ j ∈ range (n - 2), gam n z z (2 + i) (2 + i) * gam n z z (2 + j) (2 + j) -/ exact S2_le fun u _ v _ => by unfold gam; /-> u : ℕ;  x✝¹ : u < n - 2;  v : ℕ;  x✝ : v < n - 2  ⊢ (2 * S3 n fun q r s => z (2 + u) q r s * z (2 + v) q r s) ^ 2 ≤ (2 * S3 n fun q r s => z (2 + u) q r s * z (2 + u) q r s) * (2 * S3 n fun q r s => z (2 + v) q r s * z (2 + v) q r s) -/ linarith only [S3_cs n (z (2 + u)) (z (2 + v))]
  have o := sq_le_of_quad (a := Dt n z z - gam n z z 0 0) (b := gam n z z 0 1) (c := Dt n z z - gam n z z 1 1) fun t => by
    --> t : ℝ
    --> ⊢ 2 * t * gam n z z 0 1 ≤ ((Dt n) z) z - gam n z z 0 0 + t ^ 2 * (((Dt n) z) z - gam n z z 1 1)
    have := ferm n2 h 1 t
    --> this : (2 * S3 n fun q r s => (1 * z 0 q r s + t * z 1 q r s) * (1 * z 0 q r s + t * z 1 q r s)) ≤ (1 ^ 2 + t ^ 2) * ((Dt n) z) z
    simp only [show ∀ x y : ℝ, (1 * x + t * y) * (1 * x + t * y) = x * x + 2 * t * (x * y) + t ^ 2 * (y * y) by intros; ring, S3_add, S3_mul] at this; unfold gam; /-> this : 2 * (((S3 n fun q r s => z 0 q r s * z 0 q r s) + 2 * t * S3 n fun q r s => z 0 q r s * z 1 q r s) + t ^ 2 * S3 n fun q r s => z 1 q r s * z 1 q r s) ≤ (1 ^ 2 + t ^ 2) * ((Dt n) z) z  ⊢ 2 * t * (2 * S3 n fun q r s => z 0 q r s * z 1 q r s) ≤ (((Dt n) z) z - 2 * S3 n fun q r s => z 0 q r s * z 0 q r s) + t ^ 2 * (((Dt n) z) z - 2 * S3 n fun q r s => z 1 q r s * z 1 q r s) -/ linarith only [this]
  --> o : gam n z z 0 1 ^ 2 ≤ (((Dt n) z) z - gam n z z 0 0) * (((Dt n) z) z - gam n z z 1 1)
  refine ⟨4 * ((Dt n z z - gam n z z 0 0) ^ 2 + (Dt n z z - gam n z z 1 1) ^ 2 + 2 * gam n z z 0 1 ^ 2 + S2 (n - 2) fun u v => gam n z z (2 + u) (2 + v) ^ 2), ?_⟩
  rw [show DW n (fun k => k) z z = 2 * (2 * Dt n z z - gam n z z 0 0 - gam n z z 1 1) by linarith only [t2]] at v1 ⊢
  --> v1 : … ≤ 2 * (2 * ((Dt n) z) z - gam n z z 0 0 - gam n z z 1 1) / 2 * (2 * (2 * ((Dt n) z) z - gam n z z 0 0 - gam n z z 1 1) / 2)
  --> ⊢ (long)
  refine ⟨by linarith only [v0, sq_nonneg (gam n z z 0 1), sq_nonneg (gam n z z 0 0 - gam n z z 1 1)], by linarith only [v1, o], ?_⟩
  --> ⊢ uu n z = 4 * (2 * (2 * ((Dt n) z) z - gam n z z 0 0 - gam n z z 1 1)) / ((Dt n) z) z - (8 * OV n (gam n z z) + 4 * ((((Dt n) z) z - gam n z z 0 0) ^ 2 + (((Dt n) z) z - gam n z z 1 1) ^ 2 + 2 * gam n z z 0 1 ^ 2 + S2 (n - 2) fun u v => gam n z z (2 + u) (2 + v) ^ 2)) / ((Dt n) z) z ^ 2
  simp only [uu, OV, S2, sum2 n2, sum_add_distrib, gam_symm n z 0 1, gam_symm n z 0 (2 + _), gam_symm n z 1 (2 + _)]; generalize Dt n z z = a at a0 ⊢; field_simp; /-> a : ℝ;  a0 : 0 < a  ⊢ (long) -/ ring

lemma OV_ref {f δ : V4} (hf : Pau 1 f) (h : Pau 1 δ) : OV n (gam n (cut (· = 0) f) δ) = 2 * f 0 1 0 1 ^ 2 * DW n w_1 δ δ ∧ DW n (fun k => if k = 0 then 1 else 0) f f = 4 * f 0 1 0 1 ^ 2 := by
  have z1 : ∀ {z : V4}, Pau 1 z → ∀ p r s, z p p r s = 0 := fun h p r s => by linarith only [h.a p p r s]
  have z2 : ∀ {z : V4}, Pau 1 z → ∀ p q r, z p q r r = 0 := fun h p q r => by linarith only [h.b p q r r]
  have S : ∀ g : ℕ → V2, S3 n (fun q r s => if q < 2 then if r < 2 then if s < 2 then g q r s else 0 else 0 else 0) = S3 2 g := fun g => by
    --> g : ℕ → V2
    --> ⊢ (S3 n fun q r s => if q < 2 then if r < 2 then if s < 2 then g q r s else 0 else 0 else 0) = S3 2 g
    simp only [S3, S2, sum_cut n2, sum_ite_irrel, sum_const_zero]
  have n0 : ∀ p q r s (x : ℝ), (if nv p q r s = 0 then x else 0) = if q < 2 then if r < 2 then if s < 2 then if p < 2 then x else 0 else 0 else 0 else 0 := fun p q r s x => by
    --> p q r s : ℕ;  x : ℝ
    --> ⊢ (if nv p q r s = 0 then x else 0) = if q < 2 then if r < 2 then if s < 2 then if p < 2 then x else 0 else 0 else 0 else 0
    by_cases a : p < 2 <;> by_cases b : q < 2 <;> by_cases c : r < 2 <;> by_cases d : s < 2 <;> simp only [nv, a, b, c, d] <;> simp
  constructor
  --> ⊢ OV n (gam n (cut (fun x => x = 0) f) δ) = 2 * f 0 1 0 1 ^ 2 * ((DW n w_1) δ) δ
  · have : DW n w_1 δ δ = 4 * S4 n fun p q r s => (if q < 2 then if r < 2 then if s < 2 then if p < 2 then 0 else 1 else 0 else 0 else 0) * δ p q r s ^ 2 := by
      rw [h.av8, ← S4_mul]; refine S4_congr fun p q r s => ?_
      --> p q r s : ℕ
      --> ⊢ (fun p q r s => w_1 (nv p q r s)) p q r s * (δ p q r s * δ p q r s) = 4 * (av8 (fun p q r s => if q < 2 then … else 0) p q r s / 8 * δ p q r s ^ 2)
      by_cases a : p < 2 <;> by_cases b : q < 2 <;> by_cases c : r < 2 <;> by_cases d : s < 2 <;> simp only [w_1, av8, nv, a, b, c, d] <;> norm_num <;> ring
    rw [this, S4_S3]; simp only [OV, gam, cut, n0, ite_mul, zero_mul, sum_ite_irrel, sum_const_zero, S]
    --> ⊢ ∑ x ∈ range (n - 2), ((2 * S3 2 fun q r s => if 0 < 2 then f 0 q r s * δ (2 + x) q r s else 0) ^ 2 + (2 * S3 2 fun q r s => if 1 < 2 then f 1 q r s * δ (2 + x) q r s else 0) ^ 2) = 2 * f 0 1 0 1 ^ 2 * (4 * S3 2 fun q r s => ∑ x ∈ range n, if x < 2 then 0 else 1 * δ x q r s ^ 2)
    simp [S3, S2, sum_range_succ, sum2 n2, z1 hf, z2 hf, z2 h, h.b _ _ 0 1, hf.b _ _ 0 1, hf.a 0 1, ← sum_add_distrib, mul_sum]; congr! 1; /-> a✝ : x✝ ∈ range (n - 2)  ⊢ (2 * (f 0 1 0 1 * δ (2 + x✝) 1 0 1 + f 0 1 0 1 * δ (2 + x✝) 1 0 1)) ^ 2 + (2 * (-(f 0 1 0 1 * δ (2 + x✝) 0 0 1) + -(f 0 1 0 1 * δ (2 + x✝) 0 0 1))) ^ 2 = 2 * f 0 1 0 1 ^ 2 * (4 * (δ (2 + x✝) 0 0 1 ^ 2 + δ (2 + x✝) 1 0 1 ^ 2 + (δ (2 + x✝) 0 0 1 ^ 2 + δ (2 + x✝) 1 0 1 ^ 2))) -/ ring
  --> ⊢ ((DW n fun k => if k = 0 then 1 else 0) f) f = 4 * f 0 1 0 1 ^ 2
  · rw [DW_eq, S4_S3]; simp only [n0, ite_mul, zero_mul, sum_ite_irrel, sum_const_zero, S, sum_cut n2]
    --> ⊢ (S3 2 fun q r s => ∑ i ∈ range 2, 1 * (f i q r s * f i q r s)) = 4 * f 0 1 0 1 ^ 2
    simp [S3, S2, sum_range_succ, z1 hf, z2 hf, hf.b _ _ 0 1, hf.a 0 1]; /-> ⊢ f 0 1 0 1 * f 0 1 0 1 + f 0 1 0 1 * f 0 1 0 1 + (f 0 1 0 1 * f 0 1 0 1 + f 0 1 0 1 * f 0 1 0 1) = 4 * f 0 1 0 1 ^ 2 -/ ring

omit n2 in
lemma DW_lin (u v : V1) (a c : ℝ) (x y : V4) : DW n (fun k => a * u k + c * v k) x y = a * DW n u x y + c * DW n v x y := by simp only [DW_eq, add_mul, mul_assoc, S4_add, S4_mul]

lemma OV_bounds {f δ : V4} (hf : Pau 1 f) (h : Pau 1 δ) (δ0 : δ 0 1 0 1 = 0) {a c d : ℝ} (a0 : 0 < a) (c0 : 0 < c) (d0 : 0 < d) (s1 : a + c + d ≤ 1) : ∃ R,
    R ≤ OV n (gam n f f) / a + Dt n δ δ * (DW n (fun k => k) (cut (2 ≤ ·) (f + δ)) (cut (2 ≤ ·) (f + δ)) / 2) / c + DW n (fun k => if k = 0 then 0 else 1) f f * DW n w_2 δ δ / d ∧
    ∀ ν > 0, (1 - ν) * (2 * f 0 1 0 1 ^ 2 * DW n w_1 δ δ) - (1 / ν - 1) * R ≤ OV n (gam n (f + δ) (f + δ)) ∧ OV n (gam n (f + δ) (f + δ)) ≤ (1 + ν) * (2 * f 0 1 0 1 ^ 2 * DW n w_1 δ δ) + (1 + 1 / ν) * R := by
  refine ⟨OV n fun o v => gam n (f + δ) (f + δ) o v - gam n (cut (· = 0) f) δ o v, ?_, fun ν ν0 => ?_⟩
  --> ⊢ (OV n fun o v => gam n (f + δ) (f + δ) o v - gam n (cut (fun x => x = 0) f) δ o v) ≤ …
  · have e : ∀ o < 2, ∀ v, gam n (f + δ) (f + δ) o (2 + v) - gam n (cut (· = 0) f) δ o (2 + v) = gam n f f o (2 + v) + gam n δ (cut (2 ≤ ·) (f + δ)) o (2 + v) + gam n (cut (· ≠ 0) f) (cut (2 ≤ ·) δ) o (2 + v) := fun o ho v => by
      --> o : ℕ;  ho : o < 2;  v : ℕ
      --> ⊢ gam n (f + δ) (f + δ) o (2 + v) - gam n (cut (fun x => x = 0) f) δ o (2 + v) = gam n f f o (2 + v) + gam n δ (cut (fun x => 2 ≤ x) (f + δ)) o (2 + v) + gam n (cut (fun x => x ≠ 0) f) (cut (fun x => 2 ≤ x) δ) o (2 + v)
      rw [sub_eq_iff_eq_add]; simp only [gam, ← mul_add, ← S3_add]; congr! 5 with q r s
      --> q r s : ℕ
      --> ⊢ (f + δ) o q r s * (f + δ) (2 + v) q r s = f o q r s * f (2 + v) q r s + δ o q r s * cut (fun x => 2 ≤ x) (f + δ) (2 + v) q r s + cut (fun x => x ≠ 0) f o q r s * cut (fun x => 2 ≤ x) δ (2 + v) q r s + cut (fun x => x = 0) f o q r s * δ (2 + v) q r s
      have : nv (2 + v) q r s = nv o q r s + 1 := by rw [nv, nv, if_pos ho, if_neg (by omega)]; /-> ⊢ (((1 + if q < 2 then 0 else 1) + if r < 2 then 0 else 1) + if s < 2 then 0 else 1) = (((0 + if q < 2 then 0 else 1) + if r < 2 then 0 else 1) + if s < 2 then 0 else 1) + 1 -/ omega
      by_cases z : nv o q r s = 0
      --> z : nv o q r s = 0
      · simp only [cut, Pi.add_apply, h.ref δ0 (Or.inl z)]; /-> ⊢ (f o q r s + 0) * (f (2 + v) q r s + δ (2 + v) q r s) = ((f o q r s * f (2 + v) q r s + 0 * if 2 ≤ nv (2 + v) q r s then f (2 + v) q r s + δ (2 + v) q r s else 0) + (if nv o q r s ≠ 0 then f o q r s else 0) * if 2 ≤ nv (2 + v) q r s then δ (2 + v) q r s else 0) + (if nv o q r s = 0 then f o q r s else 0) * δ (2 + v) q r s -/ split_ifs <;> first | omega | ring
      --> z : ¬nv o q r s = 0
      simp only [cut, Pi.add_apply]; /-> ⊢ (f o q r s + δ o q r s) * (f (2 + v) q r s + δ (2 + v) q r s) = ((f o q r s * f (2 + v) q r s + δ o q r s * if 2 ≤ nv (2 + v) q r s then f (2 + v) q r s + δ (2 + v) q r s else 0) + (if nv o q r s ≠ 0 then f o q r s else 0) * if 2 ≤ nv (2 + v) q r s then δ (2 + v) q r s else 0) + (if nv o q r s = 0 then f o q r s else 0) * δ (2 + v) q r s -/ split_ifs <;> first | omega | ring
    have k := OV_le n2 (hf.cut (· ≠ 0)) (h.cut (2 ≤ ·))
    --> k : OV n (gam n (cut (fun x => x ≠ 0) f) (cut (fun x => 2 ≤ x) δ)) ≤ ((Dt n) (cut (fun x => x ≠ 0) f)) (cut (fun x => x ≠ 0) f) * (((DW n fun k => ↑k) (cut (fun x => 2 ≤ x) δ)) (cut (fun x => 2 ≤ x) δ) / 2)
    rw [show Dt n (cut (· ≠ 0) f) (cut (· ≠ 0) f) = DW n (fun k => if k = 0 then 0 else 1) f f from S4_congr fun p q r s => by by_cases z : nv p q r s = 0 <;> simp [cut, z],
      show DW n (fun k => k) (cut (2 ≤ ·) δ) (cut (2 ≤ ·) δ) = 2 * DW n w_2 δ δ from (S4_congr fun p q r s => by simp only [cut, w_2]; split_ifs <;> first | omega | ring).trans (S4_mul 2 fun p q r s => w_2 (nv p q r s) * (δ p q r s * δ p q r s)), mul_div_cancel_left₀ _ two_ne_zero] at k
    --> k : … ≤ ((DW n fun k => if k = 0 then 0 else 1) f) f * ((DW n w_2) δ) δ
    refine le_trans ?_ (add_le_add (add_le_add le_rfl (div_le_div_of_nonneg_right (OV_le n2 h ((hf.add h).cut (2 ≤ ·))) c0.le)) (div_le_div_of_nonneg_right k d0.le))
    --> ⊢ … ≤ OV n (gam n f f) / a + OV n (gam n δ (cut (fun x => 2 ≤ x) (f + δ))) / c + OV n (gam n (cut (fun x => x ≠ 0) f) (cut (fun x => 2 ≤ x) δ)) / d
    have y : ∀ x y z : ℝ, (x + y + z) ^ 2 ≤ x ^ 2 / a + y ^ 2 / c + z ^ 2 / d := fun x y z => by
      --> x y z : ℝ  ⊢ (x + y + z) ^ 2 ≤ x ^ 2 / a + y ^ 2 / c + z ^ 2 / d
      linarith only [am_w a0 (x + y + z) x, am_w c0 (x + y + z) y, am_w d0 (x + y + z) z, mul_le_mul_of_nonneg_right s1 (sq_nonneg (x + y + z))]
    simp only [OV, sum_div, ← sum_add_distrib, e 0 two_pos, e 1 one_lt_two]; exact sum_le_sum fun v _ => (add_le_add (y _ _ _) (y _ _ _)).trans_eq (by ring)
  --> ν : ℝ;  ν0 : ν > 0
  --> ⊢ (… - (1 / ν - 1) * OV n fun o v => gam n (f + δ) (f + δ) o v - gam n (cut (fun x => x = 0) f) δ o v) ≤ OV n (gam n (f + δ) (f + δ)) ∧ OV n (gam n (f + δ) (f + δ)) ≤ … + (1 + 1 / ν) * OV n fun o v => gam n (f + δ) (f + δ) o v - gam n (cut (fun x => x = 0) f) δ o v
  rw [← (OV_ref n2 hf h).1]; simp only [OV, mul_sum, ← sum_add_distrib, ← sum_sub_distrib]
  have y : ∀ g m : ℝ, (1 - ν) * m ^ 2 - (1 / ν - 1) * (g - m) ^ 2 ≤ g ^ 2 ∧ g ^ 2 ≤ (1 + ν) * m ^ 2 + (1 + 1 / ν) * (g - m) ^ 2 := fun g m => by
    --> g m : ℝ
    --> ⊢ (1 - ν) * m ^ 2 - (1 / ν - 1) * (g - m) ^ 2 ≤ g ^ 2 ∧ g ^ 2 ≤ (1 + ν) * m ^ 2 + (1 + 1 / ν) * (g - m) ^ 2
    have u := am_w ν0 m (g - m); have v := am_w ν0 (-m) (g - m); rw [div_eq_mul_one_div] at u v; /-> u : 2 * (m * (g - m)) ≤ (g - m) ^ 2 * (1 / ν) + ν * m ^ 2;  v : 2 * (-m * (g - m)) ≤ (g - m) ^ 2 * (1 / ν) + ν * (-m) ^ 2 -/ constructor <;> linarith only [u, v]
  exact ⟨sum_le_sum fun v _ => le_trans (le_of_eq (by ring)) (add_le_add (y _ (gam n (cut (· = 0) f) δ 0 (2 + v))).1 (y _ (gam n (cut (· = 0) f) δ 1 (2 + v))).1),
    sum_le_sum fun v _ => (add_le_add (y _ (gam n (cut (· = 0) f) δ 0 (2 + v))).2 (y _ (gam n (cut (· = 0) f) δ 1 (2 + v))).2).trans_eq (by ring)⟩

end

section
variable (F : Facts)
include F

lemma cN_pos : 0 < cN := one_pos.trans_le F.dims.2.2.2

lemma cc0_pos : 0 < cc0 := lt_trans (by norm_num) F.eps.2.1

lemma eps_gt : tiny < eps := by rw [eps]; /-> ⊢ tiny < 72 * par 3 + 12 * par 5 + tiny -/ linarith only [F.par.1, F.par.2.1]

lemma QQ_ps : PS QQ := qN_ps fun p => add_nonneg (by linarith only [cN_pos F]) (sum_nonneg fun _ _ => Tp_nn _)

lemma N4_ps (n : ℕ) (b : ℕ → S1) : PS (N4 n b) := ⟨fun _ _ => (QQ_ps F).symm _ _, fun _ => (QQ_ps F).pos _⟩

lemma scalar {u a N G S D1 D2 dd U y g : ℝ} (u_eq : u = 4 * N / a - (8 * G + S) / a ^ 2) (S0 : N ^ 2 / 2 ≤ S) (S1 : S ≤ 2 * N ^ 2) (a0 : cc0 ≤ a) (a1 : a ≤ amax)
    (G0 : 0 ≤ G) (p1 : 0 ≤ D1) (p2 : 0 ≤ D2) (d0 : D1 ≤ dd) (d1 : dd ≤ D1 + D2) (U0 : 0 ≤ U) (y0 : 0 ≤ y) (Y : y ^ 2 + kU * U ≤ sg0 * y + ke)
    (L : N - nn0 * a = 2 * g - (SS 3 0 - nn0 * SS 0 0) + D1 + 2 * D2 - nn0 * dd) (gl : |g| ≤ lin + sg1 * y)
    (b0 : D1 + rU * D2 ≤ Umax) (b1 : D1 + rU * D2 ≤ (1 + fpar 6) * U + (1 + 1 / fpar 6) * Ux) (b2 : D1 ≤ (1 + fpar 7) * U + (1 + 1 / fpar 7) * D1x)
    (N0 : 0 ≤ N) (O : N - 0.98 * D1 ≤ Nmax → ∃ R ≤ kk0 + kk1 * D1 + kk2 * D2, ∀ ν > 0, (1 - ν) * (cc0 / 2 * D1) - (1 / ν - 1) * R ≤ G ∧ G ≤ (1 + ν) * (cc0 / 2 * D1) + (1 + 1 / ν) * R) : lower ≤ u ∧ u ≤ upper := by
  obtain ⟨-, -, -, t2, k0, r2⟩ := F.eps; obtain ⟨fp, -, f4, n0, n1⟩ := F.fin
  --> t2 : 0 < th2;  k0 : 0 < kU;  r2 : 2 ≤ rU;  fp : ∀ i < 10, 0 < fpar i;  f4 : fpar 4 < 1;  n0 : 0 ≤ nn0
  --> n1 : nn0 ≤ 1
  have c0 := cc0_pos F; have ap := c0.trans_le a0; have am := ap.trans_le a1
  --> c0 : 0 < cc0;  ap : 0 < a;  am : 0 < amax
  have s0 : 0 ≤ sg0 := Real.sqrt_nonneg _
  have s1 : 0 ≤ sg1 := Real.sqrt_nonneg _
  have ke0 : 0 ≤ ke := by have := sub_pos.2 F.dm3; unfold ke; /-> this : 0 < th3 - dm  ⊢ 0 ≤ kq ^ 2 / (4 * th2) + kd ^ 2 / (4 * (th3 - dm)) -/ positivity
  have yl : y ≤ sg0 + √ke := by by_contra! k; /-> k : sg0 + √ke < y  ⊢ False -/ nlinarith only [k, Y, Real.sq_sqrt ke0, Real.sqrt_nonneg ke, s0, mul_nonneg k0.le U0]
  rw [abs_le] at gl; have ab := abs_le.1 (le_refl |SS 3 0 - nn0 * SS 0 0|)
  --> gl : -(lin + sg1 * y) ≤ g ∧ g ≤ lin + sg1 * y
  --> ab : -|SS 3 0 - nn0 * SS 0 0| ≤ SS 3 0 - nn0 * SS 0 0 ∧ SS 3 0 - nn0 * SS 0 0 ≤ |SS 3 0 - nn0 * SS 0 0|
  have m0 := mul_le_mul_of_nonneg_left d0 n0; have m1 := mul_le_mul_of_nonneg_left d1 n0
  --> m0 : nn0 * D1 ≤ nn0 * dd;  m1 : nn0 * dd ≤ nn0 * (D1 + D2)
  have Ll : -lmax ≤ N - nn0 * a ∧ N - nn0 * a ≤ lmax := by
    rw [L, lmax]; /-> ⊢ -(2 * (lin + sg1 * (sg0 + √ke)) + |SS 3 0 - nn0 * SS 0 0| + Umax) ≤ 2 * g - (SS 3 0 - nn0 * SS 0 0) + D1 + 2 * D2 - nn0 * dd ∧ 2 * g - (SS 3 0 - nn0 * SS 0 0) + D1 + 2 * D2 - nn0 * dd ≤ 2 * (lin + sg1 * (sg0 + √ke)) + |SS 3 0 - nn0 * SS 0 0| + Umax -/ constructor <;> linarith only [gl.1, gl.2, ab.1, ab.2, mul_le_mul_of_nonneg_left yl s1, b0, mul_le_mul_of_nonneg_right r2 p2, p1, p2, m0, m1, mul_nonneg n0 p1, mul_le_mul_of_nonneg_right n1 (add_nonneg p1 p2)]
  obtain ⟨R, Rl, GG⟩ := O (by
    --> ⊢ N - 0.98 * D1 ≤ Nmax
    have r0 : 0 < rU := by linarith only [r2]
    have e := congrArg (fun x => x * D2) (div_mul_cancel₀ 2 r0.ne'); have q : 0 ≤ 2 / rU := by positivity
    --> e : 2 / rU * rU * D2 = 2 * D2
    rw [Nmax, lmax]; generalize 2 / rU = w at e q ⊢; beta_reduce at e
    --> w : ℝ;  e : w * rU * D2 = 2 * D2;  q : 0 ≤ w
    --> ⊢ N - 0.98 * D1 ≤ nn0 * amax + (2 * (lin + sg1 * (sg0 + √ke)) + |SS 3 0 - nn0 * SS 0 0| + Umax) - Umax + (2e-2 + w) * Umax
    have m := mul_le_mul_of_nonneg_left b0 q
    --> m : w * (D1 + rU * D2) ≤ w * Umax
    linarith only [L, e, m, b0, gl.2, ab.1, mul_le_mul_of_nonneg_left yl s1, m0, mul_nonneg n0 p1, mul_nonneg q p1, mul_nonneg r0.le p2, mul_le_mul_of_nonneg_left a1 n0])
  --> R : ℝ;  Rl : R ≤ kk0 + kk1 * D1 + kk2 * D2
  --> GG : ∀ ν > 0, (1 - ν) * (cc0 / 2 * D1) - (1 / ν - 1) * R ≤ G ∧ G ≤ (1 + ν) * (cc0 / 2 * D1) + (1 + 1 / ν) * R
  have sd : ∀ c > 0, c * U + 8 * (lin + sg1 * y) + 4 * |SS 3 0 - nn0 * SS 0 0| ≤ side (c / kU) := fun c h => by
    --> c : ℝ;  h : c > 0  ⊢ c * U + 8 * (lin + sg1 * y) + 4 * |SS 3 0 - nn0 * SS 0 0| ≤ side (c / kU)
    have p := div_pos h k0; conv_lhs => rw [← div_mul_cancel₀ c k0.ne']
    --> p : 0 < c / kU  ⊢ c / kU * kU * U + 8 * (lin + sg1 * y) + 4 * |SS 3 0 - nn0 * SS 0 0| ≤ side (c / kU)
    generalize c / kU = c at p ⊢; rw [side]
    --> h : c✝ > 0;  p : 0 < c
    --> ⊢ c * kU * U + 8 * (lin + sg1 * y) + 4 * |SS 3 0 - nn0 * SS 0 0| ≤ (c * sg0 + 8 * sg1) ^ 2 / (4 * c) + c * ke + 8 * lin + 4 * |SS 3 0 - nn0 * SS 0 0|
    linarith only [am_w (show 0 < 4 * c by positivity) (y / 2) (c * sg0 + 8 * sg1), mul_le_mul_of_nonneg_left Y p.le]
  have f5 := fp 5 (by omega); have f6 := fp 6 (by omega); have f7 := fp 7 (by omega); have f8 := fp 8 (by omega); have f9 := fp 9 (by omega); have f40 := fp 4 (by omega)
  --> f5 : 0 < fpar 5;  f6 : 0 < fpar 6;  f7 : 0 < fpar 7;  f8 : 0 < fpar 8;  f9 : 0 < fpar 9
  --> f40 : 0 < fpar 4
  have up : 4 * (N - nn0 * a) - 8 * G / a ≤ |Bu| := by
    have q : 0 ≤ 1 / fpar 4 - 1 := sub_nonneg.2 (one_le_one_div f40 f4.le)
    have g1 := (div_le_div_of_nonneg_right ((sub_le_sub_left (mul_le_mul_of_nonneg_left Rl q) _).trans (GG _ f40).1) am.le).trans (div_le_div_of_nonneg_left G0 ap a1)
    --> g1 : ((1 - fpar 4) * (cc0 / 2 * D1) - (1 / fpar 4 - 1) * (kk0 + kk1 * D1 + kk2 * D2)) / amax ≤ G / a
    have g2 := mul_le_mul_of_nonneg_right F.f8.1 p1; have g3 := mul_le_mul_of_nonneg_right F.f8.2 p2
    --> g2 : (4 - 4 * nn0 - 4 * (1 - fpar 4) * cc0 / amax + 8 * (1 / fpar 4 - 1) * kk1 / amax) * D1 ≤ fpar 8 * D1
    --> g3 : (8 + 8 * (1 / fpar 4 - 1) * kk2 / amax) * D2 ≤ fpar 8 * rU * D2
    refine le_trans ?_ (le_abs_self _); have := sd (fpar 8 * (1 + fpar 6)) (by positivity); rw [Bu, L]; generalize side _ = w at this ⊢
    --> w : ℝ;  this : fpar 8 * (1 + fpar 6) * U + 8 * (lin + sg1 * y) + 4 * |SS 3 0 - nn0 * SS 0 0| ≤ w
    --> ⊢ 4 * (2 * g - (SS 3 0 - nn0 * SS 0 0) + D1 + 2 * D2 - nn0 * dd) - 8 * G / a ≤ w + fpar 8 * (1 + 1 / fpar 6) * Ux + 8 * (1 / fpar 4 - 1) * kk0 / amax
    have g4 := mul_le_mul_of_nonneg_left b1 f8.le
    --> g4 : fpar 8 * (D1 + rU * D2) ≤ fpar 8 * ((1 + fpar 6) * U + (1 + 1 / fpar 6) * Ux)
    simp only [div_eq_mul_inv _ amax, div_eq_mul_inv _ a] at g1 g2 g3 ⊢; /-> g1 : ((1 - fpar 4) * (cc0 / 2 * D1) - (1 / fpar 4 - 1) * (kk0 + kk1 * D1 + kk2 * D2)) * amax⁻¹ ≤ G * a⁻¹;  g2 : (4 - 4 * nn0 - 4 * (1 - fpar 4) * cc0 * amax⁻¹ + 8 * (1 / fpar 4 - 1) * kk1 * amax⁻¹) * D1 ≤ fpar 8 * D1;  g3 : (8 + 8 * (1 / fpar 4 - 1) * kk2 * amax⁻¹) * D2 ≤ fpar 8 * rU * D2  ⊢ … - 8 * G * a⁻¹ ≤ w + fpar 8 * (1 + 1 / fpar 6) * Ux + 8 * (1 / fpar 4 - 1) * kk0 * amax⁻¹ -/ linarith only [g1, g2, g3, g4, this, gl.2, ab.1, m0]
  have lw : -|Bl| ≤ 4 * (N - nn0 * a) - 8 * G / a := by
    have g1 := (div_le_div_of_nonneg_left G0 c0 a0).trans (div_le_div_of_nonneg_right ((GG _ f5).2.trans (add_le_add le_rfl (mul_le_mul_of_nonneg_left Rl (by positivity)))) c0.le)
    --> g1 : G / a ≤ ((1 + fpar 5) * (cc0 / 2 * D1) + (1 + 1 / fpar 5) * (kk0 + kk1 * D1 + kk2 * D2)) / cc0
    rw [add_div, show (1 + fpar 5) * (cc0 / 2 * D1) / cc0 = (1 + fpar 5) * D1 / 2 by field_simp] at g1
    --> g1 : G / a ≤ (1 + fpar 5) * D1 / 2 + (1 + 1 / fpar 5) * (kk0 + kk1 * D1 + kk2 * D2) / cc0
    have g2 := mul_le_mul_of_nonneg_right F.f9.1 p1; have g3 := mul_le_mul_of_nonneg_right F.f9.2 p2
    --> g2 : (4 * nn0 + 4 * fpar 5 + 8 * (1 + 1 / fpar 5) * kk1 / cc0) * D1 ≤ fpar 9 * D1
    --> g3 : (4 * nn0 + 8 * (1 + 1 / fpar 5) * kk2 / cc0) * D2 ≤ 8 * D2
    refine le_trans (neg_le_neg (le_abs_self _)) ?_; have := sd (fpar 9 * (1 + fpar 7)) (by positivity); rw [Bl, L]; generalize side _ = w at this ⊢
    --> w : ℝ;  this : fpar 9 * (1 + fpar 7) * U + 8 * (lin + sg1 * y) + 4 * |SS 3 0 - nn0 * SS 0 0| ≤ w
    --> ⊢ -(w + fpar 9 * (1 + 1 / fpar 7) * D1x + 8 * (1 + 1 / fpar 5) * kk0 / cc0) ≤ 4 * (2 * g - (SS 3 0 - nn0 * SS 0 0) + D1 + 2 * D2 - nn0 * dd) - 8 * G / a
    have g4 := mul_le_mul_of_nonneg_left b2 f9.le
    --> g4 : fpar 9 * D1 ≤ fpar 9 * ((1 + fpar 7) * U + (1 + 1 / fpar 7) * D1x)
    simp only [div_eq_mul_inv _ cc0, div_eq_mul_inv _ a] at g1 g2 g3 ⊢; /-> g1 : G * a⁻¹ ≤ (1 + fpar 5) * D1 / 2 + (1 + 1 / fpar 5) * (kk0 + kk1 * D1 + kk2 * D2) * cc0⁻¹;  g2 : (4 * nn0 + 4 * fpar 5 + 8 * (1 + 1 / fpar 5) * kk1 * cc0⁻¹) * D1 ≤ fpar 9 * D1;  g3 : (4 * nn0 + 8 * (1 + 1 / fpar 5) * kk2 * cc0⁻¹) * D2 ≤ 8 * D2  ⊢ -(w + fpar 9 * (1 + 1 / fpar 7) * D1x + 8 * (1 + 1 / fpar 5) * kk0 * cc0⁻¹) ≤ … - 8 * G * a⁻¹ -/ linarith only [g1, g2, g3, g4, this, gl.1, ab.2, m1]
  have l0 : 0 ≤ lmax := by linarith only [Ll.1, Ll.2]
  have dv : ∀ {x w : ℝ}, x ≤ w → 0 ≤ w → x / a ≤ w / cc0 := fun h k => div_le_div₀ k h c0 a0
  have x1 := dv up (abs_nonneg _); have x2 := dv (neg_le.1 lw) (abs_nonneg _); have x3 := dv Ll.2 l0; have x4 := dv (neg_le.1 Ll.1) l0
  --> x1 : (4 * (N - nn0 * a) - 8 * G / a) / a ≤ |Bu| / cc0
  --> x2 : -(4 * (N - nn0 * a) - 8 * G / a) / a ≤ |Bl| / cc0;  x3 : (N - nn0 * a) / a ≤ lmax / cc0
  --> x4 : -(N - nn0 * a) / a ≤ lmax / cc0
  rw [neg_div] at x2 x4; rw [sub_div, mul_div_cancel_right₀ _ ap.ne'] at x3 x4
  --> x2 : -((4 * (N - nn0 * a) - 8 * G / a) / a) ≤ |Bl| / cc0;  x3 : N / a - nn0 ≤ lmax / cc0
  --> x4 : -(N / a - nn0) ≤ lmax / cc0
  have y1 := pow_le_pow_left₀ (le_max_right _ _) (max_le (show nn0 - lmax / cc0 ≤ N / a by linarith only [x4]) (div_nonneg N0 ap.le)) 2
  --> y1 : max (nn0 - lmax / cc0) 0 ^ 2 ≤ (N / a) ^ 2
  have y2 := pow_le_pow_left₀ (div_nonneg N0 ap.le) (show N / a ≤ nn0 + lmax / cc0 by linarith only [x3]) 2
  --> y2 : (N / a) ^ 2 ≤ (nn0 + lmax / cc0) ^ 2
  have z1 := div_le_div_of_nonneg_right S0 (sq_nonneg a); have z2 := div_le_div_of_nonneg_right S1 (sq_nonneg a)
  --> z1 : N ^ 2 / 2 / a ^ 2 ≤ S / a ^ 2;  z2 : S / a ^ 2 ≤ 2 * N ^ 2 / a ^ 2
  rw [div_right_comm, ← div_pow] at z1; rw [mul_div_assoc, ← div_pow] at z2
  --> z1 : (N / a) ^ 2 / 2 ≤ S / a ^ 2;  z2 : S / a ^ 2 ≤ 2 * (N / a) ^ 2
  rw [show u = 4 * nn0 + (4 * (N - nn0 * a) - 8 * G / a) / a - S / a ^ 2 by rw [u_eq]; field_simp; ring, lower, upper]
  --> ⊢ 4 * nn0 - |Bl| / cc0 - 2 * (nn0 + lmax / cc0) ^ 2 ≤ 4 * nn0 + (4 * (N - nn0 * a) - 8 * G / a) / a - S / a ^ 2 ∧ 4 * nn0 + (4 * (N - nn0 * a) - 8 * G / a) / a - S / a ^ 2 ≤ 4 * nn0 + |Bu| / cc0 - max (nn0 - lmax / cc0) 0 ^ 2 / 2
  constructor <;> linarith only [x1, x2, y1, y2, z1, z2]

variable {n : ℕ} {b : ℕ → S1} (hb : Ex n b) {τ : ℕ → V2} (D : ∀ j < NJ, PDat n b j (τ j))
include hb

lemma phi_ref : 4 * M4 (phi 0) 0 1 0 1 ^ 2 = cc0 := by
  have m : mo 0 + mo 1 + mo 0 + mo 1 = 64 := by by_contra h; have := cc0_pos F; /-> h : ¬mo 0 + mo 1 + mo 0 + mo 1 = 64;  this : 0 < cc0  ⊢ False -/ simp [cc0, phi_zero (sx_zero h)] at this
  have := F.dims.1; /-> this : 2 ≤ NO -/ rw [M4, if_pos ⟨by omega, by omega, by omega, by omega, m⟩, cc0]

lemma phi_sums : (∀ t, Dt n (M4 (phi t)) (M4 (phi t)) = SS 0 t) ∧ DW n (fun k => k) (M4 (phi 0)) (M4 (phi 0)) = SS 3 0 ∧ Dt n (M4 (phi 0)) (M4 (phi 1)) = SS 3 1 ∧
    DW n (fun k => if k = 0 then 0 else 1) (M4 (phi 0)) (M4 (phi 0)) = SS 4 0 + SS 4 1 := by
  simp only [SS_eq F hb, ← S4_add, Dt_eq, DW_eq]; refine ⟨fun t => ?_, ?_, ?_, ?_⟩ <;> refine S4_congr fun p q r s => ?_ <;> by_cases o : ok4 p q r s <;> simp [M4, o, ssf, sq, mul_left_comm]
  --> p q r s : ℕ;  o : ok4 p q r s
  --> ⊢ (if nv p q r s = 0 then 0 else phi 0 p q r s * phi 0 p q r s) = (if nv p q r s = 1 then phi 0 p q r s * phi 0 p q r s else 0) + if 1 < nv p q r s then phi 0 p q r s * phi 0 p q r s else 0
  split_ifs <;> first | omega | simp

lemma phi_OV : OV n (gam n (M4 (phi 0)) (M4 (phi 0))) = ∑ o ∈ range 2, ∑ v ∈ range NO, if v < 2 then 0 else GOV o v ^ 2 := by
  have t := F.dims.1
  --> t : 2 ≤ NO
  have g : ∀ o < NO, ∀ v, gam n (M4 (phi 0)) (M4 (phi 0)) o v = if v < NO then GOV o v else 0 := fun o ho v => by
    --> o : ℕ;  ho : o < NO;  v : ℕ  ⊢ gam n (M4 (phi 0)) (M4 (phi 0)) o v = if v < NO then GOV o v else 0
    split_ifs with hv
    swap; /-> hv : ¬v < NO  ⊢ gam n (M4 (phi 0)) (M4 (phi 0)) o v = 0 -/ simp [gam, M4, ok4, hv, S3]
    --> hv : v < NO  ⊢ gam n (M4 (phi 0)) (M4 (phi 0)) o v = GOV o v
    rw [gam, GOV]; split_ifs with e
    swap
    --> e : ¬mo o = mo v  ⊢ (2 * S3 n fun q r s => M4 (phi 0) o q r s * M4 (phi 0) v q r s) = 0
    · simp [S3, show ∀ q r s, M4 (phi 0) o q r s * M4 (phi 0) v q r s = 0 from fun q r s => by simp only [M4]; /-> q r s : ℕ  ⊢ ((if ok4 o q r s then phi 0 o q r s else 0) * if ok4 v q r s then phi 0 v q r s else 0) = 0 -/ split_ifs with a c <;> first | (unfold ok4 at a c; omega) | simp]
    --> e : mo o = mo v
    --> ⊢ (2 * S3 n fun q r s => M4 (phi 0) o q r s * M4 (phi 0) v q r s) = 2 * ∑ q ∈ range NO, ∑ r ∈ range NO, ∑ i ∈ range (cn (m4 o q r)), phi 0 o q r (st (m4 o q r) + i) * phi 0 v q r (st (m4 o q r) + i)
    rw [S3, S2_sum, ← S2, ← S2_cut hb.le]; congr 1; refine S2_congr fun q _ r _ => ?_
    --> q : ℕ;  x✝¹ : q < n;  r : ℕ;  x✝ : r < n
    --> ⊢ ∑ q_1 ∈ range n, (fun r s => …) r q_1 = if q < NO ∧ r < NO then … else 0
    split_ifs with c
    swap; /-> c : ¬(q < NO ∧ r < NO)  ⊢ ∑ q_1 ∈ range n, (fun r s => M4 (phi 0) o q r s * M4 (phi 0) v q r s) r q_1 = 0 -/ exact sum_eq_zero fun s _ => mul_eq_zero_of_left (if_neg fun k => c ⟨k.2.1, k.2.2.1⟩) _
    --> c : q < NO ∧ r < NO
    --> ⊢ ∑ q_1 ∈ range n, (fun r s => M4 (phi 0) o q r s * M4 (phi 0) v q r s) r q_1 = ∑ i ∈ range (cn (m4 o q r)), phi 0 o q r (st (m4 o q r) + i) * phi 0 v q r (st (m4 o q r) + i)
    rw [← sum_blk F (by unfold m4; omega) (fun s => phi 0 o q r s * phi 0 v q r s) fun s _ k => by rw [phi_zero (sx_zero (by unfold m4 at k; omega)), zero_mul], ← sum_cut hb.le]
    --> ⊢ … = ∑ i ∈ range n, if i < NO then phi 0 o q r i * phi 0 v q r i else 0
    refine sum_congr rfl fun s _ => ?_
    --> s : ℕ;  x✝ : s ∈ range n
    --> ⊢ (fun r s => M4 (phi 0) o q r s * M4 (phi 0) v q r s) r s = if s < NO then phi 0 o q r s * phi 0 v q r s else 0
    by_cases k : mo o + mo q + mo r + mo s = 64
    --> k : mo o + mo q + mo r + mo s = 64
    · by_cases l : s < NO <;> simp [M4, ok4, ← e, k, ho, hv, c, l]
    --> k : ¬mo o + mo q + mo r + mo s = 64
    · simp [M4, phi_zero (sx_zero k)]
  simp only [OV, g 0 (by omega), g 1 (by omega), sum_range_succ, sum_range_zero, ← sum_cut hb.le, sum2 (t.trans hb.le)]; simp [sum_add_distrib]

include D

lemma NH_le {t : ℕ} (ht : t < 2) : nm (N4 n b) (M4 (phi t) + Sy (tl0 τ t)) ≤ NH t := by
  refine ((N4_ps F n b).add _ _).trans (add_le_add (Real.sqrt_le_sqrt (le_of_eq ?_)) (Real.sqrt_le_sqrt ?_))
  --> ⊢ ((N4 n b) (M4 (phi t))) (M4 (phi t)) = 4 * (cN * SS 0 t + SS 1 t)
  · rw [N4_eq hb.toFam (phi_pau t).M4, (phi_sums F hb).1, D1o_1, SS_eq F hb 1]; congr 2; refine S4_congr fun p q r s => ?_
    --> p q r s : ℕ
    --> ⊢ M4 (phi t) p q r s * ∑ i ∈ range n, ((q1 Tp) (b p)) (b i) * M4 (phi t) i q r s = M4 (ssf 1 t) p q r s
    by_cases o : ok4 p q r s
    swap; /-> o : ¬ok4 p q r s -/ simp [M4, o]
    --> o : ok4 p q r s
    rw [M4.eq_1 (ssf _ _), if_pos o, ssf, if_neg one_ne_zero, if_pos rfl, hphi_eq F 1 t o, ← sum_cut hb.le]; refine congrArg₂ _ (if_pos o) (sum_congr rfl fun i _ => ?_)
    --> i : ℕ;  x✝ : i ∈ range n
    --> ⊢ ((q1 Tp) (b p)) (b i) * M4 (phi t) i q r s = if i < NO then HT 1 p i * M4 (phi t) i q r s else 0
    split_ifs with h
    --> h : i < NO  ⊢ ((q1 Tp) (b p)) (b i) * M4 (phi t) i q r s = HT 1 p i * M4 (phi t) i q r s
    · rw [hb.eq p o.1, hb.eq i h, OM_1 F (ltA F o.1) (ltA F h)]; /-> ⊢ OM 1 p i * M4 (phi t) i q r s = HT 1 p i * M4 (phi t) i q r s -/ rfl
    --> h : ¬i < NO  ⊢ ((q1 Tp) (b p)) (b i) * M4 (phi t) i q r s = 0
    · simp [M4, ok4, h]
  --> ⊢ ((N4 n b) (Sy (tl0 τ t))) (Sy (tl0 τ t)) ≤ 4 * (cN * TN t 0 + TN t 1)
  · rw [N4_eq hb.toFam (Sy_pau _), ← D1o_0 hb.toFam]
    --> ⊢ 4 * (cN * ((D1o n b 0) (Sy (tl0 τ t))) (Sy (tl0 τ t)) + ((D1o n b 1) (Sy (tl0 τ t))) (Sy (tl0 τ t))) ≤ 4 * (cN * TN t 0 + TN t 1)
    linarith only [mul_le_mul_of_nonneg_left (TN_le F hb D ht (o := 0) (by omega)) (cN_pos F).le, TN_le F hb D ht (o := 1) (by omega)]

lemma tl_ref : Sy (tl0 τ 0) 0 1 0 1 = 0 := by have := F.dims.1; apply tl_zero F hb D <;> omega

omit D in
lemma ref_le {z : V4} (h : Pau 1 z) (e : z 0 1 0 1 = M4 (phi 0) 0 1 0 1) : Dt n z z = cc0 + DW n (fun k => if k = 0 then 0 else 1) z z ∧ cc0 ≤ Dt n z z := by
  have : Dt n z z = cc0 + DW n (fun k => if k = 0 then 0 else 1) z z := by
    rw [← phi_ref F hb, ← e, ← (OV_ref (F.dims.1.trans hb.le) h h).2, DW_eq, DW_eq, ← S4_add, Dt_eq]; /-> ⊢ (S4 n fun p q r s => z p q r s * z p q r s) = S4 n fun p q r s => (if nv p q r s = 0 then 1 else 0) * (z p q r s * z p q r s) + (if nv p q r s = 0 then 0 else 1) * (z p q r s * z p q r s) -/ exact S4_congr fun p q r s => by split_ifs <;> ring
  exact ⟨this, this ▸ le_add_of_nonneg_right ((DW_ps n fun k => by positivity).pos z)⟩

lemma en_abs : |Hh n b (M4 (phi 0) + Sy (tl0 τ 0)) (M4 (phi 0) + Sy (tl0 τ 0))| ≤ rphi 0 + rtail 0 := by
  have a := res_first F hb two_pos D; have c := res_tail F hb two_pos D
  --> a : |Res n b τ 0 (M4 (phi 0))| ≤ rphi 0;  c : |Res n b τ 0 (Sy (tl0 τ 0))| ≤ rtail 0
  rw [Res_eq hb _ _ (phi_pau 0).M4, Nat.cast_zero, zero_mul, sub_zero] at a; rw [Res_eq hb _ _ (Sy_pau _), Nat.cast_zero, zero_mul, sub_zero] at c
  --> a : |((Hh n b) (M4 (phi 0))) (M4 (phi 0) + Sy (tl0 τ 0))| ≤ rphi 0
  --> c : |((Hh n b) (Sy (tl0 τ 0))) (M4 (phi 0) + Sy (tl0 τ 0))| ≤ rtail 0
  rw [map_add (Hh n b), LinearMap.add_apply]; /-> ⊢ |((Hh n b) (M4 (phi 0))) (M4 (phi 0) + Sy (tl0 τ 0)) + ((Hh n b) (Sy (tl0 τ 0))) (M4 (phi 0) + Sy (tl0 τ 0))| ≤ rphi 0 + rtail 0 -/ exact (abs_add_le _ _).trans (add_le_add a c)

lemma d_lower {d : ℝ} (V : ∀ z, Pau 1 z → -(eps * N4 n b z z) ≤ Hh n b z z + d * Dt n z z) : 0 ≤ dm ∧ -dm ≤ d := by
  have P := (phi_pau 0).M4.add (Sy_pau (tl0 τ 0))
  --> P : Pau 1 (M4 (phi 0) + Sy (tl0 τ 0))
  have a := (ref_le F hb P (by simp [tl_ref F hb D])).2; have e := en_abs F hb D; have c0 := cc0_pos F; have e0 := (tiny_pos.trans (eps_gt F)).le
  --> a : cc0 ≤ ((Dt n) (M4 (phi 0) + Sy (tl0 τ 0))) (M4 (phi 0) + Sy (tl0 τ 0))
  --> e : |((Hh n b) (M4 (phi 0) + Sy (tl0 τ 0))) (M4 (phi 0) + Sy (tl0 τ 0))| ≤ rphi 0 + rtail 0
  --> c0 : 0 < cc0;  e0 : 0 ≤ eps
  have z : 0 ≤ dm := by have := (abs_nonneg _).trans e; unfold dm; /-> this : 0 ≤ rphi 0 + rtail 0  ⊢ 0 ≤ (rphi 0 + rtail 0 + sg0 ^ 2 + 2 * eps * NH 0 ^ 2) / cc0 -/ positivity
  refine ⟨z, ?_⟩; by_contra! k
  --> k : d < -dm  ⊢ False
  have m : dm * cc0 = _ := div_mul_cancel₀ _ c0.ne'
  --> m : dm * cc0 = rphi 0 + rtail 0 + sg0 ^ 2 + 2 * eps * NH 0 ^ 2
  linarith only [V _ P, (abs_le.1 e).2, mul_le_mul_of_nonneg_left ((N4_ps F n b).le_sq (NH_le F hb D two_pos)) e0, mul_lt_mul_of_pos_right k (c0.trans_le a), mul_le_mul_of_nonneg_left a z, m, sq_nonneg sg0, mul_nonneg e0 (sq_nonneg (NH 0))]

omit F D in
lemma Dt_N4 (z : V4) : 4 * cN * Dt n z z ≤ N4 n b z z := by rw [N4, LinearMap.compl₁₂_apply, QQ_eq, t4_ip hb.toFam]; /-> ⊢ 4 * cN * ((Dt n) z) z ≤ 4 * cN * ((Dt n) z) z + (T4 ((t4 n b) z)) ((t4 n b) z) -/ exact le_add_of_nonneg_right (T4_ps.pos _)

omit hb D in
lemma wU_ps : PS (DW n wU) := DW_ps n fun k => by have := F.eps.2.2.2.2.2; unfold wU; /-> this : 2 ≤ rU  ⊢ 0 ≤ if k < 2 then ↑k else rU * ↑k / 2 -/ positivity

lemma err_bound {d : ℝ} (dl : 0 ≤ dm ∧ -dm ≤ d) {e : V4} (he : Pau 1 e) (e0 : e 0 1 0 1 = 0)
    (V : ∀ z, Pau 1 z → |Hh n b z (M4 (phi 0) + Sy (tl0 τ 0) + e) + d * Dt n z (M4 (phi 0) + Sy (tl0 τ 0) + e)| ≤ eps * nm (N4 n b) z * nm (N4 n b) (M4 (phi 0) + Sy (tl0 τ 0) + e)) :
    ∃ y, 0 ≤ y ∧ y ^ 2 + kU * DW n wU e e + th1 / 4 * N4 n b e e ≤ sg0 * y + ke ∧ |Res n b τ 1 e| ≤ sg1 * y ∧ |d| ≤ dm := by
  have P := (phi_pau 0).M4.add (Sy_pau (tl0 τ 0)); have Q := N4_ps F n b
  --> P : Pau 1 (M4 (phi 0) + Sy (tl0 τ 0));  Q : PS (N4 n b)
  obtain ⟨-, -, t1, t2, k0, -⟩ := F.eps
  --> t1 : 2 * eps < th1;  t2 : 0 < th2;  k0 : 0 < kU
  have ep := (tiny_pos.trans (eps_gt F)).le; have c0 := cc0_pos F; have cn : 0 < 4 * cN := by linarith only [cN_pos F]
  --> ep : 0 ≤ eps;  c0 : 0 < cc0
  obtain ⟨u0, r0⟩ := res_abs F hb (g := 0) (by omega) D he; obtain ⟨-, r1⟩ := res_abs F hb (g := 1) (by omega) D he
  --> u0 : 0 ≤ Use n b 0 e;  r0 : |Res n b τ (0 % 2) e| ≤ √(cost 0) * √(Use n b 0 e)
  --> r1 : |Res n b τ (1 % 2) e| ≤ √(cost 1) * √(Use n b 1 e)
  obtain ⟨y, y0, y1, y2, G⟩ : ∃ y, 0 ≤ y ∧ √(Use n b 0 e) ≤ y ∧ √(Use n b 1 e) ≤ y ∧ y ^ 2 + kU * DW n wU e e + th1 * N4 n b e e + th3 * Dt n e e ≤ Hh n b e e := by
    refine ⟨√(max (Use n b 0 e) (Use n b 1 e)), Real.sqrt_nonneg _, Real.sqrt_le_sqrt (le_max_left _ _), Real.sqrt_le_sqrt (le_max_right _ _), ?_⟩
    --> ⊢ √(max (Use n b 0 e) (Use n b 1 e)) ^ 2 + kU * ((DW n wU) e) e + th1 * ((N4 n b) e) e + th3 * ((Dt n) e) e ≤ ((Hh n b) e) e
    rw [Real.sq_sqrt (u0.trans (le_max_left _ _))]; /-> ⊢ max (Use n b 0 e) (Use n b 1 e) + kU * ((DW n wU) e) e + th1 * ((N4 n b) e) e + th3 * ((Dt n) e) e ≤ ((Hh n b) e) e -/ rcases max_choice (Use n b 0 e) (Use n b 1 e) with k | k <;> rw [k] <;> exact gap F hb he e0 (by omega)
  replace r0 : |Res n b τ 0 e| ≤ sg0 * y := r0.trans (mul_le_mul_of_nonneg_left y1 (Real.sqrt_nonneg _))
  rw [Res_eq hb _ _ he, Nat.cast_zero, zero_mul, sub_zero] at r0
  --> r0 : |((Hh n b) e) (M4 (phi 0) + Sy (tl0 τ 0))| ≤ sg0 * y
  have en := en_abs F hb D; have nh := NH_le F hb D two_pos
  --> en : |((Hh n b) (M4 (phi 0) + Sy (tl0 τ 0))) (M4 (phi 0) + Sy (tl0 τ 0))| ≤ rphi 0 + rtail 0
  --> nh : nm (N4 n b) (M4 (phi 0) + Sy (tl0 τ 0)) ≤ NH 0
  have a := (ref_le F hb (P.add he) (by simp [tl_ref F hb D, e0])).2
  --> a : cc0 ≤ ((Dt n) (M4 (phi 0) + Sy (tl0 τ 0) + e)) (M4 (phi 0) + Sy (tl0 τ 0) + e)
  have ov : |Dt n e (M4 (phi 0) + Sy (tl0 τ 0))| ≤ √(Dt n e e) * (√(SS 4 0 + SS 4 1) + √(TN 0 0)) := by
    have k : ∀ z, Dt n e z = DW n (fun k => if k = 0 then 0 else 1) e z := fun z => S4_congr fun p q r s => by dsimp only; /-> z : V4;  p q r s : ℕ  ⊢ 1 * (e p q r s * z p q r s) = (if nv p q r s = 0 then 0 else 1) * (e p q r s * z p q r s) -/ split_ifs with h <;> simp [he.ref e0 (p := p) (q := q) (r := r) (s := s), h]
    rw [map_add, mul_add]; refine (abs_add_le _ _).trans (add_le_add ?_ (((Dt_ps n).cs _ _).trans (mul_le_mul_of_nonneg_left (Real.sqrt_le_sqrt ?_) (Real.sqrt_nonneg _))))
    --> ⊢ |((Dt n) e) (M4 (phi 0))| ≤ √(((Dt n) e) e) * √(SS 4 0 + SS 4 1)
    · rw [k, k, ← (phi_sums F hb).2.2.2]; /-> ⊢ |((DW n fun k => if k = 0 then 0 else 1) e) (M4 (phi 0))| ≤ √(((DW n fun k => if k = 0 then 0 else 1) e) e) * √(((DW n fun k => if k = 0 then 0 else 1) (M4 (phi 0))) (M4 (phi 0))) -/ exact (DW_ps n fun k => by positivity).cs _ _
    --> ⊢ ((Dt n) (Sy (tl0 τ 0))) (Sy (tl0 τ 0)) ≤ TN 0 0
    · rw [← D1o_0 hb.toFam]; /-> ⊢ ((D1o n b 0) (Sy (tl0 τ 0))) (Sy (tl0 τ 0)) ≤ TN 0 0 -/ exact TN_le F hb D two_pos (by omega)
  generalize M4 (phi 0) + Sy (tl0 τ 0) = f at *
  --> f : V4
  --> V : ∀ (z : V4), Pau 1 z → |((Hh n b) z) (f + e) + d * ((Dt n) z) (f + e)| ≤ eps * nm (N4 n b) z * nm (N4 n b) (f + e)
  --> P : Pau 1 f;  r0 : |((Hh n b) e) f| ≤ sg0 * y;  en : |((Hh n b) f) f| ≤ rphi 0 + rtail 0
  --> nh : nm (N4 n b) f ≤ NH 0;  a : cc0 ≤ ((Dt n) (f + e)) (f + e)
  --> ov : |((Dt n) e) f| ≤ √(((Dt n) e) e) * (√(SS 4 0 + SS 4 1) + √(TN 0 0))
  have ns := (Q.add f e).trans (add_le_add nh le_rfl); have n0 := nm_nonneg (B := N4 n b) e
  --> ns : nm (N4 n b) (f + e) ≤ NH 0 + nm (N4 n b) e;  n0 : 0 ≤ nm (N4 n b) e
  have U0 := mul_nonneg k0.le ((wU_ps F (n := n)).pos e)
  --> U0 : 0 ≤ kU * ((DW n wU) e) e
  have de := Dt_N4 hb e; rw [← Q.sq] at G de
  --> G : y ^ 2 + kU * ((DW n wU) e) e + th1 * nm (N4 n b) e ^ 2 + th3 * ((Dt n) e) e ≤ ((Hh n b) e) e
  --> de : 4 * cN * ((Dt n) e) e ≤ nm (N4 n b) e ^ 2
  have du : |d| ≤ dm := by
    refine abs_le.2 ⟨dl.2, ?_⟩; by_contra! k
    --> k : dm < d  ⊢ False
    have v := (le_abs_self _).trans (V _ (P.add he))
    --> v : ((Hh n b) (f + e)) (f + e) + d * ((Dt n) (f + e)) (f + e) ≤ eps * nm (N4 n b) (f + e) * nm (N4 n b) (f + e)
    rw [show Hh n b (f + e) (f + e) = Hh n b f f + 2 * Hh n b e f + Hh n b e e by simp only [map_add, LinearMap.add_apply, Hh_symm n b f e]; ring] at v
    --> v : ((Hh n b) f) f + 2 * ((Hh n b) e) f + ((Hh n b) e) e + d * ((Dt n) (f + e)) (f + e) ≤ …
    have m : dm * cc0 = _ := div_mul_cancel₀ _ c0.ne'
    --> m : dm * cc0 = rphi 0 + rtail 0 + sg0 ^ 2 + 2 * eps * NH 0 ^ 2
    linarith only [v, m, mul_lt_mul_of_pos_right k (c0.trans_le a), mul_le_mul_of_nonneg_left a dl.1, (abs_le.1 en).1, (abs_le.1 r0).1, G, U0, mul_nonneg (dl.1.trans F.dm3.le) ((Dt_ps n).pos e), sq_nonneg (y - sg0),
      mul_le_mul_of_nonneg_left (pow_le_pow_left₀ (nm_nonneg _) ns 2) ep, mul_nonneg ep (sq_nonneg (NH 0 - nm (N4 n b) e)), mul_le_mul_of_nonneg_right t1.le (sq_nonneg (nm (N4 n b) e))]
  refine ⟨y, y0, ?_, r1.trans (mul_le_mul_of_nonneg_left y2 (Real.sqrt_nonneg _)), du⟩
  --> ⊢ y ^ 2 + kU * ((DW n wU) e) e + th1 / 4 * ((N4 n b) e) e ≤ sg0 * y + ke
  have v := ((le_abs_self _).trans (V _ he)).trans (mul_le_mul_of_nonneg_left ns (mul_nonneg ep n0))
  --> v : ((Hh n b) e) (f + e) + d * ((Dt n) e) (f + e) ≤ eps * nm (N4 n b) e * (NH 0 + nm (N4 n b) e)
  have w1 := (abs_le.1 ((abs_mul _ _).le.trans (mul_le_mul du ov (abs_nonneg _) dl.1))).1
  --> w1 : -(dm * (√(((Dt n) e) e) * (√(SS 4 0 + SS 4 1) + √(TN 0 0)))) ≤ d * ((Dt n) e) f
  have w2 := (abs_le.1 ((abs_mul _ _).le.trans (mul_le_mul du (abs_of_nonneg ((Dt_ps n).pos e)).le (abs_nonneg _) dl.1))).1
  --> w2 : -(dm * ((Dt n) e) e) ≤ d * ((Dt n) e) e
  have w3 := am_w (show 0 < 4 * th2 by positivity) (nm (N4 n b) e / 2) kq
  --> w3 : 2 * (nm (N4 n b) e / 2 * kq) ≤ kq ^ 2 / (4 * th2) + 4 * th2 * (nm (N4 n b) e / 2) ^ 2
  have w4 := am_w (show 0 < 4 * (th3 - dm) by linarith only [F.dm3]) (√(Dt n e e) / 2) kd
  --> w4 : 2 * (√(((Dt n) e) e) / 2 * kd) ≤ kd ^ 2 / (4 * (th3 - dm)) + 4 * (th3 - dm) * (√(((Dt n) e) e) / 2) ^ 2
  rw [div_pow, Real.sq_sqrt ((Dt_ps n).pos e)] at w4; rw [ke]; generalize kq ^ 2 / (4 * th2) = i at w3 ⊢; generalize kd ^ 2 / (4 * (th3 - dm)) = j at w4 ⊢
  --> i : ℝ;  w3 : 2 * (nm (N4 n b) e / 2 * kq) ≤ i + 4 * th2 * (nm (N4 n b) e / 2) ^ 2;  j : ℝ
  --> w4 : 2 * (√(((Dt n) e) e) / 2 * kd) ≤ j + 4 * (th3 - dm) * (((Dt n) e) e / 2 ^ 2)
  --> ⊢ y ^ 2 + kU * ((DW n wU) e) e + th1 / 4 * ((N4 n b) e) e ≤ sg0 * y + (i + j)
  rw [th2, kq] at w3; rw [kd] at w4; rw [map_add, map_add] at v; rw [← Q.sq]
  --> v : ((Hh n b) e) f + ((Hh n b) e) e + d * (((Dt n) e) f + ((Dt n) e) e) ≤ …
  --> w3 : 2 * (nm (N4 n b) e / 2 * (eps * NH 0)) ≤ i + 4 * (th1 * 3 / 4 - eps) * (nm (N4 n b) e / 2) ^ 2
  --> w4 : 2 * (√(((Dt n) e) e) / 2 * (dm * (√(SS 4 0 + SS 4 1) + √(TN 0 0)))) ≤ …
  --> ⊢ y ^ 2 + kU * ((DW n wU) e) e + th1 / 4 * nm (N4 n b) e ^ 2 ≤ sg0 * y + (i + j)
  linarith only [v, w1, w2, w3, w4, G, (abs_le.1 r0).1]

lemma finite_main {d : ℝ} (dl : 0 ≤ dm ∧ -dm ≤ d) {Ψ : V4} (hΨ : Pau 1 Ψ) (r0 : Ψ 0 1 0 1 = M4 (phi 0) 0 1 0 1)
    (V : ∀ z, Pau 1 z → |Hh n b z Ψ + d * Dt n z Ψ| ≤ eps * nm (N4 n b) z * nm (N4 n b) Ψ) : lower ≤ uu n Ψ ∧ uu n Ψ ≤ upper := by
  have n2 := F.dims.1.trans hb.le; have P := (phi_pau 0).M4; have X := Sy_pau (tl0 τ 0); have x0 := tl_ref F hb D
  --> n2 : 2 ≤ n;  P : Pau 1 (M4 (phi 0));  X : Pau 1 (Sy (tl0 τ 0));  x0 : Sy (tl0 τ 0) 0 1 0 1 = 0
  obtain ⟨e, he, e0, eΨ⟩ : ∃ e, Pau 1 e ∧ e 0 1 0 1 = 0 ∧ Ψ = M4 (phi 0) + Sy (tl0 τ 0) + e := ⟨_, hΨ.sub (P.add X), by simp [r0, x0], by simp⟩
  obtain ⟨y, y0, Y, r1, du⟩ := err_bound F hb D dl he e0 (eΨ ▸ V)
  --> y : ℝ;  y0 : 0 ≤ y;  Y : y ^ 2 + kU * ((DW n wU) e) e + th1 / 4 * ((N4 n b) e) e ≤ sg0 * y + ke
  --> r1 : |Res n b τ 1 e| ≤ sg1 * y;  du : |d| ≤ dm
  obtain ⟨-, -, t1, -, k0, r2⟩ := F.eps; obtain ⟨fp, fs, -⟩ := F.fin; obtain ⟨s0, s1, s2, s3⟩ := phi_sums F hb
  --> t1 : 2 * eps < th1;  k0 : 0 < kU;  r2 : 2 ≤ rU;  fp : ∀ i < 10, 0 < fpar i
  --> fs : fpar 0 + fpar 1 + fpar 2 + fpar 3 ≤ 1
  --> s0 : ∀ (t : ℕ), ((Dt n) (M4 (phi t))) (M4 (phi t)) = SS 0 t
  --> s1 : ((DW n fun k => ↑k) (M4 (phi 0))) (M4 (phi 0)) = SS 3 0
  --> s2 : ((Dt n) (M4 (phi 0))) (M4 (phi 1)) = SS 3 1
  --> s3 : ((DW n fun k => if k = 0 then 0 else 1) (M4 (phi 0))) (M4 (phi 0)) = SS 4 0 + SS 4 1
  have ep := (tiny_pos.trans (eps_gt F)).le; have th : 0 < th1 := by linarith only [t1, ep]
  --> ep : 0 ≤ eps
  have W := wU_ps F (n := n); have W1 := DW_ps n (w := w_1) fun k => by unfold w_1; /-> W : PS (DW n wU);  k : ℕ  ⊢ 0 ≤ if k = 1 then 1 else 0 -/ positivity
  --> W : PS (DW n wU);  W1 : PS (DW n w_1)
  have W2 := DW_ps n (w := w_2) fun k => by unfold w_2; /-> k : ℕ  ⊢ 0 ≤ if k < 2 then 0 else ↑k / 2 -/ positivity
  --> W2 : PS (DW n w_2)
  have U0 := mul_nonneg k0.le (W.pos e); have N0 := mul_nonneg th.le ((N4_ps F n b).pos e)
  --> U0 : 0 ≤ kU * ((DW n wU) e) e;  N0 : 0 ≤ th1 * ((N4 n b) e) e
  have Uz : DW n wU e e ≤ Z0 / kU := by rw [le_div_iff₀ k0, Z0]; /-> ⊢ ((DW n wU) e) e * kU ≤ sg0 ^ 2 / 4 + ke -/ linarith only [Y, N0, sq_nonneg (y - sg0 / 2)]
  have Nz : N4 n b e e ≤ 4 * Z0 / th1 := by rw [le_div_iff₀ th, Z0]; /-> ⊢ ((N4 n b) e) e * th1 ≤ 4 * (sg0 ^ 2 / 4 + ke) -/ linarith only [Y, U0, sq_nonneg (y - sg0 / 2)]
  have wl : ∀ k, 0 < k → w_1 k ≤ 1 ∧ 1 ≤ 1 * w_1 k + 1 * w_2 k ∧ 1 ≤ wU k ∧ wU k ≤ k * (rU / 2) := fun k h => by
    --> k : ℕ;  h : 0 < k  ⊢ w_1 k ≤ 1 ∧ 1 ≤ 1 * w_1 k + 1 * w_2 k ∧ 1 ≤ wU k ∧ wU k ≤ ↑k * (rU / 2)
    rcases (by omega : k = 1 ∨ 2 ≤ k) with rfl | l
    --> h : 0 < 1  ⊢ w_1 1 ≤ 1 ∧ 1 ≤ 1 * w_1 1 + 1 * w_2 1 ∧ 1 ≤ wU 1 ∧ wU 1 ≤ ↑1 * (rU / 2)
    · simp [w_1, w_2, wU]; /-> ⊢ 1 ≤ rU / 2 -/ linarith only [r2]
    --> l : 2 ≤ k
    · have : (2:ℝ) ≤ k := by exact_mod_cast l
      simp only [w_1, w_2, wU, if_neg (show k ≠ 1 by omega), if_neg l.not_gt]; /-> ⊢ 0 ≤ 1 ∧ 1 ≤ 1 * 0 + 1 * (↑k / 2) ∧ 1 ≤ rU * ↑k / 2 ∧ rU * ↑k / 2 ≤ ↑k * (rU / 2) -/ refine ⟨?_, ?_, ?_, ?_⟩ <;> nlinarith only [this, r2]
  have xn : ∀ t < 2, nm (Dt n) (Sy (tl0 τ t)) ≤ √(TN t 0) := fun t ht => Real.sqrt_le_sqrt (by rw [← D1o_0 hb.toFam]; /-> t : ℕ;  ht : t < 2  ⊢ ((D1o n b 0) (Sy (tl0 τ t))) (Sy (tl0 τ t)) ≤ TN t 0 -/ exact TN_le F hb D ht (by omega))
  have xU : DW n wU (Sy (tl0 τ 0)) (Sy (tl0 τ 0)) ≤ Ux := by
    refine (DW_le X x0 fun k h => (wl k h).2.2.2).trans ?_
    --> ⊢ ((DW n fun k => ↑k * (rU / 2)) (Sy (tl0 τ 0))) (Sy (tl0 τ 0)) ≤ Ux
    have := mul_le_mul_of_nonneg_left (TN_le F hb D two_pos (o := 2) (by omega)) (zero_le_two.trans r2)
    --> this : rU * ((D1o n b 2) (Sy (tl0 τ 0))) (Sy (tl0 τ 0)) ≤ rU * TN 0 2
    rw [← D1o_2 hb.toFam X fun _ => rU / 2, d3_eq, S3_mul, Ux]; rw [D1o, d3_eq, S3_mul] at this; /-> this : rU * (1 * S3 n fun q r s => ((Bo n b 2) fun x => Sy (tl0 τ 0) x q r s) fun x => Sy (tl0 τ 0) x q r s) ≤ rU * TN 0 2  ⊢ 4 * (rU / 2 * S3 n fun q r s => ((Bo n b 2) fun x => Sy (tl0 τ 0) x q r s) fun x => Sy (tl0 τ 0) x q r s) ≤ rU * 2 * TN 0 2 -/ linarith only [this]
  have x1 : DW n w_1 (Sy (tl0 τ 0)) (Sy (tl0 τ 0)) ≤ D1x := by
    refine le_trans (le_of_eq ?_) (mul_le_mul_of_nonneg_left (tnc_le F hb D two_pos (o := 2) (by omega) 2) (by norm_num))
    --> ⊢ … = 4 * ((d3 n (fun q r s => if min q 2 < 2 ∧ min r 2 < 2 ∧ min s 2 < 2 then 1 else 0) (Bo n b 2)) (Sy (tl0 τ 0))) (Sy (tl0 τ 0))
    rw [show w_1 = fun k : ℕ => k * w_1 k by ext k; unfold w_1; split_ifs with h <;> simp [h], ← D1o_2 hb.toFam X, d3_eq, d3_eq]; congr! 6 with q r s
    --> q r s : ℕ  ⊢ w_1 (nv 2 q r s) = if min q 2 < 2 ∧ min r 2 < 2 ∧ min s 2 < 2 then 1 else 0
    exact if_congr (by unfold nv; split_ifs <;> omega) rfl rfl
  have dn : nm (Dt n) (e + Sy (tl0 τ 0)) ≤ dmax := ((Dt_ps n).add _ _).trans (add_le_add (Real.sqrt_le_sqrt ((DW_le he e0 fun k h => (wl k h).2.2.1).trans Uz)) (xn 0 two_pos))
  have Δ := he.add X; have δ0 : (e + Sy (tl0 τ 0)) 0 1 0 1 = 0 := by simp [e0, x0]
  --> Δ : Pau 1 (e + Sy (tl0 τ 0))
  have b0 : _ ≤ Umax := W.le_sq ((W.add e _).trans (add_le_add (Real.sqrt_le_sqrt Uz) (Real.sqrt_le_sqrt xU)))
  --> b0 : ((DW n wU) (e + Sy (tl0 τ 0))) (e + Sy (tl0 τ 0)) ≤ Umax
  have f6 := fp 6 (by omega); have f7 := fp 7 (by omega)
  --> f6 : 0 < fpar 6;  f7 : 0 < fpar 7
  have b1 := (W.young f6 e _).trans (add_le_add le_rfl (mul_le_mul_of_nonneg_left xU (by positivity)))
  --> b1 : ((DW n wU) (e + Sy (tl0 τ 0))) (e + Sy (tl0 τ 0)) ≤ (1 + fpar 6) * ((DW n wU) e) e + (1 + 1 / fpar 6) * Ux
  have b2 := (W1.young f7 e _).trans (add_le_add (mul_le_mul_of_nonneg_left (DW_le he e0 fun k h => (wl k h).1.trans (wl k h).2.2.1) (by positivity)) (mul_le_mul_of_nonneg_left x1 (by positivity)))
  --> b2 : ((DW n w_1) (e + Sy (tl0 τ 0))) (e + Sy (tl0 τ 0)) ≤ (1 + fpar 7) * ((DW n wU) e) e + (1 + 1 / fpar 7) * D1x
  have eΨ' : Ψ = M4 (phi 0) + (e + Sy (tl0 τ 0)) := by rw [eΨ]; /-> ⊢ M4 (phi 0) + Sy (tl0 τ 0) + e = M4 (phi 0) + (e + Sy (tl0 τ 0)) -/ abel
  have gl : |DW n (fun k => k - nn0) Ψ (M4 (phi 0))| ≤ lin + sg1 * y := by
    have a := res_first F hb one_lt_two D; have c := res_tail F hb one_lt_two D
    --> a : |Res n b τ 1 (M4 (phi 0))| ≤ rphi 1;  c : |Res n b τ 1 (Sy (tl0 τ 0))| ≤ rtail 1
    rw [Res_eq hb _ _ P] at a; rw [Res_eq hb _ _ X] at c; rw [Res_eq hb _ _ he] at r1
    --> r1 : |((Hh n b) e) (M4 (phi 1) + Sy (tl0 τ 1)) - ↑1 * ((DW n fun k => ↑k - nn0) e) (M4 (phi 0))| ≤ sg1 * y
    --> a : |((Hh n b) (M4 (phi 0))) (M4 (phi 1) + Sy (tl0 τ 1)) - ↑1 * ((DW n fun k => ↑k - nn0) (M4 (phi 0))) (M4 (phi 0))| ≤ rphi 1
    --> c : |((Hh n b) (Sy (tl0 τ 0))) (M4 (phi 1) + Sy (tl0 τ 1)) - ↑1 * ((DW n fun k => ↑k - nn0) (Sy (tl0 τ 0))) (M4 (phi 0))| ≤ rtail 1
    have nh := NH_le F hb D one_lt_two
    --> nh : nm (N4 n b) (M4 (phi 1) + Sy (tl0 τ 1)) ≤ NH 1
    have v := (V _ ((phi_pau 1).M4.add (Sy_pau (tl0 τ 1)))).trans (mul_le_mul (mul_le_mul_of_nonneg_left nh ep) (eΨ ▸ ((N4_ps F n b).add _ e).trans (add_le_add (NH_le F hb D two_pos) (Real.sqrt_le_sqrt Nz)) : nm (N4 n b) Ψ ≤ NH 0 + √(4 * Z0 / th1)) (nm_nonneg _) (mul_nonneg ep ((nm_nonneg _).trans nh)))
    --> v : |((Hh n b) (M4 (phi 1) + Sy (tl0 τ 1))) Ψ + d * ((Dt n) (M4 (phi 1) + Sy (tl0 τ 1))) Ψ| ≤ eps * NH 1 * (NH 0 + √(4 * Z0 / th1))
    have o : |Dt n (M4 (phi 1) + Sy (tl0 τ 1)) Ψ| ≤ |SS 3 1| + (√(SS 0 1) + √(TN 1 0)) * dmax := by
      rw [eΨ', map_add (Dt n _)]; refine (abs_add_le _ _).trans (add_le_add (le_of_eq (congrArg _ ?_)) (((Dt_ps n).cs _ _).trans (mul_le_mul (((Dt_ps n).add _ _).trans (add_le_add (by rw [nm, s0]) (xn 1 one_lt_two))) dn (nm_nonneg _) (by positivity))))
      --> ⊢ ((Dt n) (M4 (phi 1) + Sy (tl0 τ 1))) (M4 (phi 0)) = SS 3 1
      rw [← s2, Dt_eq, Dt_eq]; refine S4_congr fun p q r s => ?_
      --> p q r s : ℕ
      --> ⊢ (M4 (phi 1) + Sy (tl0 τ 1)) p q r s * M4 (phi 0) p q r s = M4 (phi 0) p q r s * M4 (phi 1) p q r s
      by_cases o : ok4 p q r s
      --> o : ok4 p q r s
      · simp [tl_zero F hb D one_lt_two o.1 o.2.1 o.2.2.1 o.2.2.2.1, mul_comm]
      --> o : ¬ok4 p q r s
      · simp [M4, o]
    have w := (abs_mul _ _).le.trans (mul_le_mul du o (abs_nonneg _) dl.1)
    --> w : |d * ((Dt n) (M4 (phi 1) + Sy (tl0 τ 1))) Ψ| ≤ dm * (|SS 3 1| + (√(SS 0 1) + √(TN 1 0)) * dmax)
    generalize M4 (phi 1) + Sy (tl0 τ 1) = χ at a c r1 v w; generalize d * Dt n χ Ψ = u at v w
    --> χ : V4
    --> a : |((Hh n b) (M4 (phi 0))) χ - ↑1 * ((DW n fun k => ↑k - nn0) (M4 (phi 0))) (M4 (phi 0))| ≤ rphi 1
    --> c : |((Hh n b) (Sy (tl0 τ 0))) χ - ↑1 * ((DW n fun k => ↑k - nn0) (Sy (tl0 τ 0))) (M4 (phi 0))| ≤ rtail 1
    --> r1 : |((Hh n b) e) χ - ↑1 * ((DW n fun k => ↑k - nn0) e) (M4 (phi 0))| ≤ sg1 * y;  u : ℝ
    --> v : |((Hh n b) χ) Ψ + u| ≤ eps * NH 1 * (NH 0 + √(4 * Z0 / th1))
    --> w : |u| ≤ dm * (|SS 3 1| + (√(SS 0 1) + √(TN 1 0)) * dmax)
    rw [Hh_symm] at v; simp only [eΨ, map_add, LinearMap.add_apply, Nat.cast_one, one_mul, abs_le, lin] at a c r1 v w ⊢
    --> a : -rphi 1 ≤ ((Hh n b) (M4 (phi 0))) χ - … ∧ ((Hh n b) (M4 (phi 0))) χ - ((DW n fun k => ↑k - nn0) (M4 (phi 0))) (M4 (phi 0)) ≤ rphi 1
    --> c : -rtail 1 ≤ ((Hh n b) (Sy (tl0 τ 0))) χ - … ∧ ((Hh n b) (Sy (tl0 τ 0))) χ - ((DW n fun k => ↑k - nn0) (Sy (tl0 τ 0))) (M4 (phi 0)) ≤ rtail 1
    --> r1 : -(sg1 * y) ≤ ((Hh n b) e) χ - … ∧ ((Hh n b) e) χ - ((DW n fun k => ↑k - nn0) e) (M4 (phi 0)) ≤ sg1 * y
    --> v : -(eps * NH 1 * (NH 0 + √(4 * Z0 / th1))) ≤ ((Hh n b) (M4 (phi 0))) χ + ((Hh n b) (Sy (tl0 τ 0))) χ + ((Hh n b) e) χ + u ∧ ((Hh n b) (M4 (phi 0))) χ + ((Hh n b) (Sy (tl0 τ 0))) χ + ((Hh n b) e) χ + u ≤ …
    --> w : -(dm * (|SS 3 1| + (√(SS 0 1) + √(TN 1 0)) * dmax)) ≤ u ∧ u ≤ dm * (|SS 3 1| + (√(SS 0 1) + √(TN 1 0)) * dmax)
    --> ⊢ (long)
    constructor <;> linarith only [a.1, a.2, c.1, c.2, r1.1, r1.2, v.1, v.2, w.1, w.2]
  clear eΨ V r1 xn xU x1; generalize e + Sy (tl0 τ 0) = δ at *
  --> δ : V4;  dn : nm (Dt n) δ ≤ dmax;  Δ : Pau 1 δ;  δ0 : δ 0 1 0 1 = 0;  b0 : ((DW n wU) δ) δ ≤ Umax
  --> b1 : ((DW n wU) δ) δ ≤ (1 + fpar 6) * ((DW n wU) e) e + (1 + 1 / fpar 6) * Ux
  --> b2 : ((DW n w_1) δ) δ ≤ (1 + fpar 7) * ((DW n wU) e) e + (1 + 1 / fpar 7) * D1x
  --> eΨ' : Ψ = M4 (phi 0) + δ
  have a0 := ref_le F hb hΨ r0
  --> a0 : ((Dt n) Ψ) Ψ = cc0 + ((DW n fun k => if k = 0 then 0 else 1) Ψ) Ψ ∧ cc0 ≤ ((Dt n) Ψ) Ψ
  obtain ⟨S, S0, S1, ue⟩ := uu_eq n2 hΨ ((cc0_pos F).trans_le a0.2)
  --> S : ℝ;  S0 : ((DW n fun k => ↑k) Ψ) Ψ ^ 2 / 2 ≤ S;  S1 : S ≤ 2 * ((DW n fun k => ↑k) Ψ) Ψ ^ 2
  --> ue : uu n Ψ = 4 * ((DW n fun k => ↑k) Ψ) Ψ / ((Dt n) Ψ) Ψ - (8 * OV n (gam n Ψ Ψ) + S) / ((Dt n) Ψ) Ψ ^ 2
  have d1 : Dt n δ δ ≤ DW n w_1 δ δ + DW n w_2 δ δ := by simpa only [DW_lin, one_mul (DW _ _ _ _), Dt] using DW_le (n := n) Δ δ0 fun k h => (wl k h).2.1
  rw [show wU = fun k => 1 * w_1 k + rU * w_2 k by ext k; rcases k with _ | _ | k <;> simp [wU, w_1, w_2, mul_div_assoc], DW_lin, one_mul] at b0
  --> b0 : ((DW n w_1) δ) δ + rU * ((DW n w_2) δ) δ ≤ Umax
  conv_lhs at b1 => rw [show wU = fun k => 1 * w_1 k + rU * w_2 k by ext k; rcases k with _ | _ | k <;> simp [wU, w_1, w_2, mul_div_assoc], DW_lin, one_mul]
  --> b1 : ((DW n w_1) δ) δ + rU * ((DW n w_2) δ) δ ≤ (1 + fpar 6) * ((DW n wU) e) e + (1 + 1 / fpar 6) * Ux
  refine scalar F ue S0 S1 a0.2 ?_ (by unfold OV; positivity) (W1.pos δ) (W2.pos δ) (DW_le Δ δ0 fun k h => (wl k h).1) d1 (W.pos e) y0 (by linarith only [Y, N0]) ?_ gl b0 b1 b2 ((DW_ps n fun k => Nat.cast_nonneg k).pos Ψ) fun Nl => ?_
  --> ⊢ ((Dt n) Ψ) Ψ ≤ amax
  · have R := DW_ps n (w := fun k => if k = 0 then 0 else 1) fun k => by positivity
    --> R : PS (DW n fun k => if k = 0 then 0 else 1)
    rw [a0.1, eΨ']; /-> ⊢ cc0 + ((DW n fun k => if k = 0 then 0 else 1) (M4 (phi 0) + δ)) (M4 (phi 0) + δ) ≤ amax -/ exact add_le_add le_rfl (R.le_sq ((R.add _ _).trans (add_le_add (by rw [nm, s3]) (le_trans (Real.sqrt_le_sqrt (DW_le Δ δ0 fun k h => by simp [h.ne'])) dn))))
  --> ⊢ ((DW n fun k => ↑k) Ψ) Ψ - nn0 * ((Dt n) Ψ) Ψ = 2 * ((DW n fun k => ↑k - nn0) Ψ) (M4 (phi 0)) - (SS 3 0 - nn0 * SS 0 0) + ((DW n w_1) δ) δ + 2 * ((DW n w_2) δ) δ - nn0 * ((DW n fun k => 1) δ) δ
  · have l : ∀ x z, DW n (fun k => k - nn0) x z = DW n (fun k => k) x z - nn0 * Dt n x z := fun x z => by simpa [Dt, sub_eq_add_neg] using DW_lin (n := n) (fun k => k) (fun _ => 1) 1 (-nn0) x z
    have m := DW_lin (n := n) w_1 w_2 1 2 δ δ
    --> m : ((DW n fun k => 1 * w_1 k + 2 * w_2 k) δ) δ = 1 * ((DW n w_1) δ) δ + 2 * ((DW n w_2) δ) δ
    rw [show (fun k => 1 * w_1 k + 2 * w_2 k) = fun k : ℕ => (k : ℝ) by ext k; rcases k with _ | _ | k <;> simp [w_1, w_2]; ring] at m
    --> m : ((DW n fun k => ↑k) δ) δ = 1 * ((DW n w_1) δ) δ + 2 * ((DW n w_2) δ) δ
    rw [l, eΨ', ← s0, ← s1, ← Dt]; simp only [map_add, LinearMap.add_apply, (Dt_ps n).symm (M4 _) δ, (DW_ps n fun k => Nat.cast_nonneg k).symm (M4 _) δ, m]; ring
  --> Nl : ((DW n fun k => ↑k) Ψ) Ψ - 0.98 * ((DW n w_1) δ) δ ≤ Nmax
  --> ⊢ ∃ R ≤ kk0 + kk1 * ((DW n w_1) δ) δ + kk2 * ((DW n w_2) δ) δ, ∀ ν > 0, (1 - ν) * (cc0 / 2 * ((DW n w_1) δ) δ) - (1 / ν - 1) * R ≤ OV n (gam n Ψ Ψ) ∧ OV n (gam n Ψ Ψ) ≤ (1 + ν) * (cc0 / 2 * ((DW n w_1) δ) δ) + (1 + 1 / ν) * R
  have f1 := fp 1 (by omega)
  --> f1 : 0 < fpar 1
  replace Nl : DW n (fun k => k) (cut (2 ≤ ·) Ψ) (cut (2 ≤ ·) Ψ) ≤ Nmax + 49 * SS 4 0 := by
    have c1 : DW n (fun k => k) (cut (2 ≤ ·) Ψ) (cut (2 ≤ ·) Ψ) = DW n (fun k => k) Ψ Ψ - DW n w_1 Ψ Ψ := by
      simp only [DW_eq, ← S4_sub]; refine S4_congr fun p q r s => ?_
      --> p q r s : ℕ
      --> ⊢ ↑(nv p q r s) * (cut (fun x => 2 ≤ x) Ψ p q r s * cut (fun x => 2 ≤ x) Ψ p q r s) = ↑(nv p q r s) * (Ψ p q r s * Ψ p q r s) - w_1 (nv p q r s) * (Ψ p q r s * Ψ p q r s)
      rcases (show nv p q r s = 0 ∨ nv p q r s = 1 ∨ 2 ≤ nv p q r s ∧ nv p q r s ≠ 1 by omega) with k | k | k <;> simp [cut, w_1, k]
    have c2 : DW n w_1 (M4 (phi 0)) (M4 (phi 0)) = SS 4 0 := by
      rw [SS_eq F hb, DW_eq]; /-> ⊢ (S4 n fun p q r s => w_1 (nv p q r s) * (M4 (phi 0) p q r s * M4 (phi 0) p q r s)) = S4 n (M4 (ssf 4 0)) -/ exact S4_congr fun p q r s => by by_cases o : ok4 p q r s <;> simp [M4, o, ssf, w_1, sq]
    have c3 := W1.am δ (M4 (phi 0)) (-50)
    --> c3 : 2 * -50 * ((DW n w_1) δ) (M4 (phi 0)) ≤ ((DW n w_1) δ) δ + (-50) ^ 2 * ((DW n w_1) (M4 (phi 0))) (M4 (phi 0))
    have c4 : DW n w_1 Ψ Ψ = SS 4 0 + 2 * DW n w_1 δ (M4 (phi 0)) + DW n w_1 δ δ := by rw [eΨ']; simp only [map_add, LinearMap.add_apply, c2, W1.symm (M4 _) δ]; /-> ⊢ SS 4 0 + ((DW n w_1) δ) (M4 (phi 0)) + (((DW n w_1) δ) (M4 (phi 0)) + ((DW n w_1) δ) δ) = … -/ ring
    linarith only [c1, c2, c3, c4, Nl]
  obtain ⟨R, Rl, B⟩ := OV_bounds n2 P Δ δ0 (fp 0 (by omega)) f1 (fp 3 (by omega)) (by linarith only [fs, fp 2 (by omega)])
  --> R : ℝ
  --> Rl : R ≤ OV n (gam n (M4 (phi 0)) (M4 (phi 0))) / fpar 0 + ((Dt n) δ) δ * (((DW n fun k => ↑k) (cut (fun x => 2 ≤ x) (M4 (phi 0) + δ))) (cut (fun x => 2 ≤ x) (M4 (phi 0) + δ)) / 2) / fpar 1 + ((DW n fun k => if k = 0 then 0 else 1) (M4 (phi 0))) (M4 (phi 0)) * ((DW n w_2) δ) δ / fpar 3
  --> B : ∀ ν > 0, (1 - ν) * (2 * M4 (phi 0) 0 1 0 1 ^ 2 * ((DW n w_1) δ) δ) - (1 / ν - 1) * R ≤ OV n (gam n (M4 (phi 0) + δ) (M4 (phi 0) + δ)) ∧ OV n (gam n (M4 (phi 0) + δ) (M4 (phi 0) + δ)) ≤ (1 + ν) * (2 * M4 (phi 0) 0 1 0 1 ^ 2 * ((DW n w_1) δ) δ) + (1 + 1 / ν) * R
  rw [← eΨ'] at Rl B; rw [show 2 * M4 (phi 0) 0 1 0 1 ^ 2 = cc0 / 2 by linarith only [phi_ref F hb]] at B; rw [phi_OV F hb, s3] at Rl
  --> Rl : R ≤ (∑ o ∈ range 2, ∑ v ∈ range NO, if v < 2 then 0 else GOV o v ^ 2) / fpar 0 + ((Dt n) δ) δ * (((DW n fun k => ↑k) (cut (fun x => 2 ≤ x) Ψ)) (cut (fun x => 2 ≤ x) Ψ) / 2) / fpar 1 + (SS 4 0 + SS 4 1) * ((DW n w_2) δ) δ / fpar 3
  --> B : ∀ ν > 0, (1 - ν) * (cc0 / 2 * ((DW n w_1) δ) δ) - (1 / ν - 1) * R ≤ OV n (gam n Ψ Ψ) ∧ OV n (gam n Ψ Ψ) ≤ (1 + ν) * (cc0 / 2 * ((DW n w_1) δ) δ) + (1 + 1 / ν) * R
  refine ⟨R, Rl.trans ((add_le_add (add_le_add le_rfl (div_le_div_of_nonneg_right (mul_le_mul d1 (div_le_div_of_nonneg_right Nl zero_le_two)
    (div_nonneg ((DW_ps n fun k => Nat.cast_nonneg k).pos _) zero_le_two) (((Dt_ps n).pos δ).trans d1)) f1.le)) le_rfl).trans_eq ?_), B⟩
  --> ⊢ (∑ o ∈ range 2, ∑ v ∈ range NO, if v < 2 then 0 else GOV o v ^ 2) / fpar 0 + (((DW n w_1) δ) δ + ((DW n w_2) δ) δ) * ((Nmax + 49 * SS 4 0) / 2) / fpar 1 + (SS 4 0 + SS 4 1) * ((DW n w_2) δ) δ / fpar 3 = …
  rw [kk0, kk1, kk2]; /-> ⊢ … = (∑ o ∈ range 2, ∑ v ∈ range NO, if v < 2 then 0 else GOV o v ^ 2) / fpar 0 + (Nmax + 49 * SS 4 0) / 2 / fpar 1 * ((DW n w_1) δ) δ + ((Nmax + 49 * SS 4 0) / 2 / fpar 1 + (SS 4 0 + SS 4 1) / fpar 3) * ((DW n w_2) δ) δ -/ ring

end


lemma pot_eq (x : Om 4) : mol.potential x = ∑ i, Uf (1 / ·) (x i) + (1 / ‖x 1 - x 0‖ + 1 / ‖x 2 - x 0‖ + 1 / ‖x 2 - x 1‖ + 1 / ‖x 3 - x 0‖ + 1 / ‖x 3 - x 1‖ + 1 / ‖x 3 - x 2‖) + nuclearRepulsion nuclei := by
  simp only [molecule]; congr 1; rw [coulomb, sum_sub_distrib, sum_Iio4, sub_eq_neg_add, ← sum_neg_distrib]; congr! 2
  --> x✝ : Fin 4;  a✝ : x✝ ∈ univ
  --> ⊢ -(List.map (fun n => n.1 / ‖x x✝ - n.2‖) nuclei).sum = Uf (fun x => 1 / x) (x x✝)
  simp only [Uf, sum_range_succ, nuclei, List.map, List.sum_cons, List.sum_nil, nZ, nP, sum_range_zero, OfNat.ofNat_ne_zero, OfNat.ofNat_ne_one, one_ne_zero, Nat.reduceEqDiff, if_true, if_false]; /-> ⊢ -(4 / ‖x x✝ - !₂[0, 0, -1.292]‖ + (2 / ‖x x✝ - !₂[0, 0, 0.843]‖ + (1 / ‖x x✝ - !₂[0, 0, 3.079]‖ + (1 / ‖x x✝ - !₂[0, 0, -4.462]‖ + (1 / ‖x x✝ - !₂[0, 0, 4.866]‖ + 0))))) = 0 + -4 * (1 / ‖x x✝ - !₂[0, 0, -1.292]‖) + -2 * (1 / ‖x x✝ - !₂[0, 0, 0.843]‖) + -1 * (1 / ‖x x✝ - !₂[0, 0, 3.079]‖) + -1 * (1 / ‖x x✝ - !₂[0, 0, -4.462]‖) + -1 * (1 / ‖x x✝ - !₂[0, 0, 4.866]‖) -/ ring

lemma pot_rf (x : Om 4) : mol.potential (rfN x) = mol.potential x := by
  have : ∀ (y : Space) (z : ℝ), ‖rf y - !₂[0, 0, z]‖ = ‖y - !₂[0, 0, z]‖ := fun y z => by rw [← sq_eq_sq₀ (norm_nonneg _) (norm_nonneg _), nsq, nsq]; /-> y : Space;  z : ℝ  ⊢ (rf y - !₂[0, 0, z]).ofLp 0 ^ 2 + (rf y - !₂[0, 0, z]).ofLp 1 ^ 2 + (rf y - !₂[0, 0, z]).ofLp 2 ^ 2 = (y - !₂[0, 0, z]).ofLp 0 ^ 2 + (y - !₂[0, 0, z]).ofLp 1 ^ 2 + (y - !₂[0, 0, z]).ofLp 2 ^ 2 -/ simp
  simp only [pot_eq, Uf, rfN_apply, this, ← map_sub rf, rf_norm]

lemma pot_fl (x : Om 4) : mol.potential (pL ![2, 3, 0, 1] x) = mol.potential x := by
  simp only [pot_eq, Fin.sum_univ_four, pL_apply, Matrix.cons_val, norm_sub_rev (x 0), norm_sub_rev (x 1) (x 2), norm_sub_rev (x 1) (x 3)]; ring

def AA (ν : Om 4 → ℝ) : SN 4 →ₗ[ℝ] SN 4 →ₗ[ℝ] ℝ := T4 + ip ν

lemma AA_eq (ν : Om 4 → ℝ) (f g : SN 4) : AA ν f g = T4 f g + ip ν f g := rfl

lemma QQ_AA : QQ = AA fun _ => 4 * cN := by ext f g; /-> f g : SN 4  ⊢ (QQ f) g = ((AA fun x => 4 * cN) f) g -/ rw [QQ_eq, AA_eq, ip_const, add_comm]

lemma AA_prm {ν : Om 4 → ℝ} (A : Adm ν) (σ : Fin 4 → Fin 4) (h : ∀ i, σ (σ i) = i) (e : ∀ x, ν (pL σ x) = ν x) (f g : SN 4) : AA ν (prm σ h f) (prm σ h g) = AA ν f g := by
  rw [AA_eq, AA_eq, T4_qN, T4_qN, qN_prm σ h TT_adm TT_adm fun x => (Function.Involutive.bijective h).sum_comp fun i => Tp (x i), prm, ip_cmp _ A A e]

lemma t4_JI {n : ℕ} {b : ℕ → S1} (hb : Fam n b) (z : V4) : t4 n b z ∈ JI rfN := by
  rw [t4_eq]; exact Submodule.sum_mem _ fun p hp => Submodule.sum_mem _ fun q hq => Submodule.sum_mem _ fun r hr => Submodule.sum_mem _ fun s hs => Submodule.smul_mem _ _
    (JI_pr fun i => by fin_cases i; exacts [hb.ji p hp, hb.ji q hq, hb.ji r hr, hb.ji s hs])

lemma AA_J {ν : Om 4 → ℝ} (A : Adm ν) (e : ∀ x, ν (rfN x) = ν x) {f g : SN 4} (hf : f ∈ JI rfN) (hg : g ∈ JI rfN) : AA ν (f + Complex.I • g) (f + Complex.I • g) = AA ν f f + AA ν g g := by
  rw [AA_eq, AA_eq, AA_eq, T4_qN, T4_qN, T4_qN, qN_def, qN_def, qN_def, map_add FT, map_smul FT, (ip_split (L := -rfN) (by simp) TT_adm (by simp) (JI_FT hf) (JI_FT hg)).2, (ip_split rfN_rfN A e hf hg).2]; /-> ⊢ ((ip fun p => ∑ i, Tp (p i)) (FT f)) (FT f) + ((ip fun p => ∑ i, Tp (p i)) (FT g)) (FT g) + (((ip ν) f) f + ((ip ν) g) g) = ((ip fun p => ∑ i, Tp (p i)) (FT f)) (FT f) + ((ip ν) f) f + (((ip fun p => ∑ i, Tp (p i)) (FT g)) (FT g) + ((ip ν) g) g) -/ ring

lemma ip_phase {μ : Om 4 → ℝ} (A : Adm μ) {c : ℂ} (h : conj c * c = 1) (f : SN 4) : ip μ (c • f) (c • f) = ip μ f f := by rw [ip_csmul A, h, one_mul, ip_cip A]

lemma AA_phase {ν : Om 4 → ℝ} (A : Adm ν) {c : ℂ} (h : conj c * c = 1) (f : SN 4) : AA ν (c • f) (c • f) = AA ν f f := by
  rw [AA_eq, AA_eq, T4_qN, T4_qN, qN_def, qN_def, map_smul FT, ip_phase TT_adm h, ip_phase A h]

def asym (z : V4) : V4 := (1 / 4 : ℝ) • (z - (fun p q r s => z q p r s) - fun p q r s => (z - fun p q r s => z q p r s) p q s r)

def fpart (σ : ℝ) (z : V4) : V4 := (1 / 2 : ℝ) • (asym z + σ • fun p q r s => asym z r s p q)

lemma fpart_pau {σ : ℝ} (h : σ = 1 ∨ σ = -1) (z : V4) : Pau σ (fpart σ z) := by
  refine ⟨fun p q r s => ?_, fun p q r s => ?_, h⟩ <;> rcases h with rfl | rfl <;> simp only [fpart, asym, Pi.smul_apply, Pi.add_apply, Pi.sub_apply, smul_eq_mul] <;> ring

lemma fpart_ref (σ : ℝ) (z : V4) : fpart σ z 0 1 0 1 = (1 + σ) / 2 * asym z 0 1 0 1 := by simp only [fpart, Pi.smul_apply, Pi.add_apply, smul_eq_mul]; /-> ⊢ 1 / 2 * (asym z 0 1 0 1 + σ * asym z 0 1 0 1) = (1 + σ) / 2 * asym z 0 1 0 1 -/ ring

lemma fpart_sum (z : V4) : asym z = fpart 1 z + fpart (-1) z := by unfold fpart; /-> ⊢ asym z = (1 / 2) • (asym z + 1 • fun p q r s => asym z r s p q) + (1 / 2) • (asym z + -1 • fun p q r s => asym z r s p q) -/ module

lemma AA_fl {ν : Om 4 → ℝ} (A : Adm ν) (e : ∀ x, ν (pL ![2, 3, 0, 1] x) = ν x) (n : ℕ) (b : ℕ → S1) (z : V4) :
    AA ν (t4 n b (asym z)) (t4 n b (asym z)) = AA ν (t4 n b (fpart 1 z)) (t4 n b (fpart 1 z)) + AA ν (t4 n b (fpart (-1) z)) (t4 n b (fpart (-1) z)) := by
  have P : ∀ {σ y}, Pau σ y → Pfl (t4 n b y) = σ • t4 n b y := fun {σ y} h => by rw [(t4_perm n b y).2.2, ← map_smul]; congr 1; ext p q r s; /-> σ : ℝ;  y : V4;  h : Pau σ y;  p q r s : ℕ  ⊢ y r s p q = (σ • y) p q r s -/ exact h.f p q r s
  have a := P (fpart_pau (Or.inl rfl) z); have c := P (fpart_pau (Or.inr rfl) z)
  --> a : Pfl ((t4 n b) (fpart 1 z)) = 1 • (t4 n b) (fpart 1 z)
  --> c : Pfl ((t4 n b) (fpart (-1) z)) = -1 • (t4 n b) (fpart (-1) z)
  rw [fpart_sum, map_add (t4 n b)]; generalize t4 n b (fpart 1 z) = f at a ⊢; generalize t4 n b (fpart (-1) z) = g at c ⊢
  --> f : SN 4;  a : Pfl f = 1 • f;  g : SN 4;  c : Pfl g = -1 • g
  --> ⊢ ((AA ν) (f + g)) (f + g) = ((AA ν) f) f + ((AA ν) g) g
  have u := AA_prm A ![2, 3, 0, 1] (by decide) e f g; have v := AA_prm A ![2, 3, 0, 1] (by decide) e g f
  --> u : ((AA ν) ((prm ![2, 3, 0, 1] ⋯) f)) ((prm ![2, 3, 0, 1] ⋯) g) = ((AA ν) f) g
  --> v : ((AA ν) ((prm ![2, 3, 0, 1] ⋯) g)) ((prm ![2, 3, 0, 1] ⋯) f) = ((AA ν) g) f
  rw [← Pfl, a, c, bil_ss] at u v; simp only [map_add, LinearMap.add_apply]; /-> u : 1 * -1 * ((AA ν) f) g = ((AA ν) f) g;  v : -1 * 1 * ((AA ν) g) f = ((AA ν) g) f  ⊢ ((AA ν) f) f + ((AA ν) g) f + (((AA ν) f) g + ((AA ν) g) g) = ((AA ν) f) f + ((AA ν) g) g -/ linarith only [u, v]

lemma uu_smul (n : ℕ) {c : ℝ} (h : c ≠ 0) (z : V4) : uu n (c • z) = uu n z := by
  have : ∀ p q, gam n (c • z) (c • z) p q = c * c * gam n z z p q := fun p q => by simp only [gam, Pi.smul_apply, smul_eq_mul, mul_mul_mul_comm c _ c, S3_mul]; /-> p q : ℕ  ⊢ 2 * (c * c * S3 n fun q_1 r s => z p q_1 r s * z q q_1 r s) = c * c * (2 * S3 n fun q_1 r s => z p q_1 r s * z q q_1 r s) -/ ring
  simp only [uu, bil_ss, this, mul_pow (c * c), S2_mul, mul_left_comm (4:ℝ)]; /-> ⊢ 8 - (c * c) ^ 2 * (4 * S2 n fun p q => gam n z z p q ^ 2) / ((c * c) ^ 2 * ((Dt n) z) z ^ 2) = 8 - (4 * S2 n fun p q => gam n z z p q ^ 2) / ((Dt n) z) z ^ 2 -/ rw [mul_div_mul_left _ _ (by simpa)]

section
variable (F : Facts)
include F

lemma QQ_ge (f : SN 4) : nm (ip w1) f ≤ nm QQ f := Real.sqrt_le_sqrt (by rw [QQ_eq]; /-> ⊢ ((ip w1) f) f ≤ 4 * cN * ((ip w1) f) f + (T4 f) f -/ nlinarith only [F.dims.2.2.2, ps1.pos f, T4_ps.pos f])

lemma approx {f : SN 4} (hf : PauliC f) {η : ℝ} (hη : 0 < η) : ∃ n b, Ex n b ∧ (∃ τ : ℕ → V2, ∀ j < NJ, PDat n b j (τ j)) ∧
    ∃ (c : ℂ) (y z : V4), conj c * c = 1 ∧ asym z 0 1 0 1 = 0 ∧ nm QQ (c • f - (t4 n b (asym y) + Complex.I • t4 n b (asym z))) ≤ η := by
  classical
  obtain ⟨s, hs⟩ := dense_fam ((Adm.const (4 * cN)).add TT_adm) (fun p => add_nonneg (by linarith only [cN_pos F]) (sum_nonneg fun _ _ => Tp_nn _)) f hη
  --> s : Finset S1
  --> hs : ∀ (n : ℕ) (b : ℕ → S1), (∀ f ∈ s, f ∈ Submodule.span ℂ (b '' ↑(range n))) → ∃ c, nm (qN fun x => 4 * cN + ∑ i, Tp (x i)) (f - ∑ I ∈ Fintype.piFinset fun x => range n, c I • pr fun i => b (I i)) ≤ η
  choose! S hS using fun j (h : j < NJ) => pd_exists F h
  --> S : ℕ → Finset S1
  --> hS : ∀ j < NJ, ∀ (n : ℕ) (b : ℕ → S1), Ex n b → (∀ f ∈ S j, f ∈ Submodule.span ℂ (b '' ↑(range n))) → ∃ τ, PDat n b j τ
  obtain ⟨n, b, fam, le, eq, sp⟩ := fam_ext (fO_fam F) (s ∪ (range NJ).biUnion S)
  --> n : ℕ;  b : ℕ → S1;  fam : Fam n b;  le : NO ≤ n;  eq : ∀ i < NO, b i = fO i
  --> sp : ∀ f ∈ s ∪ (range NJ).biUnion S, f ∈ Submodule.span ℂ (b '' ↑(range n))
  have hb : Ex n b := ⟨fam, le, eq⟩
  choose! τ D using fun j h => hS j h n b hb fun g k => sp g (mem_union_right _ (mem_biUnion.2 ⟨j, mem_range.2 h, k⟩))
  --> τ : ℕ → V2;  D : ∀ j < NJ, PDat n b j (τ j)
  refine ⟨n, b, hb, ⟨τ, D⟩, ?_⟩
  --> ⊢ ∃ c y z, (starRingEnd ℂ) c * c = 1 ∧ asym z 0 1 0 1 = 0 ∧ nm QQ (c • f - ((t4 n b) (asym y) + Complex.I • (t4 n b) (asym z))) ≤ η
  obtain ⟨y, z, h⟩ : ∃ y z, nm QQ (f - (t4 n b y + Complex.I • t4 n b z)) ≤ η := by
    obtain ⟨c, h⟩ := hs n b fun g k => sp g (mem_union_left _ k)
    --> c : (Fin 4 → ℕ) → ℂ
    --> h : nm (qN fun x => 4 * cN + ∑ i, Tp (x i)) (f - ∑ I ∈ Fintype.piFinset fun x => range n, c I • pr fun i => b (I i)) ≤ η
    refine ⟨fun p q r s => (c ![p, q, r, s]).re, fun p q r s => (c ![p, q, r, s]).im, le_trans (le_of_eq (congrArg (fun g => nm QQ (f - g)) ?_)) h⟩
    --> ⊢ (((t4 n b) fun p q r s => (c ![p, q, r, s]).re) + Complex.I • (t4 n b) fun p q r s => (c ![p, q, r, s]).im) = ∑ I ∈ Fintype.piFinset fun x => range n, c I • pr fun i => b (I i)
    ext x; simp only [sum_pi_succ, sum_pi_zero, SchwartzMap.add_apply, SchwartzMap.smul_apply, SchwartzMap.sum_apply, t4_apply, smul_eq_mul, mul_sum, ← sum_add_distrib, pr_apply, Fin.prod_univ_four, Matrix.cons_val]
    --> x : Om 4  ⊢ (long)
    iterate 4 refine sum_congr rfl fun _ _ => ?_
    --> x✝⁶ : x✝⁷ ∈ range n;  x✝⁴ : x✝⁵ ∈ range n;  x✝² : x✝³ ∈ range n;  x✝ : x✝¹ ∈ range n
    --> ⊢ ↑(c ![x✝⁷, x✝⁵, x✝³, x✝¹]).re * ((b x✝⁷) (x 0) * (b x✝⁵) (x 1) * (b x✝³) (x 2) * (b x✝¹) (x 3)) + Complex.I * (↑(c ![x✝⁷, x✝⁵, x✝³, x✝¹]).im * ((b x✝⁷) (x 0) * (b x✝⁵) (x 1) * (b x✝³) (x 2) * (b x✝¹) (x 3))) = c ![x✝⁷, x✝⁵, x✝³, x✝¹] * ((b x✝⁷) (x 0) * (b x✝⁵) (x 1) * (b x✝³) (x 2) * (b x✝¹) (x 3))
    conv_rhs => rw [← Complex.re_add_im (c _)]
    --> ⊢ … = (↑(c ![x✝⁷, x✝⁵, x✝³, x✝¹]).re + ↑(c ![x✝⁷, x✝⁵, x✝³, x✝¹]).im * Complex.I) * …
    ring
  have half : ∀ (σ : Fin 4 → Fin 4) (k : ∀ i, σ (σ i) = i) (g : SN 4), nm QQ g ≤ η → nm QQ ((1 / 2 : ℝ) • (g - prm σ k g)) ≤ η := fun σ k g h => by
    --> σ : Fin 4 → Fin 4;  k : ∀ (i : Fin 4), σ (σ i) = i;  g : SN 4;  h : nm QQ g ≤ η
    --> ⊢ nm QQ ((1 / 2) • (g - (prm σ k) g)) ≤ η
    have := (QQ_ps F).sub g (prm σ k g)
    --> this : nm QQ (g - (prm σ k) g) ≤ nm QQ g + nm QQ ((prm σ k) g)
    rw [show nm QQ (prm σ k g) = nm QQ g by rw [nm, nm, QQ_AA, AA_prm (Adm.const _) σ k fun _ => rfl]] at this
    --> this : nm QQ (g - (prm σ k) g) ≤ nm QQ g + nm QQ g
    rw [nm_smul, abs_of_pos (by norm_num)]; /-> ⊢ 1 / 2 * nm QQ (g - (prm σ k) g) ≤ η -/ linarith only [this, h]
  replace h := half ![0, 1, 3, 2] (by decide) _ (half ![1, 0, 2, 3] (by decide) _ h)
  --> h : nm QQ ((1 / 2) • ((1 / 2) • (f - … - (prm ![1, 0, 2, 3] ⋯) (f - ((t4 n b) y + Complex.I • (t4 n b) z))) - (prm ![0, 1, 3, 2] ⋯) ((1 / 2) • (f - ((t4 n b) y + Complex.I • (t4 n b) z) - (prm ![1, 0, 2, 3] ⋯) (f - ((t4 n b) y + Complex.I • (t4 n b) z)))))) ≤ η
  replace h : nm QQ (f - (t4 n b (asym y) + Complex.I • t4 n b (asym z))) ≤ η := by
    refine le_trans (le_of_eq (congrArg _ ?_)) h
    --> ⊢ f - … = (1 / 2) • ((1 / 2) • (f - ((t4 n b) y + Complex.I • (t4 n b) z) - (prm ![1, 0, 2, 3] ⋯) (f - ((t4 n b) y + Complex.I • (t4 n b) z))) - (prm ![0, 1, 3, 2] ⋯) ((1 / 2) • (f - ((t4 n b) y + Complex.I • (t4 n b) z) - (prm ![1, 0, 2, 3] ⋯) (f - ((t4 n b) y + Complex.I • (t4 n b) z)))))
    have a : ∀ z, t4 n b (asym z) = (1 / 4 : ℝ) • (t4 n b z - P12 (t4 n b z) - P34 (t4 n b z - P12 (t4 n b z))) := fun z => by
      --> h : nm QQ ((1 / 2) • ((1 / 2) • (f - ((t4 n b) y + Complex.I • (t4 n b) z✝) - (prm ![1, 0, 2, 3] ⋯) (f - ((t4 n b) y + Complex.I • (t4 n b) z✝))) - (prm ![0, 1, 3, 2] ⋯) ((1 / 2) • (f - ((t4 n b) y + Complex.I • (t4 n b) z✝) - (prm ![1, 0, 2, 3] ⋯) (f - ((t4 n b) y + Complex.I • (t4 n b) z✝)))))) ≤ η
      --> ⊢ (t4 n b) (asym z) = (1 / 4) • ((t4 n b) z - P12 ((t4 n b) z) - P34 ((t4 n b) z - P12 ((t4 n b) z)))
      rw [(t4_perm n b z).1, ← map_sub, (t4_perm n b _).2.1, ← map_sub, ← map_smul]; /-> ⊢ (t4 n b) (asym z) = (t4 n b) ((1 / 4) • ((z - fun p q r s => z q p r s) - fun p q r s => (z - fun p q r s => z q p r s) p q s r)) -/ rfl
    have P := (pauli_iff f).1 hf
    --> P : P12 f = -f ∧ P34 f = -f
    simp only [SchwartzMap.ext_iff, P12, P34, prm_apply, SchwartzMap.neg_apply] at P
    --> P : (∀ (x : Om 4), f ((pL ![1, 0, 2, 3]) x) = -f x) ∧ ∀ (x : Om 4), f ((pL ![0, 1, 3, 2]) x) = -f x
    rw [a, a]; ext x; simp only [P12, P34, prm_apply, SchwartzMap.sub_apply, SchwartzMap.add_apply, SchwartzMap.smul_apply, P, Complex.real_smul, smul_eq_mul]; push_cast; /-> x : Om 4  ⊢ (long) -/ ring
  obtain ⟨c, c1, c2⟩ := Complex.exists_norm_eq_mul_self ⟨asym y 0 1 0 1, asym z 0 1 0 1⟩
  --> c : ℂ;  c1 : ‖c‖ = 1
  --> c2 : ↑‖{ re := asym y 0 1 0 1, im := asym z 0 1 0 1 }‖ = c * { re := asym y 0 1 0 1, im := asym z 0 1 0 1 }
  have cc : conj c * c = 1 := by rw [Complex.conj_mul', c1]; /-> ⊢ ↑1 ^ 2 = 1 -/ simp
  have l : ∀ u v : ℝ, asym (u • y + v • z) = u • asym y + v • asym z := fun u v => by ext p q r s; simp only [asym, Pi.smul_apply, Pi.add_apply, Pi.sub_apply, smul_eq_mul]; ring
  refine ⟨c, c.re • y + (-c.im) • z, c.im • y + c.re • z, cc, ?_, le_trans (le_of_eq ?_) h⟩
  --> ⊢ asym (c.im • y + c.re • z) 0 1 0 1 = 0
  · rw [l]; /-> ⊢ (c.im • asym y + c.re • asym z) 0 1 0 1 = 0 -/ simpa [add_comm] using (congrArg Complex.im c2).symm
  --> ⊢ nm QQ (c • f - ((t4 n b) (asym (c.re • y + -c.im • z)) + Complex.I • (t4 n b) (asym (c.im • y + c.re • z)))) = nm QQ (f - …)
  have : ∀ g, nm QQ (c • g) = nm QQ g := fun g => by rw [nm, nm, QQ_AA, AA_phase (Adm.const _) cc]
  rw [← this (f - _), l, l]; congr 1; simp only [map_add (t4 n b), map_smul (t4 n b)]
  --> ⊢ c • f - (c.re • (t4 n b) (asym y) + -c.im • (t4 n b) (asym z) + Complex.I • (c.im • (t4 n b) (asym y) + c.re • (t4 n b) (asym z))) = c • …
  ext x; simp only [SchwartzMap.sub_apply, SchwartzMap.add_apply, SchwartzMap.smul_apply]; /-> x : Om 4  ⊢ c • f x - (c.re • ((t4 n b) (asym y)) x + -c.im • ((t4 n b) (asym z)) x + Complex.I • (c.im • ((t4 n b) (asym y)) x + c.re • ((t4 n b) (asym z)) x)) = c • (f x - (((t4 n b) (asym y)) x + Complex.I • ((t4 n b) (asym z)) x)) -/ apply Complex.ext <;> simp <;> ring

lemma model' : Adm mol.potential ∧ ∃ E, ∀ f, |ip mol.potential f f - ip (Vtot (Kr 3) (Kr 0)) f f - E * ip w1 f f| ≤ (eps - tiny) * QQ f f := by
  obtain ⟨A, E, h⟩ := model (a := par 2) (a' := par 4) (c := par 6) (Kr_cont 3).measurable (Kr_cont 0).measurable F.par.1 F.par.2.1
    (abs_hardy (f := fun r => 1 / r - Kr 3 r) F.par.1 fun r hr => by have a := radial_ok F.r01.1 hr; have b := radial_ok F.r01.2 hr; rw [neg_div] at a; rw [abs_le]; /-> r : ℝ;  hr : 0 < r;  a : 0 ≤ par 2 + -(1 / r) + par 3 / r ^ 2 + (1 * Kr 3 r + 0 * Kr 6 r + 0 * Kr 6 r * Kr 0 r);  b : 0 ≤ par 2 + 1 / r + par 3 / r ^ 2 + (-1 * Kr 3 r + 0 * Kr 6 r + 0 * Kr 6 r * Kr 0 r)  ⊢ -(par 2 + par 3 / r ^ 2) ≤ 1 / r - Kr 3 r ∧ 1 / r - Kr 3 r ≤ par 2 + par 3 / r ^ 2 -/ constructor <;> linarith only [a, b])
    (abs_hardy (f := fun r => 1 / r - (Kr 0 r + par 6)) F.par.2.1 fun r hr => by have a := radial_ok F.r23.1 hr; have b := radial_ok F.r23.2 hr; rw [neg_div] at a; rw [abs_le]; constructor <;> linarith only [a, b]) Vtot_adm
  --> A : Adm mol.potential;  E : ℝ
  --> h : ∀ (f : 𝓢(Fin 4 → Space, ℂ)), |((ip mol.potential) f) f - ((ip (Vtot (Kr 3) (Kr 0))) f) f - E * ((ip w1) f) f| ≤ (36 * par 2 + 6 * par 4) * ((ip w1) f) f + (72 * par 3 + 12 * par 5) * (T4 f) f
  exact ⟨A, E, fun f => (h f).trans (by have := mul_le_mul_of_nonneg_right F.eps.1.le (ps1.pos f); rw [QQ_eq]; rw [eps] at this ⊢; /-> f : 𝓢(Fin 4 → Space, ℂ);  this : (36 * par 2 + 6 * par 4) * ((ip w1) f) f ≤ 4 * cN * (72 * par 3 + 12 * par 5 + tiny - tiny) * ((ip w1) f) f  ⊢ (36 * par 2 + 6 * par 4) * ((ip w1) f) f + (72 * par 3 + 12 * par 5) * (T4 f) f ≤ (72 * par 3 + 12 * par 5 + tiny - tiny) * (4 * cN * ((ip w1) f) f + (T4 f) f) -/ linarith only [this])⟩

lemma AA_bd (E : ℝ) : ∃ C ≥ 1, ∀ f, |AA (fun x => mol.potential x - E) f f| ≤ C ^ 2 * QQ f f := by
  obtain ⟨A, E', h⟩ := model' F; obtain ⟨U, u⟩ := UU_bd; obtain ⟨V, v⟩ := Kr_bd 0
  --> A : Adm mol.potential;  E' : ℝ
  --> h : ∀ (f : 𝓢(Fin 4 → Space, ℂ)), |((ip mol.potential) f) f - ((ip (Vtot (Kr 3) (Kr 0))) f) f - E' * ((ip w1) f) f| ≤ (eps - tiny) * (QQ f) f
  --> U : ℝ;  u : ∀ (x : Space), |UU x| ≤ U;  V : ℝ;  v : ∀ (r : ℝ), |Kr 0 r| ≤ V
  obtain ⟨C, k⟩ := ((T4_ps.bdd (Q := QQ) fun f => Real.sqrt_le_sqrt (by rw [QQ_eq]; nlinarith only [cN_pos F, ps1.pos f])).add (ip_bdd (QQ_ge F) Vtot_adm ⟨∑ i : Fin 4, (U + ∑ j ∈ Iio i, V), fun x =>
    (abs_sum_le_sum_abs _ _).trans (sum_le_sum fun i _ => (abs_add_le _ _).trans (add_le_add (u _) ((abs_sum_le_sum_abs _ _).trans (sum_le_sum fun j _ => v _))))⟩)).add (ip_bdd (QQ_ge F) (Adm.const (E' - E)) ⟨_, fun _ => le_rfl⟩)
  --> C : ℝ
  --> k : ∀ (f g : SN 4), |((T4 + ip (Vtot (Kr 3) (Kr 0)) + ip fun x => E' - E) f) g| ≤ C * (nm QQ f * nm QQ g)
  refine ⟨|C + (eps - tiny)| + 1, by simp, fun f => le_trans ?_ (mul_le_mul_of_nonneg_right (show C + (eps - tiny) ≤ _ by nlinarith only [le_abs_self (C + (eps - tiny)), abs_nonneg (C + (eps - tiny))]) ((QQ_ps F).pos f))⟩
  --> f : SN 4  ⊢ |((AA fun x => mol.potential x - E) f) f| ≤ (C + (eps - tiny)) * (QQ f) f
  have := (abs_add_le _ _).trans (add_le_add (k f f) (h f))
  --> this : |((T4 + ip (Vtot (Kr 3) (Kr 0)) + ip fun x => E' - E) f) f + (((ip mol.potential) f) f - ((ip (Vtot (Kr 3) (Kr 0))) f) f - E' * ((ip w1) f) f)| ≤ C * (nm QQ f * nm QQ f) + (eps - tiny) * (QQ f) f
  rw [← sq, (QQ_ps F).sq, ← add_mul] at this; refine le_trans (le_of_eq (congrArg _ ?_)) this
  --> this : … ≤ (C + (eps - tiny)) * (QQ f) f
  --> ⊢ … = ((T4 + ip (Vtot (Kr 3) (Kr 0)) + ip fun x => E' - E) f) f + (((ip mol.potential) f) f - ((ip (Vtot (Kr 3) (Kr 0))) f) f - E' * ((ip w1) f) f)
  rw [AA_eq, ip_sub A (Adm.const _)]; simp only [LinearMap.add_apply, ip_const]; /-> ⊢ (T4 f) f + (((ip mol.potential) f) f - E * ((ip w1) f) f) = (T4 f) f + ((ip (Vtot (Kr 3) (Kr 0))) f) f + (E' - E) * ((ip w1) f) f + … -/ ring

lemma near_min {E : ℝ} (hE : ∀ f, PauliC f → 0 ≤ AA (fun x => mol.potential x - E) f f) {n : ℕ} {b : ℕ → S1} (hb : Ex n b) {τ : ℕ → V2} (D : ∀ j < NJ, PDat n b j (τ j)) :
    (∀ σ e, Pau σ e → e 0 1 0 1 = 0 → th2 * N4 n b e e ≤ AA (fun x => mol.potential x - E) (t4 n b e) (t4 n b e)) ∧
    ∀ y, Pau 1 y → y 0 1 0 1 ≠ 0 → (∀ z, Pau 1 z → |AA (fun x => mol.potential x - E) (t4 n b z) (t4 n b y)| ≤ tiny * nm (N4 n b) z * nm (N4 n b) y) → lower ≤ uu n y ∧ uu n y ≤ upper := by
  obtain ⟨A, E', h⟩ := model' F; have Q := N4_ps F n b; have ep := sub_nonneg.2 (eps_gt F).le
  --> A : Adm mol.potential;  E' : ℝ
  --> h : ∀ (f : 𝓢(Fin 4 → Space, ℂ)), |((ip mol.potential) f) f - ((ip (Vtot (Kr 3) (Kr 0))) f) f - E' * ((ip w1) f) f| ≤ (eps - tiny) * (QQ f) f
  --> Q : PS (N4 n b);  ep : 0 ≤ eps - tiny
  obtain ⟨Δ, Δs, Δb, Δe⟩ : ∃ Δ : V4 →ₗ[ℝ] V4 →ₗ[ℝ] ℝ, (∀ y z, Δ y z = Δ z y) ∧ (∀ z, |Δ z z| ≤ (eps - tiny) * N4 n b z z) ∧
      ∀ y z, AA (fun x => mol.potential x - E) (t4 n b y) (t4 n b z) = Hh n b y z + (EE + E' - E) * Dt n y z + Δ y z := by
    refine ⟨(ip mol.potential - ip (Vtot (Kr 3) (Kr 0)) - E' • ip w1).compl₁₂ (t4 n b) (t4 n b), fun y z => ?_, fun z => h _, fun y z => ?_⟩ <;> simp only [LinearMap.compl₁₂_apply, LinearMap.sub_apply, LinearMap.smul_apply, smul_eq_mul]
    --> y z : V4
    --> ⊢ ((ip mol.potential) ((t4 n b) y)) ((t4 n b) z) - ((ip (Vtot (Kr 3) (Kr 0))) ((t4 n b) y)) ((t4 n b) z) - E' * ((ip w1) ((t4 n b) y)) ((t4 n b) z) = ((ip mol.potential) ((t4 n b) z)) ((t4 n b) y) - ((ip (Vtot (Kr 3) (Kr 0))) ((t4 n b) z)) ((t4 n b) y) - E' * ((ip w1) ((t4 n b) z)) ((t4 n b) y)
    · simp only [ip_symm _ (t4 n b y)]
    --> y z : V4
    --> ⊢ … = … + (((ip mol.potential) ((t4 n b) y)) ((t4 n b) z) - ((ip (Vtot (Kr 3) (Kr 0))) ((t4 n b) y)) ((t4 n b) z) - E' * ((ip w1) ((t4 n b) y)) ((t4 n b) z))
    · rw [AA_eq, Hh_def, ip_sub A (Adm.const _), ip_const, t4_ip hb.toFam]; /-> ⊢ (T4 ((t4 n b) y)) ((t4 n b) z) + (… - E * ((Dt n) y) z) = (T4 ((t4 n b) y)) ((t4 n b) z) + … - EE * ((Dt n) y) z + (EE + E' - E) * ((Dt n) y) z + (((ip mol.potential) ((t4 n b) y)) ((t4 n b) z) - ((ip (Vtot (Kr 3) (Kr 0))) ((t4 n b) y)) ((t4 n b) z) - E' * ((Dt n) y) z) -/ ring
  generalize EE + E' - E = d at Δe
  --> d : ℝ;  Δe : ∀ (y z : V4), … = ((Hh n b) y) z + d * ((Dt n) y) z + (Δ y) z
  have dl := d_lower F hb D (d := d) fun z hz => by linarith only [hE _ (hz.pauli n b), Δe z z, (abs_le.1 (Δb z)).2, mul_nonneg tiny_pos.le (Q.pos z)]
  --> dl : 0 ≤ dm ∧ -dm ≤ d
  simp only [Δe]; refine ⟨fun σ e he e0 => ?_, fun y hy y0 V => ?_⟩
  --> σ : ℝ;  e : V4;  he : Pau σ e;  e0 : e 0 1 0 1 = 0
  --> ⊢ th2 * ((N4 n b) e) e ≤ ((Hh n b) e) e + d * ((Dt n) e) e + (Δ e) e
  · have cn : 0 < 4 * cN := by linarith only [cN_pos F]
    have u : 0 ≤ Use n b 0 e := add_nonneg (le_trans (by simpa using (Us_mul n b 0 e e).ge) (Us_le F n b (u := fun _ _ _ _ => 0) e F.use.1)) (S4_nn fun p q r s => mul_nonneg (F.use.2 _ (uc_lt p) _ (uc_lt q) _ (uc_lt r) _ (uc_lt s)) (sq_nonneg _))
    have a := mul_le_mul_of_nonneg_right F.dm3.le ((Dt_ps n).pos e)
    --> a : dm * ((Dt n) e) e ≤ th3 * ((Dt n) e) e
    rw [th2]
    --> ⊢ (th1 * 3 / 4 - eps) * ((N4 n b) e) e ≤ ((Hh n b) e) e + d * ((Dt n) e) e + (Δ e) e
    linarith only [gap F hb he e0 two_pos, u, a, mul_le_mul_of_nonneg_right dl.2 ((Dt_ps n).pos e), (abs_le.1 (Δb e)).1, mul_nonneg F.eps.2.2.2.2.1.le ((wU_ps F (n := n)).pos e),
      mul_nonneg (show 0 ≤ th1 / 4 + tiny by linarith only [F.eps.2.2.1, ep, tiny_pos]) (Q.pos e)]
  --> y : V4;  hy : Pau 1 y;  y0 : y 0 1 0 1 ≠ 0
  --> V : ∀ (z : V4), Pau 1 z → |((Hh n b) z) y + d * ((Dt n) z) y + (Δ z) y| ≤ tiny * nm (N4 n b) z * nm (N4 n b) y
  have c0 : M4 (phi 0) 0 1 0 1 / y 0 1 0 1 ≠ 0 := div_ne_zero (fun k => by have := phi_ref F hb; rw [k] at this; linarith only [this, cc0_pos F]) y0
  rw [← uu_smul n c0 y]; refine finite_main F hb D dl (hy.smul _) (div_mul_cancel₀ _ y0) fun z hz => ?_
  --> z : V4;  hz : Pau 1 z
  --> ⊢ |((Hh n b) z) ((M4 (phi 0) 0 1 0 1 / y 0 1 0 1) • y) + d * ((Dt n) z) ((M4 (phi 0) 0 1 0 1 / y 0 1 0 1) • y)| ≤ eps * nm (N4 n b) z * nm (N4 n b) ((M4 (phi 0) 0 1 0 1 / y 0 1 0 1) • y)
  generalize M4 (phi 0) 0 1 0 1 / y 0 1 0 1 = c
  --> c : ℝ  ⊢ |((Hh n b) z) (c • y) + d * ((Dt n) z) (c • y)| ≤ eps * nm (N4 n b) z * nm (N4 n b) (c • y)
  have k := abs_le_of_quad (a := (eps - tiny) * N4 n b z z) (b := Δ z y) (c := (eps - tiny) * N4 n b y y) fun t => by
    --> t : ℝ  ⊢ 2 * t * (Δ z) y ≤ (eps - tiny) * ((N4 n b) z) z + t ^ 2 * ((eps - tiny) * ((N4 n b) y) y)
    have u := (abs_le.1 (Δb (z + t • y))).2; have v := (abs_le.1 (Δb (z + (-t) • y))).1
    --> u : (Δ (z + t • y)) (z + t • y) ≤ (eps - tiny) * ((N4 n b) (z + t • y)) (z + t • y)
    --> v : -((eps - tiny) * ((N4 n b) (z + -t • y)) (z + -t • y)) ≤ (Δ (z + -t • y)) (z + -t • y)
    simp only [map_add, map_smul, LinearMap.add_apply, LinearMap.smul_apply, smul_eq_mul, Δs y z] at u v; /-> u : (Δ z) z + t * (Δ z) y + t * ((Δ z) y + t * (Δ y) y) ≤ (eps - tiny) * (((N4 n b) z) z + t * ((N4 n b) y) z + t * (((N4 n b) z) y + t * ((N4 n b) y) y));  v : -((eps - tiny) * (((N4 n b) z) z + -t * ((N4 n b) y) z + -t * (((N4 n b) z) y + -t * ((N4 n b) y) y))) ≤ (Δ z) z + -t * (Δ z) y + -t * ((Δ z) y + -t * (Δ y) y) -/ linarith only [u, v]
  --> k : |(Δ z) y| ≤ √((eps - tiny) * ((N4 n b) z) z) * √((eps - tiny) * ((N4 n b) y) y)
  rw [Real.sqrt_mul ep, Real.sqrt_mul ep, mul_mul_mul_comm, Real.mul_self_sqrt ep, ← nm, ← nm] at k
  --> k : |(Δ z) y| ≤ (eps - tiny) * (nm (N4 n b) z * nm (N4 n b) y)
  have := (abs_sub _ _).trans (add_le_add (V z hz) k); rw [add_sub_cancel_right] at this
  --> this : |((Hh n b) z) y + d * ((Dt n) z) y| ≤ tiny * nm (N4 n b) z * nm (N4 n b) y + (eps - tiny) * (nm (N4 n b) z * nm (N4 n b) y)
  rw [map_smul, map_smul, nm_smul, smul_eq_mul, smul_eq_mul, mul_left_comm d, ← mul_add, abs_mul]; /-> ⊢ |c| * |((Hh n b) z) y + d * ((Dt n) z) y| ≤ eps * nm (N4 n b) z * (|c| * nm (N4 n b) y) -/ exact (mul_le_mul_of_nonneg_left this (abs_nonneg c)).trans_eq (by ring)

lemma close {E : ℝ} (hE : ∀ f, PauliC f → 0 ≤ AA (fun x => mol.potential x - E) f f) : ∃ ε > 0, ∀ f, PauliC f → ip w1 f f = 1 → AA (fun x => mol.potential x - E) f f ≤ ε →
    ∃ (c : ℂ) (n : ℕ) (b : ℕ → S1) (y : V4), conj c * c = 1 ∧ Fam n b ∧ Pau 1 y ∧ nm (ip w1) (c • f - t4 n b y) ≤ 1e-12 ∧ lower ≤ uu n y ∧ uu n y ≤ upper := by
  obtain ⟨C, C1, B⟩ := AA_bd F E; have t2 := F.eps.2.2.2.1; have Q := QQ_ps F
  --> C : ℝ;  C1 : C ≥ 1;  B : ∀ (f : SN 4), |((AA fun x => mol.potential x - E) f) f| ≤ C ^ 2 * (QQ f) f
  --> t2 : 0 < th2;  Q : PS QQ
  have A : Adm fun x => mol.potential x - E := (model' F).1.sub (Adm.const E)
  obtain ⟨ζ, z0, z1, z2, z3⟩ : ∃ ζ > 0, ζ ≤ 1e-13 ∧ ζ ≤ √th2 * 1e-13 ∧ ζ ≤ tiny / 2 / C :=
    ⟨min 1e-13 (min (√th2 * 1e-13) (tiny / 2 / C)), by have := tiny_pos; positivity, by simp, by simp, by simp⟩
  have C0 : 0 < C := by linarith only [C1]
  refine ⟨(ζ / 2) ^ 2, by positivity, fun f hf f1 fe => ?_⟩
  --> f : SN 4;  hf : PauliC f;  f1 : ((ip w1) f) f = 1
  --> fe : ((AA fun x => mol.potential x - E) f) f ≤ (ζ / 2) ^ 2
  obtain ⟨n, b, hb, ⟨τ, D⟩, c, y, z, cc, zr, ap⟩ := approx F hf (show 0 < ζ / 2 / C by positivity)
  --> n : ℕ;  b : ℕ → S1;  hb : Ex n b;  τ : ℕ → V2;  D : ∀ j < NJ, PDat n b j (τ j);  c : ℂ;  y z : V4
  --> cc : (starRingEnd ℂ) c * c = 1;  zr : asym z 0 1 0 1 = 0
  --> ap : nm QQ (c • f - ((t4 n b) (asym y) + Complex.I • (t4 n b) (asym z))) ≤ ζ / 2 / C
  obtain ⟨gp, fin⟩ := near_min F hE hb D
  --> gp : ∀ (σ : ℝ) (e : V4), Pau σ e → e 0 1 0 1 = 0 → th2 * ((N4 n b) e) e ≤ ((AA fun x => mol.potential x - E) ((t4 n b) e)) ((t4 n b) e)
  --> fin : ∀ (y : V4), Pau 1 y → y 0 1 0 1 ≠ 0 → (∀ (z : V4), Pau 1 z → |((AA fun x => mol.potential x - E) ((t4 n b) z)) ((t4 n b) y)| ≤ tiny * nm (N4 n b) z * nm (N4 n b) y) → lower ≤ uu n y ∧ uu n y ≤ upper
  have sp := AA_J A (fun x => by rw [pot_rf]) (t4_JI hb.toFam (asym y)) (t4_JI hb.toFam (asym z))
  --> sp : ((AA fun x => mol.potential x - E) ((t4 n b) (asym y) + Complex.I • (t4 n b) (asym z))) ((t4 n b) (asym y) + Complex.I • (t4 n b) (asym z)) = ((AA fun x => mol.potential x - E) ((t4 n b) (asym y))) ((t4 n b) (asym y)) + ((AA fun x => mol.potential x - E) ((t4 n b) (asym z))) ((t4 n b) (asym z))
  rw [AA_fl A (fun x => by rw [pot_fl]), AA_fl A (fun x => by rw [pot_fl])] at sp
  --> sp : … = ((AA fun x => mol.potential x - E) ((t4 n b) (fpart 1 y))) ((t4 n b) (fpart 1 y)) + ((AA fun x => mol.potential x - E) ((t4 n b) (fpart (-1) y))) ((t4 n b) (fpart (-1) y)) + (((AA fun x => mol.potential x - E) ((t4 n b) (fpart 1 z))) ((t4 n b) (fpart 1 z)) + ((AA fun x => mol.potential x - E) ((t4 n b) (fpart (-1) z))) ((t4 n b) (fpart (-1) z)))
  rw [← AA_phase A cc] at fe; rw [← ip_phase adm1 cc] at f1
  --> f1 : ((ip w1) (c • f)) (c • f) = 1
  --> fe : ((AA fun x => mol.potential x - E) (c • f)) (c • f) ≤ (ζ / 2) ^ 2
  have As : ∀ f g, AA (fun x => mol.potential x - E) f g = AA (fun x => mol.potential x - E) g f := fun f g => by rw [AA_eq, AA_eq, T4_ps.symm, ip_symm]
  generalize AA (fun x => mol.potential x - E) = H at *
  --> H : SN 4 →ₗ[ℝ] SN 4 →ₗ[ℝ] ℝ;  hE : ∀ (f : SN 4), PauliC f → 0 ≤ (H f) f
  --> B : ∀ (f : SN 4), |(H f) f| ≤ C ^ 2 * (QQ f) f;  fe : (H (c • f)) (c • f) ≤ (ζ / 2) ^ 2
  --> gp : ∀ (σ : ℝ) (e : V4), Pau σ e → e 0 1 0 1 = 0 → th2 * ((N4 n b) e) e ≤ (H ((t4 n b) e)) ((t4 n b) e)
  --> fin : ∀ (y : V4), Pau 1 y → y 0 1 0 1 ≠ 0 → (∀ (z : V4), Pau 1 z → |(H ((t4 n b) z)) ((t4 n b) y)| ≤ …) → lower ≤ uu n y ∧ uu n y ≤ upper
  --> sp : (H …) … = (H ((t4 n b) (fpart 1 y))) ((t4 n b) (fpart 1 y)) + (H ((t4 n b) (fpart (-1) y))) ((t4 n b) (fpart (-1) y)) + ((H ((t4 n b) (fpart 1 z))) ((t4 n b) (fpart 1 z)) + (H ((t4 n b) (fpart (-1) z))) ((t4 n b) (fpart (-1) z)))
  --> As : ∀ (f g : SN 4), (H f) g = (H g) f
  have sm : H (t4 n b (asym y) + Complex.I • t4 n b (asym z)) (t4 n b (asym y) + Complex.I • t4 n b (asym z)) ≤ ζ ^ 2 := by
    have p := hE (c • f + (c • f - (t4 n b (asym y) + Complex.I • t4 n b (asym z)))) fun i j u v x => by
      --> i j : Fin 4;  u : i ≠ j;  v : ↑i < 2 ↔ ↑j < 2;  x : Fin 4 → Space
      --> ⊢ (c • f + (c • f - …)) (x ∘ ⇑(Equiv.swap i j)) = -(c • f + (c • f - …)) x
      simp only [fpart_sum, map_add (t4 n b), SchwartzMap.add_apply, SchwartzMap.sub_apply, SchwartzMap.smul_apply, hf i j u v, (fpart_pau (Or.inl rfl) _).pauli n b i j u v, (fpart_pau (Or.inr rfl) _).pauli n b i j u v, smul_eq_mul]; /-> ⊢ c * -f x + (c * -f x - (-((t4 n b) (fpart 1 y)) x + -((t4 n b) (fpart (-1) y)) x + Complex.I * (-((t4 n b) (fpart 1 z)) x + -((t4 n b) (fpart (-1) z)) x))) = -(c * f x + (c * f x - (((t4 n b) (fpart 1 y)) x + ((t4 n b) (fpart (-1) y)) x + Complex.I * (((t4 n b) (fpart 1 z)) x + ((t4 n b) (fpart (-1) z)) x)))) -/ ring
    --> p : 0 ≤ (H (c • f + (c • f - ((t4 n b) (asym y) + Complex.I • (t4 n b) (asym z))))) (c • f + (c • f - ((t4 n b) (asym y) + Complex.I • (t4 n b) (asym z))))
    have q := ((le_abs_self _).trans (B _)).trans (mul_le_mul_of_nonneg_left (Q.le_sq ap) (sq_nonneg C))
    --> q : (H (c • f - ((t4 n b) (asym y) + Complex.I • (t4 n b) (asym z)))) (c • f - ((t4 n b) (asym y) + Complex.I • (t4 n b) (asym z))) ≤ C ^ 2 * (ζ / 2 / C) ^ 2
    rw [← mul_pow, mul_div_cancel₀ _ C0.ne'] at q
    --> q : … ≤ (ζ / 2) ^ 2
    generalize t4 n b (asym y) + Complex.I • t4 n b (asym z) = G at p q ⊢; generalize c • f = g at p q fe
    --> G g : SN 4;  p : 0 ≤ (H (g + (g - G))) (g + (g - G));  q : (H (g - G)) (g - G) ≤ (ζ / 2) ^ 2
    --> fe : (H g) g ≤ (ζ / 2) ^ 2  ⊢ (H G) G ≤ ζ ^ 2
    simp only [map_add, map_sub, LinearMap.add_apply, LinearMap.sub_apply] at p q; /-> p : 0 ≤ (H g) g + ((H g) g - (H G) g) + ((H g) g + ((H g) g - (H G) g) - ((H g) G + ((H g) G - (H G) G)));  q : (H g) g - (H G) g - ((H g) G - (H G) G) ≤ (ζ / 2) ^ 2 -/ linarith only [p, q, fe]
  have P1 := fpart_pau (Or.inl rfl) y; have P2 := fpart_pau (Or.inr rfl) y; have P3 := fpart_pau (Or.inl rfl) z; have P4 := fpart_pau (Or.inr rfl) z
  --> P1 : Pau 1 (fpart 1 y);  P2 : Pau (-1) (fpart (-1) y);  P3 : Pau 1 (fpart 1 z)
  --> P4 : Pau (-1) (fpart (-1) z)
  have p1 := hE _ (P1.pauli n b); have p2 := hE _ (P2.pauli n b); have p3 := hE _ (P3.pauli n b); have p4 := hE _ (P4.pauli n b)
  --> p1 : 0 ≤ (H ((t4 n b) (fpart 1 y))) ((t4 n b) (fpart 1 y))
  --> p2 : 0 ≤ (H ((t4 n b) (fpart (-1) y))) ((t4 n b) (fpart (-1) y))
  --> p3 : 0 ≤ (H ((t4 n b) (fpart 1 z))) ((t4 n b) (fpart 1 z))
  --> p4 : 0 ≤ (H ((t4 n b) (fpart (-1) z))) ((t4 n b) (fpart (-1) z))
  rw [sp] at sm; clear sp
  --> sm : (H ((t4 n b) (fpart 1 y))) ((t4 n b) (fpart 1 y)) + (H ((t4 n b) (fpart (-1) y))) ((t4 n b) (fpart (-1) y)) + ((H ((t4 n b) (fpart 1 z))) ((t4 n b) (fpart 1 z)) + (H ((t4 n b) (fpart (-1) z))) ((t4 n b) (fpart (-1) z))) ≤ ζ ^ 2
  have small : ∀ {σ e}, Pau σ e → e 0 1 0 1 = 0 → H (t4 n b e) (t4 n b e) ≤ ζ ^ 2 → nm (ip w1) (t4 n b e) ≤ 1e-13 := fun {σ e} h e0 k => by
    --> σ : ℝ;  e : V4;  h : Pau σ e;  e0 : e 0 1 0 1 = 0;  k : (H ((t4 n b) e)) ((t4 n b) e) ≤ ζ ^ 2
    --> ⊢ nm (ip w1) ((t4 n b) e) ≤ 1e-13
    have := ((gp σ e h e0).trans k).trans (pow_le_pow_left₀ z0.le z2 2); rw [mul_pow, Real.sq_sqrt t2.le] at this
    --> this : th2 * ((N4 n b) e) e ≤ th2 * 1e-13 ^ 2
    exact (QQ_ge F _).trans (Real.sqrt_le_iff.2 ⟨by norm_num, le_of_mul_le_mul_left this t2⟩)
  have s2 := small P2 (by simp [fpart_ref]) (by linarith only [sm, p1, p3, p4])
  --> s2 : nm (ip w1) ((t4 n b) (fpart (-1) y)) ≤ 1e-13
  have s3 := small P3 (by simp [fpart_ref, zr]) (by linarith only [sm, p1, p2, p4])
  --> s3 : nm (ip w1) ((t4 n b) (fpart 1 z)) ≤ 1e-13
  have s4 := small P4 (by simp [fpart_ref]) (by linarith only [sm, p1, p2, p3])
  --> s4 : nm (ip w1) ((t4 n b) (fpart (-1) z)) ≤ 1e-13
  have h1 : H (t4 n b (fpart 1 y)) (t4 n b (fpart 1 y)) ≤ ζ ^ 2 := by linarith only [sm, p2, p3, p4]
  have cl : nm (ip w1) (c • f - t4 n b (fpart 1 y)) ≤ 1e-12 := by
    rw [show c • f - t4 n b (fpart 1 y) = c • f - (t4 n b (asym y) + Complex.I • t4 n b (asym z)) + t4 n b (fpart (-1) y) + Complex.I • (t4 n b (fpart 1 z) + t4 n b (fpart (-1) z)) by
      simp only [fpart_sum, map_add (t4 n b)]; /-> ⊢ c • f - (t4 n b) (fpart 1 y) = c • f - ((t4 n b) (fpart 1 y) + (t4 n b) (fpart (-1) y) + …) + (t4 n b) (fpart (-1) y) + Complex.I • ((t4 n b) (fpart 1 z) + (t4 n b) (fpart (-1) z)) -/ abel]
    --> ⊢ nm (ip w1) (c • f - ((t4 n b) (asym y) + Complex.I • (t4 n b) (asym z)) + (t4 n b) (fpart (-1) y) + Complex.I • ((t4 n b) (fpart 1 z) + (t4 n b) (fpart (-1) z))) ≤ 1e-12
    refine (ps1.add _ _).trans ((add_le_add ((ps1.add _ _).trans (add_le_add ((QQ_ge F _).trans (ap.trans (div_le_self (by positivity) C1))) s2))
      (le_trans (by rw [nm, nm, ip_phase adm1 (by simp)]) ((ps1.add _ _).trans (add_le_add s3 s4)))).trans (by linarith only [z1]))
  have big := ps1.tri (c • f) (t4 n b (fpart 1 y)); rw [nm.eq_1 _ (c • f), f1, Real.sqrt_one] at big
  --> big : 1 ≤ nm (ip w1) ((t4 n b) (fpart 1 y)) + nm (ip w1) (c • f - (t4 n b) (fpart 1 y))
  refine ⟨c, n, b, _, cc, hb.toFam, P1, cl, fin _ P1 (fun k => by linarith only [small P1 k h1, big, cl]) fun w hw => ?_⟩
  --> w : V4;  hw : Pau 1 w
  --> ⊢ |(H ((t4 n b) w)) ((t4 n b) (fpart 1 y))| ≤ tiny * nm (N4 n b) w * nm (N4 n b) (fpart 1 y)
  have cs := abs_le_of_quad (a := C ^ 2 * N4 n b w w) (b := H (t4 n b w) (t4 n b (fpart 1 y))) (c := ζ ^ 2) fun t => by
    --> t : ℝ  ⊢ 2 * t * (H ((t4 n b) w)) ((t4 n b) (fpart 1 y)) ≤ C ^ 2 * ((N4 n b) w) w + t ^ 2 * ζ ^ 2
    have := hE _ ((hw.add (P1.smul (-t))).pauli n b)
    --> this : 0 ≤ (H ((t4 n b) (w + -t • fpart 1 y))) ((t4 n b) (w + -t • fpart 1 y))
    simp only [map_add, map_smul, LinearMap.add_apply, LinearMap.smul_apply, smul_eq_mul, As (t4 n b (fpart 1 y)) (t4 n b w)] at this
    --> this : 0 ≤ (H ((t4 n b) w)) ((t4 n b) w) + -t * (H ((t4 n b) w)) ((t4 n b) (fpart 1 y)) + -t * ((H ((t4 n b) w)) ((t4 n b) (fpart 1 y)) + -t * (H ((t4 n b) (fpart 1 y))) ((t4 n b) (fpart 1 y)))
    have k : _ ≤ C ^ 2 * N4 n b w w := (le_abs_self _).trans (B (t4 n b w))
    --> k : (H ((t4 n b) w)) ((t4 n b) w) ≤ C ^ 2 * ((N4 n b) w) w
    linarith only [this, k, mul_le_mul_of_nonneg_left h1 (sq_nonneg t)]
  --> cs : |(H ((t4 n b) w)) ((t4 n b) (fpart 1 y))| ≤ √(C ^ 2 * ((N4 n b) w) w) * √(ζ ^ 2)
  rw [Real.sqrt_mul (sq_nonneg _), Real.sqrt_sq C0.le, Real.sqrt_sq z0.le, ← nm, mul_right_comm] at cs; rw [mul_right_comm]
  --> cs : |(H ((t4 n b) w)) ((t4 n b) (fpart 1 y))| ≤ C * ζ * nm (N4 n b) w
  --> ⊢ |(H ((t4 n b) w)) ((t4 n b) (fpart 1 y))| ≤ tiny * nm (N4 n b) (fpart 1 y) * nm (N4 n b) w
  have : 1 / 2 ≤ nm (N4 n b) (fpart 1 y) := le_trans (by linarith only [big, cl]) (QQ_ge F (t4 n b (fpart 1 y)))
  exact cs.trans (mul_le_mul_of_nonneg_right (by linarith only [(le_div_iff₀' C0).1 z3, mul_le_mul_of_nonneg_left this tiny_pos.le]) (nm_nonneg _))

theorem result {l u : ℝ} (l0 : 0 ≤ l) (u1 : u ≤ 1) (hl : l + tiny < lower) (hu : upper + tiny < u) : Claim l ∧ ¬Claim u := by
  obtain ⟨A, E', h⟩ := model' F
  --> A : Adm mol.potential;  E' : ℝ
  --> h : ∀ (f : 𝓢(Fin 4 → Space, ℂ)), |((ip mol.potential) f) f - ((ip (Vtot (Kr 3) (Kr 0))) f) f - E' * ((ip w1) f) f| ≤ (eps - tiny) * (QQ f) f
  refine claim_of A ?_ ⟨t4 NO fO (M4 (phi 0)), (phi_pau 0).M4.pauli _ _, ?_⟩ hu fun E hE => ?_
  --> ⊢ ∃ C, ∀ (f : 𝓢(Om 4, ℂ)), C * ((ip w1) f) f ≤ (T4 f) f + ((ip mol.potential) f) f
  · obtain ⟨U, u⟩ := UU_bd; obtain ⟨V, v⟩ := Kr_bd 0
    --> u1 : u✝ ≤ 1;  hu : upper + tiny < u✝;  U : ℝ;  u : ∀ (x : Space), |UU x| ≤ U;  V : ℝ
    --> v : ∀ (r : ℝ), |Kr 0 r| ≤ V
    refine ⟨∑ i : Fin 4, (-U + ∑ j ∈ Iio i, -V) + E' - 4 * cN, fun f => ?_⟩
    --> f : 𝓢(Om 4, ℂ)
    --> ⊢ (∑ i, (-U + ∑ j < i, -V) + E' - 4 * cN) * ((ip w1) f) f ≤ (T4 f) f + ((ip mol.potential) f) f
    have a := ip_mono (Adm.const (∑ i : Fin 4, (-U + ∑ j ∈ Iio i, -V))) Vtot_adm (fun x => sum_le_sum fun i _ => add_le_add (abs_le.1 (u _)).1 (sum_le_sum fun j _ => (abs_le.1 (v _)).1)) f
    --> a : ((ip fun x => ∑ i, (-U + ∑ j < i, -V)) f) f ≤ ((ip (Vtot (Kr 3) (Kr 0))) f) f
    have c := (abs_le.1 ((h f).trans (mul_le_of_le_one_left ((QQ_ps F).pos f) (by linarith only [F.eps1, tiny_pos])))).1
    --> c : -(QQ f) f ≤ ((ip mol.potential) f) f - ((ip (Vtot (Kr 3) (Kr 0))) f) f - E' * ((ip w1) f) f
    rw [ip_const] at a; rw [QQ_eq] at c; /-> a : (∑ i, (-U + ∑ j < i, -V)) * ((ip w1) f) f ≤ ((ip (Vtot (Kr 3) (Kr 0))) f) f;  c : -(4 * cN * ((ip w1) f) f + (T4 f) f) ≤ … -/ linarith only [a, c]
  --> ⊢ 0 < ((ip w1) ((t4 NO fO) (M4 (phi 0)))) ((t4 NO fO) (M4 (phi 0)))
  · rw [t4_ip (fO_fam F)]; /-> ⊢ 0 < ((Dt NO) (M4 (phi 0))) (M4 (phi 0)) -/ exact (cc0_pos F).trans_le (ref_le F ⟨fO_fam F, le_rfl, fun _ _ => rfl⟩ (phi_pau 0).M4 rfl).2
  --> E : ℝ;  hE : ∀ (f : SN 4), PauliC f → E * ((ip w1) f) f ≤ (T4 f) f + ((ip mol.potential) f) f
  --> ⊢ ∃ ε > 0, ∀ (ψ : Om 4 → ℝ) (f : SN 4), (∀ (x : Om 4), f x = ↑(ψ x)) → PauliC f → ((ip w1) f) f = 1 → (T4 f) f + ((ip mol.potential) f) f ≤ E + ε → l ≤ unpaired ψ ∧ unpaired ψ ≤ upper + tiny
  have e : ∀ f, AA (fun x => mol.potential x - E) f f = T4 f f + ip mol.potential f f - E * ip w1 f f := fun f => by rw [AA_eq, ip_sub A (Adm.const _), ip_const]; /-> f : SN 4  ⊢ (T4 f) f + (((ip mol.potential) f) f - E * ((ip w1) f) f) = (T4 f) f + ((ip mol.potential) f) f - E * ((ip w1) f) f -/ ring
  obtain ⟨ε, ε0, H⟩ := close F (E := E) fun f hf => by rw [e]; /-> f : SN 4;  hf : PauliC f  ⊢ 0 ≤ (T4 f) f + ((ip mol.potential) f) f - E * ((ip w1) f) f -/ exact sub_nonneg.2 (hE f hf)
  --> ε : ℝ;  ε0 : ε > 0
  --> H : ∀ (f : SN 4), PauliC f → ((ip w1) f) f = 1 → ((AA fun x => mol.potential x - E) f) f ≤ ε → ∃ c n b y, (starRingEnd ℂ) c * c = 1 ∧ Fam n b ∧ Pau 1 y ∧ nm (ip w1) (c • f - (t4 n b) y) ≤ 1e-12 ∧ lower ≤ uu n y ∧ uu n y ≤ upper
  refine ⟨ε, ε0, fun ψ f fψ hf f1 fe => ?_⟩
  --> ψ : Om 4 → ℝ;  f : SN 4;  fψ : ∀ (x : Om 4), f x = ↑(ψ x);  hf : PauliC f;  f1 : ((ip w1) f) f = 1
  --> fe : (T4 f) f + ((ip mol.potential) f) f ≤ E + ε
  obtain ⟨c, n, b, y, cc, hb, hy, cl, y0, y1⟩ := H f hf f1 (by rw [e, f1]; /-> ⊢ (T4 f) f + ((ip mol.potential) f) f - E * 1 ≤ ε -/ linarith only [fe])
  --> c : ℂ;  n : ℕ;  b : ℕ → S1;  y : V4;  cc : (starRingEnd ℂ) c * c = 1;  hb : Fam n b;  hy : Pau 1 y
  --> cl : nm (ip w1) (c • f - (t4 n b) y) ≤ 1e-12;  y0 : lower ≤ uu n y;  y1 : uu n y ≤ upper
  have n1 : nm (ip w1) (c • f) = 1 := by rw [nm, ip_phase adm1 cc, f1, Real.sqrt_one]
  have t1 := ps1.tri (c • f) (t4 n b y); have t2 := ps1.tri (t4 n b y) (c • f); rw [← neg_sub, nm_neg] at t2
  --> t1 : nm (ip w1) (c • f) ≤ nm (ip w1) ((t4 n b) y) + nm (ip w1) (c • f - (t4 n b) y)
  --> t2 : nm (ip w1) ((t4 n b) y) ≤ nm (ip w1) (c • f) + nm (ip w1) (c • f - (t4 n b) y)
  have L := fun i j => (Complex.abs_re_le_norm _).trans ((Bij_lip i j (c • f) (t4 n b y) (by linarith only [n1]) (by linarith only [t2, n1, cl])).trans (mul_le_mul_of_nonneg_left cl (by norm_num)))
  --> L : ∀ (i j : Fin 4), |(Bij i j (c • f) - Bij i j ((t4 n b) y)).re| ≤ 32 * 1e-12
  have S := (abs_sum_le_sum_abs _ _).trans (sum_le_sum (s := univ) fun i _ => (abs_sum_le_sum_abs _ _).trans (sum_le_sum (s := univ) fun j _ => L i j))
  --> S : |∑ i, ∑ i_1, (Bij i i_1 (c • f) - Bij i i_1 ((t4 n b) y)).re| ≤ ∑ i, ∑ i, 32 * 1e-12
  simp only [Bij_t4 hb hy, Complex.sub_re, Complex.ofReal_re, sum_sub_distrib, sum_const, card_univ, Fintype.card_fin, nsmul_eq_mul, Nat.cast_ofNat, abs_le] at S
  --> S : -(4 * (4 * (32 * 1e-12))) ≤ ∑ x, ∑ x_1, (Bij x x_1 (c • f)).re - 4 * (4 * ((S2 n fun p q => gam n y y p q ^ 2) / 4)) ∧ ∑ x, ∑ x_1, (Bij x x_1 (c • f)).re - 4 * (4 * ((S2 n fun p q => gam n y y p q ^ 2) / 4)) ≤ 4 * (4 * (32 * 1e-12))
  rw [unpaired_eq ψ (c • f) c cc fun x => by rw [SchwartzMap.smul_apply, fψ, smul_eq_mul]]
  --> ⊢ l ≤ 8 - ∑ i, ∑ j, (Bij i j (c • f)).re ∧ 8 - ∑ i, ∑ j, (Bij i j (c • f)).re ≤ upper + tiny
  have q0 := pow_le_pow_left₀ (by norm_num) (show (1 - 1e-12 : ℝ) ≤ nm (ip w1) (t4 n b y) by linarith only [t1, n1, cl]) (2 * 2)
  --> q0 : (1 - 1e-12) ^ (2 * 2) ≤ nm (ip w1) ((t4 n b) y) ^ (2 * 2)
  have q1 := pow_le_pow_left₀ (nm_nonneg _) (show nm (ip w1) (t4 n b y) ≤ 1 + 1e-12 by linarith only [t2, n1, cl]) (2 * 2)
  --> q1 : nm (ip w1) ((t4 n b) y) ^ (2 * 2) ≤ (1 + 1e-12) ^ (2 * 2)
  rw [pow_mul (nm _ _), ps1.sq, t4_ip hb] at q0 q1; rw [uu] at y0 y1; rw [tiny] at hl hu ⊢
  --> hl : l + 1e-9 < lower;  hu : upper + 1e-9 < u
  --> y0 : lower ≤ 8 - (4 * S2 n fun p q => gam n y y p q ^ 2) / ((Dt n) y) y ^ 2
  --> y1 : 8 - (4 * S2 n fun p q => gam n y y p q ^ 2) / ((Dt n) y) y ^ 2 ≤ upper
  --> q0 : (1 - 1e-12) ^ (2 * 2) ≤ ((Dt n) y) y ^ 2;  q1 : ((Dt n) y) y ^ 2 ≤ (1 + 1e-12) ^ (2 * 2)
  --> ⊢ l ≤ 8 - ∑ i, ∑ j, (Bij i j (c • f)).re ∧ 8 - ∑ i, ∑ j, (Bij i j (c • f)).re ≤ upper + 1e-9
  generalize Dt n y y ^ 2 = a at q0 q1 y0 y1
  --> a : ℝ;  q0 : (1 - 1e-12) ^ (2 * 2) ≤ a;  q1 : a ≤ (1 + 1e-12) ^ (2 * 2)
  --> y0 : lower ≤ 8 - (4 * S2 n fun p q => gam n y y p q ^ 2) / a
  --> y1 : 8 - (4 * S2 n fun p q => gam n y y p q ^ 2) / a ≤ upper
  have m := div_mul_cancel₀ (4 * S2 n fun p q => gam n y y p q ^ 2) (lt_of_lt_of_le (by norm_num) q0).ne'
  --> m : (4 * S2 n fun p q => gam n y y p q ^ 2) / a * a = 4 * S2 n fun p q => gam n y y p q ^ 2
  generalize (4 * S2 n fun p q => gam n y y p q ^ 2) / a = w at m y0 y1
  --> w : ℝ;  m : w * a = 4 * S2 n fun p q => gam n y y p q ^ 2;  y0 : lower ≤ 8 - w;  y1 : 8 - w ≤ upper
  have w0 : 0 ≤ w := by linarith only [y1, hu, u1]
  have r0 := mul_le_mul_of_nonneg_left q0 w0; have r1 := mul_le_mul_of_nonneg_left q1 w0
  --> r0 : w * (1 - 1e-12) ^ (2 * 2) ≤ w * a;  r1 : w * a ≤ w * (1 + 1e-12) ^ (2 * 2)
  constructor <;> linarith only [S.1, S.2, m, r0, r1, y0, y1, hl, l0]

end


end Pf

end

theorem main : Facts → Claim (0.0272) ∧ ¬Claim (0.1202) :=
  fun F => Pf.result F (by norm_num) (by norm_num) F.final.1 F.final.2
```
